# Ground-state energy of a frustrated bilayer of spin dimers: bounds proved in Lean

## Problem

Each cell x of an L by L torus has two spins 1/2, S(x,0) and S(x,1), where S = Pauli matrices / 2. The Hamiltonian is

H = Σ over x of S(x,0)·S(x,1) + Σ over neighbouring pairs of cells {x, y}, and layers a and b, of J(a,b) S(x,a)·S(y,b),

with J(a,b) = 3/10 if a = b, and 2/25 otherwise. The number is the ground-state energy per cell, as L goes to infinity.

## Result

The exact value is between -0.79441054895 and -0.79441054763. The gap is 1.7e-9 of its size. This result is probabilistic: some of the numerical facts use random numbers, and the proof shows that the chance of a false bound passing is at most 10⁻⁹.

## The claim in Lean 4

```lean
import Mathlib

namespace Problem

noncomputable section

abbrev Cell (L : ℕ) := Fin 2 → ZMod L

/-- A cell and a layer. -/
abbrev Site (L : ℕ) := Cell L × Fin 2

/-- The Hamiltonian is real, so real amplitudes suffice. -/
abbrev State (L : ℕ) := (Site L → Bool) → ℝ

variable (L : ℕ) [NeZero L]

/-- The expectation of `S(p)·S(q)`, which for `p ≠ q` is half the swap of the two spins, minus 1/4. -/
def exchange (ψ : State L) (p q : Site L) : ℝ :=
  ∑ s, ψ s * (ψ (s ∘ Equiv.swap p q) / 2 - ψ s / 4)

def energy (ψ : State L) : ℝ :=
  ∑ x : Cell L, (exchange L ψ (x, 0) (x, 1) + ∑ i : Fin 2, ∑ a : Fin 2, ∑ b : Fin 2,
    (if a = b then 3 / 10 else 2 / 25) * exchange L ψ (x, a) (x + Pi.single i 1, b))

def groundEnergy : ℝ := sInf (energy L '' {ψ | ∑ s, ψ s ^ 2 = 1})

end

end Problem

noncomputable def value : ℝ :=
  Filter.limsup (fun n : ℕ => Problem.groundEnergy (n + 1) / ((n : ℝ) + 1) ^ 2) Filter.atTop

def Lower (b : ℝ) : Prop := b ≤ value

def Upper (b : ℝ) : Prop := value ≤ b
```

## Numerical facts for the lower bound

The proof assumes some finite numerical facts, as the proposition `Facts`, with their definitions in the namespace `Numerics`. They were checked in ball arithmetic by a generated program, which isn't shown.

Some assertions are random. `Passes d` says that those hold for a draw `d` of independent uniform numbers, whose law is `Chance.law`. Of them, `Facts` says only that they hold with probability above 10⁻⁹.

## Proof for the lower bound

Comments that start with `-->` or `/->` are Lean's own output: what is new in the first goal and its hypotheses before the next tactic, apart from very long entries. In them, … is a subterm that hasn't changed since that goal or hypothesis was last shown.

```lean
-- To save time, searches skip the instances and simp lemmas that are never used.
open Lean Meta in
elab "#prune" : command => do
  Elab.Command.lintersRef.set #[]
  let used := Std.HashSet.ofList ("… (91438 characters of data)".splitOn "\n")
  let keep (n : Name) := used.contains (n.toString false)
  let env ← getEnv
  let core (n : Name) := (env.getModuleIdxFor? n).all fun i => env.header.modules[i.toNat]!.module.getRoot != `Mathlib
  modifyEnv fun e => instanceExtension.modifyState e fun s => (fun erased => {s with erased}) <| s.instanceNames.foldl (init := {}) fun r n i =>
    let c := (if let .const c _ := i.keys[0]! then c.toString else "")
    if (keep n) || c.startsWith "Coe" || used.contains ("*" ++ c) || core n && !c.startsWith "Std" && n.getRoot != `Std then r else r.insert n
  modifyEnv fun e => simpExtension.modifyState e fun s =>
    let v := s.post.values
    (fun erased => {s with erased}) <| v.foldl (init := v.foldl (·.insert ·.origin) {}) fun r t =>
      if t.rfl || t.backwardRfl || keep t.origin.key || keep t.proof.constName then r.erase t.origin else r
#prune
section -- A.Unroll

namespace Dimer

/-- A loop that the program has in unrolled form. -/
def unroll (step : ℕ → ℕ → (ℕ → ℕ) → ℕ) (base : ℕ → ℕ) : ℕ → ℕ → ℕ → ℕ
  | 0, _, acc => base acc
  | n + 1, i, acc => step i acc fun a => unroll step base n (i + 1) a

theorem unroll_zero (s b i a) : unroll s b 0 i a = b a := by rw [unroll]

theorem unroll_succ (s b n i a) : unroll s b (n + 1) i a = s i a fun a => unroll s b n (i + 1) a := by
  rw [unroll]

def scanl (a : ℕ) (f : ℕ → ℕ → ℕ) : ℕ → ℕ
  | 0 => a
  | t + 1 => f (t + 1) (scanl a f t)

theorem eq_scanl {g : ℕ → ℕ} {a : ℕ} {f : ℕ → ℕ → ℕ}
    (h : ∀ t, g t = if t = 0 then a else f t (g (t - 1))) : g = scanl a f := by
  funext t
  --> t : ℕ  ⊢ g t = scanl a f t
  induction t with
  --> ⊢ g 0 = scanl a f 0
  | zero => simp [h 0, scanl]
  --> ih : g t = scanl a f t  ⊢ g (t + 1) = scanl a f (t + 1)
  | succ t ih => simp [h (t + 1), scanl, ih]

theorem lit_eq (n z : ℕ) : n - z % 1 = n := by omega

def Likely (p : Chance.Draw → Prop) : Prop := (1 : ℝ) / 10 ^ 9 < Chance.law.real {d | p d}

theorem Likely.mono {p q : Chance.Draw → Prop} (h : Likely p) (i : ∀ d, p d → q d) : Likely q :=
  lt_of_lt_of_le h (MeasureTheory.measureReal_mono i)

end Dimer

end

section -- A.Link

/-! `unfolding [names]` proves that the program equals its model, by partially evaluating both. -/
namespace Dimer.Link
open Lean Meta

theorem tr {α : Type} (a b c : α) (h : a = b) (k : b = c) : a = c := h.trans k
theorem ap {α β : Type} (f g : α → β) (a b : α) (h : f = g) (k : a = b) : f a = g b := congr h k
theorem ext {α β : Type} (f g : α → β) (h : ∀ x, f x = g x) : f = g := funext h
noncomputable def cond {α : Type} (c : Prop) (a b : α) : α := @ite α c (Classical.dec c) a b
theorem iteT {α : Type} (c : Prop) [Decidable c] (a b : α) (h : c = True) : ite c a b = a := by simp [h]
theorem iteF {α : Type} (c : Prop) [Decidable c] (a b : α) (h : c = False) : ite c a b = b := by simp [h]
theorem iteC {α : Type} (c : Prop) [Decidable c] (a b : α) : ite c a b = cond c a b := by
  by_cases h : c <;> simp [cond, h]
theorem andT (a b : Prop) (h : a = True) : (a ∧ b) = b := by simp [h]
theorem andF (a b : Prop) (h : a = False) : (a ∧ b) = False := by simp [h]
theorem orT (a b : Prop) (h : a = True) : (a ∨ b) = True := by simp [h]
theorem orF (a b : Prop) (h : a = False) : (a ∨ b) = b := by simp [h]
theorem unZ (s b n i a) (h : n = 0) : unroll s b n i a = b a := by rw [h, unroll]
theorem unS (s b n i a k) (h : n = k + 1) : unroll s b n i a = s i a (unroll s b k (i + 1)) := by rw [h, unroll]
/-- Inner functions that become constants. -/
def shared := "row win V Z cover own tails prof tail top E T need advance go scaled".splitOn
def All (p q : ℕ → Prop) : Prop := ∀ x, p x → q x

abbrev Res := Expr × Option Expr
abbrev M := ReaderT NameSet (StateRefT (Std.HashMap Expr Res) MetaM)

def pf (t : Expr) (r : Res) : Expr := r.2.getD (mkApp2 (.const ``Eq.refl [1]) t r.1)
def by' (n : Name) (as : Array Expr) : Option Expr := some (mkAppN (.const n []) as)

def chain (e : Expr) (r s : Res) : M Res := do
  if r.2.isNone then return s
  let t ← inferType e
  return (s.1, by' ``tr #[t, e, r.1, s.1, pf t r, pf t s])

def spine (f : Expr) (r : Res) (as : Array Expr) (go : Expr → M Res) : M Res := do
  let mut (f, r) := (f, r)
  let mut t ← inferType f
  for a in as do
    unless t.isForall do t ← whnf t
    let s ← if t.bindingInfo!.isExplicit then go a else pure (a, none)
    r := (.app r.1 s.1, if r.2.isNone && s.2.isNone && s.1 == a then none else
      by' ``ap #[t.bindingDomain!, t.bindingBody!, f, r.1, a, s.1, pf t r, pf t.bindingDomain! s])
    f := .app f a
    t := t.bindingBody!.instantiate1 a
  return r

def arith (c : Name) (e : Expr) : M Res := do
  let .app (.app _ a) b := e | return (e, none)
  let (some a, some b) := (a.nat?, b.nat?) | return (e, none)
  unless (e.getArg! 0).isConstOf ``Nat do return (e, none)
  let n (v : Nat) : M Res := return (mkNatLit v, some (pf Nat.mkType (mkNatLit v, none)))
  let p (v : Bool) : M Res := return (.const (if v then ``True else ``False) [],
    by' (if v then ``eq_true_of_decide else ``eq_false_of_decide) #[e, (← mkDecide e).appArg!, ← mkEqRefl (toExpr v)])
  match c with
  | ``HAdd.hAdd => n (a + b) | ``HSub.hSub => n (a - b) | ``HMul.hMul => n (a * b)
  | ``HDiv.hDiv => n (a / b) | ``HMod.hMod => n (a % b) | ``HPow.hPow => n (a ^ b)
  | ``LT.lt => p (a < b) | ``LE.le => p (a ≤ b) | ``GT.gt => p (a > b) | ``GE.ge => p (a ≥ b)
  | ``Eq => p (a == b) | ``Ne => p (a != b)
  | _ => return (e, none)

def generic (f : Expr) (p : Array Expr → MetaM Expr) : MetaM Expr := do
  forallBoundedTelescope (← inferType f) (if ← isProjectionFn f.constName! then some 1 else none) fun x _ => do
    let e ← p x
    mkExpectedTypeHint (← mkLambdaFVars x (← mkEqRefl e.appArg!)) (← mkForallFVars x e)

partial def nf (e : Expr) (deep := true) : M Res := do
  if e.isFVar || e.isAppOf ``OfNat.ofNat then return (e, none)
  if deep then if let some r := (← get)[e]? then return r
  let (f, as) := (e.getAppFn, e.getAppArgs)
  let next (r : Res) : M Res := do chain e r (← nf r.1 deep)
  let upto (k : Nat) (r : Res) : M Res := do
    next (← spine (mkAppRange f 0 k as) r (as.extract k) fun a => pure (a, none))
  let go : M Res := do
    match f with
    | .mdata _ b => upto 0 (b, none)
    | .letE n t v b _ =>
      unless v.isLambda && shared.contains (n.getString!.splitOn "_")[0]! do return ← upto 0 (b.instantiate1 v, none)
      let l := Expr.lam n t b .default
      let r ← nf v
      let xs := (collectFVars {} r.1).fvarIds.map mkFVar
      let w ← mkLambdaFVars xs r.1
      unless (← get).contains (.mdata {} w) do
        let c ← mkAuxDefinitionFor (← mkAuxDeclName) w (compile := false)
        modify (·.insert (.mdata {} w) (c, none))
      let u := mkAppN (← get)[Expr.mdata {} w]!.1 xs
      upto 0 (.app l u, by' ``ap #[t, ← inferType f, l, l, v, u, ← mkEqRefl l, pf t r])
    | .proj s i b =>
      let p := Expr.const (s ++ (getStructureFields (← getEnv) s)[i]!) []
      upto 0 (.app p b, some (.app (← generic p fun x => mkEq (.proj s i x[0]!) (.app p x[0]!)) b))
    | .forallE n t (.forallE _ p q _) _ =>
      next (mkApp2 (.const ``All []) (.lam n t p .default) (.lam n t (q.lowerLooseBVars 1 1) .default), none)
    | .lam n t b _ =>
      if !as.isEmpty then next (f.beta as, none) else withLocalDeclD n t fun x => do
        let r ← nf (b.instantiate1 x)
        let u ← inferType r.1
        let l (b : Expr) := Expr.lam n t (b.abstract #[x]) .default
        return (l r.1, by' ``ext #[t, u, e, l r.1, l (pf u r)])
    | .const c _ =>
      let env ← getEnv
      if (← read).contains c then
        let v := (← getConstInfo c).value!
        let t ← inferType f
        let k := Name.str `Dimer (c.getString! ++ "_eq")
        return ← upto 0 (if let some i := env.findConstVal? k then (i.type.appArg!, by' k #[])
          else (v, some (pf t (f, none))))
      if c == ``HSub.hSub && as[5]!.isAppOf ``HMod.hMod && as[5]!.appArg!.nat? == some 1 then
        return ← next (as[4]!, by' ``lit_eq #[as[4]!, as[5]!.getArg! 4])
      if c == ``ite then
        let r ← nf as[1]!
        let xs := (as.extract 0 5).push (pf (.sort 0) r)
        return ← upto 5 (if r.1.isTrue then (as[3]!, by' ``iteT xs) else if r.1.isFalse then (as[4]!, by' ``iteF xs)
          else (mkApp4 (.const ``cond []) as[0]! as[1]! as[3]! as[4]!, by' ``iteC xs.pop))
      if c == ``And || c == ``Or then
        let r ← nf as[0]!
        let xs := as.push (pf (.sort 0) r)
        if r.1.isTrue then return ← next (if c == ``And then (as[1]!, by' ``andT xs) else (r.1, by' ``orT xs))
        if r.1.isFalse then return ← next (if c == ``Or then (as[1]!, by' ``orF xs) else (r.1, by' ``andF xs))
      if c == ``unroll then
        let r ← nf as[2]!
        let some n := r.1.nat? | throwError "not a literal"
        let (xs, k) := (as.push (pf Nat.mkType r), mkNatLit (n - 1))
        return ← next (if n == 0 then (.app as[1]! as[4]!, by' ``unZ xs) else
          (mkApp3 as[0]! as[3]! as[4]! (mkApp4 f as[0]! as[1]! k (mkNatAdd as[3]! (mkNatLit 1))), by' ``unS ((as.push k).push xs.back!)))
      if c.getRoot == `Dimer then
        if let some i := env.getProjectionFnInfo? c then
          let r ← spine f (f, none) #[as[0]!] (nf · false)
          if ← isConstructorApp r.1.appArg! then
            return ← upto 1 (← chain (.app f as[0]!) r (r.1.appArg!.getArg! i.i,
              mkAppN (← generic (.const i.ctorName []) fun x => mkEq (.app f (mkAppN (.const i.ctorName []) x)) x[i.i]!) r.1.appArg!.getAppArgs))
      unless deep do return (e, none)
      let r ← spine f (f, none) as (nf ·)
      let s ← arith c r.1
      if s.2.isNone then return r else chain e r s
    | _ => spine f (f, none) as (nf ·)
  let r ← go
  if deep then modify (·.insert e r)
  return r

elab "unfolding" "[" l:ident,* "]" : tactic => Elab.Tactic.liftMetaFinishingTactic fun g => do
  let some (t, a, b) := (← instantiateMVars (← g.getType)).consumeMData.eq? | failure
  let (r, s) ← ((do return (← nf a, ← nf b)) : M _) (.ofArray (← l.getElems.mapM (realizeGlobalConstNoOverload ·.raw))) |>.run' {}
  let mut (x, y) := (r.1, s.1)
  while x != y do
    if x.isLambda && y.isLambda then (x, y) := (x.bindingBody!, y.bindingBody!)
    else if x.getAppFn != y.getAppFn then throwError "{x}\ndiffers from\n{y}"
    else if x.appFn! == y.appFn! then (x, y) := (x.appArg!, y.appArg!)
    else (x, y) := (x.appFn!, y.appFn!)
  g.assign (mkApp6 (.const ``tr []) t a r.1 b (pf t r) (mkApp4 (.const ``Eq.symm [1]) t b s.1 (pf t s)))

end Dimer.Link

end

section -- A.PBase
namespace Dimer
noncomputable section
open Classical
theorem k41_eq : Numerics.k41 = 41 := lit_eq _ _

-- Left out here: 258 repetitive declarations (k3_eq, k2_eq, k9_eq, …, k26800_eq).
theorem oa_eq : Numerics.oa = fun a b => a + b := funext₂ fun _ _ => lit_eq _ _
theorem om_eq : Numerics.om = fun a b => a * b := funext₂ fun _ _ => lit_eq _ _
theorem ow_eq : Numerics.ow = fun a b => a ^ b := funext₂ fun _ _ => lit_eq _ _
theorem run_eq : Numerics.block.run = fun f => scanl 0 fun t p => f t p := funext fun _ => eq_scanl fun _ => Numerics.block.run.eq_def ..
noncomputable def mulup (x : ℕ) (y : ℕ) : ℕ :=
  x * y / 1048576 + 1
noncomputable def scale (c : ℕ) (y : ℕ) : ℕ :=
  (c / 1048576 + 1) * y
noncomputable def mulbig (x : ℕ) (y : ℕ) : ℕ :=
  x / 1048576 * y + x % 1048576 * y / 1048576 + 1
noncomputable def mulhi (s : ℕ) (x : ℕ) (y : ℕ) : ℕ :=
  x / s * (y / s) + (x / s * (y % s) + x % s * (y / s)) / s
noncomputable def smul (v : ℕ) (x : ℕ) : ℕ :=
  2 * mulhi 67108864 (v / 2) (x / 2) + (v + x) % 2
noncomputable def sadd (x : ℕ) (y : ℕ) (z : ℕ) : ℕ :=
  let n : ℕ := x / 2 * (x % 2) + y / 2 * (y % 2) + z / 2 * (z % 2)
  let p : ℕ := x / 2 + y / 2 + z / 2 - n
  if p < n then 2 * (n - p) + 1 else 2 * (p - n)
noncomputable def c_pow : Prop :=
  ∀ n : ℕ, n < 41 → Numerics.pow3 n = 3 ^ n ∧ (10 < n ∨ Numerics.p3 n = 3 ^ n)
theorem ck_pow [h : Fact Facts] : c_pow := by
  replace h := h.out
  --> h : Facts
  refine Eq.mp ?_ h.1
  --> ⊢ (∀ n_1 < Numerics.k41, Numerics.pow3 n_1 = Numerics.ow Numerics.k3 n_1 ∧ (Numerics.k10 < n_1 ∨ Numerics.p3 n_1 = Numerics.ow Numerics.k3 n_1)) = c_pow
  unfolding [c_pow, Numerics.ow, Numerics.k3, Numerics.k10, Numerics.k41]
noncomputable def field (r : ℕ) (w : ℕ) : ℕ :=
  w / 2097152 ^ r % 2097152
noncomputable def fieldSite (r : ℕ) (w : ℕ) : ℕ :=
  field r w % 16384
noncomputable def shl (v : ℕ) (w : ℕ) : ℕ :=
  v + w % 4398046511104 * 2097152
noncomputable def shl2 (v : ℕ) (w : ℕ) : ℕ :=
  shl (field 2 v) w
noncomputable def shr (v : ℕ) (w : ℕ) : ℕ :=
  v / 2097152 % 4398046511104 + w % 2097152 * 4398046511104
noncomputable def item (A : ℕ → ℕ) (i : ℕ) : ℕ :=
  field (i % 3) (A (i / 3))
noncomputable def siteAt (A : ℕ → ℕ) (i : ℕ) : ℕ :=
  fieldSite (i % 3) (A (i / 3))
noncomputable def cut (n : ℕ) (A : ℕ → ℕ) : ℕ → ℕ :=
  fun t => if t < n then A t else 0
noncomputable def pack (f : ℕ → ℕ) : ℕ → ℕ :=
  fun t => f (3 * t) + f (3 * t + 1) * 2097152 + f (3 * t + 2) * 4398046511104
noncomputable def push (v : ℕ) (A : ℕ → ℕ) : ℕ → ℕ :=
  fun t => if t = 0 then shl v (A t) else shl2 (A (t - 1)) (A t)
noncomputable def pop (n : ℕ) (A : ℕ → ℕ) : ℕ → ℕ :=
  fun t => shr (A t) (cut n A (t + 1))
noncomputable def part3 (w : ℕ) (r : ℕ) : ℕ :=
  if r = 0 then field 0 w else if r = 1 then field 1 w else field 2 w
noncomputable def low3 (w : ℕ) (r : ℕ) : ℕ :=
  w % 2097152 * min r 1 + field 1 w * 2097152 * min (r - 1) 1 + field 2 w * 4398046511104 * min (r - 2) 1
noncomputable def take (A : ℕ → ℕ) (i : ℕ) : ℕ → ℕ :=
  fun t => low3 (A t) (i - 3 * t)
noncomputable def splice (v : ℕ) (w : ℕ) (r : ℕ) : ℕ :=
  if v = 0 then 0 else low3 v r + (fun u => u - low3 u r) (shr v w)
noncomputable def erase (n : ℕ) (A : ℕ → ℕ) (i : ℕ) : ℕ → ℕ :=
  fun t => splice (A t) (cut n A (t + 1)) (i - 3 * t)
noncomputable def word (n : ℕ) (A : ℕ → ℕ) (q : ℕ) : ℕ :=
  unroll (fun t z nx => if q = t then A t else nx 0) (fun z => 0) n 0 0
noncomputable def nth (n : ℕ) (A : ℕ → ℕ) (i : ℕ) : ℕ :=
  part3 (word n A (i / 3)) (i % 3)
noncomputable def usum (n : ℕ) (f : ℕ → ℕ) : ℕ :=
  unroll (fun t z nx => nx (z + f t)) (fun z => z) n 0 0
noncomputable def scan (n : ℕ) (A : ℕ → ℕ) (f : ℕ → ℕ → ℕ) : ℕ :=
  let g (i : ℕ) : ℕ :=
    f i (siteAt A i)
  unroll (fun t z nx => if A t = 0 then z else nx (z + (g (3 * t) + g (3 * t + 1) + g (3 * t + 2)))) (fun z => z) n 0 0
noncomputable def find (n : ℕ) (A : ℕ → ℕ) (y : ℕ) : ℕ :=
  scan n A (fun i p => (i + 1) * (if p = y then 1 else 0))
noncomputable def pick (n : ℕ) (f : ℕ → ℕ) (u : ℕ) : ℕ :=
  unroll (fun t z nx => (fun v => if u < v then t else nx v) (z + f t)) (fun z => n) n 0 0
noncomputable def isLet (l : ℕ) : Prop :=
  l < 2432 ∧ l % 128 < 19
noncomputable def isSite (p : ℕ) : Prop :=
  24 ≤ p / 128 ∧ p / 128 < 24 + Numerics.SIDE ∧ p % 128 < Numerics.SIDE
noncomputable def rotx (c : ℕ) (g : ℕ) (p : ℕ) : ℕ :=
  (fun v => if g / 2 % 2 = 1 then c - v else v) (if g / 4 = 1 then p % 128 else p / 128)
noncomputable def roty (c : ℕ) (g : ℕ) (p : ℕ) : ℕ :=
  (fun v => if g % 2 = 1 then c - v else v) (if g / 4 = 1 then p / 128 else p % 128)
theorem safe_eq (p : ℕ) : Numerics.safe p = (
  if isSite p ∧ (Numerics.modulus > 0 ∨ 33 ≤ p / 128 ∧ p / 128 < Numerics.SIDE + 15 ∧ 9 ≤ p % 128 ∧ p % 128 + 9 < Numerics.SIDE) then 1 else 0) := by
  refine (Numerics.safe.eq_def ..).trans ?_
  unfolding [isSite, Numerics.k16384, Numerics.k24, Numerics.od, Numerics.k128, Numerics.oa, Numerics.oo, Numerics.k33, Numerics.k15, Numerics.k9]
noncomputable def nb (p : ℕ) (l : ℕ) : ℕ :=
  Numerics.wrap (p + l)
noncomputable def delta (p : ℕ) (q : ℕ) : ℕ :=
  q + 16384 - p
noncomputable def em (w : ℕ) : ℕ :=
  w % 16
noncomputable def ea (w : ℕ) : ℕ :=
  w / 1073741824 % 16
noncomputable def eb (w : ℕ) : ℕ :=
  w / 17179869184 % 16
noncomputable def ecls (w : ℕ) (q : ℕ) : ℕ :=
  Numerics.cls (em w * 65536 + q)
noncomputable def eval (w : ℕ) (k : ℕ) : ℕ :=
  Numerics.val (w % 1073741824 / 16 + k)
noncomputable def tv (w : ℕ) (q : ℕ) : ℕ :=
  let k : ℕ := ecls w q
  if k = 0 then 0 else eval w k
noncomputable def hopOk (p : ℕ) (l : ℕ) (q : ℕ) : Prop :=
  isSite q ∧ (q / 128 + 9) % Numerics.modulus = (p / 128 + l / 128) % Numerics.modulus ∧ (q % 128 + 9) % Numerics.modulus = (p % 128 + l % 128) % Numerics.modulus ∧ Numerics.diff (delta p q) = l
noncomputable def c_side : Prop :=
  20 ≤ Numerics.SIDE ∧ Numerics.SIDE ≤ 100 ∧ Numerics.X0 < 16000 ∧ Numerics.X0 % 128 < 100 ∧ Numerics.safe Numerics.X0 = 1 ∧ Numerics.safe (Numerics.X0 + 128) = 1
theorem ck_side [h : Fact Facts] : c_side := by
  replace h := h.out
  --> h : Facts
  refine Eq.mp ?_ h.2.1
  --> ⊢ (Numerics.k20 ≤ Numerics.SIDE ∧ Numerics.SIDE ≤ Numerics.k100 ∧ Numerics.X0 < Numerics.k16000 ∧ Numerics.oo Numerics.X0 Numerics.k128 < Numerics.k100 ∧ Numerics.safe Numerics.X0 = 1 ∧ Numerics.safe (Numerics.oa Numerics.X0 Numerics.k128) = 1) = c_side
  unfolding [c_side, Numerics.k20, Numerics.k100, Numerics.k16000, Numerics.oo, Numerics.k128, Numerics.oa]
noncomputable def c_geom : Prop :=
  ∀ p : ℕ, p < 16384 → Numerics.safe p ≠ 1 ∨ isSite p ∧ Numerics.pairMass (delta p 0) = 0 ∧ (∀ l : ℕ, l < 2432 → ¬isLet l ∨ hopOk p l (nb p l)) ∧ (∀ q : ℕ, q < 16384 → Numerics.pairMass (delta p q) = 0 ∨ ¬isSite q ∨ nb p (Numerics.diff (delta p q)) = q)
theorem ck_geom [h : Fact Facts] : c_geom := by
  replace h := h.out
  --> h : Facts
  refine Eq.mp ?_ h.2.2.1
  unfolding [c_geom, isSite, delta, hopOk, isLet, nb, Numerics.k24, Numerics.od, Numerics.k128, Numerics.oa, Numerics.oo, Numerics.pairMass, Numerics.k2199023255552, Numerics.k16384, Numerics.k2432, Numerics.k19, Numerics.wrap, Numerics.k9, Numerics.diff, Numerics.k4096]
noncomputable def digit (q : ℕ) (s : ℕ) : ℕ :=
  q / Numerics.p3 s % 3
noncomputable def clsOk (m : ℕ) (q : ℕ) : Prop :=
  let k : ℕ := Numerics.cls (m * 65536 + q)
  let perm (g : ℕ) : ℕ :=
    ∑ s ∈ Finset.range m, (digit q s * (1 + g / 3) + g) % 3 * Numerics.p3 s
  (∀ g : ℕ, g < 6 → Numerics.cls (m * 65536 + perm g) = k) ∧ (if k = 0 then (∑ c ∈ Finset.range 3, (∑ s ∈ Finset.range m, (if digit q s = c then 1 else 0)) % 2) ≠ 0 else (∀ c : ℕ, c < 3 → (∑ s ∈ Finset.range m, (if digit q s = c then 1 else 0)) % 2 = 0) ∧ k ≤ Numerics.ncls m ∧ (∑ g ∈ Finset.range 6, (if perm g = Numerics.reps 0 (m / 2) (k - 1) then 1 else 0)) ≠ 0) ∧ (∀ s : ℕ, s < m → (fun v => v % 4 < 3 ∧ k = (if v % 4 = digit q s then v / 4 else 0)) (Numerics.anch ((m * 5 + s) * 65536 + (q - digit q s * Numerics.p3 s))))
noncomputable def c_classes : Prop :=
  (∀ h : ℕ, h < 5 → ∀ q : ℕ, q < Numerics.p3 (2 * h + 2) → clsOk (2 * h + 2) q) ∧ Numerics.anch 0 = 4
theorem ck_classes [h : Fact Facts] : c_classes := by
  replace h := h.out
  --> h : Facts
  refine Eq.mp ?_ h.2.2.2.1
  unfolding [c_classes, clsOk, digit, Numerics.cls, Numerics.k4096, Numerics.oa, Numerics.om, Numerics.k2, Numerics.k65536, Numerics.oo, Numerics.op_digit, Numerics.k3, Numerics.od, Numerics.k6, Numerics.anch, Numerics.k16384, Numerics.k5, Numerics.k4]
noncomputable def c_ranges : Prop :=
  ∀ h : ℕ, h < 5 → ∀ s : ℕ, s < 10 → ∀ q : ℕ, q < 65536 → Numerics.cls ((2 * h + 2) * 65536 + q) ≤ Numerics.ncls (2 * h + 2) ∧ Numerics.anch (((2 * h + 2) * 5 + s) * 65536 + q) / 4 ≤ min (Numerics.ncls (2 * h + 2)) 4095
theorem ck_ranges [h : Fact Facts] : c_ranges := by
  replace h := h.out
  --> h : Facts
  refine Eq.mp ?_ h.2.2.2.2.1
  unfolding [c_ranges, Numerics.cls, Numerics.k4096, Numerics.oa, Numerics.om, Numerics.k2, Numerics.k65536, Numerics.od, Numerics.anch, Numerics.k16384, Numerics.k5, Numerics.k4, Numerics.k4095, Numerics.k10]
theorem normSq_eq (w : ℕ) : Numerics.normSq w = (
  ∑ q ∈ Finset.range (Numerics.p3 (em w)), (fun v => v * v) ((tv w q / 2 + 67108863) / 67108864)) := by
  refine (Numerics.normSq.eq_def ..).trans ?_
  --> ⊢ (have v_2 := w % Numerics.k16; have f_18 := fun q_1 => have v_7 := Numerics.cls_ (v_2 * Numerics.k65536 + q_1) % Numerics.k4096; have v_15 := ((if v_7 = 0 then 0 else Numerics.val_ (w % Numerics.k1073741824 / Numerics.k16 + v_7) % Numerics.k18014398509481984) / Numerics.k2 + Numerics.k67108863) / Numerics.k67108864; v_15 * v_15; ∑ q_1 ∈ Finset.range (Numerics.p3 v_2), f_18 q_1) = …
  unfolding [em, tv, ecls, eval, Numerics.k16, Numerics.cls, Numerics.k4096, Numerics.k65536, Numerics.val, Numerics.k18014398509481984, Numerics.k1073741824, Numerics.k2, Numerics.k67108863, Numerics.k67108864]
noncomputable def normOk (w : ℕ) : Prop :=
  (∀ k : ℕ, k < Numerics.ncls (em w) → eval w (k + 1) / 2 ≤ 4503599627370496) ∧ Numerics.normSq w ≤ (if em w = 2 then 3 else 1) * 4503599627370496
noncomputable def c_norms : Prop :=
  Numerics.NC < 1048576 ∧ Numerics.NE < 16777213 ∧ (∀ c : ℕ, c < Numerics.NC → normOk (Numerics.cl (c * 12)))
theorem ck_norms [h : Fact Facts] : c_norms := by
  replace h := h.out
  --> h : Facts
  refine Eq.mp ?_ h.2.2.2.2.2.1
  unfolding [c_norms, normOk, eval, em, Numerics.k1048576, Numerics.k16777213, Numerics.od, Numerics.val, Numerics.k18014398509481984, Numerics.oa, Numerics.oo, Numerics.cl, Numerics.k2199023255552, Numerics.om, Numerics.k12, Numerics.k1073741824, Numerics.k16, Numerics.k2, Numerics.k4503599627370496, Numerics.k3]
noncomputable def entryOk (w : ℕ) : Prop :=
  let m : ℕ := em w
  Numerics.eclus w < Numerics.NC ∧ Numerics.cl (Numerics.eclus w * 12) = w % 1073741824 ∧ 2 ≤ m ∧ m ≤ 10 ∧ m % 2 = 0 ∧ ea w < m ∧ Numerics.el w (ea w) = 1161 ∧ (eb w = 15 ∨ eb w < m ∧ Numerics.el w (eb w) = 1289) ∧ (∀ s : ℕ, s < m → isLet (Numerics.el w s) ∧ (Numerics.el w s ≠ 1289 ∨ eb w = s) ∧ (∀ t : ℕ, t < s → Numerics.el w t ≠ Numerics.el w s))
noncomputable def c_entries : Prop :=
  (∀ k : ℕ, k < Numerics.NE → entryOk (Numerics.ent k) ∧ (if k < Numerics.N2 then em (Numerics.ent k) = 2 ∧ ea (Numerics.ent k) = 0 ∧ Numerics.pairAt (Numerics.el (Numerics.ent k) 1) = k else em (Numerics.ent k) ≠ 2)) ∧ Numerics.N2 ≤ Numerics.NE
theorem ck_entries [h : Fact Facts] : c_entries := by
  replace h := h.out
  --> h : Facts
  refine Eq.mp ?_ h.2.2.2.2.2.2.1
  unfolding [c_entries, entryOk, em, ea, eb, isLet, Numerics.cl, Numerics.k2199023255552, Numerics.om, Numerics.k12, Numerics.oo, Numerics.k1073741824, Numerics.k2, Numerics.k16, Numerics.k10, Numerics.od, Numerics.k1161, Numerics.k17179869184, Numerics.k15, Numerics.k1289, Numerics.k2432, Numerics.k128, Numerics.k19]
noncomputable def c_special : Prop :=
  ∀ i : ℕ, i < 3 → em (Numerics.ent (Numerics.NE + i)) = i / 2 ∧ eb (Numerics.ent (Numerics.NE + i)) = 15 ∧ Numerics.emass (Numerics.ent (Numerics.NE + i)) = 1099511627776 ∧ ea (Numerics.ent (Numerics.NE + i)) = 0
theorem ck_special [h : Fact Facts] : c_special := by
  replace h := h.out
  --> h : Facts
  refine Eq.mp ?_ h.2.2.2.2.2.2.2.1
  unfolding [c_special, em, eb, ea, Numerics.oo, Numerics.oa, Numerics.k16, Numerics.od, Numerics.k2, Numerics.k17179869184, Numerics.k15, Numerics.k1099511627776, Numerics.k1073741824, Numerics.k3]
noncomputable def c_pairs : Prop :=
  ∀ q : ℕ, q < 32768 → (Numerics.pairMass q = 0 ∨ Numerics.pairAt (Numerics.diff q) < Numerics.N2 ∧ Numerics.el (Numerics.ent (Numerics.pairAt (Numerics.diff q))) 1 = Numerics.diff q) ∧ (∀ k : ℕ, k < Numerics.N2 → Numerics.el (Numerics.ent k) 1 ≠ Numerics.diff q ∨ Numerics.pairMass q = Numerics.emass (Numerics.ent k) ∧ Numerics.pairVal q = tv (Numerics.ent k) 0)
theorem ck_pairs [h : Fact Facts] : c_pairs := by
  replace h := h.out
  --> h : Facts
  refine Eq.mp ?_ h.2.2.2.2.2.2.2.2.1
  --> ⊢ (∀ q_1 < Numerics.k32768, (Numerics.pairMass q_1 = 0 ∨ Numerics.pairAt (Numerics.diff q_1) < Numerics.N2 ∧ Numerics.el (Numerics.ent (Numerics.pairAt (Numerics.diff q_1))) 1 = Numerics.diff q_1) ∧ ∀ k_2 < Numerics.N2, Numerics.el (Numerics.ent k_2) 1 ≠ Numerics.diff q_1 ∨ Numerics.pairMass q_1 = Numerics.emass (Numerics.ent k_2) ∧ Numerics.pairVal q_1 = Numerics.op_tv (Numerics.ent k_2) 0) = c_pairs
  unfolding [c_pairs, tv, ecls, em, eval, Numerics.pairMass, Numerics.k2199023255552, Numerics.diff, Numerics.k4096, Numerics.pairVal, Numerics.k18014398509481984, Numerics.op_tv, Numerics.cls, Numerics.k16, Numerics.k65536, Numerics.val, Numerics.k1073741824, Numerics.k32768]
noncomputable def mirror (k : ℕ) : ℕ :=
  if k < Numerics.K0 then k else k + 1 - k % 2 * 2
noncomputable def alike (w : ℕ) (v : ℕ) : Prop :=
  w % 1073741824 = v % 1073741824 ∧ Numerics.emass w = Numerics.emass v
noncomputable def turn (g : ℕ) (l : ℕ) : ℕ :=
  rotx 18 g l * 128 + roty 18 g l
noncomputable def image (g : ℕ) (w : ℕ) (v : ℕ) : Prop :=
  alike w v ∧ (∀ s : ℕ, s < em w → Numerics.el v s = turn g (Numerics.el w s))
noncomputable def shifted (w : ℕ) (s : ℕ) (v : ℕ) : Prop :=
  alike w v ∧ (∀ t : ℕ, t < em w → Numerics.el v (if em w = 2 ∧ s = 1 then 1 - t else t) + Numerics.el w s = Numerics.el w t + 1161)
theorem anchorOk_eq (k : ℕ) (s : ℕ) (q : ℕ) (w : ℕ) (v : ℕ) : Numerics.anchorOk k s q w v = (
  if q / 16 < Numerics.NE ∧ q % 16 < em w ∧ Numerics.reanchor q = k * 16 + s ∧ shifted w s v then 1 else 0) := by
  refine (Numerics.anchorOk.eq_def ..).trans ?_
  --> ⊢ (if q / Numerics.k16 < Numerics.NE ∧ q % Numerics.k16 < w % Numerics.k16 ∧ Numerics.reanchor q = k * Numerics.k16 + s ∧ (w % Numerics.k1073741824 = v % Numerics.k1073741824 ∧ Numerics.emass w = Numerics.emass v) ∧ ∀ t_11 < w % Numerics.k16, Numerics.el v (if w % Numerics.k16 = Numerics.k2 ∧ s = 1 then 1 - t_11 else t_11) + Numerics.el w s = Numerics.el w t_11 + Numerics.k1161 then 1 else 0) = …
  unfolding [shifted, alike, em, Numerics.k16, Numerics.k1073741824, Numerics.k2, Numerics.k1161]
theorem imageOk_eq (g : ℕ) (w : ℕ) (v : ℕ) : Numerics.imageOk g w v = (
  if image g w v then 1 else 0) := by
  refine (Numerics.imageOk.eq_def ..).trans ?_
  unfolding [image, alike, turn, roty, rotx, em, Numerics.k1073741824, Numerics.k18, Numerics.k128, Numerics.k4, Numerics.k2, Numerics.k16]
noncomputable def c_symm : Prop :=
  Numerics.K0 % 2 = 0 ∧ (∀ k : ℕ, k < Numerics.NE → mirror k < Numerics.NE ∧ Numerics.imageOk 1 (Numerics.ent k) (Numerics.ent (mirror k)) = 1 ∧ Numerics.transp k < Numerics.NE ∧ Numerics.transp (Numerics.transp k) = k ∧ Numerics.imageOk 4 (Numerics.ent k) (Numerics.ent (Numerics.transp k)) = 1 ∧ (∀ s : ℕ, s < em (Numerics.ent k) → Numerics.anchorOk k s (Numerics.reanchor (k * 16 + s)) (Numerics.ent k) (Numerics.ent (Numerics.reanchor (k * 16 + s) / 16)) = 1))
theorem ck_symm [h : Fact Facts] : c_symm := by
  replace h := h.out
  --> h : Facts
  refine Eq.mp ?_ h.2.2.2.2.2.2.2.2.2.1
  unfolding [c_symm, mirror, em, Numerics.oo, Numerics.k2, Numerics.oa, Numerics.om, Numerics.k4, Numerics.k16, Numerics.od]
noncomputable def flag (w : ℕ) : ℕ :=
  if eb w = 15 then 0 else 1
noncomputable def segm (s : ℕ) : ℕ :=
  em (Numerics.ent (Numerics.sk s))
noncomputable def segf (s : ℕ) : ℕ :=
  flag (Numerics.ent (Numerics.sk s))
noncomputable def c_segs : Prop :=
  Numerics.sk 0 = 0 ∧ Numerics.su 0 = 0 ∧ (∀ i : ℕ, i < 4 → Numerics.sk (Numerics.NS + i) = Numerics.NE + i) ∧ (∀ s : ℕ, s < Numerics.NS + 3 → Numerics.sk s < Numerics.sk (s + 1) ∧ 0 < Numerics.smass s ∧ Numerics.smass s ≤ 1099511627776 ∧ Numerics.su (s + 1) = Numerics.su s + (Numerics.sk (s + 1) - Numerics.sk s) * Numerics.smass s ∧ (∀ t : ℕ, t < Numerics.sk (s + 1) - Numerics.sk s → Numerics.emass (Numerics.ent (Numerics.sk s + t)) = Numerics.smass s ∧ em (Numerics.ent (Numerics.sk s + t)) = segm s ∧ flag (Numerics.ent (Numerics.sk s + t)) = segf s))
theorem ck_segs [h : Fact Facts] : c_segs := by
  replace h := h.out
  --> h : Facts
  refine Eq.mp ?_ h.2.2.2.2.2.2.2.2.2.2.1
  unfolding [c_segs, em, segm, flag, eb, segf, Numerics.sk, Numerics.k16777216, Numerics.su, Numerics.k8796093022208, Numerics.oa, Numerics.k4, Numerics.smass, Numerics.k2199023255552, Numerics.k1099511627776, Numerics.om, Numerics.oo, Numerics.k16, Numerics.od, Numerics.k17179869184, Numerics.k15, Numerics.k3]
theorem unitSlow_eq (u : ℕ) : Numerics.unitSlow u = (
  ∑ s ∈ Finset.range (Numerics.NS + 3), (if Numerics.su s ≤ u ∧ u < Numerics.su (s + 1) then Numerics.sk s + (u - Numerics.su s) / Numerics.smass s else 0)) := by
  refine (Numerics.unitSlow.eq_def ..).trans ?_
  --> ⊢ (∑ s_1 ∈ Finset.range (Numerics.oa Numerics.NS Numerics.k3), if Numerics.su s_1 ≤ u ∧ u < Numerics.su (Numerics.oa s_1 1) then Numerics.oa (Numerics.sk s_1) (Numerics.od (u - Numerics.su s_1) (Numerics.smass s_1)) else 0) = …
  unfolding [Numerics.oa, Numerics.sk, Numerics.k16777216, Numerics.od, Numerics.su, Numerics.k8796093022208, Numerics.smass, Numerics.k2199023255552, Numerics.k3]
theorem unit_eq (u : ℕ) : Numerics.unit u = (
  let s : ℕ := Numerics.segGuess u
  let v : ℕ := Numerics.su s
  if s < Numerics.NS + 3 ∧ v ≤ u ∧ u < Numerics.su (s + 1) then Numerics.sk s + (u - v) / Numerics.smass s else Numerics.unitSlow u) := by
  refine (Numerics.unit.eq_def ..).trans ?_
  unfolding [Numerics.su, Numerics.k8796093022208, Numerics.pad, Numerics.sk, Numerics.k16777216, Numerics.smass, Numerics.k2199023255552, Numerics.k3]
noncomputable def startsOk (n : ℕ) (G : ℕ) (st : ℕ → ℕ) (key : ℕ → ℕ) : Prop :=
  st 0 = 0 ∧ st G = n ∧ (∀ g : ℕ, g < G → st g ≤ st (g + 1)) ∧ (∀ t : ℕ, t < n → key t < G ∧ st (key t) ≤ t ∧ t < st (key t + 1))
noncomputable def sortedOk (n : ℕ) (N : ℕ) (S : ℕ → ℕ) (W : ℕ → ℕ) (ix : ℕ → ℕ) (key : ℕ → ℕ) : Prop :=
  ∀ t : ℕ, t < n → ix (S t) < N ∧ W (ix (S t)) = S t ∧ (t = 0 ∨ key (S (t - 1)) < key (S t))
theorem hword_eq (k : ℕ) : Numerics.hword k = (
  let v : ℕ := Numerics.mix (∑ s ∈ Finset.range (em (Numerics.ent k)), Numerics.hlet (Numerics.el (Numerics.ent k) s))
  v / 65536 % 16777216 * 1099511627776 + k * 65536 + v % 65536) := by
  refine (Numerics.hword.eq_def ..).trans ?_
  --> ⊢ (have v_3 := Numerics.mix (∑ s_1 ∈ Finset.range (Numerics.oo (Numerics.ent k) Numerics.k16), Numerics.hlet (Numerics.el (Numerics.ent k) s_1)); Numerics.oa (Numerics.oa (Numerics.om (Numerics.oo (Numerics.od v_3 Numerics.k65536) Numerics.k16777216) Numerics.k1099511627776) (Numerics.om k Numerics.k65536)) (Numerics.oo v_3 Numerics.k65536)) = …
  unfolding [em, Numerics.hlet, Numerics.k1152921504606846976, Numerics.oo, Numerics.k16, Numerics.oa, Numerics.om, Numerics.od, Numerics.k65536, Numerics.k16777216, Numerics.k1099511627776]
noncomputable def c_hash : Prop :=
  sortedOk Numerics.NE Numerics.NE (fun t => Numerics.hsorted t) (fun k => Numerics.hword k) (fun v => v / 65536 % 16777216) (fun v => v) ∧ startsOk Numerics.NE 16777216 (fun g => Numerics.hstart g) (fun t => Numerics.hsorted t / 1099511627776) ∧ (∀ k : ℕ, k < Numerics.NE → k < Numerics.N2 ∨ (Numerics.hstart (Numerics.hword k / 1099511627776 + 1) - Numerics.hstart (Numerics.hword k / 1099511627776)) * Numerics.emass (Numerics.ent k) * 1048576 ≤ Numerics.cap (em (Numerics.ent k)) * (8192 + (∑ s ∈ Finset.range (em (Numerics.ent k)), Numerics.letMass (Numerics.el (Numerics.ent k) s)) / 1048576))
theorem ck_hash [h : Fact Facts] : c_hash := by
  replace h := h.out
  --> h : Facts
  refine Eq.mp ?_ h.2.2.2.2.2.2.2.2.2.2.2.1
  unfolding [c_hash, sortedOk, startsOk, em, Numerics.oo, Numerics.od, Numerics.k65536, Numerics.k16777216, Numerics.hstart, Numerics.oa, Numerics.k1099511627776, Numerics.om, Numerics.k1048576, Numerics.k16, Numerics.k8192]
noncomputable def c_letMass : Prop :=
  Numerics.letMass 1161 = 0 ∧ (∀ q : ℕ, q < 32768 → Numerics.letMass (Numerics.diff q) = Numerics.pairMass q)
theorem ck_letMass [h : Fact Facts] : c_letMass := by
  replace h := h.out
  --> h : Facts
  refine Eq.mp ?_ h.2.2.2.2.2.2.2.2.2.2.2.2.1
  --> ⊢ (Numerics.letMass Numerics.k1161 = 0 ∧ ∀ q_1 < Numerics.k32768, Numerics.letMass (Numerics.diff q_1) = Numerics.pairMass q_1) = c_letMass
  unfolding [c_letMass, Numerics.k1161, Numerics.diff, Numerics.k4096, Numerics.pairMass, Numerics.k2199023255552, Numerics.k32768]
noncomputable def zclass (l : ℕ) : ℕ :=
  Numerics.zclasses l % 64
noncomputable def nibble (w : ℕ) (a : ℕ) : ℕ :=
  w / 32 ^ a % 32
noncomputable def zcount (i : ℕ) (f : ℕ → ℕ) : ℕ :=
  ∑ s ∈ Finset.range Numerics.NS, (if segm s = 2 * i + 4 then (fun k => (∑ t ∈ Finset.range (Numerics.sk (s + 1) - k), f (k + t)) * Numerics.smass s) (Numerics.sk s) else 0)
theorem ztotal_eq (i : ℕ) : Numerics.ztotal i = (
  zcount i (fun k => 1)) := by
  refine (Numerics.ztotal.eq_def ..).trans ?_
  --> ⊢ (∑ s_1 ∈ Finset.range Numerics.NS, if Numerics.oo (Numerics.ent (Numerics.sk s_1)) Numerics.k16 = Numerics.oa (Numerics.om Numerics.k2 i) Numerics.k4 then Numerics.om (∑ t_4 ∈ Finset.range (Numerics.sk (Numerics.oa s_1 1) - Numerics.sk s_1), 1) (Numerics.smass s_1) else 0) = zcount i fun k => 1
  unfolding [zcount, segm, em, Numerics.k4, Numerics.om, Numerics.sk, Numerics.k16777216, Numerics.oa, Numerics.smass, Numerics.k2199023255552, Numerics.oo, Numerics.k16, Numerics.k2]
theorem zmass_eq (i : ℕ) (p : ℕ) (c : ℕ) : Numerics.zmass i p c = (
  let u : ℕ := 128 ^ p
  if p < 2 * i + 3 then zcount i (fun k => if Numerics.zword k / u % 128 = c then 1 else 0) else 0) := by
  refine (Numerics.zmass.eq_def ..).trans ?_
  unfolding [zcount, segm, em, Numerics.k128, Numerics.k2, Numerics.sk, Numerics.k16777216, Numerics.smass, Numerics.k2199023255552, Numerics.k16, Numerics.k4, Numerics.k3]
theorem zmasses_eq (q : ℕ) : Numerics.zmasses q = (
  Numerics.zmass (q / 576) (q / 64 % 9) (q % 64)) := by
  refine (Numerics.zmasses.eq_def ..).trans ?_
  --> ⊢ Numerics.zmass (Numerics.od q Numerics.k576) (Numerics.oo (Numerics.od q Numerics.k64) Numerics.k9) (Numerics.oo q Numerics.k64) = …
  unfolding [Numerics.k2304, Numerics.od, Numerics.k576, Numerics.oo, Numerics.k64, Numerics.k9]
noncomputable def banned (z : ℕ) (l : ℕ) : Prop :=
  l = 1161 ∨ z = 1 ∧ (l / 128 = 8 ∨ l = 1160)
noncomputable def c_zword : Prop :=
  ∀ k : ℕ, k < Numerics.NE → ∀ s : ℕ, s < em (Numerics.ent k) → banned 1 (Numerics.el (Numerics.ent k) s) ∨ nibble (Numerics.zplace k) s < em (Numerics.ent k) - 1 ∧ Numerics.zword k / 128 ^ nibble (Numerics.zplace k) s % 128 = zclass (Numerics.el (Numerics.ent k) s) ∧ (∀ t : ℕ, t < s → nibble (Numerics.zplace k) t ≠ nibble (Numerics.zplace k) s)
theorem ck_zword [h : Fact Facts] : c_zword := by
  replace h := h.out
  --> h : Facts
  refine Eq.mp ?_ h.2.2.2.2.2.2.2.2.2.2.2.2.2.1
  unfolding [c_zword, banned, em, nibble, zclass, Numerics.k1161, Numerics.od, Numerics.k128, Numerics.k8, Numerics.k1160, Numerics.oo, Numerics.ow, Numerics.k32, Numerics.k16, Numerics.k64]
noncomputable def AB (a : ℕ) (b : ℕ) : ℕ :=
  Numerics.apriori (a * 128 + b)
noncomputable def cf (m : ℕ) (j : ℕ) : ℕ :=
  if m = 2 then (if j = 1 then 1048576 else 1816187) else if j = 1 ∨ j + 1 = m then 605396 else 1048576
noncomputable def pairSize (k : ℕ) : ℝ :=
  ((Numerics.emass (Numerics.ent k) : ℕ) : ℝ) / ((1099511627776 : ℕ) : ℝ) * (((tv (Numerics.ent k) 0 / 2 : ℕ) : ℝ) / ((4503599627370496 : ℕ) : ℝ))
noncomputable def nearest (l : ℕ) : Prop :=
  l = 1033 ∨ l = 1160 ∨ l = 1162 ∨ l = 1289
noncomputable def massOf (i : ℕ) (w : ℕ) : ℕ :=
  if em w = 2 * i + 4 then Numerics.emass w else 0
noncomputable def c_peak : Prop :=
  ∀ g : ℕ, g < 16777216 → ∀ i : ℕ, i < 4 → (∑ t ∈ Finset.range (Numerics.hstart (g + 1) - Numerics.hstart g), massOf i (Numerics.ent (Numerics.hsorted (Numerics.hstart g + t) / 65536 % 16777216))) ≤ Numerics.peak i
theorem ck_peak [h : Fact Facts] : c_peak := by
  replace h := h.out
  --> h : Facts
  refine Eq.mp ?_ h.2.2.2.2.2.2.2.2.2.2.2.2.2.2.1
  unfolding [c_peak, massOf, em, Numerics.oo, Numerics.od, Numerics.oa, Numerics.hstart, Numerics.k16777216, Numerics.k65536, Numerics.k16, Numerics.om, Numerics.k2, Numerics.k4]
noncomputable def shapes (n : ℕ) (k : ℕ) : ℕ :=
  (∏ t ∈ Finset.range k, (n - t)) / (∏ t ∈ Finset.range k, (t + 1))
noncomputable def pairAbs (z : ℕ) (f : ℕ) (k : ℕ) : ℝ :=
  if banned z (Numerics.el (Numerics.ent k) 1) ∨ f = 8 ∧ nearest (Numerics.el (Numerics.ent k) 1) then (0 : ℝ) else pairSize k
noncomputable def top (n : ℕ) (r : ℕ) (t : ℝ) (f : ℕ → ℝ) : ℝ :=
  ((r : ℕ) : ℝ) * |t| + (∑ k ∈ Finset.range n, max (f k - |t|) (0 : ℝ))
theorem slant_eq (a : ℕ) (b : ℕ) (i : ℕ) (p : ℕ) : Numerics.slant a b i p = (
  if a < 20 then |Numerics.hint a b (10 + 10 * i + p)| else (0 : ℝ)) := by
  refine (Numerics.slant.eq_def ..).trans ?_
  --> ⊢ (if a < Numerics.k20 then |Numerics.hint a b (Numerics.oa (Numerics.oa Numerics.k10 (Numerics.om Numerics.k10 i)) p)| else 0) = …
  unfolding [Numerics.oa, Numerics.k10, Numerics.om, Numerics.k20]
noncomputable def classPart (a : ℕ) (b : ℕ) (c : ℕ) : ℝ :=
  ∑ i ∈ Finset.range 4, (∑ p ∈ Finset.range (2 * i + 3), ((Numerics.zmasses ((i * 9 + p) * 64 + c) : ℕ) : ℝ) * Numerics.slant a b i p)
noncomputable def majorant (a : ℕ) (b : ℕ) (i : ℕ) (j : ℕ) : ℝ :=
  |Numerics.hint a b (4 + i)| + ((j : ℕ) : ℝ) * Numerics.slant a b i (j - 1) - (∑ p ∈ Finset.range (2 * i + 3), max (Numerics.slant a b i (j - 1) - Numerics.slant a b i p) (0 : ℝ))
theorem step_eq (a : ℕ) (b : ℕ) (f : ℕ) (h : ℝ) : Numerics.step a b f h = (
  let z : ℕ := if a < 20 then 1 else 0
  let s : ℝ := top Numerics.N2 (a - 1) (Numerics.hint a b f) (fun k => pairAbs z f k)
  let c : ℝ := ((if 2 ≤ a then AB (a - 2) b else 0 : ℕ) : ℝ)
  let v : ℝ := Numerics.hint a b (f + 1)
  v * c / ((2 : ℕ) : ℝ) + (∑ k ∈ Finset.range Numerics.N2, pairSize k) * h + (∑ i ∈ Finset.range 4, (((Numerics.ztotal i : ℕ) : ℝ) * |Numerics.hint a b (4 + i)| + ((shapes (min a 20 - 1) (2 * i + 3) * Numerics.peak i : ℕ) : ℝ) * Numerics.slant a b i 9)) / ((1099511627776 : ℕ) : ℝ) + top 64 (a - 1) (Numerics.hint a (b + f / 8) 3) (fun t => classPart a b t / ((1099511627776 : ℕ) : ℝ) + (∑ k ∈ Finset.range Numerics.N2, (if zclass (Numerics.el (Numerics.ent k) 1) = t then max (pairAbs z f k * ((((2 : ℕ) : ℝ) * pairAbs z f k + s) * c / (((2 : ℕ) : ℝ) * v) - h)) (0 : ℝ) else (0 : ℝ))))) := by
  refine (Numerics.step.eq_def ..).trans ?_
  unfolding [top, pairAbs, pairSize, tv, ecls, em, eval, banned, nearest, AB, classPart, shapes, zclass, Numerics.k20, Numerics.k1161, Numerics.od, Numerics.k128, Numerics.k8, Numerics.k1160, Numerics.k1033, Numerics.k1162, Numerics.k1289, Numerics.k1099511627776, Numerics.op_tv, Numerics.cls, Numerics.k4096, Numerics.k16, Numerics.k65536, Numerics.val, Numerics.k18014398509481984, Numerics.k1073741824, Numerics.k2, Numerics.k4503599627370496, Numerics.apriori, Numerics.k2097152, Numerics.oa, Numerics.om, Numerics.k3, Numerics.k4, Numerics.k9, Numerics.oo, Numerics.k64]
noncomputable def hinted (a : ℕ) (b : ℕ) (f : ℕ) : Prop :=
  0 < a ∧ a ≤ 100 ∧ b ≤ 100 ∧ (0 : ℝ) < Numerics.hint a b (f + 1) ∧ (∀ i : ℕ, i < 4 → ∀ j : ℕ, j < min a (2 * i + 4) → ((cf (2 * i + 4) (j + 1) * AB (a - (j + 1)) (b + (2 * i + 4 - (j + 1))) : ℕ) : ℝ) / ((1048576 : ℕ) : ℝ) ≤ majorant a b i j + (if j = 2 * i + 3 then Numerics.slant a b i 9 else (0 : ℝ)))
noncomputable def stepOk (a : ℕ) (b : ℕ) : Prop :=
  hinted a b 0 ∧ Numerics.step a b 0 (if a = 1 ∧ b = 1 then Numerics.hint 1 1 2 else ((AB (a - 1) (b + 1) : ℕ) : ℝ)) ≤ (0.9999 : ℝ) * ((AB a b : ℕ) : ℝ)
noncomputable def c_far : Prop :=
  hinted 2 0 8 ∧ Numerics.step 2 0 8 ((AB 1 1 : ℕ) : ℝ) ≤ Numerics.hint 2 0 2 ∧ Numerics.hint 2 0 2 ≤ ((AB 0 2 : ℕ) : ℝ) ∧ (0 : ℝ) ≤ Numerics.hint 2 0 2 ∧ (((AB 0 2 : ℕ) : ℝ) - Numerics.hint 2 0 2) * top Numerics.N2 4 (0.05 : ℝ) (fun k => pairSize k) ≤ (Numerics.hint 1 1 2 - Numerics.hint 2 0 2) * (∑ k ∈ Finset.range Numerics.N2, pairSize k)
theorem ck_far [h : Fact Facts] : c_far := by
  replace h := h.out
  --> h : Facts
  refine Eq.mp ?_ h.2.2.2.2.2.2.2.2.2.2.2.2.2.2.2.1
  unfolding [c_far, hinted, majorant, cf, AB, top, pairSize, tv, ecls, em, eval, Numerics.k2, Numerics.k9, Numerics.om, Numerics.op_cf, Numerics.k1048576, Numerics.k1816187, Numerics.k605396, Numerics.oa, Numerics.k4, Numerics.apriori, Numerics.k2097152, Numerics.k128, Numerics.k3, Numerics.k8, Numerics.k129, Numerics.k1099511627776, Numerics.od, Numerics.op_tv, Numerics.cls, Numerics.k4096, Numerics.k16, Numerics.k65536, Numerics.val, Numerics.k18014398509481984, Numerics.k1073741824, Numerics.k4503599627370496]
noncomputable def c_apriori : Prop :=
  ∀ a : ℕ, a < 128 → ∀ b : ℕ, b < 128 → AB a b = AB b a ∧ 0 < AB a b ∧ AB a b ≤ 1048576 ∧ (AB a b = 1048576 ∨ b ≠ 0 ∧ (a = 0 ∨ b < a) ∨ stepOk a b)
theorem ck_apriori [h : Fact Facts] : c_apriori := by
  replace h := h.out
  --> h : Facts
  refine Eq.mp ?_ h.2.2.2.2.2.2.2.2.2.2.2.2.2.2.2.2.1
  unfolding [c_apriori, AB, stepOk, hinted, majorant, cf, Numerics.apriori, Numerics.k2097152, Numerics.oa, Numerics.om, Numerics.k128, Numerics.k1048576, Numerics.k100, Numerics.op_cf, Numerics.k1816187, Numerics.k2, Numerics.k605396, Numerics.k4, Numerics.k3, Numerics.k9]
noncomputable def vertex (ty : ℕ) (a : ℕ) (b : ℕ) (c : ℕ) (d : ℕ) : ℕ :=
  if ty % 2 = 0 ∧ 4 ≤ ty then
    if a = b then (if c = d ∧ a ≠ c then 2 else 0) else if a = d ∧ b = c then 1 else 0 else
  if ty = 1 ∧ a = c ∨ ty = 2 ∧ c = d ∨ ty = 3 ∧ a = d ∨ 4 ≤ ty ∧ a = b then 1 else 0
noncomputable def spot (l : ℕ) : ℕ :=
  if 80 ≤ l then Numerics.pow3 (l % 40) else Numerics.pow3 (l % 10) * 65536 ^ (l % 40 / 10)
noncomputable def c_vertex : Prop :=
  ∀ q : ℕ, q < 2048 → Numerics.vtab q = vertex (q / 256) (q % 4) (q / 4 % 4) (q / 64 % 4) (q / 16 % 4) ∧ Numerics.spots (q % 128) = spot (q % 128)
theorem ck_vertex [h : Fact Facts] : c_vertex := by
  replace h := h.out
  --> h : Facts
  refine Eq.mp ?_ h.2.2.2.2.2.2.2.2.2.2.2.2.2.2.2.2.2.1
  unfolding [c_vertex, vertex, spot, Numerics.vtab, Numerics.k4, Numerics.k2, Numerics.oo, Numerics.od, Numerics.k64, Numerics.k16, Numerics.k256, Numerics.k3, Numerics.k128, Numerics.k40, Numerics.k80, Numerics.om, Numerics.k10, Numerics.ow, Numerics.k65536, Numerics.k2048]
noncomputable def place (l : ℕ) (p : ℕ) : ℕ :=
  if l / 40 = p then Numerics.spots l else 0
noncomputable def factor (w : ℕ) (k : ℕ) : ℕ :=
  if em w < 2 then 9007199254740992 else eval w k
noncomputable def negate (x : ℕ) (n : ℕ) : ℕ :=
  x / 2 * 2 + (x + n) % 2
noncomputable def hcls (w : ℕ) (q : ℕ) : ℕ :=
  if em w < 2 then 1 else ecls w q
noncomputable def acls (w : ℕ) (q : ℕ) : ℕ :=
  Numerics.anch ((em w * 5 + ea w) * 65536 + q)
theorem within_eq (v : ℕ) (w : ℕ) (q : ℕ) : Numerics.within v w q = (
  let one (b : ℕ) : ℕ :=
    let e : ℕ := acls w ((q % 65536 + b * Numerics.p3 (eb w)) % 65536)
    let t : ℕ := Numerics.vtab (v % 128 * 16 + b * 4 + e % 4)
    negate (if t = 0 ∨ e < 4 then 0 else eval w (e / 4)) (t + 1)
  sadd (one 0) (one 1) (one 2)) := by
  refine (Numerics.within.eq_def ..).trans ?_
  unfolding [sadd, acls, ea, em, negate, eval, eb, Numerics.k65536, Numerics.k17179869184, Numerics.k16, Numerics.k5, Numerics.k1073741824, Numerics.anch, Numerics.k16384, Numerics.pad, Numerics.k128, Numerics.vtab, Numerics.k4, Numerics.val, Numerics.k18014398509481984, Numerics.k2, Numerics.k8]
theorem across_eq (v : ℕ) (w : ℕ) (u : ℕ) (col : ℕ) : Numerics.across v w u col = (
  let e : ℕ := acls w (col % 65536)
  let f : ℕ := acls u (col / 65536 % 65536)
  let t : ℕ := Numerics.vtab (v % 128 * 16 + f % 4 * 4 + e % 4)
  if t * (e / 4) * (f / 4) = 0 then 0 else negate (smul (factor w (e % 65536 / 4)) (factor u (f % 65536 / 4))) (t % 4 + 1)) := by
  refine (Numerics.across.eq_def ..).trans ?_
  unfolding [acls, ea, em, negate, smul, mulhi, factor, eval, Numerics.k16, Numerics.anch, Numerics.k16384, Numerics.pad, Numerics.k5, Numerics.k1073741824, Numerics.k65536, Numerics.vtab, Numerics.k4, Numerics.k128, Numerics.val, Numerics.k18014398509481984, Numerics.k9007199254740992, Numerics.k2, Numerics.k67108864]
theorem times_eq (w : ℕ) (k : ℕ) (x : ℕ) : Numerics.times w k x = (
  smul (negate (eval w k) 1) x) := by
  refine (Numerics.times.eq_def ..).trans ?_
  unfolding [smul, mulhi, negate, eval, Numerics.val, Numerics.k18014398509481984, Numerics.k1073741824, Numerics.k16, Numerics.k2, Numerics.k67108864]
noncomputable def kernel (ty : ℕ) (W : ℕ → ℕ) (col : ℕ) : ℕ :=
  let u : ℕ := W 2
  let w : ℕ := W 3
  let k : ℕ := hcls u (col / 4294967296 % 65536)
  let n : ℕ := hcls w (col / 281474976710656)
  if k * n = 0 then
    0 else
  let v : ℕ := ty % 8 * 16 + col / 4294967296 % 4 * 4 + col / 281474976710656 % 4
  let x : ℕ := if 6 ≤ ty then Numerics.within v (W 0) col else Numerics.across v (W 0) (W 1) col
  let y : ℕ := if em u < 2 ∨ x = 0 then x else Numerics.times u k x
  if em w < 2 ∨ y = 0 then y else Numerics.times w n y
noncomputable def words (D : ℕ) (F : ℕ) : ℕ → ℕ :=
  fun p => Numerics.ent (if p = 0 then D / 16777216 % 16777216 else if p = 1 then D % 16777216 else if p = 2 then F / 16777216 else F % 16777216)
theorem kern_eq (D : ℕ) (F : ℕ) (col : ℕ) : Numerics.kern D F col = (
  kernel (D / 281474976710656) (words D F) col) := by
  refine (Numerics.kern.eq_def ..).trans ?_
  unfolding [kernel, hcls, ecls, em, words, Numerics.k281474976710656, Numerics.k16777216, Numerics.k4294967296, Numerics.k16, Numerics.cls, Numerics.k4096, Numerics.pad, Numerics.k2, Numerics.k65536, Numerics.k8, Numerics.k4, Numerics.k6]
noncomputable def first (ty : ℕ) (w : ℕ) : ℕ :=
  em w - (if 6 ≤ ty then 2 else 1)
noncomputable def nlegs (ty : ℕ) (W : ℕ → ℕ) : ℕ :=
  first ty (W 0) + (em (W 1) - 1) + em (W 2) + em (W 3)
noncomputable def skip (a : ℕ) (i : ℕ) : ℕ :=
  i + (if a ≤ i then 1 else 0)
noncomputable def legAt (p : ℕ) (w : ℕ) (s : ℕ) : ℕ :=
  (10 * p + s) * 16384 + (if em w = 1 then Numerics.X0 + p % 2 * 128 else if p % 2 = 0 then Numerics.X0 + Numerics.el w s - 1161 else Numerics.X0 + 1289 - Numerics.el w s)
noncomputable def leg' (ty : ℕ) (W : ℕ → ℕ) (i : ℕ) : ℕ := Numerics.leg ty (W 0) (W 1) (W 2) (W 3) i
theorem leg_eq (ty : ℕ) (W : ℕ → ℕ) (i : ℕ) : leg' ty W i = (
  let a : ℕ := first ty (W 0)
  let b : ℕ := a + (em (W 1) - 1)
  let c : ℕ := b + em (W 2)
  if i < a then
    let t : ℕ := if 6 ≤ ty then eb (W 0) else 15
    legAt 0 (W 0) (skip (max (ea (W 0)) t) (skip (min (ea (W 0)) t) i)) else
  if i < b then
    legAt 1 (W 1) (skip (ea (W 1)) (i - a)) else
  if i < c then
    legAt 2 (W 2) (i - b) else
  if i < c + em (W 3) then legAt 3 (W 3) (i - c) else 0) := by
  refine (Numerics.leg.eq_def ..).trans ?_
  unfolding [first, em, legAt, eb, skip, ea, Numerics.k16, Numerics.k2, Numerics.k6, Numerics.k17179869184, Numerics.k15, Numerics.k1073741824, Numerics.k16384, Numerics.k1161, Numerics.k10, Numerics.k128, Numerics.k1289, Numerics.k20, Numerics.k30]
noncomputable def legs (ty : ℕ) (W : ℕ → ℕ) : ℕ → ℕ :=
  let m : ℕ := nlegs ty W
  fun t => if 3 * t < m then pack (fun i => leg' ty W i) t else 0
noncomputable def clash12' (m : ℕ) (A : ℕ → ℕ) : ℕ := Numerics.clash12 m (A 0) (A 1) (A 2) (A 3)
theorem clash12_eq (m : ℕ) (A : ℕ → ℕ) : clash12' m A = (
  let P : ℕ → ℕ := fun i => siteAt A i
  unroll (fun i z nx => if m ≤ i then 0 else unroll (fun t y ny => if P t = P i then 1 else ny 0) nx i 0 0) (fun z => 0) 12 0 0) := by
  refine (Numerics.clash12.eq_def ..).trans ?_
  unfolding [siteAt, fieldSite, field, Numerics.k2097152, Numerics.k16384, Numerics.k4398046511104, Numerics.k2, Numerics.k3, Numerics.k4, Numerics.k5, Numerics.k6, Numerics.k7, Numerics.k8, Numerics.k9, Numerics.k10, Numerics.k11]
noncomputable def clash21' (m : ℕ) (A : ℕ → ℕ) : ℕ := Numerics.clash21 m (A 0) (A 1) (A 2) (A 3) (A 4) (A 5) (A 6)
theorem clash21_eq (m : ℕ) (A : ℕ → ℕ) : clash21' m A = (
  ∑ i ∈ Finset.range m, (if find 7 A (nth 7 A i % 16384) = i + 1 then 0 else 1)) := by
  refine (Numerics.clash21.eq_def ..).trans ?_
  --> ⊢ (∑ i_1 ∈ Finset.range m, if Numerics.op_find_7 (A 0) (A 1) (A 2) (A 3) (A 4) (A 5) (A 6) (Numerics.oo (Numerics.op_nth_7 (A 0) (A 1) (A 2) (A 3) (A 4) (A 5) (A 6) i_1) Numerics.k16384) = Numerics.oa i_1 1 then 0 else 1) = …
  unfolding [find, scan, siteAt, fieldSite, field, nth, part3, word, Numerics.op_find_7, Numerics.k2097152, Numerics.k16384, Numerics.k2, Numerics.k3, Numerics.k4398046511104, Numerics.k4, Numerics.k5, Numerics.k6, Numerics.k7, Numerics.k8, Numerics.k9, Numerics.k10, Numerics.k11, Numerics.k12, Numerics.k13, Numerics.k14, Numerics.k15, Numerics.k16, Numerics.k17, Numerics.k18, Numerics.k19, Numerics.k20, Numerics.k21, Numerics.oo, Numerics.op_nth_7, Numerics.oa]
noncomputable def clash (m : ℕ) (A : ℕ → ℕ) : ℕ :=
  if m ≤ 12 then clash12' m A else clash21' m A
noncomputable def termNorm (ty : ℕ) (W : ℕ → ℕ) : ℕ :=
  let v : ℕ := mulup (if ty = 4 ∨ ty = 6 then 3632374 else 1816187) (if em (W 0) = 0 then 1048576 else cf (em (W 0)) (if 6 ≤ ty then 2 else 1))
  mulup (mulup (mulup v (if 2 < em (W 1) then 605396 else 1048576)) (if em (W 2) = 2 then 1816187 else 1048576)) (if em (W 3) = 2 then 1816187 else 1048576)
structure Ev where
  n : ℕ
  seen : ℕ
  ns : ℕ
  C : ℕ → ℕ
  D : ℕ → ℕ
  I : ℕ → ℕ
noncomputable def edge (u : ℕ) (v : ℕ) : ℕ :=
  16384 + u * 128 + v
theorem product_eq (x : ℕ) (y : ℕ) : Numerics.product x y = (
  smul x y) := by
  refine (Numerics.product.eq_def ..).trans ?_
  --> ⊢ (have v_1 := x / Numerics.k2; have v_2 := y / Numerics.k2; have v_3 := v_1 / Numerics.k67108864; have v_4 := v_2 / Numerics.k67108864; Numerics.k2 * (v_3 * v_4 + (v_3 * (v_2 % Numerics.k67108864) + v_1 % Numerics.k67108864 * v_4) / Numerics.k67108864) + (x + y) % Numerics.k2) = smul x y
  unfolding [smul, mulhi, Numerics.k2, Numerics.k67108864]
noncomputable def leaf (D : ℕ → ℕ) (C : ℕ → ℕ) : ℕ :=
  let x : ℕ := if D 0 = 0 then 9007199254740992 else Numerics.kern (D 0) (D 1) (C 0)
  if D 2 = 0 ∨ x = 0 then x else Numerics.product x (Numerics.kern (D 2) (D 3) (C 1))
noncomputable def evBody (n : ℕ) (go : Ev → ℕ) (e : Ev) : ℕ :=
  let t : ℕ := item e.I 0
  let I : ℕ → ℕ := pop n e.I
  let next (seen : ℕ) (ns : ℕ) (C : ℕ → ℕ) : ℕ :=
    if e.n ≤ 1 then leaf e.D C else go (Ev.mk (e.n - 1) seen ns C e.D I)
  if 1048576 ≤ t then
    let w : ℕ := Numerics.cl ((t - 1048576) * 12)
    let q : ℕ := Numerics.pow3 (e.ns - em w)
    let v : ℕ := tv w (e.C 2 / q)
    if v = 0 then 0 else smul v (next e.seen (e.ns - em w) (fun p => if p = 2 then e.C 2 % q else e.C p)) else
  let P : ℕ → ℕ := fun p => place (t / 128 % 128) p + place (t % 128) p
  let x : ℕ := next (max e.seen 1) e.ns e.C
  let y : ℕ := if e.seen = 0 then x else next 2 e.ns (fun p => e.C p + P p)
  sadd x y (if e.seen < 2 then y else next 2 e.ns (fun p => e.C p + 2 * P p))
noncomputable def evSmall' (e : Ev) : ℕ := Numerics.evSmall e.n e.seen e.ns (e.C 0) (e.C 1) (e.C 2) (e.D 0) (e.D 1) (e.D 2) (e.D 3) (e.I 0) (e.I 1) (e.I 2)
theorem evSmall_eq (e : Ev) : evSmall' e = (
  evBody 3 (fun u => if e.n = 0 then 0 else evSmall' {u with n := e.n - 1}) e) := by
  refine (Numerics.evSmall.eq_def ..).trans ?_
  unfolding [evBody, item, field, sadd, pop, shr, cut, tv, ecls, em, eval, leaf, smul, mulhi, place, evSmall', Numerics.k2097152, Numerics.k4398046511104, Numerics.cl, Numerics.k2199023255552, Numerics.k1048576, Numerics.k12, Numerics.k16, Numerics.cls, Numerics.k4096, Numerics.k65536, Numerics.val, Numerics.k18014398509481984, Numerics.k1073741824, Numerics.k9007199254740992, Numerics.k2, Numerics.k67108864, Numerics.k128, Numerics.k40]
noncomputable def evBig' (e : Ev) : ℕ := Numerics.evBig e.n e.seen e.ns (e.C 0) (e.C 1) (e.C 2) (e.D 0) (e.D 1) (e.D 2) (e.D 3) (e.I 0) (e.I 1) (e.I 2) (e.I 3) (e.I 4) (e.I 5) (e.I 6) (e.I 7) (e.I 8) (e.I 9)
theorem evBig_eq (e : Ev) : evBig' e = (
  let again (u : Ev) : ℕ :=
    if e.n = 0 then 0 else evBig' {u with n := e.n - 1}
  if e.n ≤ 9 then evSmall' e else evBody 10 again e) := by
  refine (Numerics.evBig.eq_def ..).trans ?_
  unfolding [evSmall', evBody, item, field, sadd, pop, shr, cut, tv, ecls, em, eval, leaf, smul, mulhi, place, evBig', Numerics.k9007199254740992, Numerics.cl, Numerics.k2199023255552, Numerics.om, Numerics.k1048576, Numerics.k12, Numerics.oo, Numerics.k16, Numerics.op_tv, Numerics.cls, Numerics.k4096, Numerics.k65536, Numerics.val, Numerics.k18014398509481984, Numerics.k1073741824, Numerics.od, Numerics.op_smul, Numerics.k2, Numerics.k67108864, Numerics.oa, Numerics.k128, Numerics.k40, Numerics.op_sadd, Numerics.op_field_0, Numerics.k2097152, Numerics.op_shr, Numerics.k4398046511104, Numerics.k9]
structure St where
  f : ℕ
  d : Chance.Draw
  j : ℕ
  bud : ℕ
  mode : ℕ
  x : ℕ
  p : ℕ
  q : ℕ
  c : ℕ
  cc : ℕ
  sg : ℕ
  nb : ℕ
  a : ℕ
  b : ℕ
  h : ℕ
  ni : ℕ
  ns : ℕ
  D : ℕ → ℕ
  A : ℕ → ℕ
  B : ℕ → ℕ
  H : ℕ → ℕ
  I : ℕ → ℕ
structure Cap where
  D : ℕ
  A : ℕ
  B : ℕ
  H : ℕ
  I : ℕ
noncomputable def heur2' (a : ℕ) (w : ℕ) (A : ℕ → ℕ) (B : ℕ → ℕ) : ℕ := Numerics.heur2 a w (A 0) (B 0)
noncomputable def heur4' (a : ℕ) (w : ℕ) (A : ℕ → ℕ) (B : ℕ → ℕ) : ℕ := Numerics.heur4 a w (A 0) (A 1) (B 0) (B 1)
noncomputable def heur6' (a : ℕ) (w : ℕ) (A : ℕ → ℕ) (B : ℕ → ℕ) : ℕ := Numerics.heur6 a w (A 0) (A 1) (B 0) (B 1)
noncomputable def heur8' (a : ℕ) (w : ℕ) (A : ℕ → ℕ) (B : ℕ → ℕ) : ℕ := Numerics.heur8 a w (A 0) (A 1) (A 2) (B 0) (B 1) (B 2)
noncomputable def heur10' (a : ℕ) (w : ℕ) (A : ℕ → ℕ) (B : ℕ → ℕ) : ℕ := Numerics.heur10 a w (A 0) (A 1) (A 2) (A 3) (B 0) (B 1) (B 2) (B 3)
noncomputable def heur' (a : ℕ) (b : ℕ) (A : ℕ → ℕ) (B : ℕ → ℕ) : ℕ := Numerics.heur a b (A 0) (A 1) (A 2) (A 3) (B 0) (B 1) (B 2) (B 3)
noncomputable def tableOf (s : St) (lev : ℕ) : ℕ :=
  (s.a * 64 + s.b) * 64 + lev % 64
noncomputable def pulled (m : ℕ) (a : ℕ) : Prop :=
  m ≤ a ∧ a ≤ 12
theorem chance_eq (q : ℕ) : Numerics.chance q = (
  if q % 16 ≠ 11 then 2767564800 / Numerics.plan q else ∑ k ∈ Finset.range 11, 2767564800 / Numerics.plan (q - 11 + k)) := by
  refine (Numerics.chance.eq_def ..).trans ?_
  --> ⊢ (if Numerics.oo q Numerics.k16 ≠ Numerics.k11 then Numerics.od Numerics.k2767564800 (Numerics.plan q) else ∑ k_1 ∈ Finset.range Numerics.k11, Numerics.od Numerics.k2767564800 (Numerics.plan (Numerics.oa (q - Numerics.k11) k_1))) = …
  unfolding [Numerics.k2752512, Numerics.od, Numerics.k2767564800, Numerics.plan, Numerics.k16777216, Numerics.oo, Numerics.k16, Numerics.k11, Numerics.oa]
noncomputable def worstOk (t : ℕ) (e : ℕ) (k : ℕ) (w : ℕ) (m : ℕ) (j : ℕ) : Prop :=
  Numerics.plan (t * 16 + k) * (w / 1048576 + 1) / 4 + 1 ≤ Numerics.plan (t * 16 + e) * 1048576 / mulup (cf m j) (AB (t / 4096 - j) (t / 64 % 64 + (m - j)))
noncomputable def worstOf (t : ℕ) (p : ℕ) : ℕ :=
  max (Numerics.plan (t * 16 + 11)) (mulup (Numerics.plan (t * 16 + 15)) (8192 + p / 1048576))
noncomputable def planOk (t : ℕ) (a : ℕ) : Prop :=
  Numerics.chance (t * 16 + 11) ≤ 691891200 ∧ (∀ k : ℕ, k < 7 → 172972800 % Numerics.plan (t * 16 + k) = 0 ∧ (∀ j : ℕ, j < min a (Numerics.ksize k) + 1 → j = 0 ∧ 0 < a ∨ j = Numerics.ksize k ∧ (j = 2 ∨ pulled j a) ∨ worstOk t 11 k (Numerics.kstart (k + 1) - Numerics.kstart k) (Numerics.ksize k) j)) ∧ (∀ i : ℕ, i < 4 → if pulled (2 * i + 4) a then 172972800 % Numerics.plan (t * 16 + (7 + i)) = 0 ∧ worstOk t 15 (7 + i) (Numerics.binom ((2 * i + 4) * 16 + a) * Numerics.cap (2 * i + 4)) (2 * i + 4) (2 * i + 4) else Numerics.plan (t * 16 + (7 + i)) = 0)
noncomputable def c_plans : Prop :=
  ∀ t : ℕ, t < 172032 → Numerics.plan (t * 16 + 11) = 0 ∨ planOk t (t / 4096)
theorem ck_plans [h : Fact Facts] : c_plans := by
  replace h := h.out
  --> h : Facts
  refine Eq.mp ?_ h.2.2.2.2.2.2.2.2.2.2.2.2.2.2.2.2.2.2.1
  unfolding [c_plans, planOk, pulled, worstOk, mulup, cf, AB, Numerics.plan, Numerics.k16777216, Numerics.oa, Numerics.om, Numerics.k16, Numerics.k11, Numerics.k691891200, Numerics.oo, Numerics.k172972800, Numerics.od, Numerics.k4096, Numerics.k2, Numerics.k12, Numerics.kstart, Numerics.k8796093022208, Numerics.k1048576, Numerics.k4, Numerics.op_cf, Numerics.k1816187, Numerics.k605396, Numerics.apriori, Numerics.k2097152, Numerics.k128, Numerics.k64, Numerics.k7, Numerics.binom, Numerics.k1024, Numerics.k15, Numerics.k172032]
noncomputable def c_kinds : Prop :=
  Numerics.kstart 0 = 0 ∧ Numerics.kstart 7 = Numerics.su Numerics.NS ∧ (∀ k : ℕ, k < 7 → Numerics.kstart k < Numerics.kstart (k + 1) ∧ (∀ s : ℕ, s < Numerics.NS → Numerics.su (s + 1) ≤ Numerics.kstart k ∨ Numerics.kstart (k + 1) ≤ Numerics.su s ∨ segm s = Numerics.ksize k))
theorem ck_kinds [h : Fact Facts] : c_kinds := by
  replace h := h.out
  --> h : Facts
  refine Eq.mp ?_ h.2.2.2.2.2.2.2.2.2.2.2.2.2.2.2.2.2.2.2.1
  --> ⊢ (Numerics.kstart 0 = 0 ∧ Numerics.kstart Numerics.k7 = Numerics.su Numerics.NS ∧ ∀ k_1 < Numerics.k7, Numerics.kstart k_1 < Numerics.kstart (Numerics.oa k_1 1) ∧ ∀ s_2 < Numerics.NS, Numerics.su (Numerics.oa s_2 1) ≤ Numerics.kstart k_1 ∨ Numerics.kstart (Numerics.oa k_1 1) ≤ Numerics.su s_2 ∨ Numerics.oo (Numerics.ent (Numerics.sk s_2)) Numerics.k16 = Numerics.ksize k_1) = c_kinds
  unfolding [c_kinds, segm, em, Numerics.kstart, Numerics.k8796093022208, Numerics.k7, Numerics.su, Numerics.oa, Numerics.oo, Numerics.sk, Numerics.k16777216, Numerics.k16]
noncomputable def c_subsets : Prop :=
  ∀ h : ℕ, h < 6 → ∀ a : ℕ, a < 13 → ¬pulled (2 * h) a ∨ h < 2 ∨ 0 < Numerics.binom (32 * h + a) ∧ (∀ v : ℕ, v < 2 ^ (a - 1) → (∑ i ∈ Finset.range (a - 1), v / 2 ^ i % 2) + 1 ≠ 2 * h ∨ Numerics.subRank (h * 2048 + v) < Numerics.binom (32 * h + a) ∧ Numerics.subset (h * 512 + Numerics.subRank (h * 2048 + v)) = v)
theorem ck_subsets [h : Fact Facts] : c_subsets := by
  replace h := h.out
  --> h : Facts
  refine Eq.mp ?_ h.2.2.2.2.2.2.2.2.2.2.2.2.2.2.2.2.2.2.2.2.1
  unfolding [c_subsets, pulled, Numerics.om, Numerics.k2, Numerics.k12, Numerics.binom, Numerics.k1024, Numerics.oa, Numerics.k32, Numerics.oo, Numerics.od, Numerics.ow, Numerics.k2048, Numerics.k512, Numerics.k13, Numerics.k6]
noncomputable def weightSum (n : ℕ) (A : ℕ → ℕ) (f : ℕ → ℕ) : ℕ :=
  scan n A (fun i y => f y)
noncomputable def weightPick (n : ℕ) (A : ℕ → ℕ) (f : ℕ → ℕ) (u : ℕ) : ℕ :=
  pick (3 * n) (fun i => f (siteAt A i)) u
noncomputable def pairSum (n : ℕ) (A : ℕ → ℕ) (x : ℕ) : ℕ :=
  weightSum n A (fun y => Numerics.pairMass (delta (x % 16384) y))
noncomputable def pairPick (n : ℕ) (A : ℕ → ℕ) (x : ℕ) (u : ℕ) : ℕ :=
  weightPick n A (fun y => Numerics.pairMass (delta (x % 16384) y)) u
noncomputable def hits (n : ℕ) (A : ℕ → ℕ) (x : ℕ) (w : ℕ) : ℕ :=
  let one (y : ℕ) : ℕ :=
    scan n A (fun i p => (64 * 2 ^ i + 1) * (if p = y then 1 else 0))
  ∑ t ∈ Finset.range (em w), one (nb x (Numerics.el w t))
noncomputable def kindOf (t : ℕ) (u : ℕ) : ℕ :=
  pick 11 (fun k => Numerics.chance (t + k)) u
noncomputable def subKey (A : ℕ → ℕ) (x : ℕ) (v : ℕ) : ℕ :=
  Numerics.hlet 1161 + usum 11 (fun i => if v / 2 ^ i % 2 = 0 then 0 else Numerics.hlet (Numerics.diff (delta x (siteAt A i))))
noncomputable def fee (s : St) : ℕ :=
  s.nb / 131072 + 1
noncomputable def giveUp (s : St) : ℕ :=
  s.bud - scale s.c (mulup s.nb (AB s.a s.b))
noncomputable def close (n : Cap) (go : St → ℕ) (s : St) : ℕ :=
  if 40 < s.ns ∨ 20 < s.ni ∨ 11 < s.ni ∧ Numerics.dear s.c s.nb s.ni s.ns ≠ 0 then
    giveUp s else
  let e : Ev := Ev.mk s.ni 0 s.ns (fun p => 0) s.D (cut n.I s.I)
  let v : ℕ := if s.ni = 0 then leaf s.D e.C else if s.ni ≤ 9 then evSmall' e else evBig' e
  let c : ℕ := mulhi 67108864 s.c (v / 2)
  let cost : ℕ := mulhi 67108864 s.c (100 * Numerics.pow3 s.ni) + 4 + (if (s.sg + v) % 2 = 0 then c else 0)
  if s.bud < cost then
    giveUp s else
  go {s with mode := 3, bud := s.bud - cost + (if (s.sg + v) % 2 = 0 then 0 else c), c := c, sg := (s.sg + v + 1) % 2, nb := 1048576, ni := 0, ns := 0, D := fun p => 0, I := fun t => 0}
noncomputable def node (n : Cap) (go : St → ℕ) (s : St) : ℕ :=
  if s.a + s.b = 0 then
    close n go s else
  if s.a = 0 ∨ s.b ≠ 0 ∧ s.b < s.a then
    go {s with a := s.b, b := s.a, A := s.B, B := s.A} else
  let v : ℕ := heur' s.a s.b s.A s.B
  let x : ℕ := nth n.A s.A (v % 64)
  if Numerics.safe (x % 16384) ≠ 1 then
    giveUp s else
  let A : ℕ → ℕ := erase n.A s.A (v % 64)
  let p : ℕ := pairSum n.A A x
  go {s with mode := 1, x := x, p := p, q := Numerics.grade v p s.a s.b s.ni (s.D 0), cc := s.c, A := A}
noncomputable def joined (n : Cap) (s : St) (i : ℕ) (y : ℕ) : St :=
  {s with a := s.a - 2, h := s.h + 2, ni := s.ni + 1, A := erase n.A s.A i, H := push (y % 16384) (push (s.x % 16384) s.H), I := push (edge (s.x / 16384) (y / 16384)) s.I}
noncomputable def hopped (s : St) (y : ℕ) : St :=
  {s with a := s.a - 1, b := s.b + 1, h := s.h + 1, B := push (s.x / 16384 * 16384 + y) s.B, H := push (s.x % 16384) s.H}
noncomputable def taken (n : Cap) (s : St) (y : ℕ) : Prop :=
  find n.A s.A y ≠ 0 ∨ find n.A s.B y + find n.H s.H y ≠ 0
noncomputable def timesPair (s : St) (v : ℕ) : St :=
  {s with d := Chance.part s.d s.j, j := 0, bud := s.bud - fee s, mode := 0, c := mulhi 67108864 s.c (v / 2), sg := (s.sg + v) % 2}
noncomputable def contract (n : Cap) (go : St → ℕ) (s : St) (R : ℕ) : ℕ :=
  let u : ℕ := Chance.randint s.d (s.j + 1) R
  if s.p ≤ u then
    s.bud else
  let i : ℕ := pairPick n.A s.A s.x u
  let y : ℕ := nth n.A s.A i
  go {joined n (timesPair s (Numerics.pairVal (delta (s.x % 16384) (y % 16384)))) i y with nb := mulup s.nb 1816187}
noncomputable def attach (go : St → ℕ) (s : St) (w : ℕ) (j : ℕ) : ℕ :=
  let a : ℕ := s.a - j
  let b : ℕ := s.b + (em w - j)
  let v : ℕ := mulup s.nb (cf (em w) j)
  let r : ℕ := Numerics.oddsV s.c v s.q (tableOf s s.q) a b s.bud
  let R : ℕ := if scale (s.c * r) (mulup v (AB a b)) ≤ s.bud - fee s ∧ 1 < r then r else 1
  if 1 < R ∧ Chance.randint s.d (s.j + 1) R ≠ 0 then
    s.bud - fee s else
  if 40 < a + b then
    giveUp {s with bud := s.bud - fee s, c := s.c * R, nb := v, a := a, b := b} else
  go {s with d := Chance.part s.d s.j, j := 0, bud := s.bud - fee s, mode := 2, x := s.x % 16384, p := w, q := em w, c := s.c * R, nb := v, ni := s.ni + 1, ns := s.ns + em w, A := push (if s.a = 0 then 0 else s.x) s.A, I := push (1048576 + Numerics.eclus w) s.I}
noncomputable def pushDraw (n : Cap) (go : St → ℕ) (s : St) (r : ℕ) (lo : ℕ) (len : ℕ) : ℕ :=
  let w : ℕ := Numerics.ent (Numerics.unit (lo + Chance.randint s.d (s.j + 2) len))
  let c : ℕ := mulhi 8388608 s.c (r * len)
  if em w = 2 ∧ 0 < s.a then
    let y : ℕ := nb (s.x % 16384) (Numerics.el w 1)
    if taken n s y then s.bud else go (hopped (timesPair {s with c := c} (tv w 0)) y) else
  let j : ℕ := hits n.A s.A (s.x % 16384) w % 64 + min s.a 1
  if j = em w ∧ pulled j s.a then s.bud else attach go {s with c := c} w j
noncomputable def pullDraw (n : Cap) (go : St → ℕ) (s : St) (r : ℕ) (h : ℕ) : ℕ :=
  let C : ℕ := Numerics.binom (32 * h + s.a)
  let u : ℕ := Chance.randint s.d (s.j + 3) C
  let v : ℕ := Numerics.subset (h * 512 + u)
  let key : ℕ := Numerics.mix (subKey s.A (s.x % 16384) v)
  let lo : ℕ := Numerics.hstart (key / 65536 % 16777216)
  let len : ℕ := Numerics.hstart (key / 65536 % 16777216 + 1) - lo
  if len = 0 then
    s.bud else
  let e : ℕ := Numerics.hsorted (lo + Chance.randint s.d (s.j + 2) len)
  if e % 65536 ≠ key % 65536 then
    s.bud else
  let w : ℕ := Numerics.ent (e / 65536 % 16777216)
  let z : ℕ := hits n.A s.A (s.x % 16384) w
  if em w ≠ 2 * h ∨ z % 64 + 1 ≠ 2 * h ∨ Numerics.subRank (h * 2048 + z / 64) ≠ u then
    s.bud else
  attach go {s with c := mulhi 8388608 s.c (r * C * len * Numerics.emass w)} w (2 * h)
noncomputable def blind (n : Cap) (go : St → ℕ) (s : St) (R : ℕ) : ℕ :=
  let u : ℕ := Chance.randint s.d (s.j + 4) (R * 43243200)
  let t : ℕ := tableOf s s.q * 16
  if Numerics.chance (t + 11) ≤ u then
    s.bud else
  let k : ℕ := kindOf t u
  let r : ℕ := R * Numerics.plan (t + k)
  if k < 7 then pushDraw n go s r (Numerics.kstart k) (Numerics.kstart (k + 1) - Numerics.kstart k) else pullDraw n go s r (k - 5)
noncomputable def loop (n : Cap) (go : St → ℕ) (s : St) : ℕ :=
  let t : ℕ := tableOf s s.q
  let whole : ℕ := mulup s.nb (AB s.a s.b)
  let child : ℕ := mulup (mulup s.nb 1816187) (AB (s.a - 2) s.b)
  let pairs : ℕ := mulup child (s.p / 1048576 + 1)
  let w : ℕ := worstOf t s.p
  let worst : ℕ := mulup s.nb (w + 1)
  let pending (c : ℕ) (cc : ℕ) : ℕ :=
    if c + cc = 0 then 0 else scale c whole + scale (c - cc + (cc - c)) pairs
  let cb : ℕ := min s.c (Numerics.portionB s.c s.nb s.q (s.bud - pending s.c s.cc) (worst + pairs - whole))
  let cc : ℕ := min s.cc (Numerics.portionC s.c s.cc cb s.nb s.q t s.p (s.bud - scale cb (worst - whole)) (whole + 2 * pairs))
  let rest : ℕ := pending (s.c - cb) (s.cc - cc)
  let Rc : ℕ := max s.p (Numerics.oddsC cc s.nb s.q s.p (s.bud - rest - scale cb worst) (scale cc pairs))
  let c : ℕ := mulhi 1048576 cc Rc
  let con : ℕ := scale cc pairs
  let Rb : ℕ := max 16 (Numerics.oddsB cb s.nb s.q (s.bud - rest - con) worst)
  if s.bud < rest + con + scale cb (mulup s.nb (Rb * w / 16 + 1)) + fee s ∨ Numerics.plan (t * 16 + 11) = 0 then
    s.bud - pending s.c s.cc else
  let b1 : ℕ := con + (if cb = 0 then s.bud - rest - con else blind n go {s with bud := s.bud - rest - con, c := cb} Rb)
  let b2 : ℕ := if cc = 0 ∨ s.p = 0 then b1 else if b1 < scale (c + 2) child + fee s then b1 - con else contract n go {s with j := s.j + 5, bud := b1, c := c} Rc
  if rest = 0 then b2 else go {s with j := s.j + 7, bud := b2 + rest, c := s.c - cb, cc := s.cc - cc}
noncomputable def annihilate (n : Cap) (s : St) (u : ℕ) (y : ℕ) (go : St → ℕ) : ℕ :=
  let i : ℕ := find n.A s.A y
  if i ≠ 0 then
    go {s with a := s.a - 1, h := s.h + 1, ni := s.ni + 1, A := erase n.A s.A (i - 1), H := push y s.H, I := push (edge u (nth n.A s.A (i - 1) / 16384)) s.I} else
  if find n.A s.B y + find n.H s.H y ≠ 0 then s.bud else go {s with b := s.b + 1, B := push (u * 16384 + y) s.B}
noncomputable def insert1 (n : Cap) (go : St → ℕ) (s : St) : ℕ :=
  annihilate n {s with mode := if s.q = 1 then 0 else 2, q := s.q - 1} ((80 + (s.ns - em s.p) + (s.q - 1)) % 128) (nb s.x (Numerics.el s.p (s.q - 1))) go
noncomputable def marks' (f : ℕ) (z : ℕ) (A : ℕ → ℕ) : ℕ := Numerics.marks f z (A 0) (A 1) (A 2) (A 3) (A 4)
theorem guesses_eq (m : ℕ) : Numerics.guesses m = (
  ∑ u ∈ Finset.range 256, (∑ v ∈ Finset.range 256, min (Numerics.guess m u v) 64)) := by
  refine (Numerics.guesses.eq_def ..).trans ?_
  --> ⊢ ∑ u_1 ∈ Finset.range Numerics.k256, ∑ v_2 ∈ Finset.range Numerics.k256, min (Numerics.guess m u_1 v_2) Numerics.k64 = …
  unfolding [Numerics.k256, Numerics.k64]
theorem hunchCost_eq (w : ℕ) (h : ℕ) (sg : ℕ) (R : ℕ) : Numerics.hunchCost w h sg R = (
  (fun v => if sg % 2 = 0 then v else R * 4194304 - v) (∑ i ∈ Finset.range h, Numerics.guesses (Numerics.mark w i))) := by
  refine (Numerics.hunchCost.eq_def ..).trans ?_
  --> ⊢ (have v_4 := ∑ i_1 ∈ Finset.range h, Numerics.guesses (Numerics.mark w i_1); if sg % Numerics.k2 = 0 then v_4 else R * Numerics.k4194304 - v_4) = …
  unfolding [Numerics.k2, Numerics.k4194304]
noncomputable def guessed (d : Chance.Draw) (m : ℕ) : ℕ :=
  min (Numerics.guess m (Chance.randint d 4 256) (Chance.randint d 2 256)) 64
theorem hunch_eq (d : Chance.Draw) (j : ℕ) (w : ℕ) (h : ℕ) (sg : ℕ) (R : ℕ) : Numerics.hunch d j w h sg R = (
  let i : ℕ := Chance.randint d (j + 1) R
  let v : ℕ := if h ≤ i then 0 else guessed (Chance.part d j) (Numerics.mark w i)
  if sg % 2 = 0 then v else 64 - v) := by
  refine (Numerics.hunch.eq_def ..).trans ?_
  --> ⊢ (have i_1 := Chance.randint d (Numerics.oa j 1) R; have f_5 := have d_2 := Chance.part d j; min (Numerics.guess (Numerics.mark w i_1) (Chance.randint d_2 Numerics.k4 Numerics.k256) (Chance.randint d_2 Numerics.k2 Numerics.k256)) Numerics.k64; have v_4 := if h ≤ i_1 then 0 else f_5; if Numerics.oo sg Numerics.k2 = 0 then v_4 else Numerics.k64 - v_4) = …
  unfolding [guessed, Numerics.oa, Numerics.k4, Numerics.k256, Numerics.k2, Numerics.k64, Numerics.oo]
noncomputable def holes (n : Cap) (go : St → ℕ) (s : St) : ℕ :=
  if s.c = 0 ∨ s.h = 0 then
    s.bud else
  let c : ℕ := min s.c (Numerics.portionH s.c s.h s.bud)
  let rest : ℕ := s.c - c
  let R : ℕ := max s.h (Numerics.oddsH c s.h (s.bud - rest))
  let k : ℕ := Numerics.stakeH c R (s.bud - rest)
  let w : ℕ := marks' (if k = 0 then 0 else min s.h 15) 0 s.H
  let m : ℕ := k * Numerics.hunchCost w s.h s.sg R
  if s.bud < rest + m + c * R then
    s.bud - s.c * (1 - s.sg % 2) else
  let i : ℕ := Chance.randint s.d (s.j + 1) R
  let child (u : St) : ℕ :=
    if Numerics.safe u.x ≠ 1 then u.bud - u.c else go u
  let b : ℕ := k * R * 65536 * Numerics.hunch s.d s.j w s.h s.sg R + (if s.h ≤ i then s.bud - rest - m else child {s with d := Chance.part s.d s.j, j := 0, bud := s.bud - rest - m, mode := 1, x := nth n.H s.H i, p := 0, q := Numerics.QHOLE, c := c * R, cc := 0, h := i, H := take s.H i})
  if rest = 0 then b else go {s with j := s.j + 2, bud := b + rest, c := rest}
noncomputable def body (n : Cap) (go : St → ℕ) (s : St) : ℕ :=
  if s.mode = 0 then node n go s else if s.mode = 1 then loop n go s else if s.mode = 2 then insert1 n go s else holes n go s
noncomputable def fits (n : Cap) (s : St) : Prop :=
  s.a < 3 * n.A ∧ s.b < 3 * n.A ∧ s.h + 2 ≤ 3 * n.H ∧ s.ni < 3 * n.I
noncomputable def crowded (s : St) : Prop :=
  s.mode = 0 ∧ (40 - s.a - s.b < s.h ∨ 31 - s.a - s.b < s.ni ∨ 4294967296 < s.nb)
noncomputable def shed (s : St) : St :=
  {s with c := scale s.c s.nb, nb := 1048576, h := 0, ni := 0, ns := 100, H := fun t => 0, I := fun t => 0}
noncomputable def bigBody (go : St → ℕ) (s : St) : ℕ :=
  if crowded s then go (shed s) else body (Cap.mk 4 14 14 14 11) go s
structure Tight where
  f : ℕ
  d : Chance.Draw
  S : ℕ → ℕ
  A : ℕ → ℕ
  B : ℕ → ℕ
noncomputable def counts (ns : ℕ) (q : ℕ) (a : ℕ) (b : ℕ) (h : ℕ) (ni : ℕ) : ℕ :=
  ((((ns / 2 * 4294967296 + q) * 64 + a) * 64 + b) * 64 + h) * 64 + ni
noncomputable def squeeze (s : St) (u : ℕ) : Tight :=
  Tight.mk s.f s.d (fun t => if t < 4 then s.D t else if t = 4 then s.bud else if t = 5 then s.p else if t = 6 then s.c else if t = 7 then s.cc else if t = 8 then s.nb else if t = 9 then u else counts s.ns s.q s.a s.b s.h s.ni) (fun t => s.A t + s.H (13 - t)) (fun t => if t < 4 then s.B t else if t < 14 then s.B t + s.I (14 - t) else s.I 0)
noncomputable def gate (a : ℕ) (b : ℕ) (w : ℕ) : ℕ :=
  if a < b then w else 0
noncomputable def bitsOf (k : ℕ) (n : ℕ) (w : ℕ) : ℕ :=
  w / 2 ^ k % 2 ^ n
noncomputable def loosen (s : Tight) : St :=
  let u : ℕ := s.S 9
  let v : ℕ := s.S 10
  let a : ℕ := bitsOf 47 4 u
  let b : ℕ := bitsOf 51 4 u
  St.mk s.f s.d (bitsOf 25 22 u) (s.S 4) (bitsOf 2 2 u) (bitsOf 4 21 u) (s.S 5) (bitsOf 24 32 v) (s.S 6) (s.S 7) (bitsOf 1 1 u) (s.S 8) (bitsOf 18 6 v) (bitsOf 12 6 v) (bitsOf 6 6 v) (bitsOf 0 6 v) (bitsOf 56 8 v * 2) s.S (cut 14 (fun t => gate t a (s.A t))) (cut 14 (fun t => gate t b (s.B t))) (cut 14 (fun t => gate a (14 - t) (s.A (13 - t)))) (cut 11 (fun t => gate b (15 - t) (s.B (14 - t))))
noncomputable def agree (n : ℕ) (A : ℕ → ℕ) (B : ℕ → ℕ) : Prop :=
  usum n (fun t => if A t = B t then 0 else 1) = 0
noncomputable def sameState (s : St) (u : St) : Prop :=
  s.j = u.j ∧ s.mode = u.mode ∧ s.x = u.x ∧ s.q = u.q ∧ s.sg = u.sg ∧ s.a = u.a ∧ s.b = u.b ∧ s.h = u.h ∧ s.ni = u.ni ∧ s.ns = u.ns ∧ agree 14 s.A u.A ∧ agree 14 s.B u.B ∧ agree 14 s.H u.H ∧ agree 11 s.I u.I
noncomputable def header' (s : St) : ℕ := Numerics.header s.f s.d s.j s.bud s.mode s.x s.p s.q s.c s.cc s.sg s.nb s.a s.b s.h s.ni s.ns (s.D 0) (s.D 1) (s.D 2) (s.D 3) (s.A 0) (s.A 1) (s.A 2) (s.A 3) (s.A 4) (s.A 5) (s.A 6) (s.A 7) (s.A 8) (s.A 9) (s.A 10) (s.A 11) (s.A 12) (s.A 13) (s.B 0) (s.B 1) (s.B 2) (s.B 3) (s.B 4) (s.B 5) (s.B 6) (s.B 7) (s.B 8) (s.B 9) (s.B 10) (s.B 11) (s.B 12) (s.B 13) (s.H 0) (s.H 1) (s.H 2) (s.H 3) (s.H 4) (s.H 5) (s.H 6) (s.H 7) (s.H 8) (s.H 9) (s.H 10) (s.H 11) (s.H 12) (s.H 13) (s.I 0) (s.I 1) (s.I 2) (s.I 3) (s.I 4) (s.I 5) (s.I 6) (s.I 7) (s.I 8) (s.I 9) (s.I 10)
theorem header_eq (s : St) : header' s = (
  ((((usum 14 (fun t => min (s.A t) 1 + min (s.B t) 1 * 16) * 4194304 + s.j) * 2097152 + s.x) * 4 + s.mode) * 2 + s.sg) * 2 + 1) := by
  refine (Numerics.header.eq_def ..).trans ?_
  unfolding [usum, Numerics.oa, Numerics.om, Numerics.k16, Numerics.k4194304, Numerics.k2097152, Numerics.k4, Numerics.k2]
noncomputable def lossless' (s : St) : ℕ := Numerics.lossless s.f s.d s.j s.bud s.mode s.x s.p s.q s.c s.cc s.sg s.nb s.a s.b s.h s.ni s.ns (s.D 0) (s.D 1) (s.D 2) (s.D 3) (s.A 0) (s.A 1) (s.A 2) (s.A 3) (s.A 4) (s.A 5) (s.A 6) (s.A 7) (s.A 8) (s.A 9) (s.A 10) (s.A 11) (s.A 12) (s.A 13) (s.B 0) (s.B 1) (s.B 2) (s.B 3) (s.B 4) (s.B 5) (s.B 6) (s.B 7) (s.B 8) (s.B 9) (s.B 10) (s.B 11) (s.B 12) (s.B 13) (s.H 0) (s.H 1) (s.H 2) (s.H 3) (s.H 4) (s.H 5) (s.H 6) (s.H 7) (s.H 8) (s.H 9) (s.H 10) (s.H 11) (s.H 12) (s.H 13) (s.I 0) (s.I 1) (s.I 2) (s.I 3) (s.I 4) (s.I 5) (s.I 6) (s.I 7) (s.I 8) (s.I 9) (s.I 10)
theorem lossless_eq (s : St) : lossless' s = (
  let u : ℕ := header' s
  if sameState (loosen (squeeze s u)) s ∧ fits (Cap.mk 4 14 14 14 11) s then u else 0) := by
  refine (Numerics.lossless.eq_def ..).trans ?_
  unfolding [header', sameState, agree, usum, fits, loosen, bitsOf, cut, gate, squeeze, counts, Numerics.op_counts, Numerics.k2, Numerics.k4294967296, Numerics.k64, Numerics.op_bitsOf_47_4, Numerics.k140737488355328, Numerics.k16, Numerics.op_bitsOf_51_4, Numerics.k2251799813685248, Numerics.op_bitsOf_25_22, Numerics.k33554432, Numerics.k4194304, Numerics.op_bitsOf_2_2, Numerics.k4, Numerics.op_bitsOf_4_21, Numerics.k2097152, Numerics.op_bitsOf_24_32, Numerics.k16777216, Numerics.op_bitsOf_1_1, Numerics.op_bitsOf_18_6, Numerics.k262144, Numerics.op_bitsOf_12_6, Numerics.k4096, Numerics.op_bitsOf_6_6, Numerics.op_bitsOf_0_6, Numerics.om, Numerics.op_bitsOf_56_8, Numerics.k72057594037927936, Numerics.k256, Numerics.oa, Numerics.op_gate, Numerics.k3, Numerics.k5, Numerics.k6, Numerics.k7, Numerics.k8, Numerics.k9, Numerics.k10, Numerics.k11, Numerics.k12, Numerics.k13, Numerics.k14, Numerics.k15, Numerics.k42, Numerics.k33]
noncomputable def viaTight (s : St) (go : Tight → ℕ) : ℕ :=
  let u : ℕ := lossless' s
  gate 0 u (go (squeeze s u))
noncomputable def walkTight' (s : Tight) : ℕ := Numerics.walkTight s.f s.d (s.S 0) (s.S 1) (s.S 2) (s.S 3) (s.S 4) (s.S 5) (s.S 6) (s.S 7) (s.S 8) (s.S 9) (s.S 10) (s.A 0) (s.A 1) (s.A 2) (s.A 3) (s.A 4) (s.A 5) (s.A 6) (s.A 7) (s.A 8) (s.A 9) (s.A 10) (s.A 11) (s.A 12) (s.A 13) (s.B 0) (s.B 1) (s.B 2) (s.B 3) (s.B 4) (s.B 5) (s.B 6) (s.B 7) (s.B 8) (s.B 9) (s.B 10) (s.B 11) (s.B 12) (s.B 13) (s.B 14)
theorem walkTight_eq (s : Tight) : walkTight' s = (
  let again (u : St) : ℕ :=
    viaTight u (fun t => if s.f = 0 then 0 else walkTight' {t with f := s.f - 1})
  bigBody again (loosen s)) := by
  refine (Numerics.walkTight.eq_def ..).trans ?_
  unfolding [bigBody, crowded, body, node, heur', nth, part3, field, word, pairSum, weightSum, scan, siteAt, fieldSite, delta, close, mulhi, giveUp, scale, mulup, AB, cut, leaf, evSmall', evBig', erase, splice, low3, shr, loop, tableOf, worstOf, blind, kindOf, pick, pushDraw, nb, attach, cf, em, fee, push, shl, shl2, taken, find, hits, pulled, hopped, timesPair, tv, ecls, eval, pullDraw, subKey, usum, contract, pairPick, weightPick, joined, edge, insert1, annihilate, holes, marks', take, shed, viaTight, lossless', gate, squeeze, counts, loosen, bitsOf, walkTight', Numerics.op_gate, Numerics.op … (3071 more characters)
noncomputable def walkBig' (s : St) : ℕ := Numerics.walkBig s.f s.d s.j s.bud s.mode s.x s.p s.q s.c s.cc s.sg s.nb s.a s.b s.h s.ni s.ns (s.D 0) (s.D 1) (s.D 2) (s.D 3) (s.A 0) (s.A 1) (s.A 2) (s.A 3) (s.A 4) (s.A 5) (s.A 6) (s.A 7) (s.A 8) (s.A 9) (s.A 10) (s.A 11) (s.A 12) (s.A 13) (s.B 0) (s.B 1) (s.B 2) (s.B 3) (s.B 4) (s.B 5) (s.B 6) (s.B 7) (s.B 8) (s.B 9) (s.B 10) (s.B 11) (s.B 12) (s.B 13) (s.H 0) (s.H 1) (s.H 2) (s.H 3) (s.H 4) (s.H 5) (s.H 6) (s.H 7) (s.H 8) (s.H 9) (s.H 10) (s.H 11) (s.H 12) (s.H 13) (s.I 0) (s.I 1) (s.I 2) (s.I 3) (s.I 4) (s.I 5) (s.I 6) (s.I 7) (s.I 8) (s.I 9) (s.I 10)
theorem walkBig_eq (s : St) : walkBig' s = (
  viaTight s (fun t => walkTight' t)) := by
  refine (Numerics.walkBig.eq_def ..).trans ?_
  unfolding [viaTight, lossless', gate, squeeze, counts, walkTight', Numerics.op_gate, Numerics.op_counts, Numerics.k2, Numerics.k4294967296, Numerics.k64, Numerics.oa]
noncomputable def widen (s : St) : St :=
  {s with A := cut (Cap.mk 4 5 5 6 5).A s.A, B := cut (Cap.mk 4 5 5 6 5).A s.B, H := cut (Cap.mk 4 5 5 6 5).H s.H, I := cut (Cap.mk 4 5 5 6 5).I s.I}
noncomputable def walk' (s : St) : ℕ := Numerics.walk s.f s.d s.j s.bud s.mode s.x s.p s.q s.c s.cc s.sg s.nb s.a s.b s.h s.ni s.ns (s.D 0) (s.D 1) (s.D 2) (s.D 3) (s.A 0) (s.A 1) (s.A 2) (s.A 3) (s.A 4) (s.B 0) (s.B 1) (s.B 2) (s.B 3) (s.B 4) (s.H 0) (s.H 1) (s.H 2) (s.H 3) (s.H 4) (s.H 5) (s.I 0) (s.I 1) (s.I 2) (s.I 3) (s.I 4)
theorem walk_eq (s : St) : walk' s = (
  let recur (u : St) : ℕ :=
    if s.f = 0 then 0 else walk' {u with f := s.f - 1}
  if fits (Cap.mk 4 5 5 6 5) s then body (Cap.mk 4 5 5 6 5) recur s else walkBig' (widen s)) := by
  refine (Numerics.walk.eq_def ..).trans ?_
  unfolding [fits, body, node, heur', nth, part3, field, word, pairSum, weightSum, scan, siteAt, fieldSite, delta, close, mulhi, giveUp, scale, mulup, AB, cut, leaf, evSmall', evBig', erase, splice, low3, shr, loop, tableOf, worstOf, blind, kindOf, pick, pushDraw, nb, attach, cf, em, fee, push, shl, shl2, taken, find, hits, pulled, hopped, timesPair, tv, ecls, eval, pullDraw, subKey, usum, contract, pairPick, weightPick, joined, edge, insert1, annihilate, holes, marks', take, walkBig', walk', widen, Numerics.k9007199254740992, Numerics.k9, Numerics.op_mulhi_67108864, Numerics.k67108864, Numerics.k2, Numerics.k100, Numerics.k4, Numerics.k1048576, Numerics.apriori, Numerics.k2097152, Numerics.k128, Numerics.k3, Numerics.k64, Numerics.op_nth_5, Numerics.k4398046511104, Numerics.op_splice, Numerics.k6, Numerics.k12, Numerics.op_pairSum_5, Numerics.k16384, Numerics.pairMass, Numerics.k2199023255552, Numerics.pad, Numerics.k1816187, Numerics.k16, Numerics.k11, Numerics.plan, Numerics.k16777216, Numerics.k15, Numerics.k8192, Numerics.op_mulhi_1048576, Numerics.k131072, Numerics.k43243200, Numerics.op_kindOf, Numerics.k5, Numerics.k7, Numerics.k8, Numerics.k10, Numerics.kstart, Numerics.k8796093022208, Numerics.op_mulhi_8388608, Numerics.k8388608, Numerics.wrap, Numerics.op_tv, Numerics.cls, Numerics.k4096, Numerics.k65536, Numerics.val, Numerics.k18014398509481984, Numerics.k1073741824, Numerics.op_shl, Numerics.op_shl2, Numerics.op_find_5, Numerics.k13, Numerics.k14, Numerics.op_find_6, Numerics.k17, Numerics.k18, Numerics.op_hits_5, Numerics.k65, Numerics.k129, Numerics.k257, Numerics.k513, Numerics.k1025, Numerics.k2049, Numerics.k4097, Numerics.k8193, Numerics.k16385, Numerics.k32769, Numerics.k65537, Numerics.k131073, Numerics.k262145, Numerics.k524289, Numerics.k1048577, Numerics.op_cf, Numerics.k605396, Numerics.k40, Numerics.binom, Numerics.k1024, Numerics.k32, Numerics.op_subKey, Numerics.hlet, Numerics.k1152921504606846976, Numerics.k1161, Numerics.diff, Numerics.k256, Numerics.k512, Numerics.hstart, Numerics.k2048, Numerics.op_pairPick_5, Numerics.pairVal, Numerics.op_edge, Numerics.k80, Numerics.op_nth_6, Numerics.op_low3, Numerics.k20]
noncomputable def c_changes : Prop :=
  ∀ s : ℕ, s < Numerics.NS + 3 → Numerics.changes s < Numerics.changes (s + 1) ∨ Numerics.changes s = Numerics.changes (s + 1) ∧ segm (s + 1) = segm s ∧ segf (s + 1) = segf s
theorem ck_changes [h : Fact Facts] : c_changes := by
  replace h := h.out
  --> h : Facts
  refine Eq.mp ?_ h.2.2.2.2.2.2.2.2.2.2.2.2.2.2.2.2.2.2.2.2.2.1
  unfolding [c_changes, segm, em, segf, flag, eb, Numerics.oa, Numerics.oo, Numerics.sk, Numerics.k16777216, Numerics.k16, Numerics.od, Numerics.k17179869184, Numerics.k15, Numerics.k3]
noncomputable def uniformAt (n : ℕ) (p : ℕ) : Prop :=
  Numerics.changes (Numerics.bhi n p - 1) = Numerics.changes (Numerics.blo n p)
noncomputable def after (n : ℕ) : ℕ :=
  n + 1 + Numerics.below n
noncomputable def role (ty : ℕ) (p : ℕ) : ℕ :=
  if p = 0 then (if ty = 2 then 0 else 3) else if p = 1 then (if ty / 2 = 2 then 3 else 0) else if p = 2 then (if ty % 2 = 1 ∧ ty ≠ 1 then 1 else 2) else if ty = 1 then 0 else if ty = 5 ∨ ty = 7 then 1 else 2
noncomputable def badFlag (ty : ℕ) (p : ℕ) (fl : ℕ) : Prop :=
  ty ≠ 1 ∧ p ≠ 3 ∧ fl ≠ (if p = 0 ∧ 6 ≤ ty then 1 else 0)
noncomputable def inRole (r : ℕ) (lo : ℕ) (hi : ℕ) : Prop :=
  lo < hi ∧ (if r = 3 then hi ≤ Numerics.NS else if r = 1 then hi ≤ Numerics.NS + 2 else lo = Numerics.NS + r ∧ hi = Numerics.NS + r + 1)
noncomputable def isBox (n : ℕ) (ty : ℕ) (wt : ℕ) (lo : ℕ → ℕ) (hi : ℕ → ℕ) : Prop :=
  n < Numerics.NN ∧ Numerics.bty n = ty ∧ Numerics.bwt n = wt ∧ (∀ p : ℕ, p < 4 → Numerics.blo n p = lo p ∧ Numerics.bhi n p = hi p)
noncomputable def sub1 (n : ℕ) (c : ℕ) (lo : ℕ) (hi : ℕ) : Prop :=
  isBox c (Numerics.bty n) (Numerics.bwt n) (fun p => if p = Numerics.bpos n then lo else Numerics.blo n p) (fun p => if p = Numerics.bpos n then hi else Numerics.bhi n p)
noncomputable def sub2 (n : ℕ) (c : ℕ) (k : ℕ) (a : ℕ) (b : ℕ) (u : ℕ) (v : ℕ) : Prop :=
  isBox c (Numerics.bty n) (k * Numerics.bwt n) (fun p => if p = 0 then a else if p = 1 then u else Numerics.blo n p) (fun p => if p = 0 then b else if p = 1 then v else Numerics.bhi n p)
noncomputable def rangeOk (n : ℕ) (p : ℕ) : Prop :=
  Numerics.bfirst n p = Numerics.sk (Numerics.blo n p) ∧ Numerics.bfirst n p + Numerics.width n p = Numerics.sk (Numerics.bhi n p) ∧ Numerics.su (Numerics.blo n p) + Numerics.units n p = Numerics.su (Numerics.bhi n p) ∧ Numerics.units n p ≤ 1099511627776 ∧ (Numerics.width n p = 1 ∨ Numerics.bunit n p = Numerics.su (Numerics.blo n p))
noncomputable def nodeOk (n : ℕ) : Prop :=
  let c : ℕ := after (n + 1)
  let p : ℕ := Numerics.bpos n
  if Numerics.kind n = 4 then
    p < 4 ∧ after c = after n ∧ sub1 n (n + 1) (Numerics.blo n p) (Numerics.blo c p) ∧ sub1 n c (Numerics.blo c p) (Numerics.bhi n p) else
  if Numerics.kind n = 5 then
    (p = 2 ∧ (Numerics.blo n 3 = Numerics.NS + role (Numerics.bty n) 3 ∧ Numerics.bhi n 3 = Numerics.blo n 3 + 1) ∨ p = 3 ∧ Numerics.bhi n 2 ≤ Numerics.NS + 1) ∧ Numerics.blo n p = Numerics.NS + 1 ∧ after c = after n ∧ sub1 n (n + 1) Numerics.NS (Numerics.NS + 1) ∧ sub1 n c 0 Numerics.NS else
  if Numerics.kind n = 6 then
    Numerics.bty n / 2 = 2 ∧ Numerics.NS < Numerics.blo n 2 ∧ Numerics.NS < Numerics.blo n 3 ∧ Numerics.blo n 1 = Numerics.blo n 0 ∧ Numerics.bhi n 1 = Numerics.bhi n 0 ∧ after (after c) = after n ∧ sub2 n (n + 1) 1 (Numerics.blo n 0) p (Numerics.blo n 0) p ∧ sub2 n c 2 p (Numerics.bhi n 0) (Numerics.blo n 0) p ∧ sub2 n (after c) 1 p (Numerics.bhi n 0) p (Numerics.bhi n 0) else
  if Numerics.kind n = 0 then
    after n = n + 1 ∧ p < 4 ∧ uniformAt n p ∧ badFlag (Numerics.bty n) p (segf (Numerics.blo n p)) else
  after n = n + 1 ∧ (∀ i : ℕ, i < 4 → ¬badFlag (Numerics.bty n) i (segf (Numerics.blo n i)) ∧ uniformAt n i ∧ rangeOk n i) ∧ (Numerics.kind n = 1 ∨ (∀ i : ℕ, i < 4 → Numerics.bhi n i ≠ Numerics.NS + 2) ∧ (Numerics.kind n = 2 ∧ Numerics.stride n 2 = Numerics.width n 3 ∧ Numerics.stride n 1 = Numerics.width n 2 * Numerics.stride n 2 ∧ Numerics.stride n 0 = Numerics.width n 1 * Numerics.stride n 1 ∧ (p = 1 ∨ p = 2 ∧ Numerics.K0 ≤ Numerics.sk (Numerics.blo n 0) ∧ Numerics.bty n ≠ 2 ∧ Numerics.sk (Numerics.blo n 0) % 2 = 0 ∧ (∀ i : ℕ, i < 4 → Numerics.NS ≤ Numerics.blo n i ∨ Numerics.bhi n i ≤ Numerics.NS ∧ (Numerics.sk (Numerics.blo n i) - Numerics.K0) % 2 = 0 ∧ (Numerics.sk (Numerics.bhi n i) - Numerics.K0) % 2 = 0)) ∨ Numerics.kind n = 3 ∧ (∀ i : ℕ, i < 4 → Numerics.width n i = 1) ∧ nlegs (Numerics.bty n) (fun i => Numerics.ent (Numerics.sk (Numerics.blo n i))) = 0))
noncomputable def c_tree : Prop :=
  Numerics.root 1 = 0 ∧ Numerics.root 8 = Numerics.NN ∧ (∀ i : ℕ, i < 7 → after (Numerics.root (i + 1)) = Numerics.root (i + 2) ∧ isBox (Numerics.root (i + 1)) (i + 1) (if i = 0 then 100 else if i = 2 then 44 else if i = 3 ∨ i = 5 then 38 else 22) (fun p => if role (i + 1) p = 3 then 0 else Numerics.NS + role (i + 1) p) (fun p => if role (i + 1) p = 3 then Numerics.NS else Numerics.NS + role (i + 1) p + 1)) ∧ (∀ n : ℕ, n < Numerics.NN → 0 < Numerics.bty n ∧ Numerics.bty n < 8 ∧ (∀ p : ℕ, p < 4 → inRole (role (Numerics.bty n) p) (Numerics.blo n p) (Numerics.bhi n p)) ∧ nodeOk n)
theorem ck_tree [h : Fact Facts] : c_tree := by
  replace h := h.out
  --> h : Facts
  refine Eq.mp ?_ h.2.2.2.2.2.2.2.2.2.2.2.2.2.2.2.2.2.2.2.2.2.2.1
  unfolding [c_tree, isBox, nodeOk, after, sub1, sub2, uniformAt, badFlag, segf, flag, eb, rangeOk, nlegs, em, first, role, inRole, Numerics.k8, Numerics.oa, Numerics.k2, Numerics.k100, Numerics.k44, Numerics.k38, Numerics.k3, Numerics.k5, Numerics.k22, Numerics.od, Numerics.oo, Numerics.k7, Numerics.k4, Numerics.om, Numerics.k6, Numerics.sk, Numerics.k16777216, Numerics.k17179869184, Numerics.k16, Numerics.k15, Numerics.su, Numerics.k8796093022208, Numerics.k1099511627776, Numerics.op_nlegs]
noncomputable def count (n : ℕ) : ℕ :=
  if Numerics.kind n = 2 then Numerics.width n 0 / Numerics.bpos n * Numerics.stride n 0 else 0
noncomputable def tnode (v : ℕ) : ℕ :=
  v / 4194304 % 524288
theorem member_eq (v : ℕ) (p : ℕ) : Numerics.member v p = (
  let n : ℕ := tnode v
  if p = 0 then
    Numerics.bfirst n 0 + v % 4194304 / Numerics.stride n 0 * Numerics.bpos n else
  let w : ℕ := Numerics.width n p
  Numerics.bfirst n p + (if w = 1 then 0 else (if p = 3 then v % 4194304 else v % 4194304 / Numerics.stride n p) % w)) := by
  refine (Numerics.member.eq_def ..).trans ?_
  --> ⊢ (have v_2 := v / Numerics.k4194304 % Numerics.k524288; have f_18 := have v_10 := Numerics.width v_2 p; Numerics.bfirst v_2 p + if v_10 = 1 then 0 else (if p = Numerics.k3 then v % Numerics.k4194304 else v % Numerics.k4194304 / Numerics.stride v_2 p) % v_10; if p = 0 then Numerics.bfirst v_2 0 + v % Numerics.k4194304 / Numerics.stride v_2 0 * Numerics.bpos v_2 else f_18) = …
  unfolding [tnode, Numerics.k4194304, Numerics.k524288, Numerics.k3]
noncomputable def mulq (x : ℕ) (y : ℕ) : ℕ :=
  x / 1048576 * (y / 1048576) + (x / 1048576 * (y % 1048576) + x % 1048576 * (y / 1048576) + x % 1048576 * (y % 1048576) / 1048576) / 1048576
noncomputable def sigma (x : ℕ) (F : ℕ → ℕ) : ℕ :=
  mulq (mulq (mulq (x * F 0) (F 1)) (F 2)) (F 3)
noncomputable def weigh (n : ℕ) (W : ℕ → ℕ) : ℕ :=
  sigma (Numerics.bwt n * Numerics.bpos n * 16384) (fun p => Numerics.emass (W p))
noncomputable def shapeKey' (m : ℕ) (A : ℕ → ℕ) : ℕ := Numerics.shapeKey m (A 0) (A 1) (A 2) (A 3)
theorem tkey_eq (i : ℕ) : Numerics.tkey i = (
  let n : ℕ := Numerics.owner i
  let v : ℕ := n * 4194304 + (i - Numerics.tstart n)
  let W : ℕ → ℕ := fun p => Numerics.ent (Numerics.member v p)
  let A : ℕ → ℕ := legs (Numerics.bty n) W
  if clash (nlegs (Numerics.bty n) W) A ≠ 0 ∧ nlegs (Numerics.bty n) W ≤ 20 ∧ n < Numerics.NN ∧ Numerics.tstart n ≤ i ∧ i < Numerics.tstart (n + 1) then
    0 else
  max (shapeKey' (nlegs (Numerics.bty n) W) A) 1) := by
  refine (Numerics.tkey.eq_def ..).trans ?_
  unfolding [legs, nlegs, em, first, pack, leg', shapeKey', clash, clash12', clash21', Numerics.k4194304, Numerics.k2, Numerics.k3, Numerics.k16, Numerics.k6, Numerics.k2097152, Numerics.k4398046511104, Numerics.k4, Numerics.k5, Numerics.k7, Numerics.k8, Numerics.k9, Numerics.k10, Numerics.k11, Numerics.k12, Numerics.k13, Numerics.k14, Numerics.k15, Numerics.k17, Numerics.k18, Numerics.k19, Numerics.k20]
theorem tword_eq (i : ℕ) : Numerics.tword i = (
  if Numerics.tkey i = 0 then
    0 else
  let v : ℕ := Numerics.owner i * 4194304 + (i - Numerics.tstart (Numerics.owner i))
  max (Numerics.classify i v * 2199023255552 + v) 1) := by
  refine (Numerics.tword.eq_def ..).trans ?_
  --> ⊢ (have f_11 := have v_2 := Numerics.owner i; have v_6 := v_2 * Numerics.k4194304 + (i - Numerics.tstart v_2); max (Numerics.classify i v_6 * Numerics.k2199023255552 + v_6) 1; if Numerics.tkey i = 0 then 0 else f_11) = …
  unfolding [Numerics.k4194304, Numerics.k2199023255552]
noncomputable def align' (w : ℕ) (g : ℕ) (z : ℕ) (A : ℕ → ℕ) : ℕ := Numerics.align w g z (A 0) (A 1) (A 2) (A 3)
noncomputable def c_tsort : Prop :=
  Numerics.NN < 524288 ∧ Numerics.tstart 0 = 0 ∧ (∀ n : ℕ, n < Numerics.NN → count n ≤ 4194304 ∧ Numerics.tstart (n + 1) = Numerics.tstart n + count n) ∧ startsOk Numerics.NV (Numerics.NC + 5120) (fun g => Numerics.gstart g) (fun t => Numerics.tsorted t / 17592186044416) ∧ sortedOk Numerics.NV Numerics.NT (fun t => Numerics.tsorted t) (fun i => Numerics.tword i) (fun v => Numerics.tstart (tnode v) + v % 4194304) (fun v => v / 17592186044416 * 17592186044416 + v % 2199023255552) ∧ (∀ t : ℕ, t < Numerics.NV → Numerics.tsorted t ≠ 0 ∧ tnode (Numerics.tsorted t) < Numerics.NN ∧ Numerics.tstart (tnode (Numerics.tsorted t)) + Numerics.tsorted t % 4194304 < Numerics.tstart (tnode (Numerics.tsorted t) + 1))
theorem ck_tsort [h : Fact Facts] : c_tsort := by
  replace h := h.out
  --> h : Facts
  refine Eq.mp ?_ h.2.2.2.2.2.2.2.2.2.2.2.2.2.2.2.2.2.2.2.2.2.2.2.1
  unfolding [c_tsort, startsOk, sortedOk, count, tnode, Numerics.k524288, Numerics.om, Numerics.od, Numerics.k2, Numerics.k4194304, Numerics.oa, Numerics.k5120, Numerics.k17592186044416, Numerics.oo, Numerics.k2199023255552]
noncomputable def target (c : ℕ) : ℕ :=
  Numerics.rawPos (c * 80)
noncomputable def biased (x : ℕ) (v : ℕ) : ℕ :=
  x + v / 2 - v % 2 * (v / 2 * 2)
noncomputable def rootUp (v : ℕ) : ℕ :=
  let s : ℕ := Numerics.sqrtUp 64 0 4294967295 v
  if v ≤ s * s then s else v
noncomputable def weight' (n : ℕ) (W : ℕ → ℕ) : ℕ := Numerics.weight n (W 0) (W 1) (W 2) (W 3)
theorem weight_eq (n : ℕ) (W : ℕ → ℕ) : weight' n W = (
  weigh n W * 8 + Numerics.bty n) := by
  refine (Numerics.weight.eq_def ..).trans ?_
  unfolding [weigh, sigma, mulq, Numerics.k16384, Numerics.k1048576, Numerics.k8]
noncomputable def labelAt' (A : ℕ → ℕ) (y : ℕ) : ℕ := Numerics.labelAt (A 0) (A 1) (A 2) (A 3) y
theorem labelAt_eq (A : ℕ → ℕ) (y : ℕ) : labelAt' A y = (
  let v : ℕ := usum 10 (fun i => item A i * (if siteAt A i = y then 1 else 0))
  if v = 0 then 0 else Numerics.spots (v / 16384)) := by
  refine (Numerics.labelAt.eq_def ..).trans ?_
  unfolding [usum, item, field, siteAt, fieldSite, Numerics.k2097152, Numerics.k4398046511104, Numerics.k16384]
noncomputable def combine (m : ℕ) (k : ℕ) (f : ℕ → ℕ) : ℕ :=
  let i : ℕ := Numerics.mstart m k
  ∑ t ∈ Finset.range (Numerics.mlen m k), f (Numerics.mitem (i + t))
theorem dense_eq (h : ℕ) (k : ℕ) (j : ℕ) : Numerics.dense h k j = (
  combine (2 * h) k (fun e => if e = j then 1 else 0)) := by
  refine (Numerics.dense.eq_def ..).trans ?_
  --> ⊢ (have v_1 := Numerics.k2 * h; have v_2 := Numerics.mstart v_1 k; ∑ t_3 ∈ Finset.range (Numerics.mlen v_1 k), if Numerics.mitem (v_2 + t_3) = j then 1 else 0) = …
  unfolding [combine, Numerics.k6, Numerics.k2462, Numerics.k2, Numerics.k10]
noncomputable def flipped (q : ℕ) (s : ℕ) : ℕ :=
  if digit q s = 0 then q + Numerics.p3 s else q - Numerics.p3 s
theorem links_eq (v : ℕ) : Numerics.links v = (
  if v / 1048576 * 2 ≤ v % 16 ∨ digit (v / 16 % 65536) (v % 16) = 2 ∨ Numerics.p3 (v / 1048576 * 2) ≤ v / 16 % 65536 then 0 else Numerics.cls (v / 1048576 * 131072 + flipped (v / 16 % 65536) (v % 16)) * 2 + digit (v / 16 % 65536) (v % 16)) := by
  refine (Numerics.links.eq_def ..).trans ?_
  unfolding [digit, flipped, Numerics.k6291456, Numerics.oo, Numerics.od, Numerics.k16, Numerics.k65536, Numerics.oa, Numerics.om, Numerics.cls, Numerics.k4096, Numerics.k1048576, Numerics.k131072, Numerics.op_digit, Numerics.k3, Numerics.k2]
noncomputable def linked (m : ℕ) (q : ℕ) (s : ℕ) : ℕ :=
  Numerics.links ((m * 32768 + q) * 16 + s)
theorem live_eq (v : ℕ) : Numerics.live v = (
  ∑ s ∈ Finset.range 16, Numerics.links (v * 16 + s) / 2) := by
  refine (Numerics.live.eq_def ..).trans ?_
  --> ⊢ ∑ s_1 ∈ Finset.range Numerics.k16, Numerics.od (Numerics.links (Numerics.oa (Numerics.om v Numerics.k16) s_1)) Numerics.k2 = …
  unfolding [Numerics.k393216, Numerics.od, Numerics.oa, Numerics.om, Numerics.k16, Numerics.k2]
noncomputable def half (m : ℕ) (q : ℕ) (j : ℕ) (z : ℕ) : ℕ :=
  ∑ s ∈ Finset.range m, (fun v => if v < 2 then 0 else Numerics.dense (m / 2) (v / 2) (2 * j + (v + z) % 2)) (linked m q s)
noncomputable def classOk (m : ℕ) (k : ℕ) (q : ℕ) (t : ℕ) : Prop :=
  combine m k (fun e => e / 2 + 1 - Numerics.npiv m) = 0 ∧ (if t = 15 then Numerics.mlen m k = 1 ∧ Numerics.mitem (Numerics.mstart m k) = 2 * q ∧ Numerics.cls (m * 65536 + Numerics.pivot m q) = k else t < m ∧ q < Numerics.p3 m ∧ linked m q t / 2 = k ∧ (∀ s : ℕ, s < m → s = t ∨ linked m q s < 2 ∨ Numerics.order m (linked m q s / 2) < Numerics.order m k) ∧ (∀ j : ℕ, j < Numerics.npiv m → half m q j 0 = half m q j 1))
theorem defect_eq (w : ℕ) : Numerics.defect w = (
  let one (v : ℕ) : ℕ :=
    if v < 2 then 9007199254740992 else biased 9007199254740992 (negate (eval w (v / 2)) v)
  ∑ q ∈ Finset.range (Numerics.p3 (em w)), (if Numerics.live (em w * 32768 + q) = 0 ∨ (∑ s ∈ Finset.range (em w), one (linked (em w) q s)) = em w * 9007199254740992 then 0 else 1)) := by
  refine (Numerics.defect.eq_def ..).trans ?_
  unfolding [biased, negate, eval, em, linked, Numerics.k16, Numerics.k32768, Numerics.val, Numerics.k18014398509481984, Numerics.k1073741824, Numerics.k2, Numerics.k9007199254740992]
noncomputable def c_singlets : Prop :=
  ∀ c : ℕ, c < Numerics.NC → Numerics.defect (Numerics.cl (c * 12)) = 0
theorem ck_singlets [h : Fact Facts] : c_singlets := by
  replace h := h.out
  --> h : Facts
  refine Eq.mp ?_ h.2.2.2.2.2.2.2.2.2.2.2.2.2.2.2.2.2.2.2.2.2.2.2.2.1
  --> ⊢ (∀ c_1 < Numerics.NC, Numerics.defect (Numerics.cl (Numerics.om c_1 Numerics.k12)) = 0) = c_singlets
  unfolding [c_singlets, Numerics.cl, Numerics.k2199023255552, Numerics.om, Numerics.k12]
noncomputable def c_pivots : Prop :=
  ∀ h : ℕ, h < 5 → (∀ j : ℕ, j < Numerics.npiv (2 * h + 2) → Numerics.pivot (2 * h + 2) j < Numerics.p3 (2 * h + 2)) ∧ (∀ k : ℕ, k < Numerics.ncls (2 * h + 2) → classOk (2 * h + 2) (k + 1) (Numerics.relation (2 * h + 2) (k + 1) / 16) (Numerics.relation (2 * h + 2) (k + 1) % 16))
theorem ck_pivots [h : Fact Facts] : c_pivots := by
  replace h := h.out
  --> h : Facts
  refine Eq.mp ?_ h.2.2.2.2.2.2.2.2.2.2.2.2.2.2.2.2.2.2.2.2.2.2.2.2.2.1
  unfolding [c_pivots, classOk, combine, linked, half, Numerics.oa, Numerics.om, Numerics.k2, Numerics.od, Numerics.k16, Numerics.cls, Numerics.k4096, Numerics.k65536, Numerics.oo, Numerics.k15, Numerics.k32768, Numerics.k5]
theorem resid_eq (c : ℕ) : Numerics.resid c = (
  let w : ℕ := Numerics.ent (target c)
  let z : ℕ := Numerics.nsym c
  let n : ℕ := (Numerics.gstart (c + 1) - Numerics.gstart c) * z
  let m : ℕ := em w
  let lo : ℕ := Numerics.gstart c
  let img (q : ℕ) : ℕ :=
    turn (q % 8) (Numerics.el w (q / 8 % m))
  let ws (q : ℕ) : ℕ :=
    Numerics.ent (Numerics.member (Numerics.tsorted (lo + q / 4 / z)) (q % 4))
  let info (t : ℕ) : ℕ :=
    weight' (tnode (Numerics.tsorted (lo + t / z))) (fun p => ws (t * 4 + p))
  let lgs (q : ℕ) : ℕ :=
    legs (info (q / 4) % 8) (fun p => ws (q / 4 * 4 + p)) (q % 4)
  let hs (t : ℕ) : ℕ :=
    align' w (Numerics.tsorted (lo + t / z) / 2199023255552 % 8) (t % z) (fun i => lgs (t * 4 + i))
  let wt (q : ℕ) : ℕ :=
    let t : ℕ := q % n
    let h : ℕ := hs t
    labelAt' (fun i => lgs (t * 4 + i)) (nb (h / 8) (img (q / n * 8 + h % 8)))
  if ¬(∀ q : ℕ, q < n * m → wt q ≠ 0 ∧ (n ≤ q ∨ Numerics.safe (hs q / 8) = 1 ∧ nlegs (info q % 8) (fun p => ws (q * 4 + p)) = m)) then
    0 else
  let off : ℕ := ∑ t ∈ Finset.range n, info t / 8 * 4
  let P : ℕ := Numerics.npiv m
  let chunk (q : ℕ) : ℕ :=
    let r : ℕ := Numerics.pivot m (q % P) % 65536
    let G : ℕ → ℕ := fun s => r / 3 ^ s % 3
    let N : ℕ → ℕ := fun s => s * n
    let T : ℕ := q / P * 32
    let colour (t : ℕ) : ℕ :=
      usum 10 (fun s => if G s = 0 then 0 else G s * wt (N s + t))
    let term (t : ℕ) : ℕ :=
      let x : ℕ := info t
      let v : ℕ := kernel (x % 8) (fun p => ws (t * 4 + p)) (colour t)
      if v = 0 then x / 8 * 4 else biased (x / 8 * 4) (smul (x / 8 * 2) v)
    ∑ t ∈ Finset.range (min (n - T) 32), term (T + t)
  let total (q : ℕ) : ℕ :=
    (fun v => if q % 2 = 0 then v else 2 * off - v) (∑ t ∈ Finset.range ((n + 31) / 32), chunk (t * P + q / 2))
  let one (k : ℕ) : ℕ :=
    let l : ℕ := Numerics.mlen m (k + 1)
    let v : ℕ := combine m (k + 1) total
    let e : ℕ := (v - l * off + (l * off - v) + l * (12 * n + off / 70368744177664)) / 16 + 1
    e * e
  16 * rootUp (6 * (∑ k ∈ Finset.range (Numerics.ncls (em w)), one k)) + 1) := by
  refine (Numerics.resid.eq_def ..).trans ?_
  unfolding [em, target, turn, roty, rotx, weight', align', labelAt', combine, tnode, legs, nlegs, first, pack, leg', nb, usum, kernel, hcls, ecls, rootUp, biased, smul, mulhi, Numerics.k80, Numerics.k16, Numerics.k8, Numerics.k4, Numerics.k128, Numerics.k18, Numerics.k2, Numerics.k4194304, Numerics.k524288, Numerics.k3, Numerics.k2097152, Numerics.k4398046511104, Numerics.k6, Numerics.k2199023255552, Numerics.pad, Numerics.wrap, Numerics.k16384, Numerics.k31, Numerics.k32, Numerics.k65536, Numerics.k9, Numerics.k27, Numerics.k81, Numerics.k243, Numerics.k729, Numerics.k2187, Numerics.k6561, Numerics.k19683, Numerics.k5, Numerics.k7, Numerics.k4294967296, Numerics.cls, Numerics.k4096, Numerics.k281474976710656, Numerics.k67108864, Numerics.k12, Numerics.k70368744177664, Numerics.k64, Numerics.k4294967295]
structure Src where
  ty : ℕ
  ghost : ℕ
  x : ℕ
  K : ℕ → ℕ
  F : ℕ → ℕ
noncomputable def blen (b : ℕ) : ℕ :=
  if b < Numerics.NN then (if Numerics.kind b = 1 then 1 else 0) else if b < Numerics.NN + 5120 then Numerics.gstart (Numerics.NC + (b - Numerics.NN) + 1) - Numerics.gstart (Numerics.NC + (b - Numerics.NN)) else Numerics.rstart (b - (Numerics.NN + 5120) + 1) - Numerics.rstart (b - (Numerics.NN + 5120))
theorem drawEntry_eq (d : Chance.Draw) (n : ℕ) (p : ℕ) : Numerics.drawEntry d n p = (
  if Numerics.width n p = 1 then Numerics.bfirst n p else Numerics.unit (Numerics.bunit n p + Chance.randint d (2 + p) (Numerics.units n p))) := by
  refine (Numerics.drawEntry.eq_def ..).trans ?_
  --> ⊢ (if Numerics.width n p = 1 then Numerics.bfirst n p else Numerics.unit (Numerics.bunit n p + Chance.randint d (Numerics.k2 + p) (Numerics.units n p))) = …
  unfolding [Numerics.k2]
noncomputable def source (b : ℕ) (i : ℕ) (U : ℕ → ℕ) : Src :=
  let v : ℕ := if Numerics.NN ≤ b ∧ b < Numerics.NN + 5120 then Numerics.tsorted (Numerics.gstart (Numerics.NC + (b - Numerics.NN)) + i) else 0
  let n : ℕ := if b < Numerics.NN then b else tnode v
  let c : ℕ := Numerics.rstart (b - (Numerics.NN + 5120)) + i
  let K : ℕ → ℕ := fun p => if b < Numerics.NN then U p else if b < Numerics.NN + 5120 then Numerics.member v p else if p = 0 then target c else Numerics.NE + role 1 p
  Src.mk (if b < Numerics.NN + 5120 then Numerics.bty n else 1) (if b < Numerics.NN + 5120 then 0 else 100) (if b < Numerics.NN then Numerics.bwt n * 16384 else if b < Numerics.NN + 5120 then Numerics.bwt n * Numerics.bpos n * 16384 else Numerics.resid c) K (fun p => if b < Numerics.NN then Numerics.units n p else if b < Numerics.NN + 5120 then Numerics.emass (Numerics.ent (K p)) else if p = 0 then 1 else 1099511627776)
noncomputable def srcLegs (S : Src) : ℕ :=
  nlegs S.ty (fun p => Numerics.ent (S.K p))
noncomputable def srcNorm (S : Src) : ℕ :=
  termNorm S.ty (fun p => Numerics.ent (S.K p))
noncomputable def srcLoad (S : Src) : ℕ :=
  mulbig (sigma S.x S.F + 3) (srcNorm S)
theorem itemOk_eq (b : ℕ) (i : ℕ) : Numerics.itemOk b i = (
  let S : Src := source b i (fun p => Numerics.bfirst b p)
  if srcLoad S ≤ Numerics.bload b ∧ srcLegs S = Numerics.bsize b then 1 else 0) := by
  refine (Numerics.itemOk.eq_def ..).trans ?_
  unfolding [source, tnode, target, role, srcLoad, mulbig, srcNorm, termNorm, mulup, cf, em, sigma, mulq, srcLegs, nlegs, first, Numerics.oa, Numerics.k5120, Numerics.oo, Numerics.od, Numerics.k4194304, Numerics.k524288, Numerics.om, Numerics.k80, Numerics.k2, Numerics.k3, Numerics.op_mulbig, Numerics.k1048576, Numerics.op_mulq, Numerics.k16384, Numerics.k1099511627776, Numerics.op_termNorm, Numerics.k16, Numerics.k6, Numerics.k1816187, Numerics.k605396, Numerics.k3632374, Numerics.k4, Numerics.op_nlegs]
noncomputable def c_targets : Prop :=
  Numerics.rstart 0 = 0 ∧ Numerics.rstart 256 = Numerics.NC ∧ (∀ i : ℕ, i < 256 → Numerics.rstart i ≤ Numerics.rstart (i + 1)) ∧ (∀ c : ℕ, c < Numerics.NC → target c < Numerics.NE ∧ Numerics.nsym c ≠ 0 ∧ Numerics.resid c ≠ 0)
theorem ck_targets [h : Fact Facts] : c_targets := by
  replace h := h.out
  --> h : Facts
  refine Eq.mp ?_ h.2.2.2.2.2.2.2.2.2.2.2.2.2.2.2.2.2.2.2.2.2.2.2.2.2.2.1
  --> ⊢ (Numerics.rstart 0 = 0 ∧ Numerics.rstart Numerics.k256 = Numerics.NC ∧ (∀ i_1 < Numerics.k256, Numerics.rstart i_1 ≤ Numerics.rstart (Numerics.oa i_1 1)) ∧ ∀ c_2 < Numerics.NC, Numerics.rawPos (Numerics.om c_2 Numerics.k80) < Numerics.NE ∧ Numerics.nsym c_2 ≠ 0 ∧ Numerics.resid c_2 ≠ 0) = c_targets
  unfolding [c_targets, target, Numerics.k256, Numerics.oa, Numerics.om, Numerics.k80]
noncomputable def c_items : Prop :=
  ∀ b : ℕ, b < Numerics.NB → (blen b = 0 ∨ 0 < Numerics.bsize b ∧ Numerics.bsize b ≤ 20 ∧ Numerics.bsize b % 2 = 0) ∧ (∀ i : ℕ, i < blen b → Numerics.itemOk b i = 1)
theorem ck_items [h : Fact Facts] : c_items := by
  replace h := h.out
  --> h : Facts
  refine Eq.mp ?_ h.2.2.2.2.2.2.2.2.2.2.2.2.2.2.2.2.2.2.2.2.2.2.2.2.2.2.2.1
  unfolding [c_items, blen, Numerics.oa, Numerics.k5120, Numerics.k20, Numerics.oo, Numerics.k2]
noncomputable def c_bins : Prop :=
  ∀ mode : ℕ, mode < 11 → Numerics.cum mode 0 = 0 ∧ Numerics.cum mode Numerics.NB ≤ 67108864 ∧ 0 < Numerics.mass mode ∧ (∀ b : ℕ, b < Numerics.NB → Numerics.cum mode b ≤ Numerics.cum mode (b + 1) ∧ 0 < Numerics.rarity mode b ∧ Numerics.glen mode b * 67108864 ≤ Numerics.rarity mode b * (Numerics.cum mode (b + 1) - Numerics.cum mode b) ∧ Numerics.glen mode b = (if mode = 0 ∨ Numerics.bsize b = 2 * mode then blen b else 0) ∧ (mode = 0 ∨ Numerics.glen mode b = 0 ∨ Numerics.rarity mode b * Numerics.bload b ≤ Numerics.mass mode * 68719476736))
theorem ck_bins [h : Fact Facts] : c_bins := by
  replace h := h.out
  --> h : Facts
  refine Eq.mp ?_ h.2.2.2.2.2.2.2.2.2.2.2.2.2.2.2.2.2.2.2.2.2.2.2.2.2.2.2.2.1
  unfolding [c_bins, blen, Numerics.k67108864, Numerics.oa, Numerics.om, Numerics.k5120, Numerics.k2, Numerics.k68719476736, Numerics.k11]
noncomputable def sample (d : Chance.Draw) (u : ℕ) (mode : ℕ) (dead : ℕ) (go : Src → ℕ → (ℕ → ℕ) → ℕ) : ℕ :=
  if Numerics.cum mode Numerics.NB ≤ u then
    dead else
  let b : ℕ := Numerics.binOf mode u
  let lo : ℕ := Numerics.cum mode b
  let hi : ℕ := Numerics.cum mode (b + 1)
  if Numerics.NB ≤ b ∨ u < lo ∨ hi ≤ u then
    0 else
  let G : ℕ := Numerics.rarity mode b
  let i : ℕ := Chance.randint d 1 (G * (hi - lo)) / 67108864
  if Numerics.glen mode b ≤ i then
    dead else
  let S : Src := source b i (fun p => Numerics.drawEntry d b (p % 4))
  let A : ℕ → ℕ := legs S.ty (fun p => Numerics.ent (S.K p))
  if clash (srcLegs S) A ≠ 0 then dead else go S G A
noncomputable def descr (S : Src) : ℕ → ℕ :=
  fun p => if p = 0 then (S.ty * 16777216 + S.K 0) * 16777216 + S.K 1 else if p = 1 then S.K 2 * 16777216 + S.K 3 else 0
noncomputable def nheld (S : Src) : ℕ :=
  (if S.K 2 = Numerics.NE + 1 then 1 else 0) + (if S.K 3 = Numerics.NE + 1 then 1 else 0)
noncomputable def held (S : Src) : ℕ → ℕ :=
  fun t => if t = 0 then (fun y => if S.K 2 = Numerics.NE + 1 then Numerics.X0 + y * 2097152 else y) (if S.K 3 = Numerics.NE + 1 then Numerics.X0 + 128 else 0) else 0
noncomputable def start (d : Chance.Draw) (S : Src) (A : ℕ → ℕ) : St :=
  St.mk 1000000 d 7 0 0 0 0 0 0 0 0 (srcNorm S) (srcLegs S) 0 (nheld S) 0 S.ghost (descr S) (cut 7 A) (fun t => 0) (held S) (fun t => 0)
noncomputable def firstWalk (d : Chance.Draw) (bud : ℕ) (S : Src) (G : ℕ) (A : ℕ → ℕ) : ℕ :=
  let x : ℕ := sigma S.x S.F
  let c : ℕ := x / 512 * G + x % 512 * G / 512
  let v : ℕ := srcNorm S
  let m : ℕ := srcLegs S
  let f : ℕ := mulbig (G / 128 + 2) (mulup v (AB m 0))
  if bud < f then
    0 else
  let s : St := {start d S A with bud := bud - f, c := c, sg := min Numerics.modulus 1}
  if m < 15 then walk' s else walkBig' s
theorem firstOrder_eq (d : Chance.Draw) (bud : ℕ) (i : ℕ) : Numerics.firstOrder d bud i = (
  sample d (i * 1024 + Chance.randint d 0 1024) 0 bud (fun S G A => firstWalk d bud S G A)) := by
  refine (Numerics.firstOrder.eq_def ..).trans ?_
  unfolding [sample, source, tnode, target, role, legs, nlegs, em, first, pack, leg', clash, clash12', clash21', srcLegs, firstWalk, sigma, mulq, srcNorm, termNorm, mulup, cf, mulbig, start, nheld, descr, cut, held, walk', walkBig', AB, Numerics.k1024, Numerics.k67108864, Numerics.k5120, Numerics.k4194304, Numerics.k524288, Numerics.k80, Numerics.k2, Numerics.k3, Numerics.k100, Numerics.op_nlegs, Numerics.k16, Numerics.k6, Numerics.k2097152, Numerics.k4398046511104, Numerics.k4, Numerics.k5, Numerics.k7, Numerics.k8, Numerics.k9, Numerics.k10, Numerics.k11, Numerics.k12, Numerics.k13, Numerics.k14, Numerics.k15, Numerics.k17, Numerics.k18, Numerics.k19, Numerics.k20, Numerics.op_mulq, Numerics.k1048576, Numerics.k16384, Numerics.k1099511627776, Numerics.k512, Numerics.op_termNorm, Numerics.k1816187, Numerics.k605396, Numerics.k3632374, Numerics.op_mulbig, Numerics.k128, Numerics.apriori, Numerics.k1000000, Numerics.k16777216]
theorem constant_eq (n : ℕ) (z : ℕ) : Numerics.constant n z = (
  let W (p : ℕ) : ℕ :=
    Numerics.ent (Numerics.bfirst n p)
  let v : ℕ := kernel (Numerics.bty n) W 0
  ((Numerics.bwt n : ℕ) : ℝ) / ((100 : ℕ) : ℝ) * (∏ p ∈ Finset.range 4, ((Numerics.emass (W p) : ℕ) : ℝ) / ((1099511627776 : ℕ) : ℝ)) * (((1 : ℝ) - ((2 : ℕ) : ℝ) * ((v % 2 : ℕ) : ℝ)) * ((v / 2 : ℕ) : ℝ) + ((1 : ℝ) - ((2 : ℕ) : ℝ) * ((z : ℕ) : ℝ)) * ((7 : ℕ) : ℝ)) / ((4503599627370496 : ℕ) : ℝ)) := by
  refine (Numerics.constant.eq_def ..).trans ?_
  unfolding [kernel, hcls, ecls, em, Numerics.k2, Numerics.k3, Numerics.oo, Numerics.k16, Numerics.cls, Numerics.k4096, Numerics.oa, Numerics.om, Numerics.k65536, Numerics.k8, Numerics.k6, Numerics.k100, Numerics.k1099511627776, Numerics.k4, Numerics.od, Numerics.k7, Numerics.k4503599627370496]
theorem energy0_eq (z : ℕ) : Numerics.energy0 z = (
  (∑ n ∈ Finset.range Numerics.NN, (if Numerics.kind n = 3 then Numerics.constant n z else (0 : ℝ))) - (0.75 : ℝ)) := by
  refine (Numerics.energy0.eq_def ..).trans ?_
  --> ⊢ (∑ n_1 ∈ Finset.range Numerics.NN, if Numerics.kind n_1 = Numerics.k3 then Numerics.constant n_1 z else 0) - 0.75 = …
  unfolding [Numerics.k2, Numerics.k3]
noncomputable def gain (n : ℕ) (f : ℕ → ℕ) : ℝ :=
  Real.log ((∏ i ∈ Finset.range n, ((f i + Numerics.BUD / 512 : ℕ) : ℝ)) / ((Numerics.STAKE : ℕ) : ℝ) ^ n)
noncomputable def c_budget : Prop :=
  512 ≤ Numerics.BUD ∧ (∀ b : ℕ, b < Numerics.NB → blen b = 0 ∨ scale ((Numerics.bload b / 512 + 1) * Numerics.rarity 0 b) (AB (Numerics.bsize b) 0) ≤ Numerics.BUD)
theorem ck_budget [h : Fact Facts] : c_budget := by
  replace h := h.out
  --> h : Facts
  refine Eq.mp ?_ h.2.2.2.2.2.2.2.2.2.2.2.2.2.2.2.2.2.2.2.2.2.2.2.2.2.2.2.2.2.1
  unfolding [c_budget, blen, scale, AB, Numerics.k512, Numerics.oa, Numerics.k5120, Numerics.om, Numerics.od, Numerics.k1048576, Numerics.apriori, Numerics.k2097152, Numerics.k128]
noncomputable def c_consts : Prop :=
  Numerics.X0 = (23 + Numerics.SIDE / 2) * 128 + Numerics.SIDE / 2 - 1 ∧ Numerics.NB = Numerics.NN + 5120 + 256 ∧ Numerics.NT = Numerics.tstart Numerics.NN ∧ Numerics.NV = (∑ i ∈ Finset.range Numerics.NT, min (Numerics.tword i) 1) ∧ Numerics.STAKE = Numerics.BUD + Numerics.BUD / 512
theorem ck_consts [h : Fact Facts] : c_consts := by
  replace h := h.out
  --> h : Facts
  refine Eq.mp ?_ h.2.2.2.2.2.2.2.2.2.2.2.2.2.2.2.2.2.2.2.2.2.2.2.2.2.2.2.2.2.2.1
  unfolding [c_consts, Numerics.oa, Numerics.om, Numerics.k23, Numerics.od, Numerics.k2, Numerics.k128, Numerics.k5120, Numerics.k256, Numerics.k512]
noncomputable def c_held : Prop :=
  ∀ n : ℕ, n < Numerics.NN → Numerics.bhi n 2 ≠ Numerics.NS + 2 ∨ Numerics.NS ≤ Numerics.blo n 3
theorem ck_held [h : Fact Facts] : c_held := by
  replace h := h.out
  --> h : Facts
  refine Eq.mp ?_ h.2.2.2.2.2.2.2.2.2.2.2.2.2.2.2.2.2.2.2.2.2.2.2.2.2.2.2.2.2.2.2.1
  --> ⊢ (∀ n_1 < Numerics.NN, Numerics.bhi n_1 Numerics.k2 ≠ Numerics.oa Numerics.NS Numerics.k2 ∨ Numerics.NS ≤ Numerics.blo n_1 Numerics.k3) = c_held
  unfolding [c_held, Numerics.k2, Numerics.oa, Numerics.k3]
theorem firstGain_eq (d : Chance.Draw) (e : ℝ) : Numerics.firstGain d e = (
  let out (i : ℕ) : ℕ :=
    Numerics.firstOrder (Chance.part d i) Numerics.BUD (i / Numerics.setting 1)
  gain (65536 * Numerics.setting 1) out + e * ((Numerics.setting 1 : ℕ) : ℝ) * ((100 : ℕ) : ℝ) * ((2305843009213693952 : ℕ) : ℝ) / ((Numerics.STAKE : ℕ) : ℝ)) := by
  refine (Numerics.firstGain.eq_def ..).trans ?_
  --> ⊢ (have out_3 := fun i_1_ => Numerics.firstOrder (Chance.part d i_1_) Numerics.BUD (Numerics.od i_1_ (Numerics.setting 1)); have n_4 := Numerics.om Numerics.k65536 (Numerics.setting 1); Real.log ((∏ i_5 ∈ Finset.range n_4, ↑(Numerics.oa (out_3 i_5) (Numerics.od Numerics.BUD Numerics.k512))) / ↑Numerics.STAKE ^ n_4) + e * ↑(Numerics.setting 1) * ↑Numerics.k100 * ↑Numerics.k2305843009213693952 / ↑Numerics.STAKE) = …
  unfolding [gain, Numerics.om, Numerics.k65536, Numerics.od, Numerics.oa, Numerics.k512, Numerics.k100, Numerics.k2305843009213693952]
noncomputable def sqdist (v : ℕ) : ℕ :=
  (v - 9) * (v - 9) + (9 - v) * (9 - v)
noncomputable def tprime (l : ℕ) : ℕ :=
  (fun r => if r = 1 then 551 else if r = 2 then 118 else if r = 4 then 65 else if r = 5 then 27 else 0) (sqdist (l / 128) + sqdist (l % 128))
noncomputable def parity (l : ℕ) : ℕ :=
  l / 128 + l
theorem wcons_eq (d : ℕ) (w : ℕ) : Numerics.wcons d w = (
  if w = 0 then 0 else (w - 1) * 1600 + d % 1600 + 2) := by
  refine (Numerics.wcons.eq_def ..).trans ?_
  --> ⊢ (if w = 0 then 0 else (w - 1) * Numerics.k1600 + d % Numerics.k1600 + Numerics.k2) = …
  unfolding [Numerics.k1600, Numerics.k2]
theorem car_eq (w : ℕ) : Numerics.car w = (
  (w - 2) % 1600) := by
  refine (Numerics.car.eq_def ..).trans ?_
  --> ⊢ (w - Numerics.k2) % Numerics.k1600 = (w - 2) % 1600
  unfolding [Numerics.k2, Numerics.k1600]
theorem cdr_eq (w : ℕ) : Numerics.cdr w = (
  (w - 2) / 1600 + 1) := by
  refine (Numerics.cdr.eq_def ..).trans ?_
  --> ⊢ (w - Numerics.k2) / Numerics.k1600 + 1 = (w - 2) / 1600 + 1
  unfolding [Numerics.k2, Numerics.k1600]
theorem prepend_eq (f : ℕ) (d : ℕ) (w : ℕ) : Numerics.prepend f d w = (
  let e : ℕ := Numerics.car w
  if f = 0 ∨ w < 2 ∨ e / 16 < d / 16 then
    Numerics.wcons d w else
  if e / 16 = d / 16 then
    if d % 4 = e / 4 % 4 then Numerics.wcons (d / 4 * 4 + e % 4) (Numerics.cdr w) else 0 else
  Numerics.wcons e (Numerics.prepend (f - 1) d (Numerics.cdr w))) := by
  refine (Numerics.prepend.eq_def ..).trans ?_
  unfolding [Numerics.k2, Numerics.k16, Numerics.k4]
noncomputable def hue (p : ℕ) (c : ℕ) : ℕ :=
  if c = 0 then 0 else ((c - 1) * (1 + p / 3 % 2) + p) % 3 + 1
noncomputable def flop (c : ℕ) (b : ℕ) (v : ℕ) : ℕ :=
  if b % 2 = 1 then c - v else v
theorem carry_eq (cx : ℕ) (cy : ℕ) (g : ℕ) (d : ℕ) : Numerics.carry cx cy g d = (
  let x : ℕ := flop cx (g / 2) (d / 160 % 10)
  let y : ℕ := flop cy g (d / 16 % 10)
  (if g / 4 % 2 = 1 then 10 * y + x else 10 * x + y) * 16 + hue (g / 8) (d % 4) * 4 + hue (g / 8) (d / 4 % 4)) := by
  refine (Numerics.carry.eq_def ..).trans ?_
  unfolding [flop, hue, Numerics.k160, Numerics.k10, Numerics.k2, Numerics.k16, Numerics.k8, Numerics.k4, Numerics.k3]
theorem adjoin_eq (f : ℕ) (cx : ℕ) (cy : ℕ) (g : ℕ) (w : ℕ) (v : ℕ) : Numerics.adjoin f cx cy g w v = (
  if f = 0 ∨ w < 2 then w * v else Numerics.adjoin (f - 1) cx cy g (Numerics.cdr w) (Numerics.prepend 9 (Numerics.carry cx cy g (Numerics.car w)) v)) := by
  refine (Numerics.adjoin.eq_def ..).trans ?_
  --> ⊢ (if f = 0 ∨ w < Numerics.k2 then w * v else Numerics.adjoin (f - 1) cx cy g (Numerics.cdr w) (Numerics.prepend Numerics.k9 … v)) = if f = 0 ∨ w < 2 then w * v else Numerics.adjoin (f - 1) cx cy g (Numerics.cdr w) (Numerics.prepend 9 (Numerics.carry cx cy g (Numerics.car w)) v)
  unfolding [Numerics.k2, Numerics.k9]
theorem extent_eq (f : ℕ) (k : ℕ) (w : ℕ) : Numerics.extent f k w = (
  if f = 0 ∨ w < 2 then 0 else max ((if k = 0 then Numerics.car w / 160 else Numerics.car w / 16) % 10) (Numerics.extent (f - 1) k (Numerics.cdr w))) := by
  refine (Numerics.extent.eq_def ..).trans ?_
  --> ⊢ (if f = 0 ∨ w < Numerics.k2 then 0 else max ((if k = 0 then Numerics.car w / Numerics.k160 else Numerics.car w / Numerics.k16) % Numerics.k10) …) = if f = 0 ∨ w < 2 then 0 else max ((if k = 0 then Numerics.car w / 160 else Numerics.car w / 16) % 10) (Numerics.extent (f - 1) k (Numerics.cdr w))
  unfolding [Numerics.k2, Numerics.k160, Numerics.k16, Numerics.k10]
theorem mirrored_eq (cx : ℕ) (cy : ℕ) (g : ℕ) (w : ℕ) (v : ℕ) : Numerics.mirrored cx cy g w v = (
  Numerics.adjoin w (max cx (Numerics.extent w 0 w)) (max cy (Numerics.extent w 1 w)) g w v) := by
  refine (Numerics.mirrored.eq_def ..).trans ?_
  --> ⊢ … = Numerics.adjoin w (max cx (Numerics.extent w 0 w)) (max cy (Numerics.extent w 1 w)) g w v
  unfolding []
noncomputable def adjMul (w : ℕ) (v : ℕ) : ℕ :=
  Numerics.adjoin w 9 9 0 w v
theorem canon_eq (w : ℕ) : Numerics.canon w = (
  if w < 2 then
    w else
  let v : ℕ := Numerics.mirrored 0 0 3 w 1
  let u : ℕ := adjMul v 1
  let e : ℕ := Numerics.pose 16 (Numerics.extent 9 0 v) (Numerics.extent 9 1 v) (Numerics.moments 9 v) u v (Numerics.moments 9 u) 96
  Numerics.mirrored 0 0 (e / 2) (if e % 2 = 0 then u else v) 1) := by
  refine (Numerics.canon.eq_def ..).trans ?_
  unfolding [adjMul, Numerics.k3, Numerics.k9, Numerics.k16, Numerics.k96, Numerics.od, Numerics.k2, Numerics.oo]
noncomputable def listed (U : ℕ) (N : ℕ) (cnt : ℕ → ℕ) (code : ℕ → ℕ) (key : ℕ → ℕ) : Prop :=
  N = (∑ u ∈ Finset.range U, cnt u) ∧ (∀ t : ℕ, t < N → code t / 65536 < U ∧ code t % 65536 < cnt (code t / 65536) ∧ (N ≤ t + 1 ∨ key t < key (t + 1) ∨ key t = key (t + 1) ∧ code t < code (t + 1)))
theorem gramOf_eq (r : ℕ) (s : ℕ) : Numerics.gramOf r s = (
  let n : ℕ := min (min (Numerics.facLen r) (Numerics.facLen s)) 1024
  let a : ℕ := Numerics.facAt r
  let b : ℕ := Numerics.facAt s
  let half (z : ℕ) : ℕ :=
    ∑ k ∈ Finset.range n, Numerics.fac (a + k) / 2 * (Numerics.fac (b + k) / 2) * ((Numerics.fac (a + k) + Numerics.fac (b + k) + z) % 2)
  (((half 1 : ℕ) : ℝ) - ((half 0 : ℕ) : ℝ)) / ((4611686018427387904 : ℕ) : ℝ)) := by
  refine (Numerics.gramOf.eq_def ..).trans ?_
  unfolding [half, linked, Numerics.k1024, Numerics.k2, Numerics.k4611686018427387904]
theorem grams_eq (t : ℕ) : Numerics.grams t = (
  Numerics.gramOf (Numerics.gramCode t / 65536) (Numerics.gramCode t % 65536)) := by
  refine (Numerics.grams.eq_def ..).trans ?_
  --> ⊢ Numerics.gramOf (Numerics.od (Numerics.gramCode t) Numerics.k65536) (Numerics.oo (Numerics.gramCode t) Numerics.k65536) = …
  unfolding [Numerics.k8192, Numerics.od, Numerics.k65536, Numerics.oo]
theorem gram_eq (r : ℕ) (s : ℕ) : Numerics.gram r s = (
  (fun t => if Numerics.gramCode t / 65536 = r ∧ Numerics.gramCode t % 65536 = s then Numerics.grams t else Numerics.gramOf r s) (Numerics.gramFrom (s / 8) + r % 16384)) := by
  refine (Numerics.gram.eq_def ..).trans ?_
  --> ⊢ (have t_1 := Numerics.oa (Numerics.gramFrom (Numerics.od s Numerics.k8)) (Numerics.oo r Numerics.k16384); if Numerics.od (Numerics.gramCode t_1) Numerics.k65536 = r ∧ Numerics.oo (Numerics.gramCode t_1) Numerics.k65536 = s then Numerics.grams t_1 else Numerics.gramOf r s) = …
  unfolding [Numerics.oa, Numerics.od, Numerics.k8, Numerics.oo, Numerics.k16384, Numerics.k65536]
theorem signed_eq (n : ℕ) (x : ℝ) : Numerics.signed n x = (
  if n % 2 = 0 then x else -x) := by
  refine (Numerics.signed.eq_def ..).trans ?_
  --> ⊢ (if Numerics.oo n Numerics.k2 = 0 then x else -x) = if n % 2 = 0 then x else -x
  unfolding [Numerics.oo, Numerics.k2]
noncomputable def bitdot (c : ℕ) (g : ℕ) : ℕ :=
  c % 2 * (g % 2) + c / 2 % 2 * (g / 2 % 2) + c / 4 * (g / 4)
theorem dressWord_eq (k : ℕ) : Numerics.dressWord k = (
  if k / 3 = 12 then Numerics.wcons (709 + k % 3 * 5) 1 else Numerics.wcons (708 + k % 3 * 4) (Numerics.wcons ((k / 15 * 10 + k / 3 % 5) * 16 + 356 + k % 3 * 4) 1)) := by
  refine (Numerics.dressWord.eq_def ..).trans ?_
  unfolding [Numerics.oa, Numerics.k709, Numerics.om, Numerics.oo, Numerics.k3, Numerics.k5, Numerics.od, Numerics.k12, Numerics.k708, Numerics.k4, Numerics.k15, Numerics.k10, Numerics.k16, Numerics.k356]
theorem dressCoef_eq (j : ℕ) : Numerics.dressCoef j = (
  if j = 12 then (1 : ℝ) else Numerics.signed (j + 1) (((tprime (j / 5 * 128 + j % 5 + 903) : ℕ) : ℝ) / ((8192 : ℕ) : ℝ))) := by
  refine (Numerics.dressCoef.eq_def ..).trans ?_
  unfolding [tprime, sqdist, Numerics.oa, Numerics.om, Numerics.od, Numerics.k5, Numerics.k128, Numerics.oo, Numerics.k903, Numerics.k9, Numerics.k551, Numerics.k118, Numerics.k2, Numerics.k65, Numerics.k4, Numerics.k27, Numerics.k8192, Numerics.k12]
noncomputable def genUnit (t : ℕ) (c : ℕ) (s : ℕ) : ℕ :=
  if t = 0 then (c + 1) * (4 - 3 * s) else (c + 2 - s) % 3 * 4 + (c + 1 + s) % 3 + 5
theorem oneCount_eq (u : ℕ) : Numerics.oneCount u = (
  if u < 8192 then (if Numerics.basis u = 0 then 0 else (u % 2048 + 1) * 8) else if u < 8267 then 75 else if u = 8267 then 24 else if u = 8268 then 4 else Numerics.nreserve) := by
  refine (Numerics.oneCount.eq_def ..).trans ?_
  --> ⊢ (if u < Numerics.k8192 then if Numerics.basis u = 0 then 0 else Numerics.om (Numerics.oa (Numerics.oo u Numerics.k2048) 1) Numerics.k8 else if u < Numerics.k8267 then Numerics.k75 else if u = Numerics.k8267 then Numerics.k24 else if u = Numerics.k8268 then Numerics.k4 else Numerics.nreserve) = …
  unfolding [Numerics.om, Numerics.oa, Numerics.oo, Numerics.k2048, Numerics.k8, Numerics.k8192, Numerics.k75, Numerics.k8267, Numerics.k24, Numerics.k4, Numerics.k8268]
theorem oneWord_eq (u : ℕ) (e : ℕ) : Numerics.oneWord u e = (
  if u < 8192 then
    Numerics.mirrored 9 8 (e % 4 + e % 8 / 4 * 24) (Numerics.basis (u / 2048 * 2048 + e / 8)) (Numerics.basis u) else
  if u < 8267 then
    adjMul (Numerics.dressWord (u - 8192)) (Numerics.dressWord e) else
  if u = 8267 then
    Numerics.wcons (704 + genUnit (e / 12) (e / 4 % 3) (e / 2 % 2)) (Numerics.wcons (864 + genUnit (e / 12) (e / 4 % 3) (e % 2)) 1) else
  if u = 8268 then (if e = 3 then 1 else Numerics.dressWord (36 + e)) else adjMul (Numerics.reserve e) (Numerics.reserve e)) := by
  refine (Numerics.oneWord.eq_def ..).trans ?_
  unfolding [adjMul, genUnit, Numerics.k8192, Numerics.k9, Numerics.oo, Numerics.od, Numerics.k4, Numerics.k3, Numerics.k2, Numerics.oa, Numerics.k704, Numerics.om, Numerics.k12, Numerics.k5, Numerics.k864, Numerics.k8, Numerics.k24, Numerics.k2048, Numerics.k8267, Numerics.k36, Numerics.k8268]
theorem oneCoef_eq (u : ℕ) (e : ℕ) : Numerics.oneCoef u e = (
  if u < 8192 then
    (-(∑ c ∈ Finset.range 8, Numerics.signed (bitdot c (e % 8)) (Numerics.gram ((u / 2048 * 2048 + e / 8) * 8 + c) (u * 8 + c)))) * ((if e / 8 = u % 2048 then 1 else 2 : ℕ) : ℝ) else
  if u < 8267 then
    (-Numerics.sos 0 1) * Numerics.dressCoef ((u - 8192) / 3) * Numerics.dressCoef (e / 3) else
  if u = 8267 then
    if e < 12 then (0.22 : ℝ) else Numerics.signed (e + e / 2) (-(0.38 : ℝ)) else
  if u = 8268 then (if e = 3 then -Numerics.sos 0 0 - (0.75 : ℝ) else (1 : ℝ)) else -Numerics.sos 1 e) := by
  refine (Numerics.oneCoef.eq_def ..).trans ?_
  unfolding [bitdot, Numerics.oo, Numerics.k8, Numerics.oa, Numerics.om, Numerics.k2, Numerics.od, Numerics.k4, Numerics.k2048, Numerics.k8192, Numerics.k3, Numerics.k8267, Numerics.k12, Numerics.k8268]
theorem oneCanon_eq (t : ℕ) : Numerics.oneCanon t = (
  Numerics.canon (Numerics.oneWord (Numerics.oneCode t / 65536) (Numerics.oneCode t % 65536))) := by
  refine (Numerics.oneCanon.eq_def ..).trans ?_
  --> ⊢ Numerics.canon (Numerics.oneWord (Numerics.od (Numerics.oneCode t) Numerics.k65536) (Numerics.oo (Numerics.oneCode t) Numerics.k65536)) = …
  unfolding [Numerics.od, Numerics.k65536, Numerics.oo]
theorem oneKey_eq (t : ℕ) : Numerics.oneKey t = (
  if t < Numerics.oneN then Numerics.oneCanon (Numerics.oneAt t) else 0) := by
  refine (Numerics.oneKey.eq_def ..).trans ?_
  --> ⊢ (if t < Numerics.oneN then … else 0) = if t < Numerics.oneN then Numerics.oneCanon (Numerics.oneAt t) else 0
  unfolding [Numerics.oa]
theorem oneTerm_eq (t : ℕ) : Numerics.oneTerm t = (
  if Numerics.oneKey t = 0 then (0 : ℝ) else Numerics.oneCoef (Numerics.oneCode (Numerics.oneAt t) / 65536) (Numerics.oneCode (Numerics.oneAt t) % 65536)) := by
  refine (Numerics.oneTerm.eq_def ..).trans ?_
  --> ⊢ (if Numerics.oneKey t = 0 then 0 else Numerics.oneCoef (Numerics.od (Numerics.oneCode (Numerics.oneAt t)) Numerics.k65536) (Numerics.oo (Numerics.oneCode (Numerics.oneAt t)) Numerics.k65536)) = …
  unfolding [Numerics.od, Numerics.k65536, Numerics.oo]
theorem oneSum_eq (t : ℕ) : Numerics.oneSum t = (
  Numerics.oneTerm t + (if t = 0 ∨ Numerics.oneKey (t - 1) ≠ Numerics.oneKey t then (0 : ℝ) else Numerics.oneSum (t - 1))) := by
  refine (Numerics.oneSum.eq_def ..).trans ?_
  --> ⊢ (Numerics.oneTerm t + …) = Numerics.oneTerm t + if t = 0 ∨ Numerics.oneKey (t - 1) ≠ Numerics.oneKey t then 0 else Numerics.oneSum (t - 1)
  unfolding []
noncomputable def c_one : Prop :=
  listed 8270 Numerics.oneN (fun u => Numerics.oneCount u) (fun t => Numerics.oneCode (Numerics.oneAt t)) (fun t => Numerics.oneKey t)
theorem ck_one [h : Fact Facts] : c_one := by
  replace h := h.out
  --> h : Facts
  refine Eq.mp ?_ h.2.2.2.2.2.2.2.2.2.2.2.2.2.2.2.2.2.2.2.2.2.2.2.2.2.2.2.2.2.2.2.2.1
  unfolding [c_one, listed, Numerics.k8270, Numerics.od, Numerics.k65536, Numerics.oo, Numerics.oa]
theorem nfills_eq (f : ℕ) (w : ℕ) : Numerics.nfills f w = (
  if f = 0 ∨ w < 2 then w else Numerics.nfills (f - 1) (Numerics.cdr w) * (if Numerics.car w % 16 = 0 then 4 else 1)) := by
  refine (Numerics.nfills.eq_def ..).trans ?_
  --> ⊢ (if f = 0 ∨ w < Numerics.k2 then w else Numerics.om (Numerics.nfills (f - 1) (Numerics.cdr w)) (if Numerics.oo (Numerics.car w) Numerics.k16 = 0 then Numerics.k4 else 1)) = …
  unfolding [Numerics.k2, Numerics.om, Numerics.k4, Numerics.oo, Numerics.k16]
theorem filled_eq (f : ℕ) (w : ℕ) (e : ℕ) : Numerics.filled f w e = (
  if f = 0 ∨ w < 2 then
    w else
  let v : ℕ := if f = 0 then 0 else Numerics.filled (f - 1) (Numerics.cdr w) (if Numerics.car w % 16 = 0 then e / 4 else e)
  if Numerics.car w % 16 = 0 then (if e % 4 = 0 then v else Numerics.wcons (Numerics.car w + 5 * (e % 4)) v) else Numerics.wcons (Numerics.car w) v) := by
  refine (Numerics.filled.eq_def ..).trans ?_
  unfolding [Numerics.od, Numerics.k4, Numerics.oo, Numerics.k16, Numerics.oa, Numerics.om, Numerics.k5, Numerics.k2]
theorem fillSign_eq (f : ℕ) (w : ℕ) (e : ℕ) : Numerics.fillSign f w e = (
  if f = 0 ∨ w < 2 then 0 else if Numerics.car w % 16 = 0 then Numerics.fillSign (f - 1) (Numerics.cdr w) (e / 4) + min (e % 4) 1 else Numerics.fillSign (f - 1) (Numerics.cdr w) e) := by
  refine (Numerics.fillSign.eq_def ..).trans ?_
  --> ⊢ (if f = 0 ∨ w < Numerics.k2 then 0 else if Numerics.oo (Numerics.car w) Numerics.k16 = 0 then Numerics.oa (Numerics.fillSign (f - 1) (Numerics.cdr w) (Numerics.od e Numerics.k4)) (min (Numerics.oo e Numerics.k4) 1) else …) = if f = 0 ∨ w < 2 then 0 else if Numerics.car w % 16 = 0 then Numerics.fillSign (f - 1) (Numerics.cdr w) (e / 4) + min (e % 4) 1 else Numerics.fillSign (f - 1) (Numerics.cdr w) e
  unfolding [Numerics.k2, Numerics.oa, Numerics.od, Numerics.k4, Numerics.oo, Numerics.k16]
theorem twoCount_eq (u : ℕ) : Numerics.twoCount u = (
  if Numerics.oneKey u = Numerics.oneKey (u + 1) then 0 else Numerics.nfills (Numerics.oneKey u) (Numerics.oneKey u)) := by
  refine (Numerics.twoCount.eq_def ..).trans ?_
  --> ⊢ (if Numerics.oneKey u = Numerics.oneKey (Numerics.oa u 1) then 0 else …) = if Numerics.oneKey u = Numerics.oneKey (u + 1) then 0 else Numerics.nfills (Numerics.oneKey u) (Numerics.oneKey u)
  unfolding [Numerics.oa]
noncomputable def twoWord (u : ℕ) (e : ℕ) : ℕ :=
  Numerics.filled (Numerics.oneKey u) (Numerics.oneKey u) e
noncomputable def twoCoef (u : ℕ) (e : ℕ) : ℝ :=
  Numerics.signed (Numerics.fillSign (Numerics.oneKey u) (Numerics.oneKey u) e) (Numerics.oneSum u)
theorem twoCanon_eq (t : ℕ) : Numerics.twoCanon t = (
  Numerics.canon (twoWord (Numerics.twoCode t / 65536) (Numerics.twoCode t % 65536))) := by
  refine (Numerics.twoCanon.eq_def ..).trans ?_
  --> ⊢ (have u_1 := Numerics.od (Numerics.twoCode t) Numerics.k65536; Numerics.canon (Numerics.filled (Numerics.oneKey u_1) (Numerics.oneKey u_1) (Numerics.oo (Numerics.twoCode t) Numerics.k65536))) = …
  unfolding [twoWord, Numerics.od, Numerics.k65536, Numerics.oo]
theorem twoKey_eq (t : ℕ) : Numerics.twoKey t = (
  if t < Numerics.twoN then Numerics.twoCanon (Numerics.twoAt t) else 0) := by
  refine (Numerics.twoKey.eq_def ..).trans ?_
  --> ⊢ (if t < Numerics.twoN then … else 0) = if t < Numerics.twoN then Numerics.twoCanon (Numerics.twoAt t) else 0
  unfolding [Numerics.oa]
theorem twoTerm_eq (t : ℕ) : Numerics.twoTerm t = (
  if Numerics.twoKey t = 0 then (0 : ℝ) else twoCoef (Numerics.twoCode (Numerics.twoAt t) / 65536) (Numerics.twoCode (Numerics.twoAt t) % 65536)) := by
  refine (Numerics.twoTerm.eq_def ..).trans ?_
  --> ⊢ (have f_3 := have u_1 := Numerics.od (Numerics.twoCode (Numerics.twoAt t)) Numerics.k65536; Numerics.signed (Numerics.fillSign (Numerics.oneKey u_1) (Numerics.oneKey u_1) (Numerics.oo (Numerics.twoCode (Numerics.twoAt t)) Numerics.k65536)) (Numerics.oneSum u_1); if Numerics.twoKey t = 0 then 0 else f_3) = …
  unfolding [twoCoef, Numerics.od, Numerics.k65536, Numerics.oo]
theorem twoSum_eq (t : ℕ) : Numerics.twoSum t = (
  Numerics.twoTerm t + (if t = 0 ∨ Numerics.twoKey (t - 1) ≠ Numerics.twoKey t then (0 : ℝ) else Numerics.twoSum (t - 1))) := by
  refine (Numerics.twoSum.eq_def ..).trans ?_
  --> ⊢ (Numerics.twoTerm t + …) = Numerics.twoTerm t + if t = 0 ∨ Numerics.twoKey (t - 1) ≠ Numerics.twoKey t then 0 else Numerics.twoSum (t - 1)
  unfolding []
noncomputable def c_two : Prop :=
  listed Numerics.oneN Numerics.twoN (fun u => Numerics.twoCount u) (fun t => Numerics.twoCode (Numerics.twoAt t)) (fun t => Numerics.twoKey t)
theorem ck_two [h : Fact Facts] : c_two := by
  replace h := h.out
  --> h : Facts
  refine Eq.mp ?_ h.2.2.2.2.2.2.2.2.2.2.2.2.2.2.2.2.2.2.2.2.2.2.2.2.2.2.2.2.2.2.2.2.2.1
  unfolding [c_two, listed, Numerics.od, Numerics.k65536, Numerics.oo, Numerics.oa]
theorem payer_eq (q : ℕ) : Numerics.payer q = (
  if Numerics.twoKey (q / 2) = Numerics.twoKey (q / 2 + 1) then Numerics.nreserve else Numerics.slot (Numerics.flank q)) := by
  refine (Numerics.payer.eq_def ..).trans ?_
  --> ⊢ (if Numerics.twoKey (Numerics.od q Numerics.k2) = Numerics.twoKey (Numerics.oa (Numerics.od q Numerics.k2) 1) then Numerics.nreserve else Numerics.slot (Numerics.flank q)) = …
  unfolding [Numerics.om, Numerics.k2, Numerics.od, Numerics.oa]
theorem owed_eq (t : ℕ) (b : ℕ) : Numerics.owed t b = (
  (if adjMul (Numerics.twoKey t) (Numerics.twoKey t) = Numerics.twoKey t then max (-Numerics.twoSum t) (0 : ℝ) else |Numerics.twoSum t|) * Numerics.sos 2 (Numerics.payer (t * 2 + (1 - b))) / Numerics.sos 2 (Numerics.payer (t * 2 + b)) / ((2 : ℕ) : ℝ)) := by
  refine (Numerics.owed.eq_def ..).trans ?_
  --> ⊢ (have w_1 := Numerics.twoKey t; (if Numerics.adjoin w_1 Numerics.k9 Numerics.k9 0 w_1 (Numerics.twoKey t) = Numerics.twoKey t then max (-Numerics.twoSum t) 0 else |Numerics.twoSum t|) * Numerics.sos Numerics.k2 (Numerics.payer (Numerics.oa (Numerics.om t Numerics.k2) (1 - b))) / Numerics.sos Numerics.k2 (Numerics.payer (Numerics.oa (Numerics.om t Numerics.k2) b)) / ↑Numerics.k2) = …
  unfolding [adjMul, Numerics.k9, Numerics.k2, Numerics.oa, Numerics.om]
noncomputable def c_sos : Prop :=
  (∀ u : ℕ, u < 8192 → Numerics.extent (Numerics.basis u) 1 (Numerics.basis u) ≤ 8) ∧ (∀ t : ℕ, t < Numerics.twoN → Numerics.twoKey t = Numerics.twoKey (t + 1) ∨ adjMul (Numerics.proj (Numerics.flank (t * 2))) (adjMul (adjMul (Numerics.twoKey t) 1) (Numerics.proj (Numerics.flank (t * 2 + 1)))) = Numerics.twoKey t ∧ (∀ b : ℕ, b < 2 → Numerics.flank (t * 2 + b) < 262144 ∧ (Numerics.flank (t * 2 + b) = 0 ∨ Numerics.slot (Numerics.flank (t * 2 + b)) ≠ 0))) ∧ (∀ i : ℕ, i < 262144 → i ≠ 0 ∧ Numerics.slot i = 0 ∨ Numerics.slot i < Numerics.nreserve ∧ Numerics.canon (adjMul (Numerics.proj i) (Numerics.proj i)) = Numerics.canon (adjMul (Numerics.reserve (Numerics.slot i)) (Numerics.reserve (Numerics.slot i)))) ∧ (∀ k : ℕ, k < Numerics.nreserve → (0 : ℝ) < Numerics.sos 2 k ∧ (∑ q ∈ Finset.range (Numerics.twoN * 2), (if Numerics.payer q = k then Numerics.owed (q / 2) (q % 2) else (0 : ℝ))) ≤ Numerics.sos 1 k)
theorem ck_sos [h : Fact Facts] : c_sos := by
  replace h := h.out
  --> h : Facts
  refine Eq.mp ?_ h.2.2.2.2.2.2.2.2.2.2.2.2.2.2.2.2.2.2.2.2.2.2.2.2.2.2.2.2.2.2.2.2.2.2.1
  unfolding [c_sos, adjMul, Numerics.k8, Numerics.k8192, Numerics.oa, Numerics.om, Numerics.k2, Numerics.k9, Numerics.k262144, Numerics.od, Numerics.oo]
theorem muldiv_eq (x : ℕ) (a : ℕ) (b : ℕ) : Numerics.muldiv x a b = (
  x / b * a + x % b * a / b) := by
  refine (Numerics.muldiv.eq_def ..).trans ?_
  unfolding []
theorem emit_eq (t : ℕ) (a : ℕ) (b : ℕ) (o : ℕ) : Numerics.emit t a b o = (
  if t = 441 then
    (if a = 0 then 48 else 1) * Numerics.ketNorm b else
  if min a 1 = min (t / 21) 1 then AB (a - o + t % 21) (b + (t / 21 - o)) * 16 / max a 1 + 1 else 0) := by
  refine (Numerics.emit.eq_def ..).trans ?_
  --> ⊢ (if t = Numerics.k441 then Numerics.om (if a = 0 then Numerics.k48 else 1) (Numerics.ketNorm b) else if min a 1 = min (Numerics.od t Numerics.k21) 1 then Numerics.oa (Numerics.od (Numerics.om (Numerics.apriori (Numerics.oa (Numerics.om (Numerics.oa (a - o) (Numerics.oo t Numerics.k21)) Numerics.k128) (Numerics.oa b (Numerics.od t Numerics.k21 - o)))) Numerics.k16) (max a 1)) 1 else 0) = …
  unfolding [AB, Numerics.om, Numerics.k48, Numerics.k441, Numerics.oa, Numerics.od, Numerics.apriori, Numerics.k2097152, Numerics.oo, Numerics.k21, Numerics.k128, Numerics.k16]
noncomputable def most (n : ℕ) (f : ℕ → ℕ) : ℕ :=
  unroll (fun i z nx => if n ≤ i then 0 else max (f i) (nx 0)) (fun z => 0) 20 0 0
noncomputable def reach (n : ℕ) (hop : ℕ) (con : ℕ) : ℕ :=
  n * (3152 * hop) + Numerics.ttop n * (con - hop)
noncomputable def relm (g : ℕ) (w : ℕ) : ℕ :=
  w % 4294967296 * (g % 4294967296) / 134217728 % 512
theorem rel_eq (g : ℕ) (x : ℕ) (y : ℕ) : Numerics.rel g x y = (
  relm (Numerics.spinMul (g % 8)) (Numerics.spinWord x y)) := by
  refine (Numerics.rel.eq_def ..).trans ?_
  --> ⊢ Numerics.spinWord x y % Numerics.k4294967296 * (Numerics.spinMul (g % Numerics.k8) % Numerics.k4294967296) / Numerics.k134217728 % Numerics.k512 = …
  unfolding [relm, Numerics.k4294967296, Numerics.k8, Numerics.k134217728, Numerics.k512]
noncomputable def rim (l : ℕ) (r : ℕ) (c : ℕ) : ℕ :=
  if l = 1033 ∨ l = 1289 then r else if l = 1160 ∨ l = 1162 then c else 0
noncomputable def potOk (t : ℕ) (a : ℕ) (b : ℕ) (o : ℕ) : Prop :=
  Numerics.pot t a b (o - 1) ≤ Numerics.pot t a b o ∧ (if o = 0 ∧ 21 ≤ t % 441 then Numerics.pot t a b o = 0 else 0 < Numerics.pot t a b o ∧ (min a (t % 441 / 21) < o ∨ Numerics.emit t a b o * (max a 1 * 32768) + reach (a - o) (4 * Numerics.pot t (a - 1) (b + 1) o) (7 * Numerics.pot t (a - 2) b o) ≤ Numerics.pot t a b o * (max a 1 * 32768)))
noncomputable def c_pot : Prop :=
  ∀ b : ℕ, b < 21 → AB b b * 1048576 ≤ Numerics.ketNorm b * Numerics.ketNorm b ∧ (∀ t : ℕ, t < 442 → ∀ a : ℕ, a < 21 - b → ∀ o : ℕ, o < 21 → potOk t a b o)
theorem ck_pot [h : Fact Facts] : c_pot := by
  replace h := h.out
  --> h : Facts
  refine Eq.mp ?_ h.2.2.2.2.2.2.2.2.2.2.2.2.2.2.2.2.2.2.2.2.2.2.2.2.2.2.2.2.2.2.2.2.2.2.2.1
  unfolding [c_pot, AB, potOk, reach, Numerics.om, Numerics.apriori, Numerics.k2097152, Numerics.oa, Numerics.k128, Numerics.k1048576, Numerics.k21, Numerics.oo, Numerics.k441, Numerics.od, Numerics.k32768, Numerics.k3152, Numerics.k4, Numerics.k7, Numerics.k2, Numerics.k442]
noncomputable def c_small : Prop :=
  Numerics.SIDE = 20 ∧ Numerics.modulus = 20 ∧ (∀ q : ℕ, q < 32768 → Numerics.tpair q = tprime (Numerics.diff q) ∧ (Numerics.tpair q = 0 ∨ Numerics.pairMass q ≠ 0 ∧ Numerics.diff q < 2432)) ∧ (∀ u : ℕ, u < 3152 → Numerics.tlet u < 2432) ∧ (∀ l : ℕ, l < 2432 → (∑ u ∈ Finset.range 3152, (if Numerics.tlet u = l then 1 else 0)) = tprime l) ∧ (∀ a : ℕ, a < 21 → ∀ r : ℕ, r < a + 1 → ∀ c : ℕ, c < a + 1 → r * c < a ∨ a * ((a - 1) * Numerics.tcut a) + (∑ l ∈ Finset.range 2432, (a - (if a < 20 then rim l r c else 0)) * (tprime l - Numerics.tcut a)) ≤ Numerics.ttop a)
theorem ck_small [h : Fact Facts] : c_small := by
  replace h := h.out
  --> h : Facts
  refine Eq.mp ?_ h.2.2.2.2.2.2.2.2.2.2.2.2.2.2.2.2.2.2.2.2.2.2.2.2.2.2.2.2.2.2.2.2.2.2.2.2.1
  unfolding [c_small, tprime, sqdist, rim, Numerics.k20, Numerics.tpair, Numerics.k1024, Numerics.k551, Numerics.oa, Numerics.om, Numerics.od, Numerics.diff, Numerics.k4096, Numerics.k128, Numerics.k9, Numerics.oo, Numerics.k118, Numerics.k2, Numerics.k65, Numerics.k4, Numerics.k27, Numerics.k5, Numerics.pairMass, Numerics.k2199023255552, Numerics.k2432, Numerics.k32768, Numerics.k3152, Numerics.k1033, Numerics.k1289, Numerics.k1160, Numerics.k1162, Numerics.k21]
noncomputable def relOk (g : ℕ) (p : ℕ) (q : ℕ) (j : ℕ) : Prop :=
  j < 400 ∧ (j / 20 + rotx 200 g p) % 20 = rotx 200 g q % 20 ∧ (j + roty 200 g p) % 20 = roty 200 g q % 20
noncomputable def c_rel : Prop :=
  ∀ p : ℕ, p < 16384 → ¬isSite p ∨ Numerics.safe p = 1 ∧ (∀ g : ℕ, g < 8 → Numerics.rel g p 0 = 420 ∧ (∀ q : ℕ, q < 16384 → ¬isSite q ∨ relOk g p q (Numerics.rel g p q))) ∧ (∀ j : ℕ, j < 400 → isSite (Numerics.shift p j) ∧ relOk 0 p (Numerics.shift p j) j)
theorem ck_rel [h : Fact Facts] : c_rel := by
  replace h := h.out
  --> h : Facts
  refine Eq.mp ?_ h.2.2.2.2.2.2.2.2.2.2.2.2.2.2.2.2.2.2.2.2.2.2.2.2.2.2.2.2.2.2.2.2.2.2.2.2.2.1
  unfolding [c_rel, isSite, relOk, rotx, roty, Numerics.k24, Numerics.od, Numerics.k128, Numerics.oa, Numerics.oo, Numerics.k420, Numerics.k400, Numerics.k20, Numerics.op_rotx, Numerics.k4, Numerics.k2, Numerics.k200, Numerics.op_roty, Numerics.k16384, Numerics.k8]
structure Ket where
  g : ℕ
  x : ℕ
  p : ℕ
  W : ℕ → ℕ
noncomputable def loose' (W : Ket) (y : ℕ) : ℕ := Numerics.loose W.g W.x W.p (W.W 0) (W.W 1) (W.W 2) (W.W 3) (W.W 4) (W.W 5) (W.W 6) (W.W 7) (W.W 8) (W.W 9) (W.W 10) (W.W 11) (W.W 12) (W.W 13) y
theorem loose_eq (W : Ket) (y : ℕ) : loose' W y = (
  let v : ℕ := Numerics.shift W.p (Numerics.rel W.g W.x y)
  unroll (fun t z nx => if W.W t = 0 then 1 else if usum 3 (fun i => field i (W.W t) / 1048576 * (if fieldSite i (W.W t) = v then 1 else 0)) ≠ 0 then 0 else nx 0) (fun z => 1) 14 0 0) := by
  refine (Numerics.loose.eq_def ..).trans ?_
  unfolding [usum, field, fieldSite, Numerics.k2097152, Numerics.k4398046511104, Numerics.k1048576, Numerics.k16384]
noncomputable def partner (W : Ket) (x : ℕ) (y : ℕ) : ℕ :=
  if Numerics.tpair (delta (x % 16384) y) = 0 then 0 else Numerics.tpair (delta (x % 16384) y) * loose' W y
noncomputable def loosePick' (W : Ket) (A : ℕ → ℕ) (u : ℕ) : ℕ := Numerics.loosePick W.g W.x W.p (W.W 0) (W.W 1) (W.W 2) (W.W 3) (W.W 4) (W.W 5) (W.W 6) (W.W 7) (W.W 8) (W.W 9) (W.W 10) (W.W 11) (W.W 12) (W.W 13) (A 0) (A 1) (A 2) (A 3) (A 4) (A 5) (A 6) u
theorem loosePick_eq (W : Ket) (A : ℕ → ℕ) (u : ℕ) : loosePick' W A u = (
  let f (y : ℕ) : ℕ :=
    loose' W y
  weightPick 7 A f u) := by
  refine (Numerics.loosePick.eq_def ..).trans ?_
  unfolding [weightPick, pick, siteAt, fieldSite, field, loose', Numerics.oa, Numerics.op_fieldSite_0, Numerics.k2097152, Numerics.k16384, Numerics.op_fieldSite_1, Numerics.op_fieldSite_2, Numerics.k4398046511104, Numerics.k19, Numerics.k20, Numerics.k21, Numerics.k18, Numerics.k17, Numerics.k16, Numerics.k15, Numerics.k14, Numerics.k13, Numerics.k12, Numerics.k11, Numerics.k10, Numerics.k9, Numerics.k8, Numerics.k7, Numerics.k6, Numerics.k5, Numerics.k4, Numerics.k3, Numerics.k2]
noncomputable def partnerPick' (W : Ket) (A : ℕ → ℕ) (x : ℕ) (u : ℕ) : ℕ := Numerics.partnerPick W.g W.x W.p (W.W 0) (W.W 1) (W.W 2) (W.W 3) (W.W 4) (W.W 5) (W.W 6) (W.W 7) (W.W 8) (W.W 9) (W.W 10) (W.W 11) (W.W 12) (W.W 13) (A 0) (A 1) (A 2) (A 3) (A 4) (A 5) (A 6) x u
theorem partnerPick_eq (W : Ket) (A : ℕ → ℕ) (x : ℕ) (u : ℕ) : partnerPick' W A x u = (
  let f (y : ℕ) : ℕ :=
    partner W x y
  weightPick 7 A f u) := by
  refine (Numerics.partnerPick.eq_def ..).trans ?_
  unfolding [weightPick, pick, siteAt, fieldSite, field, partner, loose', delta, Numerics.tpair, Numerics.k1024, Numerics.oa, Numerics.k16384, Numerics.oo, Numerics.om, Numerics.op_fieldSite_0, Numerics.k2097152, Numerics.op_fieldSite_1, Numerics.op_fieldSite_2, Numerics.k4398046511104, Numerics.k19, Numerics.k20, Numerics.k21, Numerics.k18, Numerics.k17, Numerics.k16, Numerics.k15, Numerics.k14, Numerics.k13, Numerics.k12, Numerics.k11, Numerics.k10, Numerics.k9, Numerics.k8, Numerics.k7, Numerics.k6, Numerics.k5, Numerics.k4, Numerics.k3, Numerics.k2]
noncomputable def partnerSum' (W : Ket) (A : ℕ → ℕ) (x : ℕ) : ℕ := Numerics.partnerSum W.g W.x W.p (W.W 0) (W.W 1) (W.W 2) (W.W 3) (W.W 4) (W.W 5) (W.W 6) (W.W 7) (W.W 8) (W.W 9) (W.W 10) (W.W 11) (W.W 12) (W.W 13) (A 0) (A 1) (A 2) (A 3) (A 4) (A 5) (A 6) x
theorem partnerSum_eq (W : Ket) (A : ℕ → ℕ) (x : ℕ) : partnerSum' W A x = (
  let f (y : ℕ) : ℕ :=
    partner W x y
  weightSum 7 A f) := by
  refine (Numerics.partnerSum.eq_def ..).trans ?_
  unfolding [weightSum, scan, siteAt, fieldSite, field, partner, loose', delta, Numerics.tpair, Numerics.k1024, Numerics.pad, Numerics.k16384, Numerics.op_fieldSite_0, Numerics.k2097152, Numerics.op_fieldSite_1, Numerics.op_fieldSite_2, Numerics.k4398046511104]
noncomputable def seat (n : ℕ) (f : ℕ → ℕ) (u : ℕ) : ℕ :=
  if (∑ t ∈ Finset.range n, f t) ≤ u then
    31 else
  let i : ℕ := pick 20 f u
  (u - (∑ t ∈ Finset.range i, f t)) * 32 + i
noncomputable def bondPick' (W : Ket) (A : ℕ → ℕ) (a : ℕ) (c : ℕ) (u : ℕ) : ℕ := Numerics.bondPick W.g W.x W.p (W.W 0) (W.W 1) (W.W 2) (W.W 3) (W.W 4) (W.W 5) (W.W 6) (W.W 7) (W.W 8) (W.W 9) (W.W 10) (W.W 11) (W.W 12) (W.W 13) (A 0) (A 1) (A 2) (A 3) (A 4) (A 5) (A 6) a c u
theorem bondPick_eq (W : Ket) (A : ℕ → ℕ) (a : ℕ) (c : ℕ) (u : ℕ) : bondPick' W A a c u = (
  let own (i : ℕ) : ℕ :=
    let x : ℕ := nth 7 A i
    if loose' W (x % 16384) = 0 then 0 else partnerSum' W (erase 7 A i) x * c
  seat a own u) := by
  refine (Numerics.bondPick.eq_def ..).trans ?_
  unfolding [seat, pick, nth, part3, field, word, loose', partnerSum', erase, splice, low3, shr, cut, Numerics.op_nth_7, Numerics.k3, Numerics.k2, Numerics.k4, Numerics.k5, Numerics.k6, Numerics.k2097152, Numerics.k4398046511104, Numerics.k16384, Numerics.op_splice, Numerics.k9, Numerics.k12, Numerics.k15, Numerics.k18, Numerics.k7, Numerics.k8, Numerics.k10, Numerics.k11, Numerics.k13, Numerics.k14, Numerics.k16, Numerics.k17, Numerics.k19, Numerics.k20, Numerics.k32, Numerics.k31]
noncomputable def seated (m : ℕ) (n : ℕ) (first : ℕ → ℕ) (second : ℕ → ℕ) (dead : ℕ) (go : ℕ → ℕ → ℕ) (u : ℕ) : ℕ :=
  let v : ℕ := if u < m * n then 0 else second (u - m * n)
  if v = 31 then dead else go (if u < m * n then first (u / n) else v % 32) (if u < m * n then u % n else n + v / 32)
noncomputable def convJoin (go : St → ℕ) (s : St) (i : ℕ) : ℕ :=
  let y : ℕ := nth 7 s.A i
  go (joined (Cap.mk 4 7 7 8 4) {s with sg := s.sg + parity (Numerics.diff (delta (s.x % 16384) (y % 16384))), c := Numerics.muldiv s.c 4 7, cc := Numerics.muldiv s.cc 4 7 + 1, nb := mulup s.nb 1816187} i y)
noncomputable def convHop (go : St → ℕ) (join : ℕ → ℕ) (s : St) (W : Ket) (con : ℕ) (l : ℕ) (u : ℕ) : ℕ :=
  let y : ℕ := nb (s.x % 16384) l
  if ¬taken (Cap.mk 4 7 7 8 4) s y then
    go (hopped {s with sg := s.sg + parity l} y) else
  if find 7 s.A y = 0 ∨ loose' W y = 0 then s.bud else if con ≤ u then s.bud else join (find 7 s.A y - 1)
noncomputable def convMove (go : St → ℕ) (s : St) (W : Ket) (hop : ℕ) (con : ℕ) (u : ℕ) : ℕ :=
  let join (i : ℕ) : ℕ :=
    convJoin go s i
  if u < 3152 * hop then
    convHop go join s W con (Numerics.tlet (u / hop)) (u % hop) else
  join (partnerPick' W s.A s.x ((u - 3152 * hop) / (con - hop)))
noncomputable def convBody (go : St → ℕ) (done : St → ℕ) (s : St) (W : Ket) : ℕ :=
  let hop : ℕ := 4 * Numerics.pot s.p (s.a - 1) (s.b + 1) s.mode
  let con : ℕ := 7 * Numerics.pot s.p (s.a - 2) s.b s.mode
  let e : ℕ := Numerics.emit s.p s.a s.b s.mode * (max s.a 1 * 32768)
  let u : ℕ := Chance.randint s.d s.j (Numerics.pot s.p s.a s.b s.mode * (max s.a 1 * 32768))
  if u < e then
    done {s with j := s.j + 1} else
  seated (s.a - s.mode) (3152 * hop) (fun v => loosePick' W s.A v) (fun v => bondPick' W s.A s.a (con - hop) v) s.bud (fun i r => convMove go {s with j := s.j + 1, x := nth 7 s.A i, A := erase 7 s.A i} W hop con r) (u - e)
noncomputable def convNext (s : St) (u : St) : St :=
  {u with f := s.f - 1, d := s.d, bud := s.bud, mode := s.mode, x := s.x, p := s.p, q := s.q, ns := s.ns, D := s.D}
noncomputable def mergeBody (go : St → ℕ) (s : St) (v : ℕ) (y : ℕ) : ℕ :=
  let u : ℕ := v / 16384
  if 64 ≤ u then
    annihilate (Cap.mk 4 11 11 11 7) s (u - 24) y go else
  if u = 1 then
    go {s with ni := s.ni + 1, I := push v s.I} else
  if find 11 s.A y ≠ 0 then s.bud else if u = 0 then go {s with h := s.h + 1, H := push y s.H} else go {s with a := s.a + 1, A := push ((u + 38) * 16384 + y) s.A}
noncomputable def inverse (g : ℕ) : ℕ :=
  if g = 5 then 6 else if g = 6 then 5 else g
noncomputable def walkWide' (s : St) : ℕ := Numerics.walkWide s.f s.d s.j s.bud s.mode s.x s.p s.q s.c s.cc s.sg s.nb s.a s.b s.h s.ni s.ns (s.D 0) (s.D 1) (s.D 2) (s.D 3) (s.A 0) (s.A 1) (s.A 2) (s.A 3) (s.A 4) (s.A 5) (s.A 6) (s.A 7) (s.A 8) (s.A 9) (s.A 10) (s.B 0) (s.B 1) (s.B 2) (s.B 3) (s.B 4) (s.B 5) (s.B 6) (s.B 7) (s.B 8) (s.B 9) (s.B 10) (s.H 0) (s.H 1) (s.H 2) (s.H 3) (s.H 4) (s.H 5) (s.H 6) (s.H 7) (s.H 8) (s.H 9) (s.H 10) (s.I 0) (s.I 1) (s.I 2) (s.I 3) (s.I 4) (s.I 5) (s.I 6)
theorem walkWide_eq (s : St) : walkWide' s = (
  if fits (Cap.mk 4 5 5 6 5) s then walk' s else walkBig' {s with A := cut 11 s.A, B := cut 11 s.B, H := cut 11 s.H, I := cut 7 s.I}) := by
  refine (Numerics.walkWide.eq_def ..).trans ?_
  unfolding [fits, walk', walkBig', cut, Numerics.k15, Numerics.oa, Numerics.k2, Numerics.k18]
noncomputable def merge' (s : St) (W : Ket) : ℕ := Numerics.merge s.f s.d s.j s.bud s.mode s.x s.p s.q s.c s.cc s.sg s.nb s.a s.b s.h s.ni s.ns (s.D 0) (s.D 1) (s.D 2) (s.D 3) (s.A 0) (s.A 1) (s.A 2) (s.A 3) (s.A 4) (s.A 5) (s.A 6) (s.A 7) (s.A 8) (s.A 9) (s.A 10) (s.B 0) (s.B 1) (s.B 2) (s.B 3) (s.B 4) (s.B 5) (s.B 6) (s.B 7) (s.B 8) (s.B 9) (s.B 10) (s.H 0) (s.H 1) (s.H 2) (s.H 3) (s.H 4) (s.H 5) (s.H 6) (s.H 7) (s.H 8) (s.H 9) (s.H 10) (s.I 0) (s.I 1) (s.I 2) (s.I 3) (s.I 4) (s.I 5) (s.I 6) W.g W.x W.p (W.W 0) (W.W 1) (W.W 2) (W.W 3) (W.W 4) (W.W 5) (W.W 6) (W.W 7) (W.W 8) (W.W 9) (W.W 10) (W.W 11) (W.W 12) (W.W 13)
theorem merge_eq (s : St) (W : Ket) : merge' s W = (
  let recur (u : St) : ℕ :=
    if s.q = 0 then 0 else merge' {s with q := s.q - 1, a := u.a, b := u.b, h := u.h, ni := u.ni, A := u.A, B := u.B, H := u.H, I := u.I} W
  if ¬fits (Cap.mk 4 11 11 11 7) s then
    0 else
  if s.q = 0 then
    walkWide' s else
  let v : ℕ := nth 14 W.W (s.q - 1)
  mergeBody recur s v (Numerics.shift W.x (Numerics.rel (inverse W.g) W.p (v % 16384)))) := by
  refine (Numerics.merge.eq_def ..).trans ?_
  unfolding [nth, part3, field, word, mergeBody, annihilate, find, scan, siteAt, fieldSite, erase, splice, low3, shr, cut, push, shl, shl2, edge, fits, walkWide', merge', inverse, Numerics.op_nth_14, Numerics.k3, Numerics.k2, Numerics.k4, Numerics.k5, Numerics.k6, Numerics.k7, Numerics.k8, Numerics.k9, Numerics.k10, Numerics.k11, Numerics.k12, Numerics.k13, Numerics.k2097152, Numerics.k4398046511104, Numerics.k16384, Numerics.k24, Numerics.op_find_11, Numerics.k14, Numerics.k15, Numerics.k16, Numerics.k17, Numerics.k18, Numerics.k19, Numerics.k20, Numerics.k21, Numerics.k22, Numerics.k23, Numerics.k25, Numerics.k26, Numerics.k27, Numerics.k28, Numerics.k29, Numerics.k30, Numerics.k31, Numerics.k32, Numerics.k33, Numerics.op_splice, Numerics.op_shl, Numerics.op_shl2, Numerics.op_edge, Numerics.k128, Numerics.op_nth_11, Numerics.k64, Numerics.k38]
noncomputable def pairUp' (s : St) (W : Ket) : ℕ := Numerics.pairUp s.f s.d s.j s.bud s.mode s.x s.p s.q s.c s.cc s.sg s.nb s.a s.b s.h s.ni s.ns (s.D 0) (s.D 1) (s.D 2) (s.D 3) (s.A 0) (s.A 1) (s.A 2) (s.A 3) (s.A 4) (s.A 5) (s.A 6) (s.B 0) (s.B 1) (s.B 2) (s.B 3) (s.B 4) (s.B 5) (s.B 6) (s.H 0) (s.H 1) (s.H 2) (s.H 3) (s.H 4) (s.H 5) (s.H 6) (s.H 7) (s.I 0) (s.I 1) (s.I 2) (s.I 3) W.g W.x W.p (W.W 0) (W.W 1) (W.W 2) (W.W 3) (W.W 4) (W.W 5) (W.W 6) (W.W 7) (W.W 8) (W.W 9) (W.W 10) (W.W 11) (W.W 12) (W.W 13)
theorem pairUp_eq (s : St) (W : Ket) : pairUp' s W = (
  let e : ℕ := Numerics.emit s.p s.a s.b s.mode * max s.a 1
  let c : ℕ := Numerics.muldiv s.c 16777216 e
  let f : ℕ := mulbig (s.cc - s.c + e / 16777216 + 1) s.nb
  if s.bud < f then
    0 else
  merge' {s with f := 1000000, bud := s.bud - f, mode := 0, c := c, sg := s.sg % 2, A := cut 7 s.A, B := cut 7 s.B, H := cut 8 s.H, I := cut 4 s.I} W) := by
  refine (Numerics.pairUp.eq_def ..).trans ?_
  unfolding [mulbig, merge', cut, Numerics.om, Numerics.op_mulbig, Numerics.k1048576, Numerics.oa, Numerics.od, Numerics.k16777216, Numerics.k1000000, Numerics.oo, Numerics.k2]
noncomputable def convBra' (s : St) (W : Ket) : ℕ := Numerics.convBra s.f s.d s.j s.bud s.mode s.x s.p s.q s.c s.cc s.sg s.nb s.a s.b s.h s.ni s.ns (s.D 0) (s.D 1) (s.D 2) (s.D 3) (s.A 0) (s.A 1) (s.A 2) (s.A 3) (s.A 4) (s.A 5) (s.A 6) (s.B 0) (s.B 1) (s.B 2) (s.B 3) (s.B 4) (s.B 5) (s.B 6) (s.H 0) (s.H 1) (s.H 2) (s.H 3) (s.H 4) (s.H 5) (s.H 6) (s.H 7) (s.I 0) (s.I 1) (s.I 2) (s.I 3) W.g W.x W.p (W.W 0) (W.W 1) (W.W 2) (W.W 3) (W.W 4) (W.W 5) (W.W 6) (W.W 7) (W.W 8) (W.W 9) (W.W 10) (W.W 11) (W.W 12) (W.W 13)
theorem convBra_eq (s : St) (W : Ket) : convBra' s W = (
  let recur (u : St) : ℕ :=
    if s.f = 0 then 0 else convBra' (convNext s u) W
  convBody recur (fun u => pairUp' u W) s W) := by
  refine (Numerics.convBra.eq_def ..).trans ?_
  unfolding [convBody, seated, first, em, loosePick', bondPick', convMove, convJoin, nth, part3, field, word, joined, erase, splice, low3, shr, cut, push, shl, shl2, edge, mulup, parity, delta, convHop, nb, taken, find, scan, siteAt, fieldSite, hopped, loose', partnerPick', convBra', pairUp', convNext, Numerics.k4, Numerics.k2, Numerics.k7, Numerics.k32768, Numerics.k3152, Numerics.k32, Numerics.op_nth_7, Numerics.k3, Numerics.k5, Numerics.k6, Numerics.k2097152, Numerics.k4398046511104, Numerics.op_splice, Numerics.k9, Numerics.k12, Numerics.k15, Numerics.k18, Numerics.k16384, Numerics.diff, Numerics.k4096, Numerics.op_shl, Numerics.op_shl2, Numerics.k128, Numerics.k1816187, Numerics.k1048576, Numerics.op_edge, Numerics.wrap, Numerics.op_find_7, Numerics.k8, Numerics.k10, Numerics.k11, Numerics.k13, Numerics.k14, Numerics.k16, Numerics.k17, Numerics.k19, Numerics.k20, Numerics.k21, Numerics.op_find_8, Numerics.k22, Numerics.k23, Numerics.k24, Numerics.k31]
noncomputable def workItem' (k : St) (i : ℕ) : ℕ := Numerics.workItem k.f k.d k.j k.bud k.mode k.x k.p k.q k.c k.cc k.sg k.nb k.a k.b k.h k.ni k.ns (k.D 0) (k.D 1) (k.D 2) (k.D 3) (k.A 0) (k.A 1) (k.A 2) (k.A 3) (k.A 4) (k.A 5) (k.A 6) (k.B 0) (k.B 1) (k.B 2) (k.B 3) (k.B 4) (k.B 5) (k.B 6) (k.H 0) (k.H 1) (k.H 2) (k.H 3) (k.H 4) (k.H 5) (k.H 6) (k.H 7) (k.I 0) (k.I 1) (k.I 2) (k.I 3) i
theorem workItem_eq (k : St) (i : ℕ) : workItem' k i = (
  let j : ℕ := i - k.b - k.h
  if i < k.b then
    nth 7 k.B i + 32768 else
  if i - k.b < k.h then
    nth 8 k.H (i - k.b) else
  if j < k.a then nth 7 k.A j + 1048576 else if j - k.a < k.ni then nth 4 k.I (j - k.a) + 5160 else 0) := by
  refine (Numerics.workItem.eq_def ..).trans ?_
  unfolding [nth, part3, field, word, Numerics.oa, Numerics.op_nth_7, Numerics.k3, Numerics.k2, Numerics.k4, Numerics.k5, Numerics.k6, Numerics.k2097152, Numerics.k4398046511104, Numerics.k32768, Numerics.op_nth_8, Numerics.k7, Numerics.k1048576, Numerics.op_nth_4, Numerics.k5160]
noncomputable def workLen (k : St) : ℕ :=
  k.b + (k.h + (k.a + k.ni))
noncomputable def work (k : St) : ℕ → ℕ :=
  let f (i : ℕ) : ℕ :=
    workItem' k i
  fun t => if 3 * t < workLen k then pack f t else 0
noncomputable def launch (s : St) (k : St) (W : Ket) (o : ℕ) (R : ℕ) (e : ℕ) : ℕ :=
  convBra' {s with j := 10, mode := o, p := k.a * 21 + k.b, q := workLen k, c := mulhi 67108864 (Numerics.muldiv k.c R e) s.c, cc := mulhi 67108864 (Numerics.muldiv k.cc R e + 1) s.cc + 2, sg := s.sg + k.sg, nb := mulup s.nb k.nb, ns := s.ns + k.ns, D := fun t => if t < 2 then s.D t else k.D (t - 2)} W
noncomputable def groups (n : ℕ) : ℕ :=
  if n ≤ 12 then 8 else 16
noncomputable def lane (b : ℕ) (o : ℕ) : ℕ :=
  if 210 ≤ b then Numerics.pot (b / 10) (2 * (b % 10 + 1)) 0 o else usum 8 (fun i => 256 ^ i * (if 8 * b + i < o then 1 else 0))
theorem lanePair_eq (q : ℕ) : Numerics.lanePair q = (
  lane (q / 1024) (q % 32) + lane (q / 1024) (q / 32 % 32)) := by
  refine (Numerics.lanePair.eq_def ..).trans ?_
  unfolding [lane, usum, Numerics.k4515840, Numerics.od, Numerics.k1024, Numerics.oo, Numerics.k32, Numerics.oa, Numerics.k10, Numerics.om, Numerics.k2, Numerics.k210, Numerics.k8, Numerics.k256, Numerics.k65536, Numerics.k16777216, Numerics.k3, Numerics.k4294967296, Numerics.k4, Numerics.k1099511627776, Numerics.k5, Numerics.k281474976710656, Numerics.k6, Numerics.k72057594037927936, Numerics.k7]
theorem lanes_eq (b : ℕ) (w : ℕ) : Numerics.lanes b w = (
  unroll (fun i z nx => if w < 1024 ^ i then 0 else Numerics.lanePair (b * 1024 + w / 1024 ^ i % 1024) + nx 0) (fun z => 0) 6 0 0) := by
  refine (Numerics.lanes.eq_def ..).trans ?_
  unfolding [Numerics.k1024, Numerics.pad, Numerics.k1048576, Numerics.k1073741824, Numerics.k1099511627776, Numerics.k1125899906842624]
theorem anchorPick_eq (t : ℕ) (m : ℕ) (w : ℕ) (u : ℕ) : Numerics.anchorPick t m w u = (
  pick 12 (fun a => Numerics.pot t m 0 (nibble w a)) u) := by
  refine (Numerics.anchorPick.eq_def ..).trans ?_
  unfolding [pick, nibble, Numerics.oa, Numerics.oo, Numerics.od, Numerics.k32, Numerics.k1024, Numerics.k32768, Numerics.k1048576, Numerics.k33554432, Numerics.k1073741824, Numerics.k34359738368, Numerics.k1099511627776, Numerics.k35184372088832, Numerics.k1125899906842624, Numerics.k10, Numerics.k11, Numerics.k36028797018963968, Numerics.k12, Numerics.k9, Numerics.k8, Numerics.k7, Numerics.k6, Numerics.k5, Numerics.k4, Numerics.k3, Numerics.k2]
noncomputable def compare (pooled : ℕ → ℕ) (go : ℕ → ℕ → ℕ → ℕ → ℕ) (s : St) (k : St) (h : ℕ) (e : ℕ) : ℕ :=
  let t : ℕ := k.a * 21 + k.b
  let T (q : ℕ) : ℕ :=
    Numerics.lanes (t * 10 + h) (pooled q)
  let N : ℕ := ∑ q ∈ Finset.range (groups k.a), T q
  let R : ℕ := max N (min (Numerics.oddsM N e + 1) e)
  let u : ℕ := Chance.randint s.d 8 R
  if N ≤ u then
    s.bud else
  let q : ℕ := pick 16 T u
  let w : ℕ := pooled q
  let a : ℕ := Numerics.anchorPick t s.a w (Chance.randint s.d 9 (T q))
  go (q % 8) (nth 7 k.A (q / 8 * 12 + a) % 16384) (nibble w a) R
noncomputable def whole (E : ℕ → ℕ) : ℕ :=
  (∑ h ∈ Finset.range 10, E h) / 1048576 + 1
noncomputable def sourced (d : Chance.Draw) (bud : ℕ) (h : ℕ) (S : Src) (G : ℕ) (A : ℕ → ℕ) : St :=
  let x : ℕ := sigma S.x S.F
  {start d S A with bud := bud, p := 441, c := Numerics.muldiv (x * G) 1 (Numerics.mass (h + 1)), cc := Numerics.muldiv ((x + 3) * G) 1 (Numerics.mass (h + 1)) + 1}
noncomputable def emission (d : Chance.Draw) (bud : ℕ) (E : ℕ → ℕ) (z : ℕ) (go : ℕ → St → ℕ) : ℕ :=
  let h : ℕ := pick 10 E (Chance.randint d 6 (1048576 * z))
  if 10 ≤ h then bud else sample d (Chance.randint d 0 67108864) (h + 1) bud (fun S G A => go h (sourced d bud h S G A))
noncomputable def turnBody (go : ℕ → ℕ → ℕ) (f : ℕ) (each : ℕ) (rest : ℕ) (v : ℕ) : ℕ :=
  let rem : ℕ := v % 131072
  let p : ℕ := min rem (Numerics.portionM f (v / 131072) rem each rest)
  if p = 0 ∨ v / 131072 < (rem - p) * rest + p * each then
    (v / 131072 - rem * rest) * 131072 else
  (go p (v / 131072 - (rem - p) * rest) + (rem - p) * rest) * 131072 + (rem - p)
theorem rowBit_eq (x : ℕ) (y : ℕ) : Numerics.rowBit x y = (
  if y ≠ 0 ∧ y / 128 % 20 = x then Numerics.pow2 (y % 128) * 1048577 else 0) := by
  refine (Numerics.rowBit.eq_def ..).trans ?_
  --> ⊢ (if y ≠ 0 ∧ Numerics.oo (Numerics.od y Numerics.k128) Numerics.k20 = x then Numerics.om (Numerics.pow2 (Numerics.oo y Numerics.k128)) Numerics.k1048577 else 0) = …
  unfolding [Numerics.om, Numerics.oo, Numerics.k128, Numerics.k1048577, Numerics.od, Numerics.k20]
noncomputable def window (row : ℕ → ℕ) (y : ℕ) (j : ℕ) : ℕ :=
  if y = 0 then 0 else row ((y / 128 + j / 4) % 20) / Numerics.pow2 (y % 128) / (if j % 4 = 0 then 1 else if j % 4 = 1 then 32 else if j % 4 = 2 then 1024 else 32768) % 32
theorem lowBits_eq (w : ℕ) : Numerics.lowBits w = (
  usum 12 (fun a => 32 ^ a * (w / 32 ^ a % 2))) := by
  refine (Numerics.lowBits.eq_def ..).trans ?_
  unfolding [usum, Numerics.k2, Numerics.k32, Numerics.k1024, Numerics.k32768, Numerics.k1048576, Numerics.k33554432, Numerics.k1073741824, Numerics.k34359738368, Numerics.k1099511627776, Numerics.k35184372088832, Numerics.k1125899906842624, Numerics.k36028797018963968]
noncomputable def meets (V : ℕ → ℕ) (t : ℕ) (j : ℕ) : ℕ :=
  if 400 ≤ j then 0 else (fun w => if w = 0 then 0 else Numerics.lowBits (w / Numerics.pow2 (j % 5))) (V (t * 80 + j / 5))
noncomputable def atlas (k : St) : ℕ → ℕ :=
  let row (x : ℕ) : ℕ :=
    weightSum 7 k.A (fun y => Numerics.rowBit x y)
  let win (y : ℕ) (j : ℕ) : ℕ :=
    window row y j
  let P : ℕ → ℕ := fun i => siteAt (cut 7 k.A) i
  let V (q : ℕ) : ℕ :=
    usum 12 (fun a => 32 ^ a * win (if q < 80 then P a else P (12 + a)) (q % 80))
  let Z (q : ℕ) : ℕ :=
    meets V (q / 421) (q % 421)
  Z
noncomputable def laidAt (Z : ℕ → ℕ) (q : ℕ) (g : ℕ) (w : ℕ) : ℕ :=
  Z (q / 8 * 421 + relm g w)
noncomputable def pool (Z : ℕ → ℕ) (A : ℕ → ℕ) (x : ℕ) : ℕ → ℕ :=
  let w (i : ℕ) : ℕ :=
    Numerics.spinWord x (siteAt A i)
  let J : ℕ → ℕ := w
  let pooled (q : ℕ) : ℕ :=
    let g : ℕ := Numerics.spinMul (q % 8)
    scan 7 A (fun i y => laidAt Z q g (if i < 12 then J i else w i))
  pooled
noncomputable def profile (Z : ℕ → ℕ) (k : St) : ℕ → ℕ :=
  let G : ℕ := groups k.a
  let P (a : ℕ) : ℕ :=
    nth 7 k.A a % 16384
  let cover (a : ℕ) : ℕ :=
    let x : ℕ := P a
    let one (b : ℕ) : ℕ :=
      (fun w => ∑ q ∈ Finset.range G, laidAt Z q (Numerics.spinMul (q % 8)) w % 31) (Numerics.spinWord x (P b))
    most a one
  let own (a : ℕ) (q : ℕ) : ℕ :=
    pool Z k.A (P a) q
  let tails (a : ℕ) (b : ℕ) : ℕ :=
    ∑ q ∈ Finset.range G, Numerics.lanes b (own a q)
  let prof (i : ℕ) : ℕ :=
    let tail (a : ℕ) : ℕ :=
      tails a ((i - 1) / 8) / 256 ^ ((i - 1) % 8) % 256
    if i = 0 then most k.a cover else most k.a tail
  prof
noncomputable def priceOk (t : ℕ) (m : ℕ) (o : ℕ) (f : ℕ → ℕ) : Prop :=
  ∀ s : ℕ, s < t / 21 → ∀ e : ℕ, e < o + 1 → s + 1 + m < e + o ∨ Numerics.pot t m 0 e ≤ f 0 / (m - o) * (e - (s + 1)) + (∑ i ∈ Finset.range (s + 1), f (i + 1))
noncomputable def prices (b : ℕ) (c : ℕ) : ℕ → ℕ :=
  fun i => Numerics.price ((b * 2 + c) * 21 + i)
noncomputable def c_price : Prop :=
  (∀ i : ℕ, i < 20 → Numerics.pow2 i = 2 ^ i) ∧ (∀ t : ℕ, t < 441 → ∀ h : ℕ, h < 10 → ∀ o : ℕ, o < min (2 * (h + 1)) (t / 21) + 1 → priceOk t (2 * (h + 1)) o (prices (t * 10 + h) (min (min (2 * (h + 1)) (t / 21) - o) 1)))
theorem ck_price [h : Fact Facts] : c_price := by
  replace h := h.out
  --> h : Facts
  refine Eq.mp ?_ h.2.2.2.2.2.2.2.2.2.2.2.2.2.2.2.2.2.2.2.2.2.2.2.2.2.2.2.2.2.2.2.2.2.2.2.2.2.2.1
  unfolding [c_price, priceOk, prices, Numerics.ow, Numerics.k2, Numerics.k20, Numerics.oa, Numerics.om, Numerics.od, Numerics.k10, Numerics.k21, Numerics.k441]
noncomputable def needs (prof : ℕ → ℕ) (n : ℕ) (b : ℕ) : ℕ :=
  let need (c : ℕ) : ℕ :=
    ∑ i ∈ Finset.range (n + 1), prof i * prices b c i
  max (need 0) (need 1) + 1
theorem ketMass_eq (h : ℕ) : Numerics.ketMass h = (
  Numerics.mass (h + 1) * Numerics.pot 441 (2 * (h + 1)) 0 0) := by
  refine (Numerics.ketMass.eq_def ..).trans ?_
  --> ⊢ Numerics.om (Numerics.mass (Numerics.oa h 1)) (Numerics.pot Numerics.k441 (Numerics.om Numerics.k2 (Numerics.oa h 1)) 0 0) = …
  unfolding [Numerics.k10, Numerics.om, Numerics.oa, Numerics.k441, Numerics.k2]
noncomputable def c_rest : Prop :=
  65536 * (Numerics.muldiv (whole (fun h => Numerics.ketMass h)) (Numerics.setting 4) (16 * Numerics.setting 3) + 1) ≤ Numerics.BUD
theorem ck_rest [h : Fact Facts] : c_rest := by
  replace h := h.out
  --> h : Facts
  refine Eq.mp ?_ h.2.2.2.2.2.2.2.2.2.2.2.2.2.2.2.2.2.2.2.2.2.2.2.2.2.2.2.2.2.2.2.2.2.2.2.2.2.2.2.1
  --> ⊢ (Numerics.om Numerics.k65536 (Numerics.oa (Numerics.muldiv (Numerics.oa (Numerics.od (∑ h_1 ∈ Finset.range Numerics.k10, Numerics.ketMass h_1) Numerics.k1048576) 1) (Numerics.setting Numerics.k4) (Numerics.om Numerics.k16 (Numerics.setting Numerics.k3))) 1) ≤ Numerics.BUD) = c_rest
  unfolding [c_rest, whole, Numerics.om, Numerics.k65536, Numerics.oa, Numerics.od, Numerics.k10, Numerics.k1048576, Numerics.k4, Numerics.k16, Numerics.k3]
noncomputable def turns (go : Chance.Draw → ℕ → ℕ → ℕ → ℕ) (k : St) (z : ℕ) : ℕ :=
  let y : ℕ := whole (fun h => Numerics.ketMass h)
  let scaled (c : ℕ) (up : ℕ) : ℕ :=
    Numerics.muldiv (Numerics.muldiv c (y * (if k.a = 0 then 2304 else 1)) (Numerics.emit 441 k.a k.b 0) + up) z (max (8 * k.a) 1 * Numerics.setting 3) + up
  let lo : ℕ := scaled k.c 0
  let hi : ℕ := scaled k.cc 1
  let each : ℕ := scaled 1048576 1
  let rest : ℕ := Numerics.muldiv y (Numerics.setting 4) (16 * Numerics.setting 3) + 1
  let f : ℕ := Numerics.daring (k.D 0) (k.D 1) (k.b + k.ni + k.ns)
  let advance (t : ℕ) (v : ℕ) : ℕ :=
    if t = 1 then k.bud * 131072 + 65536 else if v % 131072 = 0 then v else turnBody (fun p bud => go (Chance.part k.d (k.j + t)) bud (p * lo) (p * hi)) f each rest v
  let N : ℕ := Numerics.rounds f k.bud each rest
  let run : ℕ → ℕ := scanl (0) fun t prev => advance t prev
  run (N + 1) / 131072 - run (N + 1) % 131072 * rest
noncomputable def meet (pooled : ℕ → (ℕ → ℕ)) (W : ℕ → ℕ) (s : St) (k : St) (h : ℕ) (e : ℕ) : ℕ :=
  let x : ℕ := nth 7 s.A (if k.a = 0 then 0 else Chance.randint s.d 7 s.a) % 16384
  let go (g : ℕ) (p : ℕ) (o : ℕ) (R : ℕ) : ℕ :=
    launch s k (Ket.mk g x p W) o R e
  if k.a = 0 then go 0 x 0 e else compare (pooled x) go s k h e
noncomputable def bras (Z : ℕ → ℕ) (prof : ℕ → ℕ) (k : St) : ℕ :=
  let top (h : ℕ) : ℕ :=
    if k.a = 0 then Numerics.pot k.b (2 * (h + 1)) 0 0 else needs prof k.a ((k.a * 21 + k.b) * 10 + h)
  let E (h : ℕ) : ℕ :=
    Numerics.mass (h + 1) * ((if k.a = 0 then 1 else 2 * (h + 1)) * top h)
  let z : ℕ := whole E
  let W : ℕ → ℕ := work k
  turns (fun d bud c cc => emission d bud E z (fun h s => meet (fun x => pool Z s.A x) W s {k with c := c, cc := cc} h (top h))) k z
noncomputable def block' (k : St) : ℕ := Numerics.block k.f k.d k.j k.bud k.mode k.x k.p k.q k.c k.cc k.sg k.nb k.a k.b k.h k.ni k.ns (k.D 0) (k.D 1) (k.D 2) (k.D 3) (k.A 0) (k.A 1) (k.A 2) (k.A 3) (k.A 4) (k.A 5) (k.A 6) (k.B 0) (k.B 1) (k.B 2) (k.B 3) (k.B 4) (k.B 5) (k.B 6) (k.H 0) (k.H 1) (k.H 2) (k.H 3) (k.H 4) (k.H 5) (k.H 6) (k.H 7) (k.I 0) (k.I 1) (k.I 2) (k.I 3)
theorem block_eq (k : St) : block' k = (
  let Z : ℕ → ℕ := atlas k
  bras Z (profile Z k) k) := by
  refine (Numerics.block.eq_def ..).trans ?_
  unfolding [atlas, weightSum, scan, siteAt, fieldSite, field, window, usum, meets, groups, cut, bras, whole, work, workItem', workLen, pack, turns, turnBody, needs, prices, emission, pick, sample, source, tnode, target, role, legs, nlegs, em, first, leg', clash, clash12', clash21', srcLegs, sourced, sigma, mulq, start, srcNorm, termNorm, mulup, cf, nheld, descr, held, top, meet, nth, part3, word, launch, convBra', mulhi, compare, nibble, pool, laidAt, relm, profile, most, Numerics.k20, Numerics.op_fieldSite_0, Numerics.k2097152, Numerics.k16384, Numerics.op_fieldSite_1, Numerics.op_fieldSite_2, Numerics.k4398046511104, Numerics.k4, Numerics.pad, Numerics.k128, Numerics.k32, Numerics.k1024, Numerics.k2, Numerics.k32768, Numerics.k8, Numerics.k12, Numerics.k16, Numerics.k10, Numerics.k80, Numerics.k1048576, Numerics.k33554432, Numerics.k1073741824, Numerics.k34359738368, Numerics.k1099511627776, Numerics.k35184372088832, Numerics.k1125899906842624, Numerics.k36028797018963968, Numerics.k421, Numerics.k5, Numerics.k400, Numerics.op_nth_7, Numerics.k3, Numerics.k6, Numerics.k4294967296, Numerics.k134217728, Numerics.k512, Numerics.k31, Numerics.k7, Numerics.k9, Numerics.k11, Numerics.k13, Numerics.k14, Numerics.k15, Numerics.k17, Numerics.k18, Numerics.k19, Numerics.k256, Numerics.k21, Numerics.k22, Numerics.k23, Numerics.k24, Numerics.k25, Numerics.k26, Numerics.k27, Numerics.k28, Numerics.k29, Numerics.k30, Numerics.k33, Numerics.k34, Numerics.k35, Numerics.k36, Numerics.k37, Numerics.k38, Numerics.k39, Numerics.k40, Numerics.k41, Numerics.k2304, Numerics.k441, Numerics.k131072, Numerics.k67108864, Numerics.k5120, Numerics.k4194304, Numerics.k524288, Numerics.k100, Numerics.op_nlegs, Numerics.op_mulq, Numerics.op_termNorm, Numerics.k1816187, Numerics.k605396, Numerics.k3632374, Numerics.k1000000, Numerics.op_mulhi_67108864, Numerics.k16777216, Numerics.k65536, Numerics.block.run]
noncomputable def convKet' (s : St) : ℕ := Numerics.convKet s.f s.d s.j s.bud s.mode s.x s.p s.q s.c s.cc s.sg s.nb s.a s.b s.h s.ni s.ns (s.D 0) (s.D 1) (s.D 2) (s.D 3) (s.A 0) (s.A 1) (s.A 2) (s.A 3) (s.A 4) (s.A 5) (s.A 6) (s.B 0) (s.B 1) (s.B 2) (s.B 3) (s.B 4) (s.B 5) (s.B 6) (s.H 0) (s.H 1) (s.H 2) (s.H 3) (s.H 4) (s.H 5) (s.H 6) (s.H 7) (s.I 0) (s.I 1) (s.I 2) (s.I 3)
theorem convKet_eq (s : St) : convKet' s = (
  let recur (u : St) : ℕ :=
    if s.f = 0 then 0 else convKet' (convNext s u)
  convBody recur (fun u => block' u) s (Ket.mk 0 Numerics.X0 Numerics.X0 (fun t => 0))) := by
  refine (Numerics.convKet.eq_def ..).trans ?_
  unfolding [convBody, seated, first, em, loosePick', bondPick', convMove, convJoin, nth, part3, field, word, joined, erase, splice, low3, shr, cut, push, shl, shl2, edge, mulup, parity, delta, convHop, nb, taken, find, scan, siteAt, fieldSite, hopped, loose', partnerPick', convKet', block', convNext, Numerics.om, Numerics.k4, Numerics.oa, Numerics.k7, Numerics.k2, Numerics.k32768, Numerics.k3152, Numerics.od, Numerics.oo, Numerics.k32, Numerics.op_splice, Numerics.k2097152, Numerics.k4398046511104, Numerics.k3, Numerics.k6, Numerics.k9, Numerics.k12, Numerics.k15, Numerics.k18, Numerics.op_nth_7, Numerics.k5, Numerics.diff, Numerics.k4096, Numerics.k16384, Numerics.op_shl, Numerics.op_shl2, Numerics.k128, Numerics.k1816187, Numerics.k1048576, Numerics.op_edge, Numerics.wrap, Numerics.op_find_7, Numerics.k8, Numerics.k10, Numerics.k11, Numerics.k13, Numerics.k14, Numerics.k16, Numerics.k17, Numerics.k19, Numerics.k20, Numerics.k21, Numerics.op_find_8, Numerics.k22, Numerics.k23, Numerics.k24, Numerics.k31]
theorem secondOrder_eq (d : Chance.Draw) : Numerics.secondOrder d = (
  emission d Numerics.BUD (fun h => Numerics.ketMass h) (whole (fun h => Numerics.ketMass h)) (fun h s => convKet' s)) := by
  refine (Numerics.secondOrder.eq_def ..).trans ?_
  unfolding [emission, pick, sample, source, tnode, target, role, legs, nlegs, em, first, pack, leg', clash, clash12', clash21', srcLegs, sourced, sigma, mulq, start, srcNorm, termNorm, mulup, cf, nheld, descr, cut, held, whole, convKet', Numerics.k6, Numerics.om, Numerics.k1048576, Numerics.oa, Numerics.od, Numerics.k10, Numerics.k2, Numerics.k3, Numerics.k4, Numerics.k5, Numerics.k7, Numerics.k8, Numerics.k9, Numerics.k67108864, Numerics.k5120, Numerics.oo, Numerics.k4194304, Numerics.k524288, Numerics.k80, Numerics.op_nlegs, Numerics.k16, Numerics.k2097152, Numerics.k4398046511104, Numerics.k11, Numerics.k12, Numerics.k13, Numerics.k14, Numerics.k15, Numerics.k17, Numerics.k18, Numerics.k19, Numerics.k20, Numerics.op_mulq, Numerics.k16384, Numerics.k1099511627776, Numerics.k128, Numerics.k1000000, Numerics.k441, Numerics.op_termNorm, Numerics.k1816187, Numerics.k605396, Numerics.k3632374, Numerics.k100, Numerics.k16777216]
noncomputable def lowerBound : ℝ :=
  -(0.79441054895 : ℝ)
noncomputable def stiffness : ℝ :=
  Numerics.sos 0 1 - (((400 : ℕ) : ℝ) * lowerBound - ((400 : ℕ) : ℝ) * Numerics.sos 0 0) / (1.51 : ℝ)
noncomputable def c_temple : Prop :=
  0 < Numerics.setting 1 ∧ 0 < Numerics.setting 2 ∧ 0 < Numerics.setting 3 ∧ 0 < Numerics.setting 4 ∧ (0.25 : ℝ) < stiffness ∧ Numerics.sos 0 0 ≤ lowerBound ∧ lowerBound ≤ Numerics.energy0 1 ∧ Numerics.energy0 0 ≤ lowerBound + (1e-06 : ℝ) ∧ Numerics.energy0 0 ≤ Numerics.sos 0 0 + (0.0008 : ℝ) ∧ Numerics.setting 4 ≤ 1000000 ∧ (0.3605 : ℝ) * ((Numerics.setting 3 : ℕ) : ℝ) * ((Numerics.setting 1 : ℕ) : ℝ) ≤ stiffness * ((Numerics.setting 2 : ℕ) : ℝ)
theorem ck_temple [h : Fact Facts] : c_temple := by
  replace h := h.out
  --> h : Facts
  refine Eq.mp ?_ h.2.2.2.2.2.2.2.2.2.2.2.2.2.2.2.2.2.2.2.2.2.2.2.2.2.2.2.2.2.2.2.2.2.2.2.2.2.2.2.2.1
  unfolding [c_temple, lowerBound, stiffness, Numerics.k2, Numerics.k3, Numerics.k4, Numerics.k400, Numerics.k1000000]
theorem lowerPlay_eq (f : ℕ) (d : Chance.Draw) (e : ℝ) (x : ℝ) (y : ℝ) : Numerics.lowerPlay f d e x y = (
  let n : ℕ := Numerics.setting 2
  let out (i : ℕ) : ℕ :=
    Numerics.secondOrder (Chance.part (Chance.part (Chance.part d f) 1) i)
  if f = 0 then min x y else if (20.7233 : ℝ) ≤ min x y then min x y else Numerics.lowerPlay (f - 1) d e (x + (Numerics.firstGain (Chance.part (Chance.part d f) 0) e + gain n out)) (y + (gain n (fun i => min (out i) Numerics.BUD) + ((Numerics.setting 4 : ℕ) : ℝ) ^ 2 * ((16 : ℕ) : ℝ) * ((Numerics.setting 2 : ℕ) : ℝ) / ((Numerics.setting 3 : ℕ) : ℝ) / ((Numerics.STAKE : ℕ) : ℝ)))) := by
  refine (Numerics.lowerPlay.eq_def ..).trans ?_
  unfolding [gain, Numerics.k2, Numerics.oa, Numerics.od, Numerics.k512, Numerics.k4, Numerics.k16, Numerics.k3]
noncomputable def t_lower (draw : Chance.Draw) : Prop :=
  (20.7233 : ℝ) ≤ Numerics.lowerPlay 1000 draw (Numerics.energy0 1 - lowerBound - ((26800 : ℕ) : ℝ) * (Numerics.energy0 0 - lowerBound) ^ 2 / stiffness - (1e-15 : ℝ)) (0 : ℝ) (0 : ℝ)
theorem ck_lower [h : Fact Facts] : Likely t_lower := by
  refine Likely.mono (h.out.2.2.2.2.2.2.2.2.2.2.2.2.2.2.2.2.2.2.2.2.2.2.2.2.2.2.2.2.2.2.2.2.2.2.2.2.2.2.2.2.2.1 : Likely Passes) fun d h => ?_
  --> d : Chance.Draw;  h : Passes d  ⊢ t_lower d
  refine Eq.mp ?_ h.1
  --> ⊢ (20.7233 ≤ Numerics.lowerPlay Numerics.k1000 d (Numerics.energy0 1 - -0.79441054895 - ↑Numerics.k26800 * (Numerics.energy0 0 - -0.79441054895) ^ Numerics.k2 / (Numerics.sos 0 1 - (↑Numerics.k400 * -0.79441054895 - ↑Numerics.k400 * Numerics.sos 0 0) / 1.51) - 1e-15) 0 0) = t_lower d
  unfolding [t_lower, lowerBound, stiffness, Numerics.k1000, Numerics.k26800, Numerics.k2, Numerics.k400]
attribute [irreducible] Numerics.pow3 Numerics.p3 Numerics.SIDE Numerics.X0 Numerics.safe Numerics.wrap_ Numerics.wrap Numerics.diff_ Numerics.diff Numerics.rot_ Numerics.rot Numerics.smass … (more names)

end
end Dimer
end

section -- A.PTables

end

section -- A.PPrior

end

section -- A.PTerm

end

section -- A.PWalk

end

section -- A.PSource

end

section -- A.PUpper

end

section -- A.PSos

end

section -- A.PSecond

end

section -- A.PLower

end

section -- A.Op

namespace Dimer
noncomputable section
open Finset

section
variable {V α β γ R : Type} [Fintype V] [CommRing R]

noncomputable def kron (f : V → Matrix α β R) : Matrix (V → α) (V → β) R := .of fun σ τ => ∏ x, f x (σ x) (τ x)

theorem kron_mul [DecidableEq V] [Fintype β] (f : V → Matrix α β R) (g : V → Matrix β γ R) :
    kron f * kron g = kron fun x => f x * g x := by
  ext σ τ
  --> σ : V → α;  τ : V → γ  ⊢ (kron f * kron g) σ τ = kron (fun x => f x * g x) σ τ
  simp [kron, Matrix.mul_apply, prod_univ_sum, prod_mul_distrib]

theorem kron_one [DecidableEq α] : kron (fun _ : V => (1 : Matrix α α R)) = 1 := by
  ext σ τ
  --> σ τ : V → α  ⊢ kron (fun x => 1) σ τ = 1 σ τ
  simp [kron, Matrix.one_apply, prod_boole, funext_iff]

theorem kron_star [StarRing R] (f : V → Matrix α β R) :
    (kron f).conjTranspose = kron fun x => (f x).conjTranspose := by
  ext σ τ
  --> σ : V → β;  τ : V → α  ⊢ (kron f).conjTranspose σ τ = kron (fun x => (f x).conjTranspose) σ τ
  simp [kron]

theorem trace_kron [DecidableEq V] [Fintype α] (f : V → Matrix α α R) : (kron f).trace = ∏ x, (f x).trace := by
  simp [kron, Matrix.trace, prod_univ_sum]

theorem kron_single [DecidableEq α] (σ τ : V → α) :
    kron (fun x => Matrix.single (σ x) (τ x) (1 : R)) = Matrix.single σ τ 1 := by
  ext a b
  --> a b : V → α  ⊢ kron (fun x => Matrix.single (σ x) (τ x) 1) a b = Matrix.single σ τ 1 a b
  simp [kron, Matrix.single_apply, prod_boole, funext_iff, forall_and]

variable [DecidableEq V] [DecidableEq α] [Fintype α]

theorem kron_at (x : V) (M : Matrix α α R) (σ τ : V → α) :
    kron (Pi.mulSingle x M) σ τ = if ∀ y, y ≠ x → σ y = τ y then M (σ x) (τ x) else 0 := by
  rw [kron, Matrix.of_apply, ← mul_prod_erase _ _ (mem_univ x),
    prod_congr rfl fun y h => by rw [Pi.mulSingle_eq_of_ne (ne_of_mem_erase h)]]
  --> ⊢ Pi.mulSingle x M x (σ x) (τ x) * ∏ y ∈ univ.erase x, 1 (σ y) (τ y) = …
  simp [Matrix.one_apply, prod_boole]

noncomputable def kronAt (x : V) : Matrix α α R →ₐ[R] Matrix (V → α) (V → α) R :=
  .ofLinearMap ⟨⟨fun M => kron (Pi.mulSingle x M), fun M N => by ext; /-> i✝ j✝ : V → α  ⊢ kron (Pi.mulSingle x (M + N)) i✝ j✝ = (kron (Pi.mulSingle x M) + kron (Pi.mulSingle x N)) i✝ j✝ -/ simp [kron_at, ite_add_ite]⟩,
    fun r M => by ext; simp [kron_at]⟩ (by simpa [Pi.one_def] using kron_one) fun M N => by
      --> ⊢ { toFun := fun M => kron (Pi.mulSingle x M), map_add' := ⋯, map_smul' := ⋯ } (M * N) = { toFun := fun M => kron (Pi.mulSingle x M), map_add' := ⋯, map_smul' := ⋯ } M * { toFun := fun M => kron (Pi.mulSingle x M), map_add' := ⋯, map_smul' := ⋯ } N
      simp [kron_mul, Pi.mulSingle_mul, Pi.mul_def]
end

noncomputable abbrev Q := Option (Fin 3)
noncomputable abbrev Mat := Matrix Q Q ℝ

variable {V : Type} [Fintype V] [DecidableEq V]

structure Sealed (V : Type) [Fintype V] [DecidableEq V] where
  T : Type
  [ring : Ring T]
  [alg : Algebra ℝ T]
  [adj : StarRing T]
  [mod : StarModule ℝ T]
  of : Matrix (V → Q) (V → Q) ℝ ≃ₐ[ℝ] T
  star_of M : star (of M) = of M.conjTranspose
attribute [instance 2000] Sealed.ring Sealed.alg Sealed.adj Sealed.mod
variable (V) in
opaque sealed : Sealed V := ⟨Matrix (V → Q) (V → Q) ℝ, .refl, fun _ => rfl⟩
variable (V) in
noncomputable abbrev Op := (sealed V).T

noncomputable def ofMat : Matrix (V → Q) (V → Q) ℝ ≃ₐ[ℝ] Op V := (sealed V).of
theorem star_ofMat (M : Matrix (V → Q) (V → Q) ℝ) : star (ofMat M) = ofMat M.conjTranspose := Sealed.star_of ..

noncomputable def ntr : Op V →ₗ[ℝ] ℝ := (4 ^ Fintype.card V : ℝ)⁻¹ • Matrix.traceLinearMap _ ℝ ℝ ∘ₗ ofMat.symm.toLinearMap

theorem ntr_ofMat (M : Matrix (V → Q) (V → Q) ℝ) : ntr (ofMat M) = M.trace / 4 ^ Fintype.card V := by
  simp [ntr, div_eq_inv_mul]

theorem ntr_comm : ∀ X Y : Op V, ntr (X * Y) = ntr (Y * X) :=
  ofMat.surjective.forall₂.2 fun M N => by simp only [← map_mul, ntr_ofMat, M.trace_mul_comm]

theorem ntr_star : ∀ X : Op V, ntr (star X) = ntr X :=
  ofMat.surjective.forall.2 fun M => by simp [star_ofMat, ntr_ofMat]

theorem ntr_inner (M N : Matrix (V → Q) (V → Q) ℝ) :
    ntr (star (ofMat M) * ofMat N) = (∑ j, ∑ i, M i j * N i j) / 4 ^ Fintype.card V := by
  rw [star_ofMat, ← map_mul, ntr_ofMat]; /-> ⊢ (M.conjTranspose * N).trace / 4 ^ Fintype.card V = (∑ j, ∑ i, M i j * N i j) / 4 ^ Fintype.card V -/ rfl

@[reducible] noncomputable def opCore : InnerProductSpace.Core ℝ (Op V) where
  inner X Y := ntr (star X * Y)
  conj_inner_symm X Y := by rw [← ntr_star]; /-> ⊢ (starRingEnd ℝ) (ntr (star (star Y * X))) = ntr (star X * Y) -/ simp
  re_inner_nonneg := ofMat.surjective.forall.2 fun M => by
    --> ⊢ 0 ≤ RCLike.re (ntr (star (ofMat M) * ofMat M))
    simp only [ntr_inner, RCLike.re_to_real, ← sq]; /-> ⊢ 0 ≤ (∑ x, ∑ x_1, M x_1 x ^ 2) / 4 ^ Fintype.card V -/ positivity
  add_left X Y Z := by simp [add_mul]
  smul_left X Y r := by simp
  definite := ofMat.surjective.forall.2 fun M h => by
    --> ⊢ ofMat M = 0
    rw [star_ofMat, ← map_mul, ntr_ofMat, div_eq_zero_iff, Matrix.trace_conjTranspose_mul_self_eq_zero_iff] at h
    --> h : M = 0 ∨ 4 ^ Fintype.card V = 0
    simpa using h

instance (priority := low) opNormed : NormedAddCommGroup (Op V) := opCore.toNormedAddCommGroup
instance opInner : InnerProductSpace ℝ (Op V) := .ofCore opCore.toCore
instance opFinite : FiniteDimensional ℝ (Op V) := ofMat.toLinearEquiv.finiteDimensional

notation "⟪" x ", " y "⟫" => inner ℝ x y

noncomputable def ten (f : V → Mat) : Op V := ofMat (kron f)
noncomputable def loc (x : V) : Mat →ₐ[ℝ] Op V := ofMat.toAlgHom.comp (kronAt x)

noncomputable def Free (x : V) : Subalgebra ℝ (Op V) := .centralizer ℝ (Set.range (loc x))

variable {x y : V} {X Y : Op V}

noncomputable def E (x : V) (i j : Q) : Op V := loc x (.single i j 1)
notation:max "cr(" x ", " c ")" => E x (some c) none
notation:max "an(" x ", " c ")" => E x none (some c)
notation:max "hole(" x ")" => E x none none

noncomputable def num (x : V) : Op V := ∑ c, E x (some c) (some c)
noncomputable def vac : Op V := ten fun _ => .single none none 1

variable {W : Type} [Fintype W] [DecidableEq W]

noncomputable def relabel (φ : V ≃ W) : Op V ≃ₐ[ℝ] Op W :=
  ofMat.symm.trans <| (Matrix.reindexAlgEquiv ℝ ℝ (φ.arrowCongr (.refl Q))).trans ofMat

elab "kdecide" : tactic => Lean.Elab.Tactic.liftMetaFinishingTactic fun g => do
  let t ← Lean.Meta.zetaReduce (← Lean.instantiateMVars (← g.getType))
  g.assign (.const (← Lean.Meta.mkAuxLemma [] t (← Lean.Meta.mkDecideProof t)) [])

end
end Dimer
end

section -- A.Model


namespace Dimer
noncomputable section
open Finset Matrix

noncomputable def gen (R : Type) [Ring R] (t : Bool) (c : Fin 3) : Matrix Q Q R :=
  if t then .single (some (c + 2)) (some (c + 1)) 1 - .single (some (c + 1)) (some (c + 2)) 1
  else .single (some c) none 1 + .single none (some c) 1
noncomputable def coupling (t : Bool) : ℝ := if t then -19 / 100 else 11 / 100

section
variable {V W α : Type} [Fintype V] [DecidableEq V] [Fintype W] [DecidableEq W] [Fintype α] [DecidableEq α]

noncomputable def bond (x y : V) : Op V := ∑ t, ∑ c, coupling t • (loc x (gen ℝ t c) * loc y (gen ℝ t c))
noncomputable def ham (s : Fin 2 → V → V) : Op V := ∑ x, (num x - (3 / 4 : ℝ) • 1 + ∑ i, bond x (s i x))
noncomputable def Above (e : ℝ) (H : Op V) : Prop := ∀ X, e * ‖X‖ ^ 2 ≤ ⟪X, H * X⟫

noncomputable def AboveM (e : ℝ) (A : Matrix V V ℝ) : Prop := ∀ v, e * (v ⬝ᵥ v) ≤ v ⬝ᵥ A *ᵥ v

noncomputable def cx : Matrix V V ℝ →ₐ[ℝ] Matrix V V ℂ := (Algebra.ofId ℝ ℂ).mapMatrix

end

namespace Basis
noncomputable abbrev G := GaussianInt
noncomputable def pauli (c : Fin 3) (a b : Bool) : G :=
  if c = 2 then if a = b then if a then 1 else -1 else 0 else
  if a = b then 0 else if c = 0 then 1 else ⟨0, if a then -1 else 1⟩
noncomputable def amp (s : Fin 2 → Bool) (i : Q) : G := (if s 1 then -1 else 1) * i.elim (if s 0 = s 1 then 0 else 1) (pauli · (s 0) (!s 1))
noncomputable def spin (a : Fin 2) (c : Fin 3) : Matrix Q Q G := (if a = 0 then 1 else -1 : G) • gen G false c + (⟨0, 1⟩ : G) • gen G true c
noncomputable def u : Matrix (Fin 2 → Bool) Q ℂ := .of fun s i => ⟨1 / 2, 1 / 2⟩ * amp s i

noncomputable def K (a : Fin 2) (c : Fin 3) : Matrix Q Q ℂ := GaussianInt.toComplex.mapMatrix (spin a c)

variable {V : Type} [Fintype V] [DecidableEq V]
noncomputable def U : Matrix (V × Fin 2 → Bool) (V → Q) ℂ := (kron fun _ => u).submatrix (Equiv.curry ..) (Equiv.refl _)
noncomputable def S (p : V × Fin 2) (c : Fin 3) := kronAt p (of fun a b => (pauli c a b : ℂ))

noncomputable def ex (p q : V × Fin 2) : Matrix (V × Fin 2 → Bool) (V × Fin 2 → Bool) ℝ :=
  of fun s t => (if s ∘ Equiv.swap p q = t then 1 / 2 else 0) - if s = t then 1 / 4 else 0

noncomputable def H (s : Fin 2 → V → V) := ∑ x, (ex (x, 0) (x, 1) + ∑ i, ∑ a, ∑ b, (if a = b then 3 / 10 else 2 / 25 : ℝ) • ex (x, a) (s i x, b))

end Basis

noncomputable def torus (M N : ℕ) (i : Fin 2) (x : ZMod M × ZMod N) := x + ![(1, 0), (0, 1)] i

end
end Dimer
end

section -- A.Mirror

set_option backward.isDefEq.respectTransparency false
namespace Dimer
noncomputable section
open Finset Matrix
variable {V W α β : Type} [Fintype V] [DecidableEq V] [Fintype W] [DecidableEq W] [Fintype α] [DecidableEq α] [Fintype β] [DecidableEq β]

noncomputable def flipMat : Mat := diagonal fun i => if i = none then 1 else -1
noncomputable def Par : Op V := ten fun _ => flipMat

namespace Mirror
noncomputable def pur (ψ : (V → Q) → ℝ) (f : V → Mat) : ℝ := ψ ⬝ᵥ kron f *ᵥ ψ
noncomputable def States : AddSubmonoid ((V → Mat) → ℝ) := .closure (Set.range pur)
noncomputable def glue (c : Matrix (V → Q) (W → Q) ℝ) (σ : V ⊕ W → Q) : ℝ := c (σ ∘ .inl) (σ ∘ .inr)
noncomputable def link (h : Mat) (ω : (V → Mat) → ℝ) (x y : V) : ℝ := ω (Pi.mulSingle x h) + ω (Pi.mulSingle y h) +
  ∑ t, ∑ c, coupling t * ω (Pi.mulSingle x (gen ℝ t c) * Pi.mulSingle y (gen ℝ t c))

noncomputable def twin (f : V → Mat) : V → Mat := (fun _ => flipMat) * f * fun _ => flipMat

end Mirror
end
end Dimer
end

section -- A.Shape

namespace Dimer
noncomputable section
open Finset
variable {V : Type} [Fintype V] [DecidableEq V] {x y : V} {X Y O e : Op V} {S D : Finset V}

noncomputable abbrev Kind := Option (Bool × Bool)

inductive Has : Kind → Mat → Prop
  | one : Has none 1
  | unit (i j : Q) : Has (some (i.isSome, j.isSome)) (.single i j 1)

noncomputable def Sh (κ : V → Kind) : Submodule ℝ (Op V) := .span ℝ (ten '' {f | ∀ x, Has (κ x) (f x)})
noncomputable def kmul (κ μ : V → Kind) (x : V) : Kind := (κ x).merge (fun a b => (a.1, b.2)) (μ x)
noncomputable def kstar (κ : V → Kind) (x : V) : Kind := (κ x).map Prod.swap
noncomputable def kon (S : Finset V) (a b : Bool) (x : V) : Kind := if x ∈ S then some (a, b) else none
noncomputable def ups (κ : V → Kind) : Finset V := {x | (κ x).any (·.1)}
noncomputable def dns (κ : V → Kind) : Finset V := {x | (κ x).any (·.2)}

theorem mem_ups {κ} : x ∈ ups κ ↔ (κ x).any (·.1) := by simp [ups]
theorem mem_dns {κ} : x ∈ dns κ ↔ (κ x).any (·.2) := by simp [dns]

macro "kinds " k:term : tactic => `(tactic| (
  simp only [mem_ups, mem_dns, kmul, kstar, kon, mem_union, mem_sdiff, mem_inter, mem_singleton]
  rcases $k:term with _ | ⟨_ | _, _ | _⟩ <;> (try split_ifs) <;> simp [*]))

variable {κ μ : V → Kind}

open Classical in
noncomputable def supp (X : Op V) : Finset V := {x | X ∉ Free x}
noncomputable def fro (X : Op V) : ℝ := 2 ^ #(supp X) * ‖X‖

structure Mixed (S : Finset V) (e : Op V) : Prop where
  sh : e ∈ Sh (kon S true false)
  off : ∀ y ∈ S, ∀ c d, c ≠ d → star e * (E y (some c) (some d) * e) = 0
  diag : ∀ y ∈ S, ∀ c, ‖an(y, c) * e‖ ^ 2 = ‖e‖ ^ 2 / 3

namespace Mixed
variable (h : Mixed S e)
include h

end Mixed

noncomputable def Size (a b : ℕ) (O : Op V) : Prop := O ≠ 0 → ∃ κ, O ∈ Sh κ ∧ #(ups κ) = a ∧ #(dns κ) = b

noncomputable def pair (x y : V) : Op V := ∑ c, cr(x, c) * cr(y, c)

end
end Dimer
end

section -- A.Gap


set_option backward.isDefEq.respectTransparency false
namespace Dimer
noncomputable section
open Finset
variable {V : Type} [Fintype V] [DecidableEq V] {t : V → V → ℝ} {x y z : V} {X Y A : Op V}

noncomputable def pairing (t : V → V → ℝ) (x : V) : Op V := ∑ y, t x y • pair x y
noncomputable def dress (t : V → V → ℝ) (x : V) : Op V := num x - pairing t x
noncomputable def NumSq (t : V → V → ℝ) : Op V := ∑ x, star (dress t x) * dress t x

structure Weak (t : V → V → ℝ) : Prop where
  symm x y : t x y = t y x
  diag x : t x x = 0
  one x : ∑ y, |t x y| ≤ 0.385
  two x : ∑ y, t x y ^ 2 ≤ 0.0193

namespace Gap
noncomputable def Evens : Submodule ℝ (Op V) := (LinearMap.mulRight ℝ vac).eqLocus 1 ⊓ (LinearMap.mulLeft ℝ Par).eqLocus 1
end Gap
end
end Dimer
end

section -- A.Colour

namespace Dimer
noncomputable section
open Finset Function
variable {V : Type} [Fintype V] [DecidableEq V] {x z : V} {X Y : Op V} {m : ℕ} {y : Fin m → V}

noncomputable def mono : {m : ℕ} → (Fin m → V) → (Fin m → Fin 3) → Op V
  | 0, _, _ => 1
  | _ + 1, y, κ => cr(y 0, κ 0) * mono (Fin.tail y) (Fin.tail κ)

noncomputable def tens (y : Fin m → V) (r : (Fin m → Fin 3) → ℝ) : Op V := ∑ κ, r κ • mono y κ

variable {r : (Fin m → Fin 3) → ℝ} {κ μ : Fin m → Fin 3} {𝒜 : Subalgebra ℝ (Op V)}

noncomputable def recolour (π : Equiv.Perm (Fin 3)) (s : Fin 3 → ℝ) : Op V :=
  ten fun _ => .single none none 1 + ∑ c, s c • .single (some (π c)) (some c) 1
noncomputable def rotor : Op V := ∑ x, (E x (some 1) (some 0) - E x (some 0) (some 1))
noncomputable def tsign : Fin 3 → ℝ := ![1, -1, 0]
noncomputable def tflip : Fin 3 → Fin 3 := ![1, 0, 2]

noncomputable def Scal : Subalgebra ℝ (Op V) :=
  .centralizer ℝ (insert rotor {U | ∃ π s, (∀ c, s c * s c = 1) ∧ recolour π s = U})

structure Vec (X : Fin 3 → Op V) : Prop where
  rot c Y : rotor * (X c * Y) = X c * (rotor * Y) + tsign c • (X (tflip c) * Y)
  sym π s : (∀ c, s c * s c = 1) → ∀ c Y, recolour π s * (X c * Y) = s c • (X (π c) * (recolour π s * Y))

noncomputable def recolourAll (π : Equiv.Perm (Fin 3)) : Equiv.Perm (Fin m → Fin 3) := .piCongrRight fun _ => π

noncomputable def twist (r : (Fin m → Fin 3) → ℝ) (κ : Fin m → Fin 3) : ℝ := ∑ i, tsign (κ i) * r (update κ i (tflip (κ i)))

structure Isotropic (r : (Fin m → Fin 3) → ℝ) : Prop where
  rot κ : twist r κ = 0
  perm (π : Equiv.Perm (Fin 3)) κ : r (π ∘ κ) = r κ
  even κ c : #{i | κ i = c} % 2 ≠ 0 → r κ = 0

noncomputable def Cre : Subalgebra ℝ (Op V) := Algebra.adjoin ℝ {X | ∃ x c, cr(x, c) = X}

end
end Dimer
end

section -- A.Arith

namespace Dimer
noncomputable section
open Finset

noncomputable def fx (n : ℕ) : ℝ := n / 1048576
noncomputable def sv (v : ℕ) : ℝ := (-1) ^ v * ((v / 2 : ℕ) / 2 ^ 52)

noncomputable def Near (v : ℕ) (x e : ℝ) : Prop := |sv v - x| ≤ e / 2 ^ 52

noncomputable def Hits (N : ℕ) (φ : ℕ → ℕ) (S : Finset ℕ) (w : ℕ → ℕ) : Prop := ∀ g : ℕ → ℝ, ∑ u ∈ range N, g (φ u) = ∑ i ∈ S, w i * g i

section
variable {M : Type} [AddCommMonoid M] {f : ℕ → ℕ} {n a b u : ℕ}

noncomputable def Rising (n : ℕ) (f : ℕ → ℕ) : Prop := ∀ i < n, f i ≤ f (i + 1)

end

@[simp] noncomputable def at0 : List ℕ → ℕ → ℕ
  | [], _ => 0
  | v :: _, 0 => v
  | _ :: l, i + 1 => at0 l i

variable {A : ℕ → ℕ} {l : List ℕ} {n i : ℕ}

structure Pk (A : ℕ → ℕ) (l : List ℕ) : Prop where
  items : ∀ v ∈ l, 0 < v ∧ v < 2097152
  eq t : A t = pack (at0 l) t

namespace Pk
variable (h : Pk A l)
include h

end Pk

end
end Dimer
end

section -- A.Table



set_option backward.isDefEq.respectTransparency false
namespace Dimer
noncomputable section
open Finset Numerics

class Geo where
  L : ℕ
  facts : Facts
  side : SIDE ≤ L
  dvd : L ∣ modulus
variable [Geo]
instance geoFacts : Fact Facts := ⟨Geo.facts⟩
theorem twenty_le : 20 ≤ Geo.L := ck_side.1.trans Geo.side
instance geoPos : NeZero Geo.L := ⟨by have := twenty_le; /-> this : 20 ≤ Geo.L  ⊢ Geo.L ≠ 0 -/ omega⟩
noncomputable abbrev Pt := ZMod Geo.L × ZMod Geo.L
notation "𝕆" => Op Pt

noncomputable def pos (p : ℕ) : Pt := ((p / 128 : ℕ), (p % 128 : ℕ))
noncomputable def off (l : ℕ) : Pt := pos l - (9, 9)

variable {p q l m n s u k g : ℕ}

structure Safe (p : ℕ) : Prop where
  site : isSite p
  zero : pairMass (delta p 0) = 0
  hop {l : ℕ} : isLet l → isSite (nb p l) ∧ pos (nb p l) = pos p + off l ∧ diff (delta p (nb p l)) = l
  back {q : ℕ} : pairMass (delta p q) ≠ 0 → isSite q → nb p (diff (delta p q)) = q

noncomputable def rotv {R : Type} [AddCommGroup R] (g : ℕ) : R × R →+ R × R := .mk' (fun v =>
  ((if g / 2 % 2 = 1 then -1 else 1 : ℤ) • if g / 4 = 1 then v.2 else v.1, (if g % 2 = 1 then -1 else 1 : ℤ) • if g / 4 = 1 then v.1 else v.2))
  fun a b => by by_cases h : g / 4 = 1 <;> simp [h, -ite_smul]

theorem rotv_inj (g) : Function.Injective (rotv g : Pt → Pt) :=
  (injective_iff_map_eq_zero _).2 fun v => by simp [rotv, Prod.ext_iff]; /-> ⊢ (if g / 4 = 1 then if g / 2 % 2 = 1 then -v.2 else v.2 else if g / 2 % 2 = 1 then -v.1 else v.1) = 0 → (if g / 4 = 1 then if g % 2 = 1 then -v.1 else v.1 else if g % 2 = 1 then -v.2 else v.2) = 0 → v.1 = 0 ∧ v.2 = 0 -/ grind
noncomputable def iso (x : Pt) (g : ℕ) : Equiv.Perm Pt :=
  .ofBijective (x + rotv g ·) ((add_right_injective x).comp (rotv_inj g)).bijective_of_finite
section
variable {κ μ : Fin m → Fin 3} {M : Type} [AddCommMonoid M]
open Function (update)

section
omit [Geo]
noncomputable def code (κ : Fin m → Fin 3) : ℕ := finFunctionFinEquiv κ
end

noncomputable def classOf (κ : Fin m → Fin 3) : ℕ := cls (m * 65536 + code κ)

structure Arity (m : ℕ) : Prop where
  ex : ∃ h < 5, m = 2 * h + 2

namespace Arity
variable (h : Arity m)
include h
end Arity

end

end
end Dimer
end

section -- A.Entry

set_option backward.isDefEq.respectTransparency false
namespace Dimer
noncomputable section
open Finset Numerics
variable [Geo] {w v k s t g : ℕ} {x y : Pt} {O X : 𝕆} {κ : Pt → Kind}

noncomputable def tn (m : ℕ) (y : ℕ → Pt) (K : ℕ → ℝ) : 𝕆 := tens (fun s : Fin m => y s) fun κ => K (code κ)
noncomputable def coef (w q : ℕ) : ℝ := sv (tv w q)
noncomputable def heft (w : ℕ) : ℝ := emass w / 1099511627776
noncomputable def arm (w s : ℕ) : Pt := off (el w s)
noncomputable def ev (w : ℕ) (x : Pt) : 𝕆 := tn (em w) (x + arm w ·) (coef w)
noncomputable def sites (w : ℕ) (x : Pt) : Finset Pt := (range (em w)).image (x + arm w ·)
noncomputable def Tx (x : Pt) : 𝕆 := ∑ k ∈ range NE, heft (ent k) • ev (ent k) x

macro "nonneg" : tactic => `(tactic| (simp only [fro, fx, heft]; positivity))
macro_rules | `(tactic| gcongr_discharger) => `(tactic| nonneg)
structure Ent (w : ℕ) : Prop where
  clus : eclus w < NC
  cl : cl (eclus w * 12) % 1073741824 = w % 1073741824
  two : 2 ≤ em w
  m : Arity (em w)
  a : ea w < em w
  mid : el w (ea w) = 1161
  b : eb w = 15 ∨ eb w < em w ∧ el w (eb w) = 1289
  each : ∀ s < em w, isLet (el w s) ∧ (el w s ≠ 1289 ∨ eb w = s) ∧ ∀ t < s, el w t ≠ el w s

namespace Ent
variable (h : Ent w)
include h

variable {f : ℕ → Pt} (i : Function.Injective fun s : Fin (em w) => f s)
include i
omit i
end Ent

noncomputable def Tall : 𝕆 := ∑ k ∈ range NE, (heft (ent k) / em (ent k)) • ∑ x, ev (ent k) x

@[irreducible] noncomputable def Ψ := Classical.epsilon fun Ψ : 𝕆 => ‖Ψ‖ = 1 ∧ Ψ * vac = Ψ ∧ Ψ ∈ Scal ∧ (∀ x, num x * Ψ = Tx x * Ψ) ∧ ∀ x g, relabel (iso x g) Ψ = Ψ
noncomputable def avg : 𝕆 →ₗ[ℝ] ℝ := innerₗ 𝕆 Ψ ∘ₗ LinearMap.mulRight ℝ Ψ
end
end Dimer
end

section -- A.Prior

set_option backward.isDefEq.respectTransparency false
namespace Dimer
noncomputable section
open Finset Numerics
variable [Geo] {a b z k : ℕ} {x y : Pt} {O : 𝕆} {κ : Pt → Kind} {K : ℝ}

noncomputable def charge (a b : ℕ) (C : Finset ℕ) (i k : ℕ) : ℝ :=
  |hint a b (4 + i)| + ∑ c ∈ C, ∑ p ∈ range (2 * i + 3), (if zword k / 128 ^ p % 128 = c then 1 else 0 : ℕ) * slant a b i p

noncomputable def Bounded (K : ℝ) : Prop := ∀ a < 128, ∀ b < 128, ∀ O : 𝕆, Size a b O → |avg O| ≤ K * AB a b * fro O

noncomputable def Hops (κ : Pt → Kind) (O : 𝕆) (r : ℝ) : Prop := ∀ x ∈ ups κ, let P := {k ∈ range N2 | x + arm (ent k) 1 ∉ ups κ}
  ∑ k ∈ P, pairSize k * |avg (star (pair x (x + arm (ent k) 1)) * O)| ≤ r * fro O * ∑ k ∈ P, pairSize k
end
end Dimer
end

section -- A.Net

set_option backward.isDefEq.respectTransparency false
namespace Dimer
noncomputable section
open Finset Numerics
variable [Geo] {G G' : Type} [AddCommMonoid G] [AddCommMonoid G'] {P O : 𝕆} {y : Pt}

noncomputable abbrev S3 := Equiv.Perm (Fin 3)
structure Leg (G : Type) where
  g : G
  up : Bool
  x : Pt

noncomputable def act (up : Bool) (x : Pt) (c : Fin 3) : 𝕆 →ₗ[ℝ] 𝕆 := bif up then .mulLeft ℝ cr(x, c) else .mulRight ℝ an(x, c)
noncomputable def net (P : 𝕆) : List (Leg G) → (G → ℝ) → 𝕆
  | [], K => K 0 • P
  | l :: ls, K => ∑ c, act l.up l.x c (net P ls fun C => K (c.1 • l.g + C))

noncomputable def orbit (c : Fin 3) (g : G) (π : S3) : G := (π c).1 • g
noncomputable def Every : List (Leg G) → ((S3 → G) → Prop) → Prop
  | [], p => p 0
  | l :: ls, p => ∀ c, Every ls fun C => p (orbit c l.g + C)

section
variable {ls ms : List (Leg G)} {K K' : G → ℝ} {p q : (S3 → G) → Prop}

noncomputable def Leg.map (φ : G →+ G') (l : Leg G) : Leg G' := ⟨φ l.g, l.up, l.x⟩
noncomputable def Leg.flip (l : Leg G) : Leg G := ⟨l.g, !l.up, l.x⟩
noncomputable def Leg.move (φ : Pt ≃ Pt) (l : Leg G) : Leg G := ⟨l.g, l.up, φ l.x⟩

end

noncomputable def slots (y : ℕ → Pt) (l : List ℕ) : List (Leg ℕ) := l.map fun s => ⟨3 ^ s, true, y s⟩

noncomputable abbrev Env := ℕ → ℕ
noncomputable def lowDigits (q : ℕ) (C : Env) : Env := fun p => if p = 2 then C 2 % q else C p

noncomputable def hist (K : ℕ → ℕ → ℝ) : List ℕ → ℕ → Env → ℝ
  | [], _, C => K 0 (C 0) * K 1 (C 1)
  | t :: I, n, C => let w := cl ((t - 1048576) * 12)
    if 1048576 ≤ t then coef w (C 2 / 3 ^ (n - em w)) * hist K I (n - em w) (lowDigits (3 ^ (n - em w)) C)
    else ∑ c : Fin 3, hist K I n (C + c.1 • (place (t / 128 % 128) + place (t % 128)))

noncomputable def Fine (D F : ℕ) (K : ℕ → ℝ) (q : S3 → ℕ) : Prop :=
  Near (if D = 0 then 9007199254740992 else kern D F (q 1)) (K (q 1)) 7 ∧ |K (q 1)| ≤ 3 ∧ ∀ π, K (q π) = K (q 1)

noncomputable def Good (D : (ℕ × ℕ) × ℕ × ℕ) (K : ℕ → ℕ → ℝ) : List ℕ → ℕ → (S3 → Env) → Prop
  | [], _, C => Fine D.1.1 D.1.2 (K 0) (C · 0) ∧ Fine D.2.1 D.2.2 (K 1) (C · 1)
  | t :: I, n, C => let w := cl ((t - 1048576) * 12)
    if 1048576 ≤ t then n ≤ 40 ∧ (∃ r, |r| ≤ 1 ∧ ∀ π, coef w (C π 2 / 3 ^ (n - em w)) = r) ∧
      Good D K I (n - em w) fun π => lowDigits (3 ^ (n - em w)) (C π)
    else ∀ c, Good D K I n (C + orbit c (place (t / 128 % 128) + place (t % 128)))

noncomputable abbrev four (D : ℕ → ℕ) := ((D 0, D 1), D 2, D 3)
variable {K : ℕ → ℕ → ℝ} {I : List ℕ} {C : S3 → Env} {n t : ℕ}

noncomputable def Evaluates (K : ℕ → ℕ → ℝ) (I : List ℕ) (f : Ev → ℕ) : Prop := ∀ seen ns C D J, Pk J I → Good (four D) K I ns C →
  (∀ π, seen = 0 ∨ seen = 1 ∧ π 0 = 0 → C π = C 1) → Near (f ⟨I.length, seen, ns, C 1, D, J⟩) (hist K I ns (C 1)) (100 * 3 ^ I.length)

end
end Dimer
end

section -- A.Ghost

set_option backward.isDefEq.respectTransparency false
namespace Dimer
noncomputable section
open Finset Numerics
variable [Geo] {O : 𝕆} {X : Fin 3 → 𝕆} {y u v n w : ℕ} {l l' : List ℕ} {S T : Finset Pt} {C : S3 → Env} {D : (ℕ × ℕ) × ℕ × ℕ}

noncomputable def site (v : ℕ) : Pt := pos (v % 16384)
noncomputable def legOf (up : Bool) (v : ℕ) : Leg Env := ⟨place (v / 16384), up, site v⟩
noncomputable def holesOp (H : List ℕ) : 𝕆 := (H.map fun v => hole(pos v)).prod

structure Side (l : List ℕ) (S : Finset Pt) : Prop where
  ok : ∀ v ∈ l, v < 2097152 ∧ isSite (v % 16384)
  nodup : (l.map site).Nodup
  mem x : x ∈ S ↔ x ∈ l.map site

namespace Side
end Side

structure Gh where
  (A B H I : List ℕ)
  κ : Pt → Kind
  K : ℕ → ℕ → ℝ

namespace Gh
noncomputable def legs (g : Gh) := g.A.map (legOf true) ++ g.B.map (legOf false)
noncomputable def adj (g : Gh) : Gh := {g with A := g.B, B := g.A, κ := kstar g.κ}
noncomputable def opened (g : Gh) (y : ℕ) (A : List ℕ) : Gh := {g with A, H := y :: g.H, κ := kmul (kon {pos y} false true) g.κ}
noncomputable def edged (g : Gh) (t : ℕ) : Gh := {g with I := t :: g.I}
noncomputable def lowered (g : Gh) (u y : ℕ) : Gh := {g with B := (u * 16384 + y) :: g.B, κ := Function.update g.κ (pos y) (some (false, true))}
end Gh

structure WF (g : Gh) : Prop where
  A : Side g.A (ups g.κ)
  B : Side g.B (dns g.κ)
  H : ∀ v ∈ g.H, isSite v ∧ g.κ (pos v) ≠ none

structure Den (D : (ℕ × ℕ) × ℕ × ℕ) (n : ℕ) (g : Gh) (C : S3 → Env) (O : 𝕆) : Prop where
  sh : O ∈ Sh g.κ
  eq : n ≤ 40 → O = net (holesOp g.H) g.legs fun E => hist g.K g.I n (C 1 + E)
  good : n ≤ 40 → Every g.legs fun E => Good D g.K g.I n (C + E) ∧ ∀ π, (C + E) π 2 < 3 ^ n

noncomputable def Step (u : ℕ) (Y : Fin 3 → 𝕆) (R : (S3 → Env) → 𝕆 → Prop) (C : S3 → Env) (O : 𝕆) : Prop :=
  ∃ X : Fin 3 → 𝕆, (∀ c, R (C + orbit c (place u)) (X c)) ∧ O = ∑ c, Y c * X c

variable {g : Gh}

noncomputable def Pend (n : ℕ) (y : ℕ → Pt) : ℕ → ((S3 → Env) → 𝕆 → Prop) → 𝕆 → Prop
  | 0, R => R 0
  | q + 1, R => Pend n y q (Step ((80 + n + q) % 128) (an(y q, ·)) R)

variable {f : ℕ → Pt} {q : ℕ} {R R' : (S3 → Env) → 𝕆 → Prop}

end
end Dimer
end

section -- A.Prob

namespace Dimer
noncomputable section
open Finset Chance MeasureTheory ProbabilityTheory ENNReal

@[reducible] noncomputable def known (I : ℕ → Prop) : MeasurableSpace Draw :=
  ⨆ k ∈ {k : List ℕ × ℕ | I (k.1.headD k.2)}, .comap (· k) inferInstance

variable {I J K : ℕ → Prop} {f h : Draw → ℕ} {F : ℕ → Draw → ℕ} {b c j n : ℕ} {v w : ℝ}

structure Spends (I : ℕ → Prop) (b : ℕ) (v : ℝ) (f : Draw → ℕ) : Prop where
  le : v ≤ b
  meas : Measurable[known I] f
  mean : ∫⁻ d, f d ∂law ≤ .ofReal (b - v)

noncomputable def andThen (h : Draw → ℕ) (F : ℕ → Draw → ℕ) (d : Draw) : ℕ := F (h d) d

open Lean Meta Elab Tactic in
elab "hoist " t:term : tactic => withMainContext do
  let .app p f := (← instantiateMVars (← getMainTarget)).consumeMData | failure
  let f ← lambdaLetTelescope (preserveNondepLet := false) f fun xs e => do
    let d := xs.take 1
    let zeta e := do (xs.drop 1).foldrM (fun x e => return e.replaceFVar x (← x.fvarId!.getDecl).value) (← instantiateMVars e)
    let t ← zeta (← Term.withSynthesize (Term.elabTerm t none))
    let e ← kabstract (← zeta e) t
    return mkApp2 (.const ``andThen []) (← mkLambdaFVars d (← instantiateMVars t))
      (← withLocalDeclD `u Nat.mkType fun u => mkLambdaFVars (#[u] ++ d) (e.instantiate1 u))
  liftMetaTactic1 (·.replaceTargetDefEq (.app p f))

macro "inside " f:(colGt ident)+ : tactic => `(tactic| (unfold $f*; (try dsimp -zeta +instances only); try (extract_lets -merge; expose_names)))

macro "flat " f:(colGt ident)* : tactic => `(tactic| dsimp +instances only [$[$f:ident],*])

namespace Spends

end Spends

noncomputable def Spread (I : ℕ → Prop) (n b : ℕ) (v : ℝ) (F : ℕ → Draw → ℕ) : Prop :=
  ∃ w : ℕ → ℝ, v ≤ ∑ u ∈ range n, w u ∧ ∀ u < n, Spends I b (w u) (F u)

namespace Spread
variable {G : ℕ → Draw → ℕ} {m : ℕ}
end Spread

end
end Dimer
end

section -- A.State


set_option backward.isDefEq.respectTransparency false
namespace Dimer
noncomputable section
open Finset Numerics Chance
variable [Geo] {O : 𝕆} {g : Gh} {l l' : List ℕ} {A B H I A' : ℕ → ℕ} {a b h ni m i k r u v x y : ℕ} {D : (ℕ × ℕ) × ℕ × ℕ} {n : Cap} {s : St}

structure Conc' (A B H I : ℕ → ℕ) (a b h ni : ℕ) (g : Gh) (l : List ℕ) : Prop where
  (wf : WF g) (A : Pk A l) (B : Pk B g.B) (H : Pk H g.H) (I : Pk I g.I)
  len : g.A.length = a ∧ g.B.length = b ∧ g.H.length = h ∧ g.I.length = ni
noncomputable abbrev Conc (s : St) := Conc' s.A s.B s.H s.I s.a s.b s.h s.ni

namespace Conc'
variable (c : Conc' A B H I a b h ni g l)
include c

end Conc'

noncomputable def Gh.joined (g : Gh) (x : ℕ) (l : List ℕ) (i : ℕ) : Gh :=
  ((g.opened (x % 16384) l).opened (at0 l i % 16384) (l.eraseIdx i)).edged (edge (x / 16384) (at0 l i / 16384))
noncomputable def Gh.hopped (g : Gh) (x : ℕ) (l : List ℕ) (y : ℕ) : Gh := (g.opened (x % 16384) l).lowered (x / 16384) y

section
variable (c : Conc s g l) (e : g.A = s.x :: l) (o : Den D m g 0 O)
include c e

include o

end

noncomputable def route (S : Finset Pt) (x : Pt) (w : ℕ) : ℕ := if #(sites w x ∩ S) = em w ∧ (em w = 2 ∨ #S ≤ 12) then em w else 0
noncomputable def routed (S : Finset Pt) (x : Pt) (O : 𝕆) (r k : ℕ) : ℝ := if route S x (ent k) = r then avg (star (ev (ent k) x) * O) else 0
noncomputable def slice (S : Finset Pt) (x : Pt) (O : 𝕆) (r : ℕ) : ℝ := (∑ k ∈ range NE, emass (ent k) * routed S x O r k) / 2 ^ 40

structure Anchor (x p a b : ℕ) (g : Gh) (l : List ℕ) (O : 𝕆) : Prop where
  safe : Safe (x % 16384)
  legs : g.A = [] ∧ l = [] ∨ g.A = x :: l
  sum : p = ∑ i ∈ range l.length, pairMass (delta (x % 16384) (at0 l i % 16384))
  le : |avg (num (site x) * O)| ≤ fro O * fx (AB a b)

noncomputable abbrev Ready (s : St) (g : Gh) (l : List ℕ) (O : 𝕆) : Prop :=
  Conc s g l ∧ Den (four s.D) s.ns g 0 O ∧ fro O ≤ fx s.nb ∧ Anchor s.x s.p s.a s.b g l O

inductive Worth (s : St) (v : ℝ) : Prop
  | node {g : Gh} {O : 𝕆} (m : s.mode = 0) (c : Conc s g g.A) (o : Den (four s.D) s.ns g 0 O) (f : fro O ≤ fx s.nb) (l : v ≤ (-1) ^ s.sg * s.c * avg O)
  | loop {g : Gh} {l : List ℕ} {O : 𝕆} (m : s.mode = 1) (r : Ready s g l O)
    (l : v ≤ (-1) ^ s.sg * (s.c * avg (num (site s.x) * O) + (s.cc - s.c) * slice (ups g.κ) (site s.x) O 2))
  | insert {g : Gh} {O : 𝕆} (m : s.mode = 2) (c : Conc s g g.A) (e : Ent s.p) (x : Safe s.x) (q : 0 < s.q ∧ s.q ≤ em s.p)
    (o : Pend (s.ns - em s.p) (pos s.x + arm s.p ·) s.q (Den (four s.D) s.ns g) O) (f : fro O ≤ fx s.nb) (l : v ≤ (-1) ^ s.sg * s.c * avg O)
  | holes {H : List ℕ} (m : s.mode = 3) (p : Pk s.H H) (e : Pk s.A [] ∧ Pk s.B [] ∧ Pk s.I []) (k : ∀ v ∈ H, isSite v)
    (z : H.length = s.h ∧ s.a = 0 ∧ s.b = 0 ∧ s.ni = 0 ∧ s.nb = 1048576 ∧ s.D 0 = 0 ∧ s.D 2 = 0) (l : v ≤ (-1) ^ s.sg * s.c * (1 - avg (holesOp H)))

noncomputable def Roomy (n : Cap) (s : St) : Prop := s.a ≤ 3 * n.A ∧ s.b ≤ 3 * n.A ∧ s.h ≤ 3 * n.H ∧ s.ni ≤ 3 * n.I
noncomputable def Sound (go : St → ℕ) (s : St) : Prop := ∀ {v}, Worth s v → v ≤ s.bud → Spends (s.j ≤ ·) s.bud v fun d => go {s with d}
noncomputable def Go (n : Cap) (go : St → ℕ) : Prop := ∀ s, Roomy n s → Sound go s

noncomputable abbrev Fits (n : Cap) (s : St) : Prop := (s.a < 3 * n.A ∧ s.b < 3 * n.A ∧ s.h + 2 ≤ 3 * n.H ∧ s.ni < 3 * n.I) ∧ n.A ≤ 14
macro "roomy " f:term : term => `(by have h := $f; dsimp only [Fits, fits, Roomy] at h ⊢; omega)

macro "same" : tactic => `(tactic| (apply le_of_eq; push_cast; ring1!))

section
variable {go : St → ℕ} {F : Draw → St} {v : ℝ} {J : ℕ → Prop} (G : Go n go)
include G
end

end
end Dimer
end

section -- A.Vertex


set_option backward.isDefEq.respectTransparency false
namespace Dimer
noncomputable section
open Finset Numerics
variable [Geo] {X Y : 𝕆} {x y : Pt} {ty : ℕ} {κ : Pt → Kind}

noncomputable def hopOp (x y : Pt) : 𝕆 := ∑ a, an(x, a) * cr(y, a)
noncomputable def exch (x y : Pt) : 𝕆 := ∑ a, ∑ b, E x (some a) (some b) * E y (some b) (some a) - ∑ a, ∑ b, E x (some a) (some b) * E y (some a) (some b)
noncomputable def vop (ty : ℕ) (x y : Pt) : 𝕆 :=
  if ty = 1 then num x else if ty = 2 then pair x y else if ty = 3 then hopOp x y else if ty % 2 = 0 then exch x y else star (pair x y)
noncomputable def vkind (ty : ℕ) (x y z : Pt) : Kind := if z = x then some (role ty 2 = 2, ty ≠ 2) else if z = y ∧ ty ≠ 1 then some (role ty 3 = 2, 4 ≤ ty) else none

noncomputable def vtx (t : ℕ) : ℝ := if t = 0 then 0 else (-1) ^ (t + 1)
noncomputable def opt (p : Prop) [Decidable p] (x : Pt) (a : Fin 3) : 𝕆 := if p then cr(x, a) else if a = 0 then 1 else 0
noncomputable def outOp (ty : ℕ) (x y : Pt) (a b : Fin 3) : 𝕆 := ∑ c : Fin 3, ∑ d : Fin 3, vtx (vertex ty a b c d) • (opt (role ty 2 = 2) x c * opt (role ty 3 = 2) y d)

variable (n : x ≠ y)
include n

variable (t : 0 < ty ∧ ty < 8)
include t

end
end Dimer
end

section -- A.Kernel

set_option backward.isDefEq.respectTransparency false
namespace Dimer
noncomputable section
open Finset Numerics
variable [Geo] {ty p k w q col : ℕ} {K : ℕ → ℕ}

noncomputable def Allowed (ty p k : ℕ) : Prop := if role ty p = 3 then k < NE else if role ty p = 1 then k < NE + 2 else k = NE + role ty p
structure Valid (ty : ℕ) (K : ℕ → ℕ) : Prop where
  t : 0 < ty ∧ ty < 8
  role : ∀ p < 4, Allowed ty p (K p)
  flag : ∀ p < 4, ¬badFlag ty p (flag (ent (K p)))

noncomputable def gone (ty p w : ℕ) : List ℕ := if 2 ≤ p ∨ em w = 0 then [] else if 6 ≤ ty then [ea w, eb w] else [ea w]
noncomputable def Coded (r : List ℕ) (w q : ℕ) : Prop := ∃ κ : Fin (em w) → Fin 3, code κ = q ∧ ∀ s : Fin (em w), s.1 ∈ r → κ s = 0
noncomputable def cof (w q : ℕ) : ℝ := if em w = 0 then if q = 0 then 1 else 0 else coef w q
noncomputable def zof (w q : ℕ) : ℝ := if em w < 2 then 1 else -coef w q
noncomputable def fac (ty p w : ℕ) (a b c d : Fin 3) (q : ℕ) : ℝ :=
  if p = 0 then cof w (a * 3 ^ ea w + if 6 ≤ ty then b * 3 ^ eb w + q else q) else if p = 1 then if 6 ≤ ty then 1 else cof w (b * 3 ^ ea w + q)
  else if (if p = 2 then c else d).1 = (if role ty p = 2 then q % 4 else 0) then zof w q else 0
noncomputable def kR (ty : ℕ) (K : ℕ → ℕ) (col : ℕ) : ℝ := ∑ a : Fin 3, ∑ b : Fin 3, ∑ c : Fin 3, ∑ d : Fin 3,
  vtx (vertex ty a b c d) * ∏ p ∈ range 4, fac ty p (ent (K p)) a b c d (col / 65536 ^ p % 65536)

noncomputable def Close (v : ℕ) (x e : ℝ) : Prop := Near v x e ∧ |x| ≤ 3

end
end Dimer
end

section -- A.Term

set_option backward.isDefEq.respectTransparency false
namespace Dimer
noncomputable section
open Finset Numerics
variable [Geo] {ty p k w q s n : ℕ} {K A : ℕ → ℕ} {l : List ℕ} {X : 𝕆}

noncomputable def base (p : ℕ) : Pt := pos (X0 + p % 2 * 128)
noncomputable def frame (p : ℕ) := iso (base p) (p % 2 * 3)
noncomputable def spotAt (p w s : ℕ) : Pt := frame p (if em w = 1 then 0 else arm w s)
noncomputable def full (p k : ℕ) : 𝕆 := if k < NE then tn (em (ent k)) (fun s => frame p (arm (ent k) s)) (coef (ent k)) else 1
noncomputable def cover (p k : ℕ) : Finset Pt := (range (em (ent k))).image fun s => frame p (arm (ent k) s)

noncomputable def sl (ty p w : ℕ) : List ℕ := let t := if 6 ≤ ty then eb w else 15
  if p = 0 then (List.range (first ty w)).map fun i => skip (max (ea w) t) (skip (min (ea w) t) i)
  else if p = 1 then (List.range (em w - 1)).map (skip (ea w)) else .range (em w)
noncomputable def legList (ty : ℕ) (K : ℕ → ℕ) := (List.range 4).flatMap fun p => (sl ty p (ent (K p))).map (legAt p (ent (K p)))
noncomputable def legN (v : ℕ) : Leg ℕ := ⟨spots (v / 16384), true, site v⟩
noncomputable def core (ty : ℕ) (K : ℕ → ℕ) : 𝕆 := net 1 ((legList ty K).map legN) (kR ty K)
noncomputable def piece (ty p k : ℕ) (a b c d : Fin 3) : 𝕆 := net 1 (slots (spotAt p (ent k)) (sl ty p (ent k))) (fac ty p (ent k) a b c d)
noncomputable def stripped (ty k l : ℕ) (a b : Fin 3) := piece ty 0 k a b 0 0 * piece ty 1 l a b 0 0
noncomputable def mid (ty k l : ℕ) : 𝕆 := ∑ a, ∑ b, outOp ty (base 0) (base 1) a b * stripped ty k l a b
noncomputable def zop (p k : ℕ) : 𝕆 := if k < NE then -full p k else 1
noncomputable def hold (p k : ℕ) : 𝕆 := if k = NE + 1 then hole(base p) else 1

noncomputable def stack (S : ℕ → List (Leg ℕ)) (n : ℕ) : List (Leg ℕ) := (List.range n).flatMap fun p => (S p).map (.map (.mulRight (65536 ^ p)))

namespace Valid
variable (V : Valid ty K)
include V

end Valid

end
end Dimer
end

section -- A.Tree

set_option backward.isDefEq.respectTransparency false
namespace Dimer
noncomputable section
open Finset Numerics
variable [Geo] {ty p k n a b c d : ℕ} {X Y : 𝕆} {Λ : 𝕆 →ₗ[ℝ] ℝ}

structure Probe (Λ : 𝕆 →ₗ[ℝ] ℝ) : Prop where
  iso t g O : Λ (relabel (iso t g) O) = Λ O
  ker {O O' : 𝕆} : O * Ψ = O' * Ψ → Λ O = Λ O'

open Classical in
noncomputable def wt (ty p k : ℕ) : ℝ := if badFlag ty p (flag (ent k)) then 0 else heft (ent k)
noncomputable def term (ty a b c d : ℕ) : 𝕆 := hold 0 c * hold 1 d * (zop 0 c * zop 1 d * mid ty a b)
noncomputable def seg (lo hi : ℕ) := Ico (sk lo) (sk hi)
noncomputable def rng (n p : ℕ) := seg (blo n p) (bhi n p)
noncomputable def Tf (p f : ℕ) : 𝕆 := ∑ k ∈ range NE, (if flag (ent k) = f then heft (ent k) else 0) • full p k
noncomputable def cell : 𝕆 := num (base 0) + (2 : ℝ) • bond (base 0) (base 1)
section
variable (Λ)
noncomputable def tval (ty a b c d : ℕ) : ℝ := wt ty 0 a * wt ty 1 b * wt ty 2 c * heft (ent d) * Λ (term ty a b c d)
noncomputable def boxVal (ty : ℕ) (A B C D : Finset ℕ) : ℝ := ∑ a ∈ A, ∑ b ∈ B, ∑ c ∈ C, ∑ d ∈ D, tval Λ ty a b c d
noncomputable def nodeVal (n : ℕ) : ℝ := bwt n * boxVal Λ (bty n) (rng n 0) (rng n 1) (rng n 2) (rng n 3)
noncomputable def wordVal (v : ℕ) : ℝ := bwt (tnode v) * (bpos (tnode v) * tval Λ (bty (tnode v)) (member v 0) (member v 1) (member v 2) (member v 3))
noncomputable def groupVal (g : ℕ) : ℝ := ∑ t ∈ range (gstart (g + 1) - gstart g), wordVal Λ (tsorted (gstart g + t))
end

macro "splits" : tactic => `(tactic| split_ifs <;> omega)
noncomputable def rootRange (ty p : ℕ) := if role ty p = 3 then range NE else {NE + role ty p}
section
variable (I : Probe Λ) (t : 0 < ty ∧ ty < 8) (ha : Allowed ty 0 a) (hb : Allowed ty 1 b) (hc : Allowed ty 2 c) (hd : Allowed ty 3 d)
include I t ha hb

include hc hd

end

noncomputable def mir (k : ℕ) := if k < NE then mirror k else k
noncomputable def mirrorMap := iso (base 0 - rotv 1 (base 0)) 1

structure Leaf (n : ℕ) : Prop where
  lt : n < NN
  ok : ∀ p < 4, ¬badFlag (bty n) p (segf (blo n p)) ∧ uniformAt n p ∧ rangeOk n p

noncomputable def nthOf (n j : ℕ) : ℕ → ℕ := at0 [j / width n 3 / width n 2 / width n 1 * bpos n, j / width n 3 / width n 2 % width n 1, j / width n 3 % width n 2, j % width n 3]

end
end Dimer
end

section -- A.Resid

set_option backward.isDefEq.respectTransparency false
namespace Dimer
noncomputable section
open Finset Numerics
variable [Geo] {ty m k w x : ℕ} {K A F : ℕ → ℕ} {r : (Fin m → Fin 3) → ℝ}

noncomputable def size (x : ℕ) (F : ℕ → ℕ) : ℝ := x * F 0 * F 1 / 2 ^ 40 * F 2 / 2 ^ 40 * F 3 / 2 ^ 40

namespace Arity
variable (h : Arity m)
include h

end Arity

noncomputable def part4 (x v : ℕ) := if v = 0 then x * 4 else biased (x * 4) (smul (x * 2) v)
end
end Dimer
end

section -- A.Draws

set_option backward.isDefEq.respectTransparency false
namespace Dimer
noncomputable section
open Finset Numerics Chance
variable [Geo] {O : 𝕆} {g : Gh} {l : List ℕ} {k x y w : ℕ} {n : Cap} {s : St} {go : St → ℕ} {S : Finset Pt} {ω : ℝ}

section
variable (rd : Ready s g l O) (ft : Fits n s)
include rd

include ft

end

end
end Dimer
end

section -- A.Walk

set_option backward.isDefEq.respectTransparency false
namespace Dimer
noncomputable section
open Finset Numerics Chance
variable [Geo] {O : 𝕆} {g : Gh} {l : List ℕ} {u y : ℕ} {n : Cap} {s : St} {go : St → ℕ} {val : ℝ}

section
variable (G : Go n go) (ft : Fits n s) (lv : val ≤ s.bud)
include G ft lv

end

noncomputable def SoundT (go : Tight → ℕ) (t : Tight) : Prop := fits ⟨4, 14, 14, 14, 11⟩ (loosen t) → Sound (fun s => go {t with d := s.d}) (loosen t)

end
end Dimer
end

section -- A.Play


namespace Dimer
noncomputable section
open Finset Chance MeasureTheory ENNReal Numerics
variable {I J K : ℕ → Prop} {X Y : Draw → ℝ} {j : ℕ}

structure Fair (I : ℕ → Prop) (X : Draw → ℝ) : Prop where
  meas : Measurable[known I] X
  mean : ∫⁻ d, .ofReal (X d).exp ∂law ≤ 1

namespace Fair
variable (x : Fair J X)
include x
end Fair

variable [Fact Facts]
end
end Dimer
end

section -- A.Sample



set_option backward.isDefEq.respectTransparency false
namespace Dimer
noncomputable section
open Finset Numerics Chance
variable [Geo] {b i p bud : ℕ} {S : Src} {O : 𝕆} {U : ℕ → ℕ} {Λ : 𝕆 →ₗ[ℝ] ℝ} {M : Type} [AddCommGroup M] [Module ℝ M]

noncomputable abbrev srcA (S : Src) := legs S.ty fun p => ent (S.K p)
noncomputable def heldList (S : Src) := (if S.K 2 = NE + 1 then [X0] else []) ++ if S.K 3 = NE + 1 then [X0 + 128] else []
noncomputable def srcGh (S : Src) : Gh := ⟨legList S.ty S.K, [], heldList S, [],
  kmul (kon ((legList S.ty S.K).map site).toFinset true false) (kon ((heldList S).map pos).toFinset false false), fun i => if i = 0 then kR S.ty S.K else 1⟩

@[irreducible] noncomputable def residOp (c : ℕ) := Classical.epsilon fun R : 𝕆 => c < NC → R ∈ Sh (kon (cover 0 (target c)) true false) ∧ fro R ≤ resid c ∧ ∀ Λ, Probe Λ → Λ R = 2 ^ 54 * groupVal Λ c
noncomputable def quad (a b c d p : ℕ) := at0 [a, b, c, d] (p % 4)
noncomputable def among (b p : ℕ) (f : ℕ → M) : M := ∑ k ∈ rng b p, (emass (ent k) / units b p : ℝ) • f k
noncomputable def mean (n : ℕ) (f : (ℕ → ℕ) → M) : M := if n < NN then among n 0 fun a => among n 1 fun b => among n 2 fun c => among n 3 fun d => f (quad a b c d) else f 0
noncomputable def Pick (b i : ℕ) (U : ℕ → ℕ) := b < NB ∧ i < blen b ∧ (b < NN → ∀ p < 4, U p ∈ rng b p)
noncomputable def srcOp (b i : ℕ) (S : Src) : 𝕆 :=
  if b < NN + 5120 then hold 0 (S.K 2) * hold 1 (S.K 3) * core S.ty S.K else (S.x : ℝ)⁻¹ • residOp (rstart (b - (NN + 5120)) + i)
noncomputable def share (f : Src → 𝕆 → M) (b i : ℕ) (S : Src) : M := if clash (srcLegs S) (srcA S) = 0 then size S.x S.F • f S (srcOp b i S) else 0
noncomputable def total (f : Src → 𝕆 → M) : M := ∑ b ∈ range NB, ∑ i ∈ range (blen b), mean b fun U => share f b i (source b i U)

structure Drawn (b : ℕ) (S : Src) (O : 𝕆) : Prop where
  bin : b < NB ∧ blen b ≠ 0 ∧ srcLoad S ≤ bload b ∧ srcLegs S = bsize b
  legs : 0 < srcLegs S ∧ srcLegs S ≤ 20 ∧ srcLegs S % 2 = 0
  valid : Valid S.ty S.K
  F : ∀ p < 4, S.F p ≤ 1099511627776
  ghost : S.ghost = 0 ∨ S.ghost = 100
  op : if clash (srcLegs S) (srcA S) = 0 then Den (four (descr S)) S.ghost (srcGh S) 0 O ∧ fro O ≤ fx (srcNorm S) else O = 0

noncomputable abbrev Item (b S O) := Drawn b S O ∧ clash (srcLegs S) (srcA S) = 0

noncomputable def Ecc : ℝ := ∑ n ∈ range NN, (if kind n = 3 then bwt n / 100 * (∏ p ∈ range 4, heft (ent (bfirst n p))) * kR (bty n) (bfirst n) 0 else 0) - 3 / 4

noncomputable abbrev Ham := ham (torus Geo.L Geo.L)

noncomputable def sgn : ℝ := (-1) ^ min modulus 1

end
end Dimer
end

section -- A.Symm



set_option backward.isDefEq.respectTransparency false
namespace Dimer
noncomputable section
open Finset Numerics

noncomputable def nearby : Finset ℕ := {l ∈ range 2432 | tprime l ≠ 0}
noncomputable def tz (l : ℕ) : ℚ := (-1) ^ (parity l % 2) * tprime l / 8192
section
variable {V : Type} [Fintype V] [DecidableEq V]
noncomputable def rx (σ : Equiv.Perm (V → Q)) : Op V ≃ₐ[ℝ] Op V := ofMat.symm.trans <| (Matrix.reindexAlgEquiv ℝ ℝ σ).trans ofMat
noncomputable def sym (φ : Equiv.Perm V) (π : Equiv.Perm (Fin 3)) := rx (φ.arrowCongr π.optionCongr)
end

variable [Geo] {l g : ℕ} {x y t : Pt}
noncomputable def tw (x y : Pt) : ℝ := ∑ l ∈ nearby, if x + off l = y then (tz l : ℝ) else 0

structure Sym (Λ : 𝕆 →ₗ[ℝ] ℝ) : Prop where
  pos O : 0 ≤ Λ (star O * O)
  adj O : Λ (star O) = Λ O
  inv t {g} (h : g < 8) π O : Λ (sym (iso t g) π O) = Λ O

end
end Dimer
end

section -- A.Conv


set_option backward.isDefEq.respectTransparency false
namespace Dimer
noncomputable section
open Finset Numerics Chance
variable [Geo] {M N : Type} [AddCommGroup M] [Module ℝ M] [AddCommGroup N] [Module ℝ N] {F G : Finset Pt → 𝕆 → M} {A S T Z : Finset Pt} {O : 𝕆}
  {x y i m : ℕ} {l : List ℕ} {g : Gh} {s u : St} {W : Ket} {ω ν Ω : ℝ} {D : ℕ → ℕ}

theorem erase_two {x y} (h : x ∈ A) : (A.erase x).erase y ⊂ A := (erase_subset ..).trans_ssubset (erase_ssubset h)

noncomputable def conv (F : Finset Pt → 𝕆 → M) (A : Finset Pt) (O : 𝕆) : M :=
  F A O + (#A : ℝ)⁻¹ • ∑ x ∈ A.attach, ∑ y, tw x y • conv F ((A.erase x).erase y) (star (pair x.1 y) * O)
termination_by #A
decreasing_by exact card_lt_card (erase_two x.2)

noncomputable def Taboo (W : Ket) (T : Finset Pt) := ∀ {y}, isSite y → loose' W y = if pos y ∈ T then 0 else 1

structure Plain (g : Gh) : Prop where
  (A : ∀ v ∈ g.A, v / 16384 < 40) (B : ∀ v ∈ g.B, v / 16384 < 40) (I : ∀ v ∈ g.I, v / 16384 = 1 ∧ v / 128 % 128 < 40 ∧ v % 128 < 40)
  H x : g.κ x = some (false, false) → x ∈ g.H.map pos
  K : g.K 1 0 = 1
  len : g.A.length + g.B.length + 2 * g.I.length ≤ 20 ∧ g.H.length ≤ 2 + g.B.length + 2 * g.I.length

structure Live (s : St) (D : ℕ → ℕ) (m : ℕ) (g : Gh) (O : 𝕆) (ω ν Ω : ℝ) : Prop where
  (cn : Conc s g g.A) (pl : Plain g) (den : Den (four D) m g 0 O) (c : s.c ≤ ω) (cc : ω ≤ s.cc)
  (pos : 0 ≤ ν) (nb : ν * fro O ≤ fx s.nb) (load : ω * (ν * fro O) ≤ Ω)

noncomputable abbrev kin (s u : St) (d : Draw) : St := {u with d, bud := s.bud, mode := s.mode, p := s.p, q := s.q, ns := s.ns, D := s.D}

end
end Dimer
end

section -- A.Merge

set_option backward.isDefEq.respectTransparency false
namespace Dimer
noncomputable section
open Finset Numerics Chance
variable [Geo] {O K X : 𝕆} {x y p i j m n v r : ℕ} {l : List ℕ} {g γ : Gh} {s k : St} {W : Ket} {ω ν Ω ω' Ω' val : ℝ} {D : ℕ → ℕ} {a b z : Pt} {ψ : Pt ≃ Pt}
  {C : S3 → Env} {R R' : (S3 → Env) → 𝕆 → Prop} {Δ : (ℕ × ℕ) × ℕ × ℕ}

noncomputable def offAt (j : ℕ) : Pt := ((j / 20 : ℕ), j)
noncomputable def lay (r : ℕ) (a b : Pt) := iso (b - rotv r a) r
noncomputable def itemOf (y : Pt) (v : ℕ) : Env × (Fin 3 → 𝕆) :=
  if 64 ≤ v / 16384 then (place (v / 16384 - 24), (an(y, ·))) else if v / 16384 = 1 then (place (v / 128 % 128) + place (v % 128), 1) else
  if v / 16384 = 0 then (0, (if · = 0 then hole(y) else 0)) else (place (v / 16384 + 38), (cr(y, ·)))
noncomputable def Act (t : Env × (Fin 3 → 𝕆)) (R : (S3 → Env) → 𝕆 → Prop) (C : S3 → Env) (O : 𝕆) : Prop :=
  ∃ X : Fin 3 → 𝕆, (∀ c, R (C + orbit c t.1) (X c)) ∧ O = ∑ c, t.2 c * X c
noncomputable def items (ψ : Pt ≃ Pt) (l : List ℕ) := l.map fun v => itemOf (ψ (site v)) v

section
variable {L : List (Env × (Fin 3 → 𝕆))}
end

noncomputable def workList (g : Gh) := g.B.map (32768 + ·) ++ (g.H ++ (g.A.map (1048576 + ·) ++ g.I.map (5160 + ·)))
noncomputable def toKet : Env →+ Env := (AddMonoidHom.single _ 1).comp (Pi.evalAddMonoidHom _ 0)

section
variable (w : WF γ) (pl : Plain γ)
include w pl

end

end
end Dimer
end

section -- A.Profile

set_option backward.isDefEq.respectTransparency false
namespace Dimer
noncomputable section
open Finset Numerics
variable [Geo] {M : Type} [AddCommMonoid M] {A B : Finset Pt} {a b z : Pt} {x y i j n q r g h t : ℕ} {l l' : List ℕ} {k : St} {F : Equiv.Perm Pt → M} {f : ℕ → ℕ}

noncomputable def compose (g r : ℕ) := g ^^^ if g < 4 then r else r / 4 * 4 + r % 2 * 2 + r / 2 % 2
noncomputable def lays (A : Finset Pt) (x : Pt) (F : Equiv.Perm Pt → M) := ∑ g ∈ range 8, ∑ a ∈ A, F (lay g x a)
noncomputable def lap (A B : Finset Pt) (φ : Equiv.Perm Pt) := #{y ∈ B | φ y ∈ A}
noncomputable def covers (A : Finset Pt) (x y : Pt) : ℕ := lays A x (if · y ∈ A then 1 else 0)

noncomputable def laid (l : List ℕ) (x : Pt) (F : Equiv.Perm Pt → M) (q i : ℕ) : M := if q / 8 * 12 + i < l.length then F (lay (q % 8) x (site (at0 l (q / 8 * 12 + i)))) else 0
noncomputable def packed (f : ℕ → ℕ) := ∑ i ∈ range 12, 32 ^ i * f i

section
variable (sd : Side l A) (le : l.length ≤ 20)
include sd le

variable (pk : Pk k.A l)
include pk

end

end
end Dimer
end

section -- A.Block

set_option backward.isDefEq.respectTransparency false
namespace Dimer
noncomputable section
open Finset Numerics Chance
variable [Geo] {M : Type} [AddCommGroup M] [Module ℝ M] {O K : 𝕆} {A B S : Finset Pt} {a b : Pt} {x p r e h t bud : ℕ} {l : List ℕ} {s k : St} {g γ : Gh} {ω ω' Ω : ℝ}

noncomputable def dot (K : 𝕆) : 𝕆 →ₗ[ℝ] ℝ := innerₗ 𝕆 (K * Ψ) ∘ₗ .mulRight ℝ Ψ
noncomputable def centred (e : Bool) (A : Finset Pt) (O : 𝕆) : 𝕆 :=
  bif e then (if A = ∅ then 48 else 0 : ℝ) • O else (8 * #A : ℝ)⁻¹ • ∑ x ∈ A, ∑ g ∈ range 8, relabel (lay g x 0) O
noncomputable def overlap (A : Finset Pt) (K : 𝕆) (S : Finset Pt) (O : 𝕆) := ∑ e, dot (centred e A K) (centred e S O)
noncomputable def cross (A : Finset Pt) (K : 𝕆) (x : Pt) (φ : Equiv.Perm Pt) (S : Finset Pt) (O : 𝕆) : ℝ :=
  if (if A = ∅ then S = ∅ else x ∈ S) then 2 ^ 24 / (max #S 1 : ℕ) * avg (star (relabel φ.symm K) * O) else 0
noncomputable def gathered (F : Finset Pt → 𝕆 → M) := total fun S => conv F (ups (srcGh S).κ)
noncomputable def residual (e : Bool) := gathered (centred e)
noncomputable def resNorm : ℝ := √(∑ e, ‖residual e * Ψ‖ ^ 2)

noncomputable abbrev Alive (s : St) (g O ω Ω) := Live s s.D s.ns g O ω 1 Ω
structure Fresh (s : St) (h : ℕ) : Prop where
  (lt : h < 10) (a : 2 * (h + 1) = s.a) (b : s.b = 0) (f : 20 ≤ s.f) (sg : s.sg = 0) (j : s.j = 7) (p : s.p = 441) (mode : s.mode = 0)

noncomputable def topOf (k : St) (h : ℕ) := if k.a = 0 then pot k.b (2 * (h + 1)) 0 0 else
  needs (profile (atlas k) k) k.a ((k.a * 21 + k.b) * 10 + h)

end
end Dimer
end

section -- A.Word

set_option backward.isDefEq.respectTransparency false
namespace Dimer.Word
noncomputable section
open Finset Numerics
noncomputable def qOf (n : ℕ) : Q := if n = 0 then none else some (.ofNat 3 (n - 1))
noncomputable def tint (p : ℕ) : Equiv.Perm (Fin 3) := .addRight (.ofNat 3 p) * if p / 3 % 2 = 1 then .neg _ else 1
variable [Geo] {w v d f cx cy g : ℕ} {Λ : 𝕆 →ₗ[ℝ] ℝ}
noncomputable def pt (s : ℕ) : Pt := ((s / 10 % 10 : ℕ), (s % 10 : ℕ))
noncomputable def dg (d : ℕ) : 𝕆 := E (pt (d / 16)) (qOf (d / 4 % 4)) (qOf (d % 4))
omit [Geo] in
theorem cdr_lt (h : ¬w < 2) : cdr w < w := by rw [cdr_eq]; /-> ⊢ (w - 2) / 1600 + 1 < w -/ omega
noncomputable def den (w : ℕ) : 𝕆 := if h : w < 2 then w else dg (car w) * den (cdr w)
decreasing_by exact cdr_lt h

noncomputable def fl (c b : ℕ) : Equiv.Perm (ZMod Geo.L) := if b % 2 = 1 then .subLeft (c : ZMod Geo.L) else 1
noncomputable def spin (cx cy g : ℕ) : Equiv.Perm Pt := (if g / 4 % 2 = 1 then .prodComm _ _ else 1) * (fl cx (g / 2)).prodCongr (fl cy g)
noncomputable abbrev move (cx cy g : ℕ) := sym (spin cx cy g) (tint (g / 8 % 6))

end
end Word
end Dimer
end

section -- A.Sos

set_option backward.isDefEq.respectTransparency false
namespace Dimer.Word
noncomputable section
open Finset Numerics
variable [Geo] {Λ : 𝕆 →ₗ[ℝ] ℝ}

noncomputable def row (u : ℕ) : 𝕆 := ∑ e ∈ range (oneCount u), oneCoef u e • den (oneWord u e)

noncomputable def flipBy (g : Fin 8) := move 9 8 (g % 4 + g / 4 * 24)

noncomputable def form (Λ : 𝕆 →ₗ[ℝ] ℝ) (c : ℕ) (X Y : 𝕆) : ℝ := ∑ g : Fin 8, (-1) ^ bitdot c g * Λ (star (flipBy g X) * Y)

noncomputable def root (r k : ℕ) : ℝ := if k < facLen r then sv (Numerics.fac (facAt r + k)) * 2 ^ 21 else 0

end
end Word
end Dimer
end

section -- A.Cover

set_option backward.isDefEq.respectTransparency false
namespace Dimer.Mirror
noncomputable section
open Finset Matrix
variable {V : Type} [Fintype V] [DecidableEq V] {M N k : ℕ} [NeZero M] [NeZero N] [NeZero k] {e : ℝ}

noncomputable def ofOp (X : Op V) (f : V → Mat) : ℝ := ⟪X, ten f * X⟫

noncomputable def excess (e : ℝ) := link (V := V) ((1 / 4 : ℝ) • (∑ c, single (some c) (some c) 1 - (3 / 4 + e) • 1))
noncomputable def energy (e : ℝ) (ω : (ZMod M × ZMod N → Mat) → ℝ) : ℝ := ∑ x, ∑ i, excess e ω x (torus M N i x)

noncomputable abbrev Half (k N : ℕ) := ZMod k × ZMod N × Fin 10

noncomputable def arc (G : V → V → ℝ) (c : ZMod N → Fin 10 → V) (v : ZMod N) : ℝ :=
  ∑ u, G (c v u) (c (v + 1) u) + ∑ u : Fin 9, G (c v u.castSucc) (c v u.succ)

open Sum
end
end Mirror
end Dimer
end

section -- A.Limit

namespace Dimer
noncomputable section
open Finset

noncomputable def perCell (n : ℕ) : ℝ := Problem.groundEnergy (n + 1) / ((n : ℝ) + 1) ^ 2

variable {V : Type} [Fintype V] [DecidableEq V]

end
end Dimer
end

section -- A.Lower





set_option backward.isDefEq.respectTransparency false
namespace Dimer
open Finset Numerics Chance

noncomputable section
variable [Geo] {O : 𝕆} {x t : Pt}

noncomputable def everywhere (x : Pt) : 𝕆 →ₗ[ℝ] 𝕆 := lays univ x fun φ => (relabel φ).toLinearMap
noncomputable def spreadOut (e : Bool) : 𝕆 →ₗ[ℝ] 𝕆 :=
  bif e then (48⁻¹ : ℝ) • everywhere 0 else (8 : ℝ) • ∑ t, .mulLeft ℝ (star (dress tw t)) ∘ₗ (relabel (lay 0 0 t)).toLinearMap

end

end Dimer
end
section -- A.Op

namespace Dimer
noncomputable section
open Finset

section
variable {V α β γ R : Type} [Fintype V] [CommRing R]

variable [DecidableEq V] [DecidableEq α] [Fintype α]

end

variable {V : Type} [Fintype V] [DecidableEq V]

theorem inner_def (X Y : Op V) : ⟪X, Y⟫ = ntr (star X * Y) := rfl
theorem sq_norm (X : Op V) : ‖X‖ ^ 2 = ⟪X, X⟫ := (real_inner_self_eq_norm_sq X).symm
theorem inner_mul (A X Y : Op V) : ⟪A * X, Y⟫ = ⟪X, star A * Y⟫ := by simp only [inner_def, star_mul, mul_assoc]
theorem inner_star (X Y : Op V) : ⟪star X, star Y⟫ = ⟪X, Y⟫ := by
  rw [real_inner_comm, inner_def, star_star, ntr_comm, inner_def]
theorem norm_adj (X : Op V) : ‖star X‖ = ‖X‖ := by simp only [norm_eq_sqrt_real_inner, inner_star]

theorem norm_mul_crude : ∀ X Y : Op V, ‖X * Y‖ ^ 2 ≤ 4 ^ Fintype.card V * (‖X‖ ^ 2 * ‖Y‖ ^ 2) := by
  refine ofMat.surjective.forall₂.2 fun M N => ?_
  --> M N : Matrix (V → Q) (V → Q) ℝ
  --> ⊢ ‖ofMat M * ofMat N‖ ^ 2 ≤ 4 ^ Fintype.card V * (‖ofMat M‖ ^ 2 * ‖ofMat N‖ ^ 2)
  simp only [sq_norm, inner_def, ← map_mul, ntr_inner, ← sq]
  --> ⊢ (∑ x, ∑ x_1, (M * N) x_1 x ^ 2) / 4 ^ Fintype.card V ≤ 4 ^ Fintype.card V * ((∑ x, ∑ x_1, M x_1 x ^ 2) / 4 ^ Fintype.card V * ((∑ x, ∑ x_1, N x_1 x ^ 2) / 4 ^ Fintype.card V))
  field_simp
  --> ⊢ ∑ x, ∑ x_1, (M * N) x_1 x ^ 2 ≤ (∑ x, ∑ x_1, M x_1 x ^ 2) * ∑ x, ∑ x_1, N x_1 x ^ 2
  rw [sum_comm, sum_comm (f := fun j i => M i j ^ 2), sum_mul_sum]
  --> ⊢ ∑ y, ∑ x, (M * N) y x ^ 2 ≤ ∑ i, ∑ j, (∑ x, M i x ^ 2) * ∑ x, N x j ^ 2
  gcongr
  --> y : V → Q;  a✝¹ : y ∈ univ;  x : V → Q;  a✝ : x ∈ univ
  --> ⊢ (M * N) y x ^ 2 ≤ (∑ x, M y x ^ 2) * ∑ x_1, N x_1 x ^ 2
  exact sum_mul_sq_le_sq_mul_sq ..

theorem loc_eq (x : V) (M : Mat) : loc x M = ten (Pi.mulSingle x M) := rfl
theorem ten_mul (f g : V → Mat) : ten f * ten g = ten (f * g) := by rw [ten, ten, ← map_mul, kron_mul]; /-> ⊢ ofMat (kron fun x => f x * g x) = ten (f * g) -/ rfl
theorem ten_one : ten (1 : V → Mat) = 1 := by rw [ten, Pi.one_def, kron_one, map_one]
theorem star_ten (f : V → Mat) : star (ten f) = ten (star f) := by rw [ten, star_ofMat, kron_star]; /-> ⊢ ofMat (kron fun x => Matrix.conjTranspose (f x)) = ten (star f) -/ rfl
theorem ntr_ten (f : V → Mat) : ntr (ten f) = ∏ x, (f x).trace / 4 := by simp [ten, ntr_ofMat, trace_kron]
theorem ten_congr {f g : V → Mat} (h : ∀ x, f x = g x) : ten f = ten g := by rw [funext h]

theorem ten_induction {p : Op V → Prop} (t : ∀ (r : ℝ) f, p (r • ten f)) (a : ∀ X Y, p X → p Y → p (X + Y)) :
    ∀ X, p X := by
  refine ofMat.surjective.forall.2 fun M => ?_
  --> M : Matrix (V → Q) (V → Q) ℝ  ⊢ p (ofMat M)
  induction M using Matrix.induction_on with
  --> N : Matrix (V → Q) (V → Q) ℝ;  h : p (ofMat M);  k : p (ofMat N)  ⊢ p (ofMat (M + N))
  | h_add M N h k => simpa using a _ _ h k
  --> σ τ : V → Q;  r : ℝ  ⊢ p (ofMat (Matrix.single σ τ r))
  | h_std_basis σ τ r => simpa [ten, kron_single, ← map_smul] using t r fun x => .single (σ x) (τ x) 1

theorem ten_split (f : V → Mat) (x : V) : ten f = loc x (f x) * ten (Function.update f x 1) := by
  rw [loc_eq, ten_mul]
  --> ⊢ ten f = ten (Pi.mulSingle x (f x) * Function.update f x 1)
  exact ten_congr fun y => by by_cases h : y = x <;> simp [h]

theorem ten_loc {f : V → Mat} {x : V} {M N : Mat} (h : f x * M = N * f x) : ten f * loc x M = loc x N * ten f := by
  simp only [loc_eq, ten_mul]
  --> ⊢ ten (f * Pi.mulSingle x M) = ten (Pi.mulSingle x N * f)
  exact ten_congr fun y => by by_cases e : y = x <;> simp [e, h]

theorem star_loc (x : V) (M : Mat) : star (loc x M) = loc x (star M) :=
  (star_ten _).trans <| ten_congr fun y => by by_cases h : y = x <;> simp [h]

variable {x y : V} {X Y : Op V}

theorem mem_free : X ∈ Free x ↔ ∀ M, loc x M * X = X * loc x M := by simp [Free, Subalgebra.mem_centralizer_iff]
theorem ten_free {f : V → Mat} (h : f x = 1) : ten f ∈ Free x := mem_free.2 fun M => (ten_loc (by simp [h])).symm
theorem loc_free (h : x ≠ y) (M : Mat) : loc y M ∈ Free x := ten_free (by simp [h])
theorem star_free (h : X ∈ Free x) : star X ∈ Free x :=
  mem_free.2 fun M => by simpa [star_loc] using congrArg star (mem_free.1 h (star M)).symm

theorem unit_mul (i j k l : Q) : (.single i j 1 * .single k l 1 : Mat) = if j = k then .single i l 1 else 0 := by
  split_ifs with h <;> simp [h]
@[simp] theorem E_mul (x : V) (i j k l : Q) : E x i j * E x k l = if j = k then E x i l else 0 := by
  simp only [E, ← map_mul, unit_mul, apply_ite (loc x), map_zero]
@[simp] theorem E_mul' (x : V) (i j k l : Q) (X) : E x i j * (E x k l * X) = if j = k then E x i l * X else 0 := by
  simp [← mul_assoc]
@[simp] theorem star_unit (i j : Q) : star (.single i j 1 : Mat) = .single j i 1 := by
  simp [Matrix.star_eq_conjTranspose]
@[simp] theorem star_E (x : V) (i j : Q) : star (E x i j) = E x j i := by simp [E, star_loc]
theorem sum_E (x : V) : ∑ i, E x i i = 1 := by simp only [E, ← map_sum, Matrix.sum_single_one, map_one]
theorem E_free (h : x ≠ y) {i j : Q} : E y i j ∈ Free x := loc_free h _
theorem free_comm (h : X ∈ Free x) (i j : Q) : X * E x i j = E x i j * X := (mem_free.1 h _).symm
theorem free_comm' (h : X ∈ Free x) (i j : Q) (Y) : X * (E x i j * Y) = E x i j * (X * Y) :=
  Commute.left_comm (free_comm h i j) Y

theorem hole_eq (x : V) : hole(x) = 1 - num x := by simp [← sum_E x, num]
@[simp] theorem star_num (x : V) : star (num x) = num x := by simp [num]

theorem resolve (x : V) (X Y : Op V) : X * Y = ∑ i, X * E x i none * (E x none i * Y) := by
  simp only [mul_assoc, E_mul', if_true, ← mul_sum]
  --> ⊢ X * Y = X * ∑ i, E x i i * Y
  rw [← sum_mul, sum_E, one_mul]

theorem norm_rows (x : V) (X : Op V) : ‖X‖ ^ 2 = ∑ i, ‖E x none i * X‖ ^ 2 := by
  simp only [sq_norm, inner_def, star_mul, star_E, ← map_sum, ← resolve]

theorem norm_cols (x : V) (X : Op V) : ‖X‖ ^ 2 = ∑ i, ‖X * E x i none‖ ^ 2 := by
  simp only [← norm_adj (X * _), star_mul, star_E, ← norm_rows, norm_adj X]

theorem norm_E_mul (h : X ∈ Free x) (i j : Q) : ‖E x i j * X‖ ^ 2 = ‖X‖ ^ 2 / 4 := by
  have a (i j) (X : Op V) : ‖E x i j * X‖ ^ 2 = ‖E x none j * X‖ ^ 2 := by simp only [sq_norm, inner_mul]; /-> ⊢ ⟪X, star (E x i j) * (E x i j * X)⟫ = ⟪X, star (E x none j) * (E x none j * X)⟫ -/ simp
  have b (j) : ‖E x none j * X‖ ^ 2 = ‖hole(x) * star X‖ ^ 2 := by
    rw [← free_comm h, ← norm_adj, star_mul, star_E, a]
  rw [a, norm_rows x X]
  --> ⊢ ‖E x none j * X‖ ^ 2 = (∑ i, ‖E x none i * X‖ ^ 2) / 4
  simp [b]

theorem norm_mul_free (S : Finset V) (h : ∀ x ∈ S, X ∈ Free x ∨ Y ∈ Free x) :
    4 ^ #S * ‖X * Y‖ ^ 2 ≤ 4 ^ Fintype.card V * (‖X‖ ^ 2 * ‖Y‖ ^ 2) := by
  induction S using Finset.induction generalizing X Y with
  --> h : ∀ x ∈ ∅, X ∈ Free x ∨ Y ∈ Free x
  --> ⊢ 4 ^ #∅ * ‖X * Y‖ ^ 2 ≤ 4 ^ Fintype.card V * (‖X‖ ^ 2 * ‖Y‖ ^ 2)
  | empty => simpa using norm_mul_crude X Y
  | insert x S hx ih =>
    --> x : V;  hx : x ∉ S
    --> ih : ∀ {X Y : Op V}, (∀ x ∈ S, X ∈ Free x ∨ Y ∈ Free x) → 4 ^ #S * ‖X * Y‖ ^ 2 ≤ 4 ^ Fintype.card V * (‖X‖ ^ 2 * ‖Y‖ ^ 2)
    --> h : ∀ x_1 ∈ insert x S, X ∈ Free x_1 ∨ Y ∈ Free x_1
    --> ⊢ 4 ^ #(insert x S) * ‖X * Y‖ ^ 2 ≤ 4 ^ Fintype.card V * (‖X‖ ^ 2 * ‖Y‖ ^ 2)
    wlog k : Y ∈ Free x generalizing X Y
    --> this : ∀ {X Y : Op V}, (∀ x_1 ∈ insert x S, X ∈ Free x_1 ∨ Y ∈ Free x_1) → Y ∈ Free x → 4 ^ #(insert x S) * ‖X * Y‖ ^ 2 ≤ 4 ^ Fintype.card V * (‖X‖ ^ 2 * ‖Y‖ ^ 2)
    --> k : Y ∉ Free x
    · have := this (X := star Y) (Y := star X) (fun y hy => (h y hy).symm.imp star_free star_free)
        (star_free ((h x (by simp)).resolve_right k))
      --> this : 4 ^ #(insert x S) * ‖star Y * star X‖ ^ 2 ≤ 4 ^ Fintype.card V * (‖star Y‖ ^ 2 * ‖star X‖ ^ 2)
      simpa only [← star_mul, norm_adj, mul_comm] using this
    --> k : Y ∈ Free x
    have := sum_le_sum fun i (_ : i ∈ univ) => @ih (X * E x i none) (hole(x) * Y) fun y hy =>
      have n : y ≠ x := by grind
      (h y (by simp [hy])).imp (mul_mem · (E_free n)) (mul_mem (E_free n))
    --> this : ∑ i, 4 ^ #S * ‖X * E x i none * (hole(x) * Y)‖ ^ 2 ≤ ∑ i, 4 ^ Fintype.card V * (‖X * E x i none‖ ^ 2 * ‖hole(x) * Y‖ ^ 2)
    have e (i) : X * E x i none * (hole(x) * Y) = X * Y * E x i none := by simp [mul_assoc, free_comm k]
    simp only [e, ← mul_sum, ← sum_mul, ← norm_cols, norm_E_mul k] at this
    --> this : 4 ^ #S * ‖X * Y‖ ^ 2 ≤ 4 ^ Fintype.card V * (‖X‖ ^ 2 * (‖Y‖ ^ 2 / 4))
    rw [card_insert_of_notMem hx, pow_succ]
    --> ⊢ 4 ^ #S * 4 * ‖X * Y‖ ^ 2 ≤ 4 ^ Fintype.card V * (‖X‖ ^ 2 * ‖Y‖ ^ 2)
    linarith

theorem cr_comm (x y : V) (c d : Fin 3) : Commute cr(x, c) cr(y, d) := by
  by_cases h : y = x
  --> h : y = x
  · simp [h, commute_iff_eq]
  --> h : ¬y = x
  · exact free_comm (E_free h) _ _

theorem hole_vac (x : V) : hole(x) * vac = vac := by rw [vac, ten_split _ x]; /-> ⊢ hole(x) * ((loc x) (Matrix.single none none 1) * ten (Function.update (fun x => Matrix.single none none 1) x 1)) = (loc x) (Matrix.single none none 1) * ten (Function.update (fun x => Matrix.single none none 1) x 1) -/ exact E_mul' ..
@[simp] theorem E_vac (x : V) (i c) : E x i (some c) * vac = 0 := by rw [← hole_vac x]; /-> ⊢ E x i (some c) * (hole(x) * vac) = 0 -/ simp
theorem star_vac : star (vac : Op V) = vac := (star_ten _).trans (ten_congr (by simp))
theorem vac_ne : (vac : Op V) ≠ 0 := fun h => by simpa [vac, ntr_ten] using congrArg ntr h
@[simp] theorem vac_E (x : V) (i c) : vac * E x (some c) i = 0 := star_injective (by simp [star_vac])
theorem vac_vac : (vac * vac : Op V) = vac := (ten_mul ..).trans (ten_congr (by simp))

variable {W : Type} [Fintype W] [DecidableEq W]

theorem relabel_ten (φ : V ≃ W) (f : V → Mat) : relabel φ (ten f) = ten fun y => f (φ.symm y) := by
  simp only [relabel, ten, AlgEquiv.trans_apply, AlgEquiv.symm_apply_apply]
  --> ⊢ ofMat ((Matrix.reindexAlgEquiv ℝ ℝ (φ.arrowCongr (Equiv.refl Q))) (kron f)) = ofMat (kron fun y => f (φ.symm y))
  congr 1
  --> ⊢ (Matrix.reindexAlgEquiv ℝ ℝ (φ.arrowCongr (Equiv.refl Q))) (kron f) = kron fun y => f (φ.symm y)
  ext σ τ
  --> σ τ : W → Q
  --> ⊢ (Matrix.reindexAlgEquiv ℝ ℝ (φ.arrowCongr (Equiv.refl Q))) (kron f) σ τ = kron (fun y => f (φ.symm y)) σ τ
  simp [kron, ← φ.prod_comp]

@[simp] theorem relabel_loc (φ : V ≃ W) (x M) : relabel φ (loc x M) = loc (φ x) M :=
  (relabel_ten ..).trans <| ten_congr fun y => by simp [Pi.mulSingle_apply, Equiv.symm_apply_eq]
@[simp] theorem relabel_E (φ : V ≃ W) (x i j) : relabel φ (E x i j) = E (φ x) i j := relabel_loc ..
@[simp] theorem relabel_vac (φ : V ≃ W) : relabel φ vac = vac := relabel_ten ..

theorem relabel_star (φ : V ≃ W) : ∀ X, relabel φ (star X) = star (relabel φ X) :=
  ten_induction (fun r f => by simp [star_ten, relabel_ten, Pi.star_def]) (by simp +contextual)
theorem ntr_relabel (φ : V ≃ W) : ∀ X, ntr (relabel φ X) = ntr X :=
  ten_induction (fun r f => by simp only [map_smul, relabel_ten, ntr_ten, ← φ.prod_comp, φ.symm_apply_apply])
    (by simp +contextual)
theorem inner_relabel (φ : V ≃ W) (X Y) : ⟪relabel φ X, relabel φ Y⟫ = ⟪X, Y⟫ := by
  simp only [inner_def, ← relabel_star, ← map_mul, ntr_relabel]
theorem norm_relabel (φ : V ≃ W) (X) : ‖relabel φ X‖ = ‖X‖ := by simp only [norm_eq_sqrt_real_inner, inner_relabel]
theorem relabel_mul (φ ψ : Equiv.Perm V) : ∀ X, relabel φ (relabel ψ X) = relabel (φ * ψ) X :=
  ten_induction (fun r f => by simp only [map_smul, relabel_ten]; rfl) (by simp +contextual)
theorem relabel_one : ∀ X : Op V, relabel 1 X = X :=
  ten_induction (fun r f => by simp only [map_smul, relabel_ten]; rfl) (by simp +contextual)

end
end Dimer
end

section -- A.Model


namespace Dimer
noncomputable section
open Finset Matrix

section
variable {V W α : Type} [Fintype V] [DecidableEq V] [Fintype W] [DecidableEq W] [Fintype α] [DecidableEq α]

@[simp] theorem relabel_num (φ : V ≃ W) (x) : relabel φ (num x) = num (φ x) := by simp [num]
@[simp] theorem relabel_bond (φ : V ≃ W) (x y) : relabel φ (bond x y) = bond (φ x) (φ y) := by simp [bond]

theorem above_relabel (φ : V ≃ W) {s t} (h : ∀ i x, φ (s i x) = t i (φ x)) {e} : Above e (ham s) ↔ Above e (ham t) := by
  have : ham t = relabel φ (ham s) := by simp [ham, ← φ.sum_comp, h]
  simp only [Above, this, (relabel φ).surjective.forall, ← map_mul, inner_relabel, norm_relabel]

theorem above_ofMat {e} (A : Matrix (V → Q) (V → Q) ℝ) : Above e (ofMat A) ↔ AboveM e A := by
  simp only [Above, ofMat.surjective.forall, sq_norm, ← map_mul, inner_def, ntr_inner, ← mul_div_assoc,
    div_le_div_iff_of_pos_right (pow_pos (four_pos (α := ℝ)) _)]
  --> ⊢ (∀ (x : Matrix (V → Q) (V → Q) ℝ), e * ∑ j, ∑ i, x i j * x i j ≤ ∑ j, ∑ i, x i j * (A * x) i j) ↔ AboveM e A
  refine ⟨fun h v => ?_, fun h M => mul_sum (R := ℝ) .. ▸ sum_le_sum fun j _ => h _⟩
  --> h : ∀ (x : Matrix (V → Q) (V → Q) ℝ), e * ∑ j, ∑ i, x i j * x i j ≤ ∑ j, ∑ i, x i j * (A * x) i j
  --> v : (V → Q) → ℝ  ⊢ e * v ⬝ᵥ v ≤ v ⬝ᵥ A *ᵥ v
  have : e * ∑ _ : V → Q, v ⬝ᵥ v ≤ ∑ _ : V → Q, v ⬝ᵥ A *ᵥ v := h fun i _ => v i
  --> this : e * ∑ x, v ⬝ᵥ v ≤ ∑ x, v ⬝ᵥ A *ᵥ v
  simpa [mul_left_comm e] using this

theorem AboveM.conj {e} {A : Matrix V V ℝ} {B : Matrix W W ℝ} (h : AboveM e A) (U : Matrix V W ℂ) (u : Uᴴ * U = 1)
    (k : Uᴴ * (cx A * U) = cx B) : AboveM e B := fun v => by
  --> ⊢ e * v ⬝ᵥ v ≤ v ⬝ᵥ B *ᵥ v
  let w := U *ᵥ fun i => v i
  have this A B (k : Uᴴ * (cx A * U) = cx B) : v ⬝ᵥ B *ᵥ v =
      (fun i => (w i).re) ⬝ᵥ A *ᵥ (fun i => (w i).re) + (fun i => (w i).im) ⬝ᵥ A *ᵥ fun i => (w i).im := by
    trans (star w ⬝ᵥ cx A *ᵥ w).re
    --> ⊢ v ⬝ᵥ B *ᵥ v = (star w ⬝ᵥ cx A *ᵥ w).re
    rw [star_mulVec, ← dotProduct_mulVec, mulVec_mulVec _ _ U, mulVec_mulVec, k]
    --> ⊢ v ⬝ᵥ B *ᵥ v = ((star fun i => ↑(v i)) ⬝ᵥ cx B *ᵥ fun i => ↑(v i)).re
    all_goals clear_value w; simp [dotProduct, mulVec, cx, sum_add_distrib]
  have o := this 1 1 (by simp [u])
  --> o : v ⬝ᵥ 1 *ᵥ v = ((fun i => (w i).re) ⬝ᵥ 1 *ᵥ fun i => (w i).re) + (fun i => (w i).im) ⬝ᵥ 1 *ᵥ fun i => (w i).im
  simp only [one_mulVec] at o
  --> o : v ⬝ᵥ v = ((fun i => (w i).re) ⬝ᵥ fun i => (w i).re) + (fun i => (w i).im) ⬝ᵥ fun i => (w i).im
  rw [o, this A B k, mul_add]
  --> ⊢ ((e * (fun i => (w i).re) ⬝ᵥ fun i => (w i).re) + e * (fun i => (w i).im) ⬝ᵥ fun i => (w i).im) ≤ ((fun i => (w i).re) ⬝ᵥ A *ᵥ fun i => (w i).re) + (fun i => (w i).im) ⬝ᵥ A *ᵥ fun i => (w i).im
  exact add_le_add (h _) (h _)

theorem kronAt_sum (x : V) (M : Matrix α α ℂ) (σ) (f : _ → ℂ) :
    ∑ τ, kronAt x M σ τ * f τ = ∑ b, M (σ x) b * f (Function.update σ x b) := by
  have this τ : kronAt x M σ τ = _ := kron_at x M σ τ
  --> this : ∀ (τ : V → α), (kronAt x) M σ τ = if ∀ (y : V), y ≠ x → σ y = τ y then M (σ x) (τ x) else 0
  refine (Fintype.sum_of_injective _ (Function.update_injective σ x) _ _ (fun τ n => ?_) (by simp +contextual [this])).symm
  --> τ : V → α;  n : τ ∉ Set.range (Function.update σ x)  ⊢ (kronAt x) M σ τ * f τ = 0
  rw [this, if_neg fun h => n ⟨τ x, Function.update_eq_iff.2 ⟨rfl, h⟩⟩, zero_mul]

theorem kronAt_swap (x : V) (M : Matrix α α ℂ) (σ τ) : kronAt x M σ τ = kronAt x Mᵀ τ σ :=
  (kron_at ..).trans <| .trans (by simp [eq_comm]) (kron_at ..).symm

theorem cx_loc (x : V) (M) : cx (ofMat.symm (loc x M)) = kronAt x (cx M) := by
  ext σ τ
  --> σ τ : V → Q  ⊢ cx (ofMat.symm ((loc x) M)) σ τ = (kronAt x) (cx M) σ τ
  simp [loc_eq, ten, cx, kronAt, kron_at, apply_ite Complex.ofReal]
end

namespace Basis
theorem half (a b : G) : (⟨1 / 2, 1 / 2⟩ * a : ℂ) * star (⟨1 / 2, 1 / 2⟩ * b : ℂ) = (a * star b : G) / 2 := by
  rw [star_mul', mul_mul_mul_comm, map_mul, GaussianInt.toComplex_star, div_eq_inv_mul _ (2 : ℂ)]
  --> ⊢ { re := 1 / 2, im := 1 / 2 } * star { re := 1 / 2, im := 1 / 2 } * (GaussianInt.toComplex a * star (GaussianInt.toComplex b)) = 2⁻¹ * (GaussianInt.toComplex a * (starRingEnd ℂ) (GaussianInt.toComplex b))
  congr 1
  --> ⊢ { re := 1 / 2, im := 1 / 2 } * star { re := 1 / 2, im := 1 / 2 } = 2⁻¹
  norm_num [Complex.ext_iff]

theorem u_u : u * uᴴ = 1 ∧ uᴴ * u = 1 := by
  have a : ∀ s t, ∑ i, amp s i * star (amp t i) = if s = t then 2 else 0 := by kdecide
  have b : ∀ i j, ∑ s, amp s j * star (amp s i) = if i = j then 2 else 0 := by kdecide
  constructor <;> ext i j <;>
    simp only [mul_apply, conjTranspose_apply, u, of_apply, mul_comm (star _), half, ← sum_div, ← map_sum, a, b, one_apply] <;>
    split_ifs <;> simp [map_ofNat]

theorem K_eq (a c) : K a c = (if a = 0 then 1 else -1 : ℂ) • cx (gen ℝ false c) + Complex.I • cx (gen ℝ true c) := by
  ext i j
  --> i j : Q
  --> ⊢ K a c i j = ((if a = 0 then 1 else -1) • cx (gen ℝ false c) + Complex.I • cx (gen ℝ true c)) i j
  simp [K, spin, cx, gen, single, apply_ite Complex.ofReal, GaussianInt.toComplex_def', -ite_smul, -ite_mul, -mul_ite, apply_ite GaussianInt.toComplex, mul_add]

theorem K_K : ∑ c, K 0 c * K 1 c = cx ((4 : ℝ) • ∑ c, single (some c) (some c) 1 - (3 : ℝ) • 1) := by
  have : ∑ c, spin 0 c * spin 1 c = of fun i j => if i = j then if i = none then -3 else 1 else 0 := by kdecide
  simp only [K, ← map_mul, ← map_sum, this]
  --> ⊢ GaussianInt.toComplex.mapMatrix (of fun i j => if i = j then if i = none then -3 else 1 else 0) = …
  ext (_ | i) (_ | j) <;> simp [cx, Matrix.sum_apply, single, map_ofNat, ite_and, one_apply]
  --> i j : Fin 3  ⊢ (if i = j then 1 else 0) = ↑(if i = j then 4 else 0) - ↑(if i = j then 3 else 0)
  split_ifs <;> norm_num

variable {V : Type} [Fintype V] [DecidableEq V]
theorem U_U : U (V := V) * (U (V := V))ᴴ = 1 ∧ (U (V := V))ᴴ * U (V := V) = 1 := by
  simp only [U, conjTranspose_submatrix, submatrix_mul_equiv, kron_star, kron_mul, u_u, kron_one, submatrix_one_equiv, and_self]

theorem S_U (x : V) (a c) : S (x, a) c * U (V := V) = U (V := V) * kronAt x (K a c) := by
  have l : ∀ a c s i, ∑ b, pauli c (s a) b * amp (Function.update s a b) i = ∑ j, spin a c j i * amp s j := by kdecide
  ext s σ
  --> s : V × Fin 2 → Bool;  σ : V → Q  ⊢ (S (x, a) c * U) s σ = (U * (kronAt x) (K a c)) s σ
  simp only [mul_apply, mul_comm (U s _), kronAt_swap x _ _ σ, S, kronAt_sum]
  --> ⊢ ∑ b, of (fun a b => GaussianInt.toComplex (pauli c a b)) (s (x, a)) b * U (Function.update s (x, a) b) σ = ∑ b, (K a c)ᵀ (σ x) b * U s (Function.update σ x b)
  have e t τ (h : ∀ y ≠ x, τ y = σ y ∧ ∀ a, t (y, a) = s (y, a)) :
      U t τ = amp (t.curry x) (τ x) * (⟨1 / 2, 1 / 2⟩ * ∏ y ∈ univ.erase x, u (s.curry y) (σ y)) := by
    rw [mul_left_comm, ← mul_assoc]
    --> ⊢ U t τ = { re := 1 / 2, im := 1 / 2 } * … * …
    exact (mul_prod_erase _ _ (mem_univ x)).symm.trans (congrArg _ (prod_congr rfl (by simp +contextual [h, show ∀ t : V × Fin 2 → Bool, t.curry = fun x a => t (x, a) from fun _ => rfl])))
  rw [sum_congr rfl fun b _ => by rw [e _ _ (by simp +contextual)], eq_comm,
    sum_congr rfl fun b _ => by rw [e _ _ (by simp +contextual)]]
  --> ⊢ ∑ b, (K a c)ᵀ (σ x) b * (GaussianInt.toComplex (amp (Function.curry s x) (Function.update σ x b x)) * ({ re := 1 / 2, im := 1 / 2 } * ∏ y ∈ univ.erase x, u (Function.curry s y) (σ y))) = ∑ b, … * (GaussianInt.toComplex (amp (Function.curry (Function.update s (x, a) b) x) (σ x)) * ({ re := 1 / 2, im := 1 / 2 } * ∏ y ∈ univ.erase x, u (Function.curry s y) (σ y)))
  simp [K, ← mul_assoc, ← sum_mul, Function.curry_update, -map_mul, -map_sum, ← map_mul, ← map_sum, ← l]

theorem ex_U {x y : V} {a b} (n : (x, a) ≠ (y, b)) :
    cx (ex (x, a) (y, b)) * U (V := V) = U (V := V) * ((1 / 4 : ℝ) • ∑ c, kronAt x (K a c) * kronAt y (K b c)) := by
  trans (1 / 4 : ℝ) • ∑ c, S (x, a) c * (S (y, b) c * U (V := V))
  swap; /-> ⊢ (1 / 4) • ∑ c, S (x, a) c * (S (y, b) c * U) = U * (1 / 4) • ∑ c, (kronAt x) (K a c) * (kronAt y) (K b c) -/ simp [S_U, ← Matrix.mul_assoc, Matrix.mul_sum]
  --> ⊢ cx (ex (x, a) (y, b)) * U = (1 / 4) • ∑ c, S (x, a) c * (S (y, b) c * U)
  generalize (x, a) = p, (y, b) = q at n
  --> p q : V × Fin 2;  n : p ≠ q  ⊢ cx (ex p q) * U = (1 / 4) • ∑ c, S p c * (S q c * U)
  ext s σ
  --> s : V × Fin 2 → Bool;  σ : V → Q  ⊢ (cx (ex p q) * U) s σ = ((1 / 4) • ∑ c, S p c * (S q c * U)) s σ
  simp only [Matrix.smul_apply, Matrix.sum_apply, mul_apply, S, kronAt_sum, Function.update_of_ne n.symm]
  --> ⊢ ∑ j, cx (ex p q) s j * U j σ = (1 / 4) • ∑ x, ∑ x_1, of (fun a b => GaussianInt.toComplex (pauli x a b)) (s p) x_1 * ∑ x_2, of (fun a b => GaussianInt.toComplex (pauli x a b)) (s q) x_2 * U (Function.update (Function.update s p x_1) q x_2) σ
  trans U (Function.update (Function.update s p (s q)) q (s p)) σ / 2 - U (Function.update (Function.update s p (s p)) q (s q)) σ / 4
  --> ⊢ ∑ j, cx (ex p q) s j * U j σ = U (Function.update (Function.update s p (s q)) q (s p)) σ / 2 - U (Function.update (Function.update s p (s p)) q (s q)) σ / 4
  · simp [cx, ex, apply_ite Complex.ofReal, sub_mul, Equiv.swap_comm p, Equiv.comp_swap_eq_update q p, div_eq_inv_mul]
  --> ⊢ U (Function.update (Function.update s p (s q)) q (s p)) σ / 2 - U (Function.update (Function.update s p (s p)) q (s q)) σ / 4 = …
  cases s p <;> cases s q <;> simp [Fin.sum_univ_three, pauli, GaussianInt.toComplex_def', ← mul_assoc] <;> ring

theorem H_U {s : Fin 2 → V → V} (n : ∀ i x, x ≠ s i x) : cx (H s) * U (V := V) = U (V := V) * cx (ofMat.symm (ham s)) := by
  simp (disch := simp [n]) only [H, ham, map_sum, map_add, map_smul, Matrix.sum_mul, Matrix.add_mul, Matrix.smul_mul, ex_U,
    ← Matrix.mul_smul U, ← Matrix.mul_sum, ← Matrix.mul_add]
  --> ⊢ U * ∑ a, ((1 / 4) • ∑ c, (kronAt a) (K 0 c) * (kronAt a) (K 1 c) + ∑ a_1, ∑ a_2, ∑ a_3, (if a_2 = a_3 then 3 / 10 else 2 / 25) • (1 / 4) • ∑ c, (kronAt a) (K a_2 c) * (kronAt (s a_1 a)) (K a_3 c)) = U * ∑ x, (cx (ofMat.symm (num x - (3 / 4) • 1)) + ∑ x_1, cx (ofMat.symm (bond x (s x_1 x))))
  refine congrArg _ (sum_congr rfl fun x _ => congrArg₂ _ ?_ (sum_congr rfl fun i _ => ?_))
  --> x : V;  x✝ : x ∈ univ
  --> ⊢ (1 / 4) • ∑ c, (kronAt x) (K 0 c) * (kronAt x) (K 1 c) = cx (ofMat.symm (num x - (3 / 4) • 1))
  · simp only [← map_mul, ← map_sum, K_K, ← cx_loc, ← map_smul]
    --> ⊢ cx (ofMat.symm ((loc x) ((1 / 4) • (4 • ∑ c, single (some c) (some c) 1 - 3 • 1)))) = …
    congr 2
    --> ⊢ (loc x) ((1 / 4) • (4 • ∑ c, single (some c) (some c) 1 - 3 • 1)) = num x - (3 / 4) • 1
    simp only [map_smul, map_sub, map_sum, map_one, num, E]
    --> ⊢ (1 / 4) • (4 • ∑ x_1, (loc x) (single (some x_1) (some x_1) 1) - 3 • 1) = ∑ c, (loc x) (single (some c) (some c) 1) - (3 / 4) • 1
    module
  --> x : V;  x✝¹ : x ∈ univ;  i : Fin 2;  x✝ : i ∈ univ
  --> ⊢ ∑ a, ∑ a_1, (if a = a_1 then 3 / 10 else 2 / 25) • (1 / 4) • ∑ c, (kronAt x) (K a c) * (kronAt (s i x)) (K a_1 c) = cx (ofMat.symm (bond x (s i x)))
  simp only [bond, Fintype.sum_bool, Fin.sum_univ_two, Fin.sum_univ_three, K_eq, map_add, map_smul, map_mul, cx_loc,
    add_mul, mul_add, smul_mul_smul_comm, Complex.I_mul_I]
  match_scalars <;> norm_num [coupling]

theorem above {s : Fin 2 → V → V} (n : ∀ i x, x ≠ s i x) {e} : AboveM e (H s) ↔ Above e (ham s) := by
  rw [← ofMat.apply_symm_apply (ham s), above_ofMat]
  --> ⊢ AboveM e (H s) ↔ AboveM e (ofMat.symm (ham s))
  exact ⟨(·.conj U U_U.2 (by simp [H_U n, ← Matrix.mul_assoc, U_U])), (·.conj Uᴴ (by simp [U_U])
    (by rw [conjTranspose_conjTranspose, ← Matrix.mul_assoc, ← H_U n, Matrix.mul_assoc, U_U.1, mul_one]))⟩
end Basis

theorem le_ground (L : ℕ) [NeZero L] [Fact (1 < L)] {e} : e ≤ Problem.groundEnergy L ↔ Above e (ham (torus L L)) := by
  rw [← above_relabel (finTwoArrowEquiv _) (s := fun i x => x + Pi.single i 1) (by simp [Fin.forall_fin_two, torus]),
    ← Basis.above (by simp)]
  --> ⊢ e ≤ Problem.groundEnergy L ↔ AboveM e (Basis.H fun i x => x + Pi.single i 1)
  set H := Basis.H fun i (x : Problem.Cell L) => x + Pi.single i 1
  --> ⊢ e ≤ Problem.groundEnergy L ↔ AboveM e H
  have a ψ p q : Problem.exchange L ψ p q = ψ ⬝ᵥ Basis.ex p q *ᵥ ψ := by
    simp [Problem.exchange, Basis.ex, dotProduct, mulVec, sub_mul, div_eq_inv_mul]
  have b : Problem.energy L = fun ψ => ψ ⬝ᵥ H *ᵥ ψ := funext fun ψ => by
    --> ψ : Problem.State L  ⊢ Problem.energy L ψ = ψ ⬝ᵥ H *ᵥ ψ
    simp only [Problem.energy, a, H, Basis.H, sum_mulVec, add_mulVec, smul_mulVec, dotProduct_sum, dotProduct_add, dotProduct_smul, smul_eq_mul]
  have c (ψ : Problem.State L) : ∑ s, ψ s ^ 2 = ψ ⬝ᵥ ψ := by simp only [sq, dotProduct]
  clear_value H
  rw [Problem.groundEnergy, b, le_csInf_iff, Set.forall_mem_image]
  --> ⊢ (∀ ⦃x : Problem.State L⦄, x ∈ {ψ | ∑ s, ψ s ^ 2 = 1} → e ≤ x ⬝ᵥ H *ᵥ x) ↔ AboveM e H
  · simp only [c]
    --> ⊢ (∀ ⦃x : Problem.State L⦄, x ∈ {ψ | ψ ⬝ᵥ ψ = 1} → e ≤ x ⬝ᵥ H *ᵥ x) ↔ AboveM e H
    refine ⟨fun h v => ?_, fun h v (k : _ = _) => by simpa [k] using h v⟩
    --> h : ∀ ⦃x : Problem.State L⦄, x ∈ {ψ | ψ ⬝ᵥ ψ = 1} → e ≤ x ⬝ᵥ H *ᵥ x
    --> v : ((Fin 2 → ZMod L) × Fin 2 → Bool) → ℝ  ⊢ e * v ⬝ᵥ v ≤ v ⬝ᵥ H *ᵥ v
    obtain z | z := (dotProduct_star_self_nonneg v).eq_or_lt
    --> z : 0 = star v ⬝ᵥ v
    · simp [(dotProduct_self_eq_zero (v := v)).1 z.symm]
    --> z : 0 < star v ⬝ᵥ v
    rw [star_trivial] at z
    --> z : 0 < v ⬝ᵥ v
    simpa [mulVec_smul, ← mul_assoc, ← mul_inv, z.le, z.ne', le_inv_mul_iff₀' z, -_root_.mul_inv_rev] using @h ((√(v ⬝ᵥ v))⁻¹ • v)
  --> ⊢ BddBelow ((fun ψ => ψ ⬝ᵥ H *ᵥ ψ) '' {ψ | ∑ s, ψ s ^ 2 = 1})
  · refine ((isCompact_Icc (a := -1) (b := 1)).bddBelow_image (continuous_id.dotProduct (continuous_const.matrix_mulVec continuous_id)).continuousOn).mono (Set.image_mono fun ψ h => ?_)
    --> ψ : Problem.State L;  h : ψ ∈ {ψ | ∑ s, ψ s ^ 2 = 1}  ⊢ ψ ∈ Set.Icc (-1) 1
    exact forall_and.1 fun s => abs_le.1 ((sq_le_one_iff_abs_le_one _).1 ((single_le_sum (fun _ _ => sq_nonneg _) (mem_univ s)).trans_eq h))
  --> ⊢ ((fun ψ => ψ ⬝ᵥ H *ᵥ ψ) '' {ψ | ∑ s, ψ s ^ 2 = 1}).Nonempty
  · exact ⟨_, Pi.single default 1, by simp [c], rfl⟩

end
end Dimer
end

section -- A.Mirror

set_option backward.isDefEq.respectTransparency false
namespace Dimer
noncomputable section
open Finset Matrix
variable {V W α β : Type} [Fintype V] [DecidableEq V] [Fintype W] [DecidableEq W] [Fintype α] [DecidableEq α] [Fintype β] [DecidableEq β]

@[simp] theorem flip_flip : flipMat * flipMat = 1 := by rw [flipMat, diagonal_mul_diagonal]; /-> ⊢ (diagonal fun i => (if i = none then 1 else -1) * if i = none then 1 else -1) = 1 -/ simp +contextual
@[simp] theorem star_flip : star flipMat = flipMat := by simp [flipMat, star_eq_conjTranspose]
theorem flip_unit (i j : Q) : flipMat * (single i j 1 : Mat) = (if i.isSome = j.isSome then 1 else -1 : ℝ) • (single i j 1 : Mat) * flipMat := by
  ext a b; /-> a b : Q  ⊢ (flipMat * single i j 1) a b = (… * flipMat) a b -/ cases i <;> cases j <;> simp [flipMat, single_apply] <;> grind
@[simp] theorem par_par : (Par * Par : Op V) = 1 := by rw [Par, ten_mul, ← ten_one]; /-> ⊢ ten ((fun x => flipMat) * fun x => flipMat) = ten 1 -/ exact ten_congr (by simp)
@[simp] theorem star_par : star (Par : Op V) = Par := (star_ten _).trans (ten_congr (by simp))
theorem par_E (x : V) (i j) : Par * E x i j = (if i.isSome = j.isSome then 1 else -1 : ℝ) • E x i j * Par := by
  rw [E, Par, ten_loc (f := fun _ => flipMat) (x := x) (flip_unit i j), map_smul]
theorem par_E' (x : V) (i j X) : Par * (E x i j * X) = (if i.isSome = j.isSome then 1 else -1 : ℝ) • E x i j * (Par * X) := by
  simp only [← mul_assoc, par_E]
theorem par_ham (s : Fin 2 → V → V) : Commute Par (ham s) := by
  simp [commute_iff_eq, ham, num, bond, gen, ← E.eq_1, mul_sum, sum_mul, mul_add, add_mul, mul_sub, sub_mul, par_E, par_E', mul_assoc]

theorem bond_comm (x y : V) : bond x y = bond y x := by
  by_cases h : x = y
  --> h : x = y
  exacts [by rw [h], by simp only [bond, fun M => mem_free.1 (loc_free h M)]]
theorem star_ham (s : Fin 2 → V → V) : star (ham s) = ham s := by
  have a c : star (gen ℝ true c) = -gen ℝ true c ∧ star (gen ℝ false c) = gen ℝ false c := by simp [gen, add_comm]
  have (x y : V) : star (bond x y) = bond x y := by nth_rw 1 [bond_comm]; /-> ⊢ star (bond y x) = bond x y -/ simp [bond, star_loc, a]
  simp [ham, this]

namespace Mirror
theorem pur_mem (ψ : (V → Q) → ℝ) : pur ψ ∈ States := AddSubmonoid.subset_closure ⟨ψ, rfl⟩

theorem glue_surj : Function.Surjective (glue (V := V) (W := W)) := fun ψ => ⟨fun σ τ => ψ (Sum.elim σ τ), by ext; /-> x✝ : V ⊕ W → Q  ⊢ glue (fun σ τ => ψ (σ ⊕ᵥ τ)) x✝ = ψ x✝ -/ simp [glue]⟩

theorem pur_glue (c : Matrix (V → Q) (W → Q) ℝ) (f g) : pur (glue c) (Sum.elim f g) = (cᵀ * (kron f * (c * (kron g)ᵀ))).trace := by
  rw [trace_mul_comm]
  --> ⊢ pur (glue c) (f ⊕ᵥ g) = (kron f * (c * (kron g)ᵀ) * cᵀ).trace
  simp only [pur, dotProduct, mulVec, ← (Equiv.sumArrowEquivProdArrow V W Q).symm.sum_comp, Fintype.sum_prod_type, trace, diag_apply, mul_apply, mul_sum, sum_mul]
  --> ⊢ ∑ x, ∑ y, ∑ x_1, ∑ i, glue c ((Equiv.sumArrowEquivProdArrow V W Q).symm (x, y)) * (kron (f ⊕ᵥ g) ((Equiv.sumArrowEquivProdArrow V W Q).symm (x, y)) ((Equiv.sumArrowEquivProdArrow V W Q).symm (x_1, i)) * glue c ((Equiv.sumArrowEquivProdArrow V W Q).symm (x_1, i))) = ∑ x, ∑ x_1, ∑ x_2, ∑ i, kron f x x_2 * (c x_2 i * (kron g)ᵀ i x_1) * cᵀ x_1 x
  congr! 4
  --> x✝³ : V → Q;  a✝³ : x✝³ ∈ univ;  x✝² : W → Q;  a✝² : x✝² ∈ univ;  x✝¹ : V → Q;  a✝¹ : x✝¹ ∈ univ
  --> x✝ : W → Q;  a✝ : x✝ ∈ univ
  --> ⊢ glue c (… (x✝³, x✝²)) * (kron (f ⊕ᵥ g) (… (x✝³, x✝²)) (… (x✝¹, x✝)) * glue c (… (x✝¹, x✝))) = kron f x✝³ x✝¹ * (c x✝¹ x✝ * (kron g)ᵀ x✝ x✝²) * cᵀ x✝² x✝³
  simp [glue, kron, Function.comp_def]; /-> ⊢ (c (fun x => x✝³ x) fun x => x✝² x) * (((∏ x, f x (x✝³ x) (x✝¹ x)) * ∏ x, g x (x✝² x) (x✝ x)) * c (fun x => x✝¹ x) fun x => x✝ x) = (∏ x, f x (x✝³ x) (x✝¹ x)) * (c x✝¹ x✝ * ∏ x, g x (x✝² x) (x✝ x)) * c x✝³ x✝² -/ ring

theorem pull_equiv {ω : (V → Mat) → ℝ} (h : ω ∈ States) (φ : W ≃ V) : (fun f => ω (f ∘ φ.symm)) ∈ States := by
  refine AddSubmonoid.closure_induction ?_ (zero_mem _) (fun _ _ _ _ => add_mem) h
  --> ⊢ ∀ x ∈ Set.range pur, (fun f => x (f ∘ ⇑φ.symm)) ∈ States
  rintro _ ⟨ψ, rfl⟩
  --> ψ : (V → Q) → ℝ  ⊢ (fun f => pur ψ (f ∘ ⇑φ.symm)) ∈ States
  convert pur_mem (ψ ∘ φ.arrowCongr (.refl Q))
  --> x✝ : W → Mat  ⊢ pur ψ (x✝ ∘ ⇑φ.symm) = pur (ψ ∘ ⇑(φ.arrowCongr (Equiv.refl Q))) x✝
  simp [pur, dotProduct, mulVec, ← (φ.arrowCongr (.refl Q)).sum_comp, kron, ← φ.prod_comp]

theorem pull_inl {ω : (V ⊕ W → Mat) → ℝ} (h : ω ∈ States) : (fun f => ω (Sum.elim f 1)) ∈ States := by
  refine AddSubmonoid.closure_induction ?_ (zero_mem _) (fun _ _ _ _ => add_mem) h
  --> ⊢ ∀ x ∈ Set.range pur, (fun f => x (f ⊕ᵥ 1)) ∈ States
  refine Set.forall_mem_range.2 (glue_surj.forall.2 fun c => ?_)
  --> c : Matrix (V → Q) (W → Q) ℝ  ⊢ (fun f => pur (glue c) (f ⊕ᵥ 1)) ∈ States
  convert sum_mem (t := univ) fun τ _ => pur_mem (cᵀ τ)
  --> x✝ : V → Mat  ⊢ pur (glue c) (x✝ ⊕ᵥ 1) = (∑ c_1, pur (cᵀ c_1)) x✝
  rw [pur_glue, Pi.one_def, kron_one, transpose_one, Matrix.mul_one, Finset.sum_apply]; /-> ⊢ (cᵀ * (kron x✝ * c)).trace = ∑ c_1, pur (cᵀ c_1) x✝ -/ rfl

theorem link_comm (h ω) (x y : V) : link h ω x y = link h ω y x := by
  by_cases n : x = y
  --> n : x = y
  exacts [by rw [n], by simp only [link, add_comm, fun a b => (Pi.mulSingle_commute (f := fun _ => Mat) n a b).eq]]

theorem pull {ω : (V → Mat) → ℝ} (s : ω ∈ States) {φ : W → V} (i : φ.Injective) : ∃ ν ∈ States, ν 1 = ω 1 ∧
    (∀ h, link h ν = fun x y => link h ω (φ x) (φ y)) ∧ (φ.Surjective → ν (fun _ => flipMat) = ω fun _ => flipMat) := by
  let e := ((Equiv.ofInjective φ i).sumCongr (.refl _)).trans (Equiv.Set.sumCompl _)
  refine ⟨_, pull_inl (pull_equiv s e), by simp, fun h => ?_, fun u => congrArg ω (funext fun x => ?_)⟩
  --> h : Mat  ⊢ (link h fun f => ω ((f ⊕ᵥ 1) ∘ ⇑e.symm)) = fun x y => link h ω (φ x) (φ y)
  · have a (f g : W → Mat) : Sum.elim (f * g) 1 ∘ e.symm = Sum.elim f 1 ∘ e.symm * Sum.elim g 1 ∘ e.symm := by
      rw [← Pi.mul_comp, ← Sum.elim_mul_mul, mul_one]
    ext; simp only [link, a, Sum.elim_mulSingle_one, Pi.mulSingle_comp_equiv]; /-> x✝¹ x✝ : W  ⊢ ω (Pi.mulSingle (e.symm.symm (Sum.inl x✝¹)) h) + ω (Pi.mulSingle (e.symm.symm (Sum.inl x✝)) h) + ∑ x, ∑ x_1, coupling x * ω (Pi.mulSingle (e.symm.symm (Sum.inl x✝¹)) (gen ℝ x x_1) * Pi.mulSingle (e.symm.symm (Sum.inl x✝)) (gen ℝ x x_1)) = ω (Pi.mulSingle (φ x✝¹) h) + ω (Pi.mulSingle (φ x✝) h) + ∑ t, ∑ c, coupling t * ω (Pi.mulSingle (φ x✝¹) (gen ℝ t c) * Pi.mulSingle (φ x✝) (gen ℝ t c)) -/ rfl
  --> u : Function.Surjective φ;  x : V  ⊢ (((fun x => flipMat) ⊕ᵥ 1) ∘ ⇑e.symm) x = flipMat
  · rw [Function.comp]
    --> ⊢ ((fun x => flipMat) ⊕ᵥ 1) (e.symm x) = flipMat
    rcases e.symm x with y | y
    --> y : W  ⊢ ((fun x => flipMat) ⊕ᵥ 1) (Sum.inl y) = flipMat
    exacts [rfl, (y.2 (u y)).elim]

theorem balance (c : Matrix α α ℝ) : ∃ A B : Matrix α α ℝ, c = A * Bᵀ ∧ Aᵀ * A = Bᵀ * B := by
  have p := posSemidef_conjTranspose_mul_self c
  --> p : (cᴴ * c).PosSemidef
  let F (f : ℝ → ℝ) := cfc f (cᴴ * c)
  have k (f : ℝ → ℝ) := (cᴴ * c).finite_real_spectrum.continuousOn f
  --> k : ∀ (f : ℝ → ℝ), ContinuousOn f (spectrum ℝ (cᴴ * c))
  have m f g : F f * F g = F fun x => f x * g x := (cfc_mul _ _ _ (k f) (k g)).symm
  have s f : (F f)ᵀ = F f := cfc_predicate f (cᴴ * c)
  have i : cᵀ * c = F fun x => (√√x ^ 2) ^ 2 := (cfc_id ℝ _ p.1).symm.trans <| cfc_congr fun x h => by
    --> x : ℝ;  h : x ∈ spectrum ℝ (cᴴ * c)  ⊢ id x = (√√x ^ 2) ^ 2
    simp [show 0 ≤ x from (posSemidef_iff_isHermitian_and_spectrum_nonneg.1 p).2 h]
  refine ⟨c * F fun x => (√√x)⁻¹, F (√√·), ?_, ?_⟩
  --> ⊢ c = (c * F fun x => (√√x)⁻¹) * (F fun x => √√x)ᵀ
  · rw [← sub_eq_zero, mul_assoc, ← mul_one_sub, ← conjTranspose_mul_self_mul_eq_zero, mul_one_sub, sub_eq_zero, conjTranspose_eq_transpose_of_trivial]
    --> ⊢ cᵀ * c = cᵀ * c * ((F fun x => (√√x)⁻¹) * (F fun x => √√x)ᵀ)
    simp only [i, s, m]; /-> ⊢ (F fun x => (√√x ^ 2) ^ 2) = F fun x => (√√x ^ 2) ^ 2 * ((√√x)⁻¹ * √√x) -/ exact congrArg F (funext fun x => by by_cases h : √√x = 0; simp [h]; /-> x : ℝ;  h : ¬√√x = 0  ⊢ (√√x ^ 2) ^ 2 = (√√x ^ 2) ^ 2 * ((√√x)⁻¹ * √√x) -/ field_simp)
  --> ⊢ (c * F fun x => (√√x)⁻¹)ᵀ * (c * F fun x => (√√x)⁻¹) = (F fun x => √√x)ᵀ * F fun x => √√x
  · rw [transpose_mul, mul_assoc, ← mul_assoc _ c]
    --> ⊢ (F fun x => (√√x)⁻¹)ᵀ * (cᵀ * c * F fun x => (√√x)⁻¹) = (F fun x => √√x)ᵀ * F fun x => √√x
    simp only [i, s, m]; /-> ⊢ (F fun x => (√√x)⁻¹ * ((√√x ^ 2) ^ 2 * (√√x)⁻¹)) = F fun x => √√x * √√x -/ exact congrArg F (funext fun x => by by_cases h : √√x = 0; simp [h]; /-> x : ℝ;  h : ¬√√x = 0  ⊢ (√√x)⁻¹ * ((√√x ^ 2) ^ 2 * (√√x)⁻¹) = √√x * √√x -/ field_simp)

theorem double {ω : (V ⊕ V → Mat) → ℝ} (s : ω ∈ States) : ∃ l ∈ States, ∃ r ∈ States, ∀ f : V → Mat,
    (l (Sum.elim f 1) = ω (Sum.elim f 1) ∧ l (Sum.elim 1 (twin f)) = ω (Sum.elim f 1) ∧
    r (Sum.elim f 1) = ω (Sum.elim 1 f) ∧ r (Sum.elim 1 (twin f)) = ω (Sum.elim 1 f)) ∧
    ∀ g, 2 * |ω (Sum.elim f g)| ≤ l (Sum.elim f (twin f)) + r (Sum.elim g (twin g)) := by
  refine AddSubmonoid.closure_induction (Set.forall_mem_range.2 (glue_surj.forall.2 fun c => ?_)) ⟨0, zero_mem _, 0, by simp⟩ ?_ s
  swap
  · rintro u v - - ⟨l, a, r, b, h⟩ ⟨l', c, r', d, k⟩
    --> u v l : (V ⊕ V → Mat) → ℝ;  a : l ∈ States;  r : (V ⊕ V → Mat) → ℝ;  b : r ∈ States
    --> h : ∀ (f : V → Mat), (l (f ⊕ᵥ 1) = u (f ⊕ᵥ 1) ∧ l (1 ⊕ᵥ twin f) = u (f ⊕ᵥ 1) ∧ r (f ⊕ᵥ 1) = u (1 ⊕ᵥ f) ∧ r (1 ⊕ᵥ twin f) = u (1 ⊕ᵥ f)) ∧ ∀ (g : V → Mat), 2 * |u (f ⊕ᵥ g)| ≤ l (f ⊕ᵥ twin f) + r (g ⊕ᵥ twin g)
    --> l' : (V ⊕ V → Mat) → ℝ;  c : l' ∈ States;  r' : (V ⊕ V → Mat) → ℝ;  d : r' ∈ States
    --> k : ∀ (f : V → Mat), (l' (f ⊕ᵥ 1) = v (f ⊕ᵥ 1) ∧ l' (1 ⊕ᵥ twin f) = v (f ⊕ᵥ 1) ∧ r' (f ⊕ᵥ 1) = v (1 ⊕ᵥ f) ∧ r' (1 ⊕ᵥ twin f) = v (1 ⊕ᵥ f)) ∧ ∀ (g : V → Mat), 2 * |v (f ⊕ᵥ g)| ≤ l' (f ⊕ᵥ twin f) + r' (g ⊕ᵥ twin g)
    --> ⊢ ∃ l ∈ States, ∃ r ∈ States, ∀ (f : V → Mat), (l (f ⊕ᵥ 1) = (u + v) (f ⊕ᵥ 1) ∧ l (1 ⊕ᵥ twin f) = (u + v) (f ⊕ᵥ 1) ∧ r (f ⊕ᵥ 1) = (u + v) (1 ⊕ᵥ f) ∧ r (1 ⊕ᵥ twin f) = (u + v) (1 ⊕ᵥ f)) ∧ ∀ (g : V → Mat), 2 * |(u + v) (f ⊕ᵥ g)| ≤ l (f ⊕ᵥ twin f) + r (g ⊕ᵥ twin g)
    exact ⟨_, add_mem a c, _, add_mem b d, fun f => ⟨by simp [h, k], fun g => by dsimp; grw [abs_add_le]; /-> f g : V → Mat  ⊢ 2 * (|u (f ⊕ᵥ g)| + |v (f ⊕ᵥ g)|) ≤ l (f ⊕ᵥ twin f) + l' (f ⊕ᵥ twin f) + (r (g ⊕ᵥ twin g) + r' (g ⊕ᵥ twin g)) -/ linarith [(h f).2 g, (k f).2 g]⟩⟩
  --> c : Matrix (V → Q) (V → Q) ℝ
  --> ⊢ ∃ l ∈ States, ∃ r ∈ States, ∀ (f : V → Mat), (l (f ⊕ᵥ 1) = pur (glue c) (f ⊕ᵥ 1) ∧ l (1 ⊕ᵥ twin f) = pur (glue c) (f ⊕ᵥ 1) ∧ r (f ⊕ᵥ 1) = pur (glue c) (1 ⊕ᵥ f) ∧ r (1 ⊕ᵥ twin f) = pur (glue c) (1 ⊕ᵥ f)) ∧ ∀ (g : V → Mat), 2 * |pur (glue c) (f ⊕ᵥ g)| ≤ l (f ⊕ᵥ twin f) + r (g ⊕ᵥ twin g)
  obtain ⟨A, B, rfl, e⟩ := balance c
  --> A B : Matrix (V → Q) (V → Q) ℝ;  e : Aᵀ * A = Bᵀ * B
  --> ⊢ ∃ l ∈ States, ∃ r ∈ States, ∀ (f : V → Mat), (l (f ⊕ᵥ 1) = pur (glue (A * Bᵀ)) (f ⊕ᵥ 1) ∧ l (1 ⊕ᵥ twin f) = pur (glue (A * Bᵀ)) (f ⊕ᵥ 1) ∧ r (f ⊕ᵥ 1) = pur (glue (A * Bᵀ)) (1 ⊕ᵥ f) ∧ r (1 ⊕ᵥ twin f) = pur (glue (A * Bᵀ)) (1 ⊕ᵥ f)) ∧ ∀ (g : V → Mat), 2 * |pur (glue (A * Bᵀ)) (f ⊕ᵥ g)| ≤ l (f ⊕ᵥ twin f) + r (g ⊕ᵥ twin g)
  have t (f : V → Mat) : (kron f)ᵀ = kron (star f) := kron_star f
  have a c (f g : V → Mat) : pur (glue (c * kron fun _ : V => flipMat)) (Sum.elim f (twin g)) = pur (glue c) (Sum.elim f g) := by
    simp only [pur_glue, transpose_mul, mul_assoc, t]
    --> ⊢ (kron (star fun x => flipMat) * (cᵀ * (kron f * (c * ((kron fun x => flipMat) * kron (star (twin g))))))).trace = (cᵀ * (kron f * (c * kron (star g)))).trace
    rw [trace_mul_comm]
    --> ⊢ (cᵀ * … * kron (star fun x => flipMat)).trace = …
    simp only [mul_assoc, kron_mul]
    --> ⊢ (cᵀ * (kron f * (c * kron fun x => flipMat * (star (twin g) x * star (fun x => flipMat) x)))).trace = …
    congr! 6; simp [twin, mul_assoc]; /-> x✝ : V  ⊢ flipMat * (flipMat * star (g x✝)) = star (g x✝) -/ simp [← mul_assoc]
  --> a : ∀ (c : Matrix (V → Q) (V → Q) ℝ) (f g : V → Mat), pur (glue (c * kron fun x => flipMat)) (f ⊕ᵥ twin g) = pur (glue c) (f ⊕ᵥ g)
  have b c f := a c f 1
  --> b : ∀ (c : Matrix (V → Q) (V → Q) ℝ) (f : V → Mat), pur (glue (c * kron fun x => flipMat)) (f ⊕ᵥ twin 1) = pur (glue c) (f ⊕ᵥ 1)
  simp only [show twin (1 : V → Mat) = 1 by ext1; simp [twin]] at b
  --> b : ∀ (c : Matrix (V → Q) (V → Q) ℝ) (f : V → Mat), pur (glue (c * kron fun x => flipMat)) (f ⊕ᵥ 1) = pur (glue c) (f ⊕ᵥ 1)
  have d (A B : Matrix _ (V → Q) ℝ) (f g : V → Mat) : pur (glue (A * Bᵀ)) (Sum.elim f g) = ∑ i, ∑ j, (Aᵀ * kron f * A) i j * (Bᵀ * kron g * B) i j := by
    trans (Aᵀ * kron f * A * (Bᵀ * kron g * B)ᵀ).trace
    --> ⊢ pur (glue (A * Bᵀ)) (f ⊕ᵥ g) = (Aᵀ * kron f * A * (Bᵀ * kron g * B)ᵀ).trace
    · simp [pur_glue, mul_assoc, trace_mul_comm B]
    --> ⊢ (Aᵀ * kron f * A * (Bᵀ * kron g * B)ᵀ).trace = ∑ i, ∑ j, (Aᵀ * kron f * A) i j * (Bᵀ * kron g * B) i j
    · rfl
  refine ⟨_, pur_mem (glue (A * Aᵀ * kron fun _ : V => flipMat)), _, pur_mem (glue (B * Bᵀ * kron fun _ : V => flipMat)), fun f => ?_⟩
  --> f : V → Mat  ⊢ (long)
  simp only [a, b, d, ← sum_add_distrib]
  refine ⟨by simp [Pi.one_def, kron_one, e, mul_comm], fun g => ?_⟩
  --> g : V → Mat
  --> ⊢ 2 * |∑ i, ∑ j, (Aᵀ * kron f * A) i j * (Bᵀ * kron g * B) i j| ≤ ∑ x, ∑ x_1, ((Aᵀ * kron f * A) x x_1 * (Aᵀ * kron f * A) x x_1 + (Bᵀ * kron g * B) x x_1 * (Bᵀ * kron g * B) x x_1)
  iterate 2 grw [abs_sum_le_sum_abs, mul_sum]; gcongr
  --> i✝ : V → Q;  a✝¹ : i✝ ∈ univ;  i : V → Q;  a✝ : i ∈ univ
  --> ⊢ 2 * |(Aᵀ * kron f * A) i✝ i * (Bᵀ * kron g * B) i✝ i| ≤ (Aᵀ * kron f * A) i✝ i * (Aᵀ * kron f * A) i✝ i + (Bᵀ * kron g * B) i✝ i * (Bᵀ * kron g * B) i✝ i
  simpa [← sq, mul_assoc] using two_mul_le_add_sq |(Aᵀ * kron f * A) _ _| |(Bᵀ * kron g * B) _ _|

open Sum in
theorem fold {ω : (V ⊕ V → Mat) → ℝ} (s : ω ∈ States) {h} (p : flipMat * h = h * flipMat) : ∃ l ∈ States, ∃ r ∈ States,
    (l 1 = ω 1 ∧ r 1 = ω 1 ∧ 2 * |ω fun _ => flipMat| ≤ l (fun _ => flipMat) + r fun _ => flipMat) ∧ ∀ x y,
    (link h l (inl x) (inl y) = link h ω (inl x) (inl y) ∧ link h l (inr x) (inr y) = link h ω (inl x) (inl y) ∧
    link h r (inl x) (inl y) = link h ω (inr x) (inr y) ∧ link h r (inr x) (inr y) = link h ω (inr x) (inr y)) ∧
    link h l (inl x) (inr x) + link h r (inl y) (inr y) ≤ 2 * link h ω (inl x) (inr y) := by
  obtain ⟨l, a, r, b, k⟩ := double s
  --> l : (V ⊕ V → Mat) → ℝ;  a : l ∈ States;  r : (V ⊕ V → Mat) → ℝ;  b : r ∈ States
  --> k : ∀ (f : V → Mat), (l (f ⊕ᵥ 1) = ω (f ⊕ᵥ 1) ∧ l (1 ⊕ᵥ twin f) = ω (f ⊕ᵥ 1) ∧ r (f ⊕ᵥ 1) = ω (1 ⊕ᵥ f) ∧ r (1 ⊕ᵥ twin f) = ω (1 ⊕ᵥ f)) ∧ ∀ (g : V → Mat), 2 * |ω (f ⊕ᵥ g)| ≤ l (f ⊕ᵥ twin f) + r (g ⊕ᵥ twin g)
  have t (x : V) M : twin (Pi.mulSingle x M) = Pi.mulSingle x (flipMat * M * flipMat) := funext fun y => by by_cases e : y = x <;> simp [twin, e]
  have m (f g : V → Mat) : twin (f * g) = twin f * twin g := by ext1; /-> x✝ : V  ⊢ twin (f * g) x✝ = (twin f * twin g) x✝ -/ simp [twin, mul_assoc, ← mul_assoc flipMat flipMat]
  have g c : flipMat * gen ℝ true c = gen ℝ true c * flipMat ∧ flipMat * gen ℝ false c = -gen ℝ false c * flipMat := by
    simp [gen, mul_sub, sub_mul, mul_add, add_mul, flip_unit, add_comm, -smul_single]
  have n {l} (a : l ∈ States) (f g : V → Mat) x M : l (Sum.elim f (g * Pi.mulSingle x (-M))) = -l (Sum.elim f (g * Pi.mulSingle x M)) ∧
      l (Sum.elim f (Pi.mulSingle x (-M) * g)) = -l (Sum.elim f (Pi.mulSingle x M * g)) := by
    refine AddSubmonoid.closure_induction (Set.forall_mem_range.2 (glue_surj.forall.2 fun c => ?_)) (by simp) (by simp +contextual [add_comm]) a
    --> c : Matrix (V → Q) (V → Q) ℝ
    --> ⊢ pur (glue c) (f ⊕ᵥ g * Pi.mulSingle x (-M)) = -pur (glue c) (f ⊕ᵥ g * Pi.mulSingle x M) ∧ pur (glue c) (f ⊕ᵥ Pi.mulSingle x (-M) * g) = -pur (glue c) (f ⊕ᵥ Pi.mulSingle x M * g)
    simp [pur_glue, Pi.mul_def, ← kron_mul, show kron (Pi.mulSingle x (-M)) = -kron (Pi.mulSingle x M) from map_neg (kronAt x) M]
  have n' {l} a f x M := (@n l a f 1 x M).1
  --> n' : ∀ {l : (V ⊕ V → Mat) → ℝ}, l ∈ States → ∀ (f : V → Mat) (x : V) (M : Mat), l (f ⊕ᵥ 1 * Pi.mulSingle x (-M)) = -l (f ⊕ᵥ 1 * Pi.mulSingle x M)
  refine ⟨l, a, r, b, ⟨by simpa using (k 1).1.1, by simpa using (k 1).1.2.2.1, by simpa [twin, Pi.mul_def] using (k fun _ => flipMat).2 fun _ => flipMat⟩, fun x y => ?_⟩
  --> x y : V
  have u x := (k (Pi.mulSingle x h)).1
  --> u : ∀ (x : V), l (Pi.mulSingle x h ⊕ᵥ 1) = ω (Pi.mulSingle x h ⊕ᵥ 1) ∧ l (1 ⊕ᵥ twin (Pi.mulSingle x h)) = ω (Pi.mulSingle x h ⊕ᵥ 1) ∧ r (Pi.mulSingle x h ⊕ᵥ 1) = ω (1 ⊕ᵥ Pi.mulSingle x h) ∧ r (1 ⊕ᵥ twin (Pi.mulSingle x h)) = ω (1 ⊕ᵥ Pi.mulSingle x h)
  have v t c := (k (Pi.mulSingle x (gen ℝ t c) * Pi.mulSingle y (gen ℝ t c))).1
  have w t c := (k (Pi.mulSingle x (gen ℝ t c))).2 (Pi.mulSingle y (gen ℝ t c))
  --> w : ∀ (t : Bool) (c : Fin 3), 2 * |ω (Pi.mulSingle x (gen ℝ t c) ⊕ᵥ Pi.mulSingle y (gen ℝ t c))| ≤ l (Pi.mulSingle x (gen ℝ t c) ⊕ᵥ twin (Pi.mulSingle x (gen ℝ t c))) + r (Pi.mulSingle y (gen ℝ t c) ⊕ᵥ twin (Pi.mulSingle y (gen ℝ t c)))
  simp only [one_mul] at n'
  --> n' : ∀ {l : (V ⊕ V → Mat) → ℝ}, l ∈ States → ∀ (f : V → Mat) (x : V) (M : Mat), l (f ⊕ᵥ Pi.mulSingle x (-M)) = -l (f ⊕ᵥ Pi.mulSingle x M)
  simp only [Bool.forall_bool, m, t, p, g] at u v w
  --> u : ∀ (x : V), … ∧ l (1 ⊕ᵥ Pi.mulSingle x (h * flipMat * flipMat)) = ω (Pi.mulSingle x h ⊕ᵥ 1) ∧ … ∧ r (1 ⊕ᵥ Pi.mulSingle x (h * flipMat * flipMat)) = ω (1 ⊕ᵥ Pi.mulSingle x h)
  simp only [mul_assoc, flip_flip, mul_one, n a, n b, n' a, n' b, neg_neg] at u v w
  --> u : ∀ (x : V), … ∧ l (1 ⊕ᵥ Pi.mulSingle x h) = ω (Pi.mulSingle x h ⊕ᵥ 1) ∧ … ∧ r (1 ⊕ᵥ Pi.mulSingle x h) = ω (1 ⊕ᵥ Pi.mulSingle x h)
  simp only [link, ← elim_mulSingle_one, ← elim_one_mulSingle, ← elim_mul_mul, mul_one, one_mul, Fintype.sum_bool, u, v, true_and]
  simp only [← le_div_iff₀' (two_pos (α := ℝ)), abs_le] at w
  simp only [Fin.sum_univ_three, coupling, if_true, Bool.false_eq_true, if_false]
  linarith only [w.1 0, w.1 1, w.1 2, w.2 0, w.2 1, w.2 2]

end Mirror
end
end Dimer
end

section -- A.Shape

namespace Dimer
noncomputable section
open Finset
variable {V : Type} [Fintype V] [DecidableEq V] {x y : V} {X Y O e : Op V} {S D : Finset V}

theorem Has.cases {k M} (h : Has k M) :
    k = none ∧ M = 1 ∨ ∃ i j : Q, k = some (i.isSome, j.isSome) ∧ M = .single i j 1 := by
  cases h
  --> ⊢ none = none ∧ 1 = 1 ∨ ∃ i j, none = some (Option.isSome i, Option.isSome j) ∧ 1 = Matrix.single i j 1
  exacts [.inl ⟨rfl, rfl⟩, .inr ⟨_, _, rfl, rfl⟩]

variable {κ μ : V → Kind}

@[simp] theorem ups_kstar : ups (kstar κ) = dns κ := by ext x; /-> x : V  ⊢ x ∈ ups (kstar κ) ↔ x ∈ dns κ -/ kinds κ x
@[simp] theorem dns_kstar : dns (kstar κ) = ups κ := by ext x; /-> x : V  ⊢ x ∈ dns (kstar κ) ↔ x ∈ ups κ -/ kinds κ x

theorem sh_ten {f : V → Mat} (h : ∀ x, Has (κ x) (f x)) : ten f ∈ Sh κ := Submodule.subset_span ⟨f, h, rfl⟩

@[elab_as_elim] theorem sh_ind {p : Op V → Prop} (h : X ∈ Sh κ) (t : ∀ f : V → Mat, (∀ x, Has (κ x) (f x)) → p (ten f))
    (z : p 0) (a : ∀ (r : ℝ) X Y, p X → p Y → p (r • X + Y)) : p X := by
  induction h using Submodule.span_induction with
  --> h : X ∈ ten '' {f | ∀ (x : V), Has (κ x) (f x)}
  | mem X h => obtain ⟨f, h, rfl⟩ := h; /-> f : V → Mat;  h : f ∈ {f | ∀ (x : V), Has (κ x) (f x)}  ⊢ p (ten f) -/ exact t f h
  --> ⊢ p 0
  | zero => exact z
  --> Y : Op V;  hx✝ : X ∈ Submodule.span ℝ (ten '' {f | ∀ (x : V), Has (κ x) (f x)})
  --> hy✝ : Y ∈ Submodule.span ℝ (ten '' {f | ∀ (x : V), Has (κ x) (f x)});  h : p X;  k : p Y  ⊢ p (X + Y)
  | add X Y _ _ h k => simpa using a 1 _ _ h k
  --> r : ℝ;  hx✝ : X ∈ Submodule.span ℝ (ten '' {f | ∀ (x : V), Has (κ x) (f x)});  h : p X  ⊢ p (r • X)
  | smul r X _ h => simpa using a r _ _ h z

theorem ten_zero {f : V → Mat} (h : f x = 0) : ten f = 0 := by simp [ten_split f x, h]

theorem sh_mul (h : X ∈ Sh κ) (k : Y ∈ Sh μ) : X * Y ∈ Sh (kmul κ μ) := by
  refine (?_ : Sh κ * Sh μ ≤ _) (Submodule.mul_mem_mul h k)
  --> ⊢ Sh κ * Sh μ ≤ Sh (kmul κ μ)
  rw [Sh, Sh, Submodule.span_mul_span, Submodule.span_le]
  --> ⊢ ten '' {f | ∀ (x : V), Has (κ x) (f x)} * ten '' {f | ∀ (x : V), Has (μ x) (f x)} ≤ ↑(Sh (kmul κ μ))
  rintro _ ⟨_, ⟨f, h, rfl⟩, _, ⟨g, k, rfl⟩, rfl⟩
  --> f : V → Mat;  h : f ∈ {f | ∀ (x : V), Has (κ x) (f x)};  g : V → Mat
  --> k : g ∈ {f | ∀ (x : V), Has (μ x) (f x)}  ⊢ (fun x1 x2 => x1 * x2) (ten f) (ten g) ∈ ↑(Sh (kmul κ μ))
  simp only [ten_mul]
  --> ⊢ ten (f * g) ∈ ↑(Sh (kmul κ μ))
  by_cases! z : ∃ x, (f * g) x = 0
  --> z : ∃ x, (f * g) x = 0
  · simp [ten_zero z.choose_spec]
  --> z : ∀ (x : V), (f * g) x ≠ 0
  refine sh_ten fun x => ?_
  --> x : V  ⊢ Has (kmul κ μ x) ((f * g) x)
  have z := z x
  --> z : (f * g) x ≠ 0
  obtain h | ⟨i, j, h⟩ := (h x).cases
  --> h : κ x = none ∧ f x = 1
  · simpa [kmul, h] using k x
  --> i j : Q;  h : κ x = some (Option.isSome i, Option.isSome j) ∧ f x = Matrix.single i j 1
  obtain k | ⟨u, v, k⟩ := (k x).cases
  --> k : μ x = none ∧ g x = 1
  · simpa [kmul, h, k] using Has.unit i j
  --> u v : Q;  k : μ x = some (Option.isSome u, Option.isSome v) ∧ g x = Matrix.single u v 1
  simp [h, k, unit_mul] at z
  --> z : j = u ∧ ¬Matrix.single i v 1 = 0
  simpa [kmul, h, k, z] using Has.unit i v

theorem sh_star (h : X ∈ Sh κ) : star X ∈ Sh (kstar κ) := by
  refine sh_ind h (fun f h => star_ten f ▸ sh_ten fun x => ?_) (by simp)
    fun r X Y h k => by simpa using add_mem (Submodule.smul_mem _ r h) k
  --> f : V → Mat;  h : ∀ (x : V), Has (κ x) (f x);  x : V  ⊢ Has (kstar κ x) (star f x)
  obtain h | ⟨i, j, h⟩ := (h x).cases <;> simp [kstar, h, Has.one, Has.unit]

theorem sh_one : (1 : Op V) ∈ Sh fun _ => none := ten_one (V := V) ▸ sh_ten fun _ => .one
theorem sh_E (x : V) (i j : Q) : E x i j ∈ Sh (kon {x} i.isSome j.isSome) :=
  sh_ten fun y => by by_cases h : y = x <;> simp [kon, h, Has.one, Has.unit]
theorem sh_congr (h : X ∈ Sh κ) (e : ∀ x, κ x = μ x) : X ∈ Sh μ := funext e ▸ h

theorem sh_free (h : X ∈ Sh κ) (k : κ x = none) : X ∈ Free x :=
  sh_ind h (fun f h => ten_free (by simpa [k] using (h x).cases)) (zero_mem _)
    fun r _ _ h => add_mem (Subalgebra.smul_mem _ h r)

theorem sh_zero (h : X ∈ Sh κ) {i j : Q} (k : (κ x).any (·.1 != j.isSome)) : E x i j * X = 0 := by
  refine sh_ind h (fun f h => (ten_mul ..).trans (ten_zero (x := x) ?_)) (by simp) (by simp +contextual [mul_add])
  --> f : V → Mat;  h : ∀ (x : V), Has (κ x) (f x)  ⊢ (Pi.mulSingle x (Matrix.single i j 1) * f) x = 0
  obtain h | ⟨u, v, h⟩ := (h x).cases <;> simp [h] at k
  --> u v : Q;  h : κ x = some (Option.isSome u, Option.isSome v) ∧ f x = Matrix.single u v 1
  --> k : ¬Option.isSome u = Option.isSome j
  simp [h, ne_of_apply_ne _ (Ne.symm k)]

theorem sh_hole (h : X ∈ Sh κ) (k : x ∈ ups κ) {i} : E x i none * X = 0 := sh_zero h (by revert k; /-> ⊢ x ∈ ups κ → Option.any (fun x => x.1 != none.isSome) (κ x) = true -/ kinds κ x)
theorem sh_num (h : X ∈ Sh κ) (k : x ∈ ups κ) : num x * X = X := by
  simpa [hole_eq, sub_mul, eq_sub_iff_add_eq] using (sh_hole h k (i := none)).symm
theorem sh_an (h : X ∈ Sh κ) (k : x ∉ ups κ) (n : κ x ≠ none) {i c} : E x i (some c) * X = 0 :=
  sh_zero h (by revert k n; /-> ⊢ x ∉ ups κ → κ x ≠ none → Option.any (fun x => x.1 != (some c).isSome) (κ x) = true -/ kinds κ x)
theorem sh_empty (h : X ∈ Sh κ) (k : x ∉ ups κ) (n : κ x ≠ none) : hole(x) * X = X := by
  simp [hole_eq, num, sub_mul, sum_mul, sh_an h k n]

theorem sh_comm (h : X ∈ Sh κ) (k : Y ∈ Sh μ)
    (c : ∀ x, κ x = none ∨ μ x = none ∨ κ x = some (false, false) ∧ μ x = κ x) : Commute X Y := by
  refine sh_ind h (fun f h => ?_) (.zero_left _) fun r _ _ h => (h.smul_left r).add_left
  --> f : V → Mat;  h : ∀ (x : V), Has (κ x) (f x)  ⊢ Commute (ten f) Y
  refine sh_ind k (fun g k => ?_) (.zero_right _) fun r _ _ h => (h.smul_right r).add_right
  --> g : V → Mat;  k : ∀ (x : V), Has (μ x) (g x)  ⊢ Commute (ten f) (ten g)
  rw [commute_iff_eq, ten_mul, ten_mul]
  --> ⊢ ten (f * g) = ten (g * f)
  refine ten_congr fun x => ?_
  --> x : V  ⊢ (f * g) x = (g * f) x
  have c := c x
  --> c : κ x = none ∨ μ x = none ∨ κ x = some (false, false) ∧ μ x = κ x
  obtain h | ⟨i, j, h⟩ := (h x).cases <;> obtain k | ⟨u, v, k⟩ := (k x).cases <;> simp +contextual [h, k] at c ⊢
  --> i j : Q;  h : κ x = some (Option.isSome i, Option.isSome j) ∧ f x = Matrix.single i j 1;  u v : Q
  --> k : μ x = some (Option.isSome u, Option.isSome v) ∧ g x = Matrix.single u v 1
  --> c : (i = none ∧ j = none) ∧ Option.isSome u = Option.isSome i ∧ Option.isSome v = Option.isSome j
  --> ⊢ Matrix.single i j 1 * Matrix.single u v 1 = Matrix.single u v 1 * Matrix.single i j 1
  cases u <;> cases v <;> simp [c.1.1, c.1.2] at c ⊢

theorem mem_supp : x ∈ supp X ↔ X ∉ Free x := by simp [supp]
theorem supp_mul (h : supp X ⊆ S) (k : supp Y ⊆ S) : supp (X * Y) ⊆ S := by
  simp only [subset_iff, mem_supp, not_imp_comm] at *
  --> h : ∀ ⦃x : V⦄, x ∉ S → X ∈ Free x;  k : ∀ ⦃x : V⦄, x ∉ S → Y ∈ Free x
  --> ⊢ ∀ ⦃x : V⦄, x ∉ S → X * Y ∈ Free x
  exact fun x n => mul_mem (h n) (k n)
theorem supp_E (h : x ∈ S) {i j} : supp (E x i j) ⊆ S :=
  fun y k => by_contra fun n => mem_supp.1 k (E_free (by grind))
@[simp] theorem supp_star : supp (star X) = supp X := by
  ext x
  --> x : V  ⊢ x ∈ supp (star X) ↔ x ∈ supp X
  simpa only [mem_supp, not_iff_not] using ⟨fun h => star_star X ▸ star_free h, star_free⟩
theorem fro_nonneg (X : Op V) : 0 ≤ fro X := by unfold fro; /-> ⊢ 0 ≤ 2 ^ #(supp X) * ‖X‖ -/ positivity
@[simp] theorem fro_zero : fro (0 : Op V) = 0 := by simp [fro]
@[simp] theorem fro_star : fro (star X) = fro X := by simp [fro, norm_adj]
theorem fro_smul (r : ℝ) : fro (r • X) = |r| * fro X := by
  by_cases h : r = 0
  --> h : r = 0
  · simp [h]
  --> h : ¬r = 0
  have : supp (r • X) = supp X := by
    ext x
    --> x : V  ⊢ x ∈ supp (r • X) ↔ x ∈ supp X
    simpa [mem_supp, not_iff_not] using (Free x).toSubmodule.smul_mem_iff h
  simp [fro, this, norm_smul, mul_left_comm]
theorem fro_sq (X : Op V) : fro X ^ 2 = 4 ^ #(supp X) * ‖X‖ ^ 2 := by
  rw [fro, mul_pow, pow_right_comm]; /-> ⊢ (2 ^ 2) ^ #(supp X) * ‖X‖ ^ 2 = 4 ^ #(supp X) * ‖X‖ ^ 2 -/ norm_num

theorem sh_supp (h : X ∈ Sh κ) (z : X ≠ 0) : x ∈ supp X ↔ κ x ≠ none := by
  refine mem_supp.trans (not_congr ⟨fun f => Option.eq_none_iff_forall_ne_some.2 fun k e => z ?_, sh_free h⟩)
  --> f : X ∈ Free x;  k : Bool × Bool;  e : κ x = some k  ⊢ X = 0
  have := (norm_E_mul f none (if k.1 then none else some 0)).symm
  --> this : ‖X‖ ^ 2 / 4 = ‖E x none (if k.1 = true then none else some 0) * X‖ ^ 2
  rw [sh_zero h (by split_ifs <;> simp [*])] at this
  --> this : ‖X‖ ^ 2 / 4 = ‖0‖ ^ 2
  simpa using this

theorem norm_mul_supp (h : supp X ⊆ S) (k : supp Y ⊆ D) : ‖X * Y‖ ^ 2 ≤ 4 ^ #(S ∩ D) * (‖X‖ ^ 2 * ‖Y‖ ^ 2) := by
  have := norm_mul_free (X := X) (Y := Y) (S ∩ D)ᶜ fun x n => by
    --> x : V;  n : x ∈ (S ∩ D)ᶜ  ⊢ X ∈ Free x ∨ Y ∈ Free x
    by_contra! c
    --> c : X ∉ Free x ∧ Y ∉ Free x  ⊢ False
    simp [h (mem_supp.2 c.1), k (mem_supp.2 c.2)] at n
  --> this : 4 ^ #(S ∩ D)ᶜ * ‖X * Y‖ ^ 2 ≤ 4 ^ Fintype.card V * (‖X‖ ^ 2 * ‖Y‖ ^ 2)
  rw [← card_compl_add_card (S ∩ D), pow_add, mul_assoc] at this
  --> this : 4 ^ #(S ∩ D)ᶜ * ‖X * Y‖ ^ 2 ≤ 4 ^ #(S ∩ D)ᶜ * (4 ^ #(S ∩ D) * (‖X‖ ^ 2 * ‖Y‖ ^ 2))
  exact le_of_mul_le_mul_left this (by positivity)

theorem fro_mul_of {k : ℝ} (p : 0 ≤ k) (h : ‖X * Y‖ ^ 2 ≤ k * (4 ^ #(supp X ∩ supp Y) * (‖X‖ ^ 2 * ‖Y‖ ^ 2))) :
    fro (X * Y) ^ 2 ≤ k * (fro X * fro Y) ^ 2 := by
  rw [mul_pow, fro_sq, fro_sq, fro_sq, mul_mul_mul_comm, ← pow_add, ← card_union_add_card_inter]
  --> ⊢ 4 ^ #(supp (X * Y)) * ‖X * Y‖ ^ 2 ≤ k * (4 ^ (#(supp X ∪ supp Y) + #(supp X ∩ supp Y)) * (‖X‖ ^ 2 * ‖Y‖ ^ 2))
  grw [h, supp_mul (S := supp X ∪ supp Y) subset_union_left subset_union_right]
  --> ⊢ 4 ^ #(supp X ∪ supp Y) * (k * (4 ^ #(supp X ∩ supp Y) * (‖X‖ ^ 2 * ‖Y‖ ^ 2))) ≤ …
  exacts [le_of_eq (by ring), by norm_num]

theorem fro_mul (X Y : Op V) : fro (X * Y) ≤ fro X * fro Y :=
  le_of_sq_le_sq (by simpa using fro_mul_of zero_le_one (by simpa using norm_mul_supp subset_rfl subset_rfl))
    (mul_nonneg (fro_nonneg _) (fro_nonneg _))

theorem norm_mul_fro (X Y : Op V) : ‖X * Y‖ ≤ fro X * ‖Y‖ :=
  le_of_sq_le_sq (by simpa [mul_pow, fro_sq, mul_assoc] using norm_mul_supp subset_rfl (subset_univ _))
    (mul_nonneg (fro_nonneg _) (norm_nonneg _))

theorem norm_op_one : ‖(1 : Op V)‖ ^ 2 = 1 := by
  rw [sq_norm, inner_def, star_one, one_mul, ← ten_one, ntr_ten]; /-> ⊢ ∏ x, Matrix.trace (1 x) / 4 = 1 -/ norm_num
theorem fro_one : fro (1 : Op V) ≤ 1 := le_of_sq_le_sq (by rw [fro_sq, norm_op_one]; simp [supp]) zero_le_one
theorem fro_E (x : V) (i j) : fro (E x i j) ≤ 1 := by
  refine le_of_sq_le_sq ?_ zero_le_one
  --> ⊢ fro (E x i j) ^ 2 ≤ 1 ^ 2
  grw [fro_sq, supp_E (mem_singleton_self x), ← mul_one (E x i j), norm_E_mul (one_mem _), norm_op_one] <;> simp

namespace Mixed
variable (h : Mixed S e)
include h

theorem supp_le : supp e ⊆ S := fun x k => by_contra fun n => mem_supp.1 k (sh_free h.sh (if_neg n))
theorem hole (k : y ∈ S) : hole(y) * e = 0 := sh_hole h.sh (by simp [mem_ups, kon, k])
theorem hole' (k : y ∈ S) : star e * hole(y) = 0 := star_injective (by simp [h.hole k])

theorem ortho (k : y ∈ S) (W : Fin 3 → Op V) (w : ∀ c, supp (W c) ⊆ D) :
    ‖∑ c, an(y, c) * e * W c‖ ^ 2 ≤ 4 ^ #(S ∩ D) * (‖e‖ ^ 2 / 3 * ∑ c, ‖W c‖ ^ 2) := by
  rw [sq_norm, sum_inner, mul_sum, mul_sum]
  --> ⊢ ∑ i, ⟪an(y, i) * e * W i, ∑ c, an(y, c) * e * W c⟫ ≤ ∑ i, 4 ^ #(S ∩ D) * (‖e‖ ^ 2 / 3 * ‖W i‖ ^ 2)
  gcongr with c
  --> c : Fin 3;  a✝ : c ∈ univ
  --> ⊢ ⟪an(y, c) * e * W c, ∑ c, an(y, c) * e * W c⟫ ≤ 4 ^ #(S ∩ D) * (‖e‖ ^ 2 / 3 * ‖W c‖ ^ 2)
  rw [inner_sum, Fintype.sum_eq_single c fun d n => ?_, ← sq_norm, ← h.diag y k c]
  --> ⊢ ‖an(y, c) * e * W c‖ ^ 2 ≤ 4 ^ #(S ∩ D) * (‖an(y, c) * e‖ ^ 2 * ‖W c‖ ^ 2)
  · exact norm_mul_supp (supp_mul (supp_E k) h.supp_le) (w c)
  --> d : Fin 3;  n : d ≠ c  ⊢ ⟪an(y, c) * e * W c, an(y, d) * e * W d⟫ = 0
  · rw [inner_mul, ← mul_assoc]
    --> ⊢ ⟪W c, star (an(y, c) * e) * (an(y, d) * e) * W d⟫ = 0
    simp [mul_assoc (star e) (E _ _ _), h.off y k c d n.symm]

theorem one_leg (o : O ∈ Sh κ) (k : y ∈ S) (u : y ∈ supp O) (d : ∀ x ∈ S, x ≠ y → κ x = none) :
    ‖star e * O‖ ^ 2 ≤ 4 ^ #(S ∩ supp O) * (‖e‖ ^ 2 / 3 * ‖O‖ ^ 2) := by
  have this c b : Commute (an(y, c) * e) (an(y, b) * O * star (an(y, c) * O)) := by
    refine sh_comm (sh_mul (sh_E _ _ _) h.sh) (sh_mul (sh_mul (sh_E _ _ _) o) (sh_star (sh_mul (sh_E _ _ _) o))) fun x => ?_
    --> x : V  ⊢ (long)
    have := d x
    --> this : x ∈ S → x ≠ y → κ x = none  ⊢ (long)
    clear d
    revert this
    kinds κ x <;> grind
  have a : star e * O = ∑ c, star (an(y, c) * e) * (an(y, c) * O) := by rw [resolve y]; /-> ⊢ ∑ i, star e * E y i none * (E y none i * O) = ∑ c, star (an(y, c) * e) * (an(y, c) * O) -/ simp [h.hole' k]
  grw [a, norm_rows y O, Fintype.sum_option, ← sq_nonneg ‖hole(y) * O‖, zero_add, sq_norm, sum_inner, mul_sum, mul_sum]
  --> ⊢ ∑ i, ⟪star (an(y, i) * e) * (an(y, i) * O), ∑ c, star (an(y, c) * e) * (an(y, c) * O)⟫ ≤ ∑ i, 4 ^ #(S ∩ supp O) * (‖e‖ ^ 2 / 3 * ‖an(y, i) * O‖ ^ 2)
  gcongr with c
  --> c : Fin 3;  a✝ : c ∈ univ
  --> ⊢ ⟪…, ∑ c, star (an(y, c) * e) * (an(y, c) * O)⟫ ≤ 4 ^ #(S ∩ supp O) * (‖e‖ ^ 2 / 3 * ‖an(y, c) * O‖ ^ 2)
  rw [inner_sum, Fintype.sum_eq_single c fun d n => ?_, ← sq_norm, ← h.diag y k c, ← norm_adj (_ * e)]
  --> ⊢ ‖…‖ ^ 2 ≤ 4 ^ #(S ∩ supp O) * (‖star (an(y, c) * e)‖ ^ 2 * ‖an(y, c) * O‖ ^ 2)
  · exact norm_mul_supp (supp_star.trans_le (supp_mul (supp_E k) h.supp_le)) (supp_mul (supp_E u) subset_rfl)
  --> d : Fin 3;  n : d ≠ c
  --> ⊢ ⟪star (an(y, c) * e) * (an(y, c) * O), star (an(y, d) * e) * (an(y, d) * O)⟫ = 0
  · rw [← inner_star, star_mul, star_mul (star _), star_star, star_star, real_inner_comm, inner_mul, star_star,
      ← mul_assoc, ← this, inner_def, ← mul_assoc]
    --> ⊢ ntr (star (an(y, d) * e) * (an(y, c) * e) * (an(y, d) * O * star (an(y, c) * O))) = 0
    simp [mul_assoc (star e) (E _ _ _), h.off y k d c n]

theorem all_but_one (k : y ∈ S) (f : O ∈ Free y) : ‖star e * O‖ ^ 2 ≤ 4 ^ #S * ‖e‖ ^ 2 * ‖O‖ ^ 2 / 12 := by
  have a : ‖star e * O‖ ^ 2 = ∑ c, ‖star (an(y, c) * e) * O‖ ^ 2 := by
    simp only [norm_cols y (star e * O), mul_assoc, free_comm f]
    --> ⊢ ∑ x, ‖star e * (E y x none * O)‖ ^ 2 = ∑ c, ‖star (an(y, c) * e) * O‖ ^ 2
    simp [← mul_assoc, h.hole' k]
  have b := h.ortho k (fun c => star (an(y, c) * e) * O) fun _ => subset_univ _
  --> b : ‖∑ c, an(y, c) * e * (star (an(y, c) * e) * O)‖ ^ 2 ≤ 4 ^ #(S ∩ univ) * (‖e‖ ^ 2 / 3 * ∑ c, ‖star (an(y, c) * e) * O‖ ^ 2)
  have c : ⟪∑ c, an(y, c) * e * (star (an(y, c) * e) * O), hole(y) * O⟫ = ‖star e * O‖ ^ 2 := by
    simp only [a, sum_inner, inner_mul (_ * e)]
    --> ⊢ ∑ x, ⟪star (an(y, x) * e) * O, star (an(y, x) * e) * (hole(y) * O)⟫ = ∑ c, ‖star (an(y, c) * e) * O‖ ^ 2
    simp [mul_assoc]
  have d := real_inner_mul_inner_self_le (∑ c, an(y, c) * e * (star (an(y, c) * e) * O)) (hole(y) * O)
  --> d : ⟪∑ c, an(y, c) * e * (star (an(y, c) * e) * O), hole(y) * O⟫ * ⟪∑ c, an(y, c) * e * (star (an(y, c) * e) * O), hole(y) * O⟫ ≤ ⟪∑ c, an(y, c) * e * (star (an(y, c) * e) * O), ∑ c, an(y, c) * e * (star (an(y, c) * e) * O)⟫ * ⟪hole(y) * O, hole(y) * O⟫
  grw [c, ← sq_norm, ← sq_norm, b, ← a, norm_E_mul f, inter_univ] at d
  --> d : ‖star e * O‖ ^ 2 * ‖star e * O‖ ^ 2 ≤ 4 ^ #S * (‖e‖ ^ 2 / 3 * ‖star e * O‖ ^ 2) * (‖O‖ ^ 2 / 4)
  obtain z | z := (sq_nonneg ‖star e * O‖).eq_or_lt
  --> z : 0 = ‖star e * O‖ ^ 2
  · rw [← z]; /-> ⊢ 0 ≤ 4 ^ #S * ‖e‖ ^ 2 * ‖O‖ ^ 2 / 12 -/ positivity
  --> z : 0 < ‖star e * O‖ ^ 2
  exact le_of_mul_le_mul_left (by linarith) z

theorem blocked (o : O ∈ Sh κ) (z : star e * O ≠ 0) (k : y ∈ S) : y ∈ ups κ ∨ κ y = none := by
  by_contra! c
  --> c : y ∉ ups κ ∧ κ y ≠ none  ⊢ False
  rw [← sh_empty o c.1 c.2, ← mul_assoc, h.hole' k] at z
  --> z : 0 * O ≠ 0
  simp at z

theorem schur (o : O ∈ Sh κ) (j : #(S ∩ ups κ) = 1 ∨ #(S ∩ ups κ) + 1 = #S) :
    fro (star e * O) ^ 2 ≤ 1 / 3 * (fro e * fro O) ^ 2 := by
  by_cases z : star e * O = 0
  --> z : star e * O = 0
  · simp [z, sq_nonneg]
  --> z : ¬star e * O = 0
  have a : supp e = S := by ext; /-> a✝ : V  ⊢ a✝ ∈ supp e ↔ a✝ ∈ S -/ simp [sh_supp h.sh (by simpa using left_ne_zero_of_mul z), kon]
  have s (x) := sh_supp (x := x) o (right_ne_zero_of_mul z)
  --> s : ∀ (x : V), x ∈ supp O ↔ κ x ≠ none
  have b : S ∩ ups κ = S ∩ supp O := by
    ext x
    --> x : V  ⊢ x ∈ S ∩ ups κ ↔ x ∈ S ∩ supp O
    have := h.blocked (y := x) o z
    --> this : x ∈ S → x ∈ ups κ ∨ κ x = none
    simp only [mem_inter, s, mem_ups] at this ⊢
    --> this : x ∈ S → Option.any (fun x => x.1) (κ x) = true ∨ κ x = none
    --> ⊢ x ∈ S ∧ Option.any (fun x => x.1) (κ x) = true ↔ x ∈ S ∧ κ x ≠ none
    grind
  rw [← fro_star (X := e)]
  --> ⊢ fro (star e * O) ^ 2 ≤ 1 / 3 * (fro (star e) * fro O) ^ 2
  apply fro_mul_of (by norm_num)
  --> ⊢ ‖star e * O‖ ^ 2 ≤ 1 / 3 * (4 ^ #(supp (star e) ∩ supp O) * (‖star e‖ ^ 2 * ‖O‖ ^ 2))
  rw [supp_star, a, norm_adj]
  --> ⊢ ‖star e * O‖ ^ 2 ≤ 1 / 3 * (4 ^ #(S ∩ supp O) * (‖e‖ ^ 2 * ‖O‖ ^ 2))
  obtain j | j := b ▸ j
  --> j : #(S ∩ supp O) = 1
  · obtain ⟨y, j⟩ := card_eq_one.1 j
    --> y : V;  j : S ∩ supp O = {y}
    simp only [Finset.ext_iff, mem_inter, mem_singleton] at j
    --> j : ∀ (a : V), a ∈ S ∧ a ∈ supp O ↔ a = y
    linarith [h.one_leg o ((j y).2 rfl).1 ((j y).2 rfl).2 fun x => by have := j x; /-> x : V;  this : x ∈ S ∧ x ∈ supp O ↔ x = y  ⊢ x ∈ S → x ≠ y → κ x = none -/ grind]
  --> j : #(S ∩ supp O) + 1 = #S
  · obtain ⟨y, k, n⟩ := exists_mem_notMem_of_card_lt_card j.le
    --> y : V;  k : y ∈ S;  n : y ∉ S ∩ supp O
    have := h.all_but_one (O := O) k (by simpa [k, mem_supp] using n)
    --> this : ‖star e * O‖ ^ 2 ≤ 4 ^ #S * ‖e‖ ^ 2 * ‖O‖ ^ 2 / 12
    rw [← j, pow_succ 4] at this
    --> this : ‖star e * O‖ ^ 2 ≤ 4 ^ #(S ∩ supp O) * 4 * ‖e‖ ^ 2 * ‖O‖ ^ 2 / 12
    linarith
end Mixed

theorem Size.star {a b} (h : Size a b O) : Size b a (star O) := fun z =>
  have ⟨κ, h, e⟩ := h (by simpa using z)
  ⟨_, sh_star h, by simp [e]⟩

theorem Mixed.cards (h : Mixed S e) (o : O ∈ Sh κ) (z : star e * O ≠ 0) : #(ups (kmul (kstar (kon S true false)) κ)) = #(ups κ) - #(S ∩ ups κ) ∧
    #(dns (kmul (kstar (kon S true false)) κ)) = #(dns κ) + (#S - #(S ∩ ups κ)) := by
  constructor
  --> ⊢ #(ups (kmul (kstar (kon S true false)) κ)) = #(ups κ) - #(S ∩ ups κ)
  · rw [← card_sdiff]
    --> ⊢ #(ups (kmul (kstar (kon S true false)) κ)) = #(ups κ \ S)
    congr 1; ext x; /-> x : V  ⊢ x ∈ ups (kmul (kstar (kon S true false)) κ) ↔ x ∈ ups κ \ S -/ kinds κ x
  --> ⊢ #(dns (kmul (kstar (kon S true false)) κ)) = #(dns κ) + (#S - #(S ∩ ups κ))
  rw [inter_comm, ← card_sdiff, ← card_union_of_disjoint (disjoint_left.2 fun x => ?_)]
  --> ⊢ #(dns (kmul (kstar (kon S true false)) κ)) = #(dns κ ∪ S \ ups κ)
  congr 1; ext x
  --> x : V  ⊢ x ∈ dns (kmul (kstar (kon S true false)) κ) ↔ x ∈ dns κ ∪ S \ ups κ
  all_goals have := h.blocked (y := x) o z; revert this; kinds κ x
theorem Mixed.size (h : Mixed S e) (o : O ∈ Sh κ) : Size (#(ups κ) - #(S ∩ ups κ)) (#(dns κ) + (#S - #(S ∩ ups κ))) (star e * O) :=
  fun z => ⟨_, sh_mul (sh_star h.sh) o, h.cards o z⟩

theorem sum_an_le (x : V) (X : Op V) : ∑ c, ‖an(x, c) * X‖ ^ 2 ≤ ‖X‖ ^ 2 := by simp [norm_rows x X]
theorem norm_E_le (x : V) (i j) (X : Op V) : ‖E x i j * X‖ ≤ ‖X‖ := by grw [norm_mul_fro, fro_E, one_mul]
theorem inner_le_sq (X Y : Op V) : ⟪X, Y⟫ ≤ (‖X‖ ^ 2 + ‖Y‖ ^ 2) / 2 := by
  linarith [norm_sub_sq_real X Y, sq_nonneg ‖X - Y‖]

theorem inner_pair {z : V} (a : x ≠ y) (b : x ≠ z) (h : ‖X‖ ≤ 1) (k : ‖Y‖ ≤ 1) :
    ⟪pair x y * X, pair x z * Y⟫ ≤ (if y = z then 2 else 0) + 1 := by
  have : ⟪pair x y * X, pair x z * Y⟫ = ∑ c, ⟪cr(y, c) * X, cr(z, c) * (hole(x) * Y)⟫ := by
    simp only [pair, sum_mul, sum_inner, mul_assoc, inner_mul (E x _ _), free_comm' (E_free b)]
    --> ⊢ ∑ x_1, ⟪cr(y, x_1) * X, star cr(x, x_1) * ∑ x_2, cr(x, x_2) * (cr(z, x_2) * Y)⟫ = ∑ x_1, ⟪cr(y, x_1) * X, hole(x) * (cr(z, x_1) * Y)⟫
    simp [mul_sum]
  replace k := (norm_E_le x none none Y).trans k
  --> k : ‖hole(x) * Y‖ ≤ 1
  rw [this]
  --> ⊢ ∑ c, ⟪cr(y, c) * X, cr(z, c) * (hole(x) * Y)⟫ ≤ (if y = z then 2 else 0) + 1
  generalize hole(x) * Y = Z at k
  --> Z : Op V;  k : ‖Z‖ ≤ 1  ⊢ ∑ c, ⟪cr(y, c) * X, cr(z, c) * Z⟫ ≤ (if y = z then 2 else 0) + 1
  split_ifs with n
  --> n : y = z  ⊢ ∑ c, ⟪cr(y, c) * X, cr(z, c) * Z⟫ ≤ 2 + 1
  · grw [sum_le_sum (g := 1) fun c _ => by grw [real_inner_le_norm, norm_E_le, norm_E_le, h, k]; /-> c : Fin 3;  x✝ : c ∈ univ  ⊢ 1 * 1 ≤ 1 c -/ simp]
    --> ⊢ ∑ i, 1 i ≤ 2 + 1
    norm_num
  --> n : ¬y = z  ⊢ ∑ c, ⟪cr(y, c) * X, cr(z, c) * Z⟫ ≤ 0 + 1
  have this c : ⟪cr(y, c) * X, cr(z, c) * Z⟫ = ⟪an(z, c) * X, an(y, c) * Z⟫ := by
    simp only [inner_mul, star_E, free_comm' (E_free n)]
  grw [sum_le_sum fun c _ => (this c).trans_le (inner_le_sq ..), ← sum_div, sum_add_distrib, sum_an_le, sum_an_le, h, k]
  --> ⊢ (1 ^ 2 + 1 ^ 2) / 2 ≤ 0 + 1
  norm_num

theorem monogamy (K : Finset ℕ) (f : ℕ → V) (t : ℕ → ℝ) (i : Set.InjOn f K) (p : ∀ k, 0 ≤ t k)
    (u : x ∈ supp O) (n : ∀ k ∈ K, x ≠ f k ∧ f k ∈ supp O) {v : ℝ} (hv : 0 < v) :
    ∑ k ∈ K, t k * fro (star (pair x (f k)) * O) ≤
      (v / 2 + (∑ k ∈ K, t k * (2 * t k + ∑ l ∈ K, t l)) / (2 * v)) * fro O := by
  have (Z : Op V) : ∃ U, ‖U‖ ≤ 1 ∧ ‖Z‖ = ⟪U, Z⟫ :=
    ⟨‖Z‖⁻¹ • Z, by simp [norm_smul, inv_mul_le_one], by simp [inner_smul_left, sq, ← mul_assoc]⟩
  choose U a b using fun k => this (star (pair x (f k)) * O)
  --> U : ℕ → Op V;  a : ∀ (k : ℕ), ‖U k‖ ≤ 1
  --> b : ∀ (k : ℕ), ‖star (pair x (f k)) * O‖ = ⟪U k, star (pair x (f k)) * O⟫
  set Z := ∑ k ∈ K, t k • (pair x (f k) * U k)
  have c : ‖Z‖ ^ 2 ≤ ∑ k ∈ K, t k * (2 * t k + ∑ l ∈ K, t l) := by
    rw [sq_norm, sum_inner]
    --> ⊢ ∑ i ∈ K, ⟪t i • (pair x (f i) * U i), Z⟫ ≤ ∑ k ∈ K, t k * (2 * t k + ∑ l ∈ K, t l)
    refine sum_le_sum fun k hk => ?_
    --> k : ℕ;  hk : k ∈ K  ⊢ ⟪t k • (pair x (f k) * U k), Z⟫ ≤ t k * (2 * t k + ∑ l ∈ K, t l)
    have := p k
    --> this : 0 ≤ t k
    grw [real_inner_smul_left, inner_sum, sum_le_sum (g := fun l => (if k = l then 2 * t l else 0) + t l) fun l hl => ?_]
    --> ⊢ t k * ∑ i ∈ K, ((if k = i then 2 * t i else 0) + t i) ≤ t k * (2 * t k + ∑ l ∈ K, t l)
    · simp [sum_add_distrib, hk]
    --> l : ℕ;  hl : l ∈ K
    --> ⊢ ⟪pair x (f k) * U k, t l • (pair x (f l) * U l)⟫ ≤ (if k = l then 2 * t l else 0) + t l
    have := p l
    --> this : 0 ≤ t l
    grw [real_inner_smul_right, inner_pair (n k hk).1 (n l hl).1 (a k) (a l)]
    --> ⊢ t l * ((if f k = f l then 2 else 0) + 1) ≤ (if k = l then 2 * t l else 0) + t l
    simp [i.eq_iff hk hl, mul_add, mul_comm]
  trans 2 ^ #(supp O) * ⟪Z, O⟫
  --> ⊢ ∑ k ∈ K, t k * fro (star (pair x (f k)) * O) ≤ 2 ^ #(supp O) * ⟪Z, O⟫
  · rw [sum_inner, mul_sum]
    --> ⊢ ∑ k ∈ K, t k * fro (star (pair x (f k)) * O) ≤ ∑ i ∈ K, 2 ^ #(supp O) * ⟪t i • (pair x (f i) * U i), O⟫
    refine sum_le_sum fun k hk => ?_
    --> k : ℕ;  hk : k ∈ K
    --> ⊢ t k * fro (star (pair x (f k)) * O) ≤ 2 ^ #(supp O) * ⟪t k • (pair x (f k) * U k), O⟫
    have : supp (star (pair x (f k))) ⊆ supp O := supp_star.trans_le fun y h => by_contra fun m =>
      mem_supp.1 h (sum_mem fun c _ => mul_mem (E_free (by grind)) (E_free (by grind)))
    grw [real_inner_smul_left, inner_mul, ← b, fro, supp_mul this subset_rfl, mul_left_comm]
    --> ⊢ 1 ≤ 2
    exacts [one_le_two, p k]
  --> ⊢ 2 ^ #(supp O) * ⟪Z, O⟫ ≤ (v / 2 + (∑ k ∈ K, t k * (2 * t k + ∑ l ∈ K, t l)) / (2 * v)) * fro O
  grw [← c, real_inner_le_norm, mul_left_comm, ← fro]
  --> ⊢ ‖Z‖ * fro O ≤ (v / 2 + ‖Z‖ ^ 2 / (2 * v)) * fro O
  · refine mul_le_mul_of_nonneg_right ?_ (fro_nonneg O)
    --> ⊢ ‖Z‖ ≤ v / 2 + ‖Z‖ ^ 2 / (2 * v)
    field_simp
    --> ⊢ ‖Z‖ * v * 2 ≤ v ^ 2 + ‖Z‖ ^ 2
    linarith [sq_nonneg (v - ‖Z‖)]
  all_goals exact fro_nonneg O

end
end Dimer
end

section -- A.Gap


set_option backward.isDefEq.respectTransparency false
namespace Dimer
noncomputable section
open Finset
variable {V : Type} [Fintype V] [DecidableEq V] {t : V → V → ℝ} {x y z : V} {X Y A : Op V}

theorem le_of_eigen (K : Submodule ℝ (Op V)) (s : star A = A) (i : ∀ X ∈ K, A * X ∈ K) {e : ℝ}
    (h : ∀ X ∈ K, ‖X‖ = 1 → ∀ l : ℝ, A * X = l • X → e ≤ l) (m : X ∈ K) : e * ‖X‖ ^ 2 ≤ ⟪X, A * X⟫ := by
  have a : (LinearMap.mulLeft ℝ A).IsSymmetric := fun X Y => by simp [inner_mul, s]
  obtain ⟨b, l, k⟩ : ∃ (b : OrthonormalBasis (Fin (Module.finrank ℝ K)) ℝ K) (l : _ → ℝ), ∀ i, A * b i = l i • (b i).1 :=
    ⟨_, _, fun j => congrArg Subtype.val ((a.restrict_invariant i).apply_eigenvectorBasis rfl j)⟩
  --> b : OrthonormalBasis (Fin (Module.finrank ℝ ↥K)) ℝ ↥K;  l : Fin (Module.finrank ℝ ↥K) → ℝ
  --> k : ∀ (i : Fin (Module.finrank ℝ ↥K)), A * ↑(b i) = l i • ↑(b i)
  erw [← b.sum_sq_inner_right ⟨X, m⟩, ← b.sum_inner_mul_inner ⟨X, m⟩ ⟨_, i X m⟩, mul_sum]
  --> ⊢ ∑ i, e * ⟪b i, ⟨X, m⟩⟫ ^ 2 ≤ ∑ i_1, ⟪⟨X, m⟩, b i_1⟫ * ⟪b i_1, ⟨A * X, ⋯⟩⟫
  refine sum_le_sum fun j _ => ?_
  --> j : Fin (Module.finrank ℝ ↥K);  x✝ : j ∈ univ
  --> ⊢ e * ⟪b j, ⟨X, m⟩⟫ ^ 2 ≤ ⟪⟨X, m⟩, b j⟫ * ⟪b j, ⟨A * X, ⋯⟩⟫
  grw [h _ (b j).2 (b.norm_eq_one j) _ (k j)]
  --> ⊢ l j * ⟪b j, ⟨X, m⟩⟫ ^ 2 ≤ ⟪⟨X, m⟩, b j⟫ * ⟪b j, ⟨A * X, ⋯⟩⟫
  simp only [Submodule.coe_inner]
  --> ⊢ l j * ⟪↑(b j), X⟫ ^ 2 ≤ ⟪X, ↑(b j)⟫ * ⟪↑(b j), A * X⟫
  rw [← s, ← inner_mul, k, real_inner_smul_left, real_inner_comm X]; /-> ⊢ l j * ⟪X, ↑(b j)⟫ ^ 2 ≤ ⟪X, ↑(b j)⟫ * (l j * ⟪X, ↑(b j)⟫) -/ linarith

theorem ten_fix {f : V → Mat} (h : ∀ x, loc x (f x) * Y = Y) : ten f * Y = Y := by
  suffices ∀ S : Finset V, ten (S.piecewise f 1) * Y = Y by simpa using this univ
  refine Finset.induction (by simp [ten_one]) fun x S n ih => ?_
  --> x : V;  S : Finset V;  n : x ∉ S;  ih : ten (S.piecewise f 1) * Y = Y
  --> ⊢ ten ((insert x S).piecewise f 1) * Y = Y
  rw [ten_split _ x, mul_assoc, ten_congr (g := S.piecewise f 1) fun y => by by_cases e : y = x <;> simp [e, n], ih]; /-> ⊢ (loc x) ((insert x S).piecewise f 1 x) * Y = Y -/ simp [h]

theorem inner_numSq : ⟪X, NumSq t * X⟫ = ∑ x, ‖dress t x * X‖ ^ 2 := by simp [NumSq, sum_mul, inner_sum, mul_assoc, ← inner_mul]
theorem par_dress (x) : Commute Par (dress t x) := by simp [commute_iff_eq, dress, num, pairing, pair, mul_sum, sum_mul, mul_sub, sub_mul, par_E, par_E', mul_assoc]
theorem par_numSq : Commute Par (NumSq t) := .sum_right _ _ _ fun x _ => .mul_right (by simpa using (par_dress x).star_star) (par_dress x)

namespace Gap
theorem swap (x y : V) : pair x y = pair y x := sum_congr rfl fun _ _ => cr_comm ..
theorem pair_free (a : z ≠ x) (b : z ≠ y) : pair x y ∈ Free z := sum_mem fun _ _ => mul_mem (E_free a) (E_free b)
theorem comm_pair (a : ∀ c, Commute X cr(x, c)) (b : ∀ c, Commute X cr(y, c)) : Commute X (pair x y) := .sum_right _ _ _ fun c _ => (a c).mul_right (b c)
theorem comm_num (a : X ∈ Free x) : Commute X (num x) := .sum_right _ _ _ fun _ _ => free_comm a _ _
theorem num_num (x y : V) : Commute (num x) (num y) := by
  by_cases h : y = x
  --> h : y = x
  exacts [by rw [h], comm_num (sum_mem fun _ _ => E_free h)]
theorem num_idem : num x * num x = num x := by simp [num, mul_sum, sum_mul]
theorem num_pair (h : z = x ∨ z = y) : num z * pair x y = pair x y ∧ pair x y * num z = 0 := by
  have this y : num z * pair z y = pair z y ∧ pair y z * num z = 0 := by simp [num, pair, mul_sum, sum_mul, mul_assoc]
  rcases h with rfl | rfl <;> simpa only [swap z] using this _
theorem num_pairing (h : Weak t) : num x * pairing t x = pairing t x ∧ (x ≠ y → num x * pairing t y = pairing t y * num x + t x y • pair x y) := by
  refine ⟨by simp [pairing, mul_sum, num_pair], fun n => ?_⟩
  --> n : x ≠ y  ⊢ num x * pairing t y = pairing t y * num x + t x y • pair x y
  rw [← sub_eq_iff_eq_add', pairing, mul_sum, sum_mul, ← sum_sub_distrib, Fintype.sum_eq_single x fun z m => by simp [(comm_num (pair_free n m.symm)).eq]]
  --> ⊢ num x * t y x • pair y x - t y x • pair y x * num x = t x y • pair x y
  simp [num_pair, h.symm y, swap y]
theorem num_dress (h : Weak t) : num x * (dress t x * X) = dress t x * X := by rw [← mul_assoc, dress, mul_sub, num_idem, (num_pairing (y := x) h).1]
theorem pair_zero (u : num z * X = X) (h : z = x ∨ z = y) : pair x y * X = 0 := by rw [← u, ← mul_assoc, (num_pair h).2, zero_mul]
theorem dress_fix (u : num x * X = X) : dress t x * X = X := by simp [dress, sub_mul, pairing, sum_mul, u, pair_zero u]
theorem stay (u : num x * X = X) : num x * (dress t y * X) = dress t y * X := by
  have this z : num x * (pair y z * X) = pair y z * X := by
    by_cases! h : x = y ∨ x = z
    --> h : x = y ∨ x = z
    exacts [by simp [pair_zero u h], by rw [← (comm_num (pair_free h.1 h.2)).left_comm, u]]
  simp [dress, pairing, sub_mul, mul_sub, mul_sum, sum_mul, this, (num_num x y).left_comm, u]
theorem dress_comm (h : Weak t) (x y) : Commute (dress t x) (dress t y) := by
  by_cases n : x = y; /-> n : x = y -/ rw [n]
  --> n : ¬x = y
  have a (x y z : V) c : Commute (pair x y) cr(z, c) := (comm_pair (cr_comm _ _ _) (cr_comm _ _ _)).symm
  have : Commute (pairing t x) (pairing t y) := .sum_left _ _ _ fun _ _ => .sum_right _ _ _ fun _ _ => ((comm_pair (a _ _ _) (a _ _ _)).smul_left _).smul_right _
  simp only [commute_iff_eq, dress, mul_sub, sub_mul, (num_pairing h).2 n, (num_pairing h).2 (Ne.symm n), this.eq, (num_num x y).eq, h.symm x, swap x]; /-> ⊢ num y * num x - pairing t x * num y - (pairing t y * num x + t y x • pair y x - pairing t y * pairing t x) = num y * num x - pairing t y * num x - (pairing t x * num y + t y x • pair y x - pairing t y * pairing t x) -/ abel

theorem pair_le (a : x ≠ y) (b : x ≠ z) : ⟪pair x y * X, pair x z * Y⟫ ≤ ((if y = z then 2 else 0) + 1) * ((‖X‖ ^ 2 + ‖Y‖ ^ 2) / 2) := by
  grw [← two_mul_le_add_sq]
  --> ⊢ ⟪pair x y * X, pair x z * Y⟫ ≤ ((if y = z then 2 else 0) + 1) * (2 * ‖X‖ * ‖Y‖ / 2)
  by_cases c : X = 0; /-> c : X = 0 -/ simp [c]
  --> c : ¬X = 0
  by_cases d : Y = 0; /-> d : Y = 0 -/ simp [d]
  --> d : ¬Y = 0
  have := inner_pair (X := ‖X‖⁻¹ • X) (Y := ‖Y‖⁻¹ • Y) a b (by simp [norm_smul, c]) (by simp [norm_smul, d])
  --> this : ⟪pair x y * ‖X‖⁻¹ • X, pair x z * ‖Y‖⁻¹ • Y⟫ ≤ (if y = z then 2 else 0) + 1
  simp [inner_smul_left, inner_smul_right, inv_mul_le_iff₀, c, d] at this
  --> this : ⟪pair x y * X, pair x z * Y⟫ ≤ ‖X‖ * (‖Y‖ * ((if y = z then 2 else 0) + 1))
  linarith

theorem quadratic (h : Weak t) {u : V → Op V} (n : ∀ x, num x * u x = u x) :
    -0.245 * ∑ x, ‖u x‖ ^ 2 ≤ ∑ y, ∑ x, (⟪star (pairing t y) * u y, star (pairing t x) * u x⟫ - ⟪pairing t x * u y, pairing t y * u x⟫) := by
  let p x w := star (pair x w) * t x w • u x
  let d y z x w := ⟪pair x w * t x w • u y, pair y z * t y z • u x⟫
  have o y z x w (e : y = z ∨ x = w ∨ y = x ∨ y = w ∨ z = x) : d y z x w = 0 := by
    rcases e with rfl | rfl | rfl | rfl | rfl <;> simp [d, h.diag, pair_zero (n _)]
  have e y z x w : ⟪p y z, p x w⟫ - d y z x w = (if y = x then ⟪p y z, p x w⟫ - if z = w then ⟪p y z, p x w⟫ else 0 else 0) +
      (if z = x then ⟪p y z, p x w⟫ - if y = w then ⟪p y z, p x w⟫ else 0 else 0) + (if z = w then ⟪p y z, p x w⟫ - d y z x w else 0) + if y = w then ⟪p y z, p x w⟫ else 0 := by
    have a : y = z ∨ x = w → ⟪p y z, p x w⟫ = 0 := by rintro (rfl | rfl) <;> simp [p, h.diag]
    have b (a : y ≠ x) (b : y ≠ w) (c : z ≠ x) (e : z ≠ w) : ⟪p y z, p x w⟫ = d y z x w := by
      simp only [p, d, inner_mul, star_star, (comm_pair (fun _ => free_comm (star_free (pair_free a b)) _ _) fun _ => free_comm (star_free (pair_free c e)) _ _).left_comm]
      --> ⊢ ⟪t y z • u y, pair y z * (star (pair x w) * t x w • u x)⟫ = ⟪t x w • u y, pair y z * (star (pair x w) * t y z • u x)⟫
      simp [inner_smul_left, inner_smul_right, mul_left_comm]
    have := o y z x w
    --> this : y = z ∨ x = w ∨ y = x ∨ y = w ∨ z = x → d y z x w = 0
    clear_value p d; clear o n; grind only
  have a x w : ‖p x w‖ ^ 2 ≤ 3 * (t x w ^ 2 * ‖u x‖ ^ 2) := by
    by_cases e : x = w; /-> e : x = w -/ simp [p, e, h.diag]
    --> e : ¬x = w
    have := inner_le_sq (pair x w * p x w) ((3 : ℝ) • t x w • u x)
    --> this : ⟪pair x w * p x w, 3 • t x w • u x⟫ ≤ (‖pair x w * p x w‖ ^ 2 + ‖3 • t x w • u x‖ ^ 2) / 2
    grw [inner_smul_right, inner_mul, sq_norm (_ * _), pair_le e e] at this
    --> this : 3 * ⟪p x w, star (pair x w) * t x w • u x⟫ ≤ (((if w = w then 2 else 0) + 1) * ((‖p x w‖ ^ 2 + ‖p x w‖ ^ 2) / 2) + ‖3 • t x w • u x‖ ^ 2) / 2
    simp [norm_smul, mul_pow, p] at this ⊢; /-> this : 3 * (t x w ^ 2 * ‖star (pair x w) * u x‖ ^ 2) ≤ ((2 + 1) * (t x w ^ 2 * ‖star (pair x w) * u x‖ ^ 2) + 3 ^ 2 * (t x w ^ 2 * ‖u x‖ ^ 2)) / 2  ⊢ t x w ^ 2 * ‖star (pair x w) * u x‖ ^ 2 ≤ 3 * (t x w ^ 2 * ‖u x‖ ^ 2) -/ linarith
  let m y z x := ‖u y‖ ^ 2 * (|t y z| * |t z x|)
  have b y z x : d y z x z ≤ (m y z x + m x z y) / 2 - if y = x then t y z ^ 2 * ‖u y‖ ^ 2 else 0 := by
    by_cases a : y = x; /-> a : y = x -/ simp [o, a, m, h.symm z, ← sq, mul_comm]
    --> a : ¬y = x
    by_cases b : t y z = 0; /-> b : t y z = 0 -/ simp [d, m, h.symm z, b]
    --> b : ¬t y z = 0
    by_cases c : t x z = 0; /-> c : t x z = 0 -/ simp [d, m, h.symm z, a, c]
    --> c : ¬t x z = 0
    have := pair_le (x := z) (y := x) (z := y) (X := u y) (Y := (t x z * t y z / |t x z * t y z|) • u x) (fun e => c (e ▸ h.diag _)) fun e => b (e ▸ h.diag _)
    --> this : ⟪pair z x * u y, pair z y * (t x z * t y z / |t x z * t y z|) • u x⟫ ≤ ((if x = y then 2 else 0) + 1) * ((‖u y‖ ^ 2 + ‖(t x z * t y z / |t x z * t y z|) • u x‖ ^ 2) / 2)
    simp [d, m, a, b, c, Ne.symm a, norm_smul, inner_smul_left, inner_smul_right, h.symm z, swap z] at this ⊢
    --> this : t x z * t y z / (|t x z| * |t y z|) * ⟪pair x z * u y, pair y z * u x⟫ ≤ (‖u y‖ ^ 2 + ‖u x‖ ^ 2) / 2
    --> ⊢ t y z * (t x z * ⟪pair x z * u y, pair y z * u x⟫) ≤ (‖u y‖ ^ 2 * (|t y z| * |t x z|) + ‖u x‖ ^ 2 * (|t x z| * |t y z|)) / 2
    field_simp at this; /-> this : t x z * t y z * ⟪pair x z * u y, pair y z * u x⟫ * 2 ≤ |t x z| * |t y z| * (‖u y‖ ^ 2 + ‖u x‖ ^ 2) -/ linarith
  have c y z := inner_le_sq (p y z) (p z y)
  --> c : ∀ (y z : V), ⟪p y z, p z y⟫ ≤ (‖p y z‖ ^ 2 + ‖p z y‖ ^ 2) / 2
  have S {f g : V → ℝ} (h : ∀ x, f x ≤ g x) : ∑ x, f x ≤ ∑ x, g x := sum_le_sum fun x _ => h x
  have f : ∑ y, ∑ z, ∑ x, m y z x ≤ ∑ y, ‖u y‖ ^ 2 * (0.385 * 0.385) := S fun y => by simp only [m, ← mul_sum]; /-> y : V  ⊢ ‖u y‖ ^ 2 * ∑ i, |t y i| * ∑ i_1, |t i i_1| ≤ ‖u y‖ ^ 2 * (0.385 * 0.385) -/ grw [h.one, ← sum_mul, h.one]
  have g : ∑ y, ∑ z, t y z ^ 2 * ‖u y‖ ^ 2 ≤ ∑ y, 0.0193 * ‖u y‖ ^ 2 := S fun y => by grw [← sum_mul, h.two]
  have r (f : V → V → V → ℝ) : ∑ x, ∑ y, ∑ z, f x y z = ∑ y, ∑ z, ∑ x, f x y z := sum_comm_cycle.symm
  have k := S fun z => real_inner_self_nonneg (x := ∑ w, (p z w + p w z))
  --> k : ∑ x, 0 ≤ ∑ x, ⟪∑ w, (p x w + p w x), ∑ w, (p x w + p w x)⟫
  simp only [sum_inner] at k
  --> k : ∑ x, 0 ≤ ∑ x, ∑ i, ⟪p x i + p i x, ∑ w, (p x w + p w x)⟫
  trans ∑ y, ∑ z, ∑ x, ∑ w, (⟪p y z, p x w⟫ - d y z x w)
  --> ⊢ -0.245 * ∑ x, ‖u x‖ ^ 2 ≤ ∑ y, ∑ z, ∑ x, ∑ w, (⟪p y z, p x w⟫ - d y z x w)
  · have a := S fun x => S (a x)
    --> a : ∑ x, ∑ x_1, ‖p x x_1‖ ^ 2 ≤ ∑ x, ∑ x_1, 3 * (t x x_1 ^ 2 * ‖u x‖ ^ 2)
    have b := S fun y => S fun z => S (b y z)
    --> b : ∑ x, ∑ x_1, ∑ x_2, d x x_1 x_2 x_1 ≤ ∑ x, ∑ x_1, ∑ x_2, ((m x x_1 x_2 + m x_2 x_1 x) / 2 - if x = x_2 then t x x_1 ^ 2 * ‖u x‖ ^ 2 else 0)
    have c := S fun x => S (c x)
    --> c : ∑ x, ∑ x_1, ⟪p x x_1, p x_1 x⟫ ≤ ∑ x, ∑ x_1, (‖p x x_1‖ ^ 2 + ‖p x_1 x‖ ^ 2) / 2
    conv => enter [2, 2, y, 2, z, 2, x, 2, w]; rw [e]
    --> ⊢ -0.245 * ∑ x, ‖u x‖ ^ 2 ≤ ∑ y, ∑ z, ∑ x, ∑ w, ((((if y = x then ⟪p y z, p x w⟫ - if z = w then ⟪p y z, p x w⟫ else 0 else 0) + if z = x then ⟪p y z, p x w⟫ - if y = w then ⟪p y z, p x w⟫ else 0 else 0) + if z = w then ⟪p y z, p x w⟫ - d y z x w else 0) + if y = w then ⟪p y z, p x w⟫ else 0)
    simp only [inner_sum, inner_add_left, inner_add_right, sum_add_distrib, sum_sub_distrib, sum_ite_irrel, sum_const_zero, Fintype.sum_ite_eq, ← sq_norm,
      ← mul_sum, ← sum_div, ← sum_mul] at a b c f g k ⊢
    --> a : ∑ x, ∑ x_1, ‖p x x_1‖ ^ 2 ≤ 3 * ∑ i, (∑ i_1, t i i_1 ^ 2) * ‖u i‖ ^ 2
    --> b : ∑ x, ∑ x_1, ∑ x_2, d x x_1 x_2 x_1 ≤ (∑ x, ∑ x_1, ∑ x_2, m x x_1 x_2 + ∑ x, ∑ x_1, ∑ x_2, m x_2 x_1 x) / 2 - ∑ x, (∑ i, t x i ^ 2) * ‖u x‖ ^ 2
    --> c : ∑ x, ∑ x_1, ⟪p x x_1, p x_1 x⟫ ≤ (∑ x, ∑ x_1, ‖p x x_1‖ ^ 2 + ∑ x, ∑ x_1, ‖p x_1 x‖ ^ 2) / 2
    --> f : ∑ y, ∑ z, ∑ x, m y z x ≤ (∑ i, ‖u i‖ ^ 2) * (0.385 * 0.385)
    --> g : ∑ x, (∑ i, t x i ^ 2) * ‖u x‖ ^ 2 ≤ 193e-4 * ∑ i, ‖u i‖ ^ 2
    --> k : 0 ≤ ∑ x, ∑ x_1, ∑ x_2, ⟪p x x_1, p x x_2⟫ + ∑ x, ∑ x_1, ∑ x_2, ⟪p x_1 x, p x x_2⟫ + (∑ x, ∑ x_1, ∑ x_2, ⟪p x x_1, p x_2 x⟫ + ∑ x, ∑ x_1, ∑ x_2, ⟪p x_1 x, p x_2 x⟫)
    --> ⊢ -0.245 * ∑ x, ‖u x‖ ^ 2 ≤ ∑ x, ∑ x_1, ∑ x_2, ⟪p x x_1, p x x_2⟫ - ∑ x, ∑ x_1, ‖p x x_1‖ ^ 2 + (∑ x, ∑ x_1, ∑ x_2, ⟪p x x_1, p x_1 x_2⟫ - ∑ x, ∑ x_1, ⟪p x x_1, p x_1 x⟫) + (∑ x, ∑ x_1, ∑ x_2, ⟪p x x_1, p x_2 x_1⟫ - ∑ x, ∑ x_1, ∑ x_2, d x x_1 x_2 x_1) + ∑ x, ∑ x_1, ∑ x_2, ⟪p x x_1, p x_2 x⟫
    rw [sum_comm (f := fun y z => ‖p z y‖ ^ 2)] at c
    --> c : ∑ x, ∑ x_1, ⟪p x x_1, p x_1 x⟫ ≤ (∑ x, ∑ x_1, ‖p x x_1‖ ^ 2 + ∑ y, ∑ x, ‖p y x‖ ^ 2) / 2
    rw [(r fun y z x => m x z y).trans sum_comm] at b
    --> b : ∑ x, ∑ x_1, ∑ x_2, d x x_1 x_2 x_1 ≤ (∑ x, ∑ x_1, ∑ x_2, m x x_1 x_2 + ∑ y, ∑ x, ∑ x_1, m y x x_1) / 2 - ∑ x, (∑ i, t x i ^ 2) * ‖u x‖ ^ 2
    rw [sum_comm (f := fun y z => ∑ x, ⟪p y z, p z x⟫), sum_comm (f := fun y z => ∑ x, ⟪p y z, p x z⟫)]
    --> ⊢ -0.245 * ∑ x, ‖u x‖ ^ 2 ≤ … + (∑ y, ∑ x, ∑ x_1, ⟪p x y, p y x_1⟫ - ∑ x, ∑ x_1, ⟪p x x_1, p x_1 x⟫) + (∑ y, ∑ x, ∑ x_1, ⟪p x y, p x_1 y⟫ - ∑ x, ∑ x_1, ∑ x_2, d x x_1 x_2 x_1) + …
    linarith only [a, b, c, f, g, k, show 0 ≤ ∑ x, ‖u x‖ ^ 2 by positivity]
  --> ⊢ ∑ y, ∑ z, ∑ x, ∑ w, (⟪p y z, p x w⟫ - d y z x w) ≤ …
  refine S fun y => sum_comm.le.trans (S fun x => ?_)
  --> y x : V  ⊢ ∑ x_1, ∑ w, (⟪p y x_1, p x w⟫ - d y x_1 x w) ≤ … - …
  simp only [sum_sub_distrib]
  --> ⊢ ∑ x_1, ∑ x_2, ⟪p y x_1, p x x_2⟫ - ∑ x_1, ∑ x_2, d y x_1 x x_2 ≤ …
  rw [sum_comm]
  --> ⊢ ∑ y_1, ∑ x_1, ⟪p y x_1, p x y_1⟫ - ∑ x_1, ∑ x_2, d y x_1 x x_2 ≤ …
  simp only [p, d, pairing, star_sum, star_smul, star_trivial, sum_mul, inner_sum, sum_inner, smul_mul_assoc, mul_smul_comm, le_refl]

theorem bochner (h : Weak t) (S : Finset V) {l : ℝ} (e : ∑ x ∈ S, star (dress t x) * (dress t x * X) = l • X) (o : ‖X‖ = 1) {g : ℝ}
    (k : ∀ y ∈ S, g * ‖dress t y * X‖ ^ 2 ≤ ∑ x ∈ S, ‖dress t x * (dress t y * X)‖ ^ 2) (c : l < g - 0.245) : ∀ x ∈ S, dress t x * X = 0 := by
  let u x := if x ∈ S then dress t x * X else 0
  have n x : num x * u x = u x := by simp [u, num_dress h]
  have a x y : ⟪star (pairing t y) * u y, star (pairing t x) * u x⟫ - ⟪pairing t x * u y, pairing t y * u x⟫ =
      ⟪star (dress t y) * u y, star (dress t x) * u x⟫ - ⟪dress t x * u y, dress t y * u x⟫ := by
    have a : ⟪num x * u y, num y * u x⟫ = ⟪u y, u x⟫ := by rw [inner_mul, star_num, (num_num x y).left_comm, n, ← star_num y, ← inner_mul, n]
    have b : ⟪dress t x * u y, num y * u x⟫ = ⟪dress t x * u y, u x⟫ := by rw [← star_num y, ← inner_mul, stay (n y)]
    simp only [show pairing t = fun x => num x - dress t x by simp [dress], star_sub, star_num, sub_mul, n, inner_sub_left, inner_sub_right, a, b]
    --> ⊢ ⟪u y, u x⟫ - ⟪star (dress t y) * u y, u x⟫ - (⟪u y, star (dress t x) * u x⟫ - …) - (⟪u y, u x⟫ - ⟪dress t x * u y, u x⟫ - (⟪num x * u y, dress t y * u x⟫ - ⟪dress t x * u y, dress t y * u x⟫)) = ⟪star (dress t y) * u y, star (dress t x) * u x⟫ - ⟪dress t x * u y, dress t y * u x⟫
    simp only [inner_mul, star_num, star_star, stay (n x)]; /-> ⊢ ⟪u y, u x⟫ - ⟪u y, dress t y * u x⟫ - (⟪u y, star (dress t x) * u x⟫ - ⟪u y, dress t y * (star (dress t x) * u x)⟫) - (⟪u y, u x⟫ - ⟪u y, star (dress t x) * u x⟫ - (⟪u y, dress t y * u x⟫ - ⟪u y, star (dress t x) * (dress t y * u x)⟫)) = ⟪u y, dress t y * (star (dress t x) * u x)⟫ - ⟪u y, star (dress t x) * (dress t y * u x)⟫ -/ ring
  have b : ∑ x ∈ S, ‖dress t x * X‖ ^ 2 = l := by simpa [inner_sum, ← inner_mul, inner_smul_right, o] using congr(⟪X, $e⟫)
  have q := quadratic h n
  --> q : -0.245 * ∑ x, ‖u x‖ ^ 2 ≤ ∑ y, ∑ x, (⟪star (pairing t y) * u y, star (pairing t x) * u x⟫ - ⟪pairing t x * u y, pairing t y * u x⟫)
  simp only [a] at q
  --> q : -0.245 * ∑ x, ‖u x‖ ^ 2 ≤ ∑ x, ∑ x_1, (⟪star (dress t x) * u x, star (dress t x_1) * u x_1⟫ - ⟪dress t x_1 * u x, dress t x * u x_1⟫)
  simp [u, ← inner_sum, ← sum_inner, e, norm_smul, o, apply_ite (‖·‖ ^ 2), b, (dress_comm h _ _).left_comm] at q
  --> q : ∑ x, ∑ x_1, ⟪if x ∈ S then dress t x * (dress t x_1 * X) else 0, if x_1 ∈ S then dress t x * (dress t x_1 * X) else 0⟫ ≤ l ^ 2 + 0.245 * l
  have i p [Decidable p] (X Y : Op V) : ⟪ite p X 0, Y⟫ = ite p ⟪X, Y⟫ 0 ∧ ⟪X, ite p Y 0⟫ = ite p ⟪X, Y⟫ 0 := by split <;> simp
  simp [i] at q
  --> q : ∑ x ∈ S, ∑ x_1 ∈ S, ‖dress t x * (dress t x_1 * X)‖ ^ 2 ≤ l ^ 2 + 0.245 * l
  have := sum_le_sum k
  --> this : ∑ i ∈ S, g * ‖dress t i * X‖ ^ 2 ≤ ∑ i ∈ S, ∑ x ∈ S, ‖dress t x * (dress t i * X)‖ ^ 2
  simp only [← mul_sum, b, (dress_comm h _ _).left_comm] at this
  --> this : g * l ≤ ∑ x ∈ S, ∑ x_1 ∈ S, ‖dress t x * (dress t x_1 * X)‖ ^ 2
  simpa [← b, sum_eq_zero_iff_of_nonneg] using show l = 0 by nlinarith only [q, this, c, show 0 ≤ l by rw [← b]; /-> ⊢ 0 ≤ ∑ x ∈ S, ‖dress t x * X‖ ^ 2 -/ exact sum_nonneg fun _ _ => sq_nonneg _]

theorem empty (S : Finset V) (h : ∀ x ∈ S, dress t x * X = 0) : ∃ Y, (∀ x ∈ S, hole(x) * Y = Y) ∧ ⟪Y, X⟫ = ‖X‖ ^ 2 := by
  induction S using Finset.induction with
  --> h : ∀ x ∈ ∅, dress t x * X = 0  ⊢ ∃ Y, (∀ x ∈ ∅, hole(x) * Y = Y) ∧ ⟪Y, X⟫ = ‖X‖ ^ 2
  | empty => exact ⟨X, by simp⟩
  | insert x S _ ih =>
    --> x : V;  a✝ : x ∉ S
    --> ih : (∀ x ∈ S, dress t x * X = 0) → ∃ Y, (∀ x ∈ S, hole(x) * Y = Y) ∧ ⟪Y, X⟫ = ‖X‖ ^ 2
    --> h : ∀ x_1 ∈ insert x S, dress t x_1 * X = 0
    --> ⊢ ∃ Y, (∀ x_1 ∈ insert x S, hole(x_1) * Y = Y) ∧ ⟪Y, X⟫ = ‖X‖ ^ 2
    simp only [forall_mem_insert, hole_eq, sub_mul, one_mul, sub_eq_self] at h ih ⊢
    --> h : dress t x * X = 0 ∧ ∀ x ∈ S, dress t x * X = 0
    --> ih : (∀ x ∈ S, dress t x * X = 0) → ∃ Y, (∀ x ∈ S, num x * Y = 0) ∧ ⟪Y, X⟫ = ‖X‖ ^ 2
    --> ⊢ ∃ Y, (num x * Y = 0 ∧ ∀ x ∈ S, num x * Y = 0) ∧ ⟪Y, X⟫ = ‖X‖ ^ 2
    obtain ⟨Y, a, b⟩ := ih h.2
    --> Y : Op V;  a : ∀ x ∈ S, num x * Y = 0;  b : ⟪Y, X⟫ = ‖X‖ ^ 2
    refine ⟨Y - star (dress t x) * Y, ⟨?_, fun y m => ?_⟩, by simp [inner_sub_left, inner_mul, h.1, b]⟩
    --> ⊢ num x * (Y - star (dress t x) * Y) = 0
    · simpa [mul_sub, sub_eq_zero, mul_assoc] using congrArg (star · * Y) (dress_fix (t := t) (x := x) num_idem).symm
    --> y : V;  m : y ∈ S  ⊢ num y * (Y - star (dress t x) * Y) = 0
    · simpa [mul_sub, mul_assoc, a y m] using congrArg (star · * Y) (stay (t := t) (x := y) (y := x) num_idem).symm

theorem odd (h : Weak t) (p : Par * X = X) (n : num y * X = X) : 1.755 * ‖X‖ ^ 2 ≤ ∑ x, ‖dress t x * X‖ ^ 2 := by
  let s x z := if y = x ∨ y = z then 0 else t x z
  have l x z : |s x z| ≤ |t x z| := by unfold s; /-> ⊢ |if y = x ∨ y = z then 0 else t x z| ≤ |t x z| -/ split <;> simp
  have w : Weak s := ⟨by simp [s, h.symm, or_comm], by simp [s, h.diag], fun x => by grw [l, h.one], fun x => (sum_le_sum fun z _ => sq_le_sq.2 (l x z)).trans (h.two x)⟩
  have e x : dress t x * X = dress s x * X := by
    simp only [dress, pairing, sub_mul, sum_mul, s]
    --> ⊢ num x * X - ∑ i, t x i • pair x i * X = num x * X - ∑ i, (if y = x ∨ y = i then 0 else t x i) • pair x i * X
    exact congrArg _ (sum_congr rfl fun z _ => by split_ifs with c; simp [pair_zero n c]; /-> z : V;  x✝ : z ∈ univ;  c : ¬(y = x ∨ y = z)  ⊢ t x z • pair x z * X = t x z • pair x z * X -/ rfl)
  simp only [e, ← inner_numSq]
  --> ⊢ 1.755 * ‖X‖ ^ 2 ≤ ⟪X, NumSq s * X⟫
  have z : dress s y = num y := by simp [dress, pairing, s]
  have c x : Commute (dress s x) (num y) := (num_num x y).sub_left <| comm_num <| sum_mem fun z _ => by
    --> x z : V;  x✝ : z ∈ univ  ⊢ s x z • pair x z ∈ Free y
    unfold s; split; simp; /-> h✝ : ¬(y = x ∨ y = z)  ⊢ t x z • pair x z ∈ Free y -/ exact Subalgebra.smul_mem _ (pair_free (by tauto) (by tauto)) _
  have c : Commute (NumSq s) (num y) := .sum_left _ _ _ fun x _ => .mul_left (by simpa using (c x).star_star) (c x)
  refine le_of_eigen ((LinearMap.mulLeft ℝ Par).eqLocus 1 ⊓ (LinearMap.mulLeft ℝ (num y)).eqLocus 1) (by simp [NumSq])
    (by simp +contextual [par_numSq.left_comm, ← c.left_comm]) (fun X ⟨(p : Par * X = X), (n : num y * X = X)⟩ o l e => not_lt.1 fun c => ?_) ⟨p, n⟩
  --> p✝ : Par * X✝ = X✝;  n✝ : num y * X✝ = X✝;  e✝ : ∀ (x : V), dress t x * X✝ = dress s x * X✝
  --> x✝ : X ∈ (LinearMap.mulLeft ℝ Par).eqLocus 1 ⊓ (LinearMap.mulLeft ℝ (num y)).eqLocus 1;  o : ‖X‖ = 1
  --> l : ℝ;  e : NumSq s * X = l • X;  c : l < 1.755  ⊢ False
  obtain ⟨Y, a, b⟩ := empty _ <| bochner w (univ.erase y) (l := l - 1) (g := 1) (by simp [sub_smul, ← e, z, n, NumSq, sum_mul, mul_assoc]) o
    (fun x m => by grw [← single_le_sum (fun _ _ => sq_nonneg _) m, dress_fix (num_dress w), one_mul]) (by linarith)
  --> Y : Op V;  a : ∀ x ∈ univ.erase y, hole(x) * Y = Y;  b : ⟪Y, X⟫ = ‖X‖ ^ 2
  have k : Par * Y = (1 - num y - num y) * Y := by
    rw [Par, ten_split _ y, mul_assoc, ten_fix]
    --> ⊢ (loc y) flipMat * Y = (1 - num y - num y) * Y
    all_goals have f x : loc x flipMat = 1 - num (V := V) x - num x := by simp [flipMat, ← Matrix.sum_single_eq_diagonal, ← hole_eq, ← Matrix.single_neg]; simp [num, E, sub_eq_add_neg]
    --> f : ∀ (x : V), (loc x) flipMat = 1 - num x - num x
    · rw [f]
    --> f : ∀ (x : V), (loc x) flipMat = 1 - num x - num x
    --> ⊢ ∀ (x : V), (loc x) (Function.update (fun x => flipMat) y 1 x) * Y = Y
    intro x
    --> x : V
    by_cases e : x = y; /-> e : x = y -/ simp [e]
    --> e : ¬x = y
    rw [← a x (by simpa)]; /-> ⊢ (loc x) (Function.update (fun x => flipMat) y 1 x) * (hole(x) * Y) = hole(x) * Y -/ simp [e, f, sub_mul, num, sum_mul]
  have := congr(⟪$k, X⟫)
  --> this : ⟪Par * Y, X⟫ = ⟪(1 - num y - num y) * Y, X⟫
  simp only [inner_mul] at this
  --> this : ⟪Y, star Par * X⟫ = ⟪Y, star (1 - num y - num y) * X⟫
  norm_num [p, sub_mul, n, b, o] at this

theorem mem_evens : X ∈ Evens ↔ X * vac = X ∧ Par * X = X := .rfl
theorem mul_evens (c : Commute Par A) : ∀ X ∈ Evens, A * X ∈ Evens := by simp +contextual [mem_evens, mul_assoc, c.left_comm]

theorem gap (h : Weak t) : ∃ Φ, ∀ X ∈ Evens, ⟪Φ, X⟫ = 0 → 1.51 * ‖X‖ ^ 2 ≤ ⟪X, NumSq t * X⟫ := by
  have a X (v : X * vac = X) (z : ∀ x, dress t x * X = 0) (o : ⟪vac, X⟫ = 0) : X = 0 := by
    obtain ⟨Y, a, b⟩ := empty univ fun x _ => z x
    --> Y : Op V;  a : ∀ x ∈ univ, hole(x) * Y = Y;  b : ⟪Y, X⟫ = ‖X‖ ^ 2
    obtain ⟨r, e⟩ : ∃ r : ℝ, vac * X * vac = r • vac := by
      obtain ⟨M, rfl⟩ := ofMat.surjective X
      --> M : Matrix (V → Q) (V → Q) ℝ;  v : ofMat M * vac = ofMat M;  z : ∀ (x : V), dress t x * ofMat M = 0
      --> o : ⟪vac, ofMat M⟫ = 0;  b : ⟪Y, ofMat M⟫ = ‖ofMat M‖ ^ 2  ⊢ ∃ r, vac * ofMat M * vac = r • vac
      simp only [vac, ten, kron_single, ← map_mul, ← map_smul]; /-> ⊢ ∃ r, ofMat (Matrix.single (fun x => none) (fun x => none) 1 * M * Matrix.single (fun x => none) (fun x => none) 1) = ofMat (r • Matrix.single (fun x => none) (fun x => none) 1) -/ simp
    rw [mul_assoc, v] at e
    --> e : vac * X = r • vac
    rw [← vac_vac, inner_mul, star_vac, e] at o
    --> o : ⟪vac, r • vac⟫ = 0
    rw [← show vac * Y = Y from ten_fix fun x => a x (by simp), inner_mul, star_vac, e] at b
    --> b : ⟪Y, r • vac⟫ = ‖X‖ ^ 2
    simp [inner_smul_right, vac_ne] at o
    --> o : r = 0
    simpa [o] using b.symm
  obtain ⟨Φ, z, u⟩ : ∃ Φ, (∀ x, dress t x * Φ = 0) ∧ ∀ X, X * vac = X → (∀ x, dress t x * X = 0) → ∃ r : ℝ, X = r • Φ := by
    by_cases! c : ∀ X, X * vac = X → (∀ x, dress t x * X = 0) → X = 0
    --> c : ∀ (X : Op V), X * vac = X → (∀ (x : V), dress t x * X = 0) → X = 0
    · exact ⟨0, by simpa⟩
    --> c : ∃ X, X * vac = X ∧ (∀ (x : V), dress t x * X = 0) ∧ X ≠ 0
    obtain ⟨Φ, v, z, n⟩ := c
    --> Φ : Op V;  v : Φ * vac = Φ;  z : ∀ (x : V), dress t x * Φ = 0;  n : Φ ≠ 0
    exact ⟨Φ, z, fun X w y => ⟨⟪vac, X⟫ / ⟪vac, Φ⟫, sub_eq_zero.1 (by apply a <;> simp [sub_mul, mul_sub, v, w, y, z, inner_sub_right, inner_smul_right, mt (a Φ v z) n])⟩⟩
  refine ⟨Φ, fun X m o => le_of_eigen (Evens ⊓ (innerₗ _ Φ).ker) (by simp [NumSq]) (fun X m => ⟨mul_evens par_numSq X m.1, ?_⟩)
    (fun X ⟨m, (n : ⟪Φ, X⟫ = 0)⟩ o l e => not_lt.1 fun c => ?_) ⟨m, o⟩⟩
  --> m✝ : X✝ ∈ Evens;  o : ⟪Φ, X✝⟫ = 0;  X : Op V;  m : X ∈ Evens ⊓ ((innerₗ (Op V)) Φ).ker
  --> ⊢ NumSq t * X ∈ ↑((innerₗ (Op V)) Φ).ker
  · simp [NumSq, sum_mul, mul_assoc, ← inner_mul, z]
  --> m✝ : X✝ ∈ Evens;  o✝ : ⟪Φ, X✝⟫ = 0;  X : Op V;  x✝ : X ∈ Evens ⊓ ((innerₗ (Op V)) Φ).ker;  o : ‖X‖ = 1
  --> l : ℝ;  e : NumSq t * X = l • X;  m : X ∈ ↑Evens;  n : ⟪Φ, X⟫ = 0;  c : l < 1.51  ⊢ False
  have := bochner h univ (by simpa [NumSq, sum_mul, mul_assoc] using e) o (fun y _ => odd h (mul_evens (par_dress y) X m).2 (num_dress h)) (l := l) (by linarith)
  --> this : ∀ x ∈ univ, dress t x * X = 0
  obtain ⟨r, k⟩ := u X m.1 (by simpa)
  --> r : ℝ;  k : X = r • Φ
  simpa [inner_smul_left, n, o] using congr(⟪$k, X⟫)

theorem temple (h : Weak t) {H Ψ r : Op V} {v : V → Op V} {a b E F M W γ δ : ℝ} (s : star H = H) (p : Commute Par H) (m : Ψ ∈ Evens) (o : ‖Ψ‖ = 1)
    (sos : Above a (H - γ • NumSq t)) (e : H * Ψ = E • Ψ + ∑ x, star (dress t x) * v x + r) (w : √(∑ x, ‖v x‖ ^ 2) + 0.814 * ‖r‖ ≤ W)
    (f : M ≤ ⟪Ψ, H * Ψ⟫) (c : b ≤ E ∧ E ≤ F) (d : 0 < δ ∧ a ≤ b ∧ δ = γ - (b - a) / 1.51)
    (k : (W + 0.814 * (F - b)) ^ 2 < δ * (M - b) ∧ 0.814 * (2 * W + 0.814 * (2 * F - a - b)) < δ) : X ∈ Evens → b * ‖X‖ ^ 2 ≤ ⟪X, H * X⟫ := by
  refine le_of_eigen _ s (mul_evens p) fun X n u l x => not_lt.1 fun z => ?_
  --> n : X ∈ Evens;  u : ‖X‖ = 1;  l : ℝ;  x : H * X = l • X;  z : l < b  ⊢ False
  obtain ⟨Φ, g⟩ := gap h
  --> Φ : Op V;  g : ∀ X ∈ Evens, ⟪Φ, X⟫ = 0 → 1.51 * ‖X‖ ^ 2 ≤ ⟪X, NumSq t * X⟫
  simp only [Above, sub_mul, smul_mul_assoc, inner_sub_right, inner_smul_right] at sos
  --> sos : ∀ (X : Op V), a * ‖X‖ ^ 2 ≤ ⟪X, H * X⟫ - γ * ⟪X, NumSq t * X⟫
  have N X : 0 ≤ ⟪X, NumSq t * X⟫ := by rw [inner_numSq]; /-> ⊢ 0 ≤ ∑ x, ‖dress t x * X‖ ^ 2 -/ exact sum_nonneg fun _ _ => sq_nonneg _
  have B Y (m : Y ∈ Evens) (o : ⟪Φ, Y⟫ = 0) : δ * ⟪Y, NumSq t * Y⟫ ≤ ⟪Y, H * Y - l • Y⟫ := by
    rw [inner_sub_right, inner_smul_right, ← sq_norm, d.2.2]
    --> ⊢ (γ - (b - a) / 1.51) * ⟪Y, NumSq t * Y⟫ ≤ ⟪Y, H * Y⟫ - l * ‖Y‖ ^ 2
    have := sub_nonneg.2 d.2.1
    --> this : 0 ≤ b - a
    linear_combination sos Y + (b - a) / 1.51 * g Y m o + ‖Y‖ ^ 2 * z.le
  have i : ⟪Φ, X⟫ ≠ 0 := fun o => by
    --> o : ⟪Φ, X⟫ = 0
    have := B X n o
    --> this : δ * ⟪X, NumSq t * X⟫ ≤ ⟪X, H * X - l • X⟫
    grw [← g X n o, x, sub_self, inner_zero_right, u] at this <;> linarith [d.1]
  have j : a ≤ l := by
    have := sos X
    --> this : a * ‖X‖ ^ 2 ≤ ⟪X, H * X⟫ - γ * ⟪X, NumSq t * X⟫
    grw [← N, x, inner_smul_right, ← sq_norm, u] at this <;> linarith [d.1, d.2.2, div_nonneg (sub_nonneg.2 d.2.1) (b := 1.51) (by norm_num)]
  obtain ⟨Y, m', y, q, rfl⟩ : ∃ Y ∈ Evens, ⟪Φ, Y⟫ = 0 ∧ ∃ q : ℝ, Ψ = Y + q • X :=
    ⟨_, sub_mem m (Evens.smul_mem (⟪Φ, Ψ⟫ / ⟪Φ, X⟫) n), by simp [inner_sub_right, inner_smul_right, i], _, (sub_add_cancel ..).symm⟩
  have u : H * Y - l • Y = H * (Y + q • X) - l • (Y + q • X) := by rw [mul_add, mul_smul_comm, x]; /-> ⊢ H * Y - l • Y = H * Y + q • l • X - l • (Y + q • X) -/ module
  have D : M - l ≤ ⟪Y, H * Y - l • Y⟫ := by
    trans ⟪Y + q • X, H * Y - l • Y⟫
    --> ⊢ M - l ≤ ⟪Y + q • X, H * Y - l • Y⟫
    · rw [u, inner_sub_right, inner_smul_right, ← sq_norm, o]; /-> ⊢ M - l ≤ ⟪Y + q • X, H * (Y + q • X)⟫ - l * 1 ^ 2 -/ linarith
    --> ⊢ ⟪Y + q • X, H * Y - l • Y⟫ ≤ ⟪Y, H * Y - l • Y⟫
    rw [inner_add_left, inner_sub_right (_ • _), ← s, ← inner_mul]
    --> ⊢ ⟪Y, star H * Y - l • Y⟫ + (⟪H * q • X, Y⟫ - ⟪q • X, l • Y⟫) ≤ ⟪Y, star H * Y - l • Y⟫
    simp [x, inner_smul_left, inner_smul_right, mul_left_comm]
  have G : ‖Y‖ ≤ 0.814 * √⟪Y, NumSq t * Y⟫ := le_of_sq_le_sq (by rw [mul_pow, Real.sq_sqrt (N Y)]; linarith [g Y m' y, N Y]) (by positivity)
  have P : 0 ≤ E - l := by linarith [c.1]
  have U : ⟪Y, H * Y - l • Y⟫ ≤ √⟪Y, NumSq t * Y⟫ * (W + 0.814 * (F - l)) := by
    trans ∑ x, ⟪dress t x * Y, v x⟫ + ⟪Y, r⟫ + (E - l) * ⟪Y, Y + q • X⟫
    --> ⊢ ⟪Y, H * Y - l • Y⟫ ≤ ∑ x, ⟪dress t x * Y, v x⟫ + ⟪Y, r⟫ + (E - l) * ⟪Y, Y + q • X⟫
    · simp only [u, e, inner_sub_right, inner_add_right, inner_smul_right, inner_sum, inner_mul]; /-> ⊢ E * (⟪Y, Y⟫ + q * ⟪Y, X⟫) + ∑ i, ⟪Y, star (dress t i) * v i⟫ + ⟪Y, r⟫ - l * (⟪Y, Y⟫ + q * ⟪Y, X⟫) ≤ ∑ i, ⟪Y, star (dress t i) * v i⟫ + ⟪Y, r⟫ + (E - l) * (⟪Y, Y⟫ + q * ⟪Y, X⟫) -/ linarith
    --> ⊢ ∑ x, ⟪dress t x * Y, v x⟫ + ⟪Y, r⟫ + (E - l) * ⟪Y, Y + q • X⟫ ≤ √⟪Y, NumSq t * Y⟫ * (W + 0.814 * (F - l))
    grw [real_inner_le_norm Y r, real_inner_le_norm Y (Y + _), real_inner_le_norm (_ * _), Real.sum_mul_le_sqrt_mul_sqrt, ← inner_numSq, G, o, ← w, ← c.2]
    --> ⊢ √⟪Y, NumSq t * Y⟫ * √(∑ i, ‖v i‖ ^ 2) + 0.814 * √⟪Y, NumSq t * Y⟫ * ‖r‖ + (E - l) * (0.814 * √⟪Y, NumSq t * Y⟫ * 1) ≤ √⟪Y, NumSq t * Y⟫ * (√(∑ x, ‖v x‖ ^ 2) + 0.814 * ‖r‖ + 0.814 * (E - l))
    linarith
  have B := B Y m' y
  --> B : δ * ⟪Y, NumSq t * Y⟫ ≤ ⟪Y, H * Y - l • Y⟫
  rw [← Real.sq_sqrt (N Y)] at B
  --> B : δ * √⟪Y, NumSq t * Y⟫ ^ 2 ≤ ⟪Y, H * Y - l • Y⟫
  generalize √⟪Y, NumSq t * Y⟫ = n at B U
  --> n : ℝ;  B : δ * n ^ 2 ≤ ⟪Y, H * Y - l • Y⟫;  U : ⟪Y, H * Y - l • Y⟫ ≤ n * (W + 0.814 * (F - l))
  have := d.1
  --> this : 0 < δ
  have := sub_pos.2 z
  --> this : 0 < b - l
  refine lt_irrefl (0 : ℝ) ?_
  --> ⊢ 0 < 0
  linear_combination k.1 + (b - l) * (k.2 + 0.814 ^ 2 * j) + δ * (D + B + 2 * U) + sq_nonneg (δ * n - (W + 0.814 * (F - l)))

end Gap
end
end Dimer
end

section -- A.Colour

namespace Dimer
noncomputable section
open Finset Function
variable {V : Type} [Fintype V] [DecidableEq V] {x z : V} {X Y : Op V} {m : ℕ} {y : Fin m → V}

variable {r : (Fin m → Fin 3) → ℝ} {κ μ : Fin m → Fin 3} {𝒜 : Subalgebra ℝ (Op V)}

theorem mono_mem (h : ∀ s c, cr(y s, c) ∈ 𝒜) : mono y κ ∈ 𝒜 := by
  induction m with
  --> y : Fin 0 → V;  κ : Fin 0 → Fin 3;  h : ∀ (s : Fin 0) (c : Fin 3), cr(y s, c) ∈ 𝒜
  | zero => exact one_mem _
  --> ih : ∀ {y : Fin m → V} {κ : Fin m → Fin 3}, (∀ (s : Fin m) (c : Fin 3), cr(y s, c) ∈ 𝒜) → mono y κ ∈ 𝒜
  --> y : Fin (m + 1) → V;  κ : Fin (m + 1) → Fin 3;  h : ∀ (s : Fin (m + 1)) (c : Fin 3), cr(y s, c) ∈ 𝒜
  | succ m ih => exact mul_mem (h _ _) (ih fun _ => h _)
theorem tens_mem (h : ∀ s c, cr(y s, c) ∈ 𝒜) : tens y r ∈ 𝒜 := sum_mem fun _ _ => 𝒜.smul_mem (mono_mem h) _

theorem tail_free {y : Fin (m + 1) → V} (h : Injective y) : mono (Fin.tail y) κ ∈ Free (y 0) :=
  mono_mem fun s _ => E_free (h.ne s.succ_ne_zero.symm)
theorem tail_inj {y : Fin (m + 1) → V} (h : Injective y) : Injective (Fin.tail y) := h.comp (Fin.succ_injective _)

theorem relabel_tens (φ : V ≃ V) : relabel φ (tens y r) = tens (fun s => φ (y s)) r := by
  simp only [tens, map_sum, map_smul]
  --> ⊢ ∑ x, r x • (relabel φ) (mono y x) = ∑ κ, r κ • mono (fun s => φ (y s)) κ
  congr! 2 with κ
  --> κ : Fin m → Fin 3;  a✝ : κ ∈ univ  ⊢ (relabel φ) (mono y κ) = mono (fun s => φ (y s)) κ
  induction m with
  --> y : Fin 0 → V;  r : (Fin 0 → Fin 3) → ℝ;  κ : Fin 0 → Fin 3
  | zero => exact map_one _
  --> ih : ∀ {y : Fin m → V} {r : (Fin m → Fin 3) → ℝ}, ∀ κ ∈ univ, (relabel φ) (mono y κ) = mono (fun s => φ (y s)) κ
  --> y : Fin (m + 1) → V;  r : (Fin (m + 1) → Fin 3) → ℝ;  κ : Fin (m + 1) → Fin 3
  | succ m ih => rw [mono, map_mul, @ih _ 0 _ (mem_univ _), relabel_E]; /-> ⊢ cr(φ (y 0), κ 0) * mono (fun s => φ (Fin.tail y s)) (Fin.tail κ) = mono (fun s => φ (y s)) κ -/ rfl

theorem mono_sh : mono y κ ∈ Sh (kon (univ.image y) true false) := by
  induction m with
  --> y : Fin 0 → V;  κ : Fin 0 → Fin 3
  | zero => exact sh_congr sh_one (by simp [kon])
  | succ m ih =>
    --> ih : ∀ {y : Fin m → V} {κ : Fin m → Fin 3}, mono y κ ∈ Sh (kon (Finset.image y univ) true false)
    --> y : Fin (m + 1) → V;  κ : Fin (m + 1) → Fin 3
    refine sh_congr (sh_mul (sh_E _ _ _) ih) fun x => ?_
    --> x : V
    --> ⊢ kmul (kon {y 0} (some (κ 0)).isSome none.isSome) (kon (Finset.image (Fin.tail y) univ) true false) x = kon (Finset.image y univ) true false x
    have : x ∈ univ.image y ↔ x = y 0 ∨ x ∈ univ.image (Fin.tail y) := by simp [Fin.exists_fin_succ, Fin.tail, eq_comm]
    simp only [kmul, kon, this]
    --> ⊢ Option.merge (fun a b => (a.1, b.2)) (if x ∈ {y 0} then some ((some (κ 0)).isSome, none.isSome) else none) (if x ∈ Finset.image (Fin.tail y) univ then some (true, false) else none) = if x = y 0 ∨ x ∈ Finset.image (Fin.tail y) univ then some (true, false) else none
    grind
theorem tens_sh : tens y r ∈ Sh (kon (univ.image y) true false) := sum_mem fun _ _ => Submodule.smul_mem _ _ mono_sh

theorem E_mono (h : Injective y) (s c d) :
    E (y s) (some c) (some d) * mono y κ = if d = κ s then mono y (update κ s c) else 0 := by
  induction m with
  --> y : Fin 0 → V;  κ : Fin 0 → Fin 3;  s : Fin 0
  | zero => exact s.elim0
  | succ m ih =>
    --> ih : ∀ {y : Fin m → V} {κ : Fin m → Fin 3}, Injective y → ∀ (s : Fin m), E (y s) (some c) (some d) * mono y κ = if d = κ s then mono y (update κ s c) else 0
    --> y : Fin (m + 1) → V;  κ : Fin (m + 1) → Fin 3;  s : Fin (m + 1)
    cases s using Fin.cases with
    --> ⊢ E (y 0) (some c) (some d) * mono y κ = if d = κ 0 then mono y (update κ 0 c) else 0
    | zero => simp [mono]
    | succ s =>
      --> s : Fin m
      --> ⊢ E (y s.succ) (some c) (some d) * mono y κ = if d = κ s.succ then mono y (update κ s.succ c) else 0
      rw [mono, free_comm' (E_free (h.ne s.succ_ne_zero.symm))]
      --> ⊢ cr(y 0, κ 0) * (E (y s.succ) (some c) (some d) * mono (Fin.tail y) (Fin.tail κ)) = …
      refine (congrArg _ (ih (tail_inj h) s)).trans ?_
      --> ⊢ (cr(y 0, κ 0) * if d = Fin.tail κ s then mono (Fin.tail y) (update (Fin.tail κ) s c) else 0) = …
      simp [mono, s.succ_ne_zero.symm]
      --> ⊢ (if d = Fin.tail κ s then cr(y 0, κ 0) * … else 0) = if d = κ s.succ then cr(y 0, κ 0) * mono (Fin.tail y) (update (Fin.tail κ) s c) else 0
      rfl

theorem mono_ortho (h : Injective y) (n : κ ≠ μ) : star (mono y κ) * mono y μ = 0 := by
  obtain ⟨s, n⟩ := ne_iff.1 n
  --> s : Fin m;  n : κ s ≠ μ s
  have : E (y s) (some (κ s)) (some (κ s)) * mono y κ = mono y κ := by simp [E_mono h]
  rw [← this, star_mul, mul_assoc, star_E, E_mono h, if_neg n, mul_zero]

theorem mono_vac (h : Injective y) : star (mono y κ) * (mono y κ * vac) = vac := by
  induction m with
  --> y : Fin 0 → V;  κ : Fin 0 → Fin 3
  | zero => simp [mono]
  --> ih : ∀ {y : Fin m → V} {κ : Fin m → Fin 3}, Injective y → star (mono y κ) * (mono y κ * vac) = vac
  --> y : Fin (m + 1) → V;  κ : Fin (m + 1) → Fin 3
  | succ m ih => simp [mono, mul_assoc, free_comm' (star_free (tail_free h)), ih (tail_inj h), hole_vac]

theorem norm_mono (h : Injective y) : ‖mono y κ‖ ^ 2 = 1 / 4 ^ m := by
  induction m with
  --> y : Fin 0 → V;  κ : Fin 0 → Fin 3  ⊢ ‖mono y κ‖ ^ 2 = 1 / 4 ^ 0
  | zero => rw [mono, norm_op_one]; /-> ⊢ 1 = 1 / 4 ^ 0 -/ simp
  --> ih : ∀ {y : Fin m → V} {κ : Fin m → Fin 3}, Injective y → ‖mono y κ‖ ^ 2 = 1 / 4 ^ m
  --> y : Fin (m + 1) → V;  κ : Fin (m + 1) → Fin 3  ⊢ ‖mono y κ‖ ^ 2 = 1 / 4 ^ (m + 1)
  | succ m ih => rw [mono, norm_E_mul (tail_free h), ih (tail_inj h)]; /-> ⊢ 1 / 4 ^ m / 4 = 1 / 4 ^ (m + 1) -/ ring

theorem mono_tens (h : Injective y) : star (mono y κ) * tens y r = r κ • (star (mono y κ) * mono y κ) := by
  rw [tens, mul_sum, Fintype.sum_eq_single κ fun μ n => by simp [mono_ortho h n.symm], mul_smul_comm]

theorem tens_tens (h : Injective y) (u) :
    star (tens y u) * tens y r = ∑ κ, (u κ * r κ) • (star (mono y κ) * mono y κ) := by
  rw [tens]
  --> ⊢ star (∑ κ, u κ • mono y κ) * tens y r = ∑ κ, (u κ * r κ) • (star (mono y κ) * mono y κ)
  simp [sum_mul, mono_tens h, mul_smul]

theorem inner_tens (h : Injective y) (u) : ⟪tens y u, tens y r⟫ = (∑ κ, u κ * r κ) / 4 ^ m := by
  rw [inner_def, tens_tens h]
  --> ⊢ ntr (∑ κ, (u κ * r κ) • (star (mono y κ) * mono y κ)) = (∑ κ, u κ * r κ) / 4 ^ m
  simp only [map_sum, map_smul, ← inner_def, ← sq_norm, norm_mono h, sum_div, smul_eq_mul, mul_one_div]

theorem tens_inj (h : Injective y) {u} (e : tens y r * vac = tens y u * vac) (κ) : r κ = u κ := by
  replace e := congrArg (star (mono y κ) * ·) e
  --> e : star (mono y κ) * (tens y r * vac) = star (mono y κ) * (tens y u * vac)
  simp only [← mul_assoc, mono_tens h] at e
  --> e : r κ • (star (mono y κ) * mono y κ) * vac = u κ • (star (mono y κ) * mono y κ) * vac
  exact smul_left_injective ℝ (vac_ne (V := V)) (by simpa [mul_assoc, mono_vac h] using e)

theorem mem_scal : X ∈ Scal ↔ rotor * X = X * rotor ∧ ∀ π s, (∀ c, s c * s c = 1) → recolour π s * X = X * recolour π s := by
  simp only [Scal, Subalgebra.mem_centralizer_iff, Set.forall_mem_insert]
  --> ⊢ (rotor * X = X * rotor ∧ ∀ x ∈ {U | ∃ π s, (∀ (c : Fin 3), s c * s c = 1) ∧ recolour π s = U}, x * X = X * x) ↔ …
  exact and_congr_right' ⟨fun h π s k => h _ ⟨π, s, k, rfl⟩, fun h _ ⟨π, s, k, e⟩ => e ▸ h π s k⟩

theorem rotor_E (x : V) (i j) : rotor * E x i j = E x i j * rotor + ⁅E x (some 1) (some 0) - E x (some 0) (some 1), E x i j⁆ := by
  rw [← sub_eq_iff_eq_add', rotor, sum_mul, mul_sum, ← sum_sub_distrib]
  --> ⊢ ∑ x_1, ((E x_1 (some 1) (some 0) - E x_1 (some 0) (some 1)) * E x i j - E x i j * (E x_1 (some 1) (some 0) - E x_1 (some 0) (some 1))) = …
  exact Fintype.sum_eq_single x fun y n => sub_eq_zero.2 (free_comm (sub_mem (E_free n.symm) (E_free n.symm)) _ _)

theorem vec_cr (x : V) : Vec fun c => cr(x, c) where
  rot c Y := by rw [← mul_assoc, rotor_E]; /-> ⊢ (cr(x, c) * rotor + ⁅E x (some 1) (some 0) - E x (some 0) (some 1), cr(x, c)⁆) * Y = cr(x, c) * (rotor * Y) + tsign c • (cr(x, tflip c) * Y) -/ fin_cases c <;> simp [Ring.lie_def, tsign, tflip, sub_mul, mul_sub, add_mul, mul_assoc]
  sym π s h c Y := by
    --> ⊢ recolour π s * (cr(x, c) * Y) = s c • (cr(x, π c) * (recolour π s * Y))
    rw [← mul_assoc, recolour, E, ten_loc (N := s c • .single (some (π c)) none 1)]
    --> ⊢ ((loc x) (s c • Matrix.single (some (π c)) none 1) * ten fun x => Matrix.single none none 1 + ∑ c, s c • Matrix.single (some (π c)) (some c) 1) * Y = s c • (cr(x, π c) * ((ten fun x => Matrix.single none none 1 + ∑ c, s c • Matrix.single (some (π c)) (some c) 1) * Y))
    · simp only [map_smul, smul_mul_assoc, mul_assoc, E]
    --> ⊢ (Matrix.single none none 1 + ∑ c, s c • Matrix.single (some (π c)) (some c) 1) * Matrix.single (some c) none 1 = s c • Matrix.single (some (π c)) none 1 * (Matrix.single none none 1 + ∑ c, s c • Matrix.single (some (π c)) (some c) 1)
    · simp [-Matrix.smul_single, add_mul, mul_add, sum_mul, mul_sum, unit_mul]

theorem vec_an (x : V) : Vec fun c => an(x, c) where
  rot c Y := by rw [← mul_assoc, rotor_E]; /-> ⊢ (an(x, c) * rotor + ⁅E x (some 1) (some 0) - E x (some 0) (some 1), an(x, c)⁆) * Y = an(x, c) * (rotor * Y) + tsign c • (an(x, tflip c) * Y) -/ fin_cases c <;> simp [Ring.lie_def, tsign, tflip, sub_mul, mul_sub, add_mul, mul_assoc]
  sym π s h c Y := by
    --> ⊢ recolour π s * (an(x, c) * Y) = s c • (an(x, π c) * (recolour π s * Y))
    rw [← mul_assoc, recolour, E, ten_loc (N := s c • .single none (some (π c)) 1)]
    --> ⊢ ((loc x) (s c • Matrix.single none (some (π c)) 1) * ten fun x => Matrix.single none none 1 + ∑ c, s c • Matrix.single (some (π c)) (some c) 1) * Y = s c • (an(x, π c) * ((ten fun x => Matrix.single none none 1 + ∑ c, s c • Matrix.single (some (π c)) (some c) 1) * Y))
    · simp only [map_smul, smul_mul_assoc, mul_assoc, E]
    --> ⊢ (Matrix.single none none 1 + ∑ c, s c • Matrix.single (some (π c)) (some c) 1) * Matrix.single none (some c) 1 = s c • Matrix.single none (some (π c)) 1 * (Matrix.single none none 1 + ∑ c, s c • Matrix.single (some (π c)) (some c) 1)
    · simp [-Matrix.smul_single, add_mul, mul_add, sum_mul, mul_sum, unit_mul, smul_smul, h]

theorem Vec.dot {A B : Fin 3 → Op V} (a : Vec A) (b : Vec B) (h : X ∈ Scal) : ∑ c, A c * X * B c ∈ Scal := by
  rw [mem_scal] at *
  --> h : rotor * X = X * rotor ∧ ∀ (π : Equiv.Perm (Fin 3)) (s : Fin 3 → ℝ), (∀ (c : Fin 3), s c * s c = 1) → recolour π s * X = X * recolour π s
  --> ⊢ rotor * ∑ c, A c * X * B c = (∑ c, A c * X * B c) * rotor ∧ ∀ (π : Equiv.Perm (Fin 3)) (s : Fin 3 → ℝ), (∀ (c : Fin 3), s c * s c = 1) → recolour π s * ∑ c, A c * X * B c = (∑ c, A c * X * B c) * recolour π s
  refine ⟨?_, fun π s k => ?_⟩ <;> rw [← mul_one (_ * ∑ c, _), mul_assoc] <;> simp only [sum_mul, mul_sum, mul_assoc]
  --> ⊢ ∑ i, rotor * (A i * (X * (B i * 1))) = ∑ x, A x * (X * (B x * rotor))
  · simp only [a.rot, Commute.left_comm h.1, b.rot]
    --> ⊢ ∑ x, (A x * (X * (B x * (rotor * 1) + tsign x • (B (tflip x) * 1))) + tsign x • (A (tflip x) * (X * (B x * 1)))) = ∑ x, A x * (X * (B x * rotor))
    simp [Fin.sum_univ_three, tsign, tflip, mul_add]
    --> ⊢ A 0 * (X * (B 0 * rotor)) + A 0 * (X * B 1) + A 1 * (X * B 0) + (A 1 * (X * (B 1 * rotor)) + -(A 1 * (X * B 0)) + -(A 0 * (X * B 1))) = A 0 * (X * (B 0 * rotor)) + A 1 * (X * (B 1 * rotor))
    abel
  --> π : Equiv.Perm (Fin 3);  s : Fin 3 → ℝ;  k : ∀ (c : Fin 3), s c * s c = 1
  --> ⊢ ∑ i, recolour π s * (A i * (X * (B i * 1))) = ∑ x, A x * (X * (B x * recolour π s))
  · simp only [a.sym π s k, Commute.left_comm (h.2 π s k), b.sym π s k, mul_smul_comm, smul_smul, k, one_smul]
    --> ⊢ ∑ x, A (π x) * (X * (B (π x) * (recolour π s * 1))) = ∑ x, A x * (X * (B x * recolour π s))
    simpa using Equiv.sum_comp π fun c => A c * (X * (B c * recolour π s))

theorem Vec.dot' {A B : Fin 3 → Op V} (a : Vec A) (b : Vec B) : ∑ c, A c * B c ∈ Scal := by
  simpa using a.dot b (one_mem _)

theorem rotor_vac : (rotor * vac : Op V) = 0 := by simp [rotor, sum_mul, sub_mul]
theorem recolour_vac (π s) : (recolour π s * vac : Op V) = vac :=
  (ten_mul ..).trans (ten_congr (by simp [add_mul, sum_mul]))
theorem vac_scal : (vac : Op V) ∈ Scal := by
  simp only [mem_scal, rotor_vac, recolour_vac]
  --> ⊢ 0 = vac * rotor ∧ ∀ (π : Equiv.Perm (Fin 3)) (s : Fin 3 → ℝ), (∀ (c : Fin 3), s c * s c = 1) → vac = vac * recolour π s
  exact ⟨by simp [rotor, mul_sum, mul_sub], fun π s _ => ((ten_mul ..).trans (ten_congr (by simp [mul_add, mul_sum]))).symm⟩

theorem recolour_tens {π : Equiv.Perm (Fin 3)} {s : Fin 3 → ℝ} (h : ∀ c, s c * s c = 1) {u : (Fin m → Fin 3) → ℝ}
    (e : ∀ κ, u (π ∘ κ) = r κ * ∏ i, s (κ i)) : recolour π s * tens y r = tens y u * recolour π s := by
  have this κ : recolour π s * mono y κ = (∏ i, s (κ i)) • (mono y (π ∘ κ) * recolour π s) := by
    clear! r u
    induction m with
    --> y : Fin 0 → V;  κ : Fin 0 → Fin 3
    | zero => simp [mono]
    | succ m ih =>
      --> ih : ∀ {y : Fin m → V} (κ : Fin m → Fin 3), recolour π s * mono y κ = (∏ i, s (κ i)) • (mono y (⇑π ∘ κ) * recolour π s)
      --> y : Fin (m + 1) → V;  κ : Fin (m + 1) → Fin 3
      rw [mono, (vec_cr _).sym π s h, Fin.prod_univ_succ, ih, mul_smul_comm, smul_smul, mono, mul_assoc]; /-> ⊢ (s (κ 0) * ∏ i, s (Fin.tail κ i)) • (cr(y 0, π (κ 0)) * (mono (Fin.tail y) (⇑π ∘ Fin.tail κ) * recolour π s)) = (s (κ 0) * ∏ i, s (κ i.succ)) • (cr(y 0, (⇑π ∘ κ) 0) * (mono (Fin.tail y) (Fin.tail (⇑π ∘ κ)) * recolour π s)) -/ rfl
  rw [tens, tens, sum_mul, mul_sum]
  --> ⊢ ∑ i, recolour π s * r i • mono y i = ∑ i, u i • mono y i * recolour π s
  refine Fintype.sum_equiv (recolourAll π) _ _ fun κ => ?_
  --> κ : Fin m → Fin 3
  --> ⊢ recolour π s * r κ • mono y κ = u ((recolourAll π) κ) • mono y ((recolourAll π) κ) * recolour π s
  rw [mul_smul_comm, smul_mul_assoc, show recolourAll π κ = π ∘ κ from rfl, e, mul_smul, this]

theorem rotor_tens : rotor * tens y r + tens y (twist r) = tens y r * rotor := by
  have this κ : rotor * mono y κ = mono y κ * rotor + ∑ i, tsign (κ i) • mono y (update κ i (tflip (κ i))) := by
    clear! r
    induction m with
    --> y : Fin 0 → V;  κ : Fin 0 → Fin 3
    | zero => simp [mono]
    | succ m ih =>
      --> ih : ∀ {y : Fin m → V} (κ : Fin m → Fin 3), rotor * mono y κ = mono y κ * rotor + ∑ i, tsign (κ i) • mono y (update κ i (tflip (κ i)))
      --> y : Fin (m + 1) → V;  κ : Fin (m + 1) → Fin 3
      simp [mono, (vec_cr _).rot, ih, Fin.sum_univ_succ, mul_add, mul_sum, mul_assoc, (Fin.succ_ne_zero _).symm, Fin.tail]
      abel
  simp only [tens, mul_sum, sum_mul, mul_smul_comm, smul_mul_assoc, this, smul_add, sum_add_distrib, add_assoc, add_eq_left,
    twist, sum_smul, smul_sum, add_eq_zero_iff_eq_neg, ← sum_neg_distrib]
  --> ⊢ ∑ x, ∑ x_1, r x • tsign (x x_1) • mono y (update x x_1 (tflip (x x_1))) = ∑ x, ∑ x_1, -((tsign (x x_1) * r (update x x_1 (tflip (x x_1)))) • mono y x)
  rw [sum_comm, eq_comm, sum_comm]
  --> ⊢ ∑ y_1, ∑ x, -((tsign (x y_1) * r (update x y_1 (tflip (x y_1)))) • mono y x) = ∑ y_1, ∑ x, r x • tsign (x y_1) • mono y (update x y_1 (tflip (x y_1)))
  have f : Involutive tflip := by intro c; /-> c : Fin 3  ⊢ tflip (tflip c) = c -/ decide +revert
  have g c : tsign (tflip c) = -tsign c := by fin_cases c <;> simp [tsign, tflip]
  refine sum_congr rfl fun i _ => Fintype.sum_bijective (fun κ => update κ i (tflip (κ i)))
    (Involutive.bijective fun κ => by simp [f _]) _ _ fun κ => by simp [f _, g, smul_smul, mul_comm]

theorem Isotropic.scal (h : Isotropic r) : tens y r ∈ Scal := by
  refine mem_scal.2 ⟨by rw [← rotor_tens]; simp [tens, h.rot], fun π s k => recolour_tens k fun κ => ?_⟩
  --> π : Equiv.Perm (Fin 3);  s : Fin 3 → ℝ;  k : ∀ (c : Fin 3), s c * s c = 1;  κ : Fin m → Fin 3
  --> ⊢ r (⇑π ∘ κ) = r κ * ∏ i, s (κ i)
  by_cases z : r κ = 0
  --> z : r κ = 0
  · simp [h.perm, z]
  --> z : ¬r κ = 0
  rw [h.perm, Finset.prod_comp, prod_eq_one fun c _ => ?_, mul_one]
  --> c : Fin 3;  x✝ : c ∈ Finset.image κ univ  ⊢ s c ^ #{a | κ a = c} = 1
  rw [pow_eq_pow_mod _ ((sq _).trans (k c)), not_imp_comm.1 (h.even κ c) z, pow_zero]

set_option backward.isDefEq.respectTransparency false in
theorem isotropic_of (i : Injective y) (h : tens y r * vac ∈ Scal) : Isotropic r := by
  rw [mem_scal] at h
  --> h : rotor * (tens y r * vac) = tens y r * vac * rotor ∧ ∀ (π : Equiv.Perm (Fin 3)) (s : Fin 3 → ℝ), (∀ (c : Fin 3), s c * s c = 1) → recolour π s * (tens y r * vac) = tens y r * vac * recolour π s
  have sym (π : Equiv.Perm (Fin 3)) (s : Fin 3 → ℝ) k := tens_inj i (u := r)
    (r := fun κ => r (π ∘ κ) * ∏ i, s (π (κ i))) (by
      --> π : Equiv.Perm (Fin 3);  s : Fin 3 → ℝ;  k : ?m.75 π s
      --> ⊢ (tens y fun κ => r (⇑π ∘ κ) * ∏ i, s (π (κ i))) * vac = tens y r * vac
      simpa only [mul_assoc, recolour_vac, h.2 _ s k, ← (mem_scal.1 vac_scal).2 _ s k] using
        (congrArg (· * vac) (recolour_tens (y := y) (r := r) (π := π.symm) (s := s)
          (u := fun κ => r (π ∘ κ) * ∏ i, s (π (κ i))) k (by simp [comp_def]))).symm)
  --> sym : ∀ (π : Equiv.Perm (Fin 3)) (s : Fin 3 → ℝ), (∀ (c : Fin 3), s c * s c = 1) → ∀ (κ : Fin m → Fin 3), r (⇑π ∘ κ) * ∏ i, s (π (κ i)) = r κ
  refine ⟨tens_inj (u := 0) i ?_, fun π κ => by simpa using sym π 1 (by simp) κ, fun κ c o => ?_⟩
  --> ⊢ tens y (twist r) * vac = tens y 0 * vac
  · have := congrArg (· * vac) (rotor_tens (y := y) (r := r))
    --> this : (rotor * tens y r + tens y (twist r)) * vac = tens y r * rotor * vac
    simpa [add_mul, mul_assoc, h.1, rotor_vac, ← (mem_scal.1 vac_scal).1, tens.eq_1 y 0] using this
  --> κ : Fin m → Fin 3;  c : Fin 3;  o : #{i | κ i = c} % 2 ≠ 0  ⊢ r κ = 0
  · have := sym 1 (fun d => if d = c then -1 else 1) (by grind) κ
    --> this : (r (⇑1 ∘ κ) * ∏ i, if 1 (κ i) = c then -1 else 1) = r κ
    simp only [Equiv.Perm.one_apply] at this
    --> this : (r (⇑1 ∘ κ) * ∏ x, if κ x = c then -1 else 1) = r κ
    rw [prod_ite, prod_const, (Nat.odd_iff.2 (Nat.mod_two_ne_zero.1 o)).neg_one_pow] at this
    --> this : r (⇑1 ∘ κ) * (-1 * ∏ x with ¬κ x = c, 1) = r κ
    simpa [neg_eq_self] using this

theorem Isotropic.mixed (h : Isotropic r) (i : Injective y) : Mixed (univ.image y) (tens y r) := by
  refine ⟨tens_sh, forall_mem_image.2 fun s _ c d n => ?_, forall_mem_image.2 fun s _ c => ?_⟩
  --> s : Fin m;  x✝ : s ∈ univ;  c d : Fin 3;  n : c ≠ d
  --> ⊢ star (tens y r) * (E (y s) (some c) (some d) * tens y r) = 0
  · rw [← star_eq_zero, star_mul, star_star]
    --> ⊢ star (E (y s) (some c) (some d) * tens y r) * tens y r = 0
    nth_rw 1 [tens]
    --> ⊢ star (E (y s) (some c) (some d) * ∑ κ, r κ • mono y κ) * tens y r = 0
    simp only [mul_sum, star_sum, sum_mul, mul_smul_comm, E_mono i]
    --> ⊢ ∑ i, star (r i • if d = i s then mono y (update i s c) else 0) * tens y r = 0
    refine sum_eq_zero fun κ _ => ?_
    --> κ : Fin m → Fin 3;  x✝ : κ ∈ univ
    --> ⊢ star (r κ • if d = κ s then mono y (update κ s c) else 0) * tens y r = 0
    split_ifs with e <;> simp only [star_smul, smul_mul_assoc, mono_tens i, star_zero, zero_mul, smul_zero]
    --> e : d = κ s
    --> ⊢ star (r κ) • r (update κ s c) • (star (mono y (update κ s c)) * mono y (update κ s c)) = 0
    have : #{j | update κ s c j = d} + 1 = #{j | κ j = d} := by
      rw [← card_insert_of_notMem (a := s) (by simp [n])]
      --> ⊢ #(insert s {j | update κ s c j = d}) = #{j | κ j = d}
      congr 1; ext; /-> ⊢ a✝ ∈ insert s {j | update κ s c j = d} ↔ a✝ ∈ {j | κ j = d} -/ grind
    by_cases o : #{j | κ j = d} % 2 = 0
    --> o : #{j | κ j = d} % 2 = 0
    · simp [h.even (update κ s c) d (by omega)]
    --> o : ¬#{j | κ j = d} % 2 = 0
    · simp [h.even κ d o]
  --> s : Fin m;  x✝ : s ∈ univ;  c : Fin 3  ⊢ ‖an(y s, c) * tens y r‖ ^ 2 = ‖tens y r‖ ^ 2 / 3
  have a c : ‖an(y s, c) * tens y r‖ ^ 2 = (∑ κ, r κ * if c = κ s then r κ else 0) / 4 ^ m := by
    rw [← inner_tens i, sq_norm, inner_mul]
    --> ⊢ ⟪tens y r, star an(y s, c) * (an(y s, c) * tens y r)⟫ = ⟪tens y r, tens y fun κ => if c = κ s then r κ else 0⟫
    simp +contextual [tens, mul_sum, E_mono i]
  have b d : ‖an(y s, d) * tens y r‖ ^ 2 = ‖an(y s, c) * tens y r‖ ^ 2 := by
    rw [a, a, ← Equiv.sum_comp (recolourAll (.swap c d))]
    --> ⊢ (∑ i, r ((recolourAll (Equiv.swap c d)) i) * if d = (recolourAll (Equiv.swap c d)) i s then r ((recolourAll (Equiv.swap c d)) i) else 0) / 4 ^ m = (∑ κ, r κ * if c = κ s then r κ else 0) / 4 ^ m
    simp only [show ∀ κ : Fin m → _, recolourAll (.swap c d) κ = Equiv.swap c d ∘ κ from fun _ => rfl, h.perm]
    --> ⊢ (∑ x, r x * if d = (⇑(Equiv.swap c d) ∘ x) s then r x else 0) / 4 ^ m = …
    simp [eq_comm (a := d), Equiv.swap_apply_eq_iff, eq_comm (a := c)]
  rw [norm_rows (y s) (tens y r), Fintype.sum_option, sum_congr rfl fun d _ => b d, sh_hole tens_sh (by simp [mem_ups, kon])]
  --> ⊢ ‖an(y s, c) * tens y r‖ ^ 2 = (‖0‖ ^ 2 + ∑ d, ‖an(y s, c) * tens y r‖ ^ 2) / 3
  simp

theorem fro_tens (i : Injective y) : fro (tens y r) ^ 2 ≤ ∑ κ, r κ ^ 2 := by
  have : supp (tens y r) ⊆ univ.image y := fun x k => by_contra fun n => mem_supp.1 k (sh_free tens_sh (if_neg n))
  grw [fro_sq, this, card_image_le, sq_norm, inner_tens i] <;> simp [mul_div_cancel₀, sq]

theorem cr_cre (x : V) (c) : cr(x, c) ∈ Cre := Algebra.subset_adjoin ⟨x, c, rfl⟩
theorem tens_cre : tens y r ∈ Cre := tens_mem fun _ => cr_cre _
theorem cre_comm (h : X ∈ Cre) (k : Y ∈ Cre) : Commute X Y :=
  Algebra.commute_of_mem_adjoin_of_forall_mem_commute k fun _ ⟨_, _, e⟩ => .symm <|
    Algebra.commute_of_mem_adjoin_of_forall_mem_commute h fun _ ⟨_, _, f⟩ => e ▸ f ▸ cr_comm ..

end
end Dimer
end

section -- A.Arith

namespace Dimer
noncomputable section
open Finset

theorem cast_div_gt (a b : ℕ) : (a : ℝ) / b < (a / b : ℕ) + 1 := Nat.floor_div_eq_div (K := ℝ) a b ▸ Nat.lt_floor_add_one _

theorem fx_nonneg (n) : 0 ≤ fx n := by unfold fx; /-> ⊢ 0 ≤ ↑n / 1048576 -/ positivity
@[gcongr] theorem fx_mono {a b} (h : a ≤ b) : fx a ≤ fx b := by unfold fx; /-> ⊢ ↑a / 1048576 ≤ ↑b / 1048576 -/ gcongr

theorem mulup_ge (a b) : fx a * fx b ≤ fx (mulup a b) := by
  have := cast_div_gt (a * b) 1048576
  --> this : ↑(a * b) / ↑1048576 < ↑(a * b / 1048576) + 1
  push_cast [fx, mulup] at *
  --> this : ↑a * ↑b / 1048576 < ↑(a * b / 1048576) + 1
  --> ⊢ ↑a / 1048576 * (↑b / 1048576) ≤ (↑(a * b / 1048576) + 1) / 1048576
  linarith
theorem scale_ge (c b : ℕ) : c * fx b ≤ scale c b := by
  push_cast [fx, scale]
  --> ⊢ ↑c * (↑b / 1048576) ≤ (↑(c / 1048576) + 1) * ↑b
  grw [← cast_div_gt]
  --> ⊢ ↑c * (↑b / 1048576) ≤ ↑c / ↑1048576 * ↑b
  linarith
theorem mulbig_ge (a b : ℕ) : a * fx b ≤ mulbig a b := by
  have := cast_div_gt (a % 1048576 * b) 1048576
  --> this : ↑(a % 1048576 * b) / ↑1048576 < ↑(a % 1048576 * b / 1048576) + 1
  nth_rw 1 [← Nat.div_add_mod a 1048576]
  --> ⊢ ↑(1048576 * (a / 1048576) + a % 1048576) * fx b ≤ ↑(mulbig a b)
  push_cast [fx, mulbig] at *
  --> this : ↑(a % 1048576) * ↑b / 1048576 < ↑(a % 1048576 * b / 1048576) + 1
  --> ⊢ (1048576 * ↑(a / 1048576) + ↑(a % 1048576)) * (↑b / 1048576) ≤ ↑(a / 1048576) * ↑b + ↑(a % 1048576 * b / 1048576) + 1
  linarith

theorem mulhi_near (s a b : ℕ) (h : 0 < s := by norm_num) :
    mulhi s a b ≤ (a * b / s ^ 2 : ℝ) ∧ (a * b / s ^ 2 : ℝ) ≤ mulhi s a b + 2 := by
  rw [le_div_iff₀ (by positivity), div_le_iff₀ (by positivity)]
  --> ⊢ ↑(mulhi s a b) * ↑s ^ 2 ≤ ↑a * ↑b ∧ ↑a * ↑b ≤ (↑(mulhi s a b) + 2) * ↑s ^ 2
  norm_cast
  --> ⊢ mulhi s a b * s ^ 2 ≤ a * b ∧ a * b ≤ (mulhi s a b + 2) * s ^ 2
  have e := fun a => (Nat.div_add_mod a s).symm
  --> e : ∀ (a : ℕ), a = s * (a / s) + a % s
  have : a * b = mulhi s a b * s ^ 2 + ((a / s * (b % s) + a % s * (b / s)) % s * s + a % s * (b % s)) := by
    unfold mulhi
    --> ⊢ a * b = (a / s * (b / s) + (a / s * (b % s) + a % s * (b / s)) / s) * s ^ 2 + …
    linear_combination b * e a + (s * (a / s) + a % s) * e b + s * e (a / s * (b % s) + a % s * (b / s))
  refine ⟨by omega, ?_⟩
  --> ⊢ a * b ≤ (mulhi s a b + 2) * s ^ 2
  grw [this, Nat.mod_lt _ h, Nat.mod_lt a h, Nat.mod_lt b h]
  --> ⊢ mulhi s a b * s ^ 2 + (s * s + s * s) ≤ (mulhi s a b + 2) * s ^ 2
  linarith

@[simp] theorem sv_zero : sv 0 = 0 := by simp [sv]
theorem sign_mod (n : ℕ) : (-1 : ℝ) ^ (n % 2) = (-1) ^ n := (neg_one_pow_eq_pow_mod_two n).symm
theorem sv_mk (a n : ℕ) : sv (2 * a + n % 2) = (-1) ^ n * (a / 2 ^ 52) := by
  rw [sv, pow_add, sign_mod, show (2 * a + n % 2) / 2 = a by omega]; /-> ⊢ (-1) ^ (2 * a) * (-1) ^ n * (↑a / 2 ^ 52) = (-1) ^ n * (↑a / 2 ^ 52) -/ simp
theorem sv_one : sv 9007199254740992 = 1 := (sv_mk (2 ^ 52) 0).trans (by norm_num)
theorem abs_sv (v) : |sv v| = (v / 2 : ℕ) / 2 ^ 52 := by simp [sv, abs_div]
theorem sv_eq (v) : sv v = ((v / 2 : ℕ) - 2 * (v / 2 * (v % 2) : ℕ)) / 2 ^ 52 := by
  rw [sv, ← sign_mod]
  --> ⊢ (-1) ^ (v % 2) * (↑(v / 2) / 2 ^ 52) = (↑(v / 2) - 2 * ↑(v / 2 * (v % 2))) / 2 ^ 52
  obtain h | h := Nat.mod_two_eq_zero_or_one v <;> push_cast [h] <;> ring

theorem sv_sadd (x y z) : sv (sadd x y z) = sv x + sv y + sv z := by
  have l (v : ℕ) : v / 2 * (v % 2) ≤ v / 2 := mul_le_of_le_one_right' (by omega)
  have e p n : sv (if p < n then 2 * (n - p) + 1 else 2 * (p - n)) = (p - n) / 2 ^ 52 := by
    split_ifs with h
    --> h : p < n  ⊢ sv (2 * (n - p) + 1) = (↑p - ↑n) / 2 ^ 52
    · exact (sv_mk _ 1).trans (by push_cast [h.le]; /-> ⊢ (-1) ^ 1 * ((↑n - ↑p) / 2 ^ 52) = (↑p - ↑n) / 2 ^ 52 -/ ring)
    --> h : ¬p < n  ⊢ sv (2 * (p - n)) = (↑p - ↑n) / 2 ^ 52
    · exact (sv_mk _ 0).trans (by push_cast [not_lt.1 h]; /-> ⊢ (-1) ^ 0 * ((↑p - ↑n) / 2 ^ 52) = (↑p - ↑n) / 2 ^ 52 -/ ring)
  rw [sadd, e, Nat.cast_sub (by gcongr <;> apply l)]
  --> ⊢ (↑(x / 2 + y / 2 + z / 2) - ↑(x / 2 * (x % 2) + y / 2 * (y % 2) + z / 2 * (z % 2)) - ↑(x / 2 * (x % 2) + y / 2 * (y % 2) + z / 2 * (z % 2))) / 2 ^ 52 = sv x + sv y + sv z
  push_cast [sv_eq]
  --> ⊢ (↑(x / 2) + ↑(y / 2) + ↑(z / 2) - (↑(x / 2) * ↑(x % 2) + ↑(y / 2) * ↑(y % 2) + ↑(z / 2) * ↑(z % 2)) - (↑(x / 2) * ↑(x % 2) + ↑(y / 2) * ↑(y % 2) + ↑(z / 2) * ↑(z % 2))) / 2 ^ 52 = (↑(x / 2) - 2 * (↑(x / 2) * ↑(x % 2))) / 2 ^ 52 + (↑(y / 2) - 2 * (↑(y / 2) * ↑(y % 2))) / 2 ^ 52 + (↑(z / 2) - 2 * (↑(z / 2) * ↑(z % 2))) / 2 ^ 52
  ring

theorem sv_smul (v x) : |sv (smul v x) - sv v * sv x| ≤ 2 / 2 ^ 52 := by
  obtain ⟨a, b⟩ := mulhi_near 67108864 (v / 2) (x / 2)
  --> a : ↑(mulhi 67108864 (v / 2) (x / 2)) ≤ ↑(v / 2) * ↑(x / 2) / ↑67108864 ^ 2
  --> b : ↑(v / 2) * ↑(x / 2) / ↑67108864 ^ 2 ≤ ↑(mulhi 67108864 (v / 2) (x / 2)) + 2
  rw [smul, sv_mk, sv, sv, mul_mul_mul_comm, ← pow_add, ← mul_sub, abs_mul, abs_neg_one_pow, one_mul, abs_le]
  --> ⊢ -(2 / 2 ^ 52) ≤ ↑(mulhi 67108864 (v / 2) (x / 2)) / 2 ^ 52 - ↑(v / 2) / 2 ^ 52 * (↑(x / 2) / 2 ^ 52) ∧ ↑(mulhi 67108864 (v / 2) (x / 2)) / 2 ^ 52 - ↑(v / 2) / 2 ^ 52 * (↑(x / 2) / 2 ^ 52) ≤ 2 / 2 ^ 52
  constructor <;> linarith

theorem Near.of_eq {v x e} (h : sv v = x) (p : 0 ≤ e := by positivity) : Near v x e := by
  rw [Near, h, sub_self, abs_zero]; /-> ⊢ 0 ≤ e / 2 ^ 52 -/ positivity

theorem Near.mul {v w x y e f a b g} (h : Near v x e) (k : Near w y f) (i : |x| ≤ a) (j : |y| ≤ b)
    (l : 2 + e * b + a * f + e * f / 2 ^ 52 ≤ g) : Near (smul v w) (x * y) g := by
  have := (abs_nonneg _).trans h
  --> this : 0 ≤ e / 2 ^ 52
  have := (abs_nonneg _).trans i
  --> this : 0 ≤ a
  unfold Near at *
  --> h : |sv v - x| ≤ e / 2 ^ 52;  k : |sv w - y| ≤ f / 2 ^ 52  ⊢ |sv (smul v w) - x * y| ≤ g / 2 ^ 52
  rw [show sv (smul v w) - x * y = sv (smul v w) - sv v * sv w + ((sv v - x) * y + x * (sv w - y) + (sv v - x) * (sv w - y)) by ring]
  --> ⊢ |sv (smul v w) - sv v * sv w + ((sv v - x) * y + x * (sv w - y) + (sv v - x) * (sv w - y))| ≤ g / 2 ^ 52
  grw [abs_add_le, abs_add_three, sv_smul, abs_mul, abs_mul, abs_mul, h, i, k, j]
  --> ⊢ 2 / 2 ^ 52 + (e / 2 ^ 52 * b + a * (f / 2 ^ 52) + e / 2 ^ 52 * (f / 2 ^ 52)) ≤ g / 2 ^ 52
  linarith

theorem unroll_ind {s b} (p : ℕ → ℕ → ℕ → Prop) (n : ℕ) (z : ∀ a, p n a (b a))
    (h : ∀ i < n, ∀ a nx, (∀ a, p (i + 1) a (nx a)) → p i a (s i a nx)) : p 0 0 (unroll s b n 0 0) := by
  suffices ∀ k i a, i + k = n → p i a (unroll s b k i a) from this _ _ _ (zero_add n)
  --> ⊢ ∀ (k i a : ℕ), i + k = n → p i a (unroll s b k i a)
  intro k
  --> k : ℕ  ⊢ ∀ (i a : ℕ), i + k = n → p i a (unroll s b k i a)
  induction k with
  --> ⊢ ∀ (i a : ℕ), i + 0 = n → p i a (unroll s b 0 i a)
  | zero => exact fun i a e => (e ▸ z a :)
  --> ih : ∀ (i a : ℕ), i + k = n → p i a (unroll s b k i a)
  --> ⊢ ∀ (i a : ℕ), i + (k + 1) = n → p i a (unroll s b (k + 1) i a)
  | succ k ih => exact fun i a e => h i (by omega) a _ fun a => ih _ a (by omega)

theorem usum_eq (n f) : usum n f = ∑ i ∈ range n, f i :=
  unroll_ind (fun i a r => a = ∑ i ∈ range i, f i → r = _) n (fun _ => id) (fun i _ a nx h e => h _ (by rw [e, sum_range_succ])) rfl

theorem word_eq (n A q) : word n A q = cut n A q :=
  unroll_ind (fun i _ r => i ≤ q → r = _) n (by grind [cut]) (by grind [cut]) q.zero_le

theorem sum_grid {M} [AddCommMonoid M] (f : ℕ → M) (a b) : ∑ j ∈ range (a * b), f j = ∑ i ∈ range a, ∑ k : Fin b, f (i * b + k) := by
  induction a <;> simp [Nat.succ_mul, sum_range_add _ (_ * b), sum_range_succ, sum_range (n := b), *]
theorem grid_eq {b} (i) (k : Fin b) : (i * b + k) / b = i ∧ (i * b + k) % b = k := (Nat.div_mod_unique k.pos).2 ⟨by ring, k.2⟩

theorem Hits.mem {N φ S w u} (h : Hits N φ S w) (l : u < N) : φ u ∈ S ∧ w (φ u) ≠ 0 := by
  by_contra! c
  --> c : φ u ∈ S → w (φ u) = 0  ⊢ False
  have := h fun i => if i = φ u then 1 else 0
  --> this : (∑ u_1 ∈ range N, if φ u_1 = φ u then 1 else 0) = ∑ i ∈ S, ↑(w i) * if i = φ u then 1 else 0
  simp +contextual [c] at this
  --> this : ∀ ⦃x : ℕ⦄, x < N → ¬φ x = φ u
  exact this l rfl

theorem hits_div (n k : ℕ) : Hits (n * k) (· / k) (range n) fun _ => k := fun g => by
  --> ⊢ ∑ u ∈ range (n * k), g ((fun x => x / k) u) = ∑ i ∈ range n, ↑((fun x => k) i) * g i
  induction n with
  --> ⊢ ∑ u ∈ range (0 * k), g ((fun x => x / k) u) = ∑ i ∈ range 0, ↑((fun x => k) i) * g i
  | zero => simp
  | succ n ih =>
    --> ih : ∑ u ∈ range (n * k), g ((fun x => x / k) u) = ∑ i ∈ range n, ↑((fun x => k) i) * g i
    --> ⊢ ∑ u ∈ range ((n + 1) * k), g ((fun x => x / k) u) = ∑ i ∈ range (n + 1), ↑((fun x => k) i) * g i
    rw [Nat.succ_mul, sum_range_add, ih, sum_range_succ, sum_eq_card_nsmul (s := range k) (b := g n) fun u h => ?_]
    --> ⊢ ∑ i ∈ range n, ↑((fun x => k) i) * g i + #(range k) • g n = ∑ x ∈ range n, ↑((fun x => k) x) * g x + ↑((fun x => k) n) * g n
    · simp
    --> u : ℕ;  h : u ∈ range k  ⊢ g ((fun x => x / k) (n * k + u)) = g n
    exact congrArg g (Nat.div_eq_of_lt_le (by simp) (by grind))

theorem pick_eq {n f i u} (h : i < n) (k : u < f i) : pick n f (∑ j ∈ range i, f j + u) = i := by
  refine unroll_ind (fun t a r => t ≤ i → a = ∑ j ∈ range t, f j → r = i) n (by omega) ?_ i.zero_le rfl
  --> ⊢ ∀ i_1 < n, ∀ (a : ℕ) (nx : ℕ → ℕ), (∀ (a : ℕ), i_1 + 1 ≤ i → a = ∑ j ∈ range (i_1 + 1), f j → nx a = i) → i_1 ≤ i → a = ∑ j ∈ range i_1, f j → (fun v => if ∑ j ∈ range i, f j + u < v then i_1 else nx v) (a + f i_1) = i
  rintro t _ _ nx ih l rfl
  --> t : ℕ;  a✝ : t < n;  nx : ℕ → ℕ;  ih : ∀ (a : ℕ), t + 1 ≤ i → a = ∑ j ∈ range (t + 1), f j → nx a = i
  --> l : t ≤ i  ⊢ (fun v => if ∑ j ∈ range i, f j + u < v then t else nx v) (∑ j ∈ range t, f j + f t) = i
  obtain rfl | l := l.eq_or_lt
  --> h : t < n;  k : u < f t;  ih : ∀ (a : ℕ), t + 1 ≤ t → a = ∑ j ∈ range (t + 1), f j → nx a = t
  --> l : t ≤ t  ⊢ (fun v => if ∑ j ∈ range t, f j + u < v then t else nx v) (∑ j ∈ range t, f j + f t) = t
  · simp [k]
  --> l : t < i
  have := sum_le_sum_of_subset (f := f) (range_mono (Nat.succ_le_of_lt l))
  --> this : ∑ x ∈ range t.succ, f x ≤ ∑ x ∈ range i, f x
  rw [sum_range_succ] at this
  --> this : ∑ x ∈ range t, f x + f t ≤ ∑ x ∈ range i, f x
  exact (if_neg (by omega)).trans (ih _ l (sum_range_succ ..).symm)

theorem hits_pick {n m : ℕ} (f) (h : m ≤ n) : Hits (∑ i ∈ range m, f i) (pick n f) (range m) f := fun g => by
  --> ⊢ ∑ u ∈ range (∑ i ∈ range m, f i), g (pick n f u) = ∑ i ∈ range m, ↑(f i) * g i
  induction m with
  --> h : 0 ≤ n  ⊢ ∑ u ∈ range (∑ i ∈ range 0, f i), g (pick n f u) = ∑ i ∈ range 0, ↑(f i) * g i
  | zero => simp
  | succ m ih =>
    --> ih : m ≤ n → ∑ u ∈ range (∑ i ∈ range m, f i), g (pick n f u) = ∑ i ∈ range m, ↑(f i) * g i
    --> h : m + 1 ≤ n
    --> ⊢ ∑ u ∈ range (∑ i ∈ range (m + 1), f i), g (pick n f u) = ∑ i ∈ range (m + 1), ↑(f i) * g i
    rw [sum_range_succ, sum_range_add, ih (by omega), sum_range_succ,
      sum_eq_card_nsmul (s := range (f m)) fun u k => congrArg g (pick_eq h (mem_range.1 k))]
    --> ⊢ ∑ i ∈ range m, ↑(f i) * g i + #(range (f m)) • g m = ∑ x ∈ range m, ↑(f x) * g x + ↑(f m) * g m
    simp

section
variable {M : Type} [AddCommMonoid M] {f : ℕ → ℕ} {n a b u : ℕ}

theorem Rising.le (h : Rising n f) (a b) (k : a ≤ b := by omega) (l : b ≤ n := by omega) : f a ≤ f b := by
  induction b, k using Nat.le_induction with
  --> l : a ≤ n  ⊢ f a ≤ f a
  | base => rfl
  --> ih : b ≤ n → f a ≤ f b;  l : b + 1 ≤ n  ⊢ f a ≤ f (b + 1)
  | succ b _ ih => exact (ih (by omega)).trans (h b l)

theorem locate (k : a ≤ b) (x : f a ≤ u) (y : u < f b) : ∃ s, a ≤ s ∧ s < b ∧ f s ≤ u ∧ u < f (s + 1) := by
  induction b, k using Nat.le_induction <;> grind

theorem Rising.unique (h : Rising n f) (x : a < n ∧ f a ≤ u ∧ u < f (a + 1)) (y : b < n ∧ f b ≤ u ∧ u < f (b + 1)) : a = b := by
  have := @h.le _ _ (a + 1) b
  --> this : autoParam (a + 1 ≤ b) le._auto_1 → autoParam (b ≤ n) le._auto_3 → f (a + 1) ≤ f b
  have := @h.le _ _ (b + 1) a
  --> this : autoParam (b + 1 ≤ a) le._auto_1 → autoParam (a ≤ n) le._auto_3 → f (b + 1) ≤ f a
  simp only [autoParam] at *
  --> this✝ : a + 1 ≤ b → b ≤ n → f (a + 1) ≤ f b;  this : b + 1 ≤ a → a ≤ n → f (b + 1) ≤ f a
  omega

theorem Rising.sum (h : Rising n f) (k : a ≤ b) (l : b ≤ n) (g : ℕ → M) :
    ∑ u ∈ Ico (f a) (f b), g u = ∑ s ∈ Ico a b, ∑ t ∈ range (f (s + 1) - f s), g (f s + t) := by
  induction b, k using Nat.le_induction with
  --> l : a ≤ n  ⊢ ∑ u ∈ Ico (f a) (f a), g u = ∑ s ∈ Ico a a, ∑ t ∈ range (f (s + 1) - f s), g (f s + t)
  | base => simp
  --> ih : b ≤ n → ∑ u ∈ Ico (f a) (f b), g u = ∑ s ∈ Ico a b, ∑ t ∈ range (f (s + 1) - f s), g (f s + t)
  --> l : b + 1 ≤ n
  --> ⊢ ∑ u ∈ Ico (f a) (f (b + 1)), g u = ∑ s ∈ Ico a (b + 1), ∑ t ∈ range (f (s + 1) - f s), g (f s + t)
  | succ b k ih => rw [sum_Ico_succ_top k, ← ih (by omega), ← sum_Ico_eq_sum_range, sum_Ico_consecutive _ (h.le a b) (h b l)]

theorem Rising.sum_all (h : Rising n f) (k : f 0 = 0) (g : ℕ → M) :
    ∑ u ∈ range (f n), g u = ∑ s ∈ range n, ∑ t ∈ range (f (s + 1) - f s), g (f s + t) := by
  simpa [k] using h.sum n.zero_le le_rfl g

theorem sum_invol {ι} {S : Finset ι} {f g : ι → M} (σ : ι → ι) (h : ∀ i ∈ S, σ i ∈ S ∧ σ (σ i) = i ∧ f i = g (σ i)) :
    ∑ i ∈ S, f i = ∑ i ∈ S, g i := by apply sum_nbij' σ σ <;> intro i k <;> simp only [h i k]
end

variable {A : ℕ → ℕ} {l : List ℕ} {n i : ℕ}

theorem at0_eq : at0 l i = l[i]?.getD 0 := by fun_induction at0 <;> simp [*]
theorem at0_mem (h : i < l.length) : at0 l i ∈ l := by simp [at0_eq, h]
theorem at0_out (h : l.length ≤ i) : at0 l i = 0 := by simp [at0_eq, h]
theorem mem_at0 {v} : v ∈ l ↔ ∃ i < l.length, at0 l i = v := by simp +contextual [at0_eq, List.mem_iff_getElem, ← exists_prop]
theorem at0_perm (h : i < l.length) : l.Perm (at0 l i :: l.eraseIdx i) := by
  simpa [at0_eq, h] using (List.getElem_cons_eraseIdx_perm h).symm
theorem sum_at0 {M} [AddCommMonoid M] (f : ℕ → M) : ∑ i ∈ range l.length, f (at0 l i) = (l.map f).sum := by
  induction l <;> simp [sum_range_succ', add_comm (f _), *]

theorem pack_fields {f : ℕ → ℕ} (h : ∀ i, f i < 2097152) (t) :
    pack f t % 2097152 = f (3 * t) ∧ field 1 (pack f t) = f (3 * t + 1) ∧ field 2 (pack f t) = f (3 * t + 2) ∧
    pack f t % 4398046511104 = f (3 * t) + f (3 * t + 1) * 2097152 ∧
    pack f t / 2097152 % 4398046511104 = f (3 * t + 1) + f (3 * t + 2) * 2097152 := by
  have := h (3 * t); have := h (3 * t + 1); have := h (3 * t + 2)
  --> this✝¹ : f (3 * t) < 2097152;  this✝ : f (3 * t + 1) < 2097152;  this : f (3 * t + 2) < 2097152
  simp only [field, pack]
  omega

theorem low3_pack {f : ℕ → ℕ} (h : ∀ i, f i < 2097152) (t) : low3 (pack f t) (i - 3 * t) = pack (cut i f) t := by
  have (a b : ℕ) : min (a - b) 1 = if b < a then 1 else 0 := by grind
  simp only [low3, pack_fields h, Nat.sub_sub, this]
  --> ⊢ (((f (3 * t) * if 3 * t < i then 1 else 0) + f (3 * t + 1) * 2097152 * if 3 * t + 1 < i then 1 else 0) + f (3 * t + 2) * 4398046511104 * if 3 * t + 2 < i then 1 else 0) = pack (cut i f) t
  simp only [pack, cut, mul_ite, ite_mul, mul_one, mul_zero, zero_mul]

namespace Pk
theorem nil : Pk (fun _ => 0) [] := ⟨by simp, by simp [pack]⟩

variable (h : Pk A l)
include h

theorem lt (i) : at0 l i < 2097152 := by have := h.items; /-> this : ∀ v ∈ l, 0 < v ∧ v < 2097152 -/ grind [at0_mem, at0_out]
theorem at0_zero : at0 l i = 0 ↔ l.length ≤ i := by have := h.items; grind [at0_mem, at0_out]
theorem zero {t} : A t = 0 ↔ l.length ≤ 3 * t := by simp [h.eq, pack, h.at0_zero]; /-> ⊢ (l.length ≤ 3 * t ∧ l.length ≤ 3 * t + 1) ∧ l.length ≤ 3 * t + 2 ↔ l.length ≤ 3 * t -/ omega
theorem item (i) : item A i = at0 l i := by
  conv_rhs => rw [← Nat.div_add_mod i 3]
  --> ⊢ Dimer.item A i = at0 l (3 * (i / 3) + i % 3)
  have := i.mod_lt three_pos
  --> this : i % 3 < 3
  unfold Dimer.item
  --> ⊢ field (i % 3) (A (i / 3)) = at0 l (3 * (i / 3) + i % 3)
  interval_cases i % 3 <;> simp [h.eq, pack_fields h.lt, field.eq_1 0]
theorem siteAt (i) : siteAt A i = at0 l i % 16384 := by rw [← h.item, Dimer.siteAt, fieldSite, Dimer.item]
theorem cut (k : l.length ≤ 3 * n) : cut n A = A := funext fun t => ite_eq_left_iff.2 fun _ => (h.zero.2 (by omega)).symm
theorem nth (k : l.length ≤ 3 * n) (i) : nth n A i = at0 l i := by
  rw [← h.item, Dimer.nth, word_eq, h.cut k, part3, Dimer.item]; /-> ⊢ (if i % 3 = 0 then field 0 (A (i / 3)) else if i % 3 = 1 then field 1 (A (i / 3)) else field 2 (A (i / 3))) = field (i % 3) (A (i / 3)) -/ grind

theorem push {v} (a : 0 < v ∧ v < 2097152) : Pk (push v A) (v :: l) := by
  refine ⟨List.forall_mem_cons.2 ⟨a, h.items⟩, fun t => ?_⟩
  --> t : ℕ  ⊢ Dimer.push v A t = pack (at0 (v :: l)) t
  simp only [Dimer.push, shl2, shl, h.eq, pack_fields h.lt]
  --> ⊢ (if t = 0 then v + (at0 l (3 * t) + at0 l (3 * t + 1) * 2097152) * 2097152 else at0 l (3 * (t - 1) + 2) + (at0 l (3 * t) + at0 l (3 * t + 1) * 2097152) * 2097152) = pack (at0 (v :: l)) t
  cases t <;> simp [pack, mul_add] <;> ring

theorem shr (t) : shr (A t) (A (t + 1)) = pack (fun i => at0 l (i + 1)) t := by
  simp only [Dimer.shr, h.eq, pack_fields h.lt]
  --> ⊢ at0 l (3 * t + 1) + at0 l (3 * t + 2) * 2097152 + at0 l (3 * (t + 1)) * 4398046511104 = pack (fun i => at0 l (i + 1)) t
  rw [pack]; /-> ⊢ … = at0 l (3 * t + 1) + at0 l (3 * t + 1 + 1) * 2097152 + at0 l (3 * t + 2 + 1) * 4398046511104 -/ ring_nf

theorem pop (k : l.length ≤ 3 * n) : Pk (pop n A) l.tail :=
  ⟨fun v m => h.items v (List.mem_of_mem_tail m), fun t => by rw [Dimer.pop, h.cut k, h.shr]; /-> ⊢ pack (fun i => at0 l (i + 1)) t = pack (at0 l.tail) t -/ cases l <;> simp [pack]⟩

theorem take (i) : Pk (take A i) (l.take i) :=
  ⟨fun v m => h.items v (List.mem_of_mem_take m), fun t => by
    --> ⊢ Dimer.take A i t = pack (at0 (List.take i l)) t
    rw [Dimer.take, h.eq, low3_pack h.lt]; /-> ⊢ pack (Dimer.cut i (at0 l)) t = pack (at0 (List.take i l)) t -/ exact congrArg (pack · t) (by grind [Dimer.cut, at0_eq])⟩

theorem erase (k : l.length ≤ 3 * n) (i) : Pk (erase n A i) (l.eraseIdx i) := by
  refine ⟨fun v m => h.items v (List.mem_of_mem_eraseIdx m), fun t => ?_⟩
  --> t : ℕ  ⊢ Dimer.erase n A i t = pack (at0 (l.eraseIdx i)) t
  have e j : at0 (l.eraseIdx i) j + Dimer.cut i (fun i => at0 l (i + 1)) j = Dimer.cut i (at0 l) j + at0 l (j + 1) := by
    grind [Dimer.cut, at0_eq]
  have c j : Dimer.cut i (fun i => at0 l (i + 1)) j ≤ at0 l (j + 1) := by grind [Dimer.cut]
  simp only [Dimer.erase, splice, h.cut k, h.shr, h.zero]
  --> ⊢ (if l.length ≤ 3 * t then 0 else low3 (A t) (i - 3 * t) + (pack (fun i => at0 l (i + 1)) t - low3 (pack (fun i => at0 l (i + 1)) t) (i - 3 * t))) = pack (at0 (l.eraseIdx i)) t
  split_ifs
  --> h✝ : l.length ≤ 3 * t  ⊢ 0 = pack (at0 (l.eraseIdx i)) t
  · have := l.length_eraseIdx_le i
    --> this : (l.eraseIdx i).length ≤ l.length
    simp (disch := omega) [pack, at0_out]
  --> h✝ : ¬l.length ≤ 3 * t  ⊢ … = pack (at0 (l.eraseIdx i)) t
  rw [h.eq, low3_pack h.lt, low3_pack fun _ => h.lt _]
  --> ⊢ pack (Dimer.cut i (at0 l)) t + (pack (fun i => at0 l (i + 1)) t - pack (Dimer.cut i fun x => at0 l (x + 1)) t) = pack (at0 (l.eraseIdx i)) t
  have := e (3 * t); have := e (3 * t + 1); have := e (3 * t + 2)
  --> this✝¹ : at0 (l.eraseIdx i) (3 * t) + Dimer.cut i (fun i => at0 l (i + 1)) (3 * t) = Dimer.cut i (at0 l) (3 * t) + at0 l (3 * t + 1)
  --> this✝ : at0 (l.eraseIdx i) (3 * t + 1) + Dimer.cut i (fun i => at0 l (i + 1)) (3 * t + 1) = Dimer.cut i (at0 l) (3 * t + 1) + at0 l (3 * t + 1 + 1)
  --> this : at0 (l.eraseIdx i) (3 * t + 2) + Dimer.cut i (fun i => at0 l (i + 1)) (3 * t + 2) = Dimer.cut i (at0 l) (3 * t + 2) + at0 l (3 * t + 2 + 1)
  have := c (3 * t); have := c (3 * t + 1); have := c (3 * t + 2)
  --> this✝¹ : Dimer.cut i (fun i => at0 l (i + 1)) (3 * t) ≤ at0 l (3 * t + 1)
  --> this✝ : Dimer.cut i (fun i => at0 l (i + 1)) (3 * t + 1) ≤ at0 l (3 * t + 1 + 1)
  --> this : Dimer.cut i (fun i => at0 l (i + 1)) (3 * t + 2) ≤ at0 l (3 * t + 2 + 1)
  simp only [pack]
  omega

theorem scan (k : l.length ≤ 3 * n) {f : ℕ → ℕ → ℕ} (z : ∀ i, f i 0 = 0) :
    scan n A f = ∑ i ∈ range l.length, f i (at0 l i % 16384) := by
  have this m (k : l.length ≤ m) := eventually_constant_sum (u := fun i => f i (at0 l i % 16384)) (fun i h => by simp [at0_out h, z]) k
  --> this : ∀ (m : ℕ), l.length ≤ m → ∑ k ∈ range m, f k (at0 l k % 16384) = ∑ k ∈ range l.length, f k (at0 l k % 16384)
  refine unroll_ind (fun t a r => a = ∑ i ∈ range (3 * t), f i (at0 l i % 16384) → r = _) n (fun a e => e ▸ this _ k) ?_ rfl
  --> ⊢ ∀ i < n, ∀ (a : ℕ) (nx : ℕ → ℕ), (∀ (a : ℕ), a = ∑ i ∈ range (3 * (i + 1)), f i (at0 l i % 16384) → nx a = …) → a = ∑ i ∈ range (3 * i), f i (at0 l i % 16384) → (if A i = 0 then a else nx (a + ((fun i => f i (Dimer.siteAt A i)) (3 * i) + (fun i => f i (Dimer.siteAt A i)) (3 * i + 1) + (fun i => f i (Dimer.siteAt A i)) (3 * i + 2)))) = ∑ i ∈ range l.length, f i (at0 l i % 16384)
  rintro t _ _ nx ih rfl
  --> t : ℕ;  a✝ : t < n;  nx : ℕ → ℕ
  --> ih : ∀ (a : ℕ), a = ∑ i ∈ range (3 * (t + 1)), f i (at0 l i % 16384) → nx a = ∑ i ∈ range l.length, f i (at0 l i % 16384)
  --> ⊢ (if A t = 0 then ∑ i ∈ range (3 * t), f i (at0 l i % 16384) else nx (∑ i ∈ range (3 * t), f i (at0 l i % 16384) + ((fun i => f i (Dimer.siteAt A i)) (3 * t) + (fun i => f i (Dimer.siteAt A i)) (3 * t + 1) + (fun i => f i (Dimer.siteAt A i)) (3 * t + 2)))) = …
  split_ifs with e
  --> e : A t = 0
  --> ⊢ ∑ i ∈ range (3 * t), f i (at0 l i % 16384) = ∑ i ∈ range l.length, f i (at0 l i % 16384)
  · exact this _ (h.zero.1 e)
  --> e : ¬A t = 0
  --> ⊢ nx (∑ i ∈ range (3 * t), f i (at0 l i % 16384) + ((fun i => f i (Dimer.siteAt A i)) (3 * t) + (fun i => f i (Dimer.siteAt A i)) (3 * t + 1) + (fun i => f i (Dimer.siteAt A i)) (3 * t + 2))) = ∑ i ∈ range l.length, f i (at0 l i % 16384)
  · exact ih _ (by simp only [mul_add, sum_range_succ, h.siteAt]; /-> ⊢ … + (f (3 * t) (at0 l (3 * t) % 16384) + f (3 * t + 1) (at0 l (3 * t + 1) % 16384) + f (3 * t + 2) (at0 l (3 * t + 2) % 16384)) = ∑ i ∈ range (3 * t), f i (at0 l i % 16384) + f (3 * t) (at0 l (3 * t) % 16384) + f (3 * t + 1) (at0 l (3 * t + 1) % 16384) + f (3 * t + 2) (at0 l (3 * t + 2) % 16384) -/ ring)

theorem inj {j} {α} {f : ℕ → α} (d : (l.map f).Nodup) (a : i < l.length) (b : j < l.length) (e : f (at0 l i) = f (at0 l j)) : i = j :=
  (d.getElem_inj_iff (hi := by simpa) (hj := by simpa)).1 (by simpa [at0_eq, a, b] using e)

theorem find (k : l.length ≤ 3 * n) (d : (l.map (· % 16384)).Nodup) {y} (z : 0 ≠ y) :
    find n A y = 0 ∧ (∀ v ∈ l, v % 16384 ≠ y) ∨ ∃ i < l.length, find n A y = i + 1 ∧ at0 l i % 16384 = y := by
  rw [Dimer.find, h.scan k (by simp [z])]
  --> ⊢ ((∑ i ∈ range l.length, (i + 1) * if at0 l i % 16384 = y then 1 else 0) = 0 ∧ ∀ v ∈ l, v % 16384 ≠ y) ∨ ∃ i < l.length, (∑ i ∈ range l.length, (i + 1) * if at0 l i % 16384 = y then 1 else 0) = i + 1 ∧ at0 l i % 16384 = y
  by_cases! e : ∃ i < l.length, at0 l i % 16384 = y
  --> e : ∃ i < l.length, at0 l i % 16384 = y
  · obtain ⟨i, a, rfl⟩ := e
    --> i : ℕ;  a : i < l.length;  z : 0 ≠ at0 l i % 16384
    --> ⊢ ((∑ i_1 ∈ range l.length, (i_1 + 1) * if at0 l i_1 % 16384 = at0 l i % 16384 then 1 else 0) = 0 ∧ ∀ v ∈ l, v % 16384 ≠ at0 l i % 16384) ∨ ∃ i_1 < l.length, (∑ i_2 ∈ range l.length, (i_2 + 1) * if at0 l i_2 % 16384 = at0 l i % 16384 then 1 else 0) = i_1 + 1 ∧ at0 l i_1 % 16384 = at0 l i % 16384
    exact .inr ⟨i, a, (sum_eq_single_of_mem i (mem_range.2 a) fun j b n => by simpa using mt (h.inj d (mem_range.1 b) a) n).trans (by simp), rfl⟩
  --> e : ∀ i < l.length, at0 l i % 16384 ≠ y
  · exact .inl (by simpa [mem_at0] using e)

theorem find_zero (k : l.length ≤ 3 * n) {y} (z : 0 ≠ y) : Dimer.find n A y = 0 ↔ ∀ v ∈ l, v % 16384 ≠ y := by
  rw [Dimer.find, h.scan k (by simp [z])]
  --> ⊢ (∑ i ∈ range l.length, (i + 1) * if at0 l i % 16384 = y then 1 else 0) = 0 ↔ ∀ v ∈ l, v % 16384 ≠ y
  simp [mem_at0]

theorem congr {B} (e : ∀ t, B t = A t) : Pk B l := funext e ▸ h
end Pk

end
end Dimer
end

section -- A.Table



set_option backward.isDefEq.respectTransparency false
namespace Dimer
noncomputable section
open Finset Numerics

variable [Geo]
variable {p q l m n s u k g : ℕ}

theorem pos_inj_of (a) (h : a ≤ p / 128 ∧ p / 128 < a + SIDE ∧ p % 128 < SIDE) (k : a ≤ q / 128 ∧ q / 128 < a + SIDE ∧ q % 128 < SIDE) :
    pos p = pos q ↔ p = q := by
  have := Geo.side
  --> this : SIDE ≤ Geo.L
  refine ⟨fun e => ?_, congrArg _⟩
  --> e : pos p = pos q  ⊢ p = q
  simp only [pos, Prod.mk.injEq, ZMod.natCast_eq_natCast_iff] at e
  --> e : p / 128 ≡ q / 128 [MOD Geo.L] ∧ p % 128 ≡ q % 128 [MOD Geo.L]
  have := e.1.eq_of_abs_lt (abs_lt.2 (by omega))
  --> this : p / 128 = q / 128
  have := e.2.eq_of_abs_lt (abs_lt.2 (by omega))
  --> this : p % 128 = q % 128
  omega
theorem pos_inj (h : isSite p) (k : isSite q) : pos p = pos q ↔ p = q := pos_inj_of 24 h k
theorem off_inj (h : isLet p) (k : isLet q) : off p = off q ↔ p = q := by
  have := ck_side.1
  --> this : 20 ≤ SIDE
  unfold isLet at *
  --> h : p < 2432 ∧ p % 128 < 19;  k : q < 2432 ∧ q % 128 < 19
  exact sub_left_inj.trans (pos_inj_of 0 (by omega) (by omega))
theorem isSite.lt (h : isSite p) : 0 < p ∧ p < 16384 := by have := ck_side.2.1; unfold isSite at h; /-> h : 24 ≤ p / 128 ∧ p / 128 < 24 + SIDE ∧ p % 128 < SIDE;  this : SIDE ≤ 100 -/ omega
@[simp] theorem off_mid : off 1161 = 0 := by simp [off, pos]
theorem off_right : off 1289 = (1, 0) := by norm_num [off, pos]
theorem pos_add (h : p + q = l + m) (a : p % 128 + q % 128 < 128) (b : l % 128 + m % 128 < 128) : pos p + pos q = pos l + pos m := by
  simp only [pos, Prod.mk_add_mk, ← Nat.cast_add]
  --> ⊢ (↑(p / 128 + q / 128), ↑(p % 128 + q % 128)) = (↑(l / 128 + m / 128), ↑(l % 128 + m % 128))
  congr 2 <;> omega

theorem safe_of (h : safe p = 1) : Safe p := by
  have l : p < 16384 := by rw [safe_eq] at h; split_ifs at h with k; /-> k : isSite p ∧ (modulus > 0 ∨ 33 ≤ p / 128 ∧ p / 128 < SIDE + 15 ∧ 9 ≤ p % 128 ∧ p % 128 + 9 < SIDE);  h : 1 = 1 -/ exact k.1.lt.2
  obtain ⟨a, b, c, d⟩ := (ck_geom p l).resolve_left (by simpa)
  --> a : isSite p;  b : pairMass (delta p 0) = 0;  c : ∀ l < 2432, ¬isLet l ∨ hopOk p l (nb p l)
  --> d : ∀ q < 16384, pairMass (delta p q) = 0 ∨ ¬isSite q ∨ nb p (diff (delta p q)) = q
  refine ⟨a, b, fun {l} k => ?_, fun n s => by simpa [n, s] using d _ s.lt.2⟩
  --> l : ℕ;  k : isLet l  ⊢ isSite (nb p l) ∧ pos (nb p l) = pos p + off l ∧ diff (delta p (nb p l)) = l
  obtain ⟨s, x, y, d⟩ := (c l k.1).resolve_left (by simpa)
  --> s : isSite (nb p l);  x : (nb p l / 128 + 9) % modulus = (p / 128 + l / 128) % modulus
  --> y : (nb p l % 128 + 9) % modulus = (p % 128 + l % 128) % modulus;  d : diff (delta p (nb p l)) = l
  replace x := (ZMod.natCast_eq_natCast_iff ..).2 (Nat.ModEq.of_dvd Geo.dvd x)
  --> x : ↑(nb p l / 128 + 9) = ↑(p / 128 + l / 128)
  replace y := (ZMod.natCast_eq_natCast_iff ..).2 (Nat.ModEq.of_dvd Geo.dvd y)
  --> y : ↑(nb p l % 128 + 9) = ↑(p % 128 + l % 128)
  exact ⟨s, by simpa [pos, off, add_sub, eq_sub_iff_add_eq] using And.intro x y, d⟩

@[simp] theorem rotv_zero (v : Pt) : rotv 0 v = v := by simp [rotv]
theorem rotv_three (v : Pt) : rotv 3 v = -v := by simp [rotv, Prod.ext_iff]

theorem off_turn (h : isLet l) : isLet (turn g l) ∧ off (turn g l) = rotv g (off l) := by
  obtain ⟨a, b⟩ := h
  --> a : l < 2432;  b : l % 128 < 19
  have : turn g l / 128 = rotx 18 g l ∧ turn g l % 128 = roty 18 g l ∧ isLet (turn g l) := by
    have : rotx 18 g l ≤ 18 ∧ roty 18 g l ≤ 18 := by grind [rotx, roty]
    simp only [turn, isLet]; /-> ⊢ (rotx 18 g l * 128 + roty 18 g l) / 128 = rotx 18 g l ∧ (rotx 18 g l * 128 + roty 18 g l) % 128 = roty 18 g l ∧ rotx 18 g l * 128 + roty 18 g l < 2432 ∧ (rotx 18 g l * 128 + roty 18 g l) % 128 < 19 -/ omega
  simp only [off, pos, this, rotx, roty, rotv, AddMonoidHom.mk'_apply]
  split_ifs <;> simp (disch := omega) [Nat.cast_sub] <;> grind

@[simp] theorem iso_apply (x g v) : iso x g v = x + rotv g v := rfl

theorem pow3_eq (h : n ≤ 40) : pow3 n = 3 ^ n := (ck_pow n (by omega)).1
theorem p3_eq (h : n ≤ 10) : p3 n = 3 ^ n := (ck_pow n (by omega)).2.resolve_left h.not_gt

section
variable {κ μ : Fin m → Fin 3} {M : Type} [AddCommMonoid M]
open Function (update)

section
omit [Geo]
theorem code_eq : code κ = ∑ i, (κ i).1 * 3 ^ (i : ℕ) := rfl
theorem code_lt (κ : Fin m → Fin 3) : code κ < 3 ^ m := Fin.is_lt _
theorem code_inj : code κ = code μ ↔ κ = μ := by simp only [code, Fin.val_inj, Equiv.apply_eq_iff_eq]
theorem code_surj (h : q < 3 ^ m) : ∃ κ : Fin m → Fin 3, code κ = q := ⟨finFunctionFinEquiv.symm ⟨q, h⟩, by rw [code, Equiv.apply_symm_apply]⟩
theorem sum_code (f : ℕ → M) : ∑ κ : Fin m → Fin 3, f (code κ) = ∑ q ∈ range (3 ^ m), f q := by
  rw [sum_range, ← finFunctionFinEquiv.sum_comp]; /-> ⊢ ∑ κ, f (code κ) = ∑ i, f ↑(finFunctionFinEquiv i) -/ rfl
theorem code_update (κ : Fin m → Fin 3) (i c) : code (update κ i c) + κ i * 3 ^ (i : ℕ) = code κ + c * 3 ^ (i : ℕ) := by
  simp only [code_eq, ← add_sum_erase _ _ (mem_univ i), Function.update_self]
  --> ⊢ ↑c * 3 ^ ↑i + ∑ i_1 ∈ univ.erase i, ↑(update κ i c i_1) * 3 ^ ↑i_1 + ↑(κ i) * 3 ^ ↑i = ↑(κ i) * 3 ^ ↑i + ∑ i ∈ univ.erase i, ↑(κ i) * 3 ^ ↑i + ↑c * 3 ^ ↑i
  rw [sum_congr rfl fun j h => by rw [Function.update_of_ne (ne_of_mem_erase h)]]
  --> ⊢ ↑c * 3 ^ ↑i + ∑ j ∈ univ.erase i, ↑(κ j) * 3 ^ ↑j + ↑(κ i) * 3 ^ ↑i = …
  ring
theorem code_small (h : m ≤ 10) (κ : Fin m → Fin 3) : code κ < 65536 := (code_lt κ).trans_le (by grw [h] <;> norm_num)
end

theorem digit_code (h : m ≤ 10) (i : Fin m) : digit (code κ) i = κ i := by
  rw [digit, p3_eq (by omega), code, ← finFunctionFinEquiv_symm_apply_val, Equiv.symm_apply_apply]

namespace Arity
variable (h : Arity m)
include h
theorem le : m ≤ 10 := by have := h.ex; /-> this : ∃ h < 5, m = 2 * h + 2 -/ omega
theorem ok (κ : Fin m → Fin 3) : clsOk m (code κ) := by
  obtain ⟨i, l, rfl⟩ := h.ex
  --> i : ℕ;  l : i < 5;  h : Arity (2 * i + 2);  κ : Fin (2 * i + 2) → Fin 3  ⊢ clsOk (2 * i + 2) (code κ)
  exact ck_classes.1 i l _ (p3_eq h.le ▸ code_lt κ)

theorem recol {π : Equiv.Perm (Fin 3)} (e : ∀ c : Fin 3, (c.1 * (1 + g / 3) + g) % 3 = π c) :
    ∑ s ∈ range m, (digit (code κ) s * (1 + g / 3) + g) % 3 * p3 s = code (π ∘ κ) := by
  rw [sum_range]
  --> ⊢ ∑ i, (digit (code κ) ↑i * (1 + g / 3) + g) % 3 * p3 ↑i = code (⇑π ∘ κ)
  exact sum_congr rfl fun i _ => by rw [digit_code h.le, e, p3_eq (i.2.le.trans h.le)]; /-> i : Fin m;  x✝ : i ∈ univ  ⊢ ↑(π (κ i)) * 3 ^ ↑i = ↑((⇑π ∘ κ) i) * 3 ^ ↑i -/ rfl

theorem perm (π : Equiv.Perm (Fin 3)) : classOf (π ∘ κ) = classOf κ := by
  obtain ⟨g, l, e⟩ : ∃ g < 6, ∀ c : Fin 3, (c.1 * (1 + g / 3) + g) % 3 = π c := by revert π; /-> ⊢ ∀ (π : Equiv.Perm (Fin 3)), ∃ g < 6, ∀ (c : Fin 3), (↑c * (1 + g / 3) + g) % 3 = ↑(π c) -/ decide
  rw [classOf, ← h.recol e]
  --> ⊢ cls (m * 65536 + ∑ s ∈ range m, (digit (code κ) s * (1 + g / 3) + g) % 3 * p3 s) = classOf κ
  exact (h.ok κ).1 g l

theorem cases (κ : Fin m → Fin 3) : (classOf κ = 0 ↔ ∃ c, #{i | κ i = c} % 2 ≠ 0) ∧ classOf κ ≤ ncls m ∧
    (classOf κ ≠ 0 → ∃ π : Equiv.Perm (Fin 3), code (π ∘ κ) = reps 0 (m / 2) (classOf κ - 1)) := by
  have k : ite (classOf κ = 0) _ (_ ∧ classOf κ ≤ _ ∧ _) := (h.ok κ).2.1
  --> k : if classOf κ = 0 then ∑ c ∈ range 3, (∑ s ∈ range m, if digit (code κ) s = c then 1 else 0) % 2 ≠ 0 else (∀ c < 3, (∑ s ∈ range m, if digit (code κ) s = c then 1 else 0) % 2 = 0) ∧ classOf κ ≤ ncls m ∧ (∑ g ∈ range 6, if (fun g => ∑ s ∈ range m, (digit (code κ) s * (1 + g / 3) + g) % 3 * p3 s) g = reps 0 (m / 2) (cls (m * 65536 + code κ) - 1) then 1 else 0) ≠ 0
  have e c : #{i | κ i = c} = ∑ s ∈ range m, if digit (code κ) s = c then 1 else 0 := by
    simp only [card_filter, sum_range, digit_code h.le, Fin.val_inj]
  simp only [e]
  --> ⊢ (classOf κ = 0 ↔ ∃ c, (∑ s ∈ range m, if digit (code κ) s = ↑c then 1 else 0) % 2 ≠ 0) ∧ …
  split_ifs at k with z
  --> z : classOf κ = 0;  k : ∑ c ∈ range 3, (∑ s ∈ range m, if digit (code κ) s = c then 1 else 0) % 2 ≠ 0
  · obtain ⟨c, l, e⟩ := exists_ne_zero_of_sum_ne_zero k
    --> c : ℕ;  l : c ∈ range 3;  e : (∑ s ∈ range m, if digit (code κ) s = c then 1 else 0) % 2 ≠ 0
    exact ⟨iff_of_true z ⟨⟨c, mem_range.1 l⟩, e⟩, by simp [z]⟩
  --> z : ¬classOf κ = 0
  --> k : (∀ c < 3, (∑ s ∈ range m, if digit (code κ) s = c then 1 else 0) % 2 = 0) ∧ classOf κ ≤ ncls m ∧ (∑ g ∈ range 6, if (fun g => ∑ s ∈ range m, (digit (code κ) s * (1 + g / 3) + g) % 3 * p3 s) g = reps 0 (m / 2) (cls (m * 65536 + code κ) - 1) then 1 else 0) ≠ 0
  obtain ⟨g, l, r⟩ := exists_ne_zero_of_sum_ne_zero k.2.2
  --> g : ℕ;  l : g ∈ range 6
  --> r : (if (fun g => ∑ s ∈ range m, (digit (code κ) s * (1 + g / 3) + g) % 3 * p3 s) g = reps 0 (m / 2) (cls (m * 65536 + code κ) - 1) then 1 else 0) ≠ 0
  obtain ⟨π, e⟩ := (by decide : ∀ g ∈ range 6, ∃ π : Equiv.Perm (Fin 3), ∀ c : Fin 3, (c.1 * (1 + g / 3) + g) % 3 = π c) g l
  --> π : Equiv.Perm (Fin 3);  e : ∀ (c : Fin 3), (↑c * (1 + g / 3) + g) % 3 = ↑(π c)
  exact ⟨iff_of_false z fun ⟨c, n⟩ => n (k.1 c c.2), k.2.1, fun _ => ⟨π, by simpa [h.recol e, classOf] using r⟩⟩

theorem anch {i : Fin m} (z : κ i = 0) (c : Fin 3) : let v := anch ((m * 5 + i) * 65536 + code κ)
    v % 4 < 3 ∧ cls (m * 65536 + (c * 3 ^ (i : ℕ) + code κ)) = if v % 4 = c then v / 4 else 0 := by
  have := (h.ok (update κ i c)).2.2 i i.2
  --> this : (fun v => v % 4 < 3 ∧ cls (m * 65536 + code (update κ i c)) = if v % 4 = digit (code (update κ i c)) ↑i then v / 4 else 0) (Numerics.anch ((m * 5 + ↑i) * 65536 + (code (update κ i c) - digit (code (update κ i c)) ↑i * p3 ↑i)))
  rw [digit_code h.le, show code (update κ i c) = c * 3 ^ (i : ℕ) + code κ by simpa [z, add_comm] using code_update κ i c] at this
  --> this : Numerics.anch ((m * 5 + ↑i) * 65536 + (↑c * 3 ^ ↑i + code κ - ↑(update κ i c i) * p3 ↑i)) % 4 < 3 ∧ cls (m * 65536 + (↑c * 3 ^ ↑i + code κ)) = if Numerics.anch ((m * 5 + ↑i) * 65536 + (↑c * 3 ^ ↑i + code κ - ↑(update κ i c i) * p3 ↑i)) % 4 = ↑(update κ i c i) then Numerics.anch ((m * 5 + ↑i) * 65536 + (↑c * 3 ^ ↑i + code κ - ↑(update κ i c i) * p3 ↑i)) / 4 else 0
  rwa [Function.update_self, p3_eq (i.2.le.trans h.le), Nat.add_sub_cancel_left] at this

theorem linked_eq (i : Fin m) : linked m (code κ) i = if κ i = 2 then 0 else classOf (update κ i (tflip (κ i))) * 2 + κ i := by
  obtain ⟨j, a, b⟩ := h.ex
  --> j : ℕ;  a : j < 5;  b : m = 2 * j + 2
  have := code_small h.le κ
  --> this : code κ < 65536
  rw [linked, links_eq]
  generalize e : (m * 32768 + code κ) * 16 + i = v
  --> v : ℕ;  e : (m * 32768 + code κ) * 16 + ↑i = v
  --> ⊢ (if v / 1048576 * 2 ≤ v % 16 ∨ digit (v / 16 % 65536) (v % 16) = 2 ∨ p3 (v / 1048576 * 2) ≤ v / 16 % 65536 then 0 else cls (v / 1048576 * 131072 + flipped (v / 16 % 65536) (v % 16)) * 2 + digit (v / 16 % 65536) (v % 16)) = …
  have e : v / 1048576 * 2 = m ∧ v % 16 = i ∧ v / 16 % 65536 = code κ ∧ v / 1048576 * 131072 = m * 65536 := by omega
  simp only [e, digit_code h.le, p3_eq h.le, (code_lt κ).not_ge, i.2.not_ge, flipped, p3_eq (i.2.le.trans h.le), classOf,
    Nat.eq_sub_of_add_eq (code_update κ i _)]
  --> ⊢ (if False ∨ ↑(κ i) = 2 ∨ False then 0 else cls (m * 65536 + if ↑(κ i) = 0 then code κ + 3 ^ ↑i else code κ - 3 ^ ↑i) * 2 + ↑(κ i)) = if κ i = 2 then 0 else cls (m * 65536 + (code κ + ↑(tflip (κ i)) * 3 ^ ↑i - ↑(κ i) * 3 ^ ↑i)) * 2 + ↑(κ i)
  generalize κ i = c
  --> c : Fin 3
  --> ⊢ (if False ∨ ↑c = 2 ∨ False then 0 else cls (m * 65536 + if ↑c = 0 then code κ + 3 ^ ↑i else code κ - 3 ^ ↑i) * 2 + ↑c) = if c = 2 then 0 else cls (m * 65536 + (code κ + ↑(tflip c) * 3 ^ ↑i - ↑c * 3 ^ ↑i)) * 2 + ↑c
  fin_cases c <;> simp [tflip]

theorem twist (f : ℕ → ℝ) (z : f 0 = 0) :
    twist (fun κ => f (classOf κ)) κ = ∑ s ∈ range m, (-1) ^ linked m (code κ) s * f (linked m (code κ) s / 2) := by
  rw [sum_range]
  --> ⊢ Dimer.twist (fun κ => f (classOf κ)) κ = ∑ i, (-1) ^ linked m (code κ) ↑i * f (linked m (code κ) ↑i / 2)
  refine sum_congr rfl fun i _ => ?_
  --> i : Fin m;  x✝ : i ∈ univ  ⊢ tsign (κ i) * (fun κ => f (classOf κ)) (update κ i (tflip (κ i))) = …
  rw [h.linked_eq]
  --> ⊢ … = ((-1) ^ if κ i = 2 then 0 else classOf (update κ i (tflip (κ i))) * 2 + ↑(κ i)) * f ((if κ i = 2 then 0 else classOf (update κ i (tflip (κ i))) * 2 + ↑(κ i)) / 2)
  generalize κ i = c
  --> c : Fin 3
  --> ⊢ tsign c * (fun κ => f (classOf κ)) (update κ i (tflip c)) = ((-1) ^ if c = 2 then 0 else classOf (update κ i (tflip c)) * 2 + ↑c) * f ((if c = 2 then 0 else classOf (update κ i (tflip c)) * 2 + ↑c) / 2)
  fin_cases c <;> simp [tsign, z, pow_succ, Nat.add_div]
end Arity

theorem sortedOk.sum {N S W ix key} (h : sortedOk n N S W ix key) (P : Finset ℕ) (c : #P = n) (m : ∀ t < n, ix (S t) ∈ P)
    (f : ℕ → ℕ → M) : ∑ t ∈ range n, f (ix (S t)) (S t) = ∑ i ∈ P, f i (W i) := by
  have r : Rising (n - 1) fun t => key (S t) := fun i l => ((h (i + 1) (by omega)).2.2.resolve_left (by simp)).le
  have i : Set.InjOn (fun t => ix (S t)) (range n) := fun a x b y (e : ix _ = ix _) => by
    --> a : ℕ;  x : a ∈ ↑(range n);  b : ℕ;  y : b ∈ ↑(range n);  e : ix (S a) = ix (S b)  ⊢ a = b
    have x := mem_range.1 x
    --> x : a < n
    have y := mem_range.1 y
    --> y : b < n
    have := @r.le _ _ a (b - 1)
    --> this : autoParam (a ≤ b - 1) Rising.le._auto_1 → autoParam (b - 1 ≤ n - 1) Rising.le._auto_3 → key (S a) ≤ key (S (b - 1))
    have := @r.le _ _ b (a - 1)
    --> this : autoParam (b ≤ a - 1) Rising.le._auto_1 → autoParam (a - 1 ≤ n - 1) Rising.le._auto_3 → key (S b) ≤ key (S (a - 1))
    have := h a x
    --> this : ix (S a) < N ∧ W (ix (S a)) = S a ∧ (a = 0 ∨ key (S (a - 1)) < key (S a))
    have := h b y
    --> this : ix (S b) < N ∧ W (ix (S b)) = S b ∧ (b = 0 ∨ key (S (b - 1)) < key (S b))
    clear h m
    simp only [autoParam] at *
    --> this✝² : a ≤ b - 1 → b - 1 ≤ n - 1 → key (S a) ≤ key (S (b - 1))
    --> this✝¹ : b ≤ a - 1 → a - 1 ≤ n - 1 → key (S b) ≤ key (S (a - 1))
    grind
  rw [← eq_of_subset_of_card_le (image_subset_iff.2 fun t l => m t (mem_range.1 l)) (by simp [card_image_of_injOn i, c]), sum_image i]
  --> ⊢ ∑ t ∈ range n, f (ix (S t)) (S t) = ∑ x ∈ range n, f (ix (S x)) (W (ix (S x)))
  exact sum_congr rfl fun t l => by rw [(h t (mem_range.1 l)).2.1]

theorem startsOk.mem {G st key} (h : startsOk n G st key) (l : g < G) : st g ≤ u ∧ u < st (g + 1) ↔ u < n ∧ key u = g := by
  obtain ⟨_, rfl, r, k⟩ := h
  --> left✝ : st 0 = 0;  r : ∀ g < G, st g ≤ st (g + 1)
  --> k : ∀ t < st G, key t < G ∧ st (key t) ≤ t ∧ t < st (key t + 1)
  --> ⊢ st g ≤ u ∧ u < st (g + 1) ↔ u < st G ∧ key u = g
  have := Rising.le r (g + 1) G
  --> this : st (g + 1) ≤ st G
  exact ⟨fun m => ⟨by omega, Rising.unique r (k u (by omega)) ⟨l, m⟩⟩, fun ⟨a, e⟩ => e ▸ (k u a).2⟩

theorem sortedOk.bucket {G S W ix key st} (h : sortedOk n n S W ix key) (k : startsOk n G st (S · / q)) (l : g < G) (f : ℕ → ℕ → M) :
    ∑ t ∈ range (st (g + 1) - st g), f (ix (S (st g + t))) (S (st g + t)) = ∑ i ∈ range n with W i / q = g, f i (W i) := by
  rw [sum_filter, ← h.sum _ (card_range n) (fun t l => mem_range.2 (h t l).1) fun i w => if w / q = g then f i w else 0, ← sum_filter,
    ← sum_Ico_eq_sum_range fun t => f (ix (S t)) (S t)]
  --> ⊢ ∑ k ∈ Ico (st g) (st (g + 1)), f (ix (S k)) (S k) = ∑ a ∈ range n with S a / q = g, f (ix (S a)) (S a)
  congr 1; ext; /-> ⊢ a✝ ∈ Ico (st g) (st (g + 1)) ↔ a✝ ∈ {a ∈ range n | S a / q = g} -/ simpa using k.mem l
end

theorem sk_rising : Rising (NS + 3) sk := fun s h => (ck_segs.2.2.2 s h).1.le
theorem su_step (h : s < NS + 3) : su (s + 1) = su s + (sk (s + 1) - sk s) * smass s := (ck_segs.2.2.2 s h).2.2.2.1
theorem su_rising : Rising (NS + 3) su := fun s h => by simp [su_step h]
theorem sk_last : sk NS = NE := ck_segs.2.2.1 0 (by simp)

theorem in_seg (h : s < NS + 3 ∧ sk s ≤ k ∧ k < sk (s + 1)) : emass (ent k) = smass s ∧ em (ent k) = segm s ∧ flag (ent k) = segf s := by
  simpa [h] using (ck_segs.2.2.2 s h.1).2.2.2.2 (k - sk s) (by omega)

theorem emass_le (h : k < NE + 3) : 0 < emass (ent k) ∧ emass (ent k) ≤ 1099511627776 := by
  obtain ⟨s, _, h⟩ := locate (f := sk) (NS + 3).zero_le (ck_segs.1.trans_le k.zero_le) (by rwa [ck_segs.2.2.1 3 (by simp)])
  --> s : ℕ;  left✝ : 0 ≤ s;  h : s < NS + 3 ∧ sk s ≤ k ∧ k < sk (s + 1)
  simp only [in_seg h, ck_segs.2.2.2 s h.1, and_self]

theorem unit_seg (h : s < NS + 3 ∧ su s ≤ u ∧ u < su (s + 1)) : unit u = sk s + (u - su s) / smass s := by
  simp only [unit_eq, unitSlow_eq]
  --> ⊢ (if segGuess u < NS + 3 ∧ su (segGuess u) ≤ u ∧ u < su (segGuess u + 1) then sk (segGuess u) + (u - su (segGuess u)) / smass (segGuess u) else ∑ s ∈ range (NS + 3), if su s ≤ u ∧ u < su (s + 1) then sk s + (u - su s) / smass s else 0) = sk s + (u - su s) / smass s
  split_ifs with k
  --> k : segGuess u < NS + 3 ∧ su (segGuess u) ≤ u ∧ u < su (segGuess u + 1)
  --> ⊢ sk (segGuess u) + (u - su (segGuess u)) / smass (segGuess u) = sk s + (u - su s) / smass s
  · rw [su_rising.unique h k]
  --> k : ¬(segGuess u < NS + 3 ∧ su (segGuess u) ≤ u ∧ u < su (segGuess u + 1))
  --> ⊢ (∑ s ∈ range (NS + 3), …) = sk s + (u - su s) / smass s
  · rw [sum_eq_single_of_mem s (mem_range.2 h.1) fun t l n => if_neg fun k => n (su_rising.unique ⟨mem_range.1 l, k⟩ h), if_pos h.2]

theorem hits_unit (h : p ≤ q) (k : q ≤ NS + 3) : Hits (su q - su p) (fun u => unit (su p + u)) (Ico (sk p) (sk q)) fun k => emass (ent k) := by
  intro g
  --> g : ℕ → ℝ
  --> ⊢ ∑ u ∈ range (su q - su p), g ((fun u => unit (su p + u)) u) = ∑ i ∈ Ico (sk p) (sk q), ↑((fun k => emass (ent k)) i) * g i
  rw [← sum_Ico_eq_sum_range fun u => g (unit u), su_rising.sum h k, sk_rising.sum h k]
  --> ⊢ ∑ s ∈ Ico p q, ∑ t ∈ range (su (s + 1) - su s), g (unit (su s + t)) = ∑ s ∈ Ico p q, ∑ t ∈ range (sk (s + 1) - sk s), ↑((fun k => emass (ent k)) (sk s + t)) * g (sk s + t)
  refine sum_congr rfl fun s l => ?_
  --> s : ℕ;  l : s ∈ Ico p q
  --> ⊢ ∑ t ∈ range (su (s + 1) - su s), g (unit (su s + t)) = ∑ t ∈ range (sk (s + 1) - sk s), ↑((fun k => emass (ent k)) (sk s + t)) * g (sk s + t)
  replace l := (mem_Ico.1 l).2.trans_le k
  --> l : s < NS + 3
  have e := su_step l
  --> e : su (s + 1) = su s + (sk (s + 1) - sk s) * smass s
  convert hits_div (sk (s + 1) - sk s) (smass s) fun t => g (sk s + t) using 2 with u m t m
  --> ⊢ range (su (s + 1) - su s) = range ((sk (s + 1) - sk s) * smass s)
  · rw [e, Nat.add_sub_cancel_left]
  --> u : ℕ;  m : u ∈ range ((sk (s + 1) - sk s) * smass s)
  --> ⊢ g (unit (su s + u)) = g (sk s + (fun x => x / smass s) u)
  · rw [unit_seg ⟨l, by grind⟩, Nat.add_sub_cancel_left]
  --> t : ℕ;  m : t ∈ range (sk (s + 1) - sk s)
  --> ⊢ ↑((fun k => emass (ent k)) (sk s + t)) * g (sk s + t) = ↑((fun x => smass s) t) * g (sk s + t)
  · simp only [in_seg (k := sk s + t) ⟨l, by grind⟩]

end
end Dimer
end

section -- A.Entry

set_option backward.isDefEq.respectTransparency false
namespace Dimer
noncomputable section
open Finset Numerics
variable [Geo] {w v k s t g : ℕ} {x y : Pt} {O X : 𝕆} {κ : Pt → Kind}

theorem tn_congr {m y z K} (h : ∀ s < m, y s = z s) : tn m y K = tn m z K := by simp [tn, h]
theorem relabel_tn (φ : Pt ≃ Pt) {m y K} : relabel φ (tn m y K) = tn m (fun s => φ (y s)) K := relabel_tens φ

theorem heft_nonneg (w) : 0 ≤ heft w := by nonneg
theorem mem_sites : y ∈ sites w x ↔ ∃ s < em w, x + arm w s = y := by simp only [sites, mem_image, mem_range]
theorem ev_cre : ev w x ∈ Cre := tens_cre
theorem Tx_cre : Tx x ∈ Cre := sum_mem fun _ _ => Cre.smul_mem ev_cre _
theorem ev_free (h : y ∉ sites w x) : ev w x ∈ Free y := tens_mem fun s _ => E_free fun e => h (mem_sites.2 ⟨s, s.2, e.symm⟩)

theorem same_cluster (h : v % 1073741824 = w % 1073741824) : em v = em w ∧ eval v = eval w ∧ tv v = tv w ∧ coef v = coef w := by
  have : em v = em w := by unfold em; /-> ⊢ v % 16 = w % 16 -/ omega
  simp [funext_iff, coef, tv, eval, ecls, this, h]

theorem sv_negate (x n) : sv (negate x n) = (-1) ^ n * sv x := by rw [negate, mul_comm, sv_mk, sv]; /-> ⊢ (-1) ^ (x + n) * (↑(x / 2) / 2 ^ 52) = (-1) ^ n * ((-1) ^ x * (↑(x / 2) / 2 ^ 52)) -/ ring
theorem biased_eq (h : v / 2 ≤ k) : biased k v = k + 2 ^ 52 * sv v := by
  rw [biased, Nat.cast_sub (by grw [show v % 2 ≤ 1 by omega]; omega), sv_eq]
  --> ⊢ ↑(k + v / 2) - ↑(v % 2 * (v / 2 * 2)) = ↑k + 2 ^ 52 * ((↑(v / 2) - 2 * ↑(v / 2 * (v % 2))) / 2 ^ 52)
  push_cast
  --> ⊢ ↑k + ↑(v / 2) - ↑(v % 2) * (↑(v / 2) * 2) = ↑k + 2 ^ 52 * ((↑(v / 2) - 2 * (↑(v / 2) * ↑(v % 2))) / 2 ^ 52)
  ring

theorem ent_ok (h : k < NE) : Ent (ent k) :=
  have ⟨a, b, c, _, _, d, e, f, g⟩ := (ck_entries.1 k h).1
  ⟨a, by simp [b], c, ⟨em (ent k) / 2 - 1, by omega⟩, d, e, f, g⟩
theorem ent_mem (h : k ∈ range NE) : Ent (ent k) := ent_ok (mem_range.1 h)
theorem em_two (h : k < NE) : em (ent k) = 2 ↔ k < N2 := by have := (ck_entries.1 k h).2; /-> this : if k < N2 then em (ent k) = 2 ∧ ea (ent k) = 0 ∧ pairAt (el (ent k) 1) = k else em (ent k) ≠ 2 -/ grind
theorem ent_pair (h : k < N2) : k < NE ∧ em (ent k) = 2 ∧ ea (ent k) = 0 ∧ pairAt (el (ent k) 1) = k :=
  have l := h.trans_le ck_entries.2
  ⟨l, by simpa [h] using (ck_entries.1 k l).2⟩

namespace Ent
variable (h : Ent w)
include h

theorem isLet (a : s < em w) : isLet (el w s) := (h.each s a).1
theorem arm_inj (a : s < em w) (b : t < em w) : arm w s = arm w t ↔ s = t := by
  rw [arm, arm, off_inj (h.isLet a) (h.isLet b)]
  --> ⊢ el w s = el w t ↔ s = t
  have := (h.each s a).2.2 t
  --> this : t < s → el w t ≠ el w s
  have := (h.each t b).2.2 s
  --> this : s < t → el w s ≠ el w t
  grind
theorem inj (x) : Function.Injective fun s : Fin (em w) => x + arm w s := fun s t => by simp [h.arm_inj s.2 t.2, Fin.ext_iff]
theorem injOn (x) : Set.InjOn (x + arm w ·) (range (em w)) := by simp +contextual [Set.InjOn, h.arm_inj]
theorem arm_zero : arm w (ea w) = 0 := by rw [arm, h.mid, off_mid]
theorem mem : x ∈ sites w x := mem_sites.2 ⟨_, h.a, by simp [h.arm_zero]⟩
theorem card : #(sites w x) = em w := by rw [sites, card_image_of_injOn (h.injOn x), card_range]

theorem eval_le (a : k ≠ 0) (b : k ≤ ncls (em w)) : eval w k / 2 ≤ 4503599627370496 := by
  obtain ⟨k, rfl⟩ := Nat.exists_eq_succ_of_ne_zero a
  --> a : k.succ ≠ 0;  b : k.succ ≤ ncls (em w)  ⊢ eval w k.succ / 2 ≤ 4503599627370496
  have := (ck_norms.2.2 _ h.clus).1
  --> this : ∀ k < ncls (em (Numerics.cl (eclus w * 12))), eval (Numerics.cl (eclus w * 12)) (k + 1) / 2 ≤ 4503599627370496
  simp only [same_cluster h.cl] at this
  --> this : ∀ k < ncls (em w), eval w (k + 1) / 2 ≤ 4503599627370496
  exact this k b
theorem abs_eval (a : k ≠ 0) (b : k ≤ ncls (em w)) : |sv (eval w k)| ≤ 1 := by grw [abs_sv, h.eval_le a b]; /-> ⊢ ↑4503599627370496 / 2 ^ 52 ≤ 1 -/ norm_num
theorem abs_coef (κ : Fin (em w) → Fin 3) : |coef w (code κ)| ≤ 1 := by
  simp only [coef, tv]
  --> ⊢ |sv (if ecls w (code κ) = 0 then 0 else eval w (ecls w (code κ)))| ≤ 1
  split_ifs with z
  --> z : ecls w (code κ) = 0  ⊢ |sv 0| ≤ 1
  exacts [by simp, h.abs_eval z (h.m.cases κ).2.1]

theorem iso : Isotropic fun κ : Fin (em w) → Fin 3 => coef w (code κ) := by
  change Isotropic fun κ => (fun k => sv (if k = 0 then 0 else eval w k)) (classOf κ)
  refine ⟨fun κ => ?_, fun π κ => by rw [h.m.perm], fun κ c o => by simp [(h.m.cases κ).1.2 ⟨c, o⟩]⟩
  --> κ : Fin (em w) → Fin 3
  --> ⊢ twist (fun κ => (fun k => sv (if k = 0 then 0 else eval w k)) (classOf κ)) κ = 0
  rw [h.m.twist (fun k => sv (if k = 0 then 0 else eval w k)) (by simp)]
  --> ⊢ ∑ s ∈ range (em w), (-1) ^ linked (em w) (code κ) s * sv (if linked (em w) (code κ) s / 2 = 0 then 0 else eval w (linked (em w) (code κ) s / 2)) = 0
  have := ck_singlets _ h.clus
  --> this : defect (Numerics.cl (eclus w * 12)) = 0
  simp only [defect_eq, same_cluster h.cl, sum_eq_zero_iff, mem_range, p3_eq h.m.le, Nat.zero_ne_one.ite_eq_left_iff] at this
  --> this : ∀ i < 3 ^ em w, live (em w * 32768 + i) = 0 ∨ (∑ x ∈ range (em w), if linked (em w) i x < 2 then 9007199254740992 else biased 9007199254740992 (negate (eval w (linked (em w) i x / 2)) (linked (em w) i x))) = em w * 9007199254740992
  obtain z | z := this _ (code_lt κ)
  --> z : live (em w * 32768 + code κ) = 0
  · rw [live_eq, sum_eq_zero_iff] at z
    --> z : ∀ i ∈ range 16, links ((em w * 32768 + code κ) * 16 + i) / 2 = 0
    exact sum_eq_zero fun s l => by simp [linked, z s (by have := h.m.le; /-> s : ℕ;  l : s ∈ range (em w);  this : em w ≤ 10  ⊢ s ∈ range 16 -/ grind)]
  --> z : (∑ x ∈ range (em w), if linked (em w) (code κ) x < 2 then 9007199254740992 else biased 9007199254740992 (negate (eval w (linked (em w) (code κ) x / 2)) (linked (em w) (code κ) x))) = em w * 9007199254740992
  apply congrArg (Nat.cast (R := ℝ)) at z
  --> z : ↑… = ↑(em w * 9007199254740992)
  apply mul_left_cancel₀ (a := 2 ^ 52) (by simp)
  --> ⊢ 2 ^ 52 * … = 2 ^ 52 * 0
  rw [← sub_eq_zero.2 z, mul_sum]
  --> ⊢ ∑ i ∈ range (em w), 2 ^ 52 * ((-1) ^ linked (em w) (code κ) i * sv (if linked (em w) (code κ) i / 2 = 0 then 0 else eval w (linked (em w) (code κ) i / 2))) = 2 ^ 52 * (↑(∑ x ∈ range (em w), if linked (em w) (code κ) x < 2 then 9007199254740992 else biased 9007199254740992 (negate (eval w (linked (em w) (code κ) x / 2)) (linked (em w) (code κ) x))) - ↑(em w * 9007199254740992))
  rw [z, sub_self, mul_zero, ← add_right_inj (∑ _ ∈ range (em w), (9007199254740992 : ℝ)), ← sum_add_distrib]
  --> ⊢ ∑ x ∈ range (em w), (9007199254740992 + 2 ^ 52 * ((-1) ^ linked (em w) (code κ) x * sv (if linked (em w) (code κ) x / 2 = 0 then 0 else eval w (linked (em w) (code κ) x / 2)))) = ∑ x ∈ range (em w), 9007199254740992 + 0
  convert! z using 1; swap; /-> ⊢ ∑ x ∈ range (em w), 9007199254740992 + 0 = ↑(em w * 9007199254740992) -/ simp
  --> ⊢ … = ↑(∑ x ∈ range (em w), if linked (em w) (code κ) x < 2 then 9007199254740992 else biased 9007199254740992 (negate (eval w (linked (em w) (code κ) x / 2)) (linked (em w) (code κ) x)))
  rw [Nat.cast_sum, sum_range, sum_range]
  --> ⊢ ∑ i, (9007199254740992 + 2 ^ 52 * ((-1) ^ linked (em w) (code κ) ↑i * sv (if linked (em w) (code κ) ↑i / 2 = 0 then 0 else eval w (linked (em w) (code κ) ↑i / 2)))) = ∑ i, ↑(if linked (em w) (code κ) ↑i < 2 then 9007199254740992 else biased 9007199254740992 (negate (eval w (linked (em w) (code κ) ↑i / 2)) (linked (em w) (code κ) ↑i)))
  refine sum_congr rfl fun i _ => ?_
  --> i : Fin (em w);  x✝ : i ∈ univ  ⊢ 9007199254740992 + … = …
  have : linked (em w) (code κ) i / 2 ≤ ncls (em w) := by
    have := (h.m.cases (Function.update κ i (tflip (κ i)))).2.1
    --> this : classOf (Function.update κ i (tflip (κ i))) ≤ ncls (em w)
    rw [h.m.linked_eq]; /-> ⊢ (if κ i = 2 then 0 else classOf (Function.update κ i (tflip (κ i))) * 2 + ↑(κ i)) / 2 ≤ ncls (em w) -/ split_ifs <;> omega
  generalize linked _ _ _ = v at this
  --> v : ℕ;  this : v / 2 ≤ ncls (em w)
  --> ⊢ 9007199254740992 + 2 ^ 52 * ((-1) ^ v * sv (if v / 2 = 0 then 0 else eval w (v / 2))) = ↑(if v < 2 then 9007199254740992 else biased 9007199254740992 (negate (eval w (v / 2)) v))
  by_cases l : v < 2
  --> l : v < 2
  · simp [l]
  --> l : ¬v < 2
  have := h.eval_le (by omega) this
  --> this : eval w (v / 2) / 2 ≤ 4503599627370496
  rw [if_neg l, if_neg (by omega), biased_eq (by unfold negate; omega), sv_negate]; /-> ⊢ 9007199254740992 + 2 ^ 52 * ((-1) ^ v * sv (eval w (v / 2))) = ↑9007199254740992 + 2 ^ 52 * ((-1) ^ v * sv (eval w (v / 2))) -/ simp

variable {f : ℕ → Pt} (i : Function.Injective fun s : Fin (em w) => f s)
include i
theorem norm : fro (tn (em w) f (coef w)) ^ 2 ≤ if em w = 2 then 3 else 1 := by
  have := Nat.cast_le (α := ℝ).2 (ck_norms.2.2 _ h.clus).2
  --> this : ↑(normSq (Numerics.cl (eclus w * 12))) ≤ ↑((if em (Numerics.cl (eclus w * 12)) = 2 then 3 else 1) * 4503599627370496)
  push_cast [normSq_eq, same_cluster h.cl, p3_eq h.m.le] at this
  --> this : ∑ x ∈ range (3 ^ em w), ↑((tv w x / 2 + 67108863) / 67108864) * ↑((tv w x / 2 + 67108863) / 67108864) ≤ (if em w = 2 then 3 else 1) * 4503599627370496
  rw [← div_le_iff₀ (by simp), sum_div] at this
  --> this : ∑ i ∈ range (3 ^ em w), ↑((tv w i / 2 + 67108863) / 67108864) * ↑((tv w i / 2 + 67108863) / 67108864) / 4503599627370496 ≤ if em w = 2 then 3 else 1
  grw [tn, fro_tens i, sum_code (coef w · ^ 2), ← this]
  --> ⊢ ∑ q ∈ range (3 ^ em w), coef w q ^ 2 ≤ ∑ i ∈ range (3 ^ em w), ↑((tv w i / 2 + 67108863) / 67108864) * ↑((tv w i / 2 + 67108863) / 67108864) / 4503599627370496
  gcongr with q
  --> q : ℕ;  a✝ : q ∈ range (3 ^ em w)
  --> ⊢ coef w q ^ 2 ≤ ↑((tv w q / 2 + 67108863) / 67108864) * ↑((tv w q / 2 + 67108863) / 67108864) / 4503599627370496
  grw [← sq_abs, coef, abs_sv, Nat.cast_le (α := ℝ).2 (by omega : tv w q / 2 ≤ (tv w q / 2 + 67108863) / 67108864 * 67108864)]
  --> ⊢ (↑((tv w q / 2 + 67108863) / 67108864 * 67108864) / 2 ^ 52) ^ 2 ≤ …
  push_cast
  --> ⊢ (… * 67108864 / 2 ^ 52) ^ 2 ≤ … * ↑((tv w q / 2 + 67108863) / 67108864) / 4503599627370496
  linarith

theorem mixed' : Mixed ((range (em w)).image f) (tn (em w) f (coef w)) := by
  convert! h.iso.mixed i
  --> ⊢ Finset.image f (range (em w)) = Finset.image (fun s => f ↑s) univ
  ext; /-> a✝ : Pt  ⊢ a✝ ∈ Finset.image f (range (em w)) ↔ a✝ ∈ Finset.image (fun s => f ↑s) univ -/ simp [sites, Fin.exists_iff]

theorem fro_le (o : O ∈ Sh κ) {j} (e : #((range (em w)).image f ∩ ups κ) = j) : fro (star (tn (em w) f (coef w)) * O) ≤ fro O * fx (cf (em w) j) := by
  refine le_of_sq_le_sq ?_ (mul_nonneg (fro_nonneg _) (fx_nonneg _))
  --> ⊢ fro (star (tn (em w) f (coef w)) * O) ^ 2 ≤ (fro O * fx (cf (em w) j)) ^ 2
  have p := sq_nonneg (fro O)
  --> p : 0 ≤ fro O ^ 2
  by_cases j : j = 1 ∨ j + 1 = em w
  --> e : #(Finset.image f (range (em w)) ∩ ups κ) = j✝;  j : j✝ = 1 ∨ j✝ + 1 = em w
  --> ⊢ fro (star (tn (em w) f (coef w)) * O) ^ 2 ≤ (fro O * fx (cf (em w) j✝)) ^ 2
  on_goal 1 => grw [(h.mixed' i).schur o (by
    --> ⊢ #(Finset.image f (range (em w)) ∩ ups κ) = 1 ∨ #(Finset.image f (range (em w)) ∩ ups κ) + 1 = #(Finset.image f (range (em w)))
    rwa [e, card_image_of_injOn fun s a t b e => Fin.mk.inj (@i ⟨s, mem_range.1 a⟩ ⟨t, mem_range.1 b⟩ e), card_range])]
  on_goal 2 => grw [pow_le_pow_left₀ (fro_nonneg _) (fro_mul _ _), fro_star]
  --> ⊢ 1 / 3 * (fro (tn (em w) f (coef w)) * fro O) ^ 2 ≤ (fro O * fx (cf (em w) j✝)) ^ 2
  all_goals grw [mul_pow, h.norm i, fx, cf]; split_ifs <;> first | omega | push_cast; linarith

omit i
theorem mixed (x) : Mixed (sites w x) (ev w x) := h.mixed' (h.inj x)
theorem scal : ev w x ∈ Scal := h.iso.scal

theorem pair (e : em w = 2) (y) : tn (em w) y (coef w) = coef w 0 • pair (y 0) (y 1) ∧ |coef w 0| ≤ 1 := by
  refine ⟨?_, by simpa [code_eq] using h.abs_coef 0⟩
  --> ⊢ tn (em w) y (coef w) = coef w 0 • Dimer.pair (y 0) (y 1)
  have i := h.iso
  --> i : Isotropic fun κ => coef w (code κ)
  rw [e] at i ⊢
  --> ⊢ tn 2 y (coef w) = coef w 0 • Dimer.pair (y 0) (y 1)
  have a c d : coef w (code ![c, d]) = if c = d then coef w 0 else 0 := by
    split_ifs with n
    --> n : c = d  ⊢ coef w (code ![c, d]) = coef w 0
    · simpa [code_eq, n] using i.perm (.swap 0 c) 0
    --> n : ¬c = d  ⊢ coef w (code ![c, d]) = 0
    · exact i.even _ c (by revert c d; /-> ⊢ ∀ (c d : Fin 3), ¬c = d → #{i | ![c, d] i = c} % 2 ≠ 0 -/ decide)
  simp [tn, tens, ← (finTwoArrowEquiv _).symm.sum_comp, Fintype.sum_prod_type, a, mono, Fin.tail, Dimer.pair, smul_sum]

theorem num_ev : num y * ev w x = ev w x * num y + if y ∈ sites w x then ev w x else 0 := by
  split_ifs with m
  --> m : y ∈ sites w x  ⊢ num y * ev w x = ev w x * num y + ev w x
  · rw [sh_num (h.mixed x).sh (by simp [mem_ups, kon, m]), right_eq_add, ← star_eq_zero]
    --> ⊢ star (ev w x * num y) = 0
    simp [num, sum_mul, sh_zero (sh_star (h.mixed x).sh), kstar, kon, m]
  --> m : y ∉ sites w x  ⊢ num y * ev w x = ev w x * num y + 0
  · simp [num, sum_mul, mul_sum, free_comm (ev_free m)]

theorem ev_hole (m : y ∈ sites w x) : ev w x * hole(y) = ev w x := by
  simpa [hole_eq, sub_mul, mul_sub, h.num_ev, m] using (h.mixed x).hole m
theorem ev_zero (m : y ∈ sites w x) (z : hole(y) * X = 0) : ev w x * X = 0 := by rw [← h.ev_hole m, mul_assoc, z, mul_zero]

theorem image (i : image g w v) (a : s < em w) : arm v s = rotv g (arm w s) := by rw [arm, i.2 s a, (off_turn (h.isLet a)).2, arm]
end Ent

theorem pair_comm (x y : Pt) : pair x y = pair y x := sum_congr rfl fun _ _ => cr_comm ..
theorem ev_pair (h : k < N2) : ev (ent k) x = coef (ent k) 0 • pair x (x + arm (ent k) 1) := by
  obtain ⟨l, m, a, _⟩ := ent_pair h
  --> l : k < NE;  m : em (ent k) = 2;  a : ea (ent k) = 0;  right✝ : pairAt (el (ent k) 1) = k
  rw [ev, ((ent_ok l).pair m _).1, show arm _ 0 = 0 from a ▸ (ent_ok l).arm_zero, add_zero]

theorem alike.eq (h : alike w v) : heft v = heft w ∧ em v = em w ∧ eval v = eval w ∧ tv v = tv w ∧ coef v = coef w :=
  ⟨by rw [heft, heft, h.2], same_cluster h.1.symm⟩

theorem mirror_mirror : mirror (mirror k) = k := by have := ck_symm.1; /-> this : K0 % 2 = 0 -/ grind [mirror]
theorem image_of (h : imageOk g w v = 1) : image g w v := by simpa [imageOk_eq] using h

theorem sum_rotated (f : ℝ → ℝ → ℝ) (g) (φ : Pt → Pt) :
    ∑ k ∈ range NE, f (heft (ent k)) (em (ent k)) • tn (em (ent k)) (fun s => φ (rotv g (arm (ent k) s))) (coef (ent k)) =
    ∑ k ∈ range NE, f (heft (ent k)) (em (ent k)) • tn (em (ent k)) (fun s => φ (arm (ent k) s)) (coef (ent k)) := by
  let F (φ : Pt → Pt) := ∑ k ∈ range NE, f (heft (ent k)) (em (ent k)) • tn (em (ent k)) (fun s => φ (arm (ent k) s)) (coef (ent k))
  have a g (σ : ℕ → ℕ) (h : ∀ k < NE, σ k < NE ∧ σ (σ k) = k ∧ imageOk g (ent k) (ent (σ k)) = 1) (p) [Decidable p] φ :
      F (φ ∘ rotv (if p then g else 0)) = F φ := by
    split_ifs; swap; /-> h✝ : ¬p  ⊢ F (φ ∘ ⇑(rotv 0)) = F φ -/ simp [F]
    --> h✝ : p  ⊢ F (φ ∘ ⇑(rotv g)) = F φ
    refine sum_invol σ fun k l => (h k (mem_range.1 l)).imp mem_range.2 <| .imp_right fun i => ?_
    --> k : ℕ;  l : k ∈ range NE;  i : imageOk g (ent k) (ent (σ k)) = 1
    --> ⊢ f (heft (ent k)) ↑(em (ent k)) • tn (em (ent k)) (fun s => (φ ∘ ⇑(rotv g)) (arm (ent k) s)) (coef (ent k)) = f (heft (ent (σ k))) ↑(em (ent (σ k))) • tn (em (ent (σ k))) (fun s => φ (arm (ent (σ k)) s)) (coef (ent (σ k)))
    simp only [(image_of i).1.eq]
    --> ⊢ … = f (heft (ent k)) ↑(em (ent k)) • tn (em (ent k)) (fun s => φ (arm (ent (σ k)) s)) (coef (ent k))
    exact congrArg _ (tn_congr fun s a => congrArg φ ((ent_mem l).image (image_of i) a).symm)
  have m := a 1 mirror fun k l => by simp only [ck_symm.2 k l, mirror_mirror, and_self]
  --> m : ∀ (p : Prop) [inst : Decidable p] (φ : ZMod Geo.L × ZMod Geo.L → Pt), F (φ ∘ ⇑(rotv (if p then 1 else 0))) = F φ
  have t := a 4 transp fun k l => by simp only [ck_symm.2 k l, and_self]
  --> t : ∀ (p : Prop) [inst : Decidable p] (φ : ZMod Geo.L × ZMod Geo.L → Pt), F (φ ∘ ⇑(rotv (if p then 4 else 0))) = F φ
  change F (φ ∘ rotv g) = F φ
  conv_rhs => rw [← m (g % 2 = 1), ← t True, ← m (g / 2 % 2 = 1), ← t (g / 4 ≠ 1)]
  --> ⊢ F (φ ∘ ⇑(rotv g)) = F ((((φ ∘ ⇑(rotv (if g % 2 = 1 then 1 else 0))) ∘ ⇑(rotv (if True then 4 else 0))) ∘ ⇑(rotv (if g / 2 % 2 = 1 then 1 else 0))) ∘ ⇑(rotv (if g / 4 ≠ 1 then 4 else 0)))
  refine congrArg F (funext fun v => congrArg φ ?_)
  --> v : Pt
  --> ⊢ (rotv g) v = (rotv (if g % 2 = 1 then 1 else 0)) ((rotv (if True then 4 else 0)) (… ((rotv (if g / 4 ≠ 1 then 4 else 0)) v)))
  clear a m t
  split_ifs <;> simp_all [rotv]

theorem Tx_rotated (g x) : ∑ k ∈ range NE, heft (ent k) • tn (em (ent k)) (fun s => x + rotv g (arm (ent k) s)) (coef (ent k)) = Tx x :=
  sum_rotated (fun a _ => a) g (x + ·)
theorem relabel_Tx : relabel (iso y g) (Tx x) = Tx (iso y g x) := by
  rw [← Tx_rotated g (iso y g x)]
  --> ⊢ (relabel (iso y g)) (Tx x) = ∑ k ∈ range NE, heft (ent k) • tn (em (ent k)) (fun s => (iso y g) x + (rotv g) (arm (ent k) s)) (coef (ent k))
  simp [Tx, ev, relabel_tn, add_assoc]

theorem num_Tall : num x * Tall = Tall * num x + Tx x := by
  rw [← sub_eq_iff_eq_add', Tall, mul_sum, sum_mul, ← sum_sub_distrib]
  --> ⊢ ∑ x_1 ∈ range NE, (num x * (heft (ent x_1) / ↑(em (ent x_1))) • ∑ x, ev (ent x_1) x - ((heft (ent x_1) / ↑(em (ent x_1))) • ∑ x, ev (ent x_1) x) * num x) = Tx x
  trans ∑ k ∈ range NE, ∑ s ∈ range (em (ent k)), (heft (ent k) / em (ent k)) • ev (ent k) (x - arm (ent k) s)
  --> ⊢ … = ∑ k ∈ range NE, ∑ s ∈ range (em (ent k)), (heft (ent k) / ↑(em (ent k))) • ev (ent k) (x - arm (ent k) s)
  · refine sum_congr rfl fun k l => ?_
    --> k : ℕ;  l : k ∈ range NE
    --> ⊢ num x * (heft (ent k) / ↑(em (ent k))) • ∑ x, ev (ent k) x - ((heft (ent k) / ↑(em (ent k))) • ∑ x, ev (ent k) x) * num x = …
    simp only [mul_smul_comm, smul_mul_assoc, ← smul_sub, ← smul_sum, mul_sum, sum_mul, (ent_mem l).num_ev, sum_add_distrib, add_sub_cancel_left]
    --> ⊢ ((heft (ent k) / ↑(em (ent k))) • ∑ x_1, if x ∈ sites (ent k) x_1 then ev (ent k) x_1 else 0) = (heft (ent k) / ↑(em (ent k))) • ∑ x_1 ∈ range (em (ent k)), ev (ent k) (x - arm (ent k) x_1)
    rw [← sum_filter, ← sum_image (g := (x - arm _ ·)) (by simp +contextual [Set.InjOn, (ent_mem l).arm_inj])]
    --> ⊢ (heft (ent k) / ↑(em (ent k))) • ∑ a with x ∈ sites (ent k) a, ev (ent k) a = (heft (ent k) / ↑(em (ent k))) • ∑ x ∈ Finset.image (fun x_1 => x - arm (ent k) x_1) (range (em (ent k))), ev (ent k) x
    congr 2; ext; /-> ⊢ a✝ ∈ {a | x ∈ sites (ent k) a} ↔ a✝ ∈ Finset.image (fun x_1 => x - arm (ent k) x_1) (range (em (ent k))) -/ simp [sites, sub_eq_iff_eq_add, eq_comm (a := x)]
  --> ⊢ ∑ k ∈ range NE, ∑ s ∈ range (em (ent k)), (heft (ent k) / ↑(em (ent k))) • ev (ent k) (x - arm (ent k) s) = Tx x
  trans ∑ k ∈ range NE, ∑ s ∈ range (em (ent k)), (heft (ent k) / em (ent k)) • ev (ent k) x
  swap
  --> ⊢ ∑ k ∈ range NE, ∑ s ∈ range (em (ent k)), (heft (ent k) / ↑(em (ent k))) • ev (ent k) x = Tx x
  · exact sum_congr rfl fun k l => by simp [← sum_smul, mul_div_cancel₀, (ent_mem l).a.pos.ne', ← smul_assoc]
  --> ⊢ … = ∑ k ∈ range NE, ∑ s ∈ range (em (ent k)), (heft (ent k) / ↑(em (ent k))) • ev (ent k) x
  rw [sum_sigma', sum_sigma']
  --> ⊢ ∑ x_1 ∈ (range NE).sigma fun k => range (em (ent k)), (heft (ent x_1.fst) / ↑(em (ent x_1.fst))) • ev (ent x_1.fst) (x - arm (ent x_1.fst) x_1.snd) = ∑ x_1 ∈ (range NE).sigma fun k => range (em (ent k)), (heft (ent x_1.fst) / ↑(em (ent x_1.fst))) • ev (ent x_1.fst) x
  refine sum_invol (fun p => ⟨reanchor (p.1 * 16 + p.2) / 16, reanchor (p.1 * 16 + p.2) % 16⟩) fun ⟨k, s⟩ l => ?_
  --> x✝ : (_ : ℕ) × ℕ;  k s : ℕ;  l : ⟨k, s⟩ ∈ (range NE).sigma fun k => range (em (ent k))  ⊢ (long)
  simp only [mem_sigma, mem_range] at l ⊢
  --> l : k < NE ∧ s < em (ent k)  ⊢ (long)
  have h := ent_ok l.1
  --> h : Ent (ent k)  ⊢ (long)
  have m := h.m.le
  --> m : em (ent k) ≤ 10  ⊢ (long)
  have := (ck_symm.2 k l.1).2.2.2.2.2 s l.2
  --> this : anchorOk k s (reanchor (k * 16 + s)) (ent k) (ent (reanchor (k * 16 + s) / 16)) = 1  ⊢ (long)
  generalize reanchor (k * 16 + s) = q at *
  --> q : ℕ;  this : anchorOk k s q (ent k) (ent (q / 16)) = 1
  --> ⊢ (q / 16 < NE ∧ q % 16 < em (ent (q / 16))) ∧ ⟨reanchor (q / 16 * 16 + q % 16) / 16, reanchor (q / 16 * 16 + q % 16) % 16⟩ = ⟨k, s⟩ ∧ (heft (ent k) / ↑(em (ent k))) • ev (ent k) (x - arm (ent k) s) = (heft (ent (q / 16)) / ↑(em (ent (q / 16)))) • ev (ent (q / 16)) x
  classical rw [anchorOk_eq, Nat.one_ne_zero.ite_eq_left_iff] at this
  --> this : q / 16 < NE ∧ q % 16 < em (ent k) ∧ reanchor q = k * 16 + s ∧ shifted (ent k) s (ent (q / 16))
  obtain ⟨a, b, c, d, e⟩ := this
  --> a : q / 16 < NE;  b : q % 16 < em (ent k);  c : reanchor q = k * 16 + s
  --> d : alike (ent k) (ent (q / 16))
  --> e : ∀ t < em (ent k), el (ent (q / 16)) (if em (ent k) = 2 ∧ s = 1 then 1 - t else t) + el (ent k) s = el (ent k) t + 1161
  simp only [d.eq, c]
  --> ⊢ (q / 16 < NE ∧ q % 16 < em (ent k)) ∧ … ∧ … = (heft (ent k) / ↑(em (ent k))) • ev (ent (q / 16)) x
  refine ⟨⟨a, b⟩, by simp [Nat.div_add_mod']; omega, congrArg _ ?_⟩
  --> ⊢ ev (ent k) (x - arm (ent k) s) = ev (ent (q / 16)) x
  have f t (i : t < em (ent k)) : x - arm (ent k) s + arm (ent k) t = x + arm (ent (q / 16)) (if em (ent k) = 2 ∧ s = 1 then 1 - t else t) := by
    have := pos_add (e t i) ((add_lt_add ((ent_ok a).isLet (by rw [d.eq.2.1]; grind)).2 (h.isLet l.2).2).trans (by simp))
      (by have := (h.isLet i).2; /-> this : el (ent k) t % 128 < 19  ⊢ el (ent k) t % 128 + 1161 % 128 < 128 -/ omega)
    --> this : pos (el (ent (q / 16)) (if em (ent k) = 2 ∧ s = 1 then 1 - t else t)) + pos (el (ent k) s) = pos (el (ent k) t) + pos 1161
    have z := off_mid
    --> z : off 1161 = 0
    simp only [arm, off] at z ⊢
    --> z : pos 1161 - (9, 9) = 0
    --> ⊢ x - (pos (el (ent k) s) - (9, 9)) + (pos (el (ent k) t) - (9, 9)) = x + (pos (el (ent (q / 16)) …) - (9, 9))
    linear_combination -this - z
  simp only [ev, d.eq, tn_congr f]
  --> ⊢ tn (em (ent k)) (fun s_1 => x + arm (ent (q / 16)) (if em (ent k) = 2 ∧ s = 1 then 1 - s_1 else s_1)) (coef (ent k)) = tn (em (ent k)) (fun x_1 => x + arm (ent (q / 16)) x_1) (coef (ent k))
  split_ifs with i
  --> i : em (ent k) = 2 ∧ s = 1
  --> ⊢ tn (em (ent k)) (fun s => x + arm (ent (q / 16)) (1 - s)) (coef (ent k)) = …
  · simp only [h.pair i.1]; /-> ⊢ coef (ent k) 0 • pair (x + arm (ent (q / 16)) (1 - 0)) (x + arm (ent (q / 16)) (1 - 1)) = coef (ent k) 0 • pair (x + arm (ent (q / 16)) 0) (x + arm (ent (q / 16)) 1) -/ rw [pair_comm]
  --> i : ¬(em (ent k) = 2 ∧ s = 1)
  --> ⊢ tn (em (ent k)) (fun s => x + arm (ent (q / 16)) s) (coef (ent k)) = tn (em (ent k)) (fun s => x + arm (ent (q / 16)) s) (coef (ent k))
  · rfl

theorem exists_trial : ∃ Ψ : 𝕆, ‖Ψ‖ = 1 ∧ Ψ * vac = Ψ ∧ Ψ ∈ Scal ∧ (∀ x, num x * Ψ = Tx x * Ψ) ∧ ∀ x g, relabel (iso x g) Ψ = Ψ := by
  have mem (𝒜 : Subalgebra ℝ 𝕆) (h : ∀ w x, Ent w → ev w x ∈ 𝒜) : Tall ∈ 𝒜 :=
    sum_mem fun k l => 𝒜.smul_mem (sum_mem fun x _ => h _ x (ent_mem l)) _
  have cre (r : ℝ) w : r • ∑ x, ev w x ∈ Cre := Cre.smul_mem (sum_mem fun _ _ => ev_cre) _
  obtain ⟨n, z⟩ : IsNilpotent Tall := Commute.isNilpotent_sum (fun k l => have h := ent_mem l
    (Commute.isNilpotent_sum (fun x _ => ⟨2, (sq _).trans (h.ev_zero h.mem ((h.mixed x).hole h.mem))⟩)
      fun _ _ _ _ => cre_comm ev_cre ev_cre).smul _) fun _ _ _ _ => cre_comm (cre _ _) (cre _ _)
  have a x (j : ℕ) : num x * (Tall ^ (j + 1) * vac) = (j + 1 : ℝ) • (Tx x * (Tall ^ j * vac)) := by
    induction j <;> rw [pow_succ', ← mul_assoc, ← mul_assoc, num_Tall]
    --> ⊢ (Tall * num x + Tx x) * Tall ^ 0 * vac = (↑0 + 1) • (Tx x * (Tall ^ 0 * vac))
    · simp [add_mul, mul_assoc, num, sum_mul]
    --> a✝ : num x * (Tall ^ (n✝ + 1) * vac) = (↑n✝ + 1) • (Tx x * (Tall ^ n✝ * vac))
    --> ⊢ (Tall * num x + Tx x) * Tall ^ (n✝ + 1) * vac = (↑(n✝ + 1) + 1) • (Tx x * (Tall ^ (n✝ + 1) * vac))
    · simp only [add_mul, mul_assoc, *, mul_smul_comm, (cre_comm (mem _ fun _ _ _ => ev_cre) Tx_cre).left_comm]
      --> ⊢ (↑n✝ + 1) • (Tx x * (Tall * (Tall ^ n✝ * vac))) + Tx x * (Tall ^ (n✝ + 1) * vac) = …
      simp [add_smul, pow_succ', mul_assoc]
  let S n : 𝕆 := ∑ j ∈ range n, (j.factorial : ℝ)⁻¹ • (Tall ^ j * vac)
  have b : vac * Tall = 0 := by
    simp only [Tall, mul_sum, mul_smul_comm]
    --> ⊢ ∑ x ∈ range NE, (heft (ent x) / ↑(em (ent x))) • ∑ i, vac * ev (ent x) i = 0
    refine sum_eq_zero fun k l => smul_eq_zero_of_right _ (sum_eq_zero fun x _ => ?_)
    --> k : ℕ;  l : k ∈ range NE;  x : Pt;  x✝ : x ∈ univ  ⊢ vac * ev (ent k) x = 0
    rw [← star_vac, ← hole_vac x, star_mul, star_E, mul_assoc, ((ent_mem l).mixed x).hole (ent_mem l).mem, mul_zero]
  have c : vac * S (n + 1) = vac := by simp [S, sum_range_succ', mul_add, mul_sum, pow_succ', ← mul_assoc, b, vac_vac]
  refine ⟨‖S (n + 1)‖⁻¹ • S (n + 1), norm_smul_inv_norm fun e => vac_ne (c.symm.trans (by simp [e])),
    by simp [S, sum_mul, mul_assoc, vac_vac],
    Scal.smul_mem (sum_mem fun j _ => Scal.smul_mem (mul_mem (pow_mem (mem _ fun _ _ h => h.scal) j) vac_scal) _) _, fun x => ?_, fun x g => ?_⟩
  --> x : Pt  ⊢ num x * ‖S (n + 1)‖⁻¹ • S (n + 1) = Tx x * ‖S (n + 1)‖⁻¹ • S (n + 1)
  · simp only [mul_smul_comm]
    --> ⊢ ‖S (n + 1)‖⁻¹ • (num x * S (n + 1)) = ‖S (n + 1)‖⁻¹ • (Tx x * S (n + 1))
    congr 1
    --> ⊢ num x * S (n + 1) = Tx x * S (n + 1)
    conv_rhs => rw [show S (n + 1) = S n by simp [S, sum_range_succ, z]]
    --> ⊢ num x * S (n + 1) = Tx x * S n
    simp only [S, sum_range_succ', mul_sum, mul_add, mul_smul_comm, a]
    --> ⊢ ∑ x_1 ∈ range n, (↑(x_1 + 1).factorial)⁻¹ • (↑x_1 + 1) • (Tx x * (Tall ^ x_1 * vac)) + (↑(Nat.factorial 0))⁻¹ • (num x * (Tall ^ 0 * vac)) = ∑ x_1 ∈ range n, (↑x_1.factorial)⁻¹ • (Tx x * (Tall ^ x_1 * vac))
    simp [num, sum_mul, smul_smul, Nat.factorial, Nat.cast_add_one_ne_zero]
  --> x : Pt;  g : ℕ  ⊢ (relabel (iso x g)) (‖S (n + 1)‖⁻¹ • S (n + 1)) = ‖S (n + 1)‖⁻¹ • S (n + 1)
  have : relabel (iso x g) Tall = Tall := by
    simp only [Tall, smul_sum, sum_comm (t := univ), map_sum (s := univ)]
    --> ⊢ ∑ x_1, (relabel (iso x g)) (∑ x ∈ range NE, (heft (ent x) / ↑(em (ent x))) • ev (ent x) x_1) = ∑ y, ∑ x ∈ range NE, (heft (ent x) / ↑(em (ent x))) • ev (ent x) y
    refine Fintype.sum_equiv (iso x g) _ _ fun y => .trans ?_ (sum_rotated (· / ·) g (iso x g y + ·))
    --> y : Pt
    --> ⊢ (relabel (iso x g)) (∑ x ∈ range NE, …) = ∑ k ∈ range NE, (heft (ent k) / ↑(em (ent k))) • tn (em (ent k)) (fun s => (iso x g) y + (rotv g) (arm (ent k) s)) (coef (ent k))
    simp [ev, relabel_tn, add_assoc]
  simp [S, this]

theorem trial : ‖Ψ‖ = 1 ∧ Ψ * vac = Ψ ∧ Ψ ∈ Scal ∧ (∀ x, num x * Ψ = Tx x * Ψ) ∧ ∀ x g, relabel (iso x g) Ψ = Ψ := by
  unfold Ψ; exact Classical.epsilon_spec exists_trial

theorem avg_eq (O) : avg O = ⟪Ψ, O * Ψ⟫ := rfl
theorem avg_star (O) : avg (star O) = avg O := by rw [avg_eq, ← inner_mul, real_inner_comm, avg_eq]
theorem avg_le (O) : |avg O| ≤ fro O := by grw [avg_eq, abs_real_inner_le_norm, norm_mul_fro]; /-> ⊢ ‖Ψ‖ * (fro O * ‖Ψ‖) ≤ fro O -/ simp [trial]
theorem avg_num (x O) : avg (num x * O) = ∑ k ∈ range NE, heft (ent k) * avg (star (ev (ent k) x) * O) := by
  rw [avg_eq, mul_assoc, ← star_num, ← inner_mul, trial.2.2.2.1, inner_mul, ← mul_assoc, ← avg_eq]
  --> ⊢ avg (star (Tx x) * O) = ∑ k ∈ range NE, heft (ent k) * avg (star (ev (ent k) x) * O)
  simp [Tx, sum_mul]

end
end Dimer
end

section -- A.Prior

set_option backward.isDefEq.respectTransparency false
namespace Dimer
noncomputable section
open Finset Numerics
variable [Geo] {a b z k : ℕ} {x y : Pt} {O : 𝕆} {κ : Pt → Kind} {K : ℝ}

theorem pair_scal : pair x y ∈ Scal := (vec_cr x).dot' (vec_cr y)

theorem pair_step (n : x ≠ y) (o : O ∈ Sh κ) (u : x ∈ ups κ) : let X := star (pair x y) * O
    Mixed {x, y} (pair x y) ∧ (y ∈ ups κ → Size (#(ups κ) - 2) #(dns κ) X ∧ fro X ≤ fro O * fx 1816187) ∧
    (y ∉ ups κ → Size (#(ups κ) - 1) (#(dns κ) + 1) X ∧ fro X ≤ fro O) := by
  have i : Function.Injective ![x, y] := by simpa
  have e : pair x y = tens ![x, y] fun κ => if κ 0 = κ 1 then 1 else 0 := by
    simp [tens, ← (finTwoArrowEquiv _).symm.sum_comp, Fintype.sum_prod_type, mono, Fin.tail, pair]
  have m : Mixed {x, y} (pair x y) := by
    convert! (isotropic_of i (e ▸ mul_mem pair_scal vac_scal)).mixed i
    --> ⊢ {x, y} = Finset.image ![x, y] univ
    ext; /-> ⊢ a✝ ∈ {x, y} ↔ a✝ ∈ Finset.image ![x, y] univ -/ simp [eq_comm]
  have f : fro (pair x y) ^ 2 ≤ 3 := by grw [e, fro_tens i]; simp; /-> ⊢ #{x | x 0 = x 1} ≤ 3 -/ decide
  have s := m.size o
  --> s : Size (#(ups κ) - #({x, y} ∩ ups κ)) (#(dns κ) + (#{x, y} - #({x, y} ∩ ups κ))) (star (pair x y) * O)
  have p := sq_nonneg (fro O)
  --> p : 0 ≤ fro O ^ 2
  refine ⟨m, fun v => ⟨by simpa [u, v, n] using s, le_of_sq_le_sq ?_ (mul_nonneg (fro_nonneg _) (fx_nonneg _))⟩,
    fun v => ⟨by simpa [u, v, n] using s, le_of_sq_le_sq ?_ (fro_nonneg _)⟩⟩
  --> v : y ∈ ups κ  ⊢ fro (star (pair x y) * O) ^ 2 ≤ (fro O * fx 1816187) ^ 2
  · grw [pow_le_pow_left₀ (fro_nonneg _) (fro_mul _ _), fro_star, mul_pow, f, fx]; push_cast; /-> ⊢ 3 * fro O ^ 2 ≤ (fro O * (1816187 / 1048576)) ^ 2 -/ linarith
  --> v : y ∉ ups κ  ⊢ fro (star (pair x y) * O) ^ 2 ≤ fro O ^ 2
  · grw [m.schur o (by simp [u, v]), mul_pow, f]; /-> ⊢ 1 / 3 * (3 * fro O ^ 2) ≤ fro O ^ 2 -/ linarith

theorem zcount_eq (i f) : zcount i f = ∑ k ∈ range NE with em (ent k) = 2 * i + 4, f k * emass (ent k) := by
  rw [sum_filter, ← sk_last, Rising.sum_all (fun s l => sk_rising s (by omega)) ck_segs.1]
  --> ⊢ zcount i f = ∑ s ∈ range NS, ∑ t ∈ range (sk (s + 1) - sk s), if em (ent (sk s + t)) = 2 * i + 4 then f (sk s + t) * emass (ent (sk s + t)) else 0
  refine sum_congr rfl fun s m => ?_
  --> s : ℕ;  m : s ∈ range NS
  --> ⊢ (if segm s = 2 * i + 4 then (fun k => (∑ t ∈ range (sk (s + 1) - k), f (k + t)) * smass s) (sk s) else 0) = …
  simp only [sum_mul, ite_sum_zero]
  --> ⊢ (∑ x ∈ range (sk (s + 1) - sk s), if segm s = 2 * i + 4 then f (sk s + x) * smass s else 0) = …
  refine sum_congr rfl fun t l => ?_
  --> t : ℕ;  l : t ∈ range (sk (s + 1) - sk s)
  --> ⊢ (if segm s = 2 * i + 4 then f (sk s + t) * smass s else 0) = …
  rw [mem_range] at m l
  --> m : s < NS;  l : t < sk (s + 1) - sk s
  simp only [in_seg (s := s) (k := sk s + t) (by omega)]

theorem slant_nonneg (i p) : 0 ≤ slant a b i p := by rw [slant_eq]; /-> ⊢ 0 ≤ if a < 20 then |hint a b (10 + 10 * i + p)| else 0 -/ positivity
theorem le_charge {B : Finset ℕ} {i} (h : ∀ l ∈ B, ¬banned (if a < 20 then 1 else 0) l) (l : k < NE) (e : em (ent k) = 2 * i + 4) :
    majorant a b i #{s ∈ range (em (ent k)) | el (ent k) s ∈ B} ≤ charge a b (B.image zclass) i k := by
  split_ifs at h with n; swap; /-> n : ¬a < 20;  h : ∀ l ∈ B, ¬banned 0 l -/ simp [majorant, charge, slant_eq, n]
  --> n : a < 20;  h : ∀ l ∈ B, ¬banned 1 l
  let P := {p ∈ range (2 * i + 3) | zword k / 128 ^ p % 128 ∈ B.image zclass}
  have c : #{s ∈ range (em (ent k)) | el (ent k) s ∈ B} ≤ #P := by
    refine card_le_card_of_injOn (nibble (zplace k)) (fun s x => ?_) fun s x t y e => ?_
    --> s : ℕ;  x : s ∈ ↑({s ∈ range (em (ent k)) | el (ent k) s ∈ B})  ⊢ nibble (zplace k) s ∈ ↑P
    all_goals simp at x; have p := (ck_zword k l s x.1).resolve_left (h _ x.2)
    --> x : s < em (ent k) ∧ el (ent k) s ∈ B
    --> p : nibble (zplace k) s < em (ent k) - 1 ∧ zword k / 128 ^ nibble (zplace k) s % 128 = zclass (el (ent k) s) ∧ ∀ t < s, nibble (zplace k) t ≠ nibble (zplace k) s
    · exact mem_filter.2 ⟨mem_range.2 (by omega), p.2.1 ▸ mem_image_of_mem _ x.2⟩
    --> t : ℕ;  y : t ∈ ↑({s ∈ range (em (ent k)) | el (ent k) s ∈ B})
    --> e : nibble (zplace k) s = nibble (zplace k) t;  x : s < em (ent k) ∧ el (ent k) s ∈ B
    --> p : nibble (zplace k) s < em (ent k) - 1 ∧ zword k / 128 ^ nibble (zplace k) s % 128 = zclass (el (ent k) s) ∧ ∀ t < s, nibble (zplace k) t ≠ nibble (zplace k) s
    --> ⊢ s = t
    simp at y
    --> y : t < em (ent k) ∧ el (ent k) t ∈ B
    exact le_antisymm (not_lt.1 (p.2.2 _ · e.symm)) (not_lt.1 (((ck_zword k l t y.1).resolve_left (h _ y.2)).2.2 _ · e))
  rw [charge, sum_comm, majorant]
  --> ⊢ |hint a b (4 + i)| + ↑(#…) * slant a b i (#({s ∈ range (em (ent k)) | el (ent k) s ∈ B}) - 1) - ∑ p ∈ range (2 * i + 3), max (slant a b i (#({s ∈ range (em (ent k)) | el (ent k) s ∈ B}) - 1) - slant a b i p) 0 ≤ |hint a b (4 + i)| + ∑ y ∈ range (2 * i + 3), ∑ x ∈ Finset.image zclass B, ↑(if zword k / 128 ^ y % 128 = x then 1 else 0) * slant a b i y
  have p := slant_nonneg (a := a) (b := b) i (#{s ∈ range (em (ent k)) | el (ent k) s ∈ B} - 1)
  --> p : 0 ≤ slant a b i (#({s ∈ range (em (ent k)) | el (ent k) s ∈ B}) - 1)
  generalize slant a b i (_ - 1) = t at p
  --> t : ℝ;  p : 0 ≤ t
  --> ⊢ |hint a b (4 + i)| + … * t - ∑ p ∈ range (2 * i + 3), max (t - slant a b i p) 0 ≤ …
  grw [c, ← sum_le_sum_of_subset_of_nonneg (s := P) (filter_subset ..) (by simp), ← le_max_left]
  --> ⊢ |hint a b (4 + i)| + ↑(#P) * t - ∑ i_1 ∈ P, (t - slant a b i i_1) ≤ …
  simp only [Nat.cast_ite, Nat.cast_one, Nat.cast_zero, boole_mul, sum_ite_eq]
  --> ⊢ … ≤ |hint a b (4 + i)| + ∑ x ∈ range (2 * i + 3), if zword k / 128 ^ x % 128 ∈ Finset.image zclass B then slant a b i x else 0
  rw [← sum_filter, sum_sub_distrib, sum_const, nsmul_eq_mul]; /-> ⊢ |hint a b (4 + i)| + ↑(#P) * t - (↑(#P) * t - ∑ x ∈ P, slant a b i x) ≤ |hint a b (4 + i)| + ∑ a_1 ∈ range (2 * i + 3) with zword k / 128 ^ a_1 % 128 ∈ Finset.image zclass B, slant a b i a_1 -/ linarith only

theorem exists_edge {S : Finset Pt} (f : Pt → ZMod Geo.L) (m : x ∈ S) (h : #S < 20) : ∃ x ∈ S, ∀ y ∈ S, f y ≠ f x - 1 := by
  by_contra! c
  --> c : ∀ x ∈ S, ∃ y ∈ S, f y = f x - 1  ⊢ False
  have a (n : ℕ) : ∃ y ∈ S, f y = f x - n := by
    induction n with
    --> ⊢ ∃ y ∈ S, f y = f x - ↑0
    | zero => exact ⟨x, by simpa⟩
    --> ih : ∃ y ∈ S, f y = f x - ↑n  ⊢ ∃ y ∈ S, f y = f x - ↑(n + 1)
    | succ n ih => obtain ⟨y, m, e⟩ := ih; /-> y : Pt;  m : y ∈ S;  e : f y = f x - ↑n -/ simpa [e, sub_sub] using c y m
  have := card_le_card_of_surjOn f (s := S) (t := univ) fun u _ => by simpa using a (f x - u).val
  --> this : #univ ≤ #S
  rw [card_univ, ZMod.card] at this
  --> this : Geo.L ≤ #S
  exact h.not_ge (twenty_le.trans this)

theorem exists_corner (A : Finset Pt) (p : 0 < #A) :
    ∃ x ∈ A, ∀ l, l ≠ 1161 → x + off l ∈ A → ¬banned (if #A < 20 then 1 else 0) l := by
  obtain ⟨x, m⟩ := card_pos.1 p
  --> x : Pt;  m : x ∈ A
  split_ifs with h; swap
  --> h : ¬#A < 20  ⊢ ∃ x ∈ A, ∀ (l : ℕ), l ≠ 1161 → x + off l ∈ A → ¬banned 0 l
  · exact ⟨x, m, by simp +contextual [banned]⟩
  --> h : #A < 20  ⊢ ∃ x ∈ A, ∀ (l : ℕ), l ≠ 1161 → x + off l ∈ A → ¬banned 1 l
  obtain ⟨x, m, a⟩ := exists_edge (·.1) m h
  --> m✝ : x✝ ∈ A;  a : ∀ y ∈ A, y.1 ≠ x.1 - 1
  obtain ⟨y, n, b⟩ := exists_edge (S := {y ∈ A | y.1 = x.1}) (·.2) (mem_filter.2 ⟨m, rfl⟩) ((card_filter_le ..).trans_lt h)
  --> y : Pt;  n : y ∈ {y ∈ A | y.1 = x.1};  b : ∀ y_1 ∈ {y ∈ A | y.1 = x.1}, y_1.2 ≠ y.2 - 1
  simp only [mem_filter] at n b
  --> n : y ∈ A ∧ y.1 = x.1;  b : ∀ (y_1 : Pt), y_1 ∈ A ∧ y_1.1 = x.1 → y_1.2 ≠ y.2 - 1
  refine ⟨y, n.1, fun l k m => not_or.2 ⟨k, ?_⟩⟩
  --> l : ℕ;  k : l ≠ 1161;  m : y + off l ∈ A  ⊢ ¬(1 = 1 ∧ (l / 128 = 8 ∨ l = 1160))
  rintro ⟨_, e | rfl⟩
  --> left✝ : 1 = 1;  e : l / 128 = 8  ⊢ False
  · exact a _ m (by simp [off, pos, e, n]; /-> ⊢ x.1 + (8 - 9) = x.1 - 1 -/ ring)
  --> left✝ : 1 = 1;  k : 1160 ≠ 1161;  m : y + off 1160 ∈ A  ⊢ False
  · exact b _ ⟨m, by simp [off, pos, n]⟩ (by simp [off, pos]; /-> ⊢ y.2 + (8 - 9) = y.2 - 1 -/ ring)

theorem le_top' {n} {S : Finset ℕ} (h : S ⊆ range n) (c : #S ≤ a) (t f) : ∑ k ∈ S, f k ≤ top n a t f := by
  grw [top, ← c, ← sum_le_sum_of_subset_of_nonneg h (by simp), ← nsmul_eq_mul, ← sum_const, ← sum_add_distrib]
  --> ⊢ ∑ k ∈ S, f k ≤ ∑ x ∈ S, (|t| + max (f x - |t|) 0)
  exact sum_le_sum fun k _ => by grw [← le_max_left]; /-> k : ℕ;  x✝ : k ∈ S  ⊢ f k ≤ |t| + (f k - |t|) -/ simp

theorem sum_charge {C} (h : C ⊆ range 64) : ∑ i ∈ range 4, ∑ k ∈ range NE with em (ent k) = 2 * i + 4, charge a b C i k * emass (ent k) ≤ 
    ∑ i ∈ range 4, ztotal i * |hint a b (4 + i)| + ∑ c ∈ C, classPart a b c := by
  unfold classPart
  --> ⊢ … ≤ … + ∑ c ∈ C, ∑ i ∈ range 4, ∑ p ∈ range (2 * i + 3), ↑(zmasses ((i * 9 + p) * 64 + c)) * slant a b i p
  rw [sum_comm (s := C), ← sum_add_distrib]
  --> ⊢ … ≤ ∑ x ∈ range 4, (↑(ztotal x) * |hint a b (4 + x)| + ∑ x_1 ∈ C, ∑ p ∈ range (2 * x + 3), ↑(zmasses ((x * 9 + p) * 64 + x_1)) * slant a b x p)
  refine sum_le_sum fun i l => ?_
  --> i : ℕ;  l : i ∈ range 4
  --> ⊢ … ≤ ↑(ztotal i) * |hint a b (4 + i)| + ∑ x ∈ C, ∑ p ∈ range (2 * i + 3), ↑(zmasses ((i * 9 + p) * 64 + x)) * slant a b i p
  have e c (m : c ∈ C) p (n : p ∈ range (2 * i + 3)) : zmasses ((i * 9 + p) * 64 + c) = zmass i p c := by
    replace m := h m; rw [mem_range] at *; rw [zmasses_eq]; /-> l : i < 4;  n : p < 2 * i + 3;  m : c < 64  ⊢ zmass (((i * 9 + p) * 64 + c) / 576) (((i * 9 + p) * 64 + c) / 64 % 9) (((i * 9 + p) * 64 + c) % 64) = zmass i p c -/ congr 1 <;> omega
  simp +contextual only [e]
  --> ⊢ … ≤ ↑(ztotal i) * |hint a b (4 + i)| + ∑ x ∈ C, ∑ x_1 ∈ range (2 * i + 3), ↑(zmass i x_1 x) * slant a b i x_1
  simp only [charge, add_mul, sum_add_distrib, sum_mul, sum_comm (s := filter _ _), ztotal_eq, zmass_eq, zcount_eq, sum_range, Fin.isLt, if_true]
  simp [sum_mul, mul_comm |_|, nibble, mul_comm (slant ..)]

theorem full_le {B : Finset ℕ} {i} (li : i < 4) (c : #B ≤ a) (n : 1161 ∉ B) :
    ∑ k ∈ range NE with #{s ∈ range (em (ent k)) | el (ent k) s ∈ B} = 2 * i + 3, massOf i (ent k) ≤ shapes a (2 * i + 3) * peak i := by
  rw [← sum_fiberwise_of_maps_to (g := (hword · / 1099511627776)) (t := (B.powersetCard (2 * i + 3)).image fun S => mix (∑ l ∈ insert 1161 S, hlet l) / 65536 % 16777216) (s := filter (fun k => em (ent k) = 2 * i + 4) _) ?_ _
    |>.trans (sum_filter_of_ne (f := (massOf i <| ent ·)) fun _ _ z => (ite_ne_right_iff.1 z).1)]
  --> ⊢ ∑ j ∈ Finset.image (fun S => mix (∑ l ∈ insert 1161 S, hlet l) / 65536 % 16777216) (powersetCard (2 * i + 3) B), ∑ i_1 ∈ {k ∈ {k ∈ range NE | …} | em (ent k) = 2 * i + 4} with hword i_1 / 1099511627776 = j, massOf i (ent i_1) ≤ shapes a (2 * i + 3) * peak i
  · refine (sum_le_card_nsmul _ _ (peak i) fun g m => ?_).trans (Nat.mul_le_mul_right _ (card_image_le.trans ?_))
    --> g : ℕ
    --> m : g ∈ Finset.image (fun S => mix (∑ l ∈ insert 1161 S, hlet l) / 65536 % 16777216) (powersetCard (2 * i + 3) B)
    --> ⊢ ∑ i_1 ∈ … with hword i_1 / 1099511627776 = g, massOf i (ent i_1) ≤ peak i
    · have l : g < 16777216 := by obtain ⟨_, -, rfl⟩ := mem_image.1 m; /-> m : mix (∑ l ∈ insert 1161 w✝, hlet l) / 65536 % 16777216 ∈ …  ⊢ mix (∑ l ∈ insert 1161 w✝, hlet l) / 65536 % 16777216 < 16777216 -/ exact Nat.mod_lt _ (by simp)
      exact (sum_le_sum_of_subset (filter_subset_filter _ ((filter_subset ..).trans (filter_subset ..)))).trans
        ((ck_hash.1.bucket ck_hash.2.1 l fun k _ => massOf i (ent k)).ge.trans (ck_peak g l i li))
    --> ⊢ #(powersetCard (2 * i + 3) B) ≤ shapes a (2 * i + 3)
    rw [card_powersetCard, shapes, ← Nat.descFactorial_eq_prod_range, prod_range_add_one_eq_factorial, ← Nat.choose_eq_descFactorial_div_factorial]
    --> ⊢ (#B).choose (2 * i + 3) ≤ a.choose (2 * i + 3)
    exact Nat.choose_le_choose _ c
  --> ⊢ ∀ i_1 ∈ {k ∈ {k ∈ range NE | …} | em (ent k) = 2 * i + 4}, hword i_1 / 1099511627776 ∈ Finset.image (fun S => mix (∑ l ∈ insert 1161 S, hlet l) / 65536 % 16777216) (powersetCard (2 * i + 3) B)
  simp only [mem_filter, mem_range]
  --> ⊢ ∀ (i_1 : ℕ), (i_1 < NE ∧ #({s ∈ range (em (ent i_1)) | el (ent i_1) s ∈ B}) = 2 * i + 3) ∧ em (ent i_1) = 2 * i + 4 → …
  rintro k ⟨⟨l, j⟩, e⟩
  --> k : ℕ;  e : em (ent k) = 2 * i + 4;  l : k < NE
  --> j : #({s ∈ range (em (ent k)) | el (ent k) s ∈ B}) = 2 * i + 3  ⊢ hword k / 1099511627776 ∈ …
  have w := ent_ok l
  --> w : Ent (ent k)
  have o : Set.InjOn (el (ent k)) (range (em (ent k))) := fun s a t b e => w.injOn 0 a b (by simp only [arm, e])
  rw [← card_image_of_injOn (o.mono (filter_subset _ _)), ← filter_image (p := (· ∈ B))] at j
  --> j : #({x ∈ Finset.image (el (ent k)) (range (em (ent k))) | x ∈ B}) = 2 * i + 3
  refine mem_image.2 ⟨_, mem_powersetCard.2 ⟨fun _ m => (mem_filter.1 m).2, j⟩, ?_⟩
  --> ⊢ mix (∑ l ∈ insert 1161 (filter (Membership.mem B) (Finset.image (el (ent k)) (range (em (ent k))))), hlet l) / 65536 % 16777216 = hword k / 1099511627776
  rw [eq_of_subset_of_card_le (insert_subset (mem_image.2 ⟨_, mem_range.2 w.a, w.mid⟩) (filter_subset ..)), sum_image o]
  --> ⊢ mix (∑ x ∈ range (em (ent k)), hlet (el (ent k) x)) / 65536 % 16777216 = hword k / 1099511627776
  · have := ck_norms.2.1
    --> this : NE < 16777213
    simp only [hword_eq]; clear * - this l; /-> ⊢ … = (mix (∑ x ∈ range (em (ent k)), hlet (el (ent k) x)) / 65536 % 16777216 * 1099511627776 + k * 65536 + mix (∑ x ∈ range (em (ent k)), hlet (el (ent k) x)) % 65536) / 1099511627776 -/ omega
  --> ⊢ #… ≤ #(insert 1161 (filter (Membership.mem B) (Finset.image (el (ent k)) (range (em (ent k))))))
  rw [card_insert_of_notMem fun m => n (mem_filter.1 m).2, j, card_image_of_injOn o, card_range, e]

theorem pairSize_nonneg (k) : 0 ≤ pairSize k := by unfold pairSize; /-> ⊢ 0 ≤ ↑(emass (ent k)) / ↑1099511627776 * (↑(tv (ent k) 0 / 2) / ↑4503599627370496) -/ positivity
theorem Bounded.hop (H : Bounded K) (p : 0 ≤ K) (o : O ∈ Sh κ) (l : #(ups κ) ≤ 100 ∧ #(dns κ) ≤ 100) (u : x ∈ ups κ) (n : y ∉ ups κ) :
    |avg (star (pair x y) * O)| ≤ K * AB (#(ups κ) - 1) (#(dns κ) + 1) * fro O := by
  have q := (pair_step (ne_of_mem_of_not_mem u n) o u).2.2 n
  --> q : Size (#(ups κ) - 1) (#(dns κ) + 1) (star (pair x y) * O) ∧ fro (star (pair x y) * O) ≤ fro O
  grw [H _ (by omega) _ (by omega) _ q.1, q.2]
theorem Bounded.hops (H : Bounded K) (p : 0 ≤ K) (o : O ∈ Sh κ) (ha : #(ups κ) = a) (hb : #(dns κ) = b) (l : hinted a b z) : Hops κ O (K * AB (a - 1) (b + 1)) := fun x u => by
  --> ⊢ have P := {k ∈ range N2 | x + arm (ent k) 1 ∉ ups κ}; ∑ k ∈ P, pairSize k * |avg (star (pair x (x + arm (ent k) 1)) * O)| ≤ K * ↑(AB (a - 1) (b + 1)) * fro O * ∑ k ∈ P, pairSize k
  subst ha hb
  --> l : hinted (#(ups κ)) (#(dns κ)) z
  --> ⊢ have P := …; … ≤ K * ↑(AB (#(ups κ) - 1) (#(dns κ) + 1)) * fro O * ∑ k ∈ P, pairSize k
  exact (sum_le_sum fun k m => (mul_comm ..).trans_le (mul_le_mul_of_nonneg_right (H.hop p o ⟨l.2.1, l.2.2.1⟩ u (mem_filter.1 m).2) (pairSize_nonneg k))).trans (mul_sum ..).ge

theorem Bounded.step {f h} (H : Bounded K) (p : 0 ≤ K) (ok : hinted a b f) (o : O ∈ Sh κ) (ha : #(ups κ) = a) (hb : #(dns κ) = b) (nz : O ≠ 0) (hop : Hops κ O (K * h))
    (far : f = 8 → ∀ x ∈ ups κ, ∀ l, nearest l → x + off l ∉ (ups κ).erase x) : |avg O| ≤ K * fro O * step a b f h := by
  obtain ⟨pa, la, lb, pv, ok⟩ := ok
  --> pa : 0 < a;  la : a ≤ 100;  lb : b ≤ 100;  pv : 0 < hint a b (f + 1)
  --> ok : ∀ i < 4, ∀ j < min a (2 * i + 4), ↑(cf (2 * i + 4) (j + 1) * AB (a - (j + 1)) (b + (2 * i + 4 - (j + 1)))) / ↑1048576 ≤ majorant a b i j + if j = 2 * i + 3 then slant a b i 9 else 0
  obtain ⟨x, u, ban⟩ := exists_corner (ups κ) (ha ▸ pa)
  --> x : Pt;  u : x ∈ ups κ
  --> ban : ∀ (l : ℕ), l ≠ 1161 → x + off l ∈ ups κ → ¬banned (if #(ups κ) < 20 then 1 else 0) l
  have pf := fro_nonneg O
  --> pf : 0 ≤ fro O
  rw [ha] at ban
  --> ban : ∀ (l : ℕ), l ≠ 1161 → x + off l ∈ ups κ → ¬banned (if a < 20 then 1 else 0) l
  rw [step_eq]
  extract_lets z s c v
  --> z : ℕ;  s c v : ℝ
  --> ⊢ |avg O| ≤ K * fro O * (v * c / ↑2 + (∑ k ∈ range N2, pairSize k) * h + (∑ i ∈ range 4, (↑(ztotal i) * |hint a b (4 + i)| + ↑(shapes (min a 20 - 1) (2 * i + 3) * peak i) * slant a b i 9)) / ↑1099511627776 + top 64 (a - 1) (hint a (b + f / 8) 3) fun t => classPart a b t / ↑1099511627776 + ∑ k ∈ range N2, if zclass (el (ent k) 1) = t then max (pairAbs z f k * ((↑2 * pairAbs z f k + s) * c / (↑2 * v) - h)) 0 else 0)
  classical
  obtain ⟨B, mB⟩ : ∃ B : Finset ℕ, ∀ l, l ∈ B ↔ isLet l ∧ x + off l ∈ (ups κ).erase x :=
    ⟨(range 2432).filter _, fun l => mem_filter.trans (and_iff_right_of_imp (mem_range.2 ·.1.1))⟩
  have cB : #B ≤ a - 1 := by
    rw [← ha, ← card_erase_of_mem u]
    --> ⊢ #B ≤ #((ups κ).erase x)
    exact card_le_card_of_injOn _ (fun l m => ((mB l).1 m).2) (by simp +contextual [Set.InjOn, mB, off_inj])
  replace ban l (m : l ∈ B) : ¬banned z l := have e := mem_erase.1 ((mB l).1 m).2; ban l (by rintro rfl; simp at e) e.2
  nth_rw 1 [← sh_num o u]
  --> ⊢ |avg (num x * O)| ≤ …
  have sub : B.image zclass ⊆ range 64 := image_subset_iff.2 fun _ _ => mem_range.2 (Nat.mod_lt _ (by simp))
  grw [avg_num, abs_sum_le_sum_abs, ← sum_range_add_sum_Ico _ ck_entries.2, ← le_top' sub (card_image_le.trans cB), sum_add_distrib (s := B.image zclass), ← sum_div,
    add_comm (_ / _) (∑ _ ∈ _, _), add_add_add_comm, ← add_div, mul_add]
  simp only [abs_mul, abs_of_nonneg (heft_nonneg _)]
  apply add_le_add
  --> ⊢ ∑ x_1 ∈ range N2, heft (ent x_1) * |avg (star (ev (ent x_1) x) * O)| ≤ K * fro O * (… + ∑ x ∈ Finset.image zclass B, ∑ k ∈ range N2, if zclass (el (ent k) 1) = x then … else 0)
  · set P := {k ∈ range N2 | x + arm (ent k) 1 ∈ ups κ}
    have pt k : 0 ≤ pairSize k := by unfold pairSize; positivity
    have e k (m : k ∈ range N2) : isLet (el (ent k) 1) ∧ x ≠ x + arm (ent k) 1 := by
      obtain ⟨l, m, a, _⟩ := ent_pair (mem_range.1 m)
      --> ha : #(ups κ) = a✝;  pa : 0 < a✝;  la : a✝ ≤ 100;  pv : 0 < hint a✝ b (f + 1)
      --> ok : ∀ i < 4, ∀ j < min a✝ (2 * i + 4), ↑(cf (2 * i + 4) (j + 1) * AB (a✝ - (j + 1)) (b + (2 * i + 4 - (j + 1)))) / ↑1048576 ≤ majorant a✝ b i j + if j = 2 * i + 3 then slant a✝ b i 9 else 0
      --> cB : #B ≤ a✝ - 1;  l : k < NE;  m : em (ent k) = 2;  a : ea (ent k) = 0
      --> right✝ : pairAt (el (ent k) 1) = k
      have w := ent_ok l
      --> w : Ent (ent k)
      exact ⟨w.isLet (by omega), by rw [left_ne_add, ← w.arm_zero, Ne, w.arm_inj] <;> omega⟩
    have mP k (m : k ∈ P) := have ⟨m, n⟩ := mem_filter.1 m; And.intro (e k m).1 (mem_erase.2 ⟨(e k m).2.symm, n⟩)
    --> mP : ∀ k ∈ P, isLet (el (ent k) 1) ∧ x + arm (ent k) 1 ∈ (ups κ).erase x
    have i : Set.InjOn (fun k => el (ent k) 1) P :=
      Set.LeftInvOn.injOn (f₁' := pairAt) fun k m => (ent_pair (mem_range.1 (mem_filter.1 m).1)).2.2.2
    have top := le_top' (filter_subset ..) ((card_le_card_of_injOn _ (fun k m => (mB _).2 (mP k m)) i).trans cB)
    --> top : ∀ (t : ℝ) (f : ℕ → ℝ), ∑ k ∈ range N2 with x + arm (ent k) 1 ∈ ups κ, f k ≤ Dimer.top N2 (a - 1) t f
    have sup y (m : y ∈ ups κ) : y ∈ supp O := (sh_supp o nz).2 (by revert m; /-> y : Pt  ⊢ y ∈ ups κ → κ y ≠ none -/ kinds κ y)
    have mono := monogamy P (fun k => x + arm (ent k) 1) pairSize
      (fun k m l n e => i m n ((off_inj (mP k m).1 (mP l n).1).1 (add_left_cancel e))) pt (sup x u)
      (fun k m => (mem_filter.1 m).imp (e k · |>.2) (sup _)) (v := v) pv
    --> mono : ∑ k ∈ P, pairSize k * fro (star (pair x (x + arm (ent k) 1)) * O) ≤ (v / 2 + (∑ k ∈ P, pairSize k * (2 * pairSize k + ∑ l ∈ P, pairSize l)) / (2 * v)) * fro O
    have ab k (m : k ∈ P) : pairAbs z f k = pairSize k := if_neg (not_or.2 ⟨ban _ ((mB _).2 (mP k m)), fun e => far e.1 x u _ e.2 (mP k m).2⟩)
    trans K * c * ∑ k ∈ P, pairSize k * fro (star (pair x (x + arm (ent k) 1)) * O) + K * h * fro O * ∑ k ∈ range N2 \ P, pairSize k
    --> ⊢ … ≤ K * c * ∑ k ∈ P, pairSize k * fro (star (pair x (x + arm (ent k) 1)) * O) + K * h * fro O * ∑ k ∈ range N2 \ P, pairSize k
    · rw [← filter_not]
      --> ⊢ … ≤ … + K * h * fro O * ∑ k ∈ range N2 with x + arm (ent k) 1 ∉ ups κ, pairSize k
      refine le_trans ?_ (add_le_add le_rfl (hop x u))
      --> ⊢ … ≤ … + ∑ k ∈ range N2 with x + arm (ent k) 1 ∉ ups κ, pairSize k * |avg (star (pair x (x + arm (ent k) 1)) * O)|
      rw [mul_sum, ← sum_ite]
      --> ⊢ … ≤ ∑ x_1 ∈ range N2, if x + arm (ent x_1) 1 ∈ ups κ then K * c * (pairSize x_1 * fro (star (pair x (x + arm (ent x_1) 1)) * O)) else pairSize x_1 * |avg (star (pair x (x + arm (ent x_1) 1)) * O)|
      refine sum_le_sum fun k m => ?_
      --> k : ℕ;  m : k ∈ range N2
      --> ⊢ heft (ent k) * |avg (star (ev (ent k) x) * O)| ≤ if x + arm (ent k) 1 ∈ ups κ then K * c * (pairSize k * fro (star (pair x (x + arm (ent k) 1)) * O)) else pairSize k * |avg (star (pair x (x + arm (ent k) 1)) * O)|
      have := pt k
      --> this : 0 ≤ pairSize k
      have q := (pair_step (e k m).2 o u).2
      --> q : (x + arm (ent k) 1 ∈ ups κ → Size (#(ups κ) - 2) (#(dns κ)) (star (pair x (x + arm (ent k) 1)) * O) ∧ fro (star (pair x (x + arm (ent k) 1)) * O) ≤ fro O * fx 1816187) ∧ (x + arm (ent k) 1 ∉ ups κ → Size (#(ups κ) - 1) (#(dns κ) + 1) (star (pair x (x + arm (ent k) 1)) * O) ∧ fro (star (pair x (x + arm (ent k) 1)) * O) ≤ fro O)
      rw [ha, hb] at q
      --> q : (x + arm (ent k) 1 ∈ ups κ → Size (a - 2) b … ∧ …) ∧ (x + arm (ent k) 1 ∉ ups κ → Size (a - 1) (b + 1) … ∧ …)
      rw [ev_pair (mem_range.1 m), star_smul, smul_mul_assoc, map_smul, smul_eq_mul, abs_mul, ← mul_assoc,
        show heft _ * _ = pairSize k by norm_num [heft, coef, abs_sv, pairSize]]
      --> ⊢ … ≤ if x + arm (ent k) 1 ∈ ups κ then K * c * (pairSize k * fro (star (pair x (x + arm (ent k) 1)) * O)) else pairSize k * |avg (star (pair x (x + arm (ent k) 1)) * O)|
      split_ifs with n
      --> n : x + arm (ent k) 1 ∈ ups κ
      --> ⊢ pairSize k * |avg (star (pair x (x + arm (ent k) 1)) * O)| ≤ K * c * (pairSize k * fro (star (pair x (x + arm (ent k) 1)) * O))
      · have := card_pos.2 ⟨_, (mB _).2 (mP k (mem_filter.2 ⟨m, n⟩))⟩
        --> this : 0 < #B
        grw [H _ (by omega) _ (by omega) _ (q.1 n).1, show c = AB (a - 2) b from congrArg Nat.cast (if_pos (by omega))]
        --> ⊢ pairSize k * (K * ↑(AB (a - 2) b) * …) ≤ K * ↑(AB (a - 2) b) * (pairSize k * fro (star (pair x (x + arm (ent k) 1)) * O))
        linarith
      --> n : x + arm (ent k) 1 ∉ ups κ
      --> ⊢ pairSize k * |avg (star (pair x (x + arm (ent k) 1)) * O)| ≤ pairSize k * |avg (star (pair x (x + arm (ent k) 1)) * O)|
      · rfl
    --> ⊢ K * c * ∑ k ∈ P, pairSize k * fro (star (pair x (x + arm (ent k) 1)) * O) + K * h * fro O * ∑ k ∈ range N2 \ P, pairSize k ≤ …
    have ls : ∑ k ∈ P, pairSize k ≤ s := sum_congr rfl ab ▸ top _ _
    simp only [← sum_filter, sum_fiberwise_eq_sum_filter]
    --> ⊢ … ≤ K * fro O * (… + ∑ a ∈ range N2 with zclass (el (ent a) 1) ∈ Finset.image zclass B, max (pairAbs z f a * ((↑2 * pairAbs z f a + s) * c / (↑2 * v) - h)) 0)
    grw [mono, ← sum_le_sum_of_subset_of_nonneg (s := P) (t := {k ∈ range N2 | zclass _ ∈ _})
      (fun k m => mem_filter.2 ⟨(mem_filter.1 m).1, mem_image_of_mem zclass ((mB _).2 (mP k m))⟩) fun _ _ _ => le_max_right .., ← le_max_left, sum_sdiff_eq_sub (filter_subset ..)]
    --> ⊢ K * c * ((v / 2 + (∑ k ∈ P, pairSize k * (2 * pairSize k + ∑ l ∈ P, pairSize l)) / (2 * v)) * fro O) + K * h * fro O * (∑ x ∈ range N2, pairSize x - ∑ x ∈ range N2 with x + arm (ent x) 1 ∈ ups κ, pairSize x) ≤ K * fro O * (… + ∑ i ∈ P, pairAbs z f i * ((↑2 * pairAbs z f i + s) * c / (↑2 * v) - h))
    trans K * fro O * (v * c / 2 + (∑ k ∈ range N2, pairSize k) * h +
      ∑ k ∈ P, (pairSize k * (2 * pairSize k + ∑ k ∈ P, pairSize k) * (c / (2 * v)) - pairSize k * h))
    --> ⊢ … ≤ K * fro O * (v * c / 2 + (∑ k ∈ range N2, pairSize k) * h + ∑ k ∈ P, (pairSize k * (2 * pairSize k + ∑ k ∈ P, pairSize k) * (c / (2 * v)) - pairSize k * h))
    · rw [sum_sub_distrib, ← sum_mul, ← sum_mul]; apply le_of_eq; /-> ⊢ … = K * fro O * (… + ((∑ i ∈ P, pairSize i * (2 * pairSize i + ∑ k ∈ P, pairSize k)) * (c / (2 * v)) - (∑ i ∈ P, pairSize i) * h)) -/ ring!
    --> ⊢ K * fro O * (v * c / 2 + (∑ k ∈ range N2, pairSize k) * h + ∑ k ∈ P, (pairSize k * (2 * pairSize k + ∑ k ∈ P, pairSize k) * (c / (2 * v)) - pairSize k * h)) ≤ …
    push_cast
    --> ⊢ … ≤ K * fro O * (v * c / 2 + (∑ k ∈ range N2, pairSize k) * h + ∑ x ∈ P, pairAbs z f x * ((2 * pairAbs z f x + s) * c / (2 * v) - h))
    gcongr _ * (_ + ∑ k ∈ P, ?_) with k m
    --> k : ℕ;  m : k ∈ P  ⊢ … - pairSize k * h ≤ pairAbs z f k * ((2 * pairAbs z f k + s) * c / (2 * v) - h)
    have := pt k
    --> this : 0 ≤ pairSize k
    grw [ls, ab k m]
    --> ⊢ pairSize k * (2 * pairSize k + s) * (c / (2 * v)) - pairSize k * h ≤ pairSize k * ((2 * pairSize k + s) * c / (2 * v) - h)
    apply le_of_eq; /-> ⊢ pairSize k * (2 * pairSize k + s) * (c / (2 * v)) - pairSize k * h = pairSize k * ((2 * pairSize k + s) * c / (2 * v) - h) -/ ring
  --> ⊢ ∑ x_1 ∈ Ico N2 NE, heft (ent x_1) * |avg (star (ev (ent x_1) x) * O)| ≤ K * fro O * ((∑ i ∈ range 4, … + ∑ i ∈ Finset.image zclass B, classPart a b i) / ↑1099511627776)
  let J k := #{s ∈ range (em (ent k)) | el (ent k) s ∈ B}
  let U k := ∑ i ∈ range 4, if em (ent k) = 2 * i + 4 then (charge a b (B.image zclass) i k + if J k = 2 * i + 3 then slant a b i 9 else 0) * emass (ent k) else 0
  trans K * fro O / 2 ^ 40 * ∑ k ∈ Ico N2 NE, U k
  --> ⊢ … ≤ K * fro O / 2 ^ 40 * ∑ k ∈ Ico N2 NE, U k
  · rw [mul_sum]
    --> ⊢ … ≤ ∑ i ∈ Ico N2 NE, K * fro O / 2 ^ 40 * U i
    refine sum_le_sum fun k m => ?_
    --> k : ℕ;  m : k ∈ Ico N2 NE
    --> ⊢ heft (ent k) * |avg (star (ev (ent k) x) * O)| ≤ K * fro O / 2 ^ 40 * U k
    rw [mem_Ico] at m
    --> m : N2 ≤ k ∧ k < NE
    have w := ent_ok m.2
    --> w : Ent (ent k)
    obtain ⟨i, li, e⟩ : ∃ i < 4, em (ent k) = 2 * i + 4 := ⟨em (ent k) / 2 - 2, by have := w.m.ex; have := em_two m.2; /-> this✝ : ∃ h < 5, em (ent k) = 2 * h + 2;  this : em (ent k) = 2 ↔ k < N2  ⊢ em (ent k) / 2 - 2 < 4 ∧ em (ent k) = 2 * (em (ent k) / 2 - 2) + 4 -/ omega⟩
    have j : #(sites (ent k) x ∩ ups κ) = J k + 1 := by
      rw [← card_erase_add_one (mem_inter.2 ⟨w.mem, u⟩), ← inter_erase, ← filter_mem_eq_inter, sites, filter_image,
        card_image_of_injOn ((w.injOn x).mono (filter_subset _ _))]
      --> ⊢ #({a ∈ range (em (ent k)) | x + arm (ent k) a ∈ (ups κ).erase x}) + 1 = J k + 1
      congr 2
      --> ⊢ {a ∈ range (em (ent k)) | x + arm (ent k) a ∈ (ups κ).erase x} = {s ∈ range (em (ent k)) | el (ent k) s ∈ B}
      exact filter_congr fun s l => by simp [mB, w.isLet (mem_range.1 l), arm]
    have fl : fro (star (ev (ent k) x) * O) ≤ _ := w.fro_le (w.inj x) o j
    --> fl : fro (star (ev (ent k) x) * O) ≤ fro O * fx (cf (em (ent k)) (J k + 1))
    have l : J k + 1 ≤ min a (2 * i + 4) := by rw [← j, ← e, ← w.card (x := x), ← ha]; /-> ⊢ #(sites (ent k) x ∩ ups κ) ≤ min (#(ups κ)) #(sites (ent k) x) -/ apply le_min <;> gcongr <;> simp
    grw [H _ (by omega) _ (by rw [w.card]; omega) _ ((w.mixed x).size o), fl, j, w.card, ha, hb, e]
    --> ⊢ heft (ent k) * (K * ↑(AB (a - (J k + 1)) (b + (2 * i + 4 - (J k + 1)))) * (fro O * fx (cf (2 * i + 4) (J k + 1)))) ≤ K * fro O / 2 ^ 40 * U k
    have : U k = (charge a b (B.image zclass) i k + if J k = 2 * i + 3 then slant a b i 9 else 0) * emass (ent k) := by simp [U, e, li]
    grw [‹U k = _›, ← le_charge ban m.2 e, ← ok i li _ l, fx, heft]
    --> ⊢ ↑(emass (ent k)) / 1099511627776 * (… * (fro O * (↑(cf (2 * i + 4) (J k + 1)) / 1048576))) ≤ K * fro O / 2 ^ 40 * (↑(cf (2 * i + 4) (J k + 1) * AB (a - (J k + 1)) (b + (2 * i + 4 - (J k + 1)))) / ↑1048576 * ↑(emass (ent k)))
    push_cast
    --> ⊢ ↑(emass (ent k)) / 1099511627776 * (K * ↑(AB (a - (J k + 1)) (b + (2 * i + 3 - J k))) * …) ≤ K * fro O / 2 ^ 40 * (↑(cf (2 * i + 4) (J k + 1)) * ↑(AB (a - (J k + 1)) (b + (2 * i + 3 - J k))) / 1048576 * ↑(emass (ent k)))
    linarith
  --> ⊢ K * fro O / 2 ^ 40 * ∑ k ∈ Ico N2 NE, U k ≤ …
  have F i (m : i ∈ range 4) : ∑ k ∈ range NE with em (ent k) = 2 * i + 4, (if J k = 2 * i + 3 then slant a b i 9 else 0) * emass (ent k) ≤
      (shapes (min a 20 - 1) (2 * i + 3) * peak i : ℕ) * slant a b i 9 := by
    by_cases l : a < 20; swap; /-> l : ¬a < 20 -/ simp [slant_eq, l]
    --> l : a < 20
    have := slant_nonneg (a := a) (b := b) i 9
    --> this : 0 ≤ slant a b i 9
    grw [min_eq_left l.le, ← full_le (mem_range.1 m) cB fun m => ban _ m (.inl rfl)]
    --> ⊢ … ≤ ↑(∑ k ∈ range NE with #({s ∈ range (em (ent k)) | el (ent k) s ∈ B}) = 2 * i + 3, massOf i (ent k)) * slant a b i 9
    rw [sum_filter, sum_filter, Nat.cast_sum, sum_mul]
    --> ⊢ (∑ a_1 ∈ range NE, if em (ent a_1) = 2 * i + 4 then (if J a_1 = 2 * i + 3 then slant a b i 9 else 0) * ↑(emass (ent a_1)) else 0) ≤ ∑ i_1 ∈ range NE, ↑(if #({s ∈ range (em (ent i_1)) | el (ent i_1) s ∈ B}) = 2 * i + 3 then massOf i (ent i_1) else 0) * slant a b i 9
    exact sum_le_sum fun k _ => by unfold massOf J; /-> k : ℕ;  x✝ : k ∈ range NE  ⊢ (if em (ent k) = 2 * i + 4 then (if #({s ∈ range (em (ent k)) | el (ent k) s ∈ B}) = 2 * i + 3 then slant a b i 9 else 0) * ↑(emass (ent k)) else 0) ≤ ↑(if #({s ∈ range (em (ent k)) | el (ent k) s ∈ B}) = 2 * i + 3 then if em (ent k) = 2 * i + 4 then emass (ent k) else 0 else 0) * slant a b i 9 -/ split_ifs <;> push_cast <;> linarith only
  have F := sum_le_sum F
  --> F : ∑ i ∈ range 4, … ≤ ∑ i ∈ range 4, …
  have G := sum_charge (a := a) (b := b) sub
  --> G : ∑ i ∈ range 4, ∑ k ∈ range NE with em (ent k) = 2 * i + 4, charge a b (Finset.image zclass B) i k * ↑(emass (ent k)) ≤ ∑ i ∈ range 4, ↑(ztotal i) * |hint a b (4 + i)| + ∑ c ∈ Finset.image zclass B, classPart a b c
  grw [sum_le_sum_of_subset_of_nonneg (t := range NE) (fun k m => mem_range.2 (mem_Ico.1 m).2), sum_comm]
  --> ⊢ (K * fro O / 2 ^ 40 * ∑ y ∈ range 4, ∑ x ∈ range NE, if em (ent x) = 2 * y + 4 then (charge a b (Finset.image zclass B) y x + if J x = 2 * y + 3 then slant a b y 9 else 0) * ↑(emass (ent x)) else 0) ≤ …
  · simp only [← sum_filter, add_mul, sum_add_distrib]; push_cast at F G ⊢; /-> F : … ≤ ∑ x ∈ range 4, ↑(shapes (min a 20 - 1) (2 * x + 3)) * ↑(peak x) * slant a b x 9  ⊢ (long) -/ linear_combination K * fro O / 2 ^ 40 * (F + G)
  --> ⊢ ∀ i ∈ range NE, i ∉ Ico N2 NE → 0 ≤ U i
  exact fun _ _ _ => sum_nonneg fun _ _ => ite_nonneg (mul_nonneg (add_nonneg (by grw [charge, ← slant_nonneg]; simp) (ite_nonneg (slant_nonneg ..) le_rfl)) (Nat.cast_nonneg _)) le_rfl

theorem Bounded.far (H : Bounded K) (p : 0 ≤ K) (o : O ∈ Sh κ) (ha : #(ups κ) = 1) (hb : #(dns κ) = 1) : Hops κ O (K * hint 1 1 2) := by
  intro x u P
  --> x : Pt;  u : x ∈ ups κ;  P : Finset ℕ
  --> ⊢ ∑ k ∈ P, pairSize k * |avg (star (pair x (x + arm (ent k) 1)) * O)| ≤ K * hint 1 1 2 * fro O * ∑ k ∈ P, pairSize k
  obtain ⟨z, e⟩ := card_eq_one.1 hb
  --> z : Pt;  e : dns κ = {z}
  obtain ⟨ok, c1, c2, c3⟩ := ck_far
  --> ok : hinted 2 0 8;  c1 : Numerics.step 2 0 8 ↑(AB 1 1) ≤ hint 2 0 2;  c2 : hint 2 0 2 ≤ ↑(AB 0 2)
  --> c3 : 0 ≤ hint 2 0 2 ∧ ((↑(AB 0 2) - hint 2 0 2) * top N2 4 5e-2 fun k => pairSize k) ≤ (hint 1 1 2 - hint 2 0 2) * ∑ k ∈ range N2, pairSize k
  have pf := fro_nonneg O
  --> pf : 0 ≤ fro O
  have w k (m : k ∈ range N2) : isLet (el (ent k) 1) ∧ x + arm (ent k) 1 ∉ ups κ := by
    obtain ⟨l, m, a, _⟩ := ent_pair (mem_range.1 m)
    --> l : k < NE;  m : em (ent k) = 2;  a : ea (ent k) = 0;  right✝ : pairAt (el (ent k) 1) = k
    have w := ent_ok l
    --> w : Ent (ent k)
    exact ⟨w.isLet (by omega), mt (card_le_one.1 ha.le _ u _) (by rw [left_eq_add, ← w.arm_zero, w.arm_inj] <;> omega)⟩
  let N : Finset Pt := {(-1, 0), (0, -1), (0, 1), (1, 0)}
  have a y (n : y ∉ ups κ) : |avg (star (pair x y) * O)| ≤ K * fro O * (hint 2 0 2 + if y - z ∈ N then AB 0 2 - hint 2 0 2 else 0) := by
    split_ifs with m
    --> m : y - z ∈ N  ⊢ |avg (star (pair x y) * O)| ≤ K * fro O * (hint 2 0 2 + (↑(AB 0 2) - hint 2 0 2))
    · grw [H.hop p o (by omega) u n, ha, hb]; push_cast; /-> ⊢ K * ↑(AB 0 2) * fro O ≤ K * fro O * (hint 2 0 2 + (↑(AB 0 2) - hint 2 0 2)) -/ linarith only
    --> m : y - z ∉ N  ⊢ |avg (star (pair x y) * O)| ≤ K * fro O * (hint 2 0 2 + 0)
    by_cases nz : star (pair x y) * O = 0
    --> nz : star (pair x y) * O = 0
    · rw [nz, map_zero, abs_zero, add_zero]; have := c3.1; /-> this : 0 ≤ hint 2 0 2  ⊢ 0 ≤ K * fro O * hint 2 0 2 -/ positivity
    --> nz : ¬star (pair x y) * O = 0
    have M := (pair_step (ne_of_mem_of_not_mem u n) o u).1
    --> M : Mixed {x, y} (pair x y)
    have s := sh_star (sh_mul (sh_star M.sh) o)
    --> s : star (star (pair x y) * O) ∈ Sh (kstar (kmul (kstar (kon {x, y} true false)) κ))
    have c := M.cards o nz
    --> c : #(ups (kmul (kstar (kon {x, y} true false)) κ)) = #(ups κ) - #({x, y} ∩ ups κ) ∧ #(dns (kmul (kstar (kon {x, y} true false)) κ)) = #(dns κ) + (#{x, y} - #({x, y} ∩ ups κ))
    simp [u, n, ne_of_mem_of_not_mem u n, ha, hb, -card_eq_zero] at c
    --> c : #(ups (kmul (kstar (kon {x, y} true false)) κ)) = 0 ∧ #(dns (kmul (kstar (kon {x, y} true false)) κ)) = 2
    have d v : v ∈ ups (kstar (kmul (kstar (kon {x, y} true false)) κ)) → v = z ∨ v = y := fun m => by
      --> v : Pt;  m : v ∈ ups (kstar (kmul (kstar (kon {x, y} true false)) κ))  ⊢ v = z ∨ v = y
      have this S : v ∈ ups (kstar (kmul (kstar (kon S true false)) κ)) → v ∈ dns κ ∨ v ∈ S ∧ v ∉ ups κ := by clear * -; kinds κ v
      replace := this _ m
      --> this : v ∈ dns κ ∨ v ∈ {x, y} ∧ v ∉ ups κ
      simp only [e, mem_singleton, mem_insert] at this
      --> this : v = z ∨ (v = x ∨ v = y) ∧ v ∉ ups κ
      exact this.imp_right fun h => h.1.resolve_left fun e => h.2 (e ▸ u)
    grw [← avg_star, H.step p ok s (by simp [c]) (by simp [c, -card_eq_zero]) (star_ne_zero.2 nz) (H.hops p s (by simp [c]) (by simp [c, -card_eq_zero]) ok) fun _ v i l k j => m ?_]
    --> ⊢ K * fro (star (star (pair x y) * O)) * Numerics.step 2 0 8 ↑(AB (2 - 1) (0 + 1)) ≤ K * fro O * (hint 2 0 2 + 0)
    · have := c3.1; have := fro_nonneg (star (star (pair x y) * O))
      --> this✝ : 0 ≤ hint 2 0 2;  this : 0 ≤ fro (star (star (pair x y) * O))
      grw [c1, fro_star, ((pair_step (ne_of_mem_of_not_mem u n) o u).2.2 n).2, add_zero]
    --> x✝ : 8 = 8;  v : Pt;  i : v ∈ ups (kstar (kmul (kstar (kon {x, y} true false)) κ));  l : ℕ
    --> k : nearest l;  j : v + off l ∈ (ups (kstar (kmul (kstar (kon {x, y} true false)) κ))).erase v
    --> ⊢ y - z ∈ N
    have : off l ∈ N ∧ -off l ∈ N := by obtain rfl | rfl | rfl | rfl := k <;> norm_num [N, off, pos]
    rw [mem_erase] at j
    --> j : v + off l ≠ v ∧ v + off l ∈ ups (kstar (kmul (kstar (kon {x, y} true false)) κ))
    obtain rfl | rfl := d _ i <;> obtain e | e := d _ j.2 <;> first | exact (j.1 e).elim | simp only [← e, add_sub_cancel_left, sub_add_cancel_left, this]
  suffices b : #{k ∈ range N2 | x + arm (ent k) 1 - z ∈ N} ≤ #N
  · replace b := le_top' (filter_subset ..) (b.trans card_le_four) 0.05 pairSize
    --> b : ∑ k ∈ range N2 with x + arm (ent k) 1 - z ∈ N, pairSize k ≤ top N2 4 5e-2 pairSize
    rw [show P = _ from filter_true_of_mem fun k m => (w k m).2]
    --> ⊢ ∑ k ∈ range N2, … ≤ K * hint 1 1 2 * fro O * ∑ k ∈ range N2, pairSize k
    grw [sum_le_sum fun k m => mul_le_mul_of_nonneg_left (a _ (w k m).2) (pairSize_nonneg k)]
    --> ⊢ ∑ i ∈ range N2, pairSize i * (K * fro O * (hint 2 0 2 + if x + arm (ent i) 1 - z ∈ N then ↑(AB 0 2) - hint 2 0 2 else 0)) ≤ …
    simp only [mul_add, mul_ite, mul_zero, sum_add_distrib, ← sum_filter, ← sum_mul]
    --> ⊢ (∑ i ∈ range N2, pairSize i) * (K * fro O * hint 2 0 2) + (∑ i ∈ range N2 with x + arm (ent i) 1 - z ∈ N, pairSize i) * (K * fro O * (↑(AB 0 2) - hint 2 0 2)) ≤ K * hint 1 1 2 * fro O * ∑ i ∈ range N2, pairSize i
    linear_combination K * fro O * ((mul_le_mul_of_nonneg_left b (sub_nonneg.2 c2)).trans c3.2)
  refine card_le_card_of_injOn (fun k => x + arm (ent k) 1 - z) (fun k m => mem_coe.2 (mem_filter.1 (mem_coe.1 m)).2) fun k m l n e => ?_
  --> k : ℕ;  m : k ∈ ↑({k ∈ range N2 | x + arm (ent k) 1 - z ∈ N});  l : ℕ
  --> n : l ∈ ↑({k ∈ range N2 | x + arm (ent k) 1 - z ∈ N})
  --> e : (fun k => x + arm (ent k) 1 - z) k = (fun k => x + arm (ent k) 1 - z) l  ⊢ k = l
  rw [mem_coe] at m n
  --> m : k ∈ {k ∈ range N2 | x + arm (ent k) 1 - z ∈ N}
  --> n : l ∈ {k ∈ range N2 | x + arm (ent k) 1 - z ∈ N}
  replace m := (mem_filter.1 m).1; replace n := (mem_filter.1 n).1
  --> m : k ∈ range N2;  n : l ∈ range N2
  rw [← (ent_pair (mem_range.1 m)).2.2.2, (off_inj (w k m).1 (w l n).1).1 (add_left_cancel (sub_left_inj.1 e)), (ent_pair (mem_range.1 n)).2.2.2]

theorem AB_le (la : a < 128) (lb : b < 128) : AB a b = AB b a ∧ 0 < AB a b ∧ AB a b ≤ 1048576 :=
  have ⟨x, y, z, _⟩ := ck_apriori a la b lb; ⟨x, y, z⟩

theorem bounded (n : ℕ) : Bounded (1 / 1048576 + 0.9999 ^ n) := by
  induction n with intro a la b lb O s
  --> a : ℕ;  la : a < 128;  b : ℕ;  lb : b < 128;  O : 𝕆;  s : Size a b O
  --> ⊢ |avg O| ≤ (1 / 1048576 + 0.9999 ^ 0) * ↑(AB a b) * fro O
  | zero => have := fro_nonneg O; grw [avg_le, ← Nat.succ_le_of_lt (AB_le la lb).2.1]; push_cast; /-> this : 0 ≤ fro O  ⊢ fro O ≤ (1 / 1048576 + 0.9999 ^ 0) * 1 * fro O -/ linarith
  | succ n ih =>
    --> ih : Bounded (1 / 1048576 + 0.9999 ^ n);  a : ℕ;  la : a < 128;  b : ℕ;  lb : b < 128;  O : 𝕆
    --> s : Size a b O  ⊢ |avg O| ≤ (1 / 1048576 + 0.9999 ^ (n + 1)) * ↑(AB a b) * fro O
    wlog c : ¬(b ≠ 0 ∧ (a = 0 ∨ b < a)) generalizing a b O
    --> this : ∀ a < 128, ∀ b < 128, ∀ (O : 𝕆), Size a b O → ¬(b ≠ 0 ∧ (a = 0 ∨ b < a)) → |avg O| ≤ (1 / 1048576 + 0.9999 ^ (n + 1)) * ↑(AB a b) * fro O
    --> c : ¬¬(b ≠ 0 ∧ (a = 0 ∨ b < a))
    · simpa [avg_star, (AB_le la lb).1] using this b lb a la _ s.star (by omega)
    --> c : ¬(b ≠ 0 ∧ (a = 0 ∨ b < a))
    have := fro_nonneg O
    --> this : 0 ≤ fro O
    obtain e | e | e := (ck_apriori a la b lb).2.2.2
    --> e : AB a b = 1048576
    · grw [avg_le, e, ← pow_nonneg (by norm_num)]; /-> ⊢ fro O ≤ (1 / 1048576 + 0) * ↑1048576 * fro O -/ simp
    --> e : b ≠ 0 ∧ (a = 0 ∨ b < a)
    · contradiction
    --> e : stepOk a b
    · by_cases nz : O = 0; /-> nz : O = 0 -/ simp [nz]
      --> nz : ¬O = 0
      obtain ⟨κ, o, ha, hb⟩ := s nz
      --> κ : Pt → Kind;  o : O ∈ Sh κ;  ha : #(ups κ) = a;  hb : #(dns κ) = b
      have p : (0 : ℝ) ≤ 1 / 1048576 + 0.9999 ^ n := by positivity
      refine (ih.step p e.1 o ha hb nz ?_ nofun).trans ((mul_le_mul_of_nonneg_left e.2 (by positivity)).trans ?_)
      --> ⊢ Hops κ O ((1 / 1048576 + 0.9999 ^ n) * if a = 1 ∧ b = 1 then hint 1 1 2 else ↑(AB (a - 1) (b + 1)))
      · split_ifs with h; /-> h : a = 1 ∧ b = 1  ⊢ Hops κ O ((1 / 1048576 + 0.9999 ^ n) * hint 1 1 2) -/ exacts [ih.far p o (ha.trans h.1) (hb.trans h.2), ih.hops p o ha hb e.1]
      --> ⊢ (1 / 1048576 + 0.9999 ^ n) * fro O * (0.9999 * ↑(AB a b)) ≤ …
      rw [pow_succ]
      --> ⊢ … ≤ (1 / 1048576 + 0.9999 ^ n * 0.9999) * ↑(AB a b) * fro O
      linarith [mul_nonneg (AB a b).cast_nonneg this]

theorem Size.avg_le (s : Size a b O) (l : a < 128 ∧ b < 128 := by omega) : |avg O| ≤ fro O * fx (AB a b) :=
  (ge_of_tendsto' ((((tendsto_pow_atTop_nhds_zero_of_lt_one (by norm_num) (by norm_num)).const_add _).mul_const _).mul_const _)
    fun n => bounded n a l.1 b l.2 O s).trans_eq (by unfold fx; /-> ⊢ (1 / 1048576 + 0) * ↑(AB a b) * fro O = fro O * (↑(AB a b) / 1048576) -/ ring)

end
end Dimer
end

section -- A.Net

set_option backward.isDefEq.respectTransparency false
namespace Dimer
noncomputable section
open Finset Numerics
variable [Geo] {G G' : Type} [AddCommMonoid G] [AddCommMonoid G'] {P O : 𝕆} {y : Pt}

@[simp] theorem act_true (x c X) : act true x c X = cr(x, c) * X := rfl
@[simp] theorem act_false (x c X) : act false x c X = X * an(x, c) := rfl
theorem an_comm (x y : Pt) (c d) : Commute an(x, c) an(y, d) := by simpa using (cr_comm x y c d).star_star
theorem act_comm (a x c b y d X) : act a x c (act b y d X) = act b y d (act a x c X) := by
  cases a <;> cases b <;> simp [mul_assoc, (cr_comm x y c d).left_comm, (an_comm x y c d).eq]

section
variable {ls ms : List (Leg G)} {K K' : G → ℝ} {p q : (S3 → G) → Prop}

theorem Every.mono (h : Every ls p) (k : ∀ C, p C → q C) : Every ls q := by
  induction ls generalizing p q with
  --> h : Every [] p  ⊢ Every [] q
  | nil => exact k _ h
  --> head✝ : Leg G
  --> ih : ∀ {p q : (S3 → G) → Prop}, Every tail✝ p → (∀ (C : S3 → G), p C → q C) → Every tail✝ q
  --> h : Every (head✝ :: tail✝) p  ⊢ Every (head✝ :: tail✝) q
  | cons _ _ ih => exact fun c => ih (h c) fun _ => k _
theorem Every.and (h : Every ls p) (k : Every ls q) : Every ls fun C => p C ∧ q C := by
  induction ls generalizing p q with
  --> h : Every [] p;  k : Every [] q  ⊢ Every [] fun C => p C ∧ q C
  | nil => exact ⟨h, k⟩
  --> head✝ : Leg G
  --> ih : ∀ {p q : (S3 → G) → Prop}, Every tail✝ p → Every tail✝ q → Every tail✝ fun C => p C ∧ q C
  --> h : Every (head✝ :: tail✝) p;  k : Every (head✝ :: tail✝) q
  --> ⊢ Every (head✝ :: tail✝) fun C => p C ∧ q C
  | cons _ _ ih => exact fun c => ih (h c) (k c)
theorem every_true : Every ls fun _ => True := by induction ls <;> simp [Every, *]
theorem every_perm (h : ls.Perm ms) : ∀ p, Every ls p ↔ Every ms p := by
  induction h <;> simp only [Every, implies_true, *]
  --> x✝ y✝ : Leg G
  --> ⊢ ∀ (p : (S3 → G) → Prop), (∀ (c c_1 : Fin 3), Every l✝ fun C => p (orbit c y✝.g + (orbit c_1 x✝.g + C))) ↔ ∀ (c c_1 : Fin 3), Every l✝ fun C => p (orbit c x✝.g + (orbit c_1 y✝.g + C))
  exact fun p => forall_comm.trans (by simp only [add_left_comm])
theorem every_append : Every (ls ++ ms) p ↔ Every ls fun C => Every ms fun D => p (C + D) := by
  induction ls generalizing p <;> simp [Every, add_assoc, *]
theorem net_perm (h : ls.Perm ms) : ∀ K, net P ls K = net P ms K := by
  induction h <;> simp only [net, implies_true, map_sum, *]
  --> x✝ y✝ : Leg G
  --> ⊢ ∀ (K : G → ℝ), ∑ x, ∑ x_1, (act y✝.up y✝.x x) ((act x✝.up x✝.x x_1) (net P l✝ fun C => K (↑x • y✝.g + (↑x_1 • x✝.g + C)))) = ∑ x, ∑ x_1, (act x✝.up x✝.x x) ((act y✝.up y✝.x x_1) (net P l✝ fun C => K (↑x • x✝.g + (↑x_1 • y✝.g + C))))
  exact fun p => sum_comm.trans (by simp only [add_left_comm, act_comm])
theorem net_congr (h : Every ls fun C => K (C 1) = K' (C 1)) : net P ls K = net P ls K' := by
  induction ls generalizing K K' with
  --> h : Every [] fun C => K (C 1) = K' (C 1)  ⊢ net P [] K = net P [] K'
  | nil => exact congrArg (· • P) h
  --> l : Leg G;  ih : ∀ {K K' : G → ℝ}, (Every ls fun C => K (C 1) = K' (C 1)) → net P ls K = net P ls K'
  --> h : Every (l :: ls) fun C => K (C 1) = K' (C 1)  ⊢ net P (l :: ls) K = net P (l :: ls) K'
  | cons l ls ih => exact sum_congr rfl fun c _ => congrArg _ (ih (h c))
theorem net_sum {ι} (S : Finset ι) (K : ι → G → ℝ) : net P ls (∑ i ∈ S, K i ·) = ∑ i ∈ S, net P ls (K i) := by
  induction ls generalizing K <;> simp only [net, sum_smul, map_sum, *]
  --> head✝ : Leg G
  --> tail_ih✝ : ∀ (K : ι → G → ℝ), (net P tail✝ fun x => ∑ i ∈ S, K i x) = ∑ i ∈ S, net P tail✝ (K i)
  --> ⊢ ∑ x, ∑ x_1 ∈ S, (act head✝.up head✝.x x) (net P tail✝ fun x_2 => K x_1 (↑x • head✝.g + x_2)) = ∑ x ∈ S, ∑ c, (act head✝.up head✝.x c) (net P tail✝ fun C => K x (↑c • head✝.g + C))
  exact sum_comm
theorem net_smul (r : ℝ) : net P ls (r * K ·) = r • net P ls K := by
  induction ls generalizing K <;> simp only [net, mul_smul, map_smul, smul_sum, *]
theorem net_zero : net P ls (fun _ => 0) = 0 := by simpa using net_smul (K := 0) 0
theorem map_net (f : 𝕆 →ₗ[ℝ] 𝕆) (h : ∀ l ∈ ls, ∀ c X, f (act l.up l.x c X) = act l.up l.x c (f X)) :
    f (net P ls K) = net (f P) ls K := by
  induction ls generalizing K with
  --> h : ∀ l ∈ [], ∀ (c : Fin 3) (X : 𝕆), f ((act l.up l.x c) X) = (act l.up l.x c) (f X)
  --> ⊢ f (net P [] K) = net (f P) [] K
  | nil => exact map_smul ..
  --> l : Leg G
  --> ih : ∀ {K : G → ℝ}, (∀ l ∈ ls, ∀ (c : Fin 3) (X : 𝕆), f ((act l.up l.x c) X) = (act l.up l.x c) (f X)) → f (net P ls K) = net (f P) ls K
  --> h : ∀ l_1 ∈ l :: ls, ∀ (c : Fin 3) (X : 𝕆), f ((act l_1.up l_1.x c) X) = (act l_1.up l_1.x c) (f X)
  --> ⊢ f (net P (l :: ls) K) = net (f P) (l :: ls) K
  | cons l ls ih => rw [List.forall_mem_cons] at h; /-> h : (∀ (c : Fin 3) (X : 𝕆), f ((act l.up l.x c) X) = (act l.up l.x c) (f X)) ∧ ∀ x ∈ ls, ∀ (c : Fin 3) (X : 𝕆), f ((act x.up x.x c) X) = (act x.up x.x c) (f X) -/ simp only [net, map_sum, h.1, ih h.2]
theorem E_net (h : ∀ l ∈ ls, l.up → l.x ≠ y) (i j) : E y i j * net P ls K = net (E y i j * P) ls K :=
  map_net (.mulLeft ℝ _) fun l m c X => by
    --> ⊢ (LinearMap.mulLeft ℝ (E y i j)) ((act l.up l.x c) X) = (act l.up l.x c) ((LinearMap.mulLeft ℝ (E y i j)) X)
    cases e : l.up
    --> e : l.up = false
    --> ⊢ (LinearMap.mulLeft ℝ (E y i j)) ((act false l.x c) X) = (act false l.x c) ((LinearMap.mulLeft ℝ (E y i j)) X)
    exacts [(mul_assoc ..).symm, free_comm' (E_free (h l m e)) ..]
theorem net_mem {𝒜 : Subalgebra ℝ 𝕆} (h : ∀ l ∈ ls, l.up ∧ ∀ c, cr(l.x, c) ∈ 𝒜) : net 1 ls K ∈ 𝒜 := by
  induction ls generalizing K with
  --> h : ∀ l ∈ [], l.up = true ∧ ∀ (c : Fin 3), cr(l.x, c) ∈ 𝒜  ⊢ net 1 [] K ∈ 𝒜
  | nil => exact 𝒜.smul_mem (one_mem _) _
  --> l : Leg G
  --> ih : ∀ {K : G → ℝ}, (∀ l ∈ ls, l.up = true ∧ ∀ (c : Fin 3), cr(l.x, c) ∈ 𝒜) → net 1 ls K ∈ 𝒜
  --> h : ∀ l_1 ∈ l :: ls, l_1.up = true ∧ ∀ (c : Fin 3), cr(l_1.x, c) ∈ 𝒜  ⊢ net 1 (l :: ls) K ∈ 𝒜
  | cons l ls ih => rw [List.forall_mem_cons] at h; /-> h : (l.up = true ∧ ∀ (c : Fin 3), cr(l.x, c) ∈ 𝒜) ∧ ∀ x ∈ ls, x.up = true ∧ ∀ (c : Fin 3), cr(x.x, c) ∈ 𝒜 -/ exact sum_mem fun c _ => h.1.1 ▸ mul_mem (h.1.2 c) (ih h.2)

theorem net_map (φ : G →+ G') (K) : net P (ls.map (.map φ)) K = net P ls fun C => K (φ C) := by
  induction ls generalizing K <;> simp [net, Leg.map, *]
theorem every_map (φ : G →+ G') {f : Leg G → Leg G'} (h : ∀ l, (f l).g = φ l.g) (p) :
    Every (ls.map f) p ↔ Every ls fun C => p fun π => φ (C π) := by
  induction ls generalizing p <;> simp [Every, Pi.zero_def, Pi.add_def, orbit, *]
theorem star_net : star (net P ls K) = net (star P) (ls.map .flip) K := by
  induction ls generalizing K with
  --> ⊢ star (net P [] K) = net (star P) (List.map Leg.flip []) K
  | nil => simp [net]
  --> l : Leg G;  ih : ∀ {K : G → ℝ}, star (net P ls K) = net (star P) (List.map Leg.flip ls) K
  --> ⊢ star (net P (l :: ls) K) = net (star P) (List.map Leg.flip (l :: ls)) K
  | cons l ls ih => cases e : l.up <;> simp [net, Leg.flip, e, ih]
theorem relabel_net (φ : Pt ≃ Pt) : relabel φ (net P ls K) = net (relabel φ P) (ls.map (.move φ)) K := by
  induction ls generalizing K with
  --> ⊢ (relabel φ) (net P [] K) = net ((relabel φ) P) (List.map (Leg.move φ) []) K
  | nil => simp [net]
  --> l : Leg G
  --> ih : ∀ {K : G → ℝ}, (relabel φ) (net P ls K) = net ((relabel φ) P) (List.map (Leg.move φ) ls) K
  --> ⊢ (relabel φ) (net P (l :: ls) K) = net ((relabel φ) P) (List.map (Leg.move φ) (l :: ls)) K
  | cons l ls ih => cases e : l.up <;> simp [net, Leg.move, e, ih]

theorem net_append {K₁ K₂ : G → ℝ} (h : Every ls fun C => Every ms fun D => K (C 1 + D 1) = K₁ (C 1) * K₂ (D 1)) :
    net P (ls ++ ms) K = net (net P ms K₂) ls K₁ := by
  induction ls generalizing K K₁ with
  --> h : Every [] fun C => Every ms fun D => K (C 1 + D 1) = K₁ (C 1) * K₂ (D 1)
  --> ⊢ net P ([] ++ ms) K = net (net P ms K₂) [] K₁
  | nil => exact (net_congr (by simpa [Every] using h)).trans (net_smul _)
  --> l : Leg G
  --> ih : ∀ {K K₁ : G → ℝ}, (Every ls fun C => Every ms fun D => K (C 1 + D 1) = K₁ (C 1) * K₂ (D 1)) → net P (ls ++ ms) K = net (net P ms K₂) ls K₁
  --> h : Every (l :: ls) fun C => Every ms fun D => K (C 1 + D 1) = K₁ (C 1) * K₂ (D 1)
  --> ⊢ net P (l :: ls ++ ms) K = net (net P ms K₂) (l :: ls) K₁
  | cons l ls ih => exact sum_congr rfl fun c _ => congrArg _ (ih (by simpa [orbit, add_assoc] using h c))
theorem net_mul (h : ∀ l ∈ ls, l.up) : net P ls K = net 1 ls K * P := by
  simpa using (map_net (P := 1) (K := K) (.mulRight ℝ P) fun l m => by simp [h l m, mul_assoc]).symm

theorem sum_fin_cons {m} (f : (Fin (m + 1) → Fin 3) → 𝕆) : ∑ κ, f κ = ∑ c, ∑ κ, f (Fin.cons c κ) := by
  rw [← (Fin.consEquiv _).sum_comp, Fintype.sum_prod_type]; /-> ⊢ ∑ x, ∑ y, f ((Fin.consEquiv fun i => Fin 3) (x, y)) = ∑ c, ∑ κ, f (Fin.cons c κ) -/ rfl
theorem net_ofFn {m} (g : Fin m → G) (y : Fin m → Pt) :
    net 1 (.ofFn fun s => ⟨g s, true, y s⟩) K = tens y fun κ => K (∑ s, (κ s).1 • g s) := by
  induction m generalizing K <;> simp [net, tens, mono, sum_fin_cons, Fin.sum_univ_succ, mul_sum, *]
  --> a✝ : ∀ {K : G → ℝ} (g : Fin n✝ → G) (y : Fin n✝ → Pt), net 1 (List.ofFn fun s => { g := g s, up := true, x := y s }) K = tens y fun κ => K (∑ s, ↑(κ s) • g s)
  --> g : Fin (n✝ + 1) → G;  y : Fin (n✝ + 1) → Pt  ⊢ (long)
  rfl
theorem every_ofFn {m} (f : Fin m → Leg G) (h : ∀ κ : Fin m → Fin 3, p (∑ s, orbit (κ s) (f s).g)) : Every (.ofFn f) p := by
  induction m generalizing p with
  --> f : Fin 0 → Leg G;  h : ∀ (κ : Fin 0 → Fin 3), p (∑ s, orbit (κ s) (f s).g)
  | zero => simpa [Every] using h 0
  --> ih : ∀ {p : (S3 → G) → Prop} (f : Fin m → Leg G), (∀ (κ : Fin m → Fin 3), p (∑ s, orbit (κ s) (f s).g)) → Every (List.ofFn f) p
  --> f : Fin (m + 1) → Leg G;  h : ∀ (κ : Fin (m + 1) → Fin 3), p (∑ s, orbit (κ s) (f s).g)
  | succ m ih => rw [List.ofFn_succ]; /-> ⊢ Every (f 0 :: List.ofFn fun i => f i.succ) p -/ exact fun c => ih _ fun κ => by simpa [Fin.sum_univ_succ] using h (Fin.cons c κ)
theorem every_list (f : ℕ → Leg G) {l : List ℕ} (h : l.Nodup) :
    Every (l.map f) fun C => ∃ κ : ℕ → Fin 3, C = ∑ s ∈ l.toFinset, orbit (κ s) (f s).g := by
  induction l with
  --> h : [].Nodup  ⊢ Every (List.map f []) fun C => ∃ κ, C = ∑ s ∈ [].toFinset, orbit (κ s) (f s).g
  | nil => simp [Every]
  | cons a l ih =>
    --> a : ℕ;  ih : l.Nodup → Every (List.map f l) fun C => ∃ κ, C = ∑ s ∈ l.toFinset, orbit (κ s) (f s).g
    --> h : (a :: l).Nodup
    --> ⊢ Every (List.map f (a :: l)) fun C => ∃ κ, C = ∑ s ∈ (a :: l).toFinset, orbit (κ s) (f s).g
    rw [List.nodup_cons] at h
    --> h : a ∉ l ∧ l.Nodup
    refine fun c => (ih h.2).mono fun C ⟨κ, e⟩ => ⟨Function.update κ a c, ?_⟩
    --> c : Fin 3;  C : S3 → G;  x✝ : ∃ κ, C = ∑ s ∈ l.toFinset, orbit (κ s) (f s).g;  κ : ℕ → Fin 3
    --> e : C = ∑ s ∈ l.toFinset, orbit (κ s) (f s).g
    --> ⊢ orbit c (f a).g + C = ∑ s ∈ (a :: l).toFinset, orbit (Function.update κ a c s) (f s).g
    rw [List.toFinset_cons, sum_insert (by simp [h]), Function.update_self, e]
    --> ⊢ orbit c (f a).g + ∑ s ∈ l.toFinset, orbit (κ s) (f s).g = orbit c (f a).g + ∑ x ∈ l.toFinset, orbit (Function.update κ a c x) (f x).g
    exact congrArg _ (sum_congr rfl fun s m => by rw [Function.update_of_ne (ne_of_mem_of_not_mem (List.mem_toFinset.1 m) h.1)])

theorem every_symm (u : ∀ l ∈ ls, l.up) (d : (ls.map (·.x)).Nodup) (h : net 1 ls K * vac ∈ Scal) :
    Every ls fun C => ∀ π, K (C π) = K (C 1) := by
  induction ls using List.ofFnRec with | h m f => ?_
  --> m : ℕ;  f : Fin m → Leg G;  u : ∀ l ∈ List.ofFn f, l.up = true
  --> d : (List.map (fun x => x.x) (List.ofFn f)).Nodup;  h : net 1 (List.ofFn f) K * vac ∈ Scal
  --> ⊢ Every (List.ofFn f) fun C => ∀ (π : S3), K (C π) = K (C 1)
  rw [show f = fun s => ⟨(f s).g, true, (f s).x⟩ from funext fun s => by rw [← u (f s) (by simp)], net_ofFn] at h
  --> h : (tens (fun s => (f s).x) fun κ => K (∑ s, ↑(κ s) • (f s).g)) * vac ∈ Scal
  rw [List.map_ofFn, List.nodup_ofFn] at d
  --> d : Function.Injective ((fun x => x.x) ∘ f)
  exact every_ofFn _ fun κ π => by simpa [orbit] using (isotropic_of d h).perm π κ
end

theorem map_range {α} (m) (f : ℕ → α) : (List.range m).map f = .ofFn fun s : Fin m => f s := by apply List.ext_getElem <;> simp
theorem tn_net (m y K) : tn m y K = net 1 (slots y (.range m)) K := by rw [slots, map_range, net_ofFn]; /-> ⊢ tn m y K = tens (fun s => y ↑s) fun κ => K (∑ s, ↑(κ s) • 3 ^ ↑s) -/ rfl
theorem slots_cre {y l K} : net 1 (slots y l) K ∈ Cre := net_mem (by simp [slots, cr_cre])
theorem every_slots {m} (y) {r l : List ℕ} (h : (r ++ l).Perm (.range m)) :
    Every (slots y l) fun C => ∃ κ : Fin m → Fin 3, ∀ π, C π = code fun s : Fin m => if s.1 ∈ l then π (κ s) else 0 := by
  refine (every_list _ (h.symm.nodup List.nodup_range).of_append_right).mono fun C ⟨κ, e⟩ => ⟨(κ ·), fun π => ?_⟩
  --> C : S3 → ℕ;  x✝ : ∃ κ, C = ∑ s ∈ l.toFinset, orbit (κ s) { g := 3 ^ s, up := true, x := y s }.g
  --> κ : ℕ → Fin 3;  e : C = ∑ s ∈ l.toFinset, orbit (κ s) { g := 3 ^ s, up := true, x := y s }.g;  π : S3
  --> ⊢ C π = code fun s => if ↑s ∈ l then π ((fun x => κ ↑x) s) else 0
  rw [e, ← inter_eq_right.2 (show l.toFinset ⊆ range m from fun s k => h.subset (List.mem_append_right _ (List.mem_toFinset.1 k))), ← sum_ite_mem, sum_range, Finset.sum_apply]
  --> ⊢ ∑ c, (if ↑c ∈ l.toFinset then orbit (κ ↑c) { g := 3 ^ ↑c, up := true, x := y ↑c }.g else 0) π = …
  exact sum_congr rfl fun s _ => by by_cases k : s.1 ∈ l <;> simp [k, orbit]

variable {K : ℕ → ℕ → ℝ} {I : List ℕ} {C : S3 → Env} {n t : ℕ}

theorem Good.symm {D} (h : Good D K I n C) : |hist K I n (C 1)| ≤ 9 * 3 ^ I.length ∧ ∀ π, hist K I n (C π) = hist K I n (C 1) := by
  induction I generalizing n C with
  --> h : Good D K [] n C
  --> ⊢ |hist K [] n (C 1)| ≤ 9 * 3 ^ [].length ∧ ∀ (π : S3), hist K [] n (C π) = hist K [] n (C 1)
  | nil => exact ⟨by grw [hist, abs_mul, h.1.2.1, h.2.2.1]; norm_num, fun π => congrArg₂ (· * ·) (h.1.2.2 π) (h.2.2.2 π)⟩
  | cons t I ih =>
    --> t : ℕ
    --> ih : ∀ {C : S3 → Env} {n : ℕ}, Good D K I n C → |hist K I n (C 1)| ≤ 9 * 3 ^ I.length ∧ ∀ (π : S3), hist K I n (C π) = hist K I n (C 1)
    --> h : Good D K (t :: I) n C
    --> ⊢ |hist K (t :: I) n (C 1)| ≤ 9 * 3 ^ (t :: I).length ∧ ∀ (π : S3), hist K (t :: I) n (C π) = hist K (t :: I) n (C 1)
    simp only [Good, hist, List.length_cons, pow_succ] at h ⊢
    --> h : if 1048576 ≤ t then n ≤ 40 ∧ (∃ r, |r| ≤ 1 ∧ ∀ (π : S3), coef (cl ((t - 1048576) * 12)) (C π 2 / 3 ^ (n - em (cl ((t - 1048576) * 12)))) = r) ∧ Good D K I (n - em (cl ((t - 1048576) * 12))) fun π => lowDigits (3 ^ (n - em (cl ((t - 1048576) * 12)))) (C π) else ∀ (c : Fin 3), Good D K I n (C + orbit c (place (t / 128 % 128) + place (t % 128)))
    --> ⊢ (long)
    split_ifs at h ⊢
    --> h✝ : 1048576 ≤ t
    --> h : n ≤ 40 ∧ (∃ r, |r| ≤ 1 ∧ ∀ (π : S3), coef (cl ((t - 1048576) * 12)) (C π 2 / 3 ^ (n - em (cl ((t - 1048576) * 12)))) = r) ∧ Good D K I (n - em (cl ((t - 1048576) * 12))) fun π => lowDigits (3 ^ (n - em (cl ((t - 1048576) * 12)))) (C π)
    --> ⊢ (long)
    · obtain ⟨_, ⟨r, a, e⟩, h⟩ := h
      --> left✝ : n ≤ 40
      --> h : Good D K I (n - em (cl ((t - 1048576) * 12))) fun π => lowDigits (3 ^ (n - em (cl ((t - 1048576) * 12)))) (C π)
      --> r : ℝ;  a : |r| ≤ 1
      --> e : ∀ (π : S3), coef (cl ((t - 1048576) * 12)) (C π 2 / 3 ^ (n - em (cl ((t - 1048576) * 12)))) = r
      --> ⊢ (long)
      exact ⟨by grw [abs_mul, e, a, (ih h).1]; simp, fun π => by rw [e, e, (ih h).2]⟩
    --> h✝ : ¬1048576 ≤ t
    --> h : ∀ (c : Fin 3), Good D K I n (C + orbit c (place (t / 128 % 128) + place (t % 128)))
    --> ⊢ |∑ c, hist K I n (C 1 + ↑c • (place (t / 128 % 128) + place (t % 128)))| ≤ 9 * (3 ^ I.length * 3) ∧ ∀ (π : S3), ∑ c, hist K I n (C π + ↑c • (place (t / 128 % 128) + place (t % 128))) = ∑ c, hist K I n (C 1 + ↑c • (place (t / 128 % 128) + place (t % 128)))
    refine ⟨(abs_sum_le_sum_abs ..).trans ((sum_le_sum fun c _ => (ih (h c)).1).trans (by simp; linarith)), fun π => ?_⟩
    --> π : S3
    exact (Fintype.sum_equiv π _ _ fun c => ((ih (h c)).2 π).symm).symm

theorem leaf_near {D} (h : Good (four D) K [] n C) : Near (leaf D (C 1)) (hist K [] n (C 1)) (100 * 3 ^ 0) := by
  refine le_of_eq_of_le ?_ (h.1.1.mul h.2.1 h.1.2.1 h.2.2.1 (by norm_num))
  --> ⊢ |sv (leaf D (C 1)) - hist K [] n (C 1)| = |sv (smul (if (four D).1.1 = 0 then 9007199254740992 else kern (four D).1.1 (four D).1.2 ((fun x => C x 0) 1)) (if (four D).2.1 = 0 then 9007199254740992 else kern (four D).2.1 (four D).2.2 ((fun x => C x 1) 1))) - K 0 ((fun x => C x 0) 1) * K 1 ((fun x => C x 1) 1)|
  simp only [leaf, product_eq]
  generalize (if D 0 = 0 then _ else _ : ℕ) = x
  --> x : ℕ
  --> ⊢ |sv (if D 2 = 0 ∨ x = 0 then x else smul x (kern (D 2) (D 3) (C 1 1))) - hist K [] n (C 1)| = |sv (smul x (if D 2 = 0 then 9007199254740992 else kern (D 2) (D 3) (C 1 1))) - K 0 (C 1 0) * K 1 (C 1 1)|
  congr 2
  --> ⊢ sv (if D 2 = 0 ∨ x = 0 then x else smul x (kern (D 2) (D 3) (C 1 1))) = sv (smul x (if D 2 = 0 then 9007199254740992 else kern (D 2) (D 3) (C 1 1)))
  by_cases a : D 2 = 0
  --> a : D 2 = 0
  · exact congrArg _ (by simp [a, smul, mulhi]; /-> ⊢ x = 2 * (x / 2 / 67108864 * 67108864 + x / 2 % 67108864) + (x + 9007199254740992) % 2 -/ omega)
  --> a : ¬D 2 = 0
  by_cases b : x = 0 <;> simp [a, b, smul, mulhi, sv]

theorem evBody_near {go} (l : (t :: I).length ≤ 3 * n) (h : I ≠ [] → Evaluates K I go) : Evaluates K (t :: I) (evBody n go) := by
  intro seen ns C D J p g s
  --> seen ns : ℕ;  C : S3 → Env;  D J : ℕ → ℕ;  p : Pk J (t :: I);  g : Good (four D) K (t :: I) ns C
  --> s : ∀ (π : S3), seen = 0 ∨ seen = 1 ∧ π 0 = 0 → C π = C 1
  --> ⊢ Near (evBody n go { n := (t :: I).length, seen := seen, ns := ns, C := C 1, D := D, I := J }) (hist K (t :: I) ns (C 1)) (100 * 3 ^ (t :: I).length)
  unfold evBody
  dsimp -zeta +instances only
  extract_lets t' J' next w q v P x y
  --> t' : ℕ;  J' : ℕ → ℕ;  next : ℕ → ℕ → (ℕ → ℕ) → ℕ;  w q v : ℕ;  P : ℕ → ℕ;  x y : ℕ
  --> ⊢ Near (if 1048576 ≤ t' then if v = 0 then 0 else smul v (next seen (ns - em w) fun p => if p = 2 then C 1 2 % q else C 1 p) else sadd x y (if seen < 2 then y else next 2 ns fun p => C 1 p + 2 * P p)) (hist K (t :: I) ns (C 1)) (100 * 3 ^ (t :: I).length)
  have k seen ns C (g : Good (four D) K I ns C) (s : ∀ π, seen = 0 ∨ seen = 1 ∧ π 0 = 0 → C π = C 1) :
      Near (next seen ns (C 1)) (hist K I ns (C 1)) (100 * 3 ^ I.length) := by
    cases I
    --> l : [t].length ≤ 3 * n;  h : [] ≠ [] → Evaluates K [] go;  p : Pk J [t]
    --> g✝ : Good (four D) K [t] ns✝ C✝;  g : Good (four D) K [] ns C
    --> ⊢ Near (next seen ns (C 1)) (hist K [] ns (C 1)) (100 * 3 ^ [].length)
    exacts [leaf_near g, h nofun _ _ _ _ _ (p.pop l) g s]
  clear_value next
  have e : t' = t := p.item 0
  rw [← e, Good] at g
  --> g : if 1048576 ≤ t' then ns ≤ 40 ∧ (∃ r, |r| ≤ 1 ∧ ∀ (π : S3), coef (cl ((t' - 1048576) * 12)) (C π 2 / 3 ^ (ns - em (cl ((t' - 1048576) * 12)))) = r) ∧ Good (four D) K I (ns - em (cl ((t' - 1048576) * 12))) fun π => lowDigits (3 ^ (ns - em (cl ((t' - 1048576) * 12)))) (C π) else ∀ (c : Fin 3), Good (four D) K I ns (C + orbit c (place (t' / 128 % 128) + place (t' % 128)))
  rw [← e, hist, List.length_cons, pow_succ]
  --> ⊢ Near … (if 1048576 ≤ t' then coef (cl ((t' - 1048576) * 12)) (C 1 2 / 3 ^ (ns - em (cl ((t' - 1048576) * 12)))) * hist K I (ns - em (cl ((t' - 1048576) * 12))) (lowDigits (3 ^ (ns - em (cl ((t' - 1048576) * 12)))) (C 1)) else ∑ c, hist K I ns (C 1 + ↑c • (place (t' / 128 % 128) + place (t' % 128)))) (100 * (3 ^ I.length * 3))
  have o := one_le_pow₀ (n := I.length) (by norm_num : (1 : ℝ) ≤ 3)
  --> o : 1 ≤ 3 ^ I.length
  split_ifs at g with c <;> simp only [c, if_true, if_false]
  --> c : 1048576 ≤ t'
  --> g : ns ≤ 40 ∧ (∃ r, |r| ≤ 1 ∧ ∀ (π : S3), coef (cl ((t' - 1048576) * 12)) (C π 2 / 3 ^ (ns - em (cl ((t' - 1048576) * 12)))) = r) ∧ Good (four D) K I (ns - em (cl ((t' - 1048576) * 12))) fun π => lowDigits (3 ^ (ns - em (cl ((t' - 1048576) * 12)))) (C π)
  --> ⊢ Near (if v = 0 then 0 else …) (… * …) (100 * (3 ^ I.length * 3))
  · obtain ⟨l, ⟨r, a, e⟩, g⟩ := g
    --> l : ns ≤ 40
    --> g : Good (four D) K I (ns - em (cl ((t' - 1048576) * 12))) fun π => lowDigits (3 ^ (ns - em (cl ((t' - 1048576) * 12)))) (C π)
    --> r : ℝ;  a : |r| ≤ 1
    --> e : ∀ (π : S3), coef (cl ((t' - 1048576) * 12)) (C π 2 / 3 ^ (ns - em (cl ((t' - 1048576) * 12)))) = r
    unfold v
    --> ⊢ Near (if tv w (C 1 2 / q) = 0 then 0 else smul (tv w (C 1 2 / q)) …) … (100 * (3 ^ I.length * 3))
    rw [show q = 3 ^ (ns - em w) from pow3_eq (by omega)]
    --> ⊢ Near (if tv w (C 1 2 / 3 ^ (ns - em w)) = 0 then 0 else smul (tv w (C 1 2 / 3 ^ (ns - em w))) (next seen (ns - em w) fun p => if p = 2 then C 1 2 % 3 ^ (ns - em w) else C 1 p)) … (100 * (3 ^ I.length * 3))
    split_ifs with z
    --> z : tv w (C 1 2 / 3 ^ (ns - em w)) = 0  ⊢ Near 0 … (100 * (3 ^ I.length * 3))
    · exact .of_eq (by rw [coef, z]; /-> ⊢ sv 0 = sv 0 * … -/ simp)
    --> z : ¬tv w (C 1 2 / 3 ^ (ns - em w)) = 0
    --> ⊢ Near (smul (tv w (C 1 2 / 3 ^ (ns - em w))) …) … (100 * (3 ^ I.length * 3))
    refine (Near.of_eq (e := 0) rfl).mul (k _ _ _ g fun π h => by rw [s π h]) ((congrArg _ (e 1)).trans_le a) g.symm.1 ?_
    --> ⊢ 2 + 0 * (9 * 3 ^ I.length) + 1 * (100 * 3 ^ I.length) + 0 * (100 * 3 ^ I.length) / 2 ^ 52 ≤ 100 * (3 ^ I.length * 3)
    linarith
  --> c : ¬1048576 ≤ t'
  --> g : ∀ (c : Fin 3), Good (four D) K I ns (C + orbit c (place (t' / 128 % 128) + place (t' % 128)))
  --> ⊢ Near (sadd x y …) (∑ c, …) (100 * (3 ^ I.length * 3))
  let N v (c : Fin 3) := Near v (hist K I ns (C 1 + c.1 • P)) (100 * 3 ^ I.length)
  have f (c : Fin 3) : N (next 2 ns fun p => C 1 p + c * P p) c := k 2 _ _ (g c) (by simp)
  have m {v c} (h : N v c) (π : S3) (i : seen = 0 ∨ seen = 1 ∧ π 0 = 0) : N v (π c) := by
    have := (g c).symm.2 π
    --> this : hist K I ns ((C + orbit c (place (t' / 128 % 128) + place (t' % 128))) π) = hist K I ns ((C + orbit c (place (t' / 128 % 128) + place (t' % 128))) 1)
    rw [Pi.add_apply, s π i] at this
    --> this : hist K I ns (C 1 + orbit c … π) = …
    exact (congrArg (Near v · _) this).mpr h
  have a : N x 0 := by
    simpa [N, orbit] using k (max seen 1) _ _ (g 0) fun π h => by
      --> π : S3;  h : max seen 1 = 0 ∨ max seen 1 = 1 ∧ π 0 = 0
      --> ⊢ (C + orbit 0 (place (t' / 128 % 128) + place (t' % 128))) π = (C + orbit 0 (place (t' / 128 % 128) + place (t' % 128))) 1
      obtain h | ⟨h, z⟩ := h
      --> h : max seen 1 = 0
      · omega
      --> h : max seen 1 = 1;  z : π 0 = 0
      · simp [orbit, z, s π (by omega)]
  have b : N y 1 := by
    unfold y; split_ifs with z
    --> z : seen = 0  ⊢ N x 1
    exacts [m a (.swap 0 1) (.inl z), by simpa using f 1]
  have c : N (if seen < 2 then y else next 2 ns fun p => C 1 p + 2 * P p) 2 := by
    split_ifs
    --> h✝ : seen < 2  ⊢ N y 2
    exacts [m b (.swap 1 2) ((by omega : seen = 0 ∨ seen = 1).imp_right (⟨·, rfl⟩)), f 2]
  rw [Near, sv_sadd, Fin.sum_univ_three, add_sub_add_comm, add_sub_add_comm]
  --> ⊢ |sv x - hist K I ns (C 1 + ↑0 • …) + (sv y - hist K I ns (C 1 + ↑1 • (place (t' / 128 % 128) + place (t' % 128)))) + (sv (if seen < 2 then y else next 2 ns fun p => C 1 p + 2 * P p) - hist K I ns (C 1 + ↑2 • (place (t' / 128 % 128) + place (t' % 128))))| ≤ 100 * (3 ^ I.length * 3) / 2 ^ 52
  exact (abs_add_three ..).trans ((add_le_add_three a b c).trans_eq (by ring))

theorem evSmall_near (l : I.length ≤ 9) (z : I ≠ []) : Evaluates K I evSmall' := by
  induction I with
  --> l : [].length ≤ 9;  z : [] ≠ []  ⊢ Evaluates K [] evSmall'
  | nil => contradiction
  --> t : ℕ;  ih : I.length ≤ 9 → I ≠ [] → Evaluates K I evSmall';  l : (t :: I).length ≤ 9
  --> z : t :: I ≠ []  ⊢ Evaluates K (t :: I) evSmall'
  | cons t I ih => intro _ _ _ _ _; rw [evSmall_eq]; apply evBody_near l; /-> C✝ : S3 → Env;  D✝ J✝ : ℕ → ℕ  ⊢ I ≠ [] → Evaluates K I fun u => if { n := (t :: I).length, seen := seen✝, ns := ns✝, C := C✝ 1, D := D✝, I := J✝ }.n = 0 then 0 else evSmall' { n := { n := (t :: I).length, seen := seen✝, ns := ns✝, C := C✝ 1, D := D✝, I := J✝ }.n - 1, seen := u.seen, ns := u.ns, C := u.C, D := u.D, I := u.I } -/ exact ih (by grind)

theorem evBig_near (l : I.length ≤ 30) (z : I ≠ []) : Evaluates K I evBig' := by
  induction I with
  --> l : [].length ≤ 30;  z : [] ≠ []  ⊢ Evaluates K [] evBig'
  | nil => contradiction
  | cons t I ih =>
    --> t : ℕ;  ih : I.length ≤ 30 → I ≠ [] → Evaluates K I evBig';  l : (t :: I).length ≤ 30
    --> z : t :: I ≠ []  ⊢ Evaluates K (t :: I) evBig'
    intro _ _ _ _ _
    --> C✝ : S3 → Env;  D✝ J✝ : ℕ → ℕ
    --> ⊢ Pk J✝ (t :: I) → Good (four D✝) K (t :: I) ns✝ C✝ → (∀ (π : S3), seen✝ = 0 ∨ seen✝ = 1 ∧ π 0 = 0 → C✝ π = C✝ 1) → Near (evBig' { n := (t :: I).length, seen := seen✝, ns := ns✝, C := C✝ 1, D := D✝, I := J✝ }) (hist K (t :: I) ns✝ (C✝ 1)) (100 * 3 ^ (t :: I).length)
    rw [evBig_eq]
    by_cases c : (t :: I).length ≤ 9 <;> simp only [c, if_true, if_false]
    --> c : (t :: I).length ≤ 9
    --> ⊢ Pk J✝ (t :: I) → Good (four D✝) K (t :: I) ns✝ C✝ → … → Near (evSmall' …) (hist K (t :: I) ns✝ (C✝ 1)) (100 * 3 ^ (t :: I).length)
    · apply evSmall_near c z
    --> c : ¬(t :: I).length ≤ 9
    --> ⊢ Pk J✝ (t :: I) → Good (four D✝) K (t :: I) ns✝ C✝ → … → Near (evBody 10 (fun u => if (t :: I).length = 0 then 0 else evBig' { n := (t :: I).length - 1, seen := u.seen, ns := u.ns, C := u.C, D := u.D, I := u.I }) …) (hist K (t :: I) ns✝ (C✝ 1)) (100 * 3 ^ (t :: I).length)
    · apply evBody_near l; /-> ⊢ I ≠ [] → Evaluates K I fun u => … -/ exact ih (by grind)

end
end Dimer
end

section -- A.Ghost

set_option backward.isDefEq.respectTransparency false
namespace Dimer
noncomputable section
open Finset Numerics
variable [Geo] {O : 𝕆} {X : Fin 3 → 𝕆} {y u v n w : ℕ} {l l' : List ℕ} {S T : Finset Pt} {C : S3 → Env} {D : (ℕ × ℕ) × ℕ × ℕ}

theorem isSite.leg (h : isSite y) (u) : (u * 16384 + y) % 16384 = y ∧ (u * 16384 + y) / 16384 = u := by have := h.lt; /-> this : 0 < y ∧ y < 16384 -/ omega
theorem sh_down {κ x c} (h : O ∈ Sh κ) : an(x, c) * O ∈ Sh (kmul (kon {x} false true) κ) := sh_mul (sh_E x none (some c)) h
theorem holesOp_cons : holesOp (v :: l) = hole(pos v) * holesOp l := List.prod_cons
theorem holesOp_free {x} (h : ∀ v ∈ l, x ≠ pos v) : holesOp l ∈ Free x := list_prod_mem (List.forall_mem_map.2 fun v m => E_free (h v m))
theorem star_holesOp : star (holesOp l) = holesOp l := by
  induction l with
  --> ⊢ star (holesOp []) = holesOp []
  | nil => exact star_one _
  | cons v l ih =>
    --> v : ℕ;  ih : star (holesOp l) = holesOp l  ⊢ star (holesOp (v :: l)) = holesOp (v :: l)
    rw [holesOp_cons, star_mul, ih, star_E]
    --> ⊢ holesOp l * hole(pos v) = hole(pos v) * holesOp l
    exact Commute.list_prod_left _ _ (List.forall_mem_map.2 fun u _ => if h : pos v = pos u then h ▸ .refl _ else free_comm (E_free h) ..)
theorem fro_holesOp : fro (holesOp l) ≤ 1 := by
  induction l with
  --> ⊢ fro (holesOp []) ≤ 1
  | nil => exact fro_one
  --> v : ℕ;  ih : fro (holesOp l) ≤ 1  ⊢ fro (holesOp (v :: l)) ≤ 1
  | cons v l ih => grw [holesOp_cons, fro_mul, fro_E, ih, one_mul]

namespace Side
theorem perm (h : Side l S) (p : l.Perm l') : Side l' S :=
  ⟨fun v m => h.ok v (p.mem_iff.2 m), (p.map _).nodup h.nodup, fun x => (h.mem x).trans (p.map _).mem_iff⟩
theorem congr (h : Side l S) (e : ∀ x, x ∈ T ↔ x ∈ S) : Side l T := Finset.ext e ▸ h
theorem head (h : Side (v :: l) S) : site v ∈ S ∧ v < 2097152 ∧ isSite (v % 16384) := by simp [h.mem, h.ok]
theorem tail (h : Side (v :: l) S) : Side l (S.erase (site v)) :=
  ⟨fun v m => h.ok v (.tail _ m), h.nodup.of_cons, fun x => by have := h.nodup; have := h.mem x; /-> this✝ : (List.map site (v :: l)).Nodup;  this : x ∈ S ↔ x ∈ List.map site (v :: l)  ⊢ x ∈ S.erase (site v) ↔ x ∈ List.map site l -/ grind⟩
theorem cons (h : Side l S) (k : isSite y) (n : pos y ∉ S) (a : u < 128) : Side ((u * 16384 + y) :: l) (insert (pos y) S) := by
  have e : site (u * 16384 + y) = pos y := by rw [site, (k.leg u).1]
  exact ⟨List.forall_mem_cons.2 ⟨⟨by have := k.lt; omega, by rwa [(k.leg u).1]⟩, h.ok⟩, h.nodup.cons (by rwa [e, ← h.mem]), by simp [e, h.mem]⟩
theorem eq (h : Side l S) : S = (l.map site).toFinset := by ext; /-> a✝ : Pt  ⊢ a✝ ∈ S ↔ a✝ ∈ (List.map site l).toFinset -/ rw [h.mem, List.mem_toFinset]
theorem card (h : Side l S) : #S = l.length := by rw [h.eq, List.toFinset_card_of_nodup h.nodup, List.length_map]
theorem sum {M : Type} [AddCommMonoid M] (h : Side l S) (f : Pt → M) : ∑ i ∈ range l.length, f (site (at0 l i)) = ∑ x ∈ S, f x := by
  rw [h.eq, List.sum_toFinset _ h.nodup, List.map_map, ← sum_at0]; /-> ⊢ ∑ i ∈ range l.length, f (site (at0 l i)) = ∑ i ∈ range l.length, ((fun x => f x) ∘ site) (at0 l i) -/ rfl
theorem pos_mem (h : Side l S) (k : isSite y) : pos y ∈ S ↔ ∃ v ∈ l, v % 16384 = y := by
  rw [h.mem, List.mem_map]; /-> ⊢ (∃ a ∈ l, site a = pos y) ↔ ∃ v ∈ l, v % 16384 = y -/ exact exists_congr fun v => and_congr_right fun m => pos_inj (h.ok v m).2 k
theorem find_zero {A} (h : Side l S) (p : Pk A l) (c : l.length ≤ 3 * n) (k : isSite y) : find n A y = 0 ↔ pos y ∉ S := by
  simp [p.find_zero c k.lt.1.ne, h.pos_mem k]
theorem found {A} (h : Side l S) (p : Pk A l) (c : l.length ≤ 3 * n) (k : isSite y) (z : find n A y ≠ 0) :
    find n A y - 1 < l.length ∧ at0 l (find n A y - 1) % 16384 = y := by
  obtain e | ⟨i, e⟩ := p.find c (.of_map pos (List.map_map ▸ h.nodup)) k.lt.1.ne <;> simp [e] at z ⊢
end Side

namespace Gh
end Gh

variable {g : Gh}

theorem WF.perm (h : WF g) (p : g.A.Perm l) : WF {g with A := l} := ⟨h.A.perm p, h.B, h.H⟩
theorem Den.perm (h : Den D n g C O) (p : g.A.Perm l) : Den D n {g with A := l} C O :=
  have p := (p.map (legOf true)).append_right (g.B.map (legOf false))
  ⟨h.sh, fun l => (h.eq l).trans (net_perm p _), fun l => (every_perm p _).1 (h.good l)⟩

theorem WF.adj (h : WF g) : WF g.adj :=
  ⟨ups_kstar (V := Pt) ▸ h.B, dns_kstar (V := Pt) ▸ h.A, by simpa [Gh.adj, kstar] using h.H⟩
theorem Den.adj (h : Den D n g C O) : Den D n g.adj C (star O) :=
  have p : (g.legs.map .flip).Perm g.adj.legs := by simp only [Gh.legs, List.map_append, List.map_map]; /-> ⊢ (List.map (Leg.flip ∘ legOf true) g.A ++ List.map (Leg.flip ∘ legOf false) g.B).Perm (List.map (legOf true) g.adj.A ++ List.map (legOf false) g.adj.B) -/ exact List.perm_append_comm
  ⟨sh_star h.sh, fun l => by rw [h.eq l, star_net, star_holesOp]; /-> ⊢ (net (holesOp g.H) (List.map Leg.flip g.legs) fun E => hist g.K g.I n (C 1 + E)) = net (holesOp g.adj.H) g.adj.legs fun E => hist g.adj.K g.adj.I n (C 1 + E) -/ exact net_perm p _,
    fun l => (every_perm p _).1 ((every_map (.id _) (f := .flip) (fun _ => rfl) _).2 (h.good l))⟩

theorem WF.size (h : WF g) (o : O ∈ Sh g.κ) : Size g.A.length g.B.length O := fun _ => ⟨_, o, h.A.card, h.B.card⟩
theorem WF.holes (h : WF g) (μ) : ∀ v ∈ g.H, isSite v ∧ kmul μ g.κ (pos v) ≠ none := fun v m => by simp [h.H v m, kmul]

theorem WF.opened (h : WF g) (p : g.A.Perm (v :: l)) : WF (g.opened (v % 16384) l) := by
  have a := h.A.perm p
  --> a : Side (v :: l) (ups g.κ)
  have u x (e : x = pos (v % 16384)) : x ∈ ups g.κ := e ▸ a.head.1
  refine ⟨a.tail.congr fun x => ?_, h.B.congr fun x => ?_, List.forall_mem_cons.2 ⟨⟨a.head.2.2, by simp [Gh.opened, kmul, kon]⟩, h.holes _⟩⟩
  --> x : Pt  ⊢ x ∈ ups (g.opened (v % 16384) l).κ ↔ x ∈ (ups g.κ).erase (site v)
  all_goals replace u := u x; revert u; simp only [Gh.opened, mem_erase, site]; kinds g.κ x

theorem Den.opened (h : Den D n g C O) (w : WF g) (p : g.A.Perm (v :: l)) (c) :
    Den D n (g.opened (v % 16384) l) (C + orbit c (place (v / 16384))) (an(site v, c) * O) := by
  replace h := h.perm p
  --> h : Den D n { A := v :: l, B := g.B, H := g.H, I := g.I, κ := g.κ, K := g.K } C O
  refine ⟨sh_down h.sh, fun k => ?_, fun k => by simp only [add_assoc]; /-> k : n ≤ 40  ⊢ Every (g.opened (v % 16384) l).legs fun E => Good D (g.opened (v % 16384) l).K (g.opened (v % 16384) l).I n (C + (orbit c (place (v / 16384)) + E)) ∧ ∀ (π : S3), (C + (orbit c (place (v / 16384)) + E)) π 2 < 3 ^ n -/ exact h.good k c⟩
  --> k : n ≤ 40
  --> ⊢ an(site v, c) * O = net (holesOp (g.opened (v % 16384) l).H) (g.opened (v % 16384) l).legs fun E => hist (g.opened (v % 16384) l).K (g.opened (v % 16384) l).I n ((C + orbit c (place (v / 16384))) 1 + E)
  simp only [h.eq k, Gh.legs, Gh.opened, List.map_cons, List.cons_append, net, legOf, act_true, mul_sum, E_mul', Option.some.injEq,
    Fintype.sum_ite_eq, holesOp_cons, Pi.add_apply C, add_assoc]
  --> ⊢ (hole(site v) * net (holesOp g.H) (List.map (legOf true) l ++ List.map (legOf false) g.B) fun C_1 => hist g.K g.I n (C 1 + (↑c • place (v / 16384) + C_1))) = net (hole(pos (v % 16384)) * holesOp g.H) (List.map (legOf true) l ++ List.map (legOf false) g.B) fun E => hist g.K g.I n (C 1 + (orbit c (place (v / 16384)) 1 + E))
  refine E_net ?_ ..
  --> ⊢ ∀ l_1 ∈ List.map (legOf true) l ++ List.map (legOf false) g.B, l_1.up = true → l_1.x ≠ site v
  simpa only [List.forall_mem_append, List.forall_mem_map, legOf, true_imp_iff, Bool.false_eq_true, false_imp_iff, implies_true, and_true]
    using List.forall_mem_ne'.2 (List.nodup_cons.1 (w.A.perm p).nodup).1

theorem Den.edged (a : u < 128) (b : v < 128) (h : ∀ c, Den D n g (C + orbit c (place u) + orbit c (place v)) (X c)) :
    Den D n (g.edged (edge u v)) C (∑ c, X c) := by
  have e : ¬1048576 ≤ edge u v ∧ edge u v / 128 % 128 = u ∧ edge u v % 128 = v := by unfold edge; /-> ⊢ ¬1048576 ≤ 16384 + u * 128 + v ∧ (16384 + u * 128 + v) / 128 % 128 = u ∧ (16384 + u * 128 + v) % 128 = v -/ omega
  have o c : C + orbit c (place u) + orbit c (place v) = C + orbit c (place u + place v) := by ext; simp [orbit]; /-> x✝¹ : S3  ⊢ C x✝¹ x✝ + ↑(x✝¹ c) * place u x✝ + ↑(x✝¹ c) * place v x✝ = C x✝¹ x✝ + (↑(x✝¹ c) * place u x✝ + ↑(x✝¹ c) * place v x✝) -/ ring
  simp only [o] at h
  --> h : ∀ (c : Fin 3), Den D n g (C + orbit c (place u + place v)) (X c)
  refine ⟨sum_mem fun c _ => (h c).sh, fun k => ?_, fun k => (((h 0).good k).and (((h 1).good k).and ((h 2).good k))).mono fun E h => ⟨?_, ?_⟩⟩
  --> k : n ≤ 40
  --> ⊢ ∑ c, X c = net (holesOp (g.edged (edge u v)).H) (g.edged (edge u v)).legs fun E => hist (g.edged (edge u v)).K (g.edged (edge u v)).I n (C 1 + E)
  · simp only [Gh.edged, hist, e, if_false, net_sum, add_right_comm (C 1) _ (_ • _)]
    --> ⊢ ∑ c, X c = ∑ i, net (holesOp g.H) { A := g.A, B := g.B, H := g.H, I := edge u v :: g.I, κ := g.κ, K := g.K }.legs fun x => hist g.K g.I n (C 1 + ↑i • (place u + place v) + x)
    exact sum_congr rfl fun c _ => (h c).eq k
  --> k : n ≤ 40;  E : S3 → Env
  --> h : (Good D g.K g.I n (C + orbit 0 (place u + place v) + E) ∧ ∀ (π : S3), (C + orbit 0 (place u + place v) + E) π 2 < 3 ^ n) ∧ (Good D g.K g.I n (C + orbit 1 (place u + place v) + E) ∧ ∀ (π : S3), (C + orbit 1 (place u + place v) + E) π 2 < 3 ^ n) ∧ Good D g.K g.I n (C + orbit 2 (place u + place v) + E) ∧ ∀ (π : S3), (C + orbit 2 (place u + place v) + E) π 2 < 3 ^ n
  --> ⊢ Good D (g.edged (edge u v)).K (g.edged (edge u v)).I n (C + E)
  · simp [Gh.edged, Good, e, add_right_comm C E, Fin.forall_fin_succ, h]
  --> k : n ≤ 40;  E : S3 → Env
  --> h : (Good D g.K g.I n (C + orbit 0 (place u + place v) + E) ∧ ∀ (π : S3), (C + orbit 0 (place u + place v) + E) π 2 < 3 ^ n) ∧ (Good D g.K g.I n (C + orbit 1 (place u + place v) + E) ∧ ∀ (π : S3), (C + orbit 1 (place u + place v) + E) π 2 < 3 ^ n) ∧ Good D g.K g.I n (C + orbit 2 (place u + place v) + E) ∧ ∀ (π : S3), (C + orbit 2 (place u + place v) + E) π 2 < 3 ^ n
  --> ⊢ ∀ (π : S3), (C + E) π 2 < 3 ^ n
  · exact fun π => lt_of_le_of_lt (by simp) (h.1.2 π)

theorem WF.lowered (h : WF g) (k : isSite y) (l : u < 128) (a : pos y ∉ ups g.κ) (b : pos y ∉ dns g.κ) : WF (g.lowered u y) := by
  refine ⟨h.A.congr fun x => ?_, (h.B.cons k b l).congr fun x => ?_, fun v m => by simp [Gh.lowered, Function.update_apply, h.H v m, ite_eq_iff]⟩
  --> x : Pt  ⊢ x ∈ ups (g.lowered u y).κ ↔ x ∈ ups g.κ
  all_goals by_cases e : x = pos y <;> simp [Gh.lowered, e, mem_ups, mem_dns, mem_ups.not.1 a]

theorem Den.lowered (w : WF g) (s : isSite y) (a : pos y ∉ ups g.κ) (b : y ∉ g.H) (h : Step u (an(pos y, ·)) (Den D n g) C O) :
    Den D n (g.lowered u y) C O := by
  obtain ⟨X, h, rfl⟩ := h
  --> X : Fin 3 → 𝕆;  h : ∀ (c : Fin 3), Den D n g (C + orbit c (place u)) (X c)
  --> ⊢ Den D n (g.lowered u y) C (∑ c, (fun x => an(pos y, x)) c * X c)
  have p : (g.lowered u y).legs.Perm (⟨place u, false, pos y⟩ :: g.legs) := by
    simp only [Gh.legs, Gh.lowered, List.map_cons, legOf, site, s.leg, List.perm_middle]
  refine ⟨sum_mem fun c _ => ?_, fun k => ?_, fun k => (every_perm p _).2 fun c => by simpa only [add_assoc] using! (h c).good k⟩
  --> c : Fin 3;  x✝ : c ∈ univ  ⊢ (fun x => an(pos y, x)) c * X c ∈ Sh (g.lowered u y).κ
  · by_cases z : g.κ (pos y) = none
    --> z : g.κ (pos y) = none
    · exact sh_congr (sh_down (h c).sh) fun x => by by_cases e : x = pos y <;> simp [Gh.lowered, kmul, kon, e, z]
    --> z : ¬g.κ (pos y) = none
    · simp [sh_an (h c).sh a z]
  --> k : n ≤ 40
  --> ⊢ ∑ c, (fun x => an(pos y, x)) c * X c = net (holesOp (g.lowered u y).H) (g.lowered u y).legs fun E => hist (g.lowered u y).K (g.lowered u y).I n (C 1 + E)
  refine .trans (sum_congr rfl fun c _ => ?_) (net_perm p _).symm
  --> c : Fin 3;  x✝ : c ∈ univ
  --> ⊢ (fun x => an(pos y, x)) c * X c = (act { g := place u, up := false, x := pos y }.up { g := place u, up := false, x := pos y }.x c) (net (holesOp (g.lowered u y).H) g.legs fun C_1 => hist (g.lowered u y).K (g.lowered u y).I n (C 1 + (↑c • { g := place u, up := false, x := pos y }.g + C_1)))
  rw [(h c).eq k, E_net, map_net _ fun _ _ _ _ => act_comm .., act_false,
    ← free_comm (holesOp_free fun v m e => b ((pos_inj s (w.H v m).1).1 e ▸ m))]
  --> ⊢ (net (holesOp g.H * an(pos y, c)) g.legs fun E => hist g.K g.I n ((C + orbit c (place u)) 1 + E)) = net (holesOp (g.lowered u y).H * an(…, c)) g.legs …
  · simp only [← add_assoc]; /-> ⊢ … = net (holesOp (g.lowered u y).H * an(pos y, c)) g.legs fun C_1 => hist (g.lowered u y).K (g.lowered u y).I n (C 1 + ↑c • place u + C_1) -/ rfl
  --> ⊢ ∀ l ∈ g.legs, l.up = true → l.x ≠ pos y
  simpa only [Gh.legs, List.forall_mem_append, List.forall_mem_map, legOf, true_imp_iff, Bool.false_eq_true, false_imp_iff, implies_true, and_true]
    using List.forall_mem_ne'.2 ((w.A.mem _).not.1 a)

theorem star_pair_mul (x y : Pt) (O) : star (pair x y) * O = ∑ c, an(y, c) * (an(x, c) * O) := by simp [pair, sum_mul, mul_assoc]

variable {f : ℕ → Pt} {q : ℕ} {R R' : (S3 → Env) → 𝕆 → Prop}

theorem Pend.mono (h : Pend n f q R O) (k : ∀ C O, R C O → R' C O) : Pend n f q R' O := by
  induction q generalizing R R' with
  --> h : Pend n f 0 R O  ⊢ Pend n f 0 R' O
  | zero => exact k _ _ h
  --> ih : ∀ {R R' : (S3 → Env) → 𝕆 → Prop}, Pend n f q R O → (∀ (C : S3 → Env) (O : 𝕆), R C O → R' C O) → Pend n f q R' O
  --> h : Pend n f (q + 1) R O  ⊢ Pend n f (q + 1) R' O
  | succ q ih => exact ih h fun C O ⟨X, h, e⟩ => ⟨X, fun c => k _ _ (h c), e⟩

theorem Pend.zero (h : Pend n f q R O) (k : ∀ C O, R C O → O = 0) : O = 0 := by
  induction q generalizing R with
  --> h : Pend n f 0 R O
  | zero => exact k _ _ h
  --> ih : ∀ {R : (S3 → Env) → 𝕆 → Prop}, Pend n f q R O → (∀ (C : S3 → Env) (O : 𝕆), R C O → O = 0) → O = 0
  --> h : Pend n f (q + 1) R O
  | succ q ih => exact ih h fun C O ⟨X, h, e⟩ => by simp [e, k _ _ (h _)]

theorem pend_of {l K} (h : Every (slots f (.range q)) fun E => ∀ C, (n + q ≤ 40 → C = fun π => Pi.single 2 (E π * 3 ^ n)) →
    R C (star (net 1 (slots f l) fun i => K (E 1 + i)) * O)) : Pend n f q R (star (net 1 (slots f (.range q ++ l)) K) * O) := by
  induction q generalizing R l with
  --> h : Every (slots f (List.range 0)) fun E => ∀ (C : S3 → ℕ → ℕ), (n + 0 ≤ 40 → …) → …
  --> ⊢ Pend n f 0 R (star (net 1 (slots f (List.range 0 ++ l)) K) * O)
  | zero => simpa [Pend] using h 0 (by simp [funext_iff])
  | succ q ih =>
    --> ih : ∀ {R : (S3 → Env) → 𝕆 → Prop} {l : List ℕ}, (Every (slots f (List.range q)) fun E => ∀ (C : S3 → ℕ → ℕ), (n + q ≤ 40 → C = fun π => Pi.single 2 (E π * 3 ^ n)) → R C (star (net 1 (slots f l) fun i => K (E 1 + i)) * O)) → Pend n f q R (star (net 1 (slots f (List.range q ++ l)) K) * O)
    --> h : Every (slots f (List.range (q + 1))) fun E => ∀ (C : S3 → ℕ → ℕ), (n + (q + 1) ≤ 40 → …) → …
    --> ⊢ Pend n f (q + 1) R (star (net 1 (slots f (List.range (q + 1) ++ l)) K) * O)
    rw [List.range_succ, List.append_assoc]
    --> ⊢ Pend n f (q + 1) R (star (net 1 (slots f (List.range q ++ ([q] ++ l))) K) * O)
    rw [List.range_succ, slots, List.map_append, every_append] at h
    --> h : Every (List.map (fun s => { g := 3 ^ s, up := true, x := f s }) (List.range q)) fun C => Every (List.map (fun s => { g := 3 ^ s, up := true, x := f s }) [q]) fun D => ∀ (C_1 : S3 → ℕ → ℕ), (n + (q + 1) ≤ 40 → C_1 = fun π => Pi.single 2 ((C + D) π * 3 ^ n)) → R C_1 (star (net 1 (slots f l) fun i => K ((C + D) 1 + i)) * O)
    refine ih (h.mono fun E h C e => ⟨_, fun c => h c _ fun k => ?_, ?_⟩)
    --> E : S3 → ℕ
    --> h : Every … fun D => ∀ (C : S3 → ℕ → ℕ), (n + (q + 1) ≤ 40 → C = fun π => Pi.single 2 ((E + D) π * 3 ^ n)) → R C (star (net 1 (slots f l) fun i => K ((E + D) 1 + i)) * O)
    --> C : S3 → ℕ → ℕ;  e : n + q ≤ 40 → C = fun π => Pi.single 2 (E π * 3 ^ n);  c : Fin 3
    --> k : n + (q + 1) ≤ 40
    --> ⊢ C + orbit c (place ((80 + n + q) % 128)) = fun π => Pi.single 2 ((E + (orbit c ((fun s => { g := 3 ^ s, up := true, x := f s }) q).g + 0)) π * 3 ^ n)
    · have : (80 + n + q) % 128 = 80 + n + q ∧ (80 + n + q) / 40 = 2 ∧ (80 + n + q) % 40 = n + q ∧ 80 ≤ 80 + n + q ∧ n + q ≤ 40 := by omega
      have s := (ck_vertex (80 + n + q) (by omega)).2
      --> s : spots ((80 + n + q) % 128) = spot ((80 + n + q) % 128)
      simp only [this, spot, if_true, pow3_eq] at s e
      --> s : spots (80 + n + q) = 3 ^ (n + q);  e : True → C = fun π => Pi.single 2 (E π * 3 ^ n)
      ext π p
      --> π : S3;  p : ℕ  ⊢ (C + …) π p = Pi.single 2 … p
      by_cases z : 2 = p <;> simp [e, orbit, place, this, s, z]
      --> z : 2 = p  ⊢ E π * 3 ^ n + ↑(π c) * 3 ^ (n + q) = (E π + ↑(π c) * 3 ^ q) * 3 ^ n
      ring
    --> E : S3 → ℕ
    --> h : Every … fun D => ∀ (C : S3 → ℕ → ℕ), (n + (q + 1) ≤ 40 → C = fun π => Pi.single 2 ((E + D) π * 3 ^ n)) → R C (star (net 1 (slots f l) fun i => K ((E + D) 1 + i)) * O)
    --> C : S3 → ℕ → ℕ;  e : n + q ≤ 40 → C = fun π => Pi.single 2 (E π * 3 ^ n)
    --> ⊢ star (net 1 (slots f ([q] ++ l)) fun i => K (E 1 + i)) * O = ∑ c, (fun x => an(f q, x)) c * (star (net 1 (slots f l) fun i => K ((E + (orbit c ((fun s => { g := 3 ^ s, up := true, x := f s }) q).g + 0)) 1 + i)) * O)
    simp only [slots, List.cons_append, List.nil_append, List.map_cons, net, star_sum, sum_mul]
    --> ⊢ ∑ i, star ((act true (f q) i) (net 1 (List.map … l) fun C => K (E 1 + (↑i • 3 ^ q + C)))) * O = ∑ x, an(f q, x) * (star (net 1 (List.map (fun s => { g := 3 ^ s, up := true, x := f s }) l) fun i => K ((E + (orbit x (3 ^ q) + 0)) 1 + i)) * O)
    refine sum_congr rfl fun c _ => ?_
    --> c : Fin 3;  x✝ : c ∈ univ
    --> ⊢ star ((act true (f q) c) (net 1 … fun C => K (E 1 + (↑c • 3 ^ q + C)))) * O = an(f q, c) * (star (net 1 … fun i => K ((E + (orbit c (3 ^ q) + 0)) 1 + i)) * O)
    erw [act_true, (cre_comm (cr_cre _ _) slots_cre).eq]
    --> ⊢ star ((net 1 (slots f l) fun C => K (E 1 + (↑c • 3 ^ q + C))) * cr(f q, c)) * O = …
    simp [mul_assoc, add_assoc, orbit, slots]

theorem Den.pend (h : Den D n g 0 O) (e : Ent w) (x : Pt) :
    Pend n (x + arm w ·) (em w) (Den D (n + em w) (g.edged (1048576 + eclus w))) (star (ev w x) * O) := by
  rw [ev, tn_net, ← List.append_nil (.range _)]
  --> ⊢ Pend n (fun x_1 => x + arm w x_1) (em w) … (star (net 1 (slots (fun x_1 => x + arm w x_1) (List.range (em w) ++ [])) (coef w)) * O)
  refine pend_of ((every_slots (r := []) (l := .range (em w)) _ (.refl _)).mono fun E ⟨κ, k⟩ C c => ?_)
  --> E : S3 → ℕ;  x✝ : ∃ κ, ∀ (π : S3), E π = code fun s => if ↑s ∈ List.range (em w) then π (κ s) else 0
  --> C : S3 → ℕ → ℕ;  c : n + em w ≤ 40 → C = fun π => Pi.single 2 (E π * 3 ^ n);  κ : Fin (em w) → Fin 3
  --> k : ∀ (π : S3), E π = code fun s => if ↑s ∈ List.range (em w) then π (κ s) else 0
  --> ⊢ Den D (n + em w) (g.edged (1048576 + eclus w)) C (star (net 1 (slots (fun x_1 => x + arm w x_1) []) fun i => coef w (E 1 + i)) * O)
  simp only [List.mem_range, Fin.is_lt, if_true] at k
  --> k : ∀ (π : S3), E π = code fun s => π (κ s)
  have a (l : n + em w ≤ 40) (F : S3 → Env) (b : ∀ π, F π 2 < 3 ^ n) π :
      coef w ((C π + F π) 2 / 3 ^ n) = coef w (E 1) ∧ lowDigits (3 ^ n) (C π + F π) = F π ∧ (C π + F π) 2 < 3 ^ (n + em w) := by
    rw [c l]
    --> ⊢ coef w (((fun π => Pi.single 2 (E π * 3 ^ n)) π + F π) 2 / 3 ^ n) = coef w (E 1) ∧ lowDigits (3 ^ n) ((fun π => Pi.single 2 (E π * 3 ^ n)) π + F π) = F π ∧ ((fun π => Pi.single 2 (E π * 3 ^ n)) π + F π) 2 < 3 ^ (n + em w)
    refine ⟨?_, funext fun p => ?_, ?_⟩
    --> ⊢ coef w (((fun π => Pi.single 2 (E π * 3 ^ n)) π + F π) 2 / 3 ^ n) = coef w (E 1)
    · simpa [add_comm _ (F π 2), Nat.add_mul_div_right, Nat.div_eq_of_lt (b π), k] using! e.iso.perm π κ
    --> p : ℕ  ⊢ lowDigits (3 ^ n) ((fun π => Pi.single 2 (E π * 3 ^ n)) π + F π) p = F π p
    · by_cases z : p = 2 <;> simp [lowDigits, z, Nat.mod_eq_of_lt (b π)]
    --> ⊢ ((fun π => Pi.single 2 (E π * 3 ^ n)) π + F π) 2 < 3 ^ (n + em w)
    · grw [pow_add, ← Nat.succ_le_of_lt (k π ▸ code_lt _ : E π < 3 ^ em w)]
      --> ⊢ ((fun π => Pi.single 2 (E π * 3 ^ n)) π + F π) 2 < 3 ^ n * (E π).succ
      simp; /-> ⊢ E π * 3 ^ n + F π 2 < 3 ^ n * (E π + 1) -/ linarith [b π]
  simp only [slots, List.map_nil, net, star_smul, star_trivial, star_one, smul_one_mul, add_zero]
  --> ⊢ Den D (n + em w) (g.edged (1048576 + eclus w)) C (coef w (E 1) • O)
  have o (l : n + em w ≤ 40) := h.good (by omega)
  --> o : n + em w ≤ 40 → Every g.legs fun E => Good D g.K g.I n (0 + E) ∧ ∀ (π : S3), (0 + E) π 2 < 3 ^ n
  simp only [zero_add] at o
  --> o : n + em w ≤ 40 → Every g.legs fun E => Good D g.K g.I n E ∧ ∀ (π : S3), E π 2 < 3 ^ n
  refine ⟨Submodule.smul_mem _ _ h.sh, fun l => ?_, fun l => (o l).mono fun F b => ?_⟩
  --> l : n + em w ≤ 40
  --> ⊢ coef w (E 1) • O = net (holesOp (g.edged (1048576 + eclus w)).H) (g.edged (1048576 + eclus w)).legs fun E => hist (g.edged (1048576 + eclus w)).K (g.edged (1048576 + eclus w)).I (n + em w) (C 1 + E)
  on_goal 1 => rw [h.eq (by omega), ← net_smul]; refine net_congr ((o l).mono fun F b => ?_)
  --> F : S3 → Env;  b : Good D g.K g.I n F ∧ ∀ (π : S3), F π 2 < 3 ^ n
  --> ⊢ coef w (E 1) * hist g.K g.I n (0 1 + F 1) = hist (g.edged (1048576 + eclus w)).K (g.edged (1048576 + eclus w)).I (n + em w) (C 1 + F 1)
  all_goals simp only [Gh.edged, hist, Good, Nat.le_add_right, if_true, Nat.add_sub_cancel_left, same_cluster e.cl, Nat.add_sub_cancel,
    Pi.add_apply C, a l F b.2, Pi.zero_apply, zero_add]
  --> ⊢ (n + em w ≤ 40 ∧ (∃ r, |r| ≤ 1 ∧ ∀ (π : S3), coef w (E 1) = r) ∧ Good D g.K g.I n fun π => F π) ∧ ∀ (π : S3), True
  exact ⟨⟨l, ⟨_, k 1 ▸ e.abs_coef _, fun _ => rfl⟩, b.1⟩, by simp⟩

end
end Dimer
end

section -- A.Prob

namespace Dimer
noncomputable section
open Finset Chance MeasureTheory ProbabilityTheory ENNReal

variable {I J K : ℕ → Prop} {f h : Draw → ℕ} {F : ℕ → Draw → ℕ} {b c j n : ℕ} {v w : ℝ}

theorem known_le : known I ≤ MeasurableSpace.pi := iSup₂_le fun k _ => (measurable_pi_apply k).comap_le
theorem known_mono (h : ∀ i, I i → J i) : known I ≤ known J := biSup_mono fun _ => h _
theorem known_eval (k : List ℕ × ℕ) (h : I (k.1.headD k.2)) : Measurable[known I] fun d : Draw => d k :=
  .of_comap_le (le_iSup₂_of_le k h le_rfl)
theorem known_uniform (j) : Measurable[known (· = j)] (uniform · j) := measurable_subtype_coe.comp (known_eval ([], j) rfl)

theorem known_indep {X Y : Draw → ℝ≥0∞} (i : ∀ i, J i → ¬K i) (x : Measurable[known J] X) (y : Measurable[known K] Y) :
    ∫⁻ d, X d * Y d ∂law = (∫⁻ d, X d ∂law) * ∫⁻ d, Y d ∂law :=
  lintegral_mul_eq_lintegral_mul_lintegral_of_independent_measurableSpace known_le known_le
    (indep_iSup_of_disjoint (fun k => (measurable_pi_apply k).comap_le) (iIndepFun_infinitePi fun _ => measurable_id)
      (Set.disjoint_left.2 fun _ => i _)) x y

namespace Spends

theorem const (h : c + v ≤ b) : Spends I b v fun _ => c :=
  ⟨by linarith, measurable_const, by simpa using ofReal_le_ofReal (le_sub_iff_add_le.2 h)⟩
theorem zero (h : v ≤ b) : Spends I b v fun _ => 0 := const (by simpa)
theorem all (h : v ≤ 0 := by simp) : Spends I b v fun _ => b := const (by simpa)
theorem sub (h : v ≤ b) (k : v ≤ c) : Spends I b v fun _ => b - c := const <| by
  --> ⊢ ↑(b - c) + v ≤ ↑b
  obtain l | l := le_total b c <;> simp [Nat.sub_eq_zero_of_le, l] <;> linarith
theorem mono (h : Spends I c w f) (k : c - w ≤ b - v) : Spends I b v f :=
  ⟨by linarith [h.le], h.meas, h.mean.trans (ofReal_le_ofReal k)⟩
theorem congr (e : ∀ d, f d = h d) (k : Spends I b v h) : Spends I b v f := funext e ▸ k
theorem less (h : Spends I b w f) (k : v ≤ w) : Spends I b v f := h.mono (by linarith)
theorem widen (h : Spends J b v f) (k : ∀ i, J i → I i := by intros; omega) : Spends I b v f :=
  ⟨h.le, h.meas.mono (known_mono k) le_rfl, h.mean⟩
theorem ite {p : Prop} {_ : Decidable p} (x : p → Spends I b v f) (y : ¬p → Spends I b v h) :
    Spends I b v fun d => if p then f d else h d := by by_cases k : p <;> simp [*]

theorem part (h : Spends J b v f) (k : I j) : Spends I b v fun d => f (part d j) :=
  have m := h.meas.mono known_le le_rfl
  ⟨h.le, m.comp (@measurable_pi_lambda _ _ _ (known I) _ _ fun i => known_eval (j :: i.1, i.2) k),
    ((law_part j).lintegral_comp (measurable_from_nat.comp m)).trans_le h.mean⟩

theorem bind (m : Measurable[known J] h) {c : ℕ → ℕ} {w : ℕ → ℝ} (s : ∀ u, Spends K (c u) (w u) (F u))
    (i : ∀ i, (J i ∨ K i → I i) ∧ (J i → ¬K i)) (l : v ≤ b)
    (e : ∫⁻ d, .ofReal (c (h d) - w (h d)) ∂law ≤ .ofReal (b - v)) : Spends I b v (andThen h F) := by
  refine ⟨l, ?_, le_trans ?_ e⟩
  --> ⊢ Measurable (andThen h F)
  · let := known I
    exact (measurable_from_prod_countable_right (f := F.uncurry) fun u => ((s u).widen fun j h => (i j).1 (.inr h)).meas).comp
      ((m.mono (known_mono fun j h => (i j).1 (.inl h)) le_rfl).prodMk measurable_id)
  --> ⊢ ∫⁻ (d : Draw), ↑(andThen h F d) ∂law ≤ ∫⁻ (d : Draw), ENNReal.ofReal (↑(c (h d)) - w (h d)) ∂law
  have a u := (@measurable_from_nat ℝ≥0∞ ENNReal.measurableSpace (f := fun n => if u = n then (1 : ℝ≥0∞) else 0)).comp m
  --> a : ∀ (u : ℕ), Measurable ((fun n => if u = n then 1 else 0) ∘ h)
  have this (G : ℕ → Draw → ℝ≥0∞) (g : ∀ u, Measurable[known K] (G u)) := (lintegral_tsum (μ := law) fun u =>
    (((a u).mono known_le le_rfl).mul ((g u).mono known_le le_rfl)).aemeasurable).trans <| tsum_congr fun u =>
      known_indep (fun j => (i j).2) (a u) (g u)
  --> this : ∀ (G : ℕ → Draw → ℝ≥0∞), (∀ (u : ℕ), Measurable (G u)) → ∫⁻ (a : Draw), ∑' (i : ℕ), ((fun n => if i = n then 1 else 0) ∘ h * G i) a ∂law = ∑' (b : ℕ), (∫⁻ (d : Draw), ((fun n => if b = n then 1 else 0) ∘ h) d ∂law) * ∫⁻ (d : Draw), G b d ∂law
  simp only [Function.comp, Pi.mul_apply, boole_mul, tsum_ite_eq] at this
  --> this : ∀ (G : ℕ → Draw → ℝ≥0∞), (∀ (u : ℕ), Measurable (G u)) → ∫⁻ (a : Draw), G (h a) a ∂law = ∑' (b : ℕ), (∫⁻ (d : Draw), if b = h d then 1 else 0 ∂law) * ∫⁻ (d : Draw), G b d ∂law
  rw [this (fun u _ => .ofReal (c u - w u)) fun _ => measurable_const]
  --> ⊢ … ≤ ∑' (b : ℕ), (∫⁻ (d : Draw), if b = h d then 1 else 0 ∂law) * ∫⁻ (d : Draw), ENNReal.ofReal (↑(c b) - w b) ∂law
  refine (this (F · ·) fun u => measurable_from_nat.comp (s u).meas).trans_le ?_
  --> ⊢ ∑' (b : ℕ), … * ∫⁻ (d : Draw), ↑(F b d) ∂law ≤ ∑' (b : ℕ), (∫⁻ (d : Draw), if b = h d then 1 else 0 ∂law) * …
  gcongr 2 with u
  --> u : ℕ  ⊢ ∫⁻ (d : Draw), ↑(F u d) ∂law ≤ ∫⁻ (d : Draw), ENNReal.ofReal (↑(c u) - w u) ∂law
  simpa using (s u).mean

theorem seq (x : Spends J b v h) (y : ∀ u, Spends K (u + c) w (F u))
    (i : ∀ i, (J i ∨ K i → I i) ∧ (J i → ¬K i) := by intros; omega) : Spends I (b + c) (v + w) (andThen h F) := by
  have l : w ≤ c := by simpa using (y 0).le
  refine bind x.meas y i (by simpa using add_le_add x.le l) ?_
  --> ⊢ ∫⁻ (d : Draw), ENNReal.ofReal (↑(h d + c) - w) ∂law ≤ ENNReal.ofReal (↑(b + c) - (v + w))
  simp only [Nat.cast_add, add_sub_add_comm, ofReal_add (sub_nonneg.2 x.le) (sub_nonneg.2 l)]
  --> ⊢ ∫⁻ (d : Draw), ENNReal.ofReal (↑(h d) + ↑c - w) ∂law ≤ ENNReal.ofReal (↑b - v) + ENNReal.ofReal (↑c - w)
  simpa [add_sub_assoc, ofReal_add, l, lintegral_add_right] using x.mean

theorem draw (K) (w : ℕ → ℝ) (p : 0 < n) (s : ∀ u < n, Spends K b (w u) (F u)) (e : n * v ≤ ∑ u ∈ range n, w u)
    (i : ∀ i, (i = j ∨ K i → I i) ∧ (i = j → ¬K i) := by intros; omega) : Spends I b v (andThen (randint · j n) F) := by
  have r d := randint_lt d j p
  --> r : ∀ (d : Draw), randint d j n < n
  have q : (0 : ℝ) < n := by simpa
  rw [show andThen (randint · j n) F = andThen (randint · j n) fun u => F (u % n) from funext fun d => by simp [andThen, randint]]
  --> ⊢ Spends I b v (andThen (fun x => randint x j n) fun u => F (u % n))
  refine bind ((measurable_from_nat (f := … (left out)
    (by simpa [q] using e.trans (sum_le_sum fun u h => (s u (mem_range.1 h)).le)) ?_
  --> ⊢ ∫⁻ (d : Draw), ENNReal.ofReal (↑b - w (randint d j n % n)) ∂law ≤ ENNReal.ofReal (↑b - v)
  have m u : MeasurableSet {d | randint d j n = u} := measurable_randint j n (.singleton u)
  trans ∫⁻ d, ∑ u ∈ range n, {d | randint d j n = u}.indicator (fun _ => .ofReal (b - w u)) d ∂law
  --> ⊢ … ≤ ∫⁻ (d : Draw), ∑ u ∈ range n, {d | randint d j n = u}.indicator (fun x => ENNReal.ofReal (↑b - w u)) d ∂law
  · simp [Set.indicator, r, Nat.mod_eq_of_lt]
  --> ⊢ ∫⁻ (d : Draw), ∑ u ∈ range n, {d | randint d j n = u}.indicator (fun x => ENNReal.ofReal (↑b - w u)) d ∂law ≤ ENNReal.ofReal (↑b - v)
  rw [lintegral_finsetSum _ fun u _ => measurable_const.indicator (m u), sum_congr rfl fun u h => by
    --> u : ℕ;  h : u ∈ range n
    --> ⊢ ∫⁻ (a : Draw), {d | randint d j n = u}.indicator (fun x => ENNReal.ofReal (↑b - w u)) a ∂law = ?m.210 u
    rw [lintegral_indicator_const (m u), ← ofReal_measureReal, law_randint j (mem_range.1 h), ← ofReal_mul' (by positivity)],
    ← ofReal_sum_of_nonneg fun u h => by simp [q, (s u (mem_range.1 h)).le], ← sum_mul]
  --> ⊢ ENNReal.ofReal ((∑ i ∈ range n, (↑b - w i)) * (1 / ↑n)) ≤ ENNReal.ofReal (↑b - v)
  refine ofReal_le_ofReal ?_
  --> ⊢ (∑ i ∈ range n, (↑b - w i)) * (1 / ↑n) ≤ ↑b - v
  simp [mul_inv_le_iff₀ q]
  --> ⊢ ↑n * ↑b ≤ (↑b - v) * ↑n + ∑ x ∈ range n, w x
  linarith

theorem choose {N φ S m} (K) (h : Hits N φ S m) (w : ℕ → ℝ) (p : 0 < n) (l : N ≤ n)
    (s : ∀ u < N, φ u ∈ S → m (φ u) ≠ 0 → Spends K b (w (φ u)) (F u)) (e : n * v ≤ ∑ i ∈ S, m i * w i)
    (i : ∀ i, (i = j ∨ K i → I i) ∧ (i = j → ¬K i) := by intros; omega) :
    Spends I b v (andThen (randint · j n) fun u d => if N ≤ u then b else F u d) := by
  refine draw K (fun u => if u ∈ range N then w (φ u) else 0) p (fun u _ => ite (fun k => all (by simp [k.not_gt])) fun k => ?_) ?_ i
  --> u : ℕ;  x✝ : u < n;  k : ¬N ≤ u  ⊢ Spends K b (if u ∈ range N then w (φ u) else 0) (F u)
  · rw [not_le] at k
    --> k : u < N
    simpa [k] using s u k (h.mem k).1 (h.mem k).2
  --> ⊢ ↑n * v ≤ ∑ u ∈ range n, if u ∈ range N then w (φ u) else 0
  · rwa [sum_ite_mem, inter_eq_right.2 (range_mono l), h]

theorem choose' {φ S m} (K) (h : Hits n φ S m) (w : ℕ → ℝ) (p : 0 < n)
    (s : ∀ u < n, φ u ∈ S → Spends K b (w (φ u)) (F u)) (e : n * v ≤ ∑ i ∈ S, m i * w i)
    (i : ∀ i, (i = j ∨ K i → I i) ∧ (i = j → ¬K i) := by intros; omega) : Spends I b v (andThen (randint · j n) F) :=
  draw K _ p (fun u k => s u k (h.mem k).1) (e.trans (h w).ge) i

theorem plus (x : Spends I c w h) (y : Spends I b v f) : Spends I (b + c) (v + w) fun d => h d + f d := by
  refine ⟨by simpa using add_le_add y.le x.le, (measurable_from_prod_countable_right (f := fun p : ℕ × ℕ => p.1 + p.2) fun _ => measurable_from_nat).comp (x.meas.prodMk y.meas), ?_⟩
  --> ⊢ ∫⁻ (d : Draw), ↑(h d + f d) ∂law ≤ ENNReal.ofReal (↑(b + c) - (v + w))
  simp only [Nat.cast_add]
  --> ⊢ ∫⁻ (d : Draw), ↑(h d) + ↑(f d) ∂law ≤ ENNReal.ofReal (↑b + ↑c - (v + w))
  grw [lintegral_add_left (by exact measurable_from_nat.comp (x.meas.mono known_le le_rfl)), x.mean, y.mean, add_comm, ← ofReal_add (sub_nonneg.2 y.le) (sub_nonneg.2 x.le), add_sub_add_comm]

theorem cap (s : Spends I b v f) (k : w ≤ max v 0) : Spends I b w fun d => min (f d) b := by
  have a {v h} (t : Spends I b v h) (l : ∀ d, min (f d) b ≤ h d) : Spends I b v fun d => min (f d) b :=
    ⟨t.le, (measurable_from_nat (f := (min · b))).comp s.meas, (lintegral_mono fun d => Nat.cast_le.2 (l d)).trans t.mean⟩
  exact (le_max_iff.1 k).elim (a s (by simp)).less (a .all (by simp)).less
end Spends

theorem Spends.spread (K) (p : 0 < n) (s : Spread K n b (n * v) F)
    (i : ∀ i, (i = j ∨ K i → I i) ∧ (i = j → ¬K i) := by intros; omega) : Spends I b v (andThen (randint · j n) F) :=
  s.elim fun w h => .draw K w p h.2 h.1 i

namespace Spread
variable {G : ℕ → Draw → ℕ} {m : ℕ}
theorem less (h : Spread I n b w F) (k : v ≤ w) : Spread I n b v F := h.imp fun _ => .imp_left k.trans
theorem const (h : 0 < n → Spends I b v f) : Spread I n b (n * v) fun _ => f := ⟨fun _ => v, by simp, fun _ l => h l.pos⟩
theorem upto (l : m ≤ n) (h : Spread I m b v F) : Spread I n b v fun u d => if m ≤ u then b else F u d := by
  obtain ⟨w, e, s⟩ := h
  --> w : ℕ → ℝ;  e : v ≤ ∑ u ∈ range m, w u;  s : ∀ u < m, Spends I b (w u) (F u)
  refine ⟨fun u => if m ≤ u then 0 else w u, ?_, fun u _ => .ite (fun k => .all (by simp [k])) fun k => by simpa [k] using s u (by omega)⟩
  --> ⊢ v ≤ ∑ u ∈ range n, (fun u => if m ≤ u then 0 else w u) u
  rwa [eventually_constant_sum (fun _ k => if_pos k) l, sum_ite_of_false (by simp)]
theorem add (h : Spread I m b v F) (k : Spread I n b w G) : Spread I (m + n) b (v + w) fun u d => if u < m then F u d else G (u - m) d := by
  obtain ⟨⟨x, e, s⟩, y, f, t⟩ := And.intro h k
  --> x : ℕ → ℝ;  e : v ≤ ∑ u ∈ range m, x u;  s : ∀ u < m, Spends I b (x u) (F u);  y : ℕ → ℝ
  --> f : w ≤ ∑ u ∈ range n, y u;  t : ∀ u < n, Spends I b (y u) (G u)
  refine ⟨fun u => if u < m then x u else y (u - m), ?_, fun u _ => .ite (fun k => by simpa [k] using s u) fun k => by simpa [k] using t _ (by omega)⟩
  --> ⊢ v + w ≤ ∑ u ∈ range (m + n), (fun u => if u < m then x u else y (u - m)) u
  rw [sum_range_add, sum_ite_of_true (by simp)]
  --> ⊢ v + w ≤ ∑ x_1 ∈ range m, x x_1 + ∑ x_1 ∈ range n, if m + x_1 < m then x (m + x_1) else y (m + x_1 - m)
  simpa using add_le_add e f
theorem grid {F : ℕ → ℕ → Draw → ℕ} {φ S k} (h : Hits m φ S k) (w : ℕ → ℝ) (s : ∀ i ∈ S, k i ≠ 0 → Spread I n b (w i) (F i)) :
    Spread I (m * n) b (∑ i ∈ S, k i * w i) fun u => F (φ (u / n)) (u % n) := by
  choose! x e s using fun u (l : u < m) => (h.mem l).elim (s _)
  --> x : ℕ → ℕ → ℝ;  e : ∀ u < m, w (φ u) ≤ ∑ u_1 ∈ range n, x u u_1
  --> s : ∀ u < m, ∀ u_1 < n, Spends I b (x u u_1) (F (φ u) u_1)
  refine ⟨fun u => x (u / n) (u % n), ?_, fun u l => s _ (Nat.div_lt_of_lt_mul (mul_comm m n ▸ l)) _ (u.mod_lt (Nat.pos_of_mul_pos_left l.pos))⟩
  --> ⊢ ∑ i ∈ S, ↑(k i) * w i ≤ ∑ u ∈ range (m * n), (fun u => x (u / n) (u % n)) u
  simp only [← h w, sum_grid, grid_eq]
  --> ⊢ ∑ u ∈ range m, w (φ u) ≤ ∑ x_1 ∈ range m, ∑ x_2, x x_1 ↑x_2
  exact sum_le_sum fun u l => (e u (mem_range.1 l)).trans (sum_range _).le
theorem lt {l} (h : 0 < l → Spends I b v f) : Spread I n b ((min l n : ℕ) * v) fun u d => if l ≤ u then b else f d :=
  (upto (min_le_right l n) (const fun k => h (by omega))).imp fun _ => .imp_right fun s u k => by simpa [k.not_ge] using s u k
end Spread

end
end Dimer
end

section -- A.State


set_option backward.isDefEq.respectTransparency false
namespace Dimer
noncomputable section
open Finset Numerics Chance
variable [Geo] {O : 𝕆} {g : Gh} {l l' : List ℕ} {A B H I A' : ℕ → ℕ} {a b h ni m i k r u v x y : ℕ} {D : (ℕ × ℕ) × ℕ × ℕ} {n : Cap} {s : St}

theorem edge_item (a : u < 128) (b : v < 128) : 0 < edge u v ∧ edge u v < 2097152 := by unfold edge; /-> ⊢ 0 < 16384 + u * 128 + v ∧ 16384 + u * 128 + v < 2097152 -/ omega

namespace Conc'
variable (c : Conc' A B H I a b h ni g l)
include c

theorem opened (p : g.A.Perm (v :: l')) (k : Pk A' l') : Conc' A' B (push (v % 16384) H) I (a - 1) b (h + 1) ni (g.opened (v % 16384) l') l' :=
  ⟨c.wf.opened p, k, c.B, c.H.push ⟨(c.wf.A.perm p).head.2.2.lt.1, by omega⟩, c.I, by simp [Gh.opened, ← c.len.1, c.len.2, p.length_eq]⟩
theorem edged (k : 0 < v ∧ v < 2097152) : Conc' A B H (push v I) a b h (ni + 1) (g.edged v) l :=
  ⟨⟨c.wf.A, c.wf.B, c.wf.H⟩, c.A, c.B, c.H, c.I.push k, by simp [Gh.edged, c.len]⟩
theorem lowered (k : isSite y) (i : u < 128) (e : pos y ∉ ups g.κ) (f : pos y ∉ dns g.κ) :
    Conc' A (push (u * 16384 + y) B) H I a (b + 1) h ni (g.lowered u y) l :=
  ⟨c.wf.lowered k i e f, c.A, c.B.push (by have := k.lt; omega), c.H, c.I, by simp [Gh.lowered, c.len]⟩
theorem front (p : g.A.Perm (v :: l')) (k : Pk A' l') : Conc' A' B H I a b h ni {g with A := v :: l'} l' :=
  ⟨c.wf.perm p, k, c.B, c.H, c.I, p.length_eq ▸ c.len⟩
theorem label (m : v ∈ g.A) : v / 16384 < 128 := by have := (c.wf.A.ok v m).1; /-> this : v < 2097152 -/ omega
theorem cards : #(ups g.κ) = a ∧ #(dns g.κ) = b := by simp [c.wf.A.card, c.wf.B.card, c.len]
theorem size (o : O ∈ Sh g.κ) : Size a b O := fun _ => ⟨_, o, c.cards⟩

theorem blocked (s : isSite y) (p : b ≤ 3 * m) (q : h ≤ 3 * k) :
    if find m B y + find k H y ≠ 0 then g.κ (pos y) ≠ none else pos y ∉ dns g.κ ∧ y ∉ g.H := by
  have e : find k H y = 0 ↔ y ∉ g.H := by
    rw [c.H.find_zero (by simpa [c.len]) s.lt.1.ne, ← List.forall_mem_ne']
    --> ⊢ (∀ v ∈ g.H, v % 16384 ≠ y) ↔ ∀ a' ∈ g.H, ¬a' = y
    exact forall₂_congr fun v m => by rw [Nat.mod_eq_of_lt (c.wf.H v m).1.lt.2]
  simp only [Ne, Nat.add_eq_zero_iff, e, c.wf.B.find_zero c.B (c.len.2.1 ▸ p) s, mem_dns]
  --> ⊢ if ¬(¬Option.any (fun x => x.2) (g.κ (pos y)) = true ∧ y ∉ g.H) then ¬g.κ (pos y) = none else ¬Option.any (fun x => x.2) (g.κ (pos y)) = true ∧ y ∉ g.H
  have := c.wf.H y
  --> this : y ∈ g.H → isSite y ∧ g.κ (pos y) ≠ none
  clear * - this
  grind
end Conc'

section
variable (c : Conc s g l) (e : g.A = s.x :: l) (o : Den D m g 0 O)
include c e

theorem Conc'.side : Side (s.x :: l) (ups g.κ) := e ▸ c.wf.A
theorem Conc'.length : l.length + 1 = s.a := by simp [← c.len.1, e]
theorem Conc'.other (k : i < l.length) : site (at0 l i) ≠ site s.x ∧ site (at0 l i) ∈ ups g.κ :=
  mem_erase.1 (((c.side e).tail.mem _).2 (List.mem_map_of_mem (at0_mem k)))
include o

theorem joined_ok (k : i < l.length) (f : l.length ≤ 3 * n.A) : let X := star (pair (site s.x) (site (at0 l i))) * O
    Conc (joined n s i (at0 l i)) (g.joined s.x l i) (l.eraseIdx i) ∧ Den D m (g.joined s.x l i) 0 X ∧ fro X ≤ fro O * fx 1816187 := by
  have p := List.Perm.of_eq e
  --> p : g.A.Perm (s.x :: l)
  have a := c.label (v := s.x) (by simp [e])
  --> a : s.x / 16384 < 128
  have b := c.label (v := at0 l i) (by simp [e, at0_mem k])
  --> b : at0 l i / 16384 < 128
  refine ⟨((c.opened p c.A).opened (at0_perm k) (c.A.erase f i)).edged (edge_item a b), ?_,
    ((pair_step (c.other e k).1.symm o.sh (c.side e).head.1).2.1 (c.other e k).2).2⟩
  --> ⊢ Den D m (g.joined s.x l i) 0 (star (pair (site s.x) (site (at0 l i))) * O)
  rw [star_pair_mul]
  --> ⊢ Den D m (g.joined s.x l i) 0 (∑ c, an(site (at0 l i), c) * (an(site s.x, c) * O))
  exact .edged a b fun d => (o.opened c.wf p d).opened (c.wf.opened p) (at0_perm k) d

theorem hopped_ok (k : isSite y) (ne : pos y ≠ site s.x) (f : s.a ≤ 3 * n.A ∧ s.b ≤ 3 * n.A ∧ s.h ≤ 3 * n.H) :
    let X := star (pair (site s.x) (pos y)) * O
    (find n.A s.A y = 0 ↔ pos y ∉ ups g.κ) ∧ (taken n s y → pos y ∉ ups g.κ → X = 0) ∧
    (¬taken n s y → pos y ∉ ups g.κ ∧ Conc (hopped s y) (g.hopped s.x l y) l ∧ Den D m (g.hopped s.x l y) 0 X ∧ fro X ≤ fro O) := by
  have p := List.Perm.of_eq e
  --> p : g.A.Perm (s.x :: l)
  have a := (c.side e).tail.find_zero (n := n.A) c.A (by have := c.length e; omega) k
  --> a : find n.A s.A y = 0 ↔ pos y ∉ (ups g.κ).erase (site s.x)
  have b := c.blocked k f.2.1 f.2.2
  --> b : if find n.A s.B y + find n.H s.H y ≠ 0 then g.κ (pos y) ≠ none else pos y ∉ dns g.κ ∧ y ∉ g.H
  rw [mem_erase, and_iff_right ne] at a
  --> a : find n.A s.A y = 0 ↔ pos y ∉ ups g.κ
  refine ⟨a, fun t u => ?_, fun t => ?_⟩
  --> t : taken n s y;  u : pos y ∉ ups g.κ  ⊢ star (pair (site s.x) (pos y)) * O = 0
  · rw [if_pos (t.resolve_left (not_not.2 (a.2 u)))] at b
    --> b : g.κ (pos y) ≠ none
    simp [pair_comm _ (pos y), star_pair_mul, sh_an o.sh u b]
  --> t : ¬taken n s y
  --> ⊢ pos y ∉ ups g.κ ∧ … ∧ Den D m (g.hopped s.x l y) 0 (star (pair (site s.x) (pos y)) * O) ∧ fro (star (pair (site s.x) (pos y)) * O) ≤ fro O
  rw [taken, not_or, not_not, a] at t
  --> t : pos y ∉ ups g.κ ∧ ¬find n.A s.B y + find n.H s.H y ≠ 0
  rw [if_neg t.2] at b
  --> b : pos y ∉ dns g.κ ∧ y ∉ g.H
  have u : pos y ∉ ups (g.opened (s.x % 16384) l).κ ∧ pos y ∉ dns (g.opened (s.x % 16384) l).κ := by
    simpa [mem_ups, mem_dns, Gh.opened, kmul, kon, show pos y ≠ pos _ from ne] using And.intro t.1 b.1
  refine ⟨t.1, (c.opened p c.A).lowered k (c.label (by simp [e])) u.1 u.2, ?_, ((pair_step ne.symm o.sh (c.side e).head.1).2.2 t.1).2⟩
  --> ⊢ Den D m (g.hopped s.x l y) 0 (star (pair (site s.x) (pos y)) * O)
  exact .lowered (c.wf.opened p) k u.1 (List.not_mem_cons_of_ne_of_not_mem (mt (congrArg pos) ne) b.2) ⟨_, o.opened c.wf p, star_pair_mul ..⟩
end

theorem sum_slice (S x O) : avg (num x * O) - slice S x O 2 = slice S x O 0 + ∑ i ∈ range 4, slice S x O (2 * i + 4) := by
  simp only [sum_range_succ, sum_range_zero, zero_add]
  --> ⊢ avg (num x * O) - slice S x O 2 = slice S x O 0 + (slice S x O (2 * 0 + 4) + slice S x O (2 * 1 + 4) + slice S x O (2 * 2 + 4) + slice S x O (2 * 3 + 4))
  simp only [avg_num, slice, sum_div, ← sum_add_distrib, ← sum_sub_distrib]
  refine sum_congr rfl fun k l => ?_
  --> k : ℕ;  l : k ∈ range NE
  --> ⊢ heft (ent k) * avg (star (ev (ent k) x) * O) - ↑(emass (ent k)) * routed S x O 2 k / 2 ^ 40 = ↑(emass (ent k)) * routed S x O 0 k / 2 ^ 40 + (↑(emass (ent k)) * routed S x O (2 * 0 + 4) k / 2 ^ 40 + ↑(emass (ent k)) * routed S x O (2 * 1 + 4) k / 2 ^ 40 + ↑(emass (ent k)) * routed S x O (2 * 2 + 4) k / 2 ^ 40 + ↑(emass (ent k)) * routed S x O (2 * 3 + 4) k / 2 ^ 40)
  have : ∃ h < 6, route S x (ent k) = 2 * h := ⟨route S x (ent k) / 2, by have := (ent_mem l).m.ex; unfold route; /-> this : ∃ h < 5, em (ent k) = 2 * h + 2  ⊢ (if #(sites (ent k) x ∩ S) = em (ent k) ∧ (em (ent k) = 2 ∨ #S ≤ 12) then em (ent k) else 0) / 2 < 6 ∧ (if #(sites (ent k) x ∩ S) = em (ent k) ∧ (em (ent k) = 2 ∨ #S ≤ 12) then em (ent k) else 0) = 2 * ((if #(sites (ent k) x ∩ S) = em (ent k) ∧ (em (ent k) = 2 ∨ #S ≤ 12) then em (ent k) else 0) / 2) -/ split_ifs <;> omega⟩
  obtain ⟨h, l, e⟩ := this
  --> h : ℕ;  l : h < 6;  e : route S x (ent k) = 2 * h
  interval_cases h <;> simp [routed, e, heft] <;> ring

theorem signed_le {x y c : ℝ} (n : ℕ) (h : |x| ≤ y) (p : 0 ≤ c := by positivity) : (-1) ^ n * c * x ≤ c * y := by
  grw [le_abs_self (_ * x), abs_mul, abs_mul, h, abs_neg_one_pow, one_mul, abs_of_nonneg p]

theorem fee_ge (s : St) : 8 * fx s.nb ≤ fee s := by
  have := cast_div_gt s.nb 131072
  --> this : ↑s.nb / ↑131072 < ↑(s.nb / 131072) + 1
  push_cast [fx, fee] at *
  --> this : ↑s.nb / 131072 < ↑(s.nb / 131072) + 1  ⊢ 8 * (↑s.nb / 1048576) ≤ ↑(s.nb / 131072) + 1
  linarith

section
variable {go : St → ℕ} {F : Draw → St} {v : ℝ} {J : ℕ → Prop} (G : Go n go)
include G
theorem Go.call (r : Roomy n (F 0)) (l : v ≤ b) (w : Worth (F 0) v) (e : ∀ d, F d = {F 0 with d, bud := b} := by exact fun _ => rfl)
    (j : ∀ i, (F 0).j ≤ i → J i := by exact fun _ => id) : Spends J b v fun d => go (F d) := by
  obtain rfl : (F 0).bud = b := congrArg St.bud (e 0)
  --> ⊢ Spends J (F 0).bud v fun d => go (F d)
  exact funext (congrArg go <| e ·) ▸ (G _ r w l).widen j

theorem Go.child (r : Roomy n (F 0)) (l : v ≤ b) (j : J i) (w : Worth (F 0) v)
    (e : ∀ d, F d = {F 0 with d := part d i, bud := b} := by exact fun _ => rfl) : Spends J b v fun d => go (F d) := by
  obtain rfl : (F 0).bud = b := congrArg St.bud (e 0)
  --> ⊢ Spends J (F 0).bud v fun d => go (F d)
  exact funext (congrArg go <| e ·) ▸ (G _ r w l).part j

theorem Go.pay (r : Roomy n (F 0)) (p : k ≤ b) (l : v ≤ b) (i) (j : J i) (w : Worth (F 0) (v - k))
    (e : ∀ d, F d = {F 0 with d := part d i, bud := b - k} := by exact fun _ => rfl) : Spends J b v fun d => go (F d) :=
  (G.child r (by simpa [p]) j w e).mono (by simp [p])
end

theorem round_le {x y c d e f : ℝ} (n : ℕ) (h : |x| ≤ y) (k : c ≤ d ∧ d ≤ c + e) (l : e * y ≤ f) : (-1) ^ n * d * x - f ≤ (-1) ^ n * c * x := by
  nlinarith [signed_le n h (sub_nonneg.2 k.1), (abs_nonneg _).trans h]

theorem round_pair {x ω : ℝ} (h : |x| ≤ fx s.nb * 2) (k : a ≤ ω ∧ ω ≤ a + 2) (t : |sv v| ≤ 1) :
    (-1) ^ m * ω * (sv v * x) - fee s ≤ (-1) ^ ((m + v) % 2) * mulhi 67108864 a (v / 2) * x := by
  have := mulhi_near 67108864 a (v / 2)
  --> this : ↑(mulhi 67108864 a (v / 2)) ≤ ↑a * ↑(v / 2) / ↑67108864 ^ 2 ∧ ↑a * ↑(v / 2) / ↑67108864 ^ 2 ≤ ↑(mulhi 67108864 a (v / 2)) + 2
  have p := abs_nonneg (sv v)
  --> p : 0 ≤ |sv v|
  rw [abs_sv] at t p
  --> t : ↑(v / 2) / 2 ^ 52 ≤ 1;  p : 0 ≤ ↑(v / 2) / 2 ^ 52
  refine le_of_eq_of_le ?_ (round_le (d := ω * ((v / 2 : ℕ) / 2 ^ 52)) (e := 4) (f := fee s) _ h (by constructor <;> nlinarith) (by linarith [fee_ge s]))
  --> ⊢ (-1) ^ m * ω * (sv v * x) - ↑(fee s) = (-1) ^ ((m + v) % 2) * (ω * (↑(v / 2) / 2 ^ 52)) * x - ↑(fee s)
  rw [sign_mod, sv]; /-> ⊢ (-1) ^ m * ω * ((-1) ^ v * (↑(v / 2) / 2 ^ 52) * x) - ↑(fee s) = (-1) ^ (m + v) * (ω * (↑(v / 2) / 2 ^ 52)) * x - ↑(fee s) -/ ring

theorem digit_sum {B : ℕ} {f : ℕ → ℕ} (h : ∀ i, f i < B) : (∑ i ∈ range m, B ^ i * f i) / B ^ k % B = cut m f k ∧ ∑ i ∈ range m, B ^ i * f i < B ^ m := by
  induction m generalizing f k with
  --> ⊢ (∑ i ∈ range 0, B ^ i * f i) / B ^ k % B = cut 0 f k ∧ ∑ i ∈ range 0, B ^ i * f i < B ^ 0
  | zero => simp [cut]
  | succ m ih =>
    --> ih : ∀ {k : ℕ} {f : ℕ → ℕ}, (∀ (i : ℕ), f i < B) → (∑ i ∈ range m, B ^ i * f i) / B ^ k % B = cut m f k ∧ ∑ i ∈ range m, B ^ i * f i < B ^ m
    --> ⊢ (∑ i ∈ range (m + 1), B ^ i * f i) / B ^ k % B = cut (m + 1) f k ∧ ∑ i ∈ range (m + 1), B ^ i * f i < B ^ (m + 1)
    obtain ⟨a, b⟩ := @ih (k - 1) _ fun i => h (i + 1)
    --> a : (∑ i ∈ range m, B ^ i * f (i + 1)) / B ^ (k - 1) % B = cut m (fun i => f (i + 1)) (k - 1)
    --> b : ∑ i ∈ range m, B ^ i * f (i + 1) < B ^ m
    simp only [sum_range_succ', pow_succ', mul_assoc, ← mul_sum, pow_zero, one_mul]
    --> ⊢ (B * ∑ i ∈ range m, B ^ i * f (i + 1) + f 0) / B ^ k % B = cut (m + 1) f k ∧ B * ∑ i ∈ range m, B ^ i * f (i + 1) + f 0 < B * B ^ m
    refine ⟨?_, by nlinarith [h 0]⟩
    --> ⊢ (B * ∑ i ∈ range m, B ^ i * f (i + 1) + f 0) / B ^ k % B = cut (m + 1) f k
    cases k
    --> a : (∑ i ∈ range m, B ^ i * f (i + 1)) / B ^ (0 - 1) % B = cut m (fun i => f (i + 1)) (0 - 1)
    --> ⊢ (B * ∑ i ∈ range m, B ^ i * f (i + 1) + f 0) / B ^ 0 % B = cut (m + 1) f 0
    · simp [cut, Nat.mod_eq_of_lt, h]
    --> a : (∑ i ∈ range m, B ^ i * f (i + 1)) / B ^ (n✝ + 1 - 1) % B = cut m (fun i => f (i + 1)) (n✝ + 1 - 1)
    --> ⊢ (B * ∑ i ∈ range m, B ^ i * f (i + 1) + f 0) / B ^ (n✝ + 1) % B = cut (m + 1) f (n✝ + 1)
    · simpa [pow_succ', ← Nat.div_div_eq_div_mul, Nat.mul_add_div (h 0).pos, Nat.div_eq_of_lt (h 0), cut] using a

end
end Dimer
end

section -- A.Vertex


set_option backward.isDefEq.respectTransparency false
namespace Dimer
noncomputable section
open Finset Numerics
variable [Geo] {X Y : 𝕆} {x y : Pt} {ty : ℕ} {κ : Pt → Kind}

theorem ntr_one : ntr (1 : 𝕆) = 1 := by rw [← norm_op_one (V := Pt), sq_norm, inner_def]; /-> ⊢ ntr 1 = ntr (star 1 * 1) -/ simp
theorem ntr_E_mul (h : X ∈ Free x) (i j) : ntr (E x i j * X) = if j = i then ntr X / 4 else 0 := by
  have a i j : ntr (E x i j * X) = if j = i then ntr (hole(x) * X) else 0 := by
    simpa [mul_assoc, free_comm h, apply_ite ntr] using ntr_comm (E x i none) (E x none j * X)
  conv_rhs => rw [← one_mul X, ← sum_E x, sum_mul, map_sum, sum_congr rfl fun i _ => a i i]
  --> ⊢ ntr (E x i j * X) = if j = i then (∑ i, if i = i then ntr (hole(x) * X) else 0) / 4 else 0
  simp [a i]
theorem ntr_E (x : Pt) (i j) : ntr (E x i j) = if j = i then 1 / 4 else 0 := by rw [← mul_one (E ..), ntr_E_mul (one_mem _), ntr_one]

theorem fro_hole (h : X ∈ Free x) : fro X ≤ fro (hole(x) * X) := by
  by_cases z : X = 0
  --> z : X = 0
  · simp [z]
  --> z : ¬X = 0
  have s : insert x (supp X) ⊆ supp (hole(x) * X) := insert_subset (mem_supp.2 fun f => by
    --> f : hole(x) * X ∈ Free x  ⊢ False
    simpa [norm_E_mul h, z] using (norm_E_mul f none (some 0)).symm) fun y m => mem_supp.2 fun f => by
      --> y : Pt;  m : y ∈ supp X;  f : hole(x) * X ∈ Free y  ⊢ False
      have n : y ≠ x := fun e => mem_supp.1 m (e ▸ h)
      simpa only [mul_assoc, free_comm h, E_mul', if_true, ← sum_mul, sum_E, one_mul, mem_supp.1 m] using
        sum_mem fun i (_ : i ∈ univ) => mul_mem (mul_mem (E_free n (i := i) (j := none)) f) (E_free n (i := none) (j := i))
  refine le_of_sq_le_sq ?_ (fro_nonneg _)
  --> ⊢ fro X ^ 2 ≤ fro (hole(x) * X) ^ 2
  grw [fro_sq, fro_sq, ← s, card_insert_of_notMem (by simpa [mem_supp]), norm_E_mul h]
  --> ⊢ 4 ^ #(supp X) * ‖X‖ ^ 2 ≤ 4 ^ (#(supp X) + 1) * (‖X‖ ^ 2 / 4)
  exacts [by same, by simp]

theorem cre_ext (a : X ∈ Cre) (b : Y ∈ Cre) (e : X * vac = Y * vac) : X = Y := by
  suffices ∀ (S : Finset Pt) (f : Pt → Mat), (∀ x, f x = if x ∈ S then .single none none 1 else 1) → X * ten f = Y * ten f → X = Y from
    this univ _ (by simp) e
  --> ⊢ ∀ (S : Finset Pt) (f : Pt → Mat), (∀ (x : Pt), f x = if x ∈ S then Matrix.single none none 1 else 1) → X * ten f = Y * ten f → X = Y
  intro S
  --> S : Finset Pt  ⊢ ∀ (f : Pt → Mat), …
  induction S using Finset.induction with intro f h e
  --> f : Pt → Mat;  h : ∀ (x : Pt), f x = if x ∈ ∅ then Matrix.single none none 1 else 1
  --> e : X * ten f = Y * ten f
  | empty => simpa [show f = 1 from funext h, ten_one] using e
  | insert x S n ih =>
    --> x : Pt;  n : x ∉ S
    --> ih : ∀ (f : Pt → Mat), (∀ (x : Pt), f x = if x ∈ S then Matrix.single none none 1 else 1) → X * ten f = Y * ten f → X = Y
    --> f : Pt → Mat;  h : ∀ (x_1 : Pt), f x_1 = if x_1 ∈ insert x S then Matrix.single none none 1 else 1
    --> e : X * ten f = Y * ten f
    refine ih (Function.update f x 1) (fun y => by by_cases e : y = x <;> simp [e, h, n]) ?_
    --> ⊢ X * ten (Function.update f x 1) = Y * ten (Function.update f x 1)
    rw [ten_split f x, h, if_pos (by simp), ← E] at e
    --> e : X * (hole(x) * ten (Function.update f x 1)) = Y * (hole(x) * ten (Function.update f x 1))
    have fr := ten_free (Function.update_self x 1 f)
    --> fr : ten (Function.update f x 1) ∈ Free x
    rw [resolve x, resolve x Y]
    --> ⊢ ∑ i, X * E x i none * (E x none i * ten (Function.update f x 1)) = ∑ i, Y * E x i none * (E x none i * ten (Function.update f x 1))
    refine sum_congr rfl fun i _ => ?_
    --> i : Q;  x✝ : i ∈ univ
    --> ⊢ X * E x i none * (E x none i * ten (Function.update f x 1)) = Y * E x i none * (E x none i * ten (Function.update f x 1))
    simp only [← free_comm fr, ← mul_assoc]
    --> ⊢ X * E x i none * ten (Function.update f x 1) * E x none i = Y * E x i none * ten (Function.update f x 1) * E x none i
    congr 1
    --> ⊢ X * E x i none * ten (Function.update f x 1) = Y * E x i none * ten (Function.update f x 1)
    obtain _ | c := i
    --> x✝ : none ∈ univ
    --> ⊢ X * hole(x) * ten (Function.update f x 1) = Y * hole(x) * ten (Function.update f x 1)
    · simpa only [mul_assoc]
    --> c : Fin 3;  x✝ : some c ∈ univ
    --> ⊢ X * cr(x, c) * ten (Function.update f x 1) = Y * cr(x, c) * ten (Function.update f x 1)
    · simpa [(cre_comm (cr_cre x c) a).left_comm, (cre_comm (cr_cre x c) b).left_comm, mul_assoc] using congrArg (cr(x, c) * ·) e

theorem relabel_cre (φ : Pt ≃ Pt) (h : X ∈ Cre) : relabel φ X ∈ Cre :=
  Algebra.adjoin_le (S := Cre.comap (relabel φ).toAlgHom) (by rintro _ ⟨x, c, rfl⟩; simp [cr_cre]) h

theorem star_pair (x y : Pt) : star (pair x y) = ∑ c, an(x, c) * an(y, c) := by rw [pair_comm]; /-> ⊢ star (pair y x) = ∑ c, an(x, c) * an(y, c) -/ simp [pair]
@[simp] theorem relabel_pair (φ : Pt ≃ Pt) : relabel φ (pair x y) = pair (φ x) (φ y) := by simp [pair]
theorem relabel_vop (φ : Pt ≃ Pt) : relabel φ (vop ty x y) = vop ty (φ x) (φ y) := by simp [vop, apply_ite (relabel φ), relabel_star, hopOp, exch]

theorem bond_eq (x y : Pt) : bond x y = (11 / 100 : ℝ) • (pair x y + star (pair x y) + hopOp x y + ∑ a, cr(x, a) * an(y, a)) + (19 / 100 : ℝ) • exch x y := by
  rw [star_pair]
  --> ⊢ bond x y = (11 / 100) • (pair x y + ∑ c, an(x, c) * an(y, c) + hopOp x y + ∑ a, cr(x, a) * an(y, a)) + (19 / 100) • exch x y
  simp [bond, gen, coupling, pair, hopOp, exch, E, Fin.sum_univ_three, add_mul, mul_add, sub_mul, mul_sub]
  module

theorem opt_mem {𝒜 : Subalgebra ℝ 𝕆} {p a} [Decidable p] (h : p → cr(x, a) ∈ 𝒜) : opt p x a ∈ 𝒜 := by unfold opt; /-> ⊢ (if p then cr(x, a) else if a = 0 then 1 else 0) ∈ 𝒜 -/ split_ifs <;> simp [*]

variable (n : x ≠ y)
include n

theorem E_swap (i j k l) : E y i j * E x k l = E x k l * E y i j := free_comm (E_free n) ..
theorem E_swap' (i j k l X) : E y i j * (E x k l * X) = E x k l * (E y i j * X) := free_comm' (E_free n) ..
theorem exch_comm : exch y x = exch x y := by simp only [exch, E_swap n]; /-> ⊢ ∑ x_1, ∑ x_2, E x (some x_2) (some x_1) * E y (some x_1) (some x_2) - ∑ x_1, ∑ x_2, E x (some x_1) (some x_2) * E y (some x_1) (some x_2) = ∑ a, ∑ b, E x (some a) (some b) * E y (some b) (some a) - ∑ x_1, ∑ x_2, E x (some x_1) (some x_2) * E y (some x_1) (some x_2) -/ rw [sum_comm]

theorem vop_scal : vop ty x y ∈ Scal := by
  have a := star_pair x y ▸ (vec_an x).dot' (vec_an y)
  --> a : star (pair x y) ∈ Scal
  unfold vop; split_ifs
  --> h✝ : ty = 1  ⊢ num x ∈ Scal
  · simpa [num] using (vec_cr x).dot' (vec_an x)
  --> h✝¹ : ¬ty = 1;  h✝ : ty = 2  ⊢ pair x y ∈ Scal
  · exact pair_scal
  --> h✝² : ¬ty = 1;  h✝¹ : ¬ty = 2;  h✝ : ty = 3  ⊢ hopOp x y ∈ Scal
  · exact (vec_an x).dot' (vec_cr y)
  --> h✝³ : ¬ty = 1;  h✝² : ¬ty = 2;  h✝¹ : ¬ty = 3;  h✝ : ty % 2 = 0  ⊢ exch x y ∈ Scal
  · have := sub_mem ((vec_cr x).dot (vec_an y) ((vec_cr y).dot' (vec_an x))) (mul_mem (@pair_scal _ x y) a)
    --> this : ∑ c, (cr(x, c) * ∑ c, cr(y, c) * an(x, c)) * an(y, c) - pair x y * star (pair x y) ∈ Scal
    rw [star_pair, pair, sum_mul] at this
    --> this : … - ∑ i, cr(x, i) * cr(y, i) * ∑ c, an(x, c) * an(y, c) ∈ Scal
    simpa [exch, mul_sum, sum_mul, mul_assoc, E_swap n, E_swap' n]
  --> h✝³ : ¬ty = 1;  h✝² : ¬ty = 2;  h✝¹ : ¬ty = 3;  h✝ : ¬ty % 2 = 0  ⊢ star (pair x y) ∈ Scal
  · exact a

variable (t : 0 < ty ∧ ty < 8)
include t

theorem vop_sh : vop ty x y ∈ Sh (vkind ty x y) := by
  have a (i j k l : Q) (h : (i.isSome = decide (role ty 2 = 2) ∧ j.isSome = decide (ty ≠ 2)) ∧ k.isSome = decide (role ty 3 = 2) ∧ l.isSome = decide (4 ≤ ty) ∧ ty ≠ 1) :
      E x i j * E y k l ∈ Sh (vkind ty x y) :=
    sh_congr (sh_mul (sh_E x i j) (sh_E y k l)) fun z => by by_cases e : z = x <;> simp [kmul, kon, vkind, h, e, n]
  obtain ⟨_, _⟩ := t
  --> left✝ : 0 < ty;  right✝ : ty < 8
  rw [vop, star_pair]
  --> ⊢ (if ty = 1 then num x else if ty = 2 then pair x y else if ty = 3 then hopOp x y else if ty % 2 = 0 then exch x y else ∑ c, an(x, c) * an(y, c)) ∈ Sh (vkind ty x y)
  interval_cases ty <;> simp only [num, pair, hopOp, exch, Nat.reduceEqDiff, Nat.reduceMod, if_true, if_false]
  --> a : ∀ (i j k l : Q), (Option.isSome i = decide (role 1 2 = 2) ∧ Option.isSome j = decide (1 ≠ 2)) ∧ Option.isSome k = decide (role 1 3 = 2) ∧ Option.isSome l = decide (4 ≤ 1) ∧ 1 ≠ 1 → E x i j * E y k l ∈ Sh (vkind 1 x y)
  --> left✝ : 0 < 1;  right✝ : 1 < 8  ⊢ ∑ c, E x (some c) (some c) ∈ Sh (vkind 1 x y)
  · exact sum_mem fun c _ => sh_congr (sh_E x _ _) (by simp [kon, vkind, role])
  --> a : ∀ (i j k l : Q), (Option.isSome i = decide (role 2 2 = 2) ∧ Option.isSome j = decide (2 ≠ 2)) ∧ Option.isSome k = decide (role 2 3 = 2) ∧ Option.isSome l = decide (4 ≤ 2) ∧ 2 ≠ 1 → E x i j * E y k l ∈ Sh (vkind 2 x y)
  --> left✝ : 0 < 2;  right✝ : 2 < 8  ⊢ ∑ c, cr(x, c) * cr(y, c) ∈ Sh (vkind 2 x y)
  all_goals repeat' first | exact a _ _ _ _ (by simp [role]) | refine sum_mem fun _ _ => ?_ | apply sub_mem

theorem vop_fro : fro (vop ty x y) ≤ fx (if ty = 4 ∨ ty = 6 then 3632374 else 1816187) := by
  have : supp (vop ty x y) ⊆ if ty = 1 then {x} else {x, y} := fun z k => by_contra fun m =>
    mem_supp.1 k (sh_free (vop_sh n t) (by clear * - m; /-> z : Pt;  m : z ∉ if ty = 1 then {x} else {x, y}  ⊢ vkind ty x y z = none -/ grind [vkind]))
  refine le_of_sq_le_sq ?_ (fx_nonneg _)
  --> ⊢ fro (vop ty x y) ^ 2 ≤ fx (if ty = 4 ∨ ty = 6 then 3632374 else 1816187) ^ 2
  grw [fro_sq, pow_le_pow_right₀ (by simp) (card_le_card this), sq_norm, inner_def, vop, star_pair]
  --> ⊢ 4 ^ #(if ty = 1 then {x} else {x, y}) * ntr (star (if ty = 1 then num x else if ty = 2 then pair x y else if ty = 3 then hopOp x y else if ty % 2 = 0 then exch x y else ∑ c, an(x, c) * an(y, c)) * if ty = 1 then num x else if ty = 2 then pair x y else if ty = 3 then hopOp x y else if ty % 2 = 0 then exch x y else ∑ c, an(x, c) * an(y, c)) ≤ …
  split_ifs <;> first | omega | simp [num, pair, hopOp, exch, sub_mul, mul_sub, sum_mul, mul_sum, mul_assoc, E_swap n, E_swap' n, n,
    -nsmul_eq_mul, mul_smul_comm, apply_ite ntr, ntr_E_mul (E_free n), ntr_E]; norm_num [fx]

theorem vop_opt (a b) (h : (ty = 2 → a = 0) ∧ (ty < 4 → b = 0)) : vop ty x y * (opt (ty ≠ 2) x a * opt (4 ≤ ty) y b) =
    (if role ty 2 = 1 then hole(x) else 1) * (if role ty 3 = 1 then hole(y) else 1) * outOp ty x y a b := by
  have e t (c d : Fin 3) : vtx (vertex t a b c d) = if t % 2 = 0 ∧ 4 ≤ t then (if a = d ∧ b = c then 1 else 0) - (if a = b ∧ c = d then 1 else 0) else
      if t = 1 ∧ a = c ∨ t = 2 ∧ c = d ∨ t = 3 ∧ a = d ∨ 4 ≤ t ∧ a = b then 1 else 0 := by
    simp only [vertex, Fin.val_inj, apply_ite vtx]
    --> ⊢ (if t % 2 = 0 ∧ 4 ≤ t then if a = b then if c = d ∧ ↑a ≠ ↑c then vtx 2 else vtx 0 else if a = d ∧ b = c then vtx 1 else vtx 0 else if … then vtx 1 else vtx 0) = if t % 2 = 0 ∧ 4 ≤ t then (if a = d ∧ b = c then 1 else 0) - if a = b ∧ c = d then 1 else 0 else if t = 1 ∧ a = c ∨ t = 2 ∧ c = d ∨ t = 3 ∧ a = d ∨ 4 ≤ t ∧ a = b then 1 else 0
    norm_num [vtx]
    --> ⊢ (if t % 2 = 0 ∧ 4 ≤ t then if a = b then if c = d ∧ ¬↑a = ↑c then -1 else 0 else if a = d ∧ b = c then 1 else 0 else …) = if t % 2 = 0 ∧ 4 ≤ t then (if a = d ∧ b = c then 1 else 0) - if a = b ∧ c = d then 1 else 0 else if t = 1 ∧ a = c ∨ t = 2 ∧ c = d ∨ t = 3 ∧ a = d ∨ 4 ≤ t ∧ a = b then 1 else 0
    clear * -; grind
  obtain ⟨_, _⟩ := t
  --> left✝ : 0 < ty;  right✝ : ty < 8
  simp only [vop, star_pair, outOp, e]
  interval_cases ty <;> simp at h <;>
    simp [opt, role, h, num, pair, hopOp, exch, sub_mul, sum_mul, mul_assoc, E_swap n, E_swap' n, sub_smul, ite_and, @eq_comm _ b a]

end
end Dimer
end

section -- A.Kernel

set_option backward.isDefEq.respectTransparency false
namespace Dimer
noncomputable section
open Finset Numerics
variable [Geo] {ty p k w q col : ℕ} {K : ℕ → ℕ}

theorem Allowed.lt (h : Allowed ty p k) : k < NE + 3 := by grind [Allowed, role]
theorem Allowed.cases (h : Allowed ty p k) : k < NE ∧ 2 ≤ em (ent k) ∧ em (ent k) ≤ 10 ∧ role ty p % 2 = 1 ∨
    NE ≤ k ∧ role ty p < 3 ∧ em (ent k) = role ty p / 2 ∧ ea (ent k) = 0 := by
  have := ck_special (k - NE) (by have := h.lt; /-> this : k < NE + 3  ⊢ k - NE < 3 -/ omega)
  --> this : em (ent (NE + (k - NE))) = (k - NE) / 2 ∧ eb (ent (NE + (k - NE))) = 15 ∧ emass (ent (NE + (k - NE))) = 1099511627776 ∧ ea (ent (NE + (k - NE))) = 0
  obtain l | l := lt_or_ge k NE
  --> l : k < NE
  · exact .inl ⟨l, (ent_ok l).two, (ent_ok l).m.le, by grind [Allowed]⟩
  --> l : NE ≤ k
  · rw [Nat.add_sub_cancel' l] at this
    --> this : em (ent k) = (k - NE) / 2 ∧ eb (ent k) = 15 ∧ emass (ent k) = 1099511627776 ∧ ea (ent k) = 0
    have := h.lt; /-> this : k < NE + 3 -/ grind [Allowed]

theorem anchored {r} (h : Ent w ∧ ea w ∈ r ∨ em w = 0 ∧ ea w = 0) (c : Coded r w q) : let e := acls w q
    ∃ a : Fin 3, e % 4 = a ∧ e % 65536 = e ∧ (e / 4 ≠ 0 → |sv (factor w (e / 4))| ≤ 1) ∧
    ∀ b : Fin 3, cof w (b * 3 ^ ea w + q) = if a = b then if e / 4 = 0 then 0 else sv (factor w (e / 4)) else 0 := by
  obtain ⟨κ, rfl, z⟩ := c
  --> κ : Fin (em w) → Fin 3;  z : ∀ (s : Fin (em w)), ↑s ∈ r → κ s = 0
  --> ⊢ let e := acls w (code κ); ∃ a, e % 4 = ↑a ∧ e % 65536 = e ∧ … ∧ ∀ (b : Fin 3), cof w (↑b * 3 ^ ea w + code κ) = …
  obtain ⟨h, m⟩ | h := h; swap
  --> h : em w = 0 ∧ ea w = 0
  · have : code κ = 0 := by simpa [h] using code_lt κ
    exact ⟨0, by simp [this, acls, h, ck_classes.2, factor, sv_one, cof, eq_comm]⟩
  --> h : Ent w;  m : ea w ∈ r
  have a := h.m.anch (z ⟨_, h.a⟩ m)
  --> a : ∀ (c : Fin 3), have v := anch ((em w * 5 + ↑⟨ea w, ⋯⟩) * 65536 + code κ); v % 4 < 3 ∧ cls (em w * 65536 + (↑c * 3 ^ ↑⟨ea w, ⋯⟩ + code κ)) = if v % 4 = ↑c then v / 4 else 0
  have le : acls w (code κ) / 4 ≤ min (ncls (em w)) 4095 := by
    obtain ⟨i, l, e⟩ := h.m.ex
    --> i : ℕ;  l : i < 5;  e : em w = 2 * i + 2
    simpa only [← e] using! (ck_ranges i l _ (h.a.trans_le h.m.le) _ (code_small h.m.le κ)).2
  simp only [factor, h.two.not_gt, cof, h.a.pos.ne', if_false]
  --> ⊢ ∃ a, acls w (code κ) % 4 = ↑a ∧ acls w (code κ) % 65536 = acls w (code κ) ∧ (acls w (code κ) / 4 ≠ 0 → |sv (eval w (acls w (code κ) / 4))| ≤ 1) ∧ ∀ (b : Fin 3), coef w (↑b * 3 ^ ea w + code κ) = if a = b then if acls w (code κ) / 4 = 0 then 0 else sv (eval w (acls w (code κ) / 4)) else 0
  refine ⟨⟨_, (a 0).1⟩, rfl, by omega, fun z => h.abs_eval z (by omega), fun b => ?_⟩
  --> b : Fin 3
  --> ⊢ coef w (↑b * 3 ^ ea w + code κ) = if ⟨anch ((em w * 5 + ↑⟨ea w, ⋯⟩) * 65536 + code κ) % 4, ⋯⟩ = b then … else 0
  simp only [coef, tv, ecls, (a b).2, Fin.ext_iff, acls]
  clear * -; split_ifs <;> simp_all

theorem vtab_at {a b c d : ℕ} (h : ty < 8 ∧ a < 4 ∧ b < 4) : vtab ((ty % 8 * 16 + c % 4 * 4 + d % 4) % 128 * 16 + b * 4 + a) = vertex ty a b (c % 4) (d % 4) := by
  rw [(ck_vertex _ (by omega)).1]; /-> ⊢ vertex (… / 256) (((ty % 8 * 16 + c % 4 * 4 + d % 4) % 128 * 16 + b * 4 + a) % 4) (((ty % 8 * 16 + c % 4 * 4 + d % 4) % 128 * 16 + b * 4 + a) / 4 % 4) (((ty % 8 * 16 + c % 4 * 4 + d % 4) % 128 * 16 + b * 4 + a) / 64 % 4) (((ty % 8 * 16 + c % 4 * 4 + d % 4) % 128 * 16 + b * 4 + a) / 16 % 4) = vertex ty a b (c % 4) (d % 4) -/ congr 1 <;> omega
theorem abs_vtx (t) : |vtx t| ≤ 1 := by unfold vtx; /-> ⊢ |if t = 0 then 0 else (-1) ^ (t + 1)| ≤ 1 -/ split_ifs <;> simp

theorem Close.times {v x e r} (h : Close v x e) (l : Allowed ty p k) (c : Coded r (ent k) q) (z : hcls (ent k) q ≠ 0) :
    Close (if em (ent k) < 2 ∨ v = 0 then v else times (ent k) (hcls (ent k) q) v) (zof (ent k) q * x) (e + 2) := by
  by_cases m : em (ent k) < 2 <;> simp only [zof, hcls, m, true_or, false_or, if_true, if_false, one_mul] at z ⊢
  --> m : em (ent k) < 2;  z : 1 ≠ 0  ⊢ Close v x (e + 2)
  · exact ⟨h.1.trans (by linarith), h.2⟩
  --> m : ¬em (ent k) < 2;  z : ecls (ent k) q ≠ 0
  --> ⊢ Close (if v = 0 then v else Numerics.times (ent k) (ecls (ent k) q) v) (-coef (ent k) q * x) (e + 2)
  obtain ⟨κ, rfl, -⟩ := c
  --> κ : Fin (em (ent k)) → Fin 3;  z : ecls (ent k) (code κ) ≠ 0
  --> ⊢ Close (if v = 0 then v else Numerics.times (ent k) (ecls (ent k) (code κ)) v) (-coef (ent k) (code κ) * x) (e + 2)
  have a := (abs_neg _).trans_le ((ent_ok (by have := l.cases; omega)).abs_coef κ)
  --> a : |(-coef (ent k) (code κ))| ≤ 1
  refine ⟨le_of_eq_of_le ?_ ((Near.of_eq (v := negate (eval (ent k) (ecls (ent k) (code κ))) 1) (e := 0)
    (by simp [sv_negate, coef, tv, z])).mul h.1 a h.2 (by linarith)), by grw [abs_mul, a, h.2, one_mul]⟩
  --> ⊢ |sv … - -coef (ent k) (code κ) * x| = |sv (smul (negate (eval (ent k) (ecls (ent k) (code κ))) 1) v) - -coef (ent k) (code κ) * x|
  split_ifs with z
  --> z : v = 0  ⊢ |sv v - -coef (ent k) (code κ) * x| = …
  exacts [by simp [z, smul, mulhi, sv], by rw [times_eq]]

theorem within_close {c d} (t : ty < 8) (h : Ent w) (f : eb w ≠ 15) (k : Coded [ea w, eb w] w (col % 65536)) :
    Close (within (ty % 8 * 16 + c % 4 * 4 + d % 4) w col)
    (∑ a : Fin 3, ∑ b : Fin 3, vtx (vertex ty a b (c % 4) (d % 4)) * cof w (a * 3 ^ ea w + (b * 3 ^ eb w + col % 65536))) 3 := by
  obtain ⟨l, e⟩ := h.b.resolve_left f
  --> l : eb w < em w;  e : el w (eb w) = 1289
  obtain ⟨κ, k, z⟩ := k
  --> κ : Fin (em w) → Fin 3;  k : code κ = col % 65536
  --> z : ∀ (s : Fin (em w)), ↑s ∈ [ea w, eb w] → κ s = 0
  have ne : ea w ≠ eb w := fun n => by simp [← n, h.mid] at e
  rw [within_eq, sum_comm]
  --> ⊢ Close (have one := fun b => have e := acls w ((col % 65536 + b * p3 (eb w)) % 65536); have t := vtab ((ty % 8 * 16 + c % 4 * 4 + d % 4) % 128 * 16 + b * 4 + e % 4); negate (if t = 0 ∨ e < 4 then 0 else eval w (e / 4)) (t + 1); sadd (one 0) (one 1) (one 2)) (∑ y, ∑ x, vtx (vertex ty (↑x) (↑y) (c % 4) (d % 4)) * cof w (↑x * 3 ^ ea w + (↑y * 3 ^ eb w + col % 65536))) 3
  extract_lets one
  --> one : ℕ → ℕ  ⊢ Close (sadd (one 0) (one 1) (one 2)) … 3
  have key (b : Fin 3) : ∑ a : Fin 3, vtx (vertex ty a b (c % 4) (d % 4)) * cof w (a * 3 ^ ea w + (b * 3 ^ eb w + col % 65536)) = sv (one b) ∧ |sv (one b)| ≤ 1 := by
    have u := code_update κ ⟨_, l⟩ b
    --> u : code (Function.update κ ⟨eb w, l⟩ b) + ↑(κ ⟨eb w, l⟩) * 3 ^ ↑⟨eb w, l⟩ = code κ + ↑b * 3 ^ ↑⟨eb w, l⟩
    rw [z _ (by simp), k, Fin.val_zero, zero_mul, add_zero] at u
    --> u : code (Function.update κ ⟨eb w, l⟩ b) = col % 65536 + ↑b * 3 ^ ↑⟨eb w, l⟩
    obtain ⟨a, e, -, le, eq⟩ := anchored (r := [ea w]) (.inl ⟨h, by simp⟩) ⟨Function.update κ ⟨_, l⟩ b, rfl, by simp +contextual [Fin.ext_iff, ne, z]⟩
    --> a : Fin 3;  e : acls w (code (Function.update κ ⟨eb w, l⟩ b)) % 4 = ↑a
    --> le : acls w (code (Function.update κ ⟨eb w, l⟩ b)) / 4 ≠ 0 → |sv (factor w (acls w (code (Function.update κ ⟨eb w, l⟩ b)) / 4))| ≤ 1
    --> eq : ∀ (b_1 : Fin 3), cof w (↑b_1 * 3 ^ ea w + code (Function.update κ ⟨eb w, l⟩ b)) = if a = b_1 then if acls w (code (Function.update κ ⟨eb w, l⟩ b)) / 4 = 0 then 0 else sv (factor w (acls w (code (Function.update κ ⟨eb w, l⟩ b)) / 4)) else 0
    simp only [one, p3_eq (l.le.trans h.m.le), add_comm _ (col % _), ← u, Nat.mod_eq_of_lt (code_small h.m.le _), eq, e,
      vtab_at (a := a) (b := b) ⟨t, by omega⟩, mul_ite, mul_zero, Fintype.sum_ite_eq, factor, h.two.not_gt, if_false] at le ⊢
    --> le : … → |sv (eval w …)| ≤ 1  ⊢ (long)
    clear * - le
    simp only [sv_negate, vtx, Ne, Nat.div_eq_zero_iff_lt four_pos, ite_or] at le ⊢
    --> le : ¬acls w (code (Function.update κ ⟨eb w, l⟩ b)) < 4 → |sv (eval w (acls w (code (Function.update κ ⟨eb w, l⟩ b)) / 4))| ≤ 1
    --> ⊢ (long)
    split_ifs <;> simp [*]
  simp only [key]
  --> ⊢ Close (sadd (one 0) (one 1) (one 2)) (∑ x, sv (one ↑x)) 3
  rw [Fin.sum_univ_three]
  --> ⊢ Close (sadd (one 0) (one 1) (one 2)) (sv (one ↑0) + sv (one ↑1) + sv (one ↑2)) 3
  exact ⟨.of_eq (sv_sadd ..), by grw [abs_add_three, (key 0).2, (key 1).2, (key 2).2]; /-> ⊢ 1 + 1 + 1 ≤ 3 -/ norm_num⟩

theorem across_close {c d u r s} (t : ty < 8) (h : Ent w ∧ ea w ∈ r ∨ em w = 0 ∧ ea w = 0) (i : Ent u ∧ ea u ∈ s ∨ em u = 0 ∧ ea u = 0)
    (k : Coded r w (col % 65536)) (l : Coded s u (col / 65536 % 65536)) : Close (across (ty % 8 * 16 + c % 4 * 4 + d % 4) w u col)
    (∑ a : Fin 3, ∑ b : Fin 3, vtx (vertex ty a b (c % 4) (d % 4)) * (cof w (a * 3 ^ ea w + col % 65536) * cof u (b * 3 ^ ea u + col / 65536 % 65536))) 3 := by
  obtain ⟨a, a1, a2, a3, a4⟩ := anchored h k
  --> a : Fin 3;  a1 : acls w (col % 65536) % 4 = ↑a
  --> a2 : acls w (col % 65536) % 65536 = acls w (col % 65536)
  --> a3 : acls w (col % 65536) / 4 ≠ 0 → |sv (factor w (acls w (col % 65536) / 4))| ≤ 1
  --> a4 : ∀ (b : Fin 3), cof w (↑b * 3 ^ ea w + col % 65536) = if a = b then if acls w (col % 65536) / 4 = 0 then 0 else sv (factor w (acls w (col % 65536) / 4)) else 0
  obtain ⟨b, b1, b2, b3, b4⟩ := anchored i l
  --> b : Fin 3;  b1 : acls u (col / 65536 % 65536) % 4 = ↑b
  --> b2 : acls u (col / 65536 % 65536) % 65536 = acls u (col / 65536 % 65536)
  --> b3 : acls u (col / 65536 % 65536) / 4 ≠ 0 → |sv (factor u (acls u (col / 65536 % 65536) / 4))| ≤ 1
  --> b4 : ∀ (b_1 : Fin 3), cof u (↑b_1 * 3 ^ ea u + col / 65536 % 65536) = if b = b_1 then if acls u (col / 65536 % 65536) / 4 = 0 then 0 else sv (factor u (acls u (col / 65536 % 65536) / 4)) else 0
  simp only [b4, mul_ite (b = _), mul_zero, Fintype.sum_ite_eq]
  --> ⊢ Close … (∑ x, vtx (vertex ty (↑x) (↑b) (c % 4) (d % 4)) * (cof w (↑x * 3 ^ ea w + col % 65536) * if acls u (col / 65536 % 65536) / 4 = 0 then 0 else sv (factor u (acls u (col / 65536 % 65536) / 4)))) 3
  simp only [a4, mul_ite (a = _), ite_mul (a = _), zero_mul, mul_zero, Fintype.sum_ite_eq, across_eq, a1, a2, b1, b2, vtab_at (a := a) (b := b) ⟨t, by omega⟩]
  rw [Nat.mod_eq_of_lt (a := vertex ..) (by unfold vertex; /-> ⊢ (if ty % 2 = 0 ∧ 4 ≤ ty then if ↑a = ↑b then if c % 4 = d % 4 ∧ ↑a ≠ c % 4 then 2 else 0 else if ↑a = d % 4 ∧ ↑b = c % 4 then 1 else 0 else if ty = 1 ∧ ↑a = c % 4 ∨ ty = 2 ∧ c % 4 = d % 4 ∨ ty = 3 ∧ ↑a = d % 4 ∨ 4 ≤ ty ∧ ↑a = ↑b then 1 else 0) < 4 -/ split_ifs <;> simp)]
  split <;> rename_i z <;> simp only [mul_eq_zero, not_or] at z
  --> z : (vertex ty (↑a) (↑b) (c % 4) (d % 4) = 0 ∨ acls w (col % 65536) / 4 = 0) ∨ acls u (col / 65536 % 65536) / 4 = 0
  --> ⊢ Close 0 (vtx (vertex ty (↑a) (↑b) (c % 4) (d % 4)) * ((if acls w (col % 65536) / 4 = 0 then 0 else sv (factor w (acls w (col % 65536) / 4))) * …)) 3
  · obtain (z | z) | z := z <;> simp [z, vtx, Close, Near, div_nonneg]
  --> z : (¬vertex ty (↑a) (↑b) (c % 4) (d % 4) = 0 ∧ ¬acls w (col % 65536) / 4 = 0) ∧ ¬acls u (col / 65536 % 65536) / 4 = 0
  --> ⊢ Close (negate (smul (factor w (acls w (col % 65536) / 4)) …) (vertex ty (↑a) (↑b) (c % 4) (d % 4) + 1)) (vtx (vertex ty (↑a) (↑b) (c % 4) (d % 4)) * ((if acls w (col % 65536) / 4 = 0 then 0 else sv (factor w (acls w (col % 65536) / 4))) * if acls u (col / 65536 % 65536) / 4 = 0 then 0 else sv (factor u (acls u (col / 65536 % 65536) / 4)))) 3
  simp only [z, vtx, if_false]
  --> ⊢ Close … ((-1) ^ (vertex ty (↑a) (↑b) (c % 4) (d % 4) + 1) * (… * …)) 3
  refine ⟨?_, by grw [abs_mul, abs_mul, a3 z.1.2, b3 z.2]; /-> ⊢ |(-1) ^ (vertex ty (↑a) (↑b) (c % 4) (d % 4) + 1)| * (1 * 1) ≤ 3 -/ simp⟩
  --> ⊢ Near (negate (smul (factor w (acls w (col % 65536) / 4)) (factor u (acls u (col / 65536 % 65536) / 4))) (vertex ty (↑a) (↑b) (c % 4) (d % 4) + 1)) ((-1) ^ (vertex ty (↑a) (↑b) (c % 4) (d % 4) + 1) * (sv (factor w (acls w (col % 65536) / 4)) * sv (factor u (acls u (col / 65536 % 65536) / 4)))) 3
  rw [Near, sv_negate, ← mul_sub, abs_mul, abs_neg_one_pow, one_mul]
  --> ⊢ |sv … - … * …| ≤ 3 / 2 ^ 52
  exact (sv_smul ..).trans (by norm_num)

theorem Valid.within (V : Valid ty K) (t : 6 ≤ ty) : K 0 < NE ∧ eb (ent (K 0)) ≠ 15 := by
  have := V.role 0; have := V.flag 0
  --> this✝ : 0 < 4 → Allowed ty 0 (K 0);  this : 0 < 4 → ¬badFlag ty 0 (Dimer.flag (ent (K 0)))
  grind [Allowed, Dimer.role, badFlag, Dimer.flag]

theorem Valid.kernel (V : Valid ty K) (lt : col < 65536 ^ 4) (h : ∀ p < 4, Coded (gone ty p (ent (K p))) (ent (K p)) (col / 65536 ^ p % 65536)) :
    Close (kernel ty (fun p => ent (K p)) col) (kR ty K col) 7 := by
  have cs p (l : p < 4) := (V.role p l).cases
  --> cs : ∀ p < 4, K p < NE ∧ 2 ≤ em (ent (K p)) ∧ em (ent (K p)) ≤ 10 ∧ Dimer.role ty p % 2 = 1 ∨ NE ≤ K p ∧ Dimer.role ty p < 3 ∧ em (ent (K p)) = Dimer.role ty p / 2 ∧ ea (ent (K p)) = 0
  have ex p (l : p < 4) : ∃ c : Fin 3, (if Dimer.role ty p = 2 then col / 65536 ^ p % 65536 % 4 else 0) = c := by
    refine ⟨⟨ite (_ = 2) _ _, ?_⟩, rfl⟩
    --> ⊢ (if Dimer.role ty p = 2 then col / 65536 ^ p % 65536 % 4 else 0) < 3
    obtain ⟨κ, e, -⟩ := h p l
    --> κ : Fin (em (ent (K p))) → Fin 3;  e : code κ = col / 65536 ^ p % 65536
    have := e ▸ code_lt κ
    --> this : col / 65536 ^ p % 65536 < 3 ^ em (ent (K p))
    split_ifs; swap; /-> h✝ : ¬Dimer.role ty p = 2  ⊢ 0 < 3 -/ simp
    --> h✝ : Dimer.role ty p = 2  ⊢ col / 65536 ^ p % 65536 % 4 < 3
    rw [show em _ = 1 by have := cs p l; omega] at this; /-> this : col / 65536 ^ p % 65536 < 3 ^ 1 -/ omega
  obtain ⟨c, ec⟩ := ex 2 (by simp)
  --> c : Fin 3;  ec : (if Dimer.role ty 2 = 2 then col / 65536 ^ 2 % 65536 % 4 else 0) = ↑c
  obtain ⟨d, ed⟩ := ex 3 (by simp)
  --> d : Fin 3;  ed : (if Dimer.role ty 3 = 2 then col / 65536 ^ 3 % 65536 % 4 else 0) = ↑d
  have v a b : vertex ty a b c d = vertex ty a b (col / 4294967296 % 4) (col / 281474976710656 % 4) := by
    obtain ⟨_, _⟩ := V.t
    --> left✝ : 0 < ty;  right✝ : ty < 8
    rw [← ec, ← ed]; /-> ⊢ vertex ty a b (if Dimer.role ty 2 = 2 then col / 65536 ^ 2 % 65536 % 4 else 0) (if Dimer.role ty 3 = 2 then col / 65536 ^ 3 % 65536 % 4 else 0) = … -/ interval_cases ty <;> simp [Dimer.role, vertex]
  simp only [kR, prod_range_succ, prod_range_zero, fac, Nat.reduceEqDiff, if_true, if_false, ec, ed, Fin.val_inj, mul_ite (_ = d), mul_zero, Fintype.sum_ite_eq']
  --> ⊢ Close … (∑ x, ∑ x_1, ∑ x_2, vtx (vertex ty ↑x ↑x_1 ↑x_2 ↑d) * (((1 * cof (ent (K 0)) (↑x * 3 ^ ea (ent (K 0)) + if 6 ≤ ty then ↑x_1 * 3 ^ eb (ent (K 0)) + col / 65536 ^ 0 % 65536 else col / 65536 ^ 0 % 65536) * if 6 ≤ ty then 1 else cof (ent (K 1)) (↑x_1 * 3 ^ ea (ent (K 1)) + col / 65536 ^ 1 % 65536)) * if x_2 = c then zof (ent (K 2)) (col / 65536 ^ 2 % 65536) else 0) * zof (ent (K 3)) (col / 65536 ^ 3 % 65536))) 7
  simp only [mul_ite (_ = c), ite_mul (_ = c), mul_zero, zero_mul, Fintype.sum_ite_eq', v, one_mul, pow_zero, Nat.div_one, Nat.reducePow,
    show ∀ a b c d e : ℝ, a * (b * c * d * e) = e * (d * (a * (b * c))) by intros; ring, ← mul_sum]
  --> ⊢ Close … (zof (ent (K 3)) (col / 281474976710656 % 65536) * (zof (ent (K 2)) (col / 4294967296 % 65536) * ∑ i, ∑ i_1, vtx (vertex ty (↑i) (↑i_1) (col / 4294967296 % 4) (col / 281474976710656 % 4)) * (cof (ent (K 0)) (↑i * 3 ^ ea (ent (K 0)) + if 6 ≤ ty then ↑i_1 * 3 ^ eb (ent (K 0)) + col % 65536 else col % 65536) * if 6 ≤ ty then 1 else cof (ent (K 1)) (↑i_1 * 3 ^ ea (ent (K 1)) + col / 65536 % 65536)))) 7
  have h0 := h 0 (by simp); have h1 := h 1 (by simp); have h2 := h 2 (by simp); have h3 := h 3 (by simp)
  --> h0 : Coded (gone ty 0 (ent (K 0))) (ent (K 0)) (col / 65536 ^ 0 % 65536)
  --> h1 : Coded (gone ty 1 (ent (K 1))) (ent (K 1)) (col / 65536 ^ 1 % 65536)
  --> h2 : Coded (gone ty 2 (ent (K 2))) (ent (K 2)) (col / 65536 ^ 2 % 65536)
  --> h3 : Coded (gone ty 3 (ent (K 3))) (ent (K 3)) (col / 65536 ^ 3 % 65536)
  simp only [Nat.reducePow, Nat.div_one, show col / 281474976710656 % 65536 = col / 281474976710656 by omega] at h0 h1 h2 h3 ⊢
  --> h1 : Coded (gone ty 1 (ent (K 1))) (ent (K 1)) (col / 65536 % 65536)
  --> h2 : Coded (gone ty 2 (ent (K 2))) (ent (K 2)) (col / 4294967296 % 65536)
  --> h0 : Coded (gone ty 0 (ent (K 0))) (ent (K 0)) (col % 65536)
  --> h3 : Coded (gone ty 3 (ent (K 3))) (ent (K 3)) (col / 281474976710656)
  --> ⊢ Close … (zof (ent (K 3)) (col / 281474976710656) * …) 7
  inside Dimer.kernel
  --> inst : Geo;  u w k n v_1 x y : ℕ
  --> ⊢ Close (if k * n = 0 then 0 else if em w < 2 ∨ y = 0 then y else times w n y) … 7
  by_cases z : k * n = 0
  --> z : k * n = 0
  · have a w q (h : hcls w q = 0) : zof w q = 0 := by clear * - h; grind [hcls, zof, coef, tv, sv_zero]
    obtain e | e := mul_eq_zero.1 z <;> rw [if_pos z, a _ _ e] <;> norm_num [Close, Near]
  --> z : ¬k * n = 0
  rw [if_neg z, show (7 : ℝ) = 3 + 2 + 2 by norm_num]
  --> ⊢ Close (if em w < 2 ∨ y = 0 then y else times w n y) … (3 + 2 + 2)
  refine .times (.times ?_ (V.role 2 (by simp)) h2 (left_ne_zero_of_mul z)) (V.role 3 (by simp)) h3 (right_ne_zero_of_mul z)
  --> ⊢ Close x (∑ i, …) 3
  by_cases t : 6 ≤ ty <;> simp only [x, t, if_true, if_false, mul_one]
  --> t : 6 ≤ ty
  --> ⊢ Close (Numerics.within v_1 (ent (K 0)) col) (∑ x, ∑ x_1, vtx (vertex ty (↑x) (↑x_1) (col / 4294967296 % 4) (col / 281474976710656 % 4)) * cof (ent (K 0)) (↑x * 3 ^ ea (ent (K 0)) + (↑x_1 * 3 ^ eb (ent (K 0)) + col % 65536))) 3
  · have e := ent_ok (V.within t).1
    --> e : Ent (ent (K 0))
    exact within_close V.t.2 e (V.within t).2 (by simpa [gone, t, e.a.pos.ne'] using h0)
  --> t : ¬6 ≤ ty
  --> ⊢ Close (across v_1 (ent (K 0)) (ent (K 1)) col) (∑ x, ∑ x_1, vtx (vertex ty (↑x) (↑x_1) (col / 4294967296 % 4) (col / 281474976710656 % 4)) * (cof (ent (K 0)) (↑x * 3 ^ ea (ent (K 0)) + col % 65536) * cof (ent (K 1)) (↑x_1 * 3 ^ ea (ent (K 1)) + col / 65536 % 65536))) 3
  have a p (l : p < 2) : Ent (ent (K p)) ∧ ea (ent (K p)) ∈ gone ty p (ent (K p)) ∨ em (ent (K p)) = 0 ∧ ea (ent (K p)) = 0 :=
    (cs p (by omega)).imp (fun h => ⟨ent_ok h.1, by simp [gone, t]; omega⟩) fun h => by clear * - h l; /-> p : ℕ;  l : p < 2;  h : NE ≤ K p ∧ Dimer.role ty p < 3 ∧ em (ent (K p)) = Dimer.role ty p / 2 ∧ ea (ent (K p)) = 0  ⊢ em (ent (K p)) = 0 ∧ ea (ent (K p)) = 0 -/ grind [Dimer.role]
  exact across_close V.t.2 (a 0 two_pos) (a 1 one_lt_two) h0 h1

end
end Dimer
end

section -- A.Term

set_option backward.isDefEq.respectTransparency false
namespace Dimer
noncomputable section
open Finset Numerics
variable [Geo] {ty p k w q s n : ℕ} {K A : ℕ → ℕ} {l : List ℕ} {X : 𝕆}

theorem base_one : base 1 = base 0 + (1, 0) := by simp [base, pos]
theorem base_ne : base 0 ≠ base 1 := by
  rw [base_one, left_ne_add, ← off_right, ← off_mid, Ne, off_inj] <;> simp [isLet]
theorem frame_zero (v) : frame 0 v = base 0 + v := by simp [frame]
theorem frame_one (v) : frame 1 v = base 1 - v := by simp [frame, rotv_three, sub_eq_add_neg]
theorem Ent.at_base (h : Ent w) (l : s < em w) (a : p < 2) (b : q < 2) : frame p (arm w s) = base q ↔ s = if p = q then ea w else eb w := by
  rw [show base q = frame p (if p = q then 0 else (1, 0)) by interval_cases p <;> interval_cases q <;> simp [frame_zero, frame_one, base_one],
    Equiv.apply_eq_iff_eq]
  --> ⊢ (arm w s = if p = q then 0 else (1, 0)) ↔ s = if p = q then ea w else eb w
  split_ifs
  --> h✝ : p = q  ⊢ arm w s = 0 ↔ s = ea w
  · rw [← h.arm_zero, h.arm_inj l h.a]
  --> h✝ : ¬p = q  ⊢ arm w s = (1, 0) ↔ s = eb w
  rw [← off_right, arm, off_inj (h.isLet l) (by simp [Dimer.isLet])]
  --> ⊢ el w s = 1289 ↔ s = eb w
  have := (h.each s l).2.1; have := h.b; have := h.m.le
  --> this✝¹ : el w s ≠ 1289 ∨ eb w = s;  this✝ : eb w = 15 ∨ eb w < em w ∧ el w (eb w) = 1289
  --> this : em w ≤ 10
  grind
theorem base_mem (h : k < NE) (a : p < 2) (b : q < 2) : base q ∈ cover p k ↔ p = q ∨ flag (ent k) ≠ 0 := by
  have e := ent_ok h
  --> e : Ent (ent k)
  simp only [cover, mem_image, mem_range, and_congr_right (e.at_base · a b), exists_eq_right, flag]
  --> ⊢ (if p = q then ea (ent k) else eb (ent k)) < em (ent k) ↔ p = q ∨ (if eb (ent k) = 15 then 0 else 1) ≠ 0
  have := e.b; have := e.m.le; have := e.a
  --> this✝¹ : eb (ent k) = 15 ∨ eb (ent k) < em (ent k) ∧ el (ent k) (eb (ent k)) = 1289
  --> this✝ : em (ent k) ≤ 10;  this : ea (ent k) < em (ent k)
  grind
theorem full_mixed (h : k < NE) (p) : Mixed (cover p k) (full p k) := by
  rw [full, if_pos h]; /-> ⊢ Mixed (cover p k) (tn (em (ent k)) (fun s => (frame p) (arm (ent k) s)) (coef (ent k))) -/ exact (ent_ok h).mixed' ((frame p).injective.comp ((ent_ok h).inj 0).of_comp)
theorem full_cre : full p k ∈ Cre := by unfold full; split_ifs; /-> h✝ : k < NE  ⊢ tn (em (ent k)) (fun s => (frame p) (arm (ent k) s)) (coef (ent k)) ∈ Cre -/ exacts [tens_cre, one_mem _]
theorem full_scal : full p k ∈ Scal := by unfold full; split_ifs with h; /-> h : k < NE  ⊢ tn (em (ent k)) (fun s => (frame p) (arm (ent k) s)) (coef (ent k)) ∈ Scal -/ exacts [(ent_ok h).iso.scal, one_mem _]
theorem fro_full {κ} (h : k < NE) (o : X ∈ Sh κ) (e : #(cover p k ∩ dns κ) = n) : fro (X * full p k) ≤ fro X * fx (cf (em (ent k)) n) := by
  rw [full, if_pos h, ← fro_star, star_mul, ← fro_star (X := X)]
  --> ⊢ fro (star (tn (em (ent k)) (fun s => (frame p) (arm (ent k) s)) (coef (ent k))) * star X) ≤ fro (star X) * fx (cf (em (ent k)) n)
  exact (ent_ok h).fro_le ((frame p).injective.comp ((ent_ok h).inj 0).of_comp) (sh_star o) (by rwa [ups_kstar])

theorem mid_mem {𝒜 : Subalgebra ℝ 𝕆} (h : ∀ p < 2, (∀ c, role ty (p + 2) = 2 → cr(base p, c) ∈ 𝒜) ∧ ∀ a b, piece ty p (K p) a b 0 0 ∈ 𝒜) :
    mid ty (K 0) (K 1) ∈ 𝒜 :=
  have x := h 0 two_pos
  have y := h 1 one_lt_two
  sum_mem fun a _ => sum_mem fun b _ => mul_mem (sum_mem fun c _ => sum_mem fun d _ => 𝒜.smul_mem (mul_mem (opt_mem (x.1 c)) (opt_mem (y.1 d))) _)
    (mul_mem (x.2 a b) (y.2 a b))
theorem mid_cre : mid ty k n ∈ Cre := mid_mem (K := at0 [k, n]) fun _ _ => ⟨fun _ _ => cr_cre _ _, fun _ _ => slots_cre⟩
theorem zop_mem {𝒜 : Subalgebra ℝ 𝕆} (h : full p k ∈ 𝒜) : zop p k ∈ 𝒜 := by unfold zop; /-> ⊢ (if k < NE then -full p k else 1) ∈ 𝒜 -/ split_ifs <;> simp [h]

theorem net_stack {S : ℕ → List (Leg ℕ)} {P : ℕ → ℕ → Prop} (f : ℕ → ℕ → ℝ) (l : n ≤ 4) (u : ∀ p, ∀ l ∈ S p, l.up) (h : ∀ p < 4, Every (S p) fun C => C 1 < 65536 ∧ P p (C 1)) :
    (Every (stack S n) fun C => C 1 < 65536 ^ n ∧ ∀ p < n, P p (C 1 / 65536 ^ p % 65536)) ∧
    net 1 (stack S n) (fun C => ∏ p ∈ range n, f p (C / 65536 ^ p % 65536)) = ((List.range n).map fun p => net 1 (S p) (f p)).prod := by
  induction n with
  --> l : 0 ≤ 4
  --> ⊢ (Every (stack S 0) fun C => C 1 < 65536 ^ 0 ∧ ∀ p < 0, P p (C 1 / 65536 ^ p % 65536)) ∧ (net 1 (stack S 0) fun C => ∏ p ∈ range 0, f p (C / 65536 ^ p % 65536)) = (List.map (fun p => net 1 (S p) (f p)) (List.range 0)).prod
  | zero => simp [stack, Every, net]
  | succ n ih =>
    --> ih : n ≤ 4 → (Every (stack S n) fun C => C 1 < 65536 ^ n ∧ ∀ p < n, P p (C 1 / 65536 ^ p % 65536)) ∧ (net 1 (stack S n) fun C => ∏ p ∈ range n, f p (C / 65536 ^ p % 65536)) = (List.map (fun p => net 1 (S p) (f p)) (List.range n)).prod
    --> l : n + 1 ≤ 4
    --> ⊢ (Every (stack S (n + 1)) fun C => C 1 < 65536 ^ (n + 1) ∧ ∀ p < n + 1, P p (C 1 / 65536 ^ p % 65536)) ∧ (net 1 (stack S (n + 1)) fun C => ∏ p ∈ range (n + 1), f p (C / 65536 ^ p % 65536)) = (List.map (fun p => net 1 (S p) (f p)) (List.range (n + 1))).prod
    obtain ⟨a, b⟩ := ih (by omega)
    --> a : Every (stack S n) fun C => C 1 < 65536 ^ n ∧ ∀ p < n, P p (C 1 / 65536 ^ p % 65536)
    --> b : (net 1 (stack S n) fun C => ∏ p ∈ range n, f p (C / 65536 ^ p % 65536)) = (List.map (fun p => net 1 (S p) (f p)) (List.range n)).prod
    have d {x y : ℕ} (a : x < 65536 ^ n) (b : y < 65536) : x + y * 65536 ^ n < 65536 ^ (n + 1) ∧ (x + y * 65536 ^ n) / 65536 ^ n % 65536 = y ∧
        ∀ p < n, (x + y * 65536 ^ n) / 65536 ^ p % 65536 = x / 65536 ^ p % 65536 := by
      have : n < 4 := l
      clear * - a b this
      interval_cases n <;> simp only [Nat.forall_lt_succ_right, not_lt_zero, false_imp_iff, implies_true, true_and, and_true] <;> omega
    rw [List.prod_range_succ, ← b, show stack S (n + 1) = stack S n ++ (S n).map (.map (.mulRight (65536 ^ n))) by simp [stack, List.range_succ], every_append]
    --> ⊢ (Every (stack S n) fun C => Every (List.map (Leg.map (AddMonoidHom.mulRight (65536 ^ n))) (S n)) fun D => (C + D) 1 < 65536 ^ (n + 1) ∧ ∀ p < n + 1, P p ((C + D) 1 / 65536 ^ p % 65536)) ∧ (net 1 (stack S n ++ List.map (Leg.map (AddMonoidHom.mulRight (65536 ^ n))) (S n)) …) = (net 1 (stack S n) fun C => ∏ p ∈ range n, f p (C / 65536 ^ p % 65536)) * net 1 (S n) (f n)
    have e := fun p => (every_map (ls := S n) (.mulRight (65536 ^ n)) (f := .map (.mulRight (65536 ^ n))) (fun _ => rfl) p).2 ∘ (h n l).mono
    --> e : ∀ (p : (S3 → ℕ) → Prop), (∀ (C : S3 → ℕ), C 1 < 65536 ∧ P n (C 1) → p fun π => (AddMonoidHom.mulRight (65536 ^ n)) (C π)) → Every (List.map (Leg.map (AddMonoidHom.mulRight (65536 ^ n))) (S n)) p
    refine ⟨a.mono fun C a => e _ fun D b => ?_, (net_append (K₂ := fun C => f n (C / 65536 ^ n)) (a.mono fun C a => e _ fun D b => ?_)).trans
      ((net_mul ?_).trans (congrArg _ (by simp [net_map])))⟩
    --> C : S3 → ℕ;  a : C 1 < 65536 ^ n ∧ ∀ p < n, P p (C 1 / 65536 ^ p % 65536);  D : S3 → ℕ
    --> b : D 1 < 65536 ∧ P n (D 1)
    --> ⊢ (C + fun π => (AddMonoidHom.mulRight (65536 ^ n)) (D π)) 1 < 65536 ^ (n + 1) ∧ ∀ p < n + 1, P p ((C + fun π => (AddMonoidHom.mulRight (65536 ^ n)) (D π)) 1 / 65536 ^ p % 65536)
    · simp +contextual only [Pi.add_apply, AddMonoidHom.coe_mulRight, Nat.forall_lt_succ_right, d a.1 b.1, a, b, implies_true, and_self]
    --> C : S3 → ℕ;  a : C 1 < 65536 ^ n ∧ ∀ p < n, P p (C 1 / 65536 ^ p % 65536);  D : S3 → ℕ
    --> b : D 1 < 65536 ∧ P n (D 1)
    --> ⊢ ∏ p ∈ range (n + 1), f p ((C 1 + (fun π => (AddMonoidHom.mulRight (65536 ^ n)) (D π)) 1) / 65536 ^ p % 65536) = (∏ p ∈ range n, f p (C 1 / 65536 ^ p % 65536)) * f n ((fun π => (AddMonoidHom.mulRight (65536 ^ n)) (D π)) 1 / 65536 ^ n)
    · simp only [AddMonoidHom.coe_mulRight, prod_range_succ, d a.1 b.1]
      --> ⊢ (∏ x ∈ range n, f x ((C 1 + D 1 * 65536 ^ n) / 65536 ^ x % 65536)) * f n (D 1) = … * f n (D 1 * 65536 ^ n / 65536 ^ n)
      simp [prod_range, d a.1 b.1]
    --> ⊢ ∀ l ∈ stack S n, l.up = true
    · simp +contextual only [stack, List.forall_mem_flatMap, List.forall_mem_map]; /-> ⊢ ∀ a ∈ List.range n, ∀ j ∈ S a, (Leg.map (AddMonoidHom.mulRight (65536 ^ a)) j).up = true -/ exact fun p _ => u p

theorem net_clash {G} [AddCommMonoid G] {ls : List (Leg G)} {K} (u : ∀ l ∈ ls, l.up) :
    net 1 ls K ∈ Sh (kon (ls.map (·.x)).toFinset true false) ∧ (¬(ls.map (·.x)).Nodup → net 1 ls K = 0) := by
  induction ls generalizing K with
  --> u : ∀ l ∈ [], l.up = true
  --> ⊢ net 1 [] K ∈ Sh (kon (List.map (fun x => x.x) []).toFinset true false) ∧ (¬(List.map (fun x => x.x) []).Nodup → net 1 [] K = 0)
  | nil => exact ⟨Submodule.smul_mem _ _ (sh_congr sh_one (by simp [kon])), by simp⟩
  | cons l ls ih =>
    --> l : Leg G
    --> ih : ∀ {K : G → ℝ}, (∀ l ∈ ls, l.up = true) → net 1 ls K ∈ Sh (kon (List.map (fun x => x.x) ls).toFinset true false) ∧ (¬(List.map (fun x => x.x) ls).Nodup → net 1 ls K = 0)
    --> u : ∀ l_1 ∈ l :: ls, l_1.up = true
    --> ⊢ net 1 (l :: ls) K ∈ Sh (kon (List.map (fun x => x.x) (l :: ls)).toFinset true false) ∧ (¬(List.map (fun x => x.x) (l :: ls)).Nodup → net 1 (l :: ls) K = 0)
    rw [List.forall_mem_cons] at u
    --> u : l.up = true ∧ ∀ x ∈ ls, x.up = true
    rw [net, u.1, List.map_cons, List.toFinset_cons, List.nodup_cons, not_and_or, not_not]
    --> ⊢ ∑ c, (act true l.x c) (net 1 ls fun C => K (↑c • l.g + C)) ∈ Sh (kon (insert l.x (List.map (fun x => x.x) ls).toFinset) true false) ∧ (l.x ∈ List.map (fun x => x.x) ls ∨ ¬(List.map (fun x => x.x) ls).Nodup → ∑ c, (act true l.x c) (net 1 ls fun C => K (↑c • l.g + C)) = 0)
    refine ⟨sum_mem fun c _ => sh_congr (sh_mul (sh_E l.x (some c) none) (ih u.2).1) (by clear * -; grind [kmul, kon]), fun h => sum_eq_zero fun c _ => ?_⟩
    --> h : l.x ∈ List.map (fun x => x.x) ls ∨ ¬(List.map (fun x => x.x) ls).Nodup;  c : Fin 3;  x✝ : c ∈ univ
    --> ⊢ (act true l.x c) (net 1 ls fun C => K (↑c • l.g + C)) = 0
    obtain h | h := h
    --> h : l.x ∈ List.map (fun x => x.x) ls
    · exact sh_hole (ih u.2).1 (by simp [mem_ups, kon, h, -List.mem_map])
    --> h : ¬(List.map (fun x => x.x) ls).Nodup
    · simp [(ih u.2).2 h]

theorem legAt_ok (h : Allowed ty p k) (l : s < em (ent k)) : let v := legAt p (ent k) s
    isSite (v % 16384) ∧ v / 16384 = 10 * p + s ∧ site v = spotAt p (ent k) s := by
  suffices ∃ y, legAt p (ent k) s = (10 * p + s) * 16384 + y ∧ isSite y ∧ pos y = spotAt p (ent k) s by
    --> this : ∃ y, legAt p (ent k) s = (10 * p + s) * 16384 + y ∧ isSite y ∧ pos y = spotAt p (ent k) s
    obtain ⟨y, a, b, c⟩ := this; /-> y : ℕ;  a : legAt p (ent k) s = (10 * p + s) * 16384 + y;  b : isSite y;  c : pos y = spotAt p (ent k) s -/ simp only [a, b.leg, site, b, c, and_self]
  refine ⟨_, rfl, ?_⟩
  --> ⊢ isSite (if em (ent k) = 1 then X0 + p % 2 * 128 else if p % 2 = 0 then X0 + el (ent k) s - 1161 else X0 + 1289 - el (ent k) s) ∧ pos (if em (ent k) = 1 then X0 + p % 2 * 128 else if p % 2 = 0 then X0 + el (ent k) s - 1161 else X0 + 1289 - el (ent k) s) = spotAt p (ent k) s
  have mk y a b (e : y = 128 * a + b ∧ 24 ≤ a ∧ a < 24 + SIDE ∧ b < SIDE) z (k : ((a, b) : Pt) = z) : isSite y ∧ pos y = z := by
    have : y / 128 = a ∧ y % 128 = b := by have := ck_side.2.1; /-> this : SIDE ≤ 100 -/ omega
    simp only [isSite, pos, this, e.2, k, and_self]
  obtain ⟨c, x, _⟩ : ∃ c, X0 = 128 * (c + 33) + (c + 9) ∧ 2 * c + 20 ≤ SIDE := ⟨SIDE / 2 - 10, by have := ck_consts.1; have := ck_side.1; /-> this✝ : X0 = (23 + SIDE / 2) * 128 + SIDE / 2 - 1;  this : 20 ≤ SIDE  ⊢ X0 = 128 * (SIDE / 2 - 10 + 33) + (SIDE / 2 - 10 + 9) ∧ 2 * (SIDE / 2 - 10) + 20 ≤ SIDE -/ omega⟩
  have b := mk (X0 + p % 2 * 128) (c + 33 + p % 2) (c + 9) (by omega) _ rfl
  --> b : isSite (X0 + p % 2 * 128) ∧ pos (X0 + p % 2 * 128) = (↑(c + 33 + p % 2), ↑(c + 9))
  by_cases m : em (ent k) = 1 <;> simp only [spotAt, m, frame, base, b, if_true, if_false, arm]; /-> m : em (ent k) = 1  ⊢ True ∧ (↑(c + 33 + p % 2), ↑(c + 9)) = (iso (↑(c + 33 + p % 2), ↑(c + 9)) (p % 2 * 3)) 0 -/ simp
  --> m : ¬em (ent k) = 1
  --> ⊢ isSite (if p % 2 = 0 then X0 + el (ent k) s - 1161 else X0 + 1289 - el (ent k) s) ∧ pos (if p % 2 = 0 then X0 + el (ent k) s - 1161 else X0 + 1289 - el (ent k) s) = (iso (↑(c + 33 + p % 2), ↑(c + 9)) (p % 2 * 3)) (off (el (ent k) s))
  obtain ⟨_, _⟩ := (ent_ok (by have := h.cases; omega)).isLet l
  --> left✝ : el (ent k) s < 2432;  right✝ : el (ent k) s % 128 < 19
  generalize el _ s = v at *
  --> v : ℕ;  left✝ : v < 2432;  right✝ : v % 128 < 19
  --> ⊢ isSite (if p % 2 = 0 then X0 + v - 1161 else X0 + 1289 - v) ∧ pos (if p % 2 = 0 then X0 + v - 1161 else X0 + 1289 - v) = … (off v)
  obtain e | e := Nat.mod_two_eq_zero_or_one p <;> simp only [e, if_true, if_false, one_ne_zero]
  --> e : p % 2 = 0
  --> ⊢ isSite (X0 + v - 1161) ∧ pos (X0 + v - 1161) = (iso (↑(c + 33 + 0), ↑(c + 9)) (0 * 3)) (off v)
  on_goal 1 => apply mk _ (c + 24 + v / 128) (c + v % 128) (by omega)
  on_goal 2 => apply mk _ (c + 43 - v / 128) (c + 18 - v % 128) (by omega)
  --> ⊢ (↑(c + 24 + v / 128), ↑(c + v % 128)) = (iso (↑(c + 33 + 0), ↑(c + 9)) (0 * 3)) (off v)
  all_goals simp (disch := omega) [rotv, off, pos, Nat.cast_sub]; and_intros <;> ring

theorem clash_eq (h : Pk A l) (le : l.length ≤ 20) (z : ∀ v ∈ l, isSite (v % 16384)) : clash l.length A = 0 ↔ (l.map site).Nodup := by
  have e : (l.map site).Nodup ↔ ∀ i < l.length, ∀ t < i, at0 l t % 16384 ≠ at0 l i % 16384 := by
    rw [List.Nodup, List.pairwise_map, List.Pairwise.iff_of_mem (R := fun a b => site a ≠ site b) fun a b => (pos_inj (z _ a) (z _ b)).not, List.pairwise_iff_getElem]
    --> ⊢ (∀ (i j : ℕ) (_hi : i < l.length) (_hj : j < l.length), i < j → ¬l[i] % 16384 = l[j] % 16384) ↔ …
    clear * -; grind [at0_eq]
  rw [clash, clash12_eq, clash21_eq]
  --> ⊢ (if l.length ≤ 12 then have P := fun i => siteAt A i; unroll (fun i z nx => if l.length ≤ i then 0 else unroll (fun t y ny => if P t = P i then 1 else ny 0) nx i 0 0) (fun z => 0) 12 0 0 else ∑ i ∈ range l.length, if find 7 A (nth 7 A i % 16384) = i + 1 then 0 else 1) = 0 ↔ (List.map site l).Nodup
  split_ifs
  --> h✝ : l.length ≤ 12  ⊢ (have P := fun i => siteAt A i; …) = 0 ↔ (List.map site l).Nodup
  · simp only [e, h.siteAt]
    --> ⊢ unroll (fun i z nx => if l.length ≤ i then 0 else unroll (fun t y ny => if at0 l t % 16384 = at0 l i % 16384 then 1 else ny 0) nx i 0 0) (fun z => 0) 12 0 0 = 0 ↔ ∀ i < l.length, ∀ t < i, at0 l t % 16384 ≠ at0 l i % 16384
    refine (unroll_ind (fun j _ r => r = 0 ↔ ∀ i < l.length, j ≤ i → ∀ t < i, at0 l t % 16384 ≠ at0 l i % 16384) 12 (by simp; omega) fun j _ _ nx k => ?_).trans (by simp)
    --> j : ℕ;  x✝¹ : j < 12;  x✝ : ℕ;  nx : ℕ → ℕ
    --> k : ∀ (a : ℕ), nx a = 0 ↔ ∀ i < l.length, j + 1 ≤ i → ∀ t < i, at0 l t % 16384 ≠ at0 l i % 16384
    --> ⊢ (if l.length ≤ j then 0 else unroll (fun t y ny => if at0 l t % 16384 = at0 l j % 16384 then 1 else ny 0) nx j 0 0) = 0 ↔ ∀ i < l.length, j ≤ i → …
    split_ifs with c
    --> c : l.length ≤ j  ⊢ 0 = 0 ↔ ∀ i < l.length, j ≤ i → ∀ t < i, at0 l t % 16384 ≠ at0 l i % 16384
    · simp; /-> ⊢ ∀ i < l.length, j ≤ i → ∀ t < i, ¬at0 l t % 16384 = at0 l i % 16384 -/ omega
    --> c : ¬l.length ≤ j
    --> ⊢ unroll (fun t y ny => if at0 l t % 16384 = at0 l j % 16384 then 1 else ny 0) nx j 0 0 = 0 ↔ ∀ i < l.length, j ≤ i → ∀ t < i, at0 l t % 16384 ≠ at0 l i % 16384
    refine (unroll_ind (fun s _ r => r = 0 ↔ nx 0 = 0 ∧ ∀ t < j, s ≤ t → at0 l t % 16384 ≠ at0 l j % 16384) j ?_ ?_).trans ?_ <;> clear * - k c
    --> ⊢ ∀ (a : ℕ), nx a = 0 ↔ nx 0 = 0 ∧ ∀ t < j, j ≤ t → at0 l t % 16384 ≠ at0 l j % 16384
    · simp +contextual [k, not_le_of_gt]
    --> ⊢ ∀ i < j, ∀ (a : ℕ) (nx_1 : ℕ → ℕ), (∀ (a : ℕ), nx_1 a = 0 ↔ nx 0 = 0 ∧ ∀ t < j, i + 1 ≤ t → at0 l t % 16384 ≠ at0 l j % 16384) → ((if at0 l i % 16384 = at0 l j % 16384 then 1 else nx_1 0) = 0 ↔ nx 0 = 0 ∧ ∀ t < j, i ≤ t → at0 l t % 16384 ≠ at0 l j % 16384)
    · clear k; grind
    --> ⊢ (nx 0 = 0 ∧ ∀ t < j, 0 ≤ t → at0 l t % 16384 ≠ at0 l j % 16384) ↔ …
    · rw [k]; clear k; /-> ⊢ ((∀ i < l.length, j + 1 ≤ i → …) ∧ ∀ t < j, 0 ≤ t → at0 l t % 16384 ≠ at0 l j % 16384) ↔ ∀ i < l.length, j ≤ i → ∀ t < i, at0 l t % 16384 ≠ at0 l i % 16384 -/ grind
  --> h✝ : ¬l.length ≤ 12
  --> ⊢ (∑ i ∈ range l.length, if find 7 A (nth 7 A i % 16384) = i + 1 then 0 else 1) = 0 ↔ (List.map site l).Nodup
  simp only [sum_eq_zero_iff, h.nth (n := 7) (by omega), mem_range, Nat.zero_ne_one.ite_eq_left_iff]
  --> ⊢ (∀ i < l.length, find 7 A (at0 l i % 16384) = i + 1) ↔ (List.map site l).Nodup
  refine ⟨fun k => e.2 fun i a t b e => by simpa [e, k i a, b.ne'] using k t (by omega), fun d i a => ?_⟩
  --> d : (List.map site l).Nodup;  i : ℕ;  a : i < l.length  ⊢ find 7 A (at0 l i % 16384) = i + 1
  have d : (l.map (· % 16384)).Nodup := .of_map pos (List.map_map ▸ d)
  obtain e | ⟨j, b, e, f⟩ := h.find (n := 7) (by omega) d (z _ (at0_mem a)).lt.1.ne
  --> e : find 7 A (at0 l i % 16384) = 0 ∧ ∀ v ∈ l, v % 16384 ≠ at0 l i % 16384
  · exact absurd rfl (e.2 _ (at0_mem a))
  --> j : ℕ;  b : j < l.length;  e : find 7 A (at0 l i % 16384) = j + 1
  --> f : at0 l j % 16384 = at0 l i % 16384
  · rw [e, h.inj d b a f]

theorem legList_eq : legList ty K = (List.range (nlegs ty fun p => ent (K p))).map (leg' ty fun p => ent (K p)) := by
  simp only [legList, sl, nlegs, List.range_add, List.map_append, List.map_map, show List.range 4 = [0, 1, 2, 3] from rfl, List.flatMap_cons, List.flatMap_nil,
    ← List.append_assoc, List.append_nil, Nat.reduceEqDiff, if_true, if_false]
  refine congrArg₂ _ (congrArg₂ _ (congrArg₂ _ ?_ ?_) ?_) ?_ <;> simp +contextual [leg_eq] <;> intros <;> split_ifs <;> omega
theorem legList_length : (legList ty K).length = nlegs ty fun p => ent (K p) := by simp [legList_eq]

namespace Valid
variable (V : Valid ty K)
include V

theorem perm (l : p < 4) : (gone ty p (ent (K p)) ++ sl ty p (ent (K p))).Perm (.range (em (ent (K p)))) := by
  have d : ∀ m ≤ 10, ∀ a < m, (a :: (List.range (m - 1)).map (skip a)).Perm (.range m) ∧
      (a :: (List.range (m - 1)).map fun i => skip (max a 15) (skip (min a 15) i)).Perm (.range m) ∧
      ∀ b < m, a ≠ b → (a :: b :: (List.range (m - 2)).map fun i => skip (max a b) (skip (min a b) i)).Perm (.range m) := by
    intro m _; /-> m : ℕ;  a✝ : m ≤ 10 -/ interval_cases m <;> decide +kernel
  obtain a | a := le_or_gt 2 p
  --> a : 2 ≤ p
  · interval_cases p <;> rfl
  --> a : p < 2
  obtain h | h := (V.role p l).cases; swap
  --> h : NE ≤ K p ∧ Dimer.role ty p < 3 ∧ em (ent (K p)) = Dimer.role ty p / 2 ∧ ea (ent (K p)) = 0
  · simp [gone, sl, first, show em (ent (K p)) = 0 by clear * - h a; grind [Dimer.role]]
  --> h : K p < NE ∧ 2 ≤ em (ent (K p)) ∧ em (ent (K p)) ≤ 10 ∧ Dimer.role ty p % 2 = 1
  have e := ent_ok h.1
  --> e : Ent (ent (K p))
  obtain ⟨x, y, z⟩ := d _ e.m.le _ e.a
  --> x : (ea (ent (K p)) :: List.map (skip (ea (ent (K p)))) (List.range (em (ent (K p)) - 1))).Perm (List.range (em (ent (K p))))
  --> y : (ea (ent (K p)) :: List.map (fun i => skip (max (ea (ent (K p))) 15) (skip (min (ea (ent (K p))) 15) i)) (List.range (em (ent (K p)) - 1))).Perm (List.range (em (ent (K p))))
  --> z : ∀ b < em (ent (K p)), ea (ent (K p)) ≠ b → (ea (ent (K p)) :: b :: List.map (fun i => skip (max (ea (ent (K p))) b) (skip (min (ea (ent (K p))) b) i)) (List.range (em (ent (K p)) - 2))).Perm (List.range (em (ent (K p))))
  interval_cases p <;> by_cases t : 6 ≤ ty <;> simp only [gone, sl, first, t, e.a.pos.ne']
  --> l : 0 < 4;  a : 0 < 2
  --> h : K 0 < NE ∧ 2 ≤ em (ent (K 0)) ∧ em (ent (K 0)) ≤ 10 ∧ Dimer.role ty 0 % 2 = 1
  --> e : Ent (ent (K 0))
  --> x : (ea (ent (K 0)) :: List.map (skip (ea (ent (K 0)))) (List.range (em (ent (K 0)) - 1))).Perm (List.range (em (ent (K 0))))
  --> y : (ea (ent (K 0)) :: List.map (fun i => skip (max (ea (ent (K 0))) 15) (skip (min (ea (ent (K 0))) 15) i)) (List.range (em (ent (K 0)) - 1))).Perm (List.range (em (ent (K 0))))
  --> z : ∀ b < em (ent (K 0)), ea (ent (K 0)) ≠ b → (ea (ent (K 0)) :: b :: List.map (fun i => skip (max (ea (ent (K 0))) b) (skip (min (ea (ent (K 0))) b) i)) (List.range (em (ent (K 0)) - 2))).Perm (List.range (em (ent (K 0))))
  --> t : 6 ≤ ty  ⊢ (long)
  · have b := e.b.resolve_left (V.within t).2
    --> b : eb (ent (K 0)) < em (ent (K 0)) ∧ el (ent (K 0)) (eb (ent (K 0))) = 1289  ⊢ (long)
    exact z _ b.1 fun n => by simp [← n, e.mid] at b
  --> l : 0 < 4;  a : 0 < 2
  --> h : K 0 < NE ∧ 2 ≤ em (ent (K 0)) ∧ em (ent (K 0)) ≤ 10 ∧ Dimer.role ty 0 % 2 = 1
  --> e : Ent (ent (K 0))
  --> x : (ea (ent (K 0)) :: List.map (skip (ea (ent (K 0)))) (List.range (em (ent (K 0)) - 1))).Perm (List.range (em (ent (K 0))))
  --> y : (ea (ent (K 0)) :: List.map (fun i => skip (max (ea (ent (K 0))) 15) (skip (min (ea (ent (K 0))) 15) i)) (List.range (em (ent (K 0)) - 1))).Perm (List.range (em (ent (K 0))))
  --> z : ∀ b < em (ent (K 0)), ea (ent (K 0)) ≠ b → (ea (ent (K 0)) :: b :: List.map (fun i => skip (max (ea (ent (K 0))) b) (skip (min (ea (ent (K 0))) b) i)) (List.range (em (ent (K 0)) - 2))).Perm (List.range (em (ent (K 0))))
  --> t : ¬6 ≤ ty  ⊢ (long)
  exacts [y, by clear * - h t; grind [Dimer.role], x]
theorem mem (l : p < 4) : s ∈ sl ty p (ent (K p)) ↔ s < em (ent (K p)) ∧ s ∉ gone ty p (ent (K p)) := by
  have := (V.perm l).mem_iff (a := s)
  --> this : s ∈ gone ty p (ent (K p)) ++ sl ty p (ent (K p)) ↔ s ∈ List.range (em (ent (K p)))
  have := (V.perm l).nodup_iff.2 List.nodup_range
  --> this : (gone ty p (ent (K p)) ++ sl ty p (ent (K p))).Nodup
  grind

theorem items : ∀ v ∈ legList ty K, isSite (v % 16384) ∧ v / 16384 < 40 := by
  simp only [legList, List.forall_mem_flatMap, List.forall_mem_map, List.mem_range]
  --> ⊢ ∀ a < 4, ∀ j ∈ sl ty a (ent (K a)), isSite (legAt a (ent (K a)) j % 16384) ∧ legAt a (ent (K a)) j / 16384 < 40
  intro p l s m
  --> p : ℕ;  l : p < 4;  s : ℕ;  m : s ∈ sl ty p (ent (K p))
  --> ⊢ isSite (legAt p (ent (K p)) s % 16384) ∧ legAt p (ent (K p)) s / 16384 < 40
  rw [V.mem l] at m
  --> m : s < em (ent (K p)) ∧ s ∉ gone ty p (ent (K p))
  exact (legAt_ok (V.role p l) m.1).imp_right fun h => by have := (V.role p l).cases; /-> h : legAt p (ent (K p)) s / 16384 = 10 * p + s ∧ site (legAt p (ent (K p)) s) = spotAt p (ent (K p)) s;  this : K p < NE ∧ 2 ≤ em (ent (K p)) ∧ em (ent (K p)) ≤ 10 ∧ Dimer.role ty p % 2 = 1 ∨ NE ≤ K p ∧ Dimer.role ty p < 3 ∧ em (ent (K p)) = Dimer.role ty p / 2 ∧ ea (ent (K p)) = 0  ⊢ legAt p (ent (K p)) s / 16384 < 40 -/ omega

theorem pk : Pk (legs ty fun p => ent (K p)) (legList ty K) := by
  refine ⟨fun v m => by have h := V.items v m; have := h.1.lt; omega, fun t => ?_⟩
  --> t : ℕ  ⊢ legs ty (fun p => ent (K p)) t = pack (at0 (legList ty K)) t
  simp only [legs, ← legList_length]; split_ifs; swap
  --> h✝ : ¬3 * t < (legList ty K).length  ⊢ 0 = pack (at0 (legList ty K)) t
  · simp (disch := omega) [pack, at0_out]
  --> h✝ : 3 * t < (legList ty K).length
  --> ⊢ pack (fun i => leg' ty (fun p => ent (K p)) i) t = pack (at0 (legList ty K)) t
  refine congrArg (pack · t) (funext fun i => ?_)
  --> i : ℕ  ⊢ leg' ty (fun p => ent (K p)) i = at0 (legList ty K) i
  by_cases h : i < nlegs ty fun p => ent (K p) <;> simp [at0_eq, legList_eq, h]
  --> h : ¬i < nlegs ty fun p => ent (K p)  ⊢ leg' ty (fun p => ent (K p)) i = 0
  rw [nlegs] at h
  --> h : ¬i < first ty (ent (K 0)) + (em (ent (K 1)) - 1) + em (ent (K 2)) + em (ent (K 3))
  simp (disch := omega) only [leg_eq, if_neg]

theorem stacked : (legList ty K).map legN = stack (fun p => slots (spotAt p (ent (K p))) (sl ty p (ent (K p)))) 4 := by
  simp only [legList, List.map_flatMap, slots, stack, List.map_map]
  --> ⊢ List.flatMap (fun a => List.map (legN ∘ legAt a (ent (K a))) (sl ty a (ent (K a)))) (List.range 4) = List.flatMap (fun p => List.map (Leg.map (AddMonoidHom.mulRight (65536 ^ p)) ∘ fun s => { g := 3 ^ s, up := true, x := spotAt p (ent (K p)) s }) (sl ty p (ent (K p)))) (List.range 4)
  refine List.flatMap_congr fun p l => List.map_congr_left fun s m => ?_
  --> p : ℕ;  l : p ∈ List.range 4;  s : ℕ;  m : s ∈ sl ty p (ent (K p))
  --> ⊢ (legN ∘ legAt p (ent (K p))) s = … s
  rw [List.mem_range] at l
  --> l : p < 4
  rw [V.mem l] at m
  --> m : s < em (ent (K p)) ∧ s ∉ gone ty p (ent (K p))
  have : s < 10 := by have := (V.role p l).cases; /-> this : K p < NE ∧ 2 ≤ em (ent (K p)) ∧ em (ent (K p)) ≤ 10 ∧ Dimer.role ty p % 2 = 1 ∨ NE ≤ K p ∧ Dimer.role ty p < 3 ∧ em (ent (K p)) = Dimer.role ty p / 2 ∧ ea (ent (K p)) = 0 -/ omega
  have e := (ck_vertex (10 * p + s) (by omega)).2
  --> e : spots ((10 * p + s) % 128) = spot ((10 * p + s) % 128)
  rw [Nat.mod_eq_of_lt (by omega), spot, if_neg (by omega), pow3_eq (by omega), show _ % 10 = s by omega, show _ / 10 = p by omega] at e
  --> e : spots (10 * p + s) = 3 ^ s * 65536 ^ p
  simp [legN, legAt_ok (V.role p l) m.1, e, Leg.map]

theorem coded (p) (l : p < 4) : Every (slots (spotAt p (ent (K p))) (sl ty p (ent (K p)))) fun C => C 1 < 65536 ∧ Coded (gone ty p (ent (K p))) (ent (K p)) (C 1) :=
  (every_slots _ (V.perm l)).mono fun C ⟨κ, e⟩ => e 1 ▸ ⟨code_small (by have := (V.role p l).cases; omega) _, _, rfl, by simp +contextual [V.mem l]⟩

theorem close : Every ((legList ty K).map legN) fun C => Close (Dimer.kernel ty (fun p => ent (K p)) (C 1)) (kR ty K (C 1)) 7 :=
  V.stacked ▸ (net_stack 0 le_rfl (by simp [slots]) V.coded).1.mono fun _ h => V.kernel h.1 h.2

theorem outer (l : p < 2) (a b c d) : piece ty (p + 2) (K (p + 2)) a b c d = zop p (K (p + 2)) * opt (Dimer.role ty (p + 2) = 2) (base p) (if p = 0 then c else d) := by
  have f : frame (p + 2) = frame p := by simp [frame, base]
  unfold piece fac spotAt
  obtain ⟨h, m, -, r⟩ | ⟨h, r, m, -⟩ := (V.role (p + 2) (by omega)).cases
  --> h : K (p + 2) < NE;  m : 2 ≤ em (ent (K (p + 2)));  r : Dimer.role ty (p + 2) % 2 = 1  ⊢ (long)
  · simp [sl, zop, full, h, opt, f, show Dimer.role ty (p + 2) ≠ 2 ∧ em (ent (K (p + 2))) ≠ 1 by omega, tn_net]
    --> ⊢ (net 1 (slots (fun s => (frame p) (arm (ent (K (p + 2))) s)) (List.range (em (ent (K (p + 2)))))) fun q => if (if p = 0 then c else d) = 0 then zof (ent (K (p + 2))) q else 0) = if (if p = 0 then c else d) = 0 then -net 1 (slots (fun s => (frame p) (arm (ent (K (p + 2))) s)) (List.range (em (ent (K (p + 2)))))) (coef (ent (K (p + 2)))) else 0
    by_cases e : (if p = 0 then c else d) = 0 <;> simp only [e, if_true, if_false, net_zero]
    --> e : (if p = 0 then c else d) = 0  ⊢ (net 1 … fun q => zof (ent (K (p + 2))) q) = …
    simpa [zof, m.not_gt, -Order.lt_two_iff] using net_smul (G := ℕ) (-1)
  --> h : NE ≤ K (p + 2);  r : Dimer.role ty (p + 2) < 3
  --> m : em (ent (K (p + 2))) = Dimer.role ty (p + 2) / 2  ⊢ (long)
  interval_cases Dimer.role ty (p + 2) <;> simp [sl, zop, h.not_gt, opt, m, slots, net, zof, f, Nat.mod_eq_of_lt (Nat.lt_succ_of_lt (Fin.is_lt _))]
  --> r : 2 < 3;  m : em (ent (K (p + 2))) = 2 / 2
  --> ⊢ (∑ x, if ↑(if p = 0 then c else d) = ↑x then cr((frame p) 0, x) else 0) = cr(base p, if p = 0 then c else d)
  simp [frame, Fin.val_inj]

theorem core_eq : core ty K = zop 0 (K 2) * zop 1 (K 3) * mid ty (K 0) (K 1) := by
  unfold core kR
  --> ⊢ (net 1 (List.map legN (legList ty K)) fun col => ∑ a, ∑ b, ∑ c, ∑ d, vtx (vertex ty ↑a ↑b ↑c ↑d) * ∏ p ∈ range 4, fac ty p (ent (K p)) a b c d (col / 65536 ^ p % 65536)) = …
  simp only [V.stacked, net_sum, net_smul, mid, outOp, sum_mul, mul_sum, smul_mul_assoc, mul_smul_comm]
  refine sum_congr rfl fun a _ => sum_congr rfl fun b _ => sum_congr rfl fun c _ => sum_congr rfl fun d _ => congrArg _ ?_
  --> a : Fin 3;  x✝³ : a ∈ univ;  b : Fin 3;  x✝² : b ∈ univ;  c : Fin 3;  x✝¹ : c ∈ univ;  d : Fin 3
  --> x✝ : d ∈ univ
  --> ⊢ (net 1 (stack (fun p => slots (spotAt p (ent (K p))) (sl ty p (ent (K p)))) 4) fun x => ∏ p ∈ range 4, fac ty p (ent (K p)) a b c d (x / 65536 ^ p % 65536)) = zop 0 (K 2) * zop 1 (K 3) * (opt (Dimer.role ty 2 = 2) (base 0) c * opt (Dimer.role ty 3 = 2) (base 1) d * stripped ty (K 0) (K 1) a b)
  rw [(net_stack (fun p => fac ty p (ent (K p)) a b c d) le_rfl (by simp [slots]) V.coded).2]
  --> ⊢ (List.map (fun p => net 1 (slots (spotAt p (ent (K p))) (sl ty p (ent (K p)))) (fac ty p (ent (K p)) a b c d)) (List.range 4)).prod = …
  trans stripped ty (K 0) (K 1) a b * (piece ty 2 (K 2) a b c d * piece ty 3 (K 3) a b c d)
  --> ⊢ … = stripped ty (K 0) (K 1) a b * (piece ty 2 (K 2) a b c d * piece ty 3 (K 3) a b c d)
  · simp [List.range_succ, stripped, mul_assoc]; rfl
  --> ⊢ stripped ty (K 0) (K 1) a b * (piece ty 2 (K 2) a b c d * piece ty 3 (K 3) a b c d) = …
  rw [← mul_assoc (_ * zop ..)]
  --> ⊢ … = zop 0 (K 2) * zop 1 (K 3) * (… * …) * stripped ty (K 0) (K 1) a b
  refine (cre_comm (mul_mem slots_cre slots_cre) (mul_mem slots_cre slots_cre)).eq.trans (congrArg (· * stripped ty (K 0) (K 1) a b) ?_)
  --> ⊢ net 1 (slots (spotAt 2 (ent (K 2))) (sl ty 2 (ent (K 2)))) (fac ty 2 (ent (K 2)) a b c d) * net 1 (slots (spotAt 3 (ent (K 3))) (sl ty 3 (ent (K 3)))) (fac ty 3 (ent (K 3)) a b c d) = …
  rw [← piece, ← piece, V.outer two_pos, V.outer one_lt_two]
  --> ⊢ zop 0 (K (0 + 2)) * opt (Dimer.role ty (0 + 2) = 2) (base 0) (if 0 = 0 then c else d) * (zop 1 (K (1 + 2)) * opt (Dimer.role ty (1 + 2) = 2) (base 1) (if 1 = 0 then c else d)) = …
  exact (cre_comm (opt_mem fun _ => cr_cre _ _) (zop_mem full_cre)).mul_mul_mul_comm ..

theorem absent (l : p < 2) (r : Dimer.role ty p ≠ 3) : full p (K p) = 1 ∧ em (ent (K p)) = 0 ∧
    ∀ a b, piece ty p (K p) a b 0 0 = if 6 ≤ ty ∨ (if p = 0 then a else b) = 0 then 1 else 0 := by
  have : ¬K p < NE ∧ em (ent (K p)) = 0 := by have := (V.role p (by omega)).cases; grind [Dimer.role]
  interval_cases p <;> simp [Dimer.role] at r <;> simp [full, this, piece, sl, first, slots, net, fac, cof, r, ite_or]

theorem present (l : p < 2) (r : Dimer.role ty p = 3) : K p < NE ∧
    ∀ a b, full p (K p) = ∑ c, cr(base p, c) * if 6 ≤ ty then ∑ b, cr(base 1, b) * piece ty p (K p) c b 0 0
      else piece ty p (K p) (if p = 0 then c else a) (if p = 0 then b else c) 0 0 := by
  have h : K p < NE := (if_pos r).mp (V.role p (by omega))
  have e := ent_ok h
  --> e : Ent (ent (K p))
  refine ⟨h, fun a b => ?_⟩
  --> a b : Fin 3
  rw [full, if_pos h, tn_net, slots, ← net_perm ((V.perm (p := p) (by omega)).map _)]
  --> ⊢ net 1 (List.map (fun s => { g := 3 ^ s, up := true, x := (frame p) (arm (ent (K p)) s) }) (gone ty p (ent (K p)) ++ sl ty p (ent (K p)))) (coef (ent (K p))) = …
  unfold piece fac spotAt
  have m : em (ent (K p)) ≠ 0 ∧ em (ent (K p)) ≠ 1 := by have := e.two; /-> this : 2 ≤ em (ent (K p)) -/ omega
  have x := (e.at_base e.a l l).2 (by simp)
  --> x : (frame p) (arm (ent (K p)) (ea (ent (K p)))) = base p  ⊢ (long)
  by_cases t : 6 ≤ ty
  --> t : 6 ≤ ty  ⊢ (long)
  · obtain rfl : p = 0 := by clear * - r t l; grind [Dimer.role]
    simp [gone, m, t, slots, net, x, cof, mul_sum, (e.at_base (e.b.resolve_left (V.within t).2).1 l one_lt_two).2 rfl]
  --> t : ¬6 ≤ ty  ⊢ (long)
  · interval_cases p <;> simp [gone, m, t, slots, net, x, cof]

theorem full_eq : full 0 (K 0) * full 1 (K 1) = ∑ a, ∑ b, opt (ty ≠ 2) (base 0) a * opt (4 ≤ ty) (base 1) b * stripped ty (K 0) (K 1) a b := by
  have x := V.present two_pos; have y := V.present one_lt_two; have z := V.absent one_lt_two
  --> x : Dimer.role ty 0 = 3 → K 0 < NE ∧ ∀ (a b : Fin 3), full 0 (K 0) = ∑ c, cr(base 0, c) * if 6 ≤ ty then ∑ b, cr(base 1, b) * piece ty 0 (K 0) c b 0 0 else piece ty 0 (K 0) (if 0 = 0 then c else a) (if 0 = 0 then b else c) 0 0
  --> y : Dimer.role ty 1 = 3 → K 1 < NE ∧ ∀ (a b : Fin 3), full 1 (K 1) = ∑ c, cr(base 1, c) * if 6 ≤ ty then ∑ b, cr(base 1, b) * piece ty 1 (K 1) c b 0 0 else piece ty 1 (K 1) (if 1 = 0 then c else a) (if 1 = 0 then b else c) 0 0
  --> z : Dimer.role ty 1 ≠ 3 → full 1 (K 1) = 1 ∧ em (ent (K 1)) = 0 ∧ ∀ (a b : Fin 3), piece ty 1 (K 1) a b 0 0 = if 6 ≤ ty ∨ (if 1 = 0 then a else b) = 0 then 1 else 0
  simp only [Dimer.role, Nat.reduceEqDiff, if_true, if_false, ite_eq_left_iff, ite_eq_right_iff, imp_false, Ne, not_not] at x y z
  --> x : ¬ty = 2 → K 0 < NE ∧ ∀ (a b : Fin 3), full 0 (K 0) = ∑ x, cr(base 0, x) * if 6 ≤ ty then ∑ b, cr(base 1, b) * piece ty 0 (K 0) x b 0 0 else piece ty 0 (K 0) x b 0 0
  --> y : ty / 2 = 2 → K 1 < NE ∧ ∀ (a b : Fin 3), full 1 (K 1) = ∑ x, cr(base 1, x) * if 6 ≤ ty then ∑ b, cr(base 1, b) * piece ty 1 (K 1) x b 0 0 else piece ty 1 (K 1) a x 0 0
  --> z : ¬ty / 2 = 2 → full 1 (K 1) = 1 ∧ em (ent (K 1)) = 0 ∧ ∀ (a b : Fin 3), piece ty 1 (K 1) a b 0 0 = if 6 ≤ ty ∨ b = 0 then 1 else 0
  by_cases t : ty / 2 = 2
  --> t : ty / 2 = 2
  · have n : ty ≠ 2 ∧ 4 ≤ ty ∧ ¬6 ≤ ty := by omega
    rw [(x n.1).2 0 0, (y t).2 0 0, sum_mul_sum]
    --> ⊢ ∑ i, ∑ j, (cr(base 0, i) * if 6 ≤ ty then ∑ b, cr(base 1, b) * piece ty 0 (K 0) i b 0 0 else piece ty 0 (K 0) i 0 0 0) * (cr(base 1, j) * if 6 ≤ ty then ∑ b, cr(base 1, b) * piece ty 1 (K 1) j b 0 0 else piece ty 1 (K 1) 0 j 0 0) = …
    unfold stripped piece fac
    simp [n, opt, (cre_comm slots_cre (cr_cre _ _)).mul_mul_mul_comm]
  --> t : ¬ty / 2 = 2
  by_cases n : ty = 2
  --> n : ty = 2
  · subst n; simp [stripped, z t, V.absent two_pos (by decide), opt]
  --> n : ¬ty = 2
  rw [(x n).2 0 0]
  --> ⊢ (∑ x, cr(base 0, x) * if 6 ≤ ty then ∑ b, cr(base 1, b) * piece ty 0 (K 0) x b 0 0 else piece ty 0 (K 0) x 0 0 0) * full 1 (K 1) = …
  by_cases s : 6 ≤ ty <;> simp [stripped, z t, opt, n, s, show 4 ≤ ty ↔ 6 ≤ ty by omega, mul_sum, mul_assoc]

theorem mid_eq : vop ty (base 0) (base 1) * (full 0 (K 0) * full 1 (K 1)) =
    (if Dimer.role ty 2 = 1 then hole(base 0) else 1) * (if Dimer.role ty 3 = 1 then hole(base 1) else 1) * mid ty (K 0) (K 1) := by
  simp only [V.full_eq, mid, mul_sum]
  --> ⊢ ∑ x, ∑ i, vop ty (base 0) (base 1) * (opt (ty ≠ 2) (base 0) x * opt (4 ≤ ty) (base 1) i * stripped ty (K 0) (K 1) x i) = ∑ x, ∑ i, … * (outOp ty (base 0) (base 1) x i * stripped ty (K 0) (K 1) x i)
  refine sum_congr rfl fun a _ => sum_congr rfl fun b _ => ?_
  --> a : Fin 3;  x✝¹ : a ∈ univ;  b : Fin 3;  x✝ : b ∈ univ
  --> ⊢ vop ty (base 0) (base 1) * (opt (ty ≠ 2) (base 0) a * opt (4 ≤ ty) (base 1) b * stripped ty (K 0) (K 1) a b) = … * (outOp ty (base 0) (base 1) a b * stripped ty (K 0) (K 1) a b)
  by_cases h : (ty = 2 → a = 0) ∧ (ty < 4 → b = 0)
  --> h : (ty = 2 → a = 0) ∧ (ty < 4 → b = 0)
  · rw [← mul_assoc, vop_opt base_ne V.t a b h, mul_assoc]
  --> h : ¬((ty = 2 → a = 0) ∧ (ty < 4 → b = 0))
  obtain h | h := not_and_or.1 h <;> rw [Classical.not_imp] at h
  --> h : ty = 2 ∧ ¬a = 0
  · rw [stripped, (V.absent two_pos (by simp [Dimer.role, h])).2.2]; /-> ⊢ vop ty (base 0) (base 1) * (… * ((if 6 ≤ ty ∨ (if 0 = 0 then a else b) = 0 then 1 else 0) * piece ty 1 (K 1) a b 0 0)) = … * (outOp ty (base 0) (base 1) a b * ((if 6 ≤ ty ∨ (if 0 = 0 then a else b) = 0 then 1 else 0) * piece ty 1 (K 1) a b 0 0)) -/ simp [h]
  --> h : ty < 4 ∧ ¬b = 0
  · simp [stripped, V.absent one_lt_two (by simp [Dimer.role]; omega), h, show ¬6 ≤ ty by omega]

theorem free (l : q < 2) (r : Dimer.role ty (q + 2) = 1) : mid ty (K 0) (K 1) ∈ Free (base q) := by
  refine mid_mem fun p k => ⟨fun c e => E_free ?_, fun a b => net_mem (List.forall_mem_map.2 fun s m => ⟨rfl, fun c => E_free ?_⟩)⟩
  --> p : ℕ;  k : p < 2;  c : Fin 3;  e : Dimer.role ty (p + 2) = 2  ⊢ base q ≠ base p
  · interval_cases p <;> interval_cases q <;> first | omega | simp [base_ne, base_ne.symm]
  --> p : ℕ;  k : p < 2;  a b : Fin 3;  s : ℕ;  m : s ∈ sl ty p (ent (K p));  c : Fin 3
  --> ⊢ base q ≠ { g := 3 ^ s, up := true, x := spotAt p (ent (K p)) s }.x
  rw [V.mem (by omega)] at m
  --> m : s < em (ent (K p)) ∧ s ∉ gone ty p (ent (K p))
  have e := ent_ok ((V.role p (by omega)).cases.resolve_right (by clear * - m k; grind [Dimer.role])).1
  --> e : Ent (ent (K p))
  simp only [spotAt, (Nat.lt_of_succ_le e.two).ne', if_false, @ne_comm _ (base q)]
  --> ⊢ (frame p) (arm (ent (K p)) s) ≠ base q
  rw [Ne, e.at_base m.1 k l]
  --> ⊢ ¬s = if p = q then ea (ent (K p)) else eb (ent (K p))
  have := V.flag p (by omega); have := (V.role p (by omega)).cases
  --> this✝ : ¬badFlag ty p (Dimer.flag (ent (K p)))
  --> this : K p < NE ∧ 2 ≤ em (ent (K p)) ∧ em (ent (K p)) ≤ 10 ∧ Dimer.role ty p % 2 = 1 ∨ NE ≤ K p ∧ Dimer.role ty p < 3 ∧ em (ent (K p)) = Dimer.role ty p / 2 ∧ ea (ent (K p)) = 0
  grind (splits := 40) [Dimer.role, badFlag, Dimer.flag, gone]

theorem mid_vac : mid ty (K 0) (K 1) * vac = vop ty (base 0) (base 1) * (full 0 (K 0) * full 1 (K 1)) * vac := by
  have a p (l : p < 2) : (if Dimer.role ty (p + 2) = 1 then hole(base p) else 1) * (mid ty (K 0) (K 1) * vac) = mid ty (K 0) (K 1) * vac := by
    split_ifs with r
    --> r : Dimer.role ty (p + 2) = 1  ⊢ hole(base p) * (mid ty (K 0) (K 1) * vac) = mid ty (K 0) (K 1) * vac
    exacts [by rw [← free_comm' (V.free l r), hole_vac], one_mul _]
  rw [V.mid_eq, mul_assoc, mul_assoc, a 1 one_lt_two, a 0 two_pos]

theorem scal : core ty K * vac ∈ Scal := by
  rw [V.core_eq, mul_assoc, V.mid_vac]
  --> ⊢ zop 0 (K 2) * zop 1 (K 3) * (vop ty (base 0) (base 1) * (full 0 (K 0) * full 1 (K 1)) * vac) ∈ Scal
  exact mul_mem (mul_mem (zop_mem full_scal) (zop_mem full_scal)) (mul_mem (mul_mem (vop_scal base_ne) (mul_mem full_scal full_scal)) vac_scal)

theorem fro_le : fro (core ty K) ≤ fx (termNorm ty fun p => ent (K p)) := by
  have z p k : fro (zop p k) ≤ fx (if em (ent k) = 2 then 1816187 else 1048576) := by
    refine le_of_sq_le_sq ?_ (fx_nonneg _)
    --> ⊢ fro (zop p k) ^ 2 ≤ fx (if em (ent k) = 2 then 1816187 else 1048576) ^ 2
    by_cases h : k < NE <;> simp only [zop, full, h, if_true, if_false]
    --> h : k < NE  ⊢ fro (-tn (em (ent k)) (fun s => (frame p) (arm (ent k) s)) (coef (ent k))) ^ 2 ≤ …
    on_goal 1 => grw [← neg_one_smul ℝ, fro_smul, mul_pow, (ent_ok h).norm ((frame p).injective.comp ((ent_ok h).inj 0).of_comp)]
    on_goal 2 => grw [pow_le_one₀ (fro_nonneg _) fro_one]
    --> ⊢ (|(-1)| ^ 2 * if em (ent k) = 2 then 3 else 1) ≤ fx (if em (ent k) = 2 then 1816187 else 1048576) ^ 2
    all_goals split_ifs <;> norm_num [fx]
  grw [V.core_eq, fro_mul, fro_mul, mul_comm, ← mul_assoc, z, z, termNorm, ← mulup_ge, ← mulup_ge, ← mulup_ge, ← mulup_ge, ← vop_fro base_ne V.t]
  gcongr ?_ * _ * _
  --> ⊢ fro (mid ty (K 0) (K 1)) ≤ fro (vop ty (base 0) (base 1)) * fx (if em (ent (K 0)) = 0 then 1048576 else cf (em (ent (K 0))) (if 6 ≤ ty then 2 else 1)) * fx (if 2 < em (ent (K 1)) then 605396 else 1048576)
  trans fro (vop ty (base 0) (base 1) * full 0 (K 0) * full 1 (K 1))
  --> ⊢ fro (mid ty (K 0) (K 1)) ≤ fro (vop ty (base 0) (base 1) * full 0 (K 0) * full 1 (K 1))
  · have a {X : 𝕆} {x r} (h : r = 1 → X ∈ Free x) : fro X ≤ fro ((if r = 1 then hole(x) else 1) * X) := by
      split_ifs with r; /-> h : r✝ = 1 → X ∈ Free x;  r : r✝ = 1  ⊢ fro X ≤ fro (hole(x) * X) -/ exacts [fro_hole (h r), by simp]
    rw [mul_assoc, V.mid_eq, mul_assoc]
    --> ⊢ fro (mid ty (K 0) (K 1)) ≤ fro ((if Dimer.role ty 2 = 1 then hole(base 0) else 1) * ((if Dimer.role ty 3 = 1 then hole(base 1) else 1) * mid ty (K 0) (K 1)))
    exact (a (V.free one_lt_two)).trans (a fun r => mul_mem (by split_ifs; exacts [E_free base_ne, one_mem _]) (V.free two_pos r))
  --> ⊢ fro (vop ty (base 0) (base 1) * full 0 (K 0) * full 1 (K 1)) ≤ …
  have sh := vop_sh base_ne V.t
  --> sh : vop ty (base 0) (base 1) ∈ Sh (vkind ty (base 0) (base 1))
  have fl p (l : p < 2) (h : K p < NE) : base p ∈ cover p (K p) ∧ (ty ≠ 1 → (base (1 - p) ∈ cover p (K p) ↔ p = 0 ∧ 6 ≤ ty)) := by
    have := V.flag p (by omega)
    --> this : ¬badFlag ty p (Dimer.flag (ent (K p)))
    rw [base_mem h l l, base_mem h l (by omega)]
    --> ⊢ (p = p ∨ Dimer.flag (ent (K p)) ≠ 0) ∧ (ty ≠ 1 → (p = 1 - p ∨ Dimer.flag (ent (K p)) ≠ 0 ↔ p = 0 ∧ 6 ≤ ty))
    clear * - this l; grind [badFlag]
  have ne := base_ne
  --> ne : base 0 ≠ base 1
  trans fro (vop ty (base 0) (base 1) * full 0 (K 0)) * fx (if 2 < em (ent (K 1)) then 605396 else 1048576)
  --> ⊢ … ≤ fro (vop ty (base 0) (base 1) * full 0 (K 0)) * …
  · by_cases r : Dimer.role ty 1 = 3; swap
    --> r : ¬Dimer.role ty 1 = 3
    · simp [V.absent one_lt_two r, fx]
    --> r : Dimer.role ty 1 = 3
    have h := (V.present one_lt_two r).1
    --> h : K 1 < NE
    simp [Dimer.role] at r
    --> r : ty / 2 = 2
    have k := (V.present two_pos (by simp [Dimer.role]; omega)).1
    --> k : K 0 < NE
    have a := (fl 1 one_lt_two h).imp_right (· (by omega))
    --> a : base 1 ∈ cover 1 (K 1) ∧ (base (1 - 1) ∈ cover 1 (K 1) ↔ 1 = 0 ∧ 6 ≤ ty)
    have b := (fl 0 two_pos k).2 (by omega)
    --> b : base (1 - 0) ∈ cover 0 (K 0) ↔ 0 = 0 ∧ 6 ≤ ty
    grw [fro_full (n := 1) h (sh_mul sh (full_mixed k 0).sh) (card_eq_one.2 ⟨base 1, Finset.ext ?_⟩)]
    --> ⊢ … * fx (cf (em (ent (K 1))) 1) ≤ fro (vop ty (base 0) (base 1) * full 0 (K 0)) * …
    · gcongr; have := (ent_ok h).two; clear * - this; /-> this : 2 ≤ em (ent (K 1))  ⊢ cf (em (ent (K 1))) 1 ≤ if 2 < em (ent (K 1)) then 605396 else 1048576 -/ grind [cf]
    --> ⊢ ∀ (a : Pt), a ∈ cover 1 (K 1) ∩ dns (kmul (vkind ty (base 0) (base 1)) (kon (cover 0 (K 0)) true false)) ↔ a ∈ {base 1}
    intro z
    --> z : Pt
    --> ⊢ z ∈ cover 1 (K 1) ∩ dns (kmul (vkind ty (base 0) (base 1)) (kon (cover 0 (K 0)) true false)) ↔ z ∈ {base 1}
    by_cases x : z = base 0 <;> by_cases y : z = base 1 <;>
      simp [mem_dns, kmul, kon, vkind, x, y, a, b, ne, ne.symm, apply_ite (Option.any _), show ty ≠ 1 ∧ 4 ≤ ty ∧ ¬6 ≤ ty by omega]
  --> ⊢ fro (vop ty (base 0) (base 1) * full 0 (K 0)) * … ≤ fro (vop ty (base 0) (base 1)) * fx (if em (ent (K 0)) = 0 then 1048576 else cf (em (ent (K 0))) (if 6 ≤ ty then 2 else 1)) * fx (if 2 < em (ent (K 1)) then 605396 else 1048576)
  gcongr
  --> ⊢ fro (vop ty (base 0) (base 1) * full 0 (K 0)) ≤ fro (vop ty (base 0) (base 1)) * fx (if em (ent (K 0)) = 0 then 1048576 else cf (em (ent (K 0))) (if 6 ≤ ty then 2 else 1))
  by_cases r : Dimer.role ty 0 = 3; swap
  --> r : ¬Dimer.role ty 0 = 3
  · simp [V.absent two_pos r, fx]
  --> r : Dimer.role ty 0 = 3
  have h := (V.present two_pos r).1
  --> h : K 0 < NE
  rw [if_neg (ent_ok h).a.pos.ne']
  --> ⊢ … ≤ fro (vop ty (base 0) (base 1)) * fx (cf (em (ent (K 0))) (if 6 ≤ ty then 2 else 1))
  refine fro_full h sh (.trans (b := #(if 6 ≤ ty then {base 0, base 1} else {base 0})) (congrArg _ (Finset.ext ?_)) (by split_ifs <;> simp [ne]))
  --> ⊢ ∀ (a : Pt), a ∈ cover 0 (K 0) ∩ dns (vkind ty (base 0) (base 1)) ↔ a ∈ if 6 ≤ ty then {base 0, base 1} else {base 0}
  have := fl 0 two_pos h
  --> this : base 0 ∈ cover 0 (K 0) ∧ (ty ≠ 1 → (base (1 - 0) ∈ cover 0 (K 0) ↔ 0 = 0 ∧ 6 ≤ ty))
  simp [Dimer.role] at r
  --> r : ¬ty = 2
  clear * - this ne r; grind [mem_dns, vkind]

theorem clash (l : (nlegs ty fun p => ent (K p)) ≤ 20) :
    clash (nlegs ty fun p => ent (K p)) (legs ty fun p => ent (K p)) = 0 ↔ (((legList ty K).map legN).map (·.x)).Nodup := by
  rw [← legList_length] at *
  --> l : (legList ty K).length ≤ 20
  --> ⊢ Dimer.clash (legList ty K).length (legs ty fun p => ent (K p)) = 0 ↔ …
  rw [clash_eq V.pk l (V.items · · |>.1), List.map_map]; /-> ⊢ (List.map site (legList ty K)).Nodup ↔ (List.map ((fun x => x.x) ∘ legN) (legList ty K)).Nodup -/ rfl
end Valid

end
end Dimer
end

section -- A.Tree

set_option backward.isDefEq.respectTransparency false
namespace Dimer
noncomputable section
open Finset Numerics
variable [Geo] {ty p k n a b c d : ℕ} {X Y : 𝕆} {Λ : 𝕆 →ₗ[ℝ] ℝ}

section
variable (Λ)
end

theorem flag_two (w) : flag w = 0 ∨ flag w = 1 := by unfold flag; /-> ⊢ (if eb w = 15 then 0 else 1) = 0 ∨ (if eb w = 15 then 0 else 1) = 1 -/ splits
theorem role_lt : role ty p < 4 ∧ (2 ≤ p → role ty p < 3) := by grind [role]
theorem special (l : k < 3) : heft (ent (NE + k)) = 1 ∧ flag (ent (NE + k)) = 0 ∧ seg (NS + k) (NS + k + 1) = {NE + k} := by
  simp [heft, flag, ck_special k l, seg, add_assoc NS, ck_segs.2.2.1 k (by omega), ck_segs.2.2.1 (k + 1) (by omega), ← add_assoc NE]
theorem seg_all : seg 0 NS = range NE := by simp [seg, ck_segs.1, sk_last]
theorem sum_seg (f : ℕ → ℝ) (h : a ≤ b ∧ b ≤ c ∧ c ≤ NS + 3) : ∑ k ∈ seg a c, f k = ∑ k ∈ seg a b, f k + ∑ k ∈ seg b c, f k :=
  (sum_Ico_consecutive _ (sk_rising.le a b) (sk_rising.le b c)).symm

theorem valid_or (t : 0 < ty ∧ ty < 8) (h : Allowed ty 0 a) (i : Allowed ty 1 b) (j : Allowed ty 2 c) (k : Allowed ty 3 d) :
    Valid ty (at0 [a, b, c, d]) ∨ wt ty 0 a * wt ty 1 b * wt ty 2 c = 0 := by
  refine or_iff_not_imp_right.2 fun z => ⟨t, fun p l => ?_, fun p l e => z ?_⟩ <;> interval_cases p <;> try assumption
  --> z : ¬wt ty 0 a * wt ty 1 b * wt ty 2 c = 0;  p : ℕ;  l : 0 < 4
  --> e : badFlag ty 0 (flag (ent (at0 [a, b, c, d] 0)))  ⊢ wt ty 0 a * wt ty 1 b * wt ty 2 c = 0
  all_goals first | exact absurd rfl e.2.1 | (simp only [at0] at e; simp [wt, e])

theorem full_zero {z} (h : k < NE) (m : z ∈ cover p k) (e : hole(z) * X = 0) : full p k * X = 0 := by
  rw [← star_star (full p k), ← sh_empty (x := z) (sh_star (full_mixed h p).sh)] <;> simp [mul_assoc, e, mem_dns, kstar, kon, m]
theorem Tx_base : Tx (base p) = ∑ k ∈ range NE, heft (ent k) • full p k := by simp [← Tx_rotated (p % 2 * 3), full, sum_range, frame]

theorem Probe.cell (I : Probe Λ) : let v t := vop t (base 0) (base 1); 100 * Λ cell = 100 * Λ (v 1 * Tx (base 0)) + 22 * Λ (v 2) + 44 * Λ (v 3 * Tf 0 0) +
    38 * Λ (v 4 * (Tf 0 0 * Tf 1 0)) + 22 * Λ (v 5 * (Tf 0 0 * Tf 1 0)) + 38 * Λ (v 6 * Tf 0 1) + 22 * Λ (v 7 * Tf 0 1) := by
  intro v
  --> v : ℕ → 𝕆
  --> ⊢ 100 * Λ Dimer.cell = 100 * Λ (v 1 * Tx (base 0)) + 22 * Λ (v 2) + 44 * Λ (v 3 * Tf 0 0) + 38 * Λ (v 4 * (Tf 0 0 * Tf 1 0)) + 22 * Λ (v 5 * (Tf 0 0 * Tf 1 0)) + 38 * Λ (v 6 * Tf 0 1) + 22 * Λ (v 7 * Tf 0 1)
  have nm t z X (h : 0 < t ∧ t < 8) (m : z ∈ dns (vkind t (base 0) (base 1))) : v t * (num z * X) = v t * X := by
    rw [← mul_assoc]; congr 1
    --> ⊢ v t * num z = v t
    simpa using congrArg star (sh_num (sh_star (vop_sh base_ne h)) (ups_kstar (V := Pt) ▸ m))
  have one t (h : 0 < t ∧ t < 8) (n : t ≠ 2) : Λ (v t) = Λ (v t * Tx (base 0)) :=
    I.ker (by rw [mul_assoc, ← trial.2.2.2.1, nm _ _ _ h (by simp [mem_dns, vkind, n])])
  have cv p q (k) (m : k ∈ range NE) (a : p < 2 ∧ q < 2 ∧ (p = q ∨ flag (ent k) ≠ 0)) := (base_mem (mem_range.1 m) a.1 a.2.1).2 a.2.2
  --> cv : ∀ (p q k : ℕ), k ∈ range NE → p < 2 ∧ q < 2 ∧ (p = q ∨ flag (ent k) ≠ 0) → base q ∈ cover p k
  have a : num (base 1) * Tx (base 0) = Tx (base 0) * num (base 1) + Tf 0 1 := by
    simp only [Tx, Tf, mul_sum, sum_mul, ← sum_add_distrib, mul_smul_comm, smul_mul_assoc, sum_range]
    --> ⊢ ∑ x, heft (ent ↑x) • (num (base 1) * ev (ent ↑x) (base 0)) = ∑ x, (heft (ent ↑x) • (ev (ent ↑x) (base 0) * num (base 1)) + (if flag (ent ↑x) = 1 then heft (ent ↑x) else 0) • full 0 ↑x)
    refine sum_congr rfl fun k _ => ?_
    --> k : Fin NE;  x✝ : k ∈ univ
    --> ⊢ heft (ent ↑k) • (num (base 1) * ev (ent ↑k) (base 0)) = heft (ent ↑k) • (ev (ent ↑k) (base 0) * num (base 1)) + (if flag (ent ↑k) = 1 then heft (ent ↑k) else 0) • full 0 ↑k
    have := base_mem k.2 two_pos one_lt_two
    --> this : base 1 ∈ cover 0 ↑k ↔ 0 = 1 ∨ flag (ent ↑k) ≠ 0
    simp only [cover, frame_zero] at this
    --> this : base 1 ∈ Finset.image (fun s => base 0 + arm (ent ↑k) s) (range (em (ent ↑k))) ↔ 0 = 1 ∨ flag (ent ↑k) ≠ 0
    simp only [(ent_ok k.2).num_ev, sites, this]
    --> ⊢ heft (ent ↑k) • (ev (ent ↑k) (base 0) * num (base 1) + if 0 = 1 ∨ flag (ent ↑k) ≠ 0 then ev (ent ↑k) (base 0) else 0) = …
    obtain e | e := flag_two (ent k) <;> simp [e, full, ev, frame_zero]
  have b : Tx (base 0) * Tx (base 1) = Tf 0 0 * Tf 1 0 := by
    simp only [Tx_base, Tf, sum_mul_sum, smul_mul_smul_comm]
    --> ⊢ ∑ x ∈ range NE, ∑ x_1 ∈ range NE, (heft (ent x) * heft (ent x_1)) • (full 0 x * full 1 x_1) = ∑ x ∈ range NE, ∑ x_1 ∈ range NE, ((if flag (ent x) = 0 then heft (ent x) else 0) * if flag (ent x_1) = 0 then heft (ent x_1) else 0) • (full 0 x * full 1 x_1)
    refine sum_congr rfl fun k m => sum_congr rfl fun l n => ?_
    --> k : ℕ;  m : k ∈ range NE;  l : ℕ;  n : l ∈ range NE
    --> ⊢ (heft (ent k) * heft (ent l)) • (full 0 k * full 1 l) = ((if flag (ent k) = 0 then heft (ent k) else 0) * if flag (ent l) = 0 then heft (ent l) else 0) • (full 0 k * full 1 l)
    have z := fun q a b => full_zero (mem_range.1 m) (cv 0 q k m a) ((full_mixed (mem_range.1 n) 1).hole (cv 1 q l n b))
    --> z : ∀ (q : ℕ), 0 < 2 ∧ q < 2 ∧ (0 = q ∨ flag (ent k) ≠ 0) → 1 < 2 ∧ q < 2 ∧ (1 = q ∨ flag (ent l) ≠ 0) → full 0 k * full 1 l = 0
    split_ifs with a b
    --> a : flag (ent k) = 0;  b : flag (ent l) = 0
    --> ⊢ (heft (ent k) * heft (ent l)) • (full 0 k * full 1 l) = (heft (ent k) * heft (ent l)) • (full 0 k * full 1 l)
    exacts [rfl, by simp [z 0, b], by simp [z 1, a], by simp [z 1, a]]
  have two t (h : 4 ≤ t ∧ t < 8) : Λ (v t) = Λ (v t * (Tf 0 0 * Tf 1 0)) + Λ (v t * Tf 0 1) := by
    rw [one t (by omega) (by omega), ← map_add, ← mul_add, ← b]
    --> ⊢ Λ (v t * Tx (base 0)) = Λ (v t * (Tx (base 0) * Tx (base 1) + Tf 0 1))
    refine I.ker ?_
    --> ⊢ v t * Tx (base 0) * Ψ = v t * (Tx (base 0) * Tx (base 1) + Tf 0 1) * Ψ
    rw [mul_assoc, ← nm t (base 1) _ (by omega) (by simp [mem_dns, vkind, base_ne.symm, h, show t ≠ 1 by omega]), ← mul_assoc (num _), a]
    --> ⊢ v t * ((Tx (base 0) * num (base 1) + Tf 0 1) * Ψ) = v t * (Tx (base 0) * Tx (base 1) + Tf 0 1) * Ψ
    simp only [mul_assoc, add_mul, trial]
  have c : v 3 * Tx (base 0) = v 3 * Tf 0 0 := by
    simp only [Tx_base, Tf, mul_sum]
    --> ⊢ ∑ i ∈ range NE, v 3 * heft (ent i) • full 0 i = ∑ i ∈ range NE, v 3 * (if flag (ent i) = 0 then heft (ent i) else 0) • full 0 i
    refine sum_congr rfl fun k m => ?_
    --> k : ℕ;  m : k ∈ range NE
    --> ⊢ v 3 * heft (ent k) • full 0 k = v 3 * (if flag (ent k) = 0 then heft (ent k) else 0) • full 0 k
    split_ifs with a
    --> a : flag (ent k) = 0  ⊢ v 3 * heft (ent k) • full 0 k = v 3 * heft (ent k) • full 0 k
    · rfl
    --> a : ¬flag (ent k) = 0  ⊢ v 3 * heft (ent k) • full 0 k = v 3 * 0 • full 0 k
    · simp [v, vop, hopOp, sum_mul, mul_assoc, sh_hole (full_mixed (mem_range.1 m) 0).sh, mem_ups, kon, cv 0 1 k m, a]
  have d : Λ (∑ a, cr(base 0, a) * an(base 1, a)) = Λ (v 3) := by
    rw [← I.iso (base 0 + base 1) 3]; /-> ⊢ Λ ((relabel (Dimer.iso (base 0 + base 1) 3)) (∑ a, cr(base 0, a) * an(base 1, a))) = Λ (v 3) -/ simp [rotv_three, v, vop, hopOp, E_swap base_ne]
  rw [Dimer.cell, bond_eq]
  --> ⊢ 100 * Λ (num (base 0) + 2 • ((11 / 100) • (pair (base 0) (base 1) + star (pair (base 0) (base 1)) + hopOp (base 0) (base 1) + ∑ a, cr(base 0, a) * an(base 1, a)) + (19 / 100) • exch (base 0) (base 1))) = …
  linear_combination (norm := simp only [map_add, map_smul, d, c, v, vop, smul_eq_mul, Nat.reduceEqDiff, Nat.reduceMod, if_true, if_false])
    100 * one 1 (by simp) (by simp) + 44 * (one 3 (by simp) (by simp)).trans (congrArg Λ c) + 38 * two 4 (by simp) + 22 * two 5 (by simp)
  ring

theorem Probe.ham (I : Probe Λ) : Λ (ham (torus Geo.L Geo.L)) = Geo.L ^ 2 * (Λ Dimer.cell - 3 / 4 * Λ 1) := by
  rw [Dimer.ham, map_sum, sum_eq_card_nsmul (b := Λ Dimer.cell - 3 / 4 * Λ 1) fun x _ => ?_]
  --> ⊢ #univ • (Λ Dimer.cell - 3 / 4 * Λ 1) = ↑Geo.L ^ 2 * (Λ Dimer.cell - 3 / 4 * Λ 1)
  · simp [sq, -smul_sub]
  --> x : Pt;  x✝ : x ∈ univ
  --> ⊢ Λ (num x - (3 / 4) • 1 + ∑ i, bond x (torus Geo.L Geo.L i x)) = Λ Dimer.cell - 3 / 4 * Λ 1
  have a := I.iso (x - base 0) 0 (num (base 0) + bond (base 0) (base 1))
  --> a : Λ ((relabel (Dimer.iso (x - base 0) 0)) (num (base 0) + bond (base 0) (base 1))) = Λ (num (base 0) + bond (base 0) (base 1))
  have b := I.iso (x - rotv 4 (base 0)) 4 (bond (base 0) (base 1))
  --> b : Λ ((relabel (Dimer.iso (x - (rotv 4) (base 0)) 4)) (bond (base 0) (base 1))) = Λ (bond (base 0) (base 1))
  simp [base_one, ← add_assoc, Dimer.cell, torus, show rotv 4 ((1, 0) : Pt) = (0, 1) by simp [rotv]] at a b ⊢
  --> a : Λ (num x) + Λ (bond x (x + (1, 0))) = Λ (num (base 0)) + Λ (bond (base 0) (base 0 + (1, 0)))
  --> b : Λ (bond x (x + (0, 1))) = Λ (bond (base 0) (base 0 + (1, 0)))
  --> ⊢ Λ (num x) - 3 / 4 * Λ 1 + Λ (bond x (x + (1, 0))) + Λ (bond x (x + (0, 1))) = Λ (num (base 0)) + 2 * Λ (bond (base 0) (base 0 + (1, 0))) - 3 / 4 * Λ 1
  linear_combination a + b

theorem rootRange_ok (h : k ∈ rootRange ty p) : Allowed ty p k := by grind [rootRange, Allowed]

theorem boxVal_root (t : 0 < ty ∧ ty < 8) : boxVal Λ ty (rootRange ty 0) (rootRange ty 1) (rootRange ty 2) (rootRange ty 3) =
    Λ (vop ty (base 0) (base 1) * ((∑ a ∈ rootRange ty 0, wt ty 0 a • full 0 a) * ∑ b ∈ rootRange ty 1, wt ty 1 b • full 1 b)) := by
  have x : role ty 2 < 3 := role_lt.2 le_rfl
  have y : role ty 3 < 3 := role_lt.2 (by simp)
  rw [sum_mul_sum]
  --> ⊢ … = Λ (vop ty (base 0) (base 1) * ∑ i ∈ rootRange ty 0, ∑ j ∈ rootRange ty 1, wt ty 0 i • full 0 i * wt ty 1 j • full 1 j)
  simp only [mul_sum, map_sum, smul_mul_smul_comm]
  --> ⊢ … = ∑ x ∈ rootRange ty 0, ∑ x_1 ∈ rootRange ty 1, Λ (vop ty (base 0) (base 1) * (wt ty 0 x * wt ty 1 x_1) • (full 0 x * full 1 x_1))
  refine sum_congr rfl fun a m => sum_congr rfl fun b n => ?_
  --> a : ℕ;  m : a ∈ rootRange ty 0;  b : ℕ;  n : b ∈ rootRange ty 1
  --> ⊢ ∑ c ∈ rootRange ty 2, ∑ d ∈ rootRange ty 3, tval Λ ty a b c d = Λ (vop ty (base 0) (base 1) * (wt ty 0 a * wt ty 1 b) • (full 0 a * full 1 b))
  have w : wt ty 2 (NE + role ty 2) = 1 := by simp [wt, badFlag, special x]
  simp only [rootRange, x.ne, y.ne, if_false, sum_singleton, tval, w, special y, mul_one, mul_smul_comm, map_smul, smul_eq_mul, mul_eq_mul_left_iff]
  --> ⊢ Λ (term ty a b (NE + role ty 2) (NE + role ty 3)) = Λ (vop ty (base 0) (base 1) * (full 0 a * full 1 b)) ∨ wt ty 0 a * wt ty 1 b = 0
  refine (valid_or (c := NE + role ty 2) (d := NE + role ty 3) t (rootRange_ok m) (rootRange_ok n) (by simp +contextual [Allowed, x.ne])
    (by simp +contextual [Allowed, y.ne])).imp (fun V => ?_) (by simp [w])
  --> V : Valid ty (at0 [a, b, NE + role ty 2, NE + role ty 3])
  --> ⊢ Λ (term ty a b (NE + role ty 2) (NE + role ty 3)) = Λ (vop ty (base 0) (base 1) * (full 0 a * full 1 b))
  erw [V.mid_eq]; /-> ⊢ … = Λ (((if role ty 2 = 1 then hole(base 0) else 1) * if role ty 3 = 1 then hole(base 1) else 1) * mid ty (at0 [a, b, NE + role ty 2, NE + role ty 3] 0) (at0 [a, b, NE + role ty 2, NE + role ty 3] 1)) -/ simp [term, hold, zop]

theorem Valid.zop_free {K} (V : Valid ty K) (r : Dimer.role ty 3 = 1) : zop 0 (K 2) ∈ Free (base 1) := by
  by_cases h : K 2 < NE; swap; /-> h : ¬K 2 < NE -/ simp [zop, h]
  --> h : K 2 < NE
  refine zop_mem (sh_free (full_mixed h 0).sh (if_neg ?_))
  --> ⊢ base 1 ∉ cover 0 (K 2)
  simpa [base_mem h, badFlag, show ty ≠ 1 by rintro rfl; contradiction] using V.flag 2

theorem hole_expand (c : X ∈ Cre) (f : X ∈ Free (base p)) (I : Probe Λ) (Y) :
    Λ (Y * hole(base p) * X) = Λ (Y * X) + ∑ k ∈ range NE, heft (ent k) * Λ (Y * (zop p k * X)) := by
  trans Λ (Y * (X - Tx (base p) * X))
  --> ⊢ Λ (Y * hole(base p) * X) = Λ (Y * (X - Tx (base p) * X))
  · refine I.ker ?_
    --> ⊢ Y * hole(base p) * X * Ψ = Y * (X - Tx (base p) * X) * Ψ
    rw [mul_assoc Y, ← free_comm f, cre_comm Tx_cre c]; /-> ⊢ Y * (X * hole(base p)) * Ψ = Y * (X - X * Tx (base p)) * Ψ -/ simp [hole_eq, mul_assoc, sub_mul, mul_sub, trial]
  --> ⊢ Λ (Y * (X - Tx (base p) * X)) = Λ (Y * X) + ∑ k ∈ range NE, heft (ent k) * Λ (Y * (zop p k * X))
  · simp [Tx_base, zop, sum_range, mul_add, sum_mul, mul_sum, sub_eq_add_neg]

section
variable (I : Probe Λ) (t : 0 < ty ∧ ty < 8) (ha : Allowed ty 0 a) (hb : Allowed ty 1 b) (hc : Allowed ty 2 c) (hd : Allowed ty 3 d)
include I t ha hb

include hc in
theorem expand3 (r : role ty 3 = 1) (l : c ≤ NE) : tval Λ ty a b c (NE + 1) = tval Λ ty a b c NE + ∑ d ∈ range NE, tval Λ ty a b c d := by
  obtain V | z := valid_or (d := NE) t ha hb hc (by simp [Allowed, r]); swap; simp only [tval, z]; /-> z : wt ty 0 a * wt ty 1 b * wt ty 2 c = 0  ⊢ 0 * heft (ent (NE + 1)) * Λ (term ty a b c (NE + 1)) = 0 * heft (ent NE) * Λ (term ty a b c NE) + ∑ x ∈ range NE, 0 * heft (ent x) * Λ (term ty a b c x) -/ simp
  --> V : Valid ty (at0 [a, b, c, NE])
  have := hole_expand (mul_mem (zop_mem full_cre) mid_cre) (mul_mem (V.zop_free r) (V.free one_lt_two r)) I (hold 0 c)
  --> this : Λ (hold 0 c * hole(base 1) * (zop 0 (at0 [a, b, c, NE] 2) * mid ty (at0 [a, b, c, NE] 0) (at0 [a, b, c, NE] 1))) = Λ (hold 0 c * (zop 0 (at0 [a, b, c, NE] 2) * mid ty (at0 [a, b, c, NE] 0) (at0 [a, b, c, NE] 1))) + ∑ k ∈ range NE, heft (ent k) * Λ (hold 0 c * (zop 1 k * (zop 0 (at0 [a, b, c, NE] 2) * mid ty (at0 [a, b, c, NE] 0) (at0 [a, b, c, NE] 1))))
  simp only [tval, mul_assoc _ (heft _), ← mul_sum, ← mul_add]
  --> ⊢ wt ty 0 a * wt ty 1 b * wt ty 2 c * (heft (ent (NE + 1)) * Λ (term ty a b c (NE + 1))) = wt ty 0 a * wt ty 1 b * wt ty 2 c * (heft (ent NE) * Λ (term ty a b c NE) + ∑ i ∈ range NE, heft (ent i) * Λ (term ty a b c i))
  congr 1
  --> ⊢ heft (ent (NE + 1)) * Λ (term ty a b c (NE + 1)) = … + …
  simpa [term, hold.eq_1 1, zop.eq_1 1, sum_range, special, show heft (ent NE) = 1 from (special three_pos).1,
    fun k : Fin NE => (Nat.lt_succ_of_lt k.2).ne, (cre_comm (zop_mem full_cre) full_cre).left_comm, mul_assoc]

theorem expand2 (r : role ty 2 = 1) : let d := NE + role ty 3; tval Λ ty a b (NE + 1) d = tval Λ ty a b NE d + ∑ c ∈ range NE, tval Λ ty a b c d := by
  intro d
  --> d : ℕ  ⊢ tval Λ ty a b (NE + 1) d = tval Λ ty a b NE d + ∑ c ∈ range NE, tval Λ ty a b c d
  have w i (l : i < 3) : wt ty 2 (NE + i) = 1 := by simp [wt, badFlag, special l]
  have s : role ty 3 = 1 ∨ role ty 3 = 2 := by clear * - r; grind [role]
  simp only [tval, mul_right_comm _ _ (heft _), mul_assoc _ (wt _ 2 _), ← mul_sum, ← mul_add]
  --> ⊢ wt ty 0 a * heft (ent d) * wt ty 1 b * (wt ty 2 (NE + 1) * Λ (term ty a b (NE + 1) d)) = wt ty 0 a * heft (ent d) * wt ty 1 b * (wt ty 2 NE * Λ (term ty a b NE d) + ∑ i ∈ range NE, wt ty 2 i * Λ (term ty a b i d))
  obtain V | z := valid_or (c := NE + 1) (d := d) t ha hb (by simp [Allowed, r]) (by clear * - s; grind [Allowed]); swap
  --> z : wt ty 0 a * wt ty 1 b * wt ty 2 (NE + 1) = 0
  · simp [w] at z; /-> z : wt ty 0 a = 0 ∨ wt ty 1 b = 0 -/ obtain z | z := z <;> simp [z]
  --> V : Valid ty (at0 [a, b, NE + 1, d])
  congr 1
  --> ⊢ wt ty 2 (NE + 1) * Λ (term ty a b (NE + 1) d) = wt ty 2 NE * Λ (term ty a b NE d) + …
  rw [w 1 (by simp), show wt ty 2 NE = 1 from w 0 three_pos]
  --> ⊢ 1 * Λ (term ty a b (NE + 1) d) = 1 * Λ (term ty a b NE d) + ∑ i ∈ range NE, wt ty 2 i * Λ (term ty a b i d)
  convert hole_expand mid_cre (V.free two_pos r) I (hold 1 d) using 1
  --> ⊢ 1 * Λ (term ty a b (NE + 1) d) = Λ (hold 1 d * hole(base 0) * mid ty (at0 [a, b, NE + 1, d] 0) (at0 [a, b, NE + 1, d] 1))
  · simp [term, zop, hold, d, E_swap base_ne]
  --> ⊢ … = Λ (hold 1 d * mid ty (at0 [a, b, NE + 1, d] 0) (at0 [a, b, NE + 1, d] 1)) + ∑ k ∈ range NE, heft (ent k) * Λ (hold 1 d * (zop 0 k * mid ty (at0 [a, b, NE + 1, d] 0) (at0 [a, b, NE + 1, d] 1)))
  refine congrArg₂ _ (by simp [term, zop, hold, d]) (sum_congr rfl fun k m => ?_)
  --> k : ℕ;  m : k ∈ range NE  ⊢ wt ty 2 k * Λ (term ty a b k d) = …
  rw [mem_range] at m
  --> m : k < NE
  simp [term, hold.eq_1 0, zop, d, wt, (Nat.lt_succ_of_lt m).ne, m, neg_ite, -mul_eq_zero]
  --> ⊢ badFlag ty 2 (flag (ent k)) → heft (ent k) * Λ (hold 1 (NE + role ty 3) * (full 0 k * mid ty a b)) = 0
  refine fun e => mul_eq_zero_of_right _ (.trans (congrArg _ ?_) Λ.map_zero)
  --> e : badFlag ty 2 (flag (ent k))  ⊢ hold 1 (NE + role ty 3) * (full 0 k * mid ty a b) = 0
  have y := (base_mem m two_pos one_lt_two).2 (.inr e.2.2)
  --> y : base 1 ∈ cover 0 k
  obtain s | s := s
  --> s : role ty 3 = 1
  · simp [hold, s, ← mul_assoc, (full_mixed m 0).hole y]
  --> s : role ty 3 = 2
  · rw [full_zero m y, mul_zero]; /-> ⊢ hole(base 1) * mid ty a b = 0 -/ simp [mid, outOp, mul_sum, sum_mul, opt, r, s]

include hc hd

theorem exchange (e : ty / 2 = 2) (l : NE < c) : Allowed ty 0 b ∧ Allowed ty 1 a ∧ (c = d → tval Λ ty a b c d = tval Λ ty b a c d) := by
  have r k : (Allowed ty 0 k ↔ Allowed ty 1 k) ∧ wt ty 1 k = wt ty 0 k := by simp [Allowed, role, wt, badFlag, e, show ty ≠ 2 ∧ ¬6 ≤ ty by omega]
  refine ⟨(r _).1.2 hb, (r _).1.1 ha, ?_⟩
  --> ⊢ c = d → tval Λ ty a b c d = tval Λ ty b a c d
  rintro rfl
  --> hd : Allowed ty 3 c  ⊢ tval Λ ty a b c c = tval Λ ty b a c c
  have V := valid_or t ha hb hc hd
  --> V : Valid ty (at0 [a, b, c, c]) ∨ wt ty 0 a * wt ty 1 b * wt ty 2 c = 0
  have W := valid_or t ((r _).1.2 hb) ((r _).1.1 ha) hc hd
  --> W : Valid ty (at0 [b, a, c, c]) ∨ wt ty 0 b * wt ty 1 a * wt ty 2 c = 0
  simp only [tval, r, mul_comm (wt ty 0 b)] at V W ⊢
  --> V : Valid ty (at0 [a, b, c, c]) ∨ wt ty 0 a * wt ty 0 b * wt ty 2 c = 0
  --> W : Valid ty (at0 [b, a, c, c]) ∨ wt ty 0 a * wt ty 0 b * wt ty 2 c = 0
  --> ⊢ wt ty 0 a * wt ty 0 b * wt ty 2 c * heft (ent c) * Λ (term ty a b c c) = wt ty 0 a * wt ty 0 b * wt ty 2 c * heft (ent c) * Λ (term ty b a c c)
  obtain V | z := V; obtain W | z := W
  rotate_left; /-> V : Valid ty (at0 [a, b, c, c]);  z : wt ty 0 a * wt ty 0 b * wt ty 2 c = 0 -/ iterate 2 simp only [z, zero_mul]
  --> V : Valid ty (at0 [a, b, c, c]);  W : Valid ty (at0 [b, a, c, c])
  let φ := iso (base 0 + base 1) 3
  have f k : relabel φ (full 0 k) = full 1 k ∧ relabel φ (full 1 k) = full 0 k := by
    simp only [full, apply_ite (relabel _), map_one, relabel_tn, φ, iso_apply, rotv_three, frame_zero, frame_one]
    --> ⊢ ((if k < NE then tn (em (ent k)) (fun s => base 0 + base 1 + -(base 0 + arm (ent k) s)) (coef (ent k)) else 1) = if k < NE then tn (em (ent k)) (fun s => base 1 - arm (ent k) s) (coef (ent k)) else 1) ∧ (if k < NE then tn (em (ent k)) (fun s => base 0 + base 1 + -(base 1 - arm (ent k) s)) (coef (ent k)) else 1) = if k < NE then tn (em (ent k)) (fun s => base 0 + arm (ent k) s) (coef (ent k)) else 1
    constructor <;> congr 2 <;> funext s <;> abel
  have g : φ (base 0) = base 1 ∧ φ (base 1) = base 0 := by simp [φ, rotv_three]
  have m : relabel φ (mid ty a b) = mid ty b a := cre_ext (relabel_cre _ mid_cre) mid_cre <| .trans (by
    --> ⊢ (relabel φ) (mid ty a b) * vac = vop ty (base 0) (base 1) * (full 0 (at0 [b, a, c, c] 0) * full 1 (at0 [b, a, c, c] 1)) * vac
    simpa [relabel_vop, f, g, vop.eq_1 ty (base 1), vop.eq_1 ty (base 0) (base 1), exch_comm base_ne, pair_comm (base 1), show ty ≠ 1 ∧ ty ≠ 3 by omega,
      (cre_comm (@full_cre _ 1 a) full_cre).eq, ↓relabel_vop, ↓map_mul] using congrArg (relabel φ) V.mid_vac) W.mid_vac.symm
  rw [← show Λ (relabel φ _) = _ from I.iso ..]
  --> ⊢ … * Λ ((relabel φ) (term ty a b c c)) = …
  simp +contextual [term, zop, l.not_gt, m, hold, apply_ite (relabel _), g, E_swap base_ne]
end

theorem mirror_frame (l : p < 2) (v) : mirrorMap (frame p v) = frame p (rotv 1 v) := by
  interval_cases p <;> simp [mirrorMap, frame_zero, frame_one, base_one, show rotv 1 ((1, 0) : Pt) = (1, 0) by simp [rotv]] <;> abel
theorem mirror_base (l : p < 2) : mirrorMap (base p) = base p := by simpa [frame] using mirror_frame l 0

theorem mir_ok (ty k) : (∀ p, wt ty p (mir k) = wt ty p k ∧ (Allowed ty p (mir k) ↔ Allowed ty p k)) ∧ heft (ent (mir k)) = heft (ent k) ∧ mir (mir k) = k ∧
    ∀ p < 2, relabel mirrorMap (full p k) = full p (mir k) ∧ relabel mirrorMap (zop p k) = zop p (mir k) ∧ relabel mirrorMap (hold p k) = hold p (mir k) := by
  by_cases h : k < NE <;> simp only [mir, h, if_true, if_false]; swap
  --> h : ¬k < NE
  --> ⊢ (∀ (p : ℕ), True ∧ True) ∧ True ∧ True ∧ ∀ p < 2, (relabel mirrorMap) (full p k) = full p k ∧ (relabel mirrorMap) (zop p k) = zop p k ∧ (relabel mirrorMap) (hold p k) = hold p k
  · simp +contextual [full, zop, hold, h, apply_ite (relabel _), mirror_base, -Order.lt_two_iff]
  --> h : k < NE
  --> ⊢ (∀ (p : ℕ), wt ty p (mirror k) = wt ty p k ∧ (Allowed ty p (mirror k) ↔ Allowed ty p k)) ∧ heft (ent (mirror k)) = heft (ent k) ∧ (if mirror k < NE then mirror (mirror k) else mirror k) = k ∧ ∀ p < 2, (relabel mirrorMap) (full p k) = full p (mirror k) ∧ (relabel mirrorMap) (zop p k) = zop p (mirror k) ∧ (relabel mirrorMap) (hold p k) = hold p (mirror k)
  obtain ⟨l, i, -⟩ := ck_symm.2 k h
  --> l : mirror k < NE;  i : imageOk 1 (ent k) (ent (mirror k)) = 1
  replace i := image_of i
  --> i : image 1 (ent k) (ent (mirror k))
  have e p (l : p < 2) s (a : s < em (ent k)) : mirrorMap (frame p (arm (ent k) s)) = frame p (arm (ent (mirror k)) s) := by
    rw [mirror_frame l, (ent_ok h).image i a]
  have f : flag (ent (mirror k)) = flag (ent k) := by
    have : mirrorMap (base 1) ∈ cover 0 (mirror k) ↔ base 1 ∈ cover 0 k := by
      simp only [cover, mem_image, i.1.eq, mem_range]
      --> ⊢ (∃ a < em (ent k), (frame 0) (arm (ent (mirror k)) a) = mirrorMap (base 1)) ↔ ∃ a < em (ent k), (frame 0) (arm (ent k) a) = base 1
      exact exists_congr fun s => and_congr_right fun a => by rw [← e 0 two_pos s a, Equiv.apply_eq_iff_eq]
    simp [mirror_base, base_mem, h, l, flag, not_iff_not] at this
    --> this : eb (ent (mirror k)) = 15 ↔ eb (ent k) = 15
    simp [flag, this]
  refine ⟨fun p => ⟨by rw [wt, wt, f, i.1.eq.1], by clear * - h l; grind [Allowed]⟩, i.1.eq.1, by simp [l, mirror_mirror], fun p a => ?_⟩
  --> p : ℕ;  a : p < 2
  simp [full, zop, hold, h, l, relabel_tn, tn_congr (e p a), i.1.eq, (Nat.lt_succ_of_lt h).ne, (Nat.lt_succ_of_lt l).ne]

theorem tval_mir (I : Probe Λ) (t : 0 < ty ∧ ty < 8) (ha : Allowed ty 0 a) (hb : Allowed ty 1 b) (hc : Allowed ty 2 c) (hd : Allowed ty 3 d) :
    tval Λ ty a b c d = tval Λ ty (mir a) (mir b) (mir c) (mir d) := by
  have W := @valid_or _ ty (mir a) (mir b) (mir c) (mir d) t
  --> W : Allowed ty 0 (mir a) → Allowed ty 1 (mir b) → Allowed ty 2 (mir c) → Allowed ty 3 (mir d) → Valid ty (at0 [mir a, mir b, mir c, mir d]) ∨ wt ty 0 (mir a) * wt ty 1 (mir b) * wt ty 2 (mir c) = 0
  simp only [tval, mir_ok ty] at W ⊢
  --> W : Allowed ty 0 a → Allowed ty 1 b → Allowed ty 2 c → Allowed ty 3 d → … ∨ wt ty 0 a * wt ty 1 b * wt ty 2 c = 0
  --> ⊢ wt ty 0 a * wt ty 1 b * wt ty 2 c * heft (ent d) * Λ (term ty a b c d) = wt ty 0 a * wt ty 1 b * wt ty 2 c * heft (ent d) * Λ (term ty (mir a) (mir b) (mir c) (mir d))
  obtain V | z := valid_or t ha hb hc hd; obtain W | z := W ha hb hc hd
  rotate_left; /-> V : Valid ty (at0 [a, b, c, d]);  z : wt ty 0 a * wt ty 1 b * wt ty 2 c = 0 -/ iterate 2 simp only [z, zero_mul]
  --> V : Valid ty (at0 [a, b, c, d]);  W : Valid ty (at0 [mir a, mir b, mir c, mir d])
  have m : relabel mirrorMap (mid ty a b) = mid ty (mir a) (mir b) := cre_ext (relabel_cre _ mid_cre) mid_cre <| .trans (by
    --> ⊢ (relabel mirrorMap) (mid ty a b) * vac = vop ty (base 0) (base 1) * (full 0 (at0 [mir a, mir b, mir c, mir d] 0) * full 1 (at0 [mir a, mir b, mir c, mir d] 1)) * vac
    simpa [relabel_vop, mirror_base, mir_ok ty] using congrArg (relabel mirrorMap) V.mid_vac) W.mid_vac.symm
  rw [← show Λ (relabel mirrorMap _) = _ from I.iso ..]
  --> ⊢ … * Λ ((relabel mirrorMap) (term ty a b c d)) = …
  simp [term, m, mir_ok ty]

theorem node_facts (h : n < NN) : (0 < bty n ∧ bty n < 8) ∧ nodeOk n ∧ ∀ p < 4, inRole (role (bty n) p) (blo n p) (bhi n p) ∧ bhi n p ≤ NS + 3 ∧
    ∀ k ∈ rng n p, Allowed (bty n) p k ∧ ∀ i < 4, (bhi n p ≤ NS + i → k < NE + i) ∧ (NS + i ≤ blo n p → NE + i ≤ k) := by
  obtain ⟨a, b, c, d⟩ := ck_tree.2.2.2 n h
  --> a : 0 < bty n;  b : bty n < 8;  c : ∀ p < 4, inRole (role (bty n) p) (blo n p) (bhi n p)
  --> d : nodeOk n
  refine ⟨⟨a, b⟩, d, fun p l => ?_⟩
  --> p : ℕ;  l : p < 4
  replace c := c p l
  --> c : inRole (role (bty n) p) (blo n p) (bhi n p)
  have r := (@role_lt _ (bty n) p).1
  --> r : role (bty n) p < 4
  have e : blo n p < bhi n p ∧ bhi n p ≤ NS + 3 := by clear d; grind [inRole]
  refine ⟨c, e.2, fun k m => (and_iff_right_of_imp fun h => ?_).2 fun i l => ?_⟩
  --> k : ℕ;  m : k ∈ rng n p
  --> h : ∀ i < 4, (bhi n p ≤ NS + i → k < NE + i) ∧ (NS + i ≤ blo n p → NE + i ≤ k)  ⊢ Allowed (bty n) p k
  · have := h 0; have := h 2; have := h _ r; have := h (role (bty n) p + 1)
    --> this✝² : 0 < 4 → (bhi n p ≤ NS + 0 → k < NE + 0) ∧ (NS + 0 ≤ blo n p → NE + 0 ≤ k)
    --> this✝¹ : 2 < 4 → (bhi n p ≤ NS + 2 → k < NE + 2) ∧ (NS + 2 ≤ blo n p → NE + 2 ≤ k)
    --> this✝ : (bhi n p ≤ NS + role (bty n) p → k < NE + role (bty n) p) ∧ (NS + role (bty n) p ≤ blo n p → NE + role (bty n) p ≤ k)
    --> this : role (bty n) p + 1 < 4 → (bhi n p ≤ NS + (role (bty n) p + 1) → k < NE + (role (bty n) p + 1)) ∧ (NS + (role (bty n) p + 1) ≤ blo n p → NE + (role (bty n) p + 1) ≤ k)
    replace c := c.2
    --> c : if role (bty n) p = 3 then bhi n p ≤ NS else if role (bty n) p = 1 then bhi n p ≤ NS + 2 else blo n p = NS + role (bty n) p ∧ bhi n p = NS + role (bty n) p + 1
    unfold Allowed; /-> ⊢ if role (bty n) p = 3 then k < NE else if role (bty n) p = 1 then k < NE + 2 else k = NE + role (bty n) p -/ split_ifs at c ⊢ <;> omega
  --> k : ℕ;  m : k ∈ rng n p;  i : ℕ;  l : i < 4
  rw [← ck_segs.2.2.1 i l]
  --> ⊢ (bhi n p ≤ NS + i → k < sk (NS + i)) ∧ (NS + i ≤ blo n p → sk (NS + i) ≤ k)
  exact ⟨fun _ => (mem_Ico.1 m).2.trans_le (sk_rising.le _ _), fun _ => (sk_rising.le _ _).trans (mem_Ico.1 m).1⟩
theorem rng_ok (h : n < NN) (m : k ∈ rng n p) (l : p < 4 := by decide) : Allowed (bty n) p k := (((node_facts h).2.2 p l).2.2 k m).1

theorem uniformAt.eq (u : uniformAt n p) (h : n < NN) (l : p < 4) (m : k ∈ rng n p) : em (ent k) = segm (blo n p) ∧ flag (ent k) = segf (blo n p) := by
  obtain ⟨⟨a, -⟩, b, -⟩ := (node_facts h).2.2 p l
  --> a : blo n p < bhi n p;  b : bhi n p ≤ NS + 3
  obtain ⟨s, c, d, e⟩ := locate a.le (mem_Ico.1 m).1 (mem_Ico.1 m).2
  --> s : ℕ;  c : blo n p ≤ s;  d : s < bhi n p;  e : sk s ≤ k ∧ k < sk (s + 1)
  simp only [in_seg ⟨by omega, e⟩]
  --> ⊢ segm s = segm (blo n p) ∧ segf s = segf (blo n p)
  clear e
  induction s, c using Nat.le_induction with
  --> d : blo n p < bhi n p  ⊢ segm (blo n p) = segm (blo n p) ∧ segf (blo n p) = segf (blo n p)
  | base => simp
  | succ s _ ih =>
    --> ih : s < bhi n p → segm s = segm (blo n p) ∧ segf s = segf (blo n p);  d : s + 1 < bhi n p
    --> ⊢ segm (s + 1) = segm (blo n p) ∧ segf (s + 1) = segf (blo n p)
    have r : Rising (NS + 3) changes := fun s l => by have := ck_changes s l; /-> hmn✝ : blo n p ≤ s✝;  ih : s✝ < bhi n p → segm s✝ = segm (blo n p) ∧ segf s✝ = segf (blo n p);  d : s✝ + 1 < bhi n p;  l : s < NS + 3;  this : changes s < changes (s + 1) ∨ changes s = changes (s + 1) ∧ segm (s + 1) = segm s ∧ segf (s + 1) = segf s  ⊢ changes s ≤ changes (s + 1) -/ omega
    have := r.le (blo n p) s; have := r.le (s + 1) (bhi n p - 1); have := ck_changes s
    --> this✝¹ : changes (blo n p) ≤ changes s;  this✝ : changes (s + 1) ≤ changes (bhi n p - 1)
    --> this : s < NS + 3 → changes s < changes (s + 1) ∨ changes s = changes (s + 1) ∧ segm (s + 1) = segm s ∧ segf (s + 1) = segf s
    unfold uniformAt at u; /-> u : changes (bhi n p - 1) = changes (blo n p) -/ omega

theorem isBox.val {w lo hi} (h : isBox n ty w lo hi) :
    nodeVal Λ n = w * boxVal Λ ty (seg (lo 0) (hi 0)) (seg (lo 1) (hi 1)) (seg (lo 2) (hi 2)) (seg (lo 3) (hi 3)) := by
  simp [nodeVal, rng, h.2]

theorem Probe.hole (I : Probe Λ) (h : n < NN) (k : kind n = 5) : nodeVal Λ n = nodeVal Λ (n + 1) + nodeVal Λ (after (n + 1)) := by
  obtain ⟨t, ok, R⟩ := node_facts h
  --> t : 0 < bty n ∧ bty n < 8;  ok : nodeOk n
  --> R : ∀ p < 4, inRole (role (bty n) p) (blo n p) (bhi n p) ∧ bhi n p ≤ NS + 3 ∧ ∀ k ∈ rng n p, Allowed (bty n) p k ∧ ∀ i < 4, (bhi n p ≤ NS + i → k < NE + i) ∧ (NS + i ≤ blo n p → NE + i ≤ k)
  simp only [nodeOk, k] at ok
  obtain ⟨p, lo, -, x, y⟩ := ok
  --> p : bpos n = 2 ∧ blo n 3 = NS + role (bty n) 3 ∧ bhi n 3 = blo n 3 + 1 ∨ bpos n = 3 ∧ bhi n 2 ≤ NS + 1
  --> lo : blo n (bpos n) = NS + 1;  x : sub1 n (n + 1) NS (NS + 1);  y : sub1 n (after (n + 1)) 0 NS
  have r : role (bty n) (bpos n) = 1 ∧ bhi n (bpos n) = NS + 1 + 1 := by have := (R (bpos n) (by omega)).1; clear * - this lo; /-> this : inRole (role (bty n) (bpos n)) (blo n (bpos n)) (bhi n (bpos n)) -/ grind [inRole]
  have s : seg NS (NS + 1) = {NE} := (special three_pos).2.2
  rw [x.val, y.val, ← mul_add]
  refine congrArg ((bwt n : ℝ) * ·) ?_
  obtain ⟨p, e⟩ | ⟨p, e⟩ := p <;> simp only [p, Nat.reduceEqDiff, if_true, if_false, boxVal, ← sum_add_distrib, s, seg_all, sum_singleton] at r lo ⊢ <;>
    refine sum_congr rfl fun a ha => sum_congr rfl fun b hb => ?_
  --> p : bpos n = 2;  e : blo n 3 = NS + role (bty n) 3 ∧ bhi n 3 = blo n 3 + 1
  --> r : role (bty n) 2 = 1 ∧ bhi n 2 = NS + 1 + 1;  lo : blo n 2 = NS + 1;  a : ℕ
  --> ha : a ∈ seg (blo n 0) (bhi n 0);  b : ℕ;  hb : b ∈ seg (blo n 1) (bhi n 1)
  --> ⊢ ∑ c ∈ rng n 2, ∑ d ∈ rng n 3, tval Λ (bty n) a b c d = ∑ x ∈ seg (blo n 3) (bhi n 3), tval Λ (bty n) a b NE x + ∑ x ∈ range NE, ∑ x_1 ∈ seg (blo n 3) (bhi n 3), tval Λ (bty n) a b x x_1
  · simpa [rng, r, lo, e, special, special (role_lt.2 (Nat.le_succ 2))] using expand2 I t (rng_ok h ha) (rng_ok h hb) r.1
  --> p : bpos n = 3;  e : bhi n 2 ≤ NS + 1;  r : role (bty n) 3 = 1 ∧ bhi n 3 = NS + 1 + 1
  --> lo : blo n 3 = NS + 1;  a : ℕ;  ha : a ∈ seg (blo n 0) (bhi n 0);  b : ℕ
  --> hb : b ∈ seg (blo n 1) (bhi n 1)
  --> ⊢ ∑ c ∈ rng n 2, ∑ d ∈ rng n 3, tval Λ (bty n) a b c d = ∑ x ∈ seg (blo n 2) (bhi n 2), (tval Λ (bty n) a b x NE + ∑ x_1 ∈ range NE, tval Λ (bty n) a b x x_1)
  refine sum_congr rfl fun c hc => ?_
  --> c : ℕ;  hc : c ∈ seg (blo n 2) (bhi n 2)
  --> ⊢ ∑ d ∈ rng n 3, tval Λ (bty n) a b c d = tval Λ (bty n) a b c NE + ∑ x ∈ range NE, tval Λ (bty n) a b c x
  simpa [rng, r, lo, special] using expand3 I t (rng_ok h ha) (rng_ok h hb) (rng_ok h hc) r.1 (Nat.le_of_lt_succ ((((R 2 (by simp)).2.2 c hc).2 1 (by simp)).1 e))

theorem Probe.tree (I : Probe Λ) (n) (h : n < NN) : let S n := ∑ i ∈ range n, if kind i ∈ Icc 1 3 then nodeVal Λ i else 0
    nodeVal Λ n = S (after n) - S n := by
  intro S
  --> S : ℕ → ℝ  ⊢ nodeVal Λ n = S (after n) - S n
  have ih i (l : n < i) (h : i < NN) : nodeVal Λ i = S (after i) - S i := I.tree i h
  obtain ⟨t, ok, R⟩ := node_facts h
  --> t : 0 < bty n ∧ bty n < 8;  ok : nodeOk n
  --> R : ∀ p < 4, inRole (role (bty n) p) (blo n p) (bhi n p) ∧ bhi n p ≤ NS + 3 ∧ ∀ k ∈ rng n p, Allowed (bty n) p k ∧ ∀ i < 4, (bhi n p ≤ NS + i → k < NE + i) ∧ (NS + i ≤ blo n p → NE + i ≤ k)
  have le i p (h : i < NN) (l : p < 4) := ((node_facts h).2.2 p l).imp (·.1) (·.1)
  --> le : ∀ (i p : ℕ), i < NN → p < 4 → blo i p < bhi i p ∧ bhi i p ≤ NS + 3
  have af : n < after (n + 1) ∧ n < after (after (n + 1)) := by unfold after; /-> ⊢ n < n + 1 + 1 + below (n + 1) ∧ n < n + 1 + 1 + below (n + 1) + 1 + below (n + 1 + 1 + below (n + 1)) -/ omega
  dsimp only [nodeOk] at ok
  split_ifs at ok with k4 k5 k6 k0
  --> k4 : kind n = 4
  --> ok : bpos n < 4 ∧ after (after (n + 1)) = after n ∧ sub1 n (n + 1) (blo n (bpos n)) (blo (after (n + 1)) (bpos n)) ∧ sub1 n (after (n + 1)) (blo (after (n + 1)) (bpos n)) (bhi n (bpos n))
  · obtain ⟨p, e, x, y⟩ := ok
    --> p : bpos n < 4;  e : after (after (n + 1)) = after n
    --> x : sub1 n (n + 1) (blo n (bpos n)) (blo (after (n + 1)) (bpos n))
    --> y : sub1 n (after (n + 1)) (blo (after (n + 1)) (bpos n)) (bhi n (bpos n))
    rw [← e, ← sub_add_sub_cancel' (S (after (n + 1))), ← ih _ af.1 y.1, show S n = S (n + 1) by simp [S, sum_range_succ, k4], ← ih _ (by simp) x.1, x.val, y.val]
    have a := le _ _ x.1 p; have b := le _ _ y.1 p
    --> a : blo (n + 1) (bpos n) < bhi (n + 1) (bpos n) ∧ bhi (n + 1) (bpos n) ≤ NS + 3
    --> b : blo (after (n + 1)) (bpos n) < bhi (after (n + 1)) (bpos n) ∧ bhi (after (n + 1)) (bpos n) ≤ NS + 3
    --> ⊢ (long)
    rw [(y.2.2.2 _ p).2] at b
    --> b : blo (after (n + 1)) (bpos n) < (fun p => if p = bpos n then bhi n (bpos n) else bhi n p) (bpos n) ∧ (fun p => if p = bpos n then bhi n (bpos n) else bhi n p) (bpos n) ≤ NS + 3
    --> ⊢ (long)
    simp only [x.2.2.2 _ p, if_true] at a b
    --> a : blo n (bpos n) < blo (after (n + 1)) (bpos n) ∧ blo (after (n + 1)) (bpos n) ≤ NS + 3
    --> b : blo (after (n + 1)) (bpos n) < bhi n (bpos n) ∧ bhi n (bpos n) ≤ NS + 3  ⊢ (long)
    have s f := sum_seg f ⟨a.1.le, b.1.le, b.2⟩
    --> s : ∀ (f : ℕ → ℝ), ∑ k ∈ seg (blo n (bpos n)) (bhi n (bpos n)), f k = ∑ k ∈ seg (blo n (bpos n)) (blo (after (n + 1)) (bpos n)), f k + ∑ k ∈ seg (blo (after (n + 1)) (bpos n)) (bhi n (bpos n)), f k
    --> ⊢ (long)
    clear * - s p
    interval_cases bpos n <;> simp [nodeVal, boxVal, rng, s, sum_add_distrib, mul_add]
  --> k4 : ¬kind n = 4;  k5 : kind n = 5
  --> ok : (bpos n = 2 ∧ blo n 3 = NS + role (bty n) 3 ∧ bhi n 3 = blo n 3 + 1 ∨ bpos n = 3 ∧ bhi n 2 ≤ NS + 1) ∧ blo n (bpos n) = NS + 1 ∧ after (after (n + 1)) = after n ∧ sub1 n (n + 1) NS (NS + 1) ∧ sub1 n (after (n + 1)) 0 NS
  · obtain ⟨-, -, e, x, y⟩ := ok
    --> e : after (after (n + 1)) = after n;  x : sub1 n (n + 1) NS (NS + 1);  y : sub1 n (after (n + 1)) 0 NS
    rw [I.hole h k5, ih _ af.1 y.1, ih _ (by simp) x.1, e]; /-> ⊢ S (after (n + 1)) - S (n + 1) + (S (after n) - S (after (n + 1))) = S (after n) - S n -/ simp [S, sum_range_succ, k5]
  --> k4 : ¬kind n = 4;  k5 : ¬kind n = 5;  k6 : kind n = 6
  --> ok : bty n / 2 = 2 ∧ NS < blo n 2 ∧ NS < blo n 3 ∧ blo n 1 = blo n 0 ∧ bhi n 1 = bhi n 0 ∧ after (after (after (n + 1))) = after n ∧ sub2 n (n + 1) 1 (blo n 0) (bpos n) (blo n 0) (bpos n) ∧ sub2 n (after (n + 1)) 2 (bpos n) (bhi n 0) (blo n 0) (bpos n) ∧ sub2 n (after (after (n + 1))) 1 (bpos n) (bhi n 0) (bpos n) (bhi n 0)
  · obtain ⟨ty, l2, l3, lo, hi, e, x, y, z⟩ := ok
    --> ty : bty n / 2 = 2;  l2 : NS < blo n 2;  l3 : NS < blo n 3;  lo : blo n 1 = blo n 0
    --> hi : bhi n 1 = bhi n 0;  e : after (after (after (n + 1))) = after n
    --> x : sub2 n (n + 1) 1 (blo n 0) (bpos n) (blo n 0) (bpos n)
    --> y : sub2 n (after (n + 1)) 2 (bpos n) (bhi n 0) (blo n 0) (bpos n)
    --> z : sub2 n (after (after (n + 1))) 1 (bpos n) (bhi n 0) (bpos n) (bhi n 0)
    have a := le _ 0 x.1 four_pos; have b := le _ 0 y.1 four_pos
    --> a : blo (n + 1) 0 < bhi (n + 1) 0 ∧ bhi (n + 1) 0 ≤ NS + 3
    --> b : blo (after (n + 1)) 0 < bhi (after (n + 1)) 0 ∧ bhi (after (n + 1)) 0 ≤ NS + 3
    simp only [x.2.2.2 0 four_pos, y.2.2.2 0 four_pos, if_true] at a b
    --> a : blo n 0 < bpos n ∧ bpos n ≤ NS + 3;  b : bpos n < bhi n 0 ∧ bhi n 0 ≤ NS + 3
    have s f := sum_seg f ⟨a.1.le, b.1.le, b.2⟩
    --> s : ∀ (f : ℕ → ℝ), ∑ k ∈ seg (blo n 0) (bhi n 0), f k = ∑ k ∈ seg (blo n 0) (bpos n), f k + ∑ k ∈ seg (bpos n) (bhi n 0), f k
    have ex : boxVal Λ (bty n) (seg (blo n 0) (bpos n)) (seg (bpos n) (bhi n 0)) (rng n 2) (rng n 3) =
        boxVal Λ (bty n) (rng (after (n + 1)) 0) (rng (after (n + 1)) 1) (rng n 2) (rng n 3) := by
      refine sum_comm.trans (sum_congr (by simp [rng, y.2]) fun a ha => sum_congr (by simp [rng, y.2]) fun b hb => sum_congr rfl fun c hc => sum_congr rfl fun d hd => ?_)
      --> a : ℕ;  ha : a ∈ rng (after (n + 1)) 0;  b : ℕ;  hb : b ∈ rng (after (n + 1)) 1;  c : ℕ
      --> hc : c ∈ rng n 2;  d : ℕ;  hd : d ∈ rng n 3  ⊢ tval Λ (bty n) b a c d = tval Λ (bty n) a b c d
      have u := ((R 2 (by simp)).2.2 c hc).imp_right (· 1 (by simp) |>.2 l2)
      --> u : Allowed (bty n) 2 c ∧ NE + 1 ≤ c
      have v := ((R 3 (by simp)).2.2 d hd).imp_right (· 1 (by simp) |>.2 l3)
      --> v : Allowed (bty n) 3 d ∧ NE + 1 ≤ d
      exact ((exchange I t (y.2.1 ▸ rng_ok y.1 ha) (y.2.1 ▸ rng_ok y.1 hb) u.1 v.1 ty u.2).2.2 (by clear * - u v ty; grind [Allowed, role])).symm
    linear_combination (norm := skip) ih _ af.1 y.1 + ih _ af.2 z.1 + ih _ (by simp) x.1 + bwt n * ex
    rw [x.val, y.val, z.val, e]
    simp [S, sum_range_succ, k6, nodeVal, boxVal, rng, y.2, lo, hi, s, sum_add_distrib]; ring
  --> k4 : ¬kind n = 4;  k5 : ¬kind n = 5;  k6 : ¬kind n = 6;  k0 : kind n = 0
  --> ok : after n = n + 1 ∧ bpos n < 4 ∧ uniformAt n (bpos n) ∧ badFlag (bty n) (bpos n) (segf (blo n (bpos n)))
  · obtain ⟨e, p, u, f⟩ := ok
    --> e : after n = n + 1;  p : bpos n < 4;  u : uniformAt n (bpos n)
    --> f : badFlag (bty n) (bpos n) (segf (blo n (bpos n)))
    simp [S, e, sum_range_succ, k0]
    --> ⊢ nodeVal Λ n = 0
    refine mul_eq_zero_of_right _ (sum_eq_zero fun a ha => sum_eq_zero fun b hb => sum_eq_zero fun c hc => ?_)
    --> a : ℕ;  ha : a ∈ rng n 0;  b : ℕ;  hb : b ∈ rng n 1;  c : ℕ;  hc : c ∈ rng n 2
    --> ⊢ ∑ d ∈ rng n 3, tval Λ (bty n) a b c d = 0
    have z k (m : k ∈ rng n (bpos n)) : wt (bty n) (bpos n) k = 0 := if_pos ((u.eq h p m).2 ▸ f)
    have : bpos n < 3 := by have := f.2.1; /-> this : bpos n ≠ 3 -/ omega
    interval_cases bpos n <;> simp [tval, z _ ‹_›]
  --> k4 : ¬kind n = 4;  k5 : ¬kind n = 5;  k6 : ¬kind n = 6;  k0 : ¬kind n = 0
  · simp [S, ok.1, sum_range_succ]; /-> ⊢ (1 ≤ kind n → 3 < kind n) → nodeVal Λ n = 0 -/ omega
termination_by NN - n

theorem hole_mem (h : n < NN) (l : p < 4) (m : NE + 1 ∈ rng n p) : bhi n p = NS + 2 := by
  obtain ⟨b, -, c⟩ := (node_facts h).2.2 p l
  --> b : inRole (role (bty n) p) (blo n p) (bhi n p)
  --> c : ∀ k ∈ rng n p, Allowed (bty n) p k ∧ ∀ i < 4, (bhi n p ≤ NS + i → k < NE + i) ∧ (NS + i ≤ blo n p → NE + i ≤ k)
  replace c := (c _ m).imp_right (· 1)
  --> c : Allowed (bty n) p (NE + 1) ∧ (1 < 4 → (bhi n p ≤ NS + 1 → NE + 1 < NE + 1) ∧ (NS + 1 ≤ blo n p → NE + 1 ≤ NE + 1))
  grind [Allowed, inRole]

theorem leaf_of (h : n < NN) (e : kind n = k) (l : k ≠ 4 ∧ k ≠ 5 ∧ k ≠ 6 ∧ k ≠ 0 := by decide) :
    Leaf n ∧ (k ≠ 1 → ∀ p < 4, NE + 1 ∉ rng n p) := by
  obtain ⟨-, ok, R⟩ := node_facts h
  --> ok : nodeOk n
  --> R : ∀ p < 4, inRole (role (bty n) p) (blo n p) (bhi n p) ∧ bhi n p ≤ NS + 3 ∧ ∀ k ∈ rng n p, Allowed (bty n) p k ∧ ∀ i < 4, (bhi n p ≤ NS + i → k < NE + i) ∧ (NS + i ≤ blo n p → NE + i ≤ k)
  simp only [nodeOk, e, l, if_false] at ok
  exact ⟨⟨h, ok.2.1⟩, fun z p l m => (ok.2.2.resolve_left z).1 p l (hole_mem h l m)⟩

theorem Leaf.rng (h : Leaf n) (l : p < 4) : rng n p = Ico (bfirst n p) (bfirst n p + width n p) ∧ 0 < width n p := by
  obtain ⟨a, b, -⟩ := (h.ok p l).2.2
  --> a : bfirst n p = sk (blo n p);  b : bfirst n p + width n p = sk (bhi n p)
  obtain ⟨⟨_, -⟩, _, -⟩ := (node_facts h.lt).2.2 p l
  --> left✝¹ : blo n p < bhi n p;  left✝ : bhi n p ≤ NS + 3
  have := (ck_segs.2.2.2 (blo n p) (by omega)).1.trans_le (sk_rising.le _ (bhi n p))
  --> this : sk (blo n p) < sk (bhi n p)
  exact ⟨by rw [b, a]; rfl, by omega⟩
theorem Leaf.valid (h : Leaf n) {K : ℕ → ℕ} (m : ∀ p < 4, K p ∈ Dimer.rng n p) : Valid (bty n) K :=
  ⟨(node_facts h.lt).1, fun p l => rng_ok h.lt (m p l) l, fun p l => ((h.ok p l).2.1.eq h.lt l (m p l)).2 ▸ (h.ok p l).1⟩


theorem enum_ok (h : n < NN) (e : kind n = 2) : count n = width n 0 / bpos n * width n 1 * width n 2 * width n 3 ∧
    (∀ v, tnode v = n → ∀ p < 4, member v p = bfirst n p + nthOf n (v % 4194304) p) ∧
    (bpos n = 1 ∨ bpos n = 2 ∧ width n 0 % 2 = 0 ∧ (∀ i < width n 0 / 2, mir (bfirst n 0 + i * 2) = bfirst n 0 + (i * 2 + 1)) ∧ ∀ p < 4, ∀ k ∈ rng n p, mir k ∈ rng n p) := by
  obtain ⟨-, ok, R⟩ := node_facts h
  --> ok : nodeOk n
  --> R : ∀ p < 4, inRole (role (bty n) p) (blo n p) (bhi n p) ∧ bhi n p ≤ NS + 3 ∧ ∀ k ∈ rng n p, Allowed (bty n) p k ∧ ∀ i < 4, (bhi n p ≤ NS + i → k < NE + i) ∧ (NS + i ≤ blo n p → NE + i ≤ k)
  simp only [nodeOk, e, Nat.reduceEqDiff, if_false, false_or, false_and, or_false] at ok
  --> ok : after n = n + 1 ∧ (∀ i < 4, ¬badFlag (bty n) i (segf (blo n i)) ∧ uniformAt n i ∧ rangeOk n i) ∧ (∀ i < 4, bhi n i ≠ NS + 2) ∧ True ∧ stride n 2 = width n 3 ∧ stride n 1 = width n 2 * stride n 2 ∧ stride n 0 = width n 1 * stride n 1 ∧ (bpos n = 1 ∨ bpos n = 2 ∧ K0 ≤ sk (blo n 0) ∧ bty n ≠ 2 ∧ sk (blo n 0) % 2 = 0 ∧ ∀ i < 4, NS ≤ blo n i ∨ bhi n i ≤ NS ∧ (sk (blo n i) - K0) % 2 = 0 ∧ (sk (bhi n i) - K0) % 2 = 0)
  obtain ⟨-, r, -, -, a, b, c, d⟩ := ok
  --> r : ∀ i < 4, ¬badFlag (bty n) i (segf (blo n i)) ∧ uniformAt n i ∧ rangeOk n i
  --> a : stride n 2 = width n 3;  b : stride n 1 = width n 2 * stride n 2
  --> c : stride n 0 = width n 1 * stride n 1
  --> d : bpos n = 1 ∨ bpos n = 2 ∧ K0 ≤ sk (blo n 0) ∧ bty n ≠ 2 ∧ sk (blo n 0) % 2 = 0 ∧ ∀ i < 4, NS ≤ blo n i ∨ bhi n i ≤ NS ∧ (sk (blo n i) - K0) % 2 = 0 ∧ (sk (bhi n i) - K0) % 2 = 0
  refine ⟨by simp [count, e, a, b, c, mul_assoc], fun v e p l => ?_, d.imp_right fun ⟨a, b, c, d, e⟩ => ?_⟩
  --> v : ℕ;  e : tnode v = n;  p : ℕ;  l : p < 4  ⊢ member v p = bfirst n p + nthOf n (v % 4194304) p
  · clear * - a b c e l
    interval_cases p <;> simp +contextual [member_eq, nthOf, *, Nat.mod_one, Nat.div_div_eq_div_mul, mul_comm, mul_left_comm]
  --> x✝ : bpos n = 2 ∧ K0 ≤ sk (blo n 0) ∧ bty n ≠ 2 ∧ sk (blo n 0) % 2 = 0 ∧ ∀ i < 4, NS ≤ blo n i ∨ bhi n i ≤ NS ∧ (sk (blo n i) - K0) % 2 = 0 ∧ (sk (bhi n i) - K0) % 2 = 0
  --> a : bpos n = 2;  b : K0 ≤ sk (blo n 0);  c : bty n ≠ 2;  d : sk (blo n 0) % 2 = 0
  --> e : ∀ i < 4, NS ≤ blo n i ∨ bhi n i ≤ NS ∧ (sk (blo n i) - K0) % 2 = 0 ∧ (sk (bhi n i) - K0) % 2 = 0
  --> ⊢ bpos n = 2 ∧ width n 0 % 2 = 0 ∧ (∀ i < width n 0 / 2, mir (bfirst n 0 + i * 2) = bfirst n 0 + (i * 2 + 1)) ∧ ∀ p < 4, ∀ k ∈ rng n p, mir k ∈ rng n p
  obtain ⟨x, y, -⟩ := (r 0 four_pos).2.2
  --> x : bfirst n 0 = sk (blo n 0);  y : bfirst n 0 + width n 0 = sk (bhi n 0)
  obtain ⟨u, v⟩ := (R 0 four_pos).1
  --> u : blo n 0 < bhi n 0
  --> v : if role (bty n) 0 = 3 then bhi n 0 ≤ NS else if role (bty n) 0 = 1 then bhi n 0 ≤ NS + 2 else blo n 0 = NS + role (bty n) 0 ∧ bhi n 0 = NS + role (bty n) 0 + 1
  simp only [role, c, if_true, if_false] at v
  --> v : bhi n 0 ≤ NS
  have := e 0
  --> this : 0 < 4 → NS ≤ blo n 0 ∨ bhi n 0 ≤ NS ∧ (sk (blo n 0) - K0) % 2 = 0 ∧ (sk (bhi n 0) - K0) % 2 = 0
  have z := ck_symm.1
  --> z : K0 % 2 = 0
  have := sk_last ▸ sk_rising.le _ _ v
  --> this : sk (bhi n 0) ≤ NE
  refine ⟨a, by omega, fun i l => by unfold mir mirror; splits, fun p l k m => ?_⟩
  --> p : ℕ;  l : p < 4;  k : ℕ;  m : k ∈ rng n p
  have := (((R p l).2.2 k m).2 0 four_pos).2
  --> this : NS + 0 ≤ blo n p → NE + 0 ≤ k
  replace e := e p l
  --> e : NS ≤ blo n p ∨ bhi n p ≤ NS ∧ (sk (blo n p) - K0) % 2 = 0 ∧ (sk (bhi n p) - K0) % 2 = 0
  clear * - e this m z
  simp only [rng, seg, mem_Ico, mir, mirror] at m ⊢
  --> m : sk (blo n p) ≤ k ∧ k < sk (bhi n p)
  --> ⊢ (sk (blo n p) ≤ if k < NE then if k < K0 then k else k + 1 - k % 2 * 2 else k) ∧ (if k < NE then if k < K0 then k else k + 1 - k % 2 * 2 else k) < sk (bhi n p)
  split_ifs <;> omega

theorem Probe.enum (I : Probe Λ) (h : n < NN) : (if kind n = 2 then nodeVal Λ n else 0) = ∑ j ∈ range (count n),
    let K p := bfirst n p + nthOf n j p; bwt n * (bpos n * tval Λ (bty n) (K 0) (K 1) (K 2) (K 3)) := by
  split_ifs with e; swap; /-> e : ¬kind n = 2  ⊢ 0 = ∑ x ∈ range (count n), have K := fun p => bfirst n p + nthOf n x p; … -/ simp [count, e]
  --> e : kind n = 2  ⊢ nodeVal Λ n = ∑ x ∈ range (count n), have K := fun p => bfirst n p + nthOf n x p; …
  have L := (leaf_of h e).1
  --> L : Leaf n
  obtain ⟨c, -, m⟩ := enum_ok h e
  --> c : count n = width n 0 / bpos n * width n 1 * width n 2 * width n 3
  --> m : bpos n = 1 ∨ bpos n = 2 ∧ width n 0 % 2 = 0 ∧ (∀ i < width n 0 / 2, mir (bfirst n 0 + i * 2) = bfirst n 0 + (i * 2 + 1)) ∧ ∀ p < 4, ∀ k ∈ rng n p, mir k ∈ rng n p
  let G a := ∑ b ∈ rng n 1, ∑ c ∈ rng n 2, ∑ d ∈ rng n 3, tval Λ (bty n) a b c d
  trans bwt n * (bpos n * ∑ i ∈ range (width n 0 / bpos n), G (bfirst n 0 + i * bpos n)); swap
  --> ⊢ ↑(bwt n) * (↑(bpos n) * ∑ i ∈ range (width n 0 / bpos n), G (bfirst n 0 + i * bpos n)) = …
  · simp only [c, ← mul_sum, sum_grid, nthOf, grid_eq]
    --> ⊢ … = ↑(bwt n) * (↑(bpos n) * ∑ x ∈ range (width n 0 / bpos n), ∑ x_1, ∑ x_2, ∑ x_3, tval Λ (bty n) (bfirst n 0 + at0 [x * bpos n, ↑x_1, ↑x_2, ↑x_3] 0) (bfirst n 1 + at0 [x * bpos n, ↑x_1, ↑x_2, ↑x_3] 1) (bfirst n 2 + at0 [x * bpos n, ↑x_1, ↑x_2, ↑x_3] 2) (bfirst n 3 + at0 [x * bpos n, ↑x_1, ↑x_2, ↑x_3] 3))
    simp [G, L.rng, sum_Ico_eq_sum_range, sum_range]
  --> ⊢ nodeVal Λ n = ↑(bwt n) * (↑(bpos n) * ∑ i ∈ range (width n 0 / bpos n), G (bfirst n 0 + i * bpos n))
  refine congrArg _ (?_ : ∑ a ∈ rng n 0, G a = _)
  --> ⊢ ∑ a ∈ rng n 0, G a = ↑(bpos n) * ∑ i ∈ range (width n 0 / bpos n), G (bfirst n 0 + i * bpos n)
  rw [(L.rng four_pos).1, sum_Ico_eq_sum_range, Nat.add_sub_cancel_left]
  --> ⊢ ∑ k ∈ range (width n 0), G (bfirst n 0 + k) = …
  obtain p | ⟨p, w, a, m⟩ := m; /-> p : bpos n = 1 -/ simp [p]
  --> p : bpos n = 2;  w : width n 0 % 2 = 0
  --> a : ∀ i < width n 0 / 2, mir (bfirst n 0 + i * 2) = bfirst n 0 + (i * 2 + 1)
  --> m : ∀ p < 4, ∀ k ∈ rng n p, mir k ∈ rng n p
  nth_rw 1 [← Nat.div_mul_cancel (Nat.dvd_of_mod_eq_zero w)]
  --> ⊢ ∑ k ∈ range (width n 0 / 2 * 2), G (bfirst n 0 + k) = …
  rw [sum_grid, p, mul_sum]
  --> ⊢ ∑ i ∈ range (width n 0 / 2), ∑ k, G (bfirst n 0 + (i * 2 + ↑k)) = ∑ i ∈ range (width n 0 / 2), ↑2 * G (bfirst n 0 + i * 2)
  refine sum_congr rfl fun i l => ?_
  --> i : ℕ;  l : i ∈ range (width n 0 / 2)
  --> ⊢ ∑ k, G (bfirst n 0 + (i * 2 + ↑k)) = ↑2 * G (bfirst n 0 + i * 2)
  rw [mem_range] at l
  --> l : i < width n 0 / 2
  simp [two_mul, ← a i l]
  --> ⊢ G (mir (bfirst n 0 + i * 2)) = G (bfirst n 0 + i * 2)
  have s p (l : p < 4) (f g : ℕ → ℝ) (e : ∀ k, Allowed (bty n) p k → f k = g (mir k)) : ∑ k ∈ rng n p, f k = ∑ k ∈ rng n p, g k :=
    sum_invol mir fun k i => ⟨m p l k i, (mir_ok 0 k).2.2.1, e k (rng_ok h i l)⟩
  exact .symm <| s 1 (by simp) _ _ fun _ b => s 2 (by simp) _ _ fun _ c => s 3 (by simp) _ _ fun _ =>
    tval_mir I (node_facts h).1 (rng_ok h (by simp [L.rng]; omega)) b c

theorem word_ok {v} (h : tnode v < NN) (l : v % 4194304 < count (tnode v)) : Valid (bty (tnode v)) (member v) ∧ member v 2 ≠ NE + 1 ∧ member v 3 ≠ NE + 1 := by
  have e : kind (tnode v) = 2 := (ite_ne_right_iff.1 l.ne_bot).1
  obtain ⟨L, z⟩ := leaf_of h e
  --> L : Leaf (tnode v);  z : 2 ≠ 1 → ∀ p < 4, NE + 1 ∉ rng (tnode v) p
  obtain ⟨c, m, b⟩ := enum_ok h e
  --> c : count (tnode v) = width (tnode v) 0 / bpos (tnode v) * width (tnode v) 1 * width (tnode v) 2 * width (tnode v) 3
  --> m : ∀ (v_1 : ℕ), tnode v_1 = tnode v → ∀ p < 4, member v_1 p = bfirst (tnode v) p + nthOf (tnode v) (v_1 % 4194304) p
  --> b : bpos (tnode v) = 1 ∨ bpos (tnode v) = 2 ∧ width (tnode v) 0 % 2 = 0 ∧ (∀ i < width (tnode v) 0 / 2, mir (bfirst (tnode v) 0 + i * 2) = bfirst (tnode v) 0 + (i * 2 + 1)) ∧ ∀ p < 4, ∀ k ∈ rng (tnode v) p, mir k ∈ rng (tnode v) p
  suffices k : ∀ p < 4, member v p ∈ rng (tnode v) p from
    ⟨L.valid k, by constructor <;> exact ne_of_mem_of_not_mem (k _ (by simp)) (z (by simp) _ (by simp))⟩
  intro p lp
  --> p : ℕ;  lp : p < 4
  simp only [L.rng lp, m v rfl p lp, mem_Ico, Nat.le_add_right, true_and, add_lt_add_iff_left]
  --> ⊢ nthOf (tnode v) (v % 4194304) p < width (tnode v) p
  interval_cases p
  --> lp : 0 < 4  ⊢ nthOf (tnode v) (v % 4194304) 0 < width (tnode v) 0
  · have := Nat.div_lt_of_lt_mul (Nat.div_lt_of_lt_mul (Nat.div_lt_of_lt_mul (l.trans_eq (c.trans (by ring :
      _ = width (tnode v) 3 * (width (tnode v) 2 * (width (tnode v) 1 * (width (tnode v) 0 / bpos (tnode v)))))))))
    --> this : v % 4194304 / width (tnode v) 3 / width (tnode v) 2 / width (tnode v) 1 < width (tnode v) 0 / bpos (tnode v)
    obtain b | ⟨b, -⟩ := b <;> simp only [nthOf, at0, b] at this ⊢ <;> omega
  --> lp : 1 < 4  ⊢ nthOf (tnode v) (v % 4194304) 1 < width (tnode v) 1
  all_goals exact Nat.mod_lt _ (L.rng lp).2

theorem Valid.tval {K} (V : Valid ty K) : tval Λ ty (K 0) (K 1) (K 2) (K 3) = (∏ p ∈ range 4, heft (ent (K p))) * Λ (hold 0 (K 2) * hold 1 (K 3) * core ty K) := by
  simp [Dimer.tval, wt, V.flag, prod_range_succ, V.core_eq, term]

theorem Probe.words (I : Probe Λ) : ∑ n ∈ range NN, (if kind n = 2 then nodeVal Λ n else 0) = ∑ g ∈ range (NC + 5120), groupVal Λ g := by
  obtain ⟨lt, z, st, ⟨g0, g1, gr, -⟩, so, ok⟩ := ck_tsort
  --> lt : NN < 524288;  z : tstart 0 = 0
  --> st : ∀ n < NN, count n ≤ 4194304 ∧ tstart (n + 1) = tstart n + count n
  --> g0 : (fun g => gstart g) 0 = 0;  g1 : (fun g => gstart g) (NC + 5120) = NV
  --> gr : ∀ g < NC + 5120, (fun g => gstart g) g ≤ (fun g => gstart g) (g + 1)
  --> so : sortedOk NV NT (fun t => tsorted t) (fun i => tword i) (fun v => tstart (tnode v) + v % 4194304) fun v => v / 17592186044416 * 17592186044416 + v % 2199023255552
  --> ok : ∀ t < NV, tsorted t ≠ 0 ∧ tnode (tsorted t) < NN ∧ tstart (tnode (tsorted t)) + tsorted t % 4194304 < tstart (tnode (tsorted t) + 1)
  obtain ⟨-, -, nt, nv, -⟩ := ck_consts
  --> nt : NT = tstart NN;  nv : NV = ∑ i ∈ range NT, min (tword i) 1
  have r : Rising NN tstart := fun n l => by simp [st n l]
  let f n j := let K p := bfirst n p + nthOf n j p; bwt n * (bpos n * tval Λ (bty n) (K 0) (K 1) (K 2) (K 3))
  let F i := ∑ n ∈ range NN, if tstart n ≤ i ∧ i < tstart (n + 1) then f n (i - tstart n) else 0
  have a n j (h : n < NN) (l : j < count n) : F (tstart n + j) = f n j := by
    have k : tstart n ≤ tstart n + j ∧ tstart n + j < tstart (n + 1) := by simpa [st n h]
    exact (sum_eq_single_of_mem n (mem_range.2 h) fun t l n => if_neg fun c => n (r.unique ⟨mem_range.1 l, c⟩ ⟨h, k⟩)).trans (by simp [k])
  have b v (h : tnode v < NN) (l : v % 4194304 < count (tnode v)) : F (tstart (tnode v) + v % 4194304) = wordVal Λ v := by
    simp [a _ _ h l, wordVal, f, (enum_ok h (ite_ne_right_iff.1 l.ne_bot).1).2.1 v]
  trans ∑ i ∈ range NT, F i
  --> ⊢ (∑ n ∈ range NN, if kind n = 2 then nodeVal Λ n else 0) = ∑ i ∈ range NT, F i
  · rw [nt, r.sum_all z]
    --> ⊢ … = ∑ s ∈ range NN, ∑ t ∈ range (tstart (s + 1) - tstart s), F (tstart s + t)
    refine sum_congr rfl fun n h => ?_
    --> n : ℕ;  h : n ∈ range NN
    --> ⊢ (if kind n = 2 then nodeVal Λ n else 0) = ∑ t ∈ range (tstart (n + 1) - tstart n), F (tstart n + t)
    rw [mem_range] at h
    --> h : n < NN
    rw [I.enum h, (st n h).2, Nat.add_sub_cancel_left]
    --> ⊢ (∑ j ∈ range (count n), have K := fun p => bfirst n p + nthOf n j p; ↑(bwt n) * (↑(bpos n) * tval Λ (bty n) (K 0) (K 1) (K 2) (K 3))) = ∑ t ∈ range (count n), F (tstart n + t)
    exact sum_congr rfl fun j l => (a n j h (mem_range.1 l)).symm
  --> ⊢ ∑ i ∈ range NT, F i = ∑ g ∈ range (NC + 5120), groupVal Λ g
  unfold groupVal
  --> ⊢ ∑ i ∈ range NT, F i = ∑ g ∈ range (NC + 5120), ∑ t ∈ range (gstart (g + 1) - gstart g), wordVal Λ (tsorted (gstart g + t))
  rw [← Rising.sum_all gr g0 fun t => wordVal Λ (tsorted t), ← sum_filter_of_ne (p := (tword · ≠ 0)), ← so.sum _ ?_ ?_ fun i _ => F i]
  --> ⊢ ∑ t ∈ range NV, F (tstart (tnode (tsorted t)) + tsorted t % 4194304) = ∑ u ∈ range (gstart (NC + 5120)), wordVal Λ (tsorted u)
  · exact sum_congr (congrArg _ g1.symm) fun t l => have ⟨_, h, l⟩ := ok t (g1 ▸ mem_range.1 l); b _ h (by simpa [st _ h] using l)
  --> ⊢ #({x ∈ range NT | tword x ≠ 0}) = NV
  · rw [nv, card_filter]; /-> ⊢ (∑ i ∈ range NT, if tword i ≠ 0 then 1 else 0) = ∑ i ∈ range NT, min (tword i) 1 -/ exact sum_congr rfl fun _ _ => by split_ifs <;> omega
  --> ⊢ ∀ t < NV, tstart (tnode (tsorted t)) + tsorted t % 4194304 ∈ {x ∈ range NT | tword x ≠ 0}
  · exact fun t l => mem_filter.2 ⟨mem_range.2 (so t l).1, (so t l).2.1.trans_ne (ok t l).1⟩
  --> ⊢ ∀ x ∈ range NT, F x ≠ 0 → tword x ≠ 0
  refine fun i _ => mt fun e => ?_
  --> i : ℕ;  x✝ : i ∈ range NT;  e : tword i = 0  ⊢ F i = 0
  replace e : tkey i = 0 := by simp only [tword_eq] at e; /-> e : (if tkey i = 0 then 0 else max (classify i (owner i * 4194304 + (i - tstart (owner i))) * 2199023255552 + (owner i * 4194304 + (i - tstart (owner i)))) 1) = 0 -/ split at e <;> omega
  simp only [tkey_eq] at e
  split_ifs at e with c; swap; omega
  --> c : clash (nlegs (bty (owner i)) fun p => ent (member (owner i * 4194304 + (i - tstart (owner i))) p)) (legs (bty (owner i)) fun p => ent (member (owner i * 4194304 + (i - tstart (owner i))) p)) ≠ 0 ∧ (nlegs (bty (owner i)) fun p => ent (member (owner i * 4194304 + (i - tstart (owner i))) p)) ≤ 20 ∧ owner i < NN ∧ tstart (owner i) ≤ i ∧ i < tstart (owner i + 1)
  --> e : 0 = 0
  generalize owner i = n at c
  --> n : ℕ
  --> c : clash (nlegs (bty n) fun p => ent (member (n * 4194304 + (i - tstart n)) p)) (legs (bty n) fun p => ent (member (n * 4194304 + (i - tstart n)) p)) ≠ 0 ∧ (nlegs (bty n) fun p => ent (member (n * 4194304 + (i - tstart n)) p)) ≤ 20 ∧ n < NN ∧ tstart n ≤ i ∧ i < tstart (n + 1)
  obtain ⟨v, hv⟩ : ∃ v, 4194304 * n + (i - tstart n) = v := ⟨_, rfl⟩
  rw [mul_comm, hv] at c
  --> c : clash (nlegs (bty n) fun p => ent (member v p)) (legs (bty n) fun p => ent (member v p)) ≠ 0 ∧ (nlegs (bty n) fun p => ent (member v p)) ≤ 20 ∧ …
  obtain ⟨c, le, h, k⟩ := c
  --> c : clash (nlegs (bty n) fun p => ent (member v p)) (legs (bty n) fun p => ent (member v p)) ≠ 0
  --> le : (nlegs (bty n) fun p => ent (member v p)) ≤ 20;  h : n < NN
  --> k : tstart n ≤ i ∧ i < tstart (n + 1)
  have := st n h
  --> this : count n ≤ 4194304 ∧ tstart (n + 1) = tstart n + count n
  obtain ⟨rfl, rfl, l⟩ : tnode v = n ∧ tstart n + v % 4194304 = i ∧ v % 4194304 < count n := by unfold tnode; clear * - this k hv h lt; /-> ⊢ v / 4194304 % 524288 = n ∧ tstart n + v % 4194304 = i ∧ v % 4194304 < count n -/ omega
  --> ⊢ F (tstart (tnode v) + v % 4194304) = 0
  have V := (word_ok h l).1
  --> V : Valid (bty (tnode v)) (member v)
  simp [b v h l, wordVal, V.tval, core, (net_clash (by simp [legN])).2 ((V.clash le).not.1 c)]

theorem Probe.leaves (I : Probe Λ) : 100 * Λ Dimer.cell = ∑ n ∈ range NN, (if kind n = 1 then nodeVal Λ n else 0) +
    ∑ g ∈ range (NC + 5120), groupVal Λ g + ∑ n ∈ range NN, if kind n = 3 then nodeVal Λ n else 0 := by
  let S n := ∑ i ∈ range n, if kind i ∈ Icc 1 3 then nodeVal Λ i else 0
  obtain ⟨r1, r8, r, -⟩ := ck_tree
  --> r1 : root 1 = 0;  r8 : root 8 = NN
  --> r : ∀ i < 7, after (root (i + 1)) = root (i + 2) ∧ isBox (root (i + 1)) (i + 1) (if i = 0 then 100 else if i = 2 then 44 else if i = 3 ∨ i = 5 then 38 else 22) (fun p => if role (i + 1) p = 3 then 0 else NS + role (i + 1) p) fun p => if role (i + 1) p = 3 then NS else NS + role (i + 1) p + 1
  have e ty p : seg (if role ty p = 3 then 0 else NS + role ty p) (if role ty p = 3 then NS else NS + role ty p + 1) = rootRange ty p := by
    unfold rootRange; split_ifs with h
    --> h : role ty p = 3  ⊢ seg 0 NS = range NE
    exacts [seg_all, (special (lt_of_le_of_ne (Nat.le_of_lt_succ role_lt.1) h)).2.2]
  trans ∑ i ∈ range 7, nodeVal Λ (root (i + 1))
  --> ⊢ 100 * Λ Dimer.cell = ∑ i ∈ range 7, nodeVal Λ (root (i + 1))
  · rw [sum_congr rfl fun i l => by rw [(r i (mem_range.1 l)).2.val, e, e, e, e, boxVal_root (ty := i + 1) ⟨i.succ_pos, Nat.succ_lt_succ (mem_range.1 l)⟩], I.cell]
    simp [sum_range_succ, rootRange, role, wt, badFlag, Tf, Tx_base, full.eq_1 _ NE, add_zero NE ▸ special three_pos]
  --> ⊢ ∑ i ∈ range 7, nodeVal Λ (root (i + 1)) = …
  rw [sum_congr (g := fun i => S (root (i + 1 + 1)) - S (root (i + 1))) rfl fun i l => have h := r i (mem_range.1 l); h.1 ▸ I.tree _ h.2.1,
    sum_range_sub fun i => S (root (i + 1)), r1, r8, ← I.words, ← sum_add_distrib, ← sum_add_distrib]
  --> ⊢ S NN - S 0 = ∑ x ∈ range NN, (((if kind x = 1 then nodeVal Λ x else 0) + if kind x = 2 then nodeVal Λ x else 0) + if kind x = 3 then nodeVal Λ x else 0)
  exact (sub_zero _).trans (sum_congr rfl (by clear * -; /-> ⊢ ∀ x ∈ range NN, (if kind x ∈ Icc 1 3 then nodeVal Λ x else 0) = … + … -/ grind))

theorem Leaf.hits (L : Leaf n) (p) (l : p < 4 := by decide) :
    Hits (units n p) (fun u => if width n p = 1 then bfirst n p else unit (bunit n p + u)) (Dimer.rng n p) (fun k => emass (ent k)) ∧ 0 < units n p := by
  obtain ⟨-, -, a, -, b⟩ := (L.ok p l).2.2
  --> a : su (blo n p) + units n p = su (bhi n p);  b : width n p = 1 ∨ bunit n p = su (blo n p)
  obtain ⟨⟨c, -⟩, d, -⟩ := (node_facts L.lt).2.2 p l
  --> c : blo n p < bhi n p;  d : bhi n p ≤ NS + 3
  have h : Hits _ _ (Dimer.rng n p) _ := hits_unit c.le d
  --> h : Hits (su (bhi n p) - su (blo n p)) (fun u => unit (su (blo n p) + u)) (Dimer.rng n p) fun k => emass (ent k)
  rw [← a, Nat.add_sub_cancel_left] at h
  --> h : Hits (units n p) (fun u => unit (su (blo n p) + u)) (Dimer.rng n p) fun k => emass (ent k)
  refine ⟨fun g => .trans (sum_congr rfl fun u m => congrArg g ?_) (h g), Nat.pos_of_ne_zero fun z => ?_⟩
  --> g : ℕ → ℝ;  u : ℕ;  m : u ∈ range (units n p)
  --> ⊢ (fun u => if width n p = 1 then bfirst n p else unit (bunit n p + u)) u = unit (su (blo n p) + u)
  · have := mem_Ico.1 ((L.rng l).1 ▸ (h.mem (mem_range.1 m)).1)
    --> this : bfirst n p ≤ unit (su (blo n p) + u) ∧ unit (su (blo n p) + u) < bfirst n p + width n p
    clear * - this b; grind
  --> z : units n p = 0  ⊢ False
  have m : bfirst n p ∈ Dimer.rng n p := by simp [L.rng l]
  have := (h 1).symm
  --> this : ∑ i ∈ Dimer.rng n p, ↑((fun k => emass (ent k)) i) * 1 i = ∑ u ∈ range (units n p), 1 ((fun u => unit (su (blo n p) + u)) u)
  simp [z, -Nat.cast_sum, ← Nat.cast_sum] at this
  --> this : ∀ i ∈ Dimer.rng n p, emass (ent i) = 0
  exact (emass_le (rng_ok L.lt m l).lt).1.ne' (this _ m)

end
end Dimer
end

section -- A.Resid

set_option backward.isDefEq.respectTransparency false
namespace Dimer
noncomputable section
open Finset Numerics
variable [Geo] {ty m k w x : ℕ} {K A F : ℕ → ℕ} {r : (Fin m → Fin 3) → ℝ}

theorem sigma_near (x) (h : ∀ p < 4, F p ≤ 1099511627776) : sigma x F ≤ size x F ∧ size x F ≤ sigma x F + 3 := by
  have a {x y : ℕ} {z e : ℝ} (l : y ≤ 1099511627776) (h : x ≤ z ∧ z ≤ x + e) : mulq x y ≤ z * y / 2 ^ 40 ∧ z * y / 2 ^ 40 ≤ mulq x y + (e + 1) := by
    have e : x * y = x / 1048576 * (y / 1048576) * 1099511627776 + (x / 1048576 * (y % 1048576) + x % 1048576 * (y / 1048576)) * 1048576 + x % 1048576 * (y % 1048576) := by
      conv_lhs => rw [← Nat.div_add_mod x 1048576, ← Nat.div_add_mod y 1048576]
      --> ⊢ (1048576 * (x / 1048576) + x % 1048576) * (1048576 * (y / 1048576) + y % 1048576) = …
      ring
    --> ⊢ ↑(mulq x y) ≤ z * ↑y / 2 ^ 40 ∧ z * ↑y / 2 ^ 40 ≤ ↑(mulq x y) + (e✝ + 1)
    have e : mulq x y * 1099511627776 ≤ x * y ∧ x * y ≤ (mulq x y + 1) * 1099511627776 := by unfold mulq; /-> ⊢ (x / 1048576 * (y / 1048576) + (x / 1048576 * (y % 1048576) + x % 1048576 * (y / 1048576) + x % 1048576 * (y % 1048576) / 1048576) / 1048576) * 1099511627776 ≤ x * y ∧ x * y ≤ (x / 1048576 * (y / 1048576) + (x / 1048576 * (y % 1048576) + x % 1048576 * (y / 1048576) + x % 1048576 * (y % 1048576) / 1048576) / 1048576 + 1) * 1099511627776 -/ omega
    --> ⊢ ↑(mulq x y) ≤ z * ↑y / 2 ^ 40 ∧ z * ↑y / 2 ^ 40 ≤ ↑(mulq x y) + (e✝¹ + 1)
    rify at e l
    --> e : ↑(mulq x y) * 1099511627776 ≤ ↑x * ↑y ∧ ↑x * ↑y ≤ (↑(mulq x y) + 1) * 1099511627776
    --> l : ↑y ≤ 1099511627776
    constructor <;> nlinarith [y.cast_nonneg (α := ℝ)]
  exact (a (h 3 (by simp)) (a (h 2 (by simp)) (a (x := x * F 0) (z := x * F 0) (e := 0) (h 1 (by simp)) (by simp)))).imp_right (·.trans (by norm_num [sigma]))

theorem le_rootUp : x ≤ rootUp x ^ 2 := by simp only [rootUp, sq]; split_ifs; /-> h✝ : x ≤ sqrtUp 64 0 4294967295 x * sqrtUp 64 0 4294967295 x  ⊢ x ≤ sqrtUp 64 0 4294967295 x * sqrtUp 64 0 4294967295 x -/ exacts [‹_›, x.le_mul_self]

namespace Arity
variable (h : Arity m)
include h

theorem pivots : (∀ j < npiv m, ∃ κ : Fin m → Fin 3, code κ = pivot m j) ∧ ∀ k, k ≠ 0 → k ≤ ncls m →
    (∀ t ∈ range (mlen m k), mitem (mstart m k + t) / 2 < npiv m) ∧ ∃ q t, classOk m k q t := by
  obtain ⟨i, l, e⟩ := h.ex
  --> i : ℕ;  l : i < 5;  e : m = 2 * i + 2
  obtain ⟨a, b⟩ := e ▸ ck_pivots i l
  --> a : ∀ j < npiv m, pivot m j < p3 m
  --> b : ∀ k < ncls m, classOk m (k + 1) (relation m (k + 1) / 16) (relation m (k + 1) % 16)
  refine ⟨fun j l => code_surj (p3_eq h.le ▸ a j l), fun | k + 1, _, l => ⟨fun t m => Nat.le_of_sub_eq_zero (sum_eq_zero_iff.1 (b k l).1 t m), _, _, b k l⟩⟩

theorem expand (f : ℕ → ℝ) (z : f 0 = 0) (i : Isotropic fun κ : Fin m → Fin 3 => f (classOf κ)) (k) (l : k ≤ ncls m) :
    let G k := if k = 0 then 0 else ∑ t ∈ range (mlen m k), (-1) ^ mitem (mstart m k + t) * f (cls (m * 65536 + pivot m (mitem (mstart m k + t) / 2)))
    f k = G k := by
  intro G
  --> G : ℕ → ℝ  ⊢ f k = G k
  induction k using (measure (order m)).wf.induction with | _ k ih => ?_
  --> ih : ∀ (y : ℕ), WellFoundedRelation.rel y k → y ≤ ncls m → f y = G y
  by_cases n : k = 0; /-> n : k = 0 -/ simp [G, n, z]
  --> n : ¬k = 0
  obtain ⟨-, q, t, -, c⟩ := h.pivots.2 k n l
  --> q t : ℕ
  --> c : if t = 15 then mlen m k = 1 ∧ mitem (mstart m k) = 2 * q ∧ cls (m * 65536 + pivot m q) = k else t < m ∧ q < p3 m ∧ linked m q t / 2 = k ∧ (∀ s < m, s = t ∨ linked m q s < 2 ∨ order m (linked m q s / 2) < order m k) ∧ ∀ j < npiv m, half m q j 0 = half m q j 1
  split_ifs at c; /-> h✝ : t = 15;  c : mlen m k = 1 ∧ mitem (mstart m k) = 2 * q ∧ cls (m * 65536 + pivot m q) = k -/ simp [G, n, c]
  --> h✝ : ¬t = 15
  --> c : t < m ∧ q < p3 m ∧ linked m q t / 2 = k ∧ (∀ s < m, s = t ∨ linked m q s < 2 ∨ order m (linked m q s / 2) < order m k) ∧ ∀ j < npiv m, half m q j 0 = half m q j 1
  obtain ⟨lt, lq, e, o, hf⟩ := c
  --> lt : t < m;  lq : q < p3 m;  e : linked m q t / 2 = k
  --> o : ∀ s < m, s = t ∨ linked m q s < 2 ∨ order m (linked m q s / 2) < order m k
  --> hf : ∀ j < npiv m, half m q j 0 = half m q j 1
  obtain ⟨κ, rfl⟩ := code_surj (p3_eq h.le ▸ lq)
  --> κ : Fin m → Fin 3;  lq : code κ < p3 m;  e : linked m (code κ) t / 2 = k
  --> o : ∀ s < m, s = t ∨ linked m (code κ) s < 2 ∨ order m (linked m (code κ) s / 2) < order m k
  --> hf : ∀ j < npiv m, half m (code κ) j 0 = half m (code κ) j 1
  have le s (l : s < m) : linked m (code κ) s / 2 ≤ ncls m := by
    have := (h.cases (Function.update κ ⟨s, l⟩ (tflip (κ ⟨s, l⟩)))).2.1
    --> this : classOf (Function.update κ ⟨s, l⟩ (tflip (κ ⟨s, l⟩))) ≤ ncls m
    rw [h.linked_eq ⟨s, l⟩]; /-> ⊢ (if κ ⟨s, l⟩ = 2 then 0 else classOf (Function.update κ ⟨s, l⟩ (tflip (κ ⟨s, l⟩))) * 2 + ↑(κ ⟨s, l⟩)) / 2 ≤ ncls m -/ split_ifs <;> omega
  have a v (l : v / 2 ≤ ncls m) : (-1) ^ v * G (v / 2) = ∑ j ∈ range (npiv m), let D z := if v < 2 then 0 else dense (m / 2) (v / 2) (2 * j + (v + z) % 2);
      (D 0 - D 1) * f (cls (m * 65536 + pivot m j)) := by
    by_cases n : v < 2; /-> n : v < 2 -/ simp [G, n]
    --> n : ¬v < 2
    simp only [G, n, Nat.div_eq_zero_iff_lt two_pos, if_false, dense_eq, combine, show 2 * (m / 2) = m by have := h.ex; omega, Nat.cast_sum, ← sum_sub_distrib, sum_mul, mul_sum]
    --> ⊢ ∑ i ∈ range (mlen m (v / 2)), (-1) ^ v * ((-1) ^ mitem (mstart m (v / 2) + i) * f (cls (m * 65536 + pivot m (mitem (mstart m (v / 2) + i) / 2)))) = ∑ x ∈ range (npiv m), ∑ i ∈ range (mlen m (v / 2)), (↑(if mitem (mstart m (v / 2) + i) = 2 * x + (v + 0) % 2 then 1 else 0) - ↑(if mitem (mstart m (v / 2) + i) = 2 * x + (v + 1) % 2 then 1 else 0)) * f (cls (m * 65536 + pivot m x))
    refine .trans (sum_congr rfl fun t k => ?_) sum_comm
    --> ih : ∀ (y : ℕ), WellFoundedRelation.rel y k✝ → y ≤ ncls m → f y = G y;  l✝ : k✝ ≤ ncls m
    --> n✝ : ¬k✝ = 0;  h✝ : ¬t✝ = 15;  lt : t✝ < m;  e : linked m (code κ) t✝ / 2 = k✝
    --> o : ∀ s < m, s = t✝ ∨ linked m (code κ) s < 2 ∨ order m (linked m (code κ) s / 2) < order m k✝
    --> k : t ∈ range (mlen m (v / 2))
    --> ⊢ (-1) ^ v * ((-1) ^ mitem (mstart m (v / 2) + t) * f (cls (m * 65536 + pivot m (mitem (mstart m (v / 2) + t) / 2)))) = ∑ y ∈ range (npiv m), (↑(if mitem (mstart m (v / 2) + t) = 2 * y + (v + 0) % 2 then 1 else 0) - ↑(if mitem (mstart m (v / 2) + t) = 2 * y + (v + 1) % 2 then 1 else 0)) * f (cls (m * 65536 + pivot m y))
    replace k := (h.pivots.2 _ (by omega) l).1 t k
    --> k : mitem (mstart m (v / 2) + t) / 2 < npiv m
    generalize mitem _ = e at k ⊢
    --> e : ℕ;  k : e / 2 < npiv m
    --> ⊢ (-1) ^ v * ((-1) ^ e * f (cls (m * 65536 + pivot m (e / 2)))) = ∑ y ∈ range (npiv m), (↑(if e = 2 * y + (v + 0) % 2 then 1 else 0) - ↑(if e = 2 * y + (v + 1) % 2 then 1 else 0)) * f (cls (m * 65536 + pivot m y))
    rw [sum_eq_single_of_mem _ (mem_range.2 k) fun j _ n => by simp (disch := omega) [if_neg], ← mul_assoc, ← pow_add, neg_one_pow_eq_ite]
    --> ⊢ (if Even (v + e) then 1 else -1) * … = (↑(if e = 2 * (e / 2) + (v + 0) % 2 then 1 else 0) - ↑(if e = 2 * (e / 2) + (v + 1) % 2 then 1 else 0)) * f (cls (m * 65536 + pivot m (e / 2)))
    simp only [Nat.even_iff]; clear * -; /-> ⊢ (if (v + e) % 2 = 0 then 1 else -1) * … = … -/ split_ifs <;> first | omega | simp
  have b : ∑ s ∈ range m, (-1) ^ linked m (code κ) s * G (linked m (code κ) s / 2) = 0 := by
    rw [sum_congr rfl fun s l => a _ (le s (mem_range.1 l)), sum_comm]
    --> ⊢ (∑ y ∈ range (npiv m), ∑ x ∈ range m, let D := fun z => if linked m (code κ) x < 2 then 0 else dense (m / 2) (linked m (code κ) x / 2) (2 * y + (linked m (code κ) x + z) % 2); (↑(D 0) - ↑(D 1)) * f (cls (m * 65536 + pivot m y))) = 0
    refine sum_eq_zero fun j l => ?_
    --> j : ℕ;  l : j ∈ range (npiv m)
    --> ⊢ (∑ x ∈ range m, let D := fun z => if linked m (code κ) x < 2 then 0 else dense (m / 2) (linked m (code κ) x / 2) (2 * j + (linked m (code κ) x + z) % 2); (↑(D 0) - ↑(D 1)) * f (cls (m * 65536 + pivot m j))) = 0
    simp only [← sum_mul, sum_sub_distrib, ← Nat.cast_sum]
    --> ⊢ (↑(∑ x ∈ range m, if linked m (code κ) x < 2 then 0 else dense (m / 2) (linked m (code κ) x / 2) (2 * j + (linked m (code κ) x + 0) % 2)) - ↑(∑ x ∈ range m, if linked m (code κ) x < 2 then 0 else dense (m / 2) (linked m (code κ) x / 2) (2 * j + (linked m (code κ) x + 1) % 2))) * f (cls (m * 65536 + pivot m j)) = 0
    exact mul_eq_zero_of_left (sub_eq_zero.2 (congrArg _ (hf j (mem_range.1 l)))) _
  rw [← i.rot κ, h.twist f z, eq_comm, ← sub_eq_zero, ← sum_sub_distrib, sum_eq_single_of_mem t (mem_range.2 lt) fun s l n => ?_, e] at b
  --> b : (-1) ^ linked m (code κ) t * f k - (-1) ^ linked m (code κ) t * G k = 0
  · simpa [sub_eq_zero] using b
  --> b : ∑ x ∈ range m, ((-1) ^ linked m (code κ) x * f (linked m (code κ) x / 2) - (-1) ^ linked m (code κ) x * G (linked m (code κ) x / 2)) = 0
  --> s : ℕ;  l : s ∈ range m;  n : s ≠ t
  --> ⊢ (-1) ^ linked m (code κ) s * f (linked m (code κ) s / 2) - (-1) ^ linked m (code κ) s * G (linked m (code κ) s / 2) = 0
  rw [mem_range] at l
  --> l : s < m
  obtain o | o := (o s l).resolve_left n
  --> o : linked m (code κ) s < 2
  · simp [Nat.div_eq_of_lt o, G, z]
  --> o : order m (linked m (code κ) s / 2) < order m k
  · simp [ih _ o (le s l)]

theorem classes (i : Isotropic r) : ∃ f : ℕ → ℝ, f 0 = 0 ∧ (∀ κ, r κ = f (classOf κ)) ∧ ∑ κ, r κ ^ 2 ≤ 6 * ∑ k ∈ range (ncls m), f (k + 1) ^ 2 := by
  obtain ⟨ρ, e⟩ : ∃ ρ : ℕ → Fin m → Fin 3, ∀ κ, classOf κ ≠ 0 → ∃ π : S3, π ∘ κ = ρ (classOf κ) :=
    ⟨fun k => Function.invFun code (reps 0 (m / 2) (k - 1)), fun κ n => ((h.cases κ).2.2 n).imp fun π e => by
      --> κ : Fin m → Fin 3;  n : classOf κ ≠ 0;  π : S3;  e : code (⇑π ∘ κ) = reps 0 (m / 2) (classOf κ - 1)
      --> ⊢ ⇑π ∘ κ = (fun k => Function.invFun code (reps 0 (m / 2) (k - 1))) (classOf κ)
      simp only [← e, Function.leftInverse_invFun (fun _ _ => code_inj.1) _]⟩
  refine ⟨fun k => if k = 0 then 0 else r (ρ k), rfl, (and_iff_left_of_imp fun a => ?_).2 fun κ => ?_⟩
  --> a : ∀ (κ : Fin m → Fin 3), r κ = (fun k => if k = 0 then 0 else r (ρ k)) (classOf κ)
  --> ⊢ ∑ κ, r κ ^ 2 ≤ 6 * ∑ k ∈ range (ncls m), (fun k => if k = 0 then 0 else r (ρ k)) (k + 1) ^ 2
  · rw [sum_congr rfl fun κ _ => by rw [a], ← sum_fiberwise_of_maps_to' (fun κ _ => mem_range_succ_iff.2 (h.cases κ).2.1) fun k => (if k = 0 then 0 else r (ρ k)) ^ 2]
    --> ⊢ ∑ j ∈ range (ncls m).succ, ∑ i with classOf i = j, (if j = 0 then 0 else r (ρ j)) ^ 2 ≤ …
    simp [sum_range_succ', mul_sum]
    --> ⊢ ∑ x ∈ range (ncls m), ↑(#{i | classOf i = x + 1}) * r (ρ (x + 1)) ^ 2 ≤ ∑ i ∈ range (ncls m), 6 * r (ρ (i + 1)) ^ 2
    gcongr with k
    --> k : ℕ;  a✝ : k ∈ range (ncls m)  ⊢ ↑(#{i | classOf i = k + 1}) ≤ 6
    refine Nat.cast_le.2 (card_le_card_of_surjOn (s := univ) (fun π : S3 => π.symm ∘ ρ (k + 1)) fun κ m => ?_)
    --> r : (Fin m✝ → Fin 3) → ℝ;  h : Arity m✝;  ρ : ℕ → Fin m✝ → Fin 3
    --> e : ∀ (κ : Fin m✝ → Fin 3), classOf κ ≠ 0 → ∃ π, ⇑π ∘ κ = ρ (classOf κ)
    --> a : ∀ (κ : Fin m✝ → Fin 3), r κ = (fun k => if k = 0 then 0 else r (ρ k)) (classOf κ)
    --> a✝ : k ∈ range (ncls m✝);  κ : Fin m✝ → Fin 3;  m : κ ∈ ↑{i | classOf i = k + 1}
    --> ⊢ κ ∈ (fun π => ⇑(Equiv.symm π) ∘ ρ (k + 1)) '' ↑univ
    replace m := (mem_filter.1 m).2
    --> m : classOf κ = k + 1
    exact (e κ (by omega)).imp fun π e => by simp [← m, ← e, Function.comp_def]
  --> κ : Fin m → Fin 3  ⊢ r κ = (fun k => if k = 0 then 0 else r (ρ k)) (classOf κ)
  dsimp only; split_ifs with n
  --> n : classOf κ = 0  ⊢ r κ = 0
  · exact ((h.cases κ).1.1 n).elim (i.even κ)
  --> n : ¬classOf κ = 0  ⊢ r κ = r (ρ (classOf κ))
  · obtain ⟨π, e⟩ := e κ n; /-> π : S3;  e : ⇑π ∘ κ = ρ (classOf κ) -/ rw [← e, i.perm]

theorem norm_le (i : Isotropic r) (T : ℕ → ℕ) (o err : ℕ) (H : ∀ e κ, e / 2 < npiv m → code κ = pivot m (e / 2) → |(-1) ^ e * r κ - (T e - o)| ≤ err) :
    ∑ κ, r κ ^ 2 ≤ (16 * rootUp (6 * ∑ k ∈ range (ncls m), let l := mlen m (k + 1); let v := combine m (k + 1) T
      let e := (v - l * o + (l * o - v) + l * err) / 16 + 1; e * e) + 1 : ℕ) ^ 2 := by
  obtain ⟨f, z, e, le⟩ := h.classes i
  --> f : ℕ → ℝ;  z : f 0 = 0;  e : ∀ (κ : Fin m → Fin 3), r κ = f (classOf κ)
  --> le : ∑ κ, r κ ^ 2 ≤ 6 * ∑ k ∈ range (ncls m), f (k + 1) ^ 2
  grw [le, ← Nat.cast_pow, ← Nat.le_add_right (16 * _), mul_pow, ← le_rootUp, mul_left_comm, mul_sum _ _ (16 ^ 2), Nat.cast_mul, Nat.cast_sum]
  --> ⊢ 6 * ∑ k ∈ range (ncls m), f (k + 1) ^ 2 ≤ ↑6 * ∑ x ∈ range (ncls m), ↑(16 ^ 2 * let l := mlen m (x + 1); let v := combine m (x + 1) T; …)
  gcongr 6 * ∑ k ∈ _, ?_ with k lk
  --> k : ℕ;  lk : k ∈ range (ncls m)
  --> ⊢ f (k + 1) ^ 2 ≤ ↑(16 ^ 2 * let l := mlen m (k + 1); let v := combine m (k + 1) T; …)
  rw [mem_range] at lk
  --> lk : k < ncls m
  extract_lets l v E
  --> l v E : ℕ  ⊢ f (k + 1) ^ 2 ≤ ↑(16 ^ 2 * (E * E))
  have a : |f (k + 1) - (v - (l * o : ℕ))| ≤ l * err := by
    rw [h.expand f z (funext e ▸ i) _ lk]
    --> ⊢ |(fun k => if k = 0 then 0 else ∑ t ∈ range (mlen m k), (-1) ^ mitem (mstart m k + t) * f (cls (m * 65536 + pivot m (mitem (mstart m k + t) / 2)))) k.succ - (↑v - ↑(l * o))| ≤ ↑l * ↑err
    refine le_of_eq_of_le (by simp [v, l, combine]) ((abs_sum_le_sum_abs ..).trans ((sum_le_sum fun t m => ?_).trans_eq (b := ∑ t ∈ range l, (err : ℝ)) (by simp)) :
      |∑ t ∈ range l, let e := mitem (mstart m (k + 1) + t); (-1) ^ e * f (cls (m * 65536 + pivot m (e / 2))) - (T e - o)| ≤ _)
    --> r : (Fin m✝ → Fin 3) → ℝ;  h : Arity m✝
    --> H : ∀ (e : ℕ) (κ : Fin m✝ → Fin 3), e / 2 < npiv m✝ → code κ = pivot m✝ (e / 2) → …
    --> e : ∀ (κ : Fin m✝ → Fin 3), r κ = f (classOf κ)
    --> le : ∑ κ, r κ ^ 2 ≤ 6 * ∑ k ∈ range (ncls m✝), f (k + 1) ^ 2;  lk : k < ncls m✝;  t : ℕ
    --> m : t ∈ range l
    --> ⊢ |let e := mitem (mstart m✝ (k + 1) + t); (-1) ^ e * f (cls (m✝ * 65536 + pivot m✝ (e / 2))) - (↑(T e) - ↑o)| ≤ ↑err
    have l := (h.pivots.2 _ k.succ_ne_zero lk).1 t m
    --> m : t ∈ range l✝;  l : mitem (mstart m✝ k.succ + t) / 2 < npiv m✝
    obtain ⟨κ, c⟩ := h.pivots.1 _ l
    --> κ : Fin m✝ → Fin 3;  c : code κ = pivot m✝ (mitem (mstart m✝ k.succ + t) / 2)
    simpa only [e, classOf, c] using H _ κ l c
  have b : v + l * err ≤ 16 * E + l * o ∧ l * o + l * err ≤ 16 * E + v := by omega
  rify at b
  --> b : ↑v + ↑l * ↑err ≤ 16 * ↑E + ↑l * ↑o ∧ ↑l * ↑o + ↑l * ↑err ≤ 16 * ↑E + ↑v
  push_cast [abs_le] at a ⊢
  --> a : -(↑l * ↑err) ≤ f (k + 1) - (↑v - ↑l * ↑o) ∧ f (k + 1) - (↑v - ↑l * ↑o) ≤ ↑l * ↑err
  --> ⊢ f (k + 1) ^ 2 ≤ 256 * (↑E * ↑E)
  grw [sq_le_sq' (a := f _) (b := 16 * E)] <;> linarith only [a.1, a.2, b.1, b.2]
end Arity

theorem aligned {l} {y : Fin m → ℕ} (h : Pk A l) (e : l.length = m) (le : m ≤ 10) (c : ∀ i < 4, F i = A i) (i : y.Injective)
    (z : ∀ s, y s ≠ 0 ∧ labelAt' F (y s) ≠ 0) : (l.map legN).Perm (.ofFn fun s => ⟨labelAt' F (y s), true, pos (y s)⟩) := by
  have a s : usum 10 (fun i => item F i * if siteAt F i = y s then 1 else 0) = ∑ i : Fin m, if at0 l i % 16384 = y s then at0 l i else 0 := by
    rw [← sum_range fun i => if at0 l i % 16384 = y s then at0 l i else 0, ← eventually_constant_sum (by simp +contextual [at0_out, e]) le, usum_eq]
    --> ⊢ (∑ i ∈ range 10, …) = ∑ k ∈ range 10, if at0 l k % 16384 = y s then at0 l k else 0
    refine sum_congr rfl fun i k => ?_
    --> i : ℕ;  k : i ∈ range 10
    --> ⊢ (item F i * if siteAt F i = y s then 1 else 0) = if at0 l i % 16384 = y s then at0 l i else 0
    simp [← h.item, siteAt, fieldSite, item, c (i / 3) (by grind)]
  simp only [labelAt_eq, a] at z ⊢
  --> z : ∀ (s : Fin m), y s ≠ 0 ∧ (if (∑ i, if at0 l ↑i % 16384 = y s then at0 l ↑i else 0) = 0 then 0 else spots ((∑ i, if at0 l ↑i % 16384 = y s then at0 l ↑i else 0) / 16384)) ≠ 0
  --> ⊢ (List.map legN l).Perm (List.ofFn fun s => { g := if (∑ i, if at0 l ↑i % 16384 = y s then at0 l ↑i else 0) = 0 then 0 else spots ((∑ i, if at0 l ↑i % 16384 = y s then at0 l ↑i else 0) / 16384), up := true, x := pos (y s) })
  choose σ k using fun s => (exists_ne_zero_of_sum_ne_zero (ite_ne_left_iff.1 (z s).2).1).imp fun _ h => ite_ne_right_iff.1 h.2
  --> σ : Fin m → Fin m;  k : ∀ (s : Fin m), at0 l ↑(σ s) % 16384 = y s ∧ at0 l ↑(σ s) ≠ 0
  have b : σ.Bijective := Function.Injective.bijective_of_finite fun s t e => i (by rw [← (k s).1, e, (k t).1])
  convert (Equiv.Perm.ofFn_comp_perm (.ofBijective σ b) fun i => legN (at0 l i)).symm using 1
  --> ⊢ List.map legN l = List.ofFn fun i => legN (at0 l ↑i)
  · apply List.ext_getElem <;> simp +contextual [e, at0_eq]
  --> ⊢ … = List.ofFn ((fun i => legN (at0 l ↑i)) ∘ ⇑(Equiv.ofBijective σ b))
  · simp [← b.sum_comp fun i => if _ = y _ then at0 l i else 0, k, i.eq_iff, legN, site, funext_iff]

theorem Every.ofFn {p} {f : Fin m → Leg ℕ} (h : Every (.ofFn f) p) (κ : Fin m → Fin 3) : p (∑ s, orbit (κ s) (f s).g) := by
  induction m generalizing p with
  --> f : Fin 0 → Leg ℕ;  κ : Fin 0 → Fin 3
  | zero => simpa [Every] using h
  --> ih : ∀ {p : (S3 → ℕ) → Prop} {f : Fin m → Leg ℕ}, Every (List.ofFn f) p → ∀ (κ : Fin m → Fin 3), p (∑ s, orbit (κ s) (f s).g)
  --> f : Fin (m + 1) → Leg ℕ;  κ : Fin (m + 1) → Fin 3
  | succ m ih => rw [List.ofFn_succ] at h; rw [Fin.sum_univ_succ]; /-> h : Every (f 0 :: List.ofFn fun i => f i.succ) p  ⊢ p (orbit (κ 0) (f 0).g + ∑ i, orbit (κ i.succ) (f i.succ).g) -/ exact ih (h _) _

theorem Valid.aligned {g} (V : Valid ty K) (e : Ent w) (sf : Safe x) (n : (nlegs ty fun p => ent (K p)) = em w)
    (c : ∀ i < 4, A i = legs ty (fun p => ent (K p)) i) (z : ∀ s : Fin (em w), labelAt' A (nb x (turn g (el w s))) = F s ∧ F s ≠ 0) :
    ∃ r : (Fin (em w) → Fin 3) → ℝ, Isotropic r ∧ (∀ κ, Close (Dimer.kernel ty (fun p => ent (K p)) (∑ s : Fin (em w), (κ s).1 * F s)) (r κ) 7) ∧
      ∀ Λ, Probe Λ → Λ (core ty K) = Λ (tens (fun s : Fin (em w) => base 0 + arm w s) r) := by
  have o (s : Fin (em w)) := off_turn (g := g) (e.isLet s.2)
  --> o : ∀ (s : Fin (em w)), isLet (turn g (el w ↑s)) ∧ off (turn g (el w ↑s)) = (rotv g) (off (el w ↑s))
  have h s := sf.hop (o s).1
  --> h : ∀ (s : Fin (em w)), isSite (nb x (turn g (el w ↑s))) ∧ pos (nb x (turn g (el w ↑s))) = pos x + off (turn g (el w ↑s)) ∧ diff (delta x (nb x (turn g (el w ↑s)))) = turn g (el w ↑s)
  let φ := iso (pos x - rotv g (base 0)) g
  have y (s : Fin (em w)) : pos (nb x (turn g (el w s))) = φ (base 0 + arm w s) := by simp [h, o, φ, arm, ← add_assoc]
  have i := φ.injective.comp (e.inj (base 0))
  --> i : Function.Injective (⇑φ ∘ fun s => base 0 + arm w ↑s)
  have p := Dimer.aligned V.pk (legList_length.trans n) e.m.le c (fun s t e => i ((y s).symm.trans ((congrArg pos e).trans (y t))))
    fun s => ⟨(h s).1.lt.1.ne', (z s).1.trans_ne (z s).2⟩
  --> p : (List.map legN (legList ty K)).Perm (List.ofFn fun s => { g := labelAt' A (nb x (turn g (el w ↑s))), up := true, x := pos (nb x (turn g (el w ↑s))) })
  simp only [z, y] at p
  --> p : (List.map legN (legList ty K)).Perm (List.ofFn fun s => { g := F ↑s, up := true, x := φ (base 0 + arm w ↑s) })
  have eq : core ty K = _ := (net_perm p _).trans (net_ofFn ..)
  --> eq : core ty K = tens (fun s => φ (base 0 + arm w ↑s)) fun κ => kR ty K (∑ s, ↑(κ s) • F ↑s)
  refine ⟨_, isotropic_of i (eq ▸ V.scal), fun κ => by simpa [orbit] using ((every_perm p _).1 V.close).ofFn κ, fun Λ I => ?_⟩
  --> Λ : 𝕆 →ₗ[ℝ] ℝ;  I : Probe Λ
  --> ⊢ Λ (core ty K) = Λ (tens (fun s => base 0 + arm w ↑s) fun κ => kR ty K (∑ s, ↑(κ s) • F ↑s))
  rw [eq, ← relabel_tens, I.iso]

theorem sum_chunks (f : ℕ → ℕ) (n) : ∑ t ∈ range ((n + 31) / 32), ∑ i ∈ range (min (n - t * 32) 32), f (t * 32 + i) = ∑ t ∈ range n, f t := by
  nth_rw 3 [show n = min n ((n + 31) / 32 * 32) by omega]
  --> ⊢ … = ∑ t ∈ range (min n ((n + 31) / 32 * 32)), f t
  rw [Rising.sum_all (f := fun t => min n (t * 32)) (fun _ _ => by dsimp; omega) (by simp)]
  --> ⊢ … = ∑ s ∈ range ((n + 31) / 32), ∑ t ∈ range (min n ((s + 1) * 32) - min n (s * 32)), f (min n (s * 32) + t)
  exact sum_congr rfl fun t l => by rw [mem_range] at l; rw [min_eq_right (a := n) (b := t * 32) (by omega)]; congr 2; /-> t : ℕ;  l : t < (n + 31) / 32  ⊢ min (n - t * 32) 32 = min n ((t + 1) * 32) - t * 32 -/ omega

theorem Close.biased {v y} {σ : ℝ} (h : Close v y 7) (k : x ≤ σ ∧ σ ≤ x + 3) :
    part4 x v ≤ 2 * (x * 4) ∧ |σ * y - (part4 x v - (x * 4 : ℕ))| ≤ 11 + (x * 4 : ℕ) / 2 ^ 51 := by
  have e : sv (x * 2) = x / 2 ^ 52 := by simp [sv]
  have a := (Near.of_eq (e := 0) e).mul h.1 (abs_of_nonneg (by positivity)).le h.2 le_rfl
  --> a : Near (smul (x * 2) v) (↑x / 2 ^ 52 * y) (2 + 0 * 3 + ↑x / 2 ^ 52 * 7 + 0 * 7 / 2 ^ 52)
  have b := abs_le.1 h.2
  --> b : -3 ≤ y ∧ y ≤ 3
  rw [Near, abs_le] at a
  --> a : -(… / 2 ^ 52) ≤ sv (smul (x * 2) v) - ↑x / 2 ^ 52 * y ∧ sv (smul (x * 2) v) - ↑x / 2 ^ 52 * y ≤ (2 + 0 * 3 + ↑x / 2 ^ 52 * 7 + 0 * 7 / 2 ^ 52) / 2 ^ 52
  rw [part4, ite_eq_right_iff.2 (by simp +contextual [Dimer.biased, smul, mulhi])]
  --> ⊢ Dimer.biased (x * 4) (smul (x * 2) v) ≤ 2 * (x * 4) ∧ |σ * y - (↑(Dimer.biased (x * 4) (smul (x * 2) v)) - ↑(x * 4))| ≤ 11 + ↑(x * 4) / 2 ^ 51
  suffices l : smul (x * 2) v / 2 ≤ x * 4 from
    ⟨by unfold Dimer.biased; omega, by rw [biased_eq l, abs_le]; push_cast; /-> l : smul (x * 2) v / 2 ≤ x * 4  ⊢ -(11 + ↑x * 4 / 2 ^ 51) ≤ σ * y - (↑x * 4 + 2 ^ 52 * sv (smul (x * 2) v) - ↑x * 4) ∧ σ * y - (↑x * 4 + 2 ^ 52 * sv (smul (x * 2) v) - ↑x * 4) ≤ 11 + ↑x * 4 / 2 ^ 51 -/ constructor <;> nlinarith only [a.1, a.2, b.1, b.2, k.1, k.2]⟩
  have l : |sv v| ≤ 4 := by linarith only [(abs_sub_abs_le_abs_sub ..).trans h.1, h.2]
  rw [abs_sv] at l
  --> l : ↑(v / 2) / 2 ^ 52 ≤ 4
  grw [show smul (x * 2) v / 2 = mulhi 67108864 x (v / 2) by simp [smul, Nat.mul_add_div], ← Nat.cast_le (α := ℝ), (mulhi_near _ _ _).1]
  --> ⊢ ↑x * ↑(v / 2) / ↑67108864 ^ 2 ≤ ↑(x * 4)
  push_cast; /-> ⊢ ↑x * ↑(v / 2) / 67108864 ^ 2 ≤ ↑x * 4 -/ linear_combination (x : ℝ) * l

theorem exists_resid (c) : ∃ R : 𝕆, c < NC → R ∈ Sh (kon (cover 0 (target c)) true false) ∧ fro R ≤ resid c ∧ ∀ Λ, Probe Λ → Λ R = 2 ^ 54 * groupVal Λ c := by
  by_cases lc : c < NC; swap; /-> lc : ¬c < NC -/ simp [lc]
  --> lc : c < NC
  obtain ⟨lt, nz, ne⟩ := ck_targets.2.2.2 c lc
  --> lt : target c < NE;  nz : nsym c ≠ 0;  ne : resid c ≠ 0
  have e := ent_ok lt
  --> e : Ent (ent (target c))
  have eq := resid_eq c
  extract_lets w z n m lo img ws info lg hs wt o P N chunk total one at eq
  --> w z n m lo : ℕ;  img ws info lg hs wt : ℕ → ℕ;  o P : ℕ;  N chunk total one : ℕ → ℕ
  --> eq : resid c = if ¬∀ q < n * m, wt q ≠ 0 ∧ (n ≤ q ∨ safe (hs q / 8) = 1 ∧ (nlegs (info q % 8) fun p => ws (q * 4 + p)) = m) then 0 else 16 * rootUp (6 * ∑ k ∈ range (ncls (em w)), one k) + 1
  have ok := not_not.1 (ite_ne_left_iff.1 (eq ▸ ne)).1
  --> ok : ∀ q < n * m, wt q ≠ 0 ∧ (n ≤ q ∨ safe (hs q / 8) = 1 ∧ (nlegs (info q % 8) fun p => ws (q * 4 + p)) = m)
  rw [eq, if_neg (not_not.2 ok)]
  --> ⊢ ∃ R, c < NC → … ∧ fro R ≤ ↑(16 * rootUp (6 * ∑ k ∈ range (ncls (em w)), one k) + 1) ∧ …
  clear eq
  let v t := tsorted (lo + t / z)
  have key (t : Fin n) : ∃ σ : ℝ, ((info t / 8 : ℕ) ≤ σ ∧ σ ≤ (info t / 8 : ℕ) + 3) ∧ ∃ r : (Fin (em w) → Fin 3) → ℝ, Isotropic r ∧
      (∀ κ, Close (kernel (info t % 8) (fun p => ws (t * 4 + p)) (∑ s : Fin (em w), (κ s).1 * wt (s * n + t))) (r κ) 7) ∧
      ∀ Λ, Probe Λ → σ * Λ (tens (fun s : Fin m => base 0 + arm w s) r) = 2 ^ 54 * wordVal Λ (v t) := by
    obtain ⟨-, -, st, gs, -, ts⟩ := ck_tsort
    --> st : ∀ n < NN, count n ≤ 4194304 ∧ tstart (n + 1) = tstart n + count n
    --> gs : startsOk NV (NC + 5120) (fun g => gstart g) fun t => tsorted t / 17592186044416
    --> ts : ∀ t < NV, tsorted t ≠ 0 ∧ tnode (tsorted t) < NN ∧ tstart (tnode (tsorted t)) + tsorted t % 4194304 < tstart (tnode (tsorted t) + 1)
    have := Nat.div_lt_of_lt_mul (t.2.trans_eq (mul_comm _ z))
    --> this : ↑t / z < gstart (c + 1) - gstart c
    obtain ⟨-, a, b⟩ := ts (lo + t / z) ((gs.mem (Nat.lt_add_right _ lc)).1 ⟨Nat.le_add_right .., Nat.add_lt_of_lt_sub' this⟩).1
    --> a : tnode (tsorted (lo + ↑t / z)) < NN
    --> b : tstart (tnode (tsorted (lo + ↑t / z))) + tsorted (lo + ↑t / z) % 4194304 < tstart (tnode (tsorted (lo + ↑t / z)) + 1)
    obtain ⟨V, no⟩ := word_ok (v := v t) a (by simpa [st _ a] using b)
    --> V : Valid (bty (tnode (v ↑t))) (member (v ↑t))
    --> no : member (v ↑t) 2 ≠ NE + 1 ∧ member (v ↑t) 3 ≠ NE + 1
    let K p := member (tsorted (lo + (t * 4 + p) / 4 / z)) ((t * 4 + p) % 4)
    have k p (l : p < 4) : K p = member (v t) p := by simp only [K, v, grid_eq _ ⟨p, l⟩]
    have i : info t / 8 = weigh (tnode (v t)) (fun p => ent (K p)) ∧ info t % 8 = bty (tnode (v t)) := by
      simp only [info, weight_eq]; /-> ⊢ (((weigh (tnode (tsorted (lo + ↑t / z))) fun p => ws (↑t * 4 + p)) * 8 + bty (tnode (tsorted (lo + ↑t / z)))) / 8 = …) ∧ ((weigh (tnode (tsorted (lo + ↑t / z))) fun p => ws (↑t * 4 + p)) * 8 + bty (tnode (tsorted (lo + ↑t / z)))) % 8 = bty (tnode (v ↑t)) -/ exact grid_eq _ ⟨_, V.t.2⟩
    have W : Valid (info t % 8) K := i.2 ▸ ⟨V.t, fun p l => k p l ▸ V.role p l, fun p l => k p l ▸ V.flag p l⟩
    have near := sigma_near (bwt (tnode (v t)) * bpos (tnode (v t)) * 16384) fun p l => (emass_le (W.role p l).lt).2
    --> near : (↑(sigma (bwt (tnode (v ↑t)) * bpos (tnode (v ↑t)) * 16384) fun p => emass (ent (K p))) ≤ size (bwt (tnode (v ↑t)) * bpos (tnode (v ↑t)) * 16384) fun p => emass (ent (K p))) ∧ (size (bwt (tnode (v ↑t)) * bpos (tnode (v ↑t)) * 16384) fun p => emass (ent (K p))) ≤ ↑(sigma (bwt (tnode (v ↑t)) * bpos (tnode (v ↑t)) * 16384) fun p => emass (ent (K p))) + 3
    rw [← weigh, ← i.1] at near
    --> near : (↑(info ↑t / 8) ≤ …) ∧ … ≤ ↑(info ↑t / 8) + 3
    obtain ⟨sf, nl⟩ := (ok t (t.2.trans_le (Nat.le_mul_of_pos_right _ e.a.pos))).2.resolve_left t.2.not_ge
    --> sf : safe (hs ↑t / 8) = 1;  nl : (nlegs (info ↑t % 8) fun p => ws (↑t * 4 + p)) = m
    refine ⟨_, near, (W.aligned (A := fun i => lg (t * 4 + i)) (F := fun s => wt (s * n + t)) (g := hs t % 8) e
      (safe_of sf) nl (fun i l => by simp only [lg, grid_eq _ ⟨i, l⟩]; rfl) fun s => ⟨?_, (ok _ (by nlinarith only [s.2, t.2])).1⟩).imp
      fun r => .imp_right <| .imp_right fun h Λ I => ?_⟩
    --> s : Fin (em (ent (target c)))
    --> ⊢ labelAt' (fun i => lg (↑t * 4 + i)) (nb (hs ↑t / 8) (turn (hs ↑t % 8) (el (ent (target c)) ↑s))) = wt (↑s * n + ↑t)
    · simp only [wt, img, grid_eq, grid_eq _ ⟨_, (hs t).mod_lt (by simp : 0 < 8)⟩, Nat.mod_eq_of_lt (b := m) s.2]; /-> ⊢ … = labelAt' (fun i => lg (↑t * 4 + i)) (nb (hs ↑t / 8) (turn (hs ↑t % 8) (el w ↑s))) -/ rfl
    --> r : (Fin (em w) → Fin 3) → ℝ
    --> h : ∀ (Λ : 𝕆 →ₗ[ℝ] ℝ), Probe Λ → Λ (core (info ↑t % 8) K) = Λ (tens (fun s => base 0 + arm (ent (target c)) ↑s) r)
    --> Λ : 𝕆 →ₗ[ℝ] ℝ;  I : Probe Λ
    --> ⊢ (size (bwt (tnode (v ↑t)) * bpos (tnode (v ↑t)) * 16384) fun p => emass (ent (K p))) * … = 2 ^ 54 * wordVal Λ (v ↑t)
    rw [← h Λ I, wordVal, V.tval, V.core_eq, W.core_eq]
    --> ⊢ … * Λ (zop 0 (K 2) * zop 1 (K 3) * mid (info ↑t % 8) (K 0) (K 1)) = 2 ^ 54 * (↑(bwt (tnode (v ↑t))) * (↑(bpos (tnode (v ↑t))) * ((∏ p ∈ range 4, heft (ent (member (v ↑t) p))) * Λ (hold 0 (member (v ↑t) 2) * hold 1 (member (v ↑t) 3) * (zop 0 (member (v ↑t) 2) * zop 1 (member (v ↑t) 3) * mid (bty (tnode (v ↑t))) (member (v ↑t) 0) (member (v ↑t) 1))))))
    simp [hold, no, i, k, size, prod_range_succ, heft]; ring
  choose σ hσ r i cl pr using key
  --> σ : Fin n → ℝ;  hσ : ∀ (t : Fin n), ↑(info ↑t / 8) ≤ σ t ∧ σ t ≤ ↑(info ↑t / 8) + 3
  --> r : Fin n → (Fin (em w) → Fin 3) → ℝ;  i : ∀ (t : Fin n), Isotropic (r t)
  --> cl : ∀ (t : Fin n) (κ : Fin (em w) → Fin 3), Close (kernel (info ↑t % 8) (fun p => ws (↑t * 4 + p)) (∑ s, ↑(κ s) * wt (↑s * n + ↑t))) (r t κ) 7
  --> pr : ∀ (t : Fin n) (Λ : 𝕆 →ₗ[ℝ] ℝ), Probe Λ → σ t * Λ (tens (fun s => base 0 + arm w ↑s) (r t)) = 2 ^ 54 * wordVal Λ (v ↑t)
  let R := tens (fun s : Fin m => base 0 + arm w s) fun κ => ∑ t, σ t * r t κ
  have hR : R = ∑ t, σ t • tens (fun s : Fin m => base 0 + arm w s) (r t) := by simp only [R, tens, sum_smul, smul_sum, mul_smul]; /-> ⊢ ∑ x, ∑ x_1, σ x_1 • r x_1 x • mono (fun s => base 0 + arm w ↑s) x = ∑ x, ∑ x_1, σ x • r x x_1 • mono (fun s => base 0 + arm w ↑s) x_1 -/ exact sum_comm
  refine ⟨(z : ℝ)⁻¹ • R, fun _ => ⟨Submodule.smul_mem _ _ (sh_congr tens_sh (by simp [kon, cover, frame_zero, Fin.exists_iff, m, w])), ?_, fun Λ I => ?_⟩⟩
  swap
  --> Λ : 𝕆 →ₗ[ℝ] ℝ;  I : Probe Λ  ⊢ Λ ((↑z)⁻¹ • R) = 2 ^ 54 * groupVal Λ c
  · simp only [hR, map_smul, map_sum, smul_eq_mul, pr _ Λ I, ← mul_sum]
    --> ⊢ (↑z)⁻¹ * (2 ^ 54 * ∑ i, wordVal Λ (v ↑i)) = 2 ^ 54 * groupVal Λ c
    rw [← sum_range fun t => wordVal Λ (v t), sum_grid _ _ z]
    --> ⊢ (↑z)⁻¹ * (2 ^ 54 * ∑ i ∈ range (gstart (c + 1) - gstart c), ∑ k, wordVal Λ (v (i * z + ↑k))) = 2 ^ 54 * groupVal Λ c
    simp [v, grid_eq, ← mul_sum, groupVal, mul_left_comm _ (2 ^ 54 : ℝ), z, nz, lo]
  --> ⊢ fro ((↑z)⁻¹ • R) ≤ ↑(16 * rootUp (6 * ∑ k ∈ range (ncls (em w)), one k) + 1)
  grw [fro_smul, abs_inv, Nat.abs_cast, Nat.cast_inv_le_one, one_mul]
  --> ⊢ fro R ≤ ↑(16 * rootUp (6 * ∑ k ∈ range (ncls (em w)), one k) + 1)
  refine le_of_sq_le_sq ((fro_tens (e.inj _)).trans (e.m.norm_le (isotropic_of (e.inj (base 0))
    (mul_mem (show R ∈ _ from hR ▸ sum_mem fun t _ => Scal.smul_mem (i t).scal _) vac_scal)) total o (12 * n + o / 70368744177664) fun q κ l k => ?_)) (Nat.cast_nonneg _)
  --> q : ℕ;  κ : Fin (em (ent (target c))) → Fin 3;  l : q / 2 < npiv (em (ent (target c)))
  --> k : code κ = pivot (em (ent (target c))) (q / 2)
  --> ⊢ |(-1) ^ q * ∑ t, σ t * r t κ - (↑(total q) - ↑o)| ≤ ↑(12 * n + o / 70368744177664)
  have d (f : ℕ → ℕ) : usum 10 (fun s => if code κ / 3 ^ s % 3 = 0 then 0 else code κ / 3 ^ s % 3 * f s) = ∑ s : Fin (em w), (κ s).1 * f s := by
    rw [usum_eq, eventually_constant_sum (fun s h => by simp [Nat.div_eq_of_lt ((code_lt κ).trans_le (Nat.pow_le_pow_right three_pos h))]) e.m.le, sum_range]
    --> ⊢ (∑ i, if code κ / 3 ^ ↑i % 3 = 0 then 0 else code κ / 3 ^ ↑i % 3 * f ↑i) = ∑ s, ↑(κ s) * f ↑s
    refine sum_congr rfl fun s _ => ?_
    --> s : Fin (em (ent (target c)));  x✝ : s ∈ univ
    --> ⊢ (if code κ / 3 ^ ↑s % 3 = 0 then 0 else code κ / 3 ^ ↑s % 3 * f ↑s) = ↑(κ s) * f ↑s
    rw [← p3_eq (s.2.le.trans e.m.le), ← digit, digit_code e.m.le]; /-> ⊢ (if ↑(κ s) = 0 then 0 else ↑(κ s) * f ↑s) = ↑(κ s) * f ↑s -/ simp +contextual
  let T t := part4 (info t / 8) (kernel (info t % 8) (fun p => ws (t * 4 + p)) (∑ s : Fin (em w), (κ s).1 * wt (s * n + t)))
  have a : ∑ t ∈ range ((n + 31) / 32), chunk (t * P + q / 2) = ∑ t : Fin n, T t := by
    simp only [chunk, grid_eq (b := P) _ ⟨_, l⟩, show pivot m _ = _ from k.symm, Nat.mod_eq_of_lt (code_small e.m.le κ), d]
    exact (sum_chunks T n).trans (sum_range _)
  have b t := (cl t κ).biased (hσ t)
  --> b : ∀ (t : Fin n), part4 (info ↑t / 8) (kernel (info ↑t % 8) (fun p => ws (↑t * 4 + p)) (∑ s, ↑(κ s) * wt (↑s * n + ↑t))) ≤ 2 * (info ↑t / 8 * 4) ∧ |σ t * r t κ - (↑(part4 (info ↑t / 8) (kernel (info ↑t % 8) (fun p => ws (↑t * 4 + p)) (∑ s, ↑(κ s) * wt (↑s * n + ↑t)))) - ↑(info ↑t / 8 * 4))| ≤ 11 + ↑(info ↑t / 8 * 4) / 2 ^ 51
  have ho : o = _ := sum_range _
  --> ho : o = ∑ i, info ↑i / 8 * 4
  have c : ∑ t : Fin n, T t ≤ 2 * o := by rw [ho, mul_sum]; /-> ⊢ ∑ t, T ↑t ≤ ∑ i, 2 * (info ↑i / 8 * 4) -/ exact sum_le_sum fun t _ => (b t).1
  refine le_of_eq_of_le ?_ ((abs_sum_le_sum_abs _ univ).trans ((sum_le_sum fun t _ => (b t).2).trans ?_))
  --> ⊢ … = |∑ i, (σ i * r i κ - (↑(part4 (info ↑i / 8) (kernel (info ↑i % 8) (fun p => ws (↑i * 4 + p)) (∑ s, ↑(κ s) * wt (↑s * n + ↑i)))) - ↑(info ↑i / 8 * 4)))|
  · simp only [total, a, sum_sub_distrib, ← Nat.cast_sum, ← ho, neg_one_pow_eq_ite, Nat.even_iff]
    --> ⊢ |(if q % 2 = 0 then 1 else -1) * ∑ t, σ t * r t κ - (↑(if q % 2 = 0 then ∑ t, T ↑t else 2 * o - ∑ t, T ↑t) - ↑o)| = |∑ t, σ t * r t κ - (↑(∑ x, part4 (info ↑x / 8) (kernel (info ↑x % 8) (fun p => ws (↑x * 4 + p)) (∑ s, ↑(κ s) * wt (↑s * n + ↑x)))) - ↑o)|
    split_ifs; /-> h✝ : q % 2 = 0  ⊢ |1 * ∑ t, σ t * r t κ - (↑(∑ t, T ↑t) - ↑o)| = … -/ rw [one_mul]
    --> h✝ : ¬q % 2 = 0  ⊢ |-1 * ∑ t, σ t * r t κ - (↑(2 * o - ∑ t, T ↑t) - ↑o)| = …
    rw [Nat.cast_sub c, ← abs_neg]; congr 1; push_cast; /-> ⊢ -(-1 * ∑ t, σ t * r t κ - (2 * ↑o - ∑ x, ↑(T ↑x) - ↑o)) = ∑ t, σ t * r t κ - (∑ x, ↑(part4 (info ↑x / 8) …) - ↑o) -/ ring!
  --> ⊢ ∑ i, (11 + ↑(info ↑i / 8 * 4) / 2 ^ 51) ≤ ↑(12 * n + o / 70368744177664)
  have : o ≤ 2 ^ 51 * (n + o / 70368744177664) := by have : n = 0 → o = 0 := fun e => (by simp [o, e]); clear_value o n; omega
  rw [sum_add_distrib, ← sum_div, ← Nat.cast_sum, ← ho]
  --> ⊢ ∑ x, 11 + ↑o / 2 ^ 51 ≤ ↑(12 * n + o / 70368744177664)
  nth_grw 1 [Nat.cast_le (α := ℝ).2 this]
  --> ⊢ ∑ x, 11 + ↑(2 ^ 51 * (n + o / 70368744177664)) / 2 ^ 51 ≤ ↑(12 * n + o / 70368744177664)
  simp only [sum_const, card_univ, Fintype.card_fin]; clear_value n; /-> ⊢ n • 11 + ↑(2 ^ 51 * (n + o / 70368744177664)) / 2 ^ 51 ≤ ↑(12 * n + o / 70368744177664) -/ same

end
end Dimer
end

section -- A.Draws

set_option backward.isDefEq.respectTransparency false
namespace Dimer
noncomputable section
open Finset Numerics Chance
variable [Geo] {O : 𝕆} {g : Gh} {l : List ℕ} {k x y w : ℕ} {n : Cap} {s : St} {go : St → ℕ} {S : Finset Pt} {ω : ℝ}

theorem pair_letter (h : k < N2) : isLet (el (ent k) 1) ∧ arm (ent k) 1 ≠ 0 ∧ |coef (ent k) 0| ≤ 1 := by
  obtain ⟨l, m, a, _⟩ := ent_pair h
  --> l : k < NE;  m : em (ent k) = 2;  a : ea (ent k) = 0;  right✝ : pairAt (el (ent k) 1) = k
  have w := ent_ok l
  --> w : Ent (ent k)
  exact ⟨w.isLet (by omega), by rw [← w.arm_zero, Ne, w.arm_inj] <;> omega, (w.pair m 0).2⟩

theorem Ent.full (h : Ent w) {x} : #(sites w x ∩ S) = em w ↔ sites w x ⊆ S := by
  rw [← h.card (x := x), ← filter_mem_eq_inter, card_filter_eq_iff]; /-> ⊢ (∀ x_1 ∈ sites w x, x_1 ∈ S) ↔ sites w x ⊆ S -/ rfl

theorem route_pair (h : k < N2) {x} : route S x (ent k) = if x ∈ S ∧ x + arm (ent k) 1 ∈ S then 2 else 0 := by
  obtain ⟨l, m, a, _⟩ := ent_pair h
  --> l : k < NE;  m : em (ent k) = 2;  a : ea (ent k) = 0;  right✝ : pairAt (el (ent k) 1) = k
  simp only [route, (ent_ok l).full]
  --> ⊢ (if sites (ent k) x ⊆ S ∧ (em (ent k) = 2 ∨ #S ≤ 12) then em (ent k) else 0) = …
  simp [sites, m, range_add_one, insert_subset_iff, a ▸ (ent_ok l).arm_zero, and_comm]

theorem delta_lt (h : y < 16384) : delta x y < 32768 := by unfold delta; /-> ⊢ y + 16384 - x < 32768 -/ omega

theorem pair_at (h : y < 16384) (z : pairMass (delta x y) ≠ 0) : ∃ k < N2, el (ent k) 1 = diff (delta x y) ∧
    pairMass (delta x y) = emass (ent k) ∧ pairVal (delta x y) = tv (ent k) 0 :=
  have p := ck_pairs _ (delta_lt h)
  have ⟨a, b⟩ := p.1.resolve_left z
  ⟨_, a, b, (p.2 _ a).resolve_left (not_not.2 b)⟩

theorem sum_pairs (h : Safe x) (s : isSite y) : ∑ k ∈ range N2 with pos x + arm (ent k) 1 = pos y, emass (ent k) * coef (ent k) 0 =
    pairMass (delta x y) * sv (pairVal (delta x y)) := by
  have a k (l : k < N2) (e : pos x + arm (ent k) 1 = pos y) : el (ent k) 1 = diff (delta x y) := by
    obtain ⟨a, b, c⟩ := h.hop (pair_letter l).1
    --> a : isSite (nb x (el (ent k) 1));  b : pos (nb x (el (ent k) 1)) = pos x + off (el (ent k) 1)
    --> c : diff (delta x (nb x (el (ent k) 1))) = el (ent k) 1
    rw [← (pos_inj a s).1 (b.trans e), c]
  by_cases z : pairMass (delta x y) = 0
  --> z : pairMass (delta x y) = 0
  · refine (sum_eq_zero fun k m => ?_).trans (by simp [z])
    --> k : ℕ;  m : k ∈ {k ∈ range N2 | pos x + arm (ent k) 1 = pos y}
    --> ⊢ ↑(emass (ent k)) * coef (ent k) 0 = 0
    rw [mem_filter, mem_range] at m
    --> m : k < N2 ∧ pos x + arm (ent k) 1 = pos y
    simp [← (((ck_pairs _ (delta_lt s.lt.2)).2 k m.1).resolve_left (not_not.2 (a k m.1 m.2))).1, z]
  --> z : ¬pairMass (delta x y) = 0
  obtain ⟨k, l, e, m, v⟩ := pair_at s.lt.2 z
  --> k : ℕ;  l : k < N2;  e : el (ent k) 1 = diff (delta x y);  m : pairMass (delta x y) = emass (ent k)
  --> v : pairVal (delta x y) = tv (ent k) 0
  rw [m, v]
  --> ⊢ … = ↑(emass (ent k)) * sv (tv (ent k) 0)
  refine sum_eq_single_of_mem k ?_ fun j m _ => ?_ <;> rw [mem_filter, mem_range] at *
  --> ⊢ k < N2 ∧ pos x + arm (ent k) 1 = pos y
  · exact ⟨l, by rw [arm, ← (h.hop (pair_letter l).1).2.1, e, h.back z s]⟩
  --> j : ℕ;  m : j < N2 ∧ pos x + arm (ent j) 1 = pos y;  x✝ : j ≠ k
  --> ⊢ ↑(emass (ent j)) * coef (ent j) 0 = 0
  · exact absurd (by rw [← (ent_pair l).2.2.2, e, ← a j m.1 m.2, (ent_pair m.1).2.2.2]) ‹j ≠ k›

section
variable (rd : Ready s g l O) (ft : Fits n s)
include rd

theorem ready_side : Side l ((ups g.κ).erase (site s.x)) ∧ l.length = s.a - 1 ∧ (site s.x ∈ ups g.κ ↔ 0 < s.a) ∧ (0 < s.a → g.A = s.x :: l) := by
  obtain ⟨e, rfl⟩ | e := rd.2.2.2.legs
  --> e : g.A = [];  rd : Ready s g [] O
  --> ⊢ Side [] ((ups g.κ).erase (site s.x)) ∧ [].length = s.a - 1 ∧ (site s.x ∈ ups g.κ ↔ 0 < s.a) ∧ (0 < s.a → g.A = [s.x])
  · simpa [← rd.1.len.1, e, rd.1.wf.A.eq] using rd.1.wf.A
  --> e : g.A = s.x :: l
  · simp [← rd.1.len.1, e, (rd.1.side e).tail, (rd.1.side e).head]

theorem slice_two : slice (ups g.κ) (site s.x) O 2 = (∑ i ∈ range l.length, let q := delta (s.x % 16384) (at0 l i % 16384)
    pairMass q * (sv (pairVal q) * avg (star (pair (site s.x) (site (at0 l i))) * O))) / 2 ^ 40 := by
  obtain ⟨h, a, b, -⟩ := ready_side rd
  --> h : Side l ((ups g.κ).erase (site s.x));  a : l.length = s.a - 1;  b : site s.x ∈ ups g.κ ↔ 0 < s.a
  refine congrArg (· / _) ?_
  --> ⊢ ∑ k ∈ range NE, ↑(emass (ent k)) * routed (ups g.κ) (site s.x) O 2 k = ∑ i ∈ range l.length, …
  trans ∑ y ∈ (ups g.κ).erase (site s.x), (∑ k ∈ range N2 with site s.x + arm (ent k) 1 = y, emass (ent k) * coef (ent k) 0) * avg (star (pair (site s.x) y) * O)
  --> ⊢ … = ∑ y ∈ (ups g.κ).erase (site s.x), (∑ k ∈ range N2 with site s.x + arm (ent k) 1 = y, ↑(emass (ent k)) * coef (ent k) 0) * avg (star (pair (site s.x) y) * O)
  · simp only [sum_filter, sum_mul, ite_mul, zero_mul]
    --> ⊢ … = ∑ x ∈ (ups g.κ).erase (site s.x), ∑ x_1 ∈ range N2, if site s.x + arm (ent x_1) 1 = x then ↑(emass (ent x_1)) * coef (ent x_1) 0 * avg (star (pair (site s.x) x) * O) else 0
    rw [sum_comm, ← sum_subset (range_mono ck_entries.2) fun k l n => by
      --> rd : Ready s g l✝ O;  h : Side l✝ ((ups g.κ).erase (site s.x));  a : l✝.length = s.a - 1;  k : ℕ
      --> l : k ∈ range NE;  n : k ∉ range N2  ⊢ ↑(emass (ent k)) * routed (ups g.κ) (site s.x) O 2 k = 0
      have := em_two (mem_range.1 l)
      --> this : em (ent k) = 2 ↔ k < N2
      rw [routed, if_neg (by clear * - this n; grind [route]), mul_zero]]
    --> ⊢ ∑ x ∈ range N2, ↑(emass (ent x)) * routed (ups g.κ) (site s.x) O 2 x = ∑ y ∈ range N2, ∑ x ∈ (ups g.κ).erase (site s.x), if site s.x + arm (ent y) 1 = x then ↑(emass (ent y)) * coef (ent y) 0 * avg (star (pair (site s.x) x) * O) else 0
    refine sum_congr rfl fun k m => ?_
    --> k : ℕ;  m : k ∈ range N2
    --> ⊢ ↑(emass (ent k)) * routed (ups g.κ) (site s.x) O 2 k = ∑ x ∈ (ups g.κ).erase (site s.x), if site s.x + arm (ent k) 1 = x then ↑(emass (ent k)) * coef (ent k) 0 * avg (star (pair (site s.x) x) * O) else 0
    rw [mem_range] at m
    --> m : k < N2
    have u y (m : y ∈ ups g.κ) := b.2 (rd.1.cards.1 ▸ card_pos.2 ⟨y, m⟩)
    --> u : ∀ y ∈ ups g.κ, site s.x ∈ ups g.κ
    simp [routed, route_pair m, and_iff_right_of_imp (u _), ev_pair m, (pair_letter m).2.1, mul_assoc]
  --> ⊢ ∑ y ∈ (ups g.κ).erase (site s.x), (∑ k ∈ range N2 with site s.x + arm (ent k) 1 = y, ↑(emass (ent k)) * coef (ent k) 0) * avg (star (pair (site s.x) y) * O) = …
  rw [← h.sum]
  --> ⊢ ∑ i ∈ range l.length, (∑ k ∈ range N2 with site s.x + arm (ent k) 1 = site (at0 l i), ↑(emass (ent k)) * coef (ent k) 0) * … = ∑ i ∈ range l.length, let q := delta (s.x % 16384) (at0 l i % 16384); ↑(pairMass q) * (sv (pairVal q) * avg (star (pair (site s.x) (site (at0 l i))) * O))
  exact sum_congr rfl fun i m => (congrArg (· * _) (sum_pairs rd.2.2.2.safe (h.ok _ (at0_mem (mem_range.1 m))).2)).trans (mul_assoc ..)

include ft

theorem pair_child {i} (m : i < l.length) (z : pairMass (delta x (at0 l i % 16384)) ≠ 0) :
    let t := sv (pairVal (delta x (at0 l i % 16384)))
    |t| ≤ 1 ∧ |t * avg (star (pair (site s.x) (site (at0 l i))) * O)| ≤ fx (mulup (mulup s.nb 1816187) (AB (s.a - 2) s.b)) := by
  obtain ⟨k, a, -, -, e⟩ := pair_at (by omega) z
  --> k : ℕ;  a : k < N2;  e : pairVal (delta x (at0 l i % 16384)) = tv (ent k) 0
  obtain ⟨-, _, -, h⟩ := ready_side rd
  --> left✝ : l.length = s.a - 1;  h : 0 < s.a → g.A = s.x :: l
  obtain ⟨⟨_, _, -⟩, _⟩ := ft
  --> right✝ : n.A ≤ 14;  left✝¹ : s.a < 3 * n.A;  left✝ : s.b < 3 * n.A
  obtain ⟨c, o, f⟩ := joined_ok (n := n) rd.1 (h (by omega)) rd.2.1 m (by omega)
  --> c : Conc (joined n s i (at0 l i)) (g.joined s.x l i) (l.eraseIdx i)
  --> o : Den (four s.D) s.ns (g.joined s.x l i) 0 (star (pair (site s.x) (site (at0 l i))) * O)
  --> f : fro (star (pair (site s.x) (site (at0 l i))) * O) ≤ fro O * fx 1816187
  have t : |sv _| ≤ 1 := (pair_letter a).2.2
  --> t : |sv (tv (ent k) 0)| ≤ 1
  refine ⟨e ▸ t, ?_⟩
  --> ⊢ |sv (pairVal (delta x (at0 l i % 16384))) * avg (star (pair (site s.x) (site (at0 l i))) * O)| ≤ fx (mulup (mulup s.nb 1816187) (AB (s.a - 2) s.b))
  grw [abs_mul, e, t, Size.avg_le (a := s.a - 2) (b := s.b) (c.size o.sh), f, rd.2.2.1, mulup_ge, mulup_ge, one_mul]

theorem slice_two_le : |slice (ups g.κ) (site s.x) O 2| ≤ fx (mulup (mulup (mulup s.nb 1816187) (AB (s.a - 2) s.b)) (s.p / 1048576 + 1)) := by
  grw [slice_two rd, abs_div, abs_sum_le_sum_abs, ← mulup_ge, fx.eq_1 (_ + 1), Nat.cast_succ, ← cast_div_gt, rd.2.2.2.sum]
  --> ⊢ (∑ i ∈ range l.length, |have q := delta (s.x % 16384) (at0 l i % 16384); ↑(pairMass q) * (sv (pairVal q) * avg (star (pair (site s.x) (site (at0 l i))) * O))|) / |2 ^ 40| ≤ fx … * (↑(∑ i ∈ range l.length, pairMass (delta (s.x % 16384) (at0 l i % 16384))) / ↑1048576 / 1048576)
  simp only [Nat.cast_sum, sum_div, mul_sum]
  --> ⊢ ∑ i ∈ range l.length, |↑(pairMass …) * (sv (pairVal (delta (s.x % 16384) (at0 l i % 16384))) * avg (star (pair (site s.x) (site (at0 l i))) * O))| / |2 ^ 40| ≤ ∑ i ∈ range l.length, fx (mulup (mulup s.nb 1816187) (AB (s.a - 2) s.b)) * (↑(pairMass (delta (s.x % 16384) (at0 l i % 16384))) / ↑1048576 / 1048576)
  refine sum_le_sum fun i m => ?_
  --> i : ℕ;  m : i ∈ range l.length
  --> ⊢ |↑(pairMass (delta (s.x % 16384) (at0 l i % 16384))) * (sv (pairVal (delta (s.x % 16384) (at0 l i % 16384))) * avg (star (pair (site s.x) (site (at0 l i))) * O))| / |2 ^ 40| ≤ fx (mulup (mulup s.nb 1816187) (AB (s.a - 2) s.b)) * (↑(pairMass (delta (s.x % 16384) (at0 l i % 16384))) / ↑1048576 / 1048576)
  by_cases z : pairMass (delta (s.x % 16384) (at0 l i % 16384)) = 0
  --> z : pairMass (delta (s.x % 16384) (at0 l i % 16384)) = 0
  · simp [z]
  --> z : ¬pairMass (delta (s.x % 16384) (at0 l i % 16384)) = 0
  grw [abs_mul, (pair_child rd ft (mem_range.1 m) z).2]
  --> ⊢ |…| * … / |2 ^ 40| ≤ fx (mulup (mulup s.nb 1816187) (AB (s.a - 2) s.b)) * …
  norm_num; /-> ⊢ … * … / 1099511627776 ≤ … * (… / 1048576 / 1048576) -/ linarith

theorem contract_ok (G : Go n go) {R} (p : s.p ≠ 0) (lR : s.p ≤ R) (hω : s.c ≤ ω * R / 2 ^ 40 ∧ ω * R / 2 ^ 40 ≤ s.c + 2)
    (b : scale (s.c + 2) (mulup (mulup s.nb 1816187) (AB (s.a - 2) s.b)) + fee s ≤ s.bud) :
    Spends (fun i => s.j ≤ i ∧ i < s.j + 2) s.bud ((-1) ^ s.sg * ω * slice (ups g.κ) (site s.x) O 2) fun d => contract n go {s with d} R := by
  obtain ⟨-, _, -, h⟩ := ready_side rd
  --> left✝ : l.length = s.a - 1;  h : 0 < s.a → g.A = s.x :: l
  have ll : l.length ≤ 3 * n.A := roomy ft
  simp +instances only [contract, pairPick, weightPick, rd.1.A.siteAt, rd.1.A.nth ll, joined, timesPair, fee]
  hoist randint d _ R
  refine .choose (· = s.j) (rd.2.2.2.sum ▸ hits_pick (fun i => pairMass (delta (s.x % 16384) (at0 l i % 16384))) ll)
    (fun i => (-1) ^ s.sg * (ω * R / 2 ^ 40) * (sv (pairVal (delta (s.x % 16384) (at0 l i % 16384))) * avg (star (pair (site s.x) (site (at0 l i))) * O)))
    (by omega) lR (fun u _ => ?_) ?_
  --> u : ℕ;  x✝ : u < s.p  ⊢ (long)
  · generalize pick _ _ u = i
    --> i : ℕ  ⊢ (long)
    intro m z
    --> m : i ∈ range l.length;  z : pairMass (delta (s.x % 16384) (at0 l i % 16384)) ≠ 0  ⊢ (long)
    rw [mem_range] at m
    --> m : i < l.length  ⊢ (long)
    obtain ⟨t, a⟩ := pair_child rd ft m z
    --> t : |sv (pairVal (delta (s.x % 16384) (at0 l i % 16384)))| ≤ 1
    --> a : |sv (pairVal (delta (s.x % 16384) (at0 l i % 16384))) * avg (star (pair (site s.x) (site (at0 l i))) * O)| ≤ fx (mulup (mulup s.nb 1816187) (AB (s.a - 2) s.b))
    --> ⊢ (long)
    obtain ⟨c, o, f⟩ := joined_ok rd.1 (h (by omega)) rd.2.1 m ll
    --> c : Conc (joined n s i (at0 l i)) (g.joined s.x l i) (l.eraseIdx i)
    --> o : Den (four s.D) s.ns (g.joined s.x l i) 0 (star (pair (site s.x) (site (at0 l i))) * O)
    --> f : fro (star (pair (site s.x) (site (at0 l i))) * O) ≤ fro O * fx 1816187  ⊢ (long)
    grw [rd.2.2.1] at f
    --> f : fro (star (pair (site s.x) (site (at0 l i))) * O) ≤ fx s.nb * fx 1816187  ⊢ (long)
    refine G.pay (roomy ft) (le_of_add_le_right b) ?_ s.j rfl (.node rfl c o (f.trans (mulup_ge ..)) (round_pair (s := s) ?_ hω t))
    --> ⊢ (-1) ^ s.sg * (ω * ↑R / 2 ^ 40) * (sv (pairVal (delta (s.x % 16384) (at0 l i % 16384))) * avg (star (pair (site s.x) (site (at0 l i))) * O)) ≤ ↑s.bud
    · grw [signed_le _ a (s.c.cast_nonneg.trans hω.1), hω.2, ← le_of_add_le_left b, ← scale_ge]; /-> ⊢ (↑s.c + 2) * fx (mulup (mulup s.nb 1816187) (AB (s.a - 2) s.b)) ≤ ↑(s.c + 2) * fx (mulup (mulup s.nb 1816187) (AB (s.a - 2) s.b)) -/ simp
    --> ⊢ |avg (star (pair (site s.x) (site (at0 l i))) * O)| ≤ fx s.nb * 2
    · grw [avg_le, f]; gcongr; /-> ⊢ fx 1816187 ≤ 2 -/ norm_num [fx]
  --> ⊢ ↑R * … ≤ ∑ i ∈ range l.length, ↑(pairMass (delta (s.x % 16384) (at0 l i % 16384))) * ((-1) ^ s.sg * (ω * ↑R / 2 ^ 40) * (sv (pairVal (delta (s.x % 16384) (at0 l i % 16384))) * avg (star (pair (site s.x) (site (at0 l i))) * O)))
  simp only [slice_two rd, sum_div, mul_sum]
  --> ⊢ ∑ i ∈ range l.length, ↑R * ((-1) ^ s.sg * ω * (… * … / 2 ^ 40)) ≤ ∑ i ∈ range l.length, ↑(pairMass (delta (s.x % 16384) (at0 l i % 16384))) * ((-1) ^ s.sg * (ω * ↑R / 2 ^ 40) * (sv (pairVal (delta (s.x % 16384) (at0 l i % 16384))) * avg (star (pair (site s.x) (site (at0 l i))) * O)))
  exact sum_le_sum fun _ _ => le_of_eq (by ring)

theorem entry_le (e : Ent w) {x j} (hj : #(sites w x ∩ ups g.κ) = j) : (j ≤ s.a ∧ j ≤ em w) ∧
    fro (star (ev w x) * O) ≤ fx s.nb * fx (cf (em w) j) ∧ |avg (star (ev w x) * O)| ≤ fx s.nb * fx (cf (em w) j) * fx (AB (s.a - j) (s.b + (em w - j))) := by
  have z := (e.mixed x).size rd.2.1.sh
  --> z : Size (#(ups g.κ) - #(sites w x ∩ ups g.κ)) (#(dns g.κ) + (#(sites w x) - #(sites w x ∩ ups g.κ))) (star (ev w x) * O)
  have f : fro (star (ev w x) * O) ≤ _ := e.fro_le (e.inj x) rd.2.1.sh hj
  --> f : fro (star (ev w x) * O) ≤ fro O * fx (cf (em w) j)
  have := e.m.le
  --> this : em w ≤ 10
  simp only [hj, e.card, rd.1.cards] at z
  --> z : Size (s.a - j) (s.b + (em w - j)) (star (ev w x) * O)
  grw [rd.2.2.1] at f
  --> f : fro (star (ev w x) * O) ≤ fx s.nb * fx (cf (em w) j)
  exact ⟨by rw [← hj, ← rd.1.cards.1, ← e.card (x := x)]; constructor <;> gcongr <;> simp, f, by grw [z.avg_le (roomy ft), f]⟩

theorem attach_ok (G : Go n go) (e : Ent w) {j} (hj : #(sites w (site s.x) ∩ ups g.κ) = j) (hω : s.c ≤ ω ∧ ω ≤ s.c + 2) (hb : fee s ≤ s.bud)
    (lv : (-1) ^ s.sg * ω * avg (star (ev w (site s.x)) * O) ≤ s.bud) :
    Spends (fun i => s.j ≤ i ∧ i < s.j + 2) s.bud ((-1) ^ s.sg * ω * avg (star (ev w (site s.x)) * O)) fun d => attach go {s with d} w j := by
  obtain ⟨-, f, ab⟩ := entry_le rd ft e hj
  --> f : fro (star (ev w (site s.x)) * O) ≤ fx s.nb * fx (cf (em w) j)
  --> ab : |avg (star (ev w (site s.x)) * O)| ≤ fx s.nb * fx (cf (em w) j) * fx (AB (s.a - j) (s.b + (em w - j)))
  have rnd := round_le (f := fee s) s.sg ((avg_le _).trans f) hω (by
    --> ⊢ 2 * (fx s.nb * fx (cf (em w) j)) ≤ ↑(fee s)
    grw [show fx (cf _ j) ≤ 4 by unfold cf fx; split_ifs <;> norm_num, ← fee_ge]; /-> ⊢ 2 * (fx s.nb * 4) ≤ 8 * fx s.nb -/ linarith)
  --> rnd : (-1) ^ s.sg * ω * avg (star (ev w (site s.x)) * O) - ↑(fee s) ≤ (-1) ^ s.sg * ↑s.c * avg (star (ev w (site s.x)) * O)
  have c : Conc' (push (if s.a = 0 then 0 else s.x) s.A) s.B s.H s.I s.a s.b s.h s.ni g g.A := by
    refine {rd.1 with A := ?_}
    --> ⊢ Pk (push (if s.a = 0 then 0 else s.x) s.A) g.A
    obtain ⟨e, rfl⟩ | e := rd.2.2.2.legs <;> simp only [← rd.1.len.1, e]
    --> e : g.A = [];  rd : Ready s g [] O;  __src✝ : Conc s g []
    --> ⊢ Pk (push (if [].length = 0 then 0 else s.x) s.A) []
    · exact Pk.nil.congr (by simp [push, rd.1.A.eq, pack, shl2, shl, field])
    --> e : g.A = s.x :: l  ⊢ Pk (push (if (s.x :: l).length = 0 then 0 else s.x) s.A) (s.x :: l)
    · exact rd.1.A.push (by have ⟨_, _, h⟩ := (rd.1.side e).head; have := h.lt; simp; /-> left✝¹ : site s.x ∈ ups g.κ;  left✝ : s.x < 2097152;  h : isSite (s.x % 16384);  this : 0 < s.x % 16384 ∧ s.x % 16384 < 16384  ⊢ 0 < s.x ∧ s.x < 2097152 -/ omega)
  replace c := c.edged (v := 1048576 + eclus w) (by have := e.clus.trans ck_norms.1; /-> this : eclus w < 1048576  ⊢ 0 < 1048576 + eclus w ∧ 1048576 + eclus w < 2097152 -/ omega)
  --> c : Conc' … s.B s.H (push (1048576 + eclus w) s.I) s.a s.b s.h (s.ni + 1) (g.edged (1048576 + eclus w)) g.A
  grw [mulup_ge] at f ab
  --> f : fro (star (ev w (site s.x)) * O) ≤ fx (mulup s.nb (cf (em w) j))
  --> ab : |avg (star (ev w (site s.x)) * O)| ≤ fx (mulup s.nb (cf (em w) j)) * fx (AB (s.a - j) (s.b + (em w - j)))
  refine .mono (c := s.bud - fee s) (w := _ - fee s) ?_ (by rw [Nat.cast_sub hb, sub_sub_sub_cancel_right])
  --> ⊢ Spends (fun i => s.j ≤ i ∧ i < s.j + 2) (s.bud - fee s) ((-1) ^ s.sg * ω * avg (star (ev w (site s.x)) * O) - ↑(fee s)) …
  replace lv := (sub_le_sub_right lv _).trans (Nat.cast_sub hb).ge
  --> lv : (-1) ^ s.sg * ω * avg (star (ev w (site s.x)) * O) - ↑(fee s) ≤ ↑(s.bud - fee s)
  generalize _ - (fee s : ℝ) = val at rnd lv
  --> val : ℝ;  rnd : val ≤ (-1) ^ s.sg * ↑s.c * avg (star (ev w (site s.x)) * O)
  --> lv : val ≤ ↑(s.bud - fee s)  ⊢ Spends (fun i => s.j ≤ i ∧ i < s.j + 2) (s.bud - fee s) val …
  inside attach fee tableOf
  --> inst : Geo;  a b v r R : ℕ  ⊢ (long)
  have hR : 0 < R ∧ R * val ≤ (s.bud - fee s : ℕ) := by
    unfold R; split_ifs with h
    --> h : scale (s.c * r) (mulup v (AB a b)) ≤ s.bud - (s.nb / 131072 + 1) ∧ 1 < r
    --> ⊢ 0 < r ∧ ↑r * val ≤ ↑(s.bud - fee s)
    · refine ⟨by omega, le_trans ?_ (Nat.cast_le.2 h.1)⟩
      --> ⊢ ↑r * val ≤ ↑(scale (s.c * r) (mulup v (AB a b)))
      grw [rnd, signed_le _ ab, ← scale_ge, ← mulup_ge v]
      --> ⊢ ↑r * (↑s.c * (fx (mulup s.nb (cf (em w) j)) * fx (AB (s.a - j) (s.b + (em w - j))))) ≤ ↑(s.c * r) * (fx v * fx (AB a b))
      same
    --> h : ¬(scale (s.c * r) (mulup v (AB a b)) ≤ s.bud - (s.nb / 131072 + 1) ∧ 1 < r)
    --> ⊢ 0 < 1 ∧ ↑1 * val ≤ ↑(s.bud - fee s)
    · simpa using lv
  clear_value R
  hoist randint d _ R
  refine .draw (· = s.j) (fun u => if u = 0 then R * val else 0) hR.1 (fun u _ => .ite (fun h => .all (by simp [h])) fun h => ?_) (by simp [hR])
  --> u : ℕ;  x✝ : u < R;  h : ¬(1 < R ∧ u ≠ 0)  ⊢ (long)
  rw [if_pos (by omega)]
  have le : R * val ≤ (-1) ^ s.sg * (s.c * R : ℕ) * avg (star (ev w (site s.x)) * O) := by grw [rnd]; /-> ⊢ ↑R * ((-1) ^ s.sg * ↑s.c * avg (star (ev w (site s.x)) * O)) ≤ … -/ same
  refine .ite (fun _ => ?_) fun _ => G.child (roomy ft) hR.2 (.refl s.j) (.insert rfl c e rd.2.2.2.safe ⟨e.a.pos, le_rfl⟩ ?_ f le)
  --> x✝ : 40 < a + b
  --> ⊢ Spends (fun x => x = s.j) (s.bud - (s.nb / 131072 + 1)) (↑R * val) fun d => giveUp { f := s.f, d := d, j := s.j, bud := s.bud - (s.nb / 131072 + 1), mode := s.mode, x := s.x, p := s.p, q := s.q, c := s.c * R, cc := s.cc, sg := s.sg, nb := v, a := a, b := b, h := s.h, ni := s.ni, ns := s.ns, D := s.D, A := s.A, B := s.B, H := s.H, I := s.I }
  · dsimp only [giveUp]
    --> ⊢ Spends (fun x => x = s.j) (s.bud - (s.nb / 131072 + 1)) (↑R * val) fun d => s.bud - (s.nb / 131072 + 1) - scale (s.c * R) (mulup v (AB a b))
    exact .sub hR.2 (by grw [le, signed_le _ ab, mulup_ge, scale_ge])
  --> x✝ : ¬40 < a + b  ⊢ (long)
  · simpa using! rd.2.1.pend e (site s.x)

theorem hits_ok (e : Ent w) : let z := hits n.A s.A (s.x % 16384) w;
    #(sites w (site s.x) ∩ ups g.κ) = z % 64 + min s.a 1 ∧ z / 64 < 2 ^ (s.a - 1) ∧ ∑ i ∈ range (s.a - 1), z / 64 / 2 ^ i % 2 = z % 64 ∧
    (sites w (site s.x) ⊆ ups g.κ → s.a ≤ 12 → ∀ hlet : ℕ → ℕ,
      hlet 1161 + usum 11 (fun i => if z / 64 / 2 ^ i % 2 = 0 then 0 else hlet (diff (delta (s.x % 16384) (siteAt s.A i)))) = ∑ t ∈ range (em w), hlet (el w t)) := by
  obtain ⟨h, len, u, -⟩ := ready_side rd
  --> h : Side l ((ups g.κ).erase (site s.x));  len : l.length = s.a - 1;  u : site s.x ∈ ups g.κ ↔ 0 < s.a
  have hop t (m : t ∈ range (em w)) := rd.2.2.2.safe.hop (e.isLet (mem_range.1 m))
  --> hop : ∀ t ∈ range (em w), isSite (nb (s.x % 16384) (el w t)) ∧ pos (nb (s.x % 16384) (el w t)) = pos (s.x % 16384) + off (el w t) ∧ diff (delta (s.x % 16384) (nb (s.x % 16384) (el w t))) = el w t
  have eq t (m : t ∈ range (em w)) i (k : i ∈ range l.length) : at0 l i % 16384 = nb (s.x % 16384) (el w t) ↔ site (at0 l i) = site s.x + arm w t := by
    rw [← pos_inj (h.ok _ (at0_mem (mem_range.1 k))).2 (hop t m).1, (hop t m).2.1]; /-> ⊢ pos (at0 l i % 16384) = pos (s.x % 16384) + off (el w t) ↔ site (at0 l i) = site s.x + arm w t -/ rfl
  let b i := if site (at0 l i) ∈ sites w (site s.x) then 1 else 0
  have hb i : b i = ∑ t ∈ range (em w), if site (at0 l i) = site s.x + arm w t then 1 else 0 :=
    (sum_ite_eq _ _ fun _ => 1).symm.trans (sum_image (e.injOn _))
  have z : hits n.A s.A (s.x % 16384) w = 64 * ∑ i ∈ range l.length, 2 ^ i * b i + ∑ i ∈ range l.length, b i := by
    rw [hits, sum_congr rfl fun t m => rd.1.A.scan (roomy ft) (by simp [(hop t m).1.lt.1.ne]), sum_comm]
    --> ⊢ (∑ y ∈ range l.length, ∑ x ∈ range (em w), (64 * 2 ^ y + 1) * if at0 l y % 16384 = nb (s.x % 16384) (el w x) then 1 else 0) = …
    simp only [hb, mul_sum, ← sum_add_distrib]
    --> ⊢ … = ∑ x ∈ range l.length, ∑ x_1 ∈ range (em w), (64 * (2 ^ x * if site (at0 l x) = site s.x + arm w x_1 then 1 else 0) + if site (at0 l x) = site s.x + arm w x_1 then 1 else 0)
    exact sum_congr rfl fun i k => sum_congr rfl fun t m => by simp only [eq t m i k]; /-> i : ℕ;  k : i ∈ range l.length;  t : ℕ;  m : t ∈ range (em w)  ⊢ ((64 * 2 ^ i + 1) * if site (at0 l i) = site s.x + arm w t then 1 else 0) = 64 * (2 ^ i * if site (at0 l i) = site s.x + arm w t then 1 else 0) + if site (at0 l i) = site s.x + arm w t then 1 else 0 -/ ring
  have c : ∑ i ∈ range l.length, b i = #((sites w (site s.x) ∩ ups g.κ).erase (site s.x)) := by
    rw [h.sum fun y => if y ∈ sites w (site s.x) then 1 else 0]; /-> ⊢ (∑ x ∈ (ups g.κ).erase (site s.x), if x ∈ sites w (site s.x) then 1 else 0) = … -/ simp [inter_comm, inter_erase]
  have lt : ∑ i ∈ range l.length, b i < 64 := by grw [c, erase_subset, inter_subset_left, e.card, e.m.le]; /-> ⊢ 10 < 64 -/ simp
  have dg k := digit_sum (B := 2) (m := l.length) (k := k) (f := b) fun i => by dsimp [b]; /-> k i : ℕ  ⊢ (if site (at0 l i) ∈ sites w (site s.x) then 1 else 0) < 2 -/ split_ifs <;> simp
  --> dg : ∀ (k : ℕ), (∑ i ∈ range l.length, 2 ^ i * b i) / 2 ^ k % 2 = cut l.length b k ∧ ∑ i ∈ range l.length, 2 ^ i * b i < 2 ^ l.length
  simp only [z, Nat.mul_add_mod, Nat.mod_eq_of_lt lt, Nat.mul_add_div (by simp : 0 < 64), Nat.div_eq_of_lt lt, add_zero, ← len, subKey, usum_eq, (dg _).1]
  --> ⊢ #(sites w (site s.x) ∩ ups g.κ) = ∑ i ∈ range l.length, b i + min s.a 1 ∧ ∑ i ∈ range l.length, 2 ^ i * b i < 2 ^ l.length ∧ ∑ x ∈ range l.length, cut l.length b x = ∑ i ∈ range l.length, b i ∧ (sites w (site s.x) ⊆ ups g.κ → s.a ≤ 12 → ∀ (hlet : ℕ → ℕ), (hlet 1161 + ∑ i ∈ range 11, if cut l.length b i = 0 then 0 else …) = ∑ t ∈ range (em w), hlet (el w t))
  refine ⟨?_, (dg 0).2, sum_congr rfl fun i m => if_pos (mem_range.1 m), fun sub a hlet => ?_⟩
  --> ⊢ #(sites w (site s.x) ∩ ups g.κ) = ∑ i ∈ range l.length, b i + min s.a 1
  · by_cases m : site s.x ∈ ups g.κ
    --> m : site s.x ∈ ups g.κ
    · rw [c, min_eq_right (u.1 m), card_erase_add_one (mem_inter.2 ⟨e.mem, m⟩)]
    --> m : site s.x ∉ ups g.κ
    · simpa [c, m] using u
  --> sub : sites w (site s.x) ⊆ ups g.κ;  a : s.a ≤ 12;  hlet : ℕ → ℕ
  --> ⊢ (hlet 1161 + ∑ i ∈ range 11, if cut l.length b i = 0 then 0 else hlet (diff (delta (s.x % 16384) (siteAt s.A i)))) = ∑ t ∈ range (em w), hlet (el w t)
  trans hlet 1161 + ∑ i ∈ range l.length, ∑ t ∈ range (em w), if site (at0 l i) = site s.x + arm w t then hlet (el w t) else 0
  --> ⊢ … = hlet 1161 + ∑ i ∈ range l.length, ∑ t ∈ range (em w), if site (at0 l i) = site s.x + arm w t then hlet (el w t) else 0
  · rw [eventually_constant_sum (N := l.length) (fun i h => by simp [cut, h.not_gt]) (by omega)]
    --> ⊢ (hlet 1161 + ∑ k ∈ range l.length, if cut l.length b k = 0 then 0 else hlet (diff (delta (s.x % 16384) (siteAt s.A k)))) = …
    refine congrArg _ (sum_congr rfl fun i k => .trans (b := b i * hlet (diff (delta (s.x % 16384) (at0 l i % 16384)))) ?_ ?_)
    --> i : ℕ;  k : i ∈ range l.length
    --> ⊢ (if cut l.length b i = 0 then 0 else hlet (diff (delta (s.x % 16384) (siteAt s.A i)))) = b i * hlet (diff (delta (s.x % 16384) (at0 l i % 16384)))
    · simp [cut, mem_range.1 k, b, rd.1.A.siteAt]
    --> i : ℕ;  k : i ∈ range l.length  ⊢ b i * hlet (diff (delta (s.x % 16384) (at0 l i % 16384))) = …
    rw [hb, sum_mul]
    --> ⊢ ∑ i_1 ∈ range (em w), (if site (at0 l i) = site s.x + arm w i_1 then 1 else 0) * … = …
    exact sum_congr rfl fun t m => by simp +contextual [← eq t m i k, hop t m]
  --> ⊢ (hlet 1161 + ∑ i ∈ range l.length, ∑ t ∈ range (em w), if site (at0 l i) = site s.x + arm w t then hlet (el w t) else 0) = ∑ t ∈ range (em w), hlet (el w t)
  rw [h.sum fun y => ∑ t ∈ range (em w), if y = site s.x + arm w t then hlet (el w t) else 0, sum_comm,
    ← add_sum_erase _ (fun t => hlet (el w t)) (mem_range.2 e.a), e.mid, ← filter_ne' (range _), sum_filter]
  --> ⊢ (hlet 1161 + ∑ y ∈ range (em w), ∑ x ∈ (ups g.κ).erase (site s.x), if x = site s.x + arm w y then hlet (el w y) else 0) = hlet 1161 + ∑ a ∈ range (em w), if a ≠ ea w then hlet (el w a) else 0
  exact congrArg _ (sum_congr rfl fun t m => by simp [sub (mem_image_of_mem _ m), ← e.arm_inj (mem_range.1 m) e.a, e.arm_zero])

theorem pushDraw_ok (G : Go n go) {r lo len} (hb : fee s ≤ s.bud) (p : 0 < len)
    (h : ∀ u < len, unit (lo + u) < NE ∧ (-1) ^ s.sg * (s.c * (r * len : ℕ) / 8388608 ^ 2) * routed (ups g.κ) (site s.x) O 0 (unit (lo + u)) ≤ s.bud) :
    Spends (fun i => s.j ≤ i ∧ i < s.j + 4) s.bud ((-1) ^ s.sg * s.c * r / 2 ^ 46 * ∑ u ∈ range len, routed (ups g.κ) (site s.x) O 0 (unit (lo + u)))
      fun d => pushDraw n go {s with d} r lo len := by
  dsimp +instances only [pushDraw, taken, hopped, timesPair, fee]
  hoist randint d _ len
  refine .draw (fun i => s.j ≤ i ∧ i < s.j + 2) (fun u => (-1) ^ s.sg * (s.c * (r * len : ℕ) / 8388608 ^ 2) * routed (ups g.κ) (site s.x) O 0 (unit (lo + u)))
    p (fun u m => ?_) (by rw [← mul_sum]; /-> ⊢ ↑len * … ≤ (-1) ^ s.sg * (↑s.c * ↑(r * len) / 8388608 ^ 2) * ∑ i ∈ range len, routed (ups g.κ) (site s.x) O 0 (unit (lo + i)) -/ same)
  --> u : ℕ;  m : u < len  ⊢ (long)
  obtain ⟨lk, lv⟩ := h u m
  --> lk : unit (lo + u) < NE
  --> lv : (-1) ^ s.sg * (↑s.c * ↑(r * len) / 8388608 ^ 2) * routed (ups g.κ) (site s.x) O 0 (unit (lo + u)) ≤ ↑s.bud
  --> ⊢ (long)
  clear h
  generalize unit (lo + u) = k at *
  --> k : ℕ;  lk : k < NE
  --> lv : (-1) ^ s.sg * (↑s.c * ↑(r * len) / 8388608 ^ 2) * routed (ups g.κ) (site s.x) O 0 k ≤ ↑s.bud
  --> ⊢ (long)
  have e := ent_ok lk
  --> e : Ent (ent k)  ⊢ (long)
  have hω := mulhi_near 8388608 s.c (r * len)
  --> hω : ↑(mulhi 8388608 s.c (r * len)) ≤ ↑s.c * ↑(r * len) / ↑8388608 ^ 2 ∧ ↑s.c * ↑(r * len) / ↑8388608 ^ 2 ≤ ↑(mulhi 8388608 s.c (r * len)) + 2
  --> ⊢ (long)
  have hj := (hits_ok rd ft e).1
  --> hj : #(sites (ent k) (site s.x) ∩ ups g.κ) = hits n.A s.A (s.x % 16384) (ent k) % 64 + min s.a 1
  --> ⊢ (long)
  obtain ⟨-, -, ux, ex⟩ := ready_side rd
  --> ux : site s.x ∈ ups g.κ ↔ 0 < s.a;  ex : 0 < s.a → g.A = s.x :: l  ⊢ (long)
  refine .ite (fun ⟨m, a⟩ => ?_) fun m => ?_
  --> x✝ : em (ent k) = 2 ∧ 0 < s.a;  m : em (ent k) = 2;  a : 0 < s.a  ⊢ (long)
  · rw [em_two lk] at m
    --> m : k < N2  ⊢ (long)
    obtain ⟨le, ne, t⟩ := pair_letter m
    --> le : isLet (el (ent k) 1);  ne : arm (ent k) 1 ≠ 0;  t : |coef (ent k) 0| ≤ 1  ⊢ (long)
    obtain ⟨y, (py : _ = site s.x + arm _ 1), -⟩ := rd.2.2.2.safe.hop le
    --> y : isSite (nb (s.x % 16384) (el (ent k) 1))
    --> py : pos (nb (s.x % 16384) (el (ent k) 1)) = site s.x + arm (ent k) 1  ⊢ (long)
    obtain ⟨-, z, h⟩ := hopped_ok (n := n) rd.1 (ex a) rd.2.1 y (by simpa [py]) (roomy ft)
    --> z : taken n s (nb (s.x % 16384) (el (ent k) 1)) → pos (nb (s.x % 16384) (el (ent k) 1)) ∉ ups g.κ → star (pair (site s.x) (pos (nb (s.x % 16384) (el (ent k) 1)))) * O = 0
    --> ⊢ (long)
    rw [py] at z h
    --> z : … → site s.x + arm (ent k) 1 ∉ ups g.κ → star (pair (site s.x) (site s.x + arm (ent k) 1)) * O = 0
    --> h : ¬taken n s (nb (s.x % 16384) (el (ent k) 1)) → site s.x + arm (ent k) 1 ∉ ups g.κ ∧ Conc (hopped s (nb (s.x % 16384) (el (ent k) 1))) (g.hopped s.x l (nb (s.x % 16384) (el (ent k) 1))) l ∧ Den (four s.D) s.ns (g.hopped s.x l (nb (s.x % 16384) (el (ent k) 1))) 0 (star (pair (site s.x) (site s.x + arm (ent k) 1)) * O) ∧ fro (star (pair (site s.x) (site s.x + arm (ent k) 1)) * O) ≤ fro O
    --> ⊢ (long)
    refine .ite (fun k => .all (by simp +contextual [routed, route_pair m, ux, a, ev_pair m, z k, -ite_not])) fun k => ?_
    --> lk : k✝ < NE
    --> lv : (-1) ^ s.sg * (↑s.c * ↑(r * len) / 8388608 ^ 2) * routed (ups g.κ) (site s.x) O 0 k✝ ≤ ↑s.bud
    --> e : Ent (ent k✝)
    --> hj : #(sites (ent k✝) (site s.x) ∩ ups g.κ) = hits n.A s.A (s.x % 16384) (ent k✝) % 64 + min s.a 1
    --> x✝ : em (ent k✝) = 2 ∧ 0 < s.a;  m : k✝ < N2;  le : isLet (el (ent k✝) 1);  ne : arm (ent k✝) 1 ≠ 0
    --> t : |coef (ent k✝) 0| ≤ 1;  y : isSite (nb (s.x % 16384) (el (ent k✝) 1))
    --> py : pos (nb (s.x % 16384) (el (ent k✝) 1)) = site s.x + arm (ent k✝) 1
    --> z : taken n s (nb (s.x % 16384) (el (ent k✝) 1)) → site s.x + arm (ent k✝) 1 ∉ ups g.κ → star (pair (site s.x) (site s.x + arm (ent k✝) 1)) * O = 0
    --> h : ¬taken n s (nb (s.x % 16384) (el (ent k✝) 1)) → site s.x + arm (ent k✝) 1 ∉ ups g.κ ∧ Conc (hopped s (nb (s.x % 16384) (el (ent k✝) 1))) (g.hopped s.x l (nb (s.x % 16384) (el (ent k✝) 1))) l ∧ Den (four s.D) s.ns (g.hopped s.x l (nb (s.x % 16384) (el (ent k✝) 1))) 0 (star (pair (site s.x) (site s.x + arm (ent k✝) 1)) * O) ∧ fro (star (pair (site s.x) (site s.x + arm (ent k✝) 1)) * O) ≤ fro O
    --> k : ¬(find n.A s.A (nb (s.x % 16384) (el (ent k✝) 1)) ≠ 0 ∨ find n.A s.B (nb (s.x % 16384) (el (ent k✝) 1)) + find n.H s.H (nb (s.x % 16384) (el (ent k✝) 1)) ≠ 0)
    --> ⊢ (long)
    obtain ⟨u, c, o, f⟩ := h k
    --> m✝ : u✝ < len;  u : site s.x + arm (ent k✝) 1 ∉ ups g.κ
    --> c : Conc (hopped s (nb (s.x % 16384) (el (ent k✝) 1))) (g.hopped s.x l (nb (s.x % 16384) (el (ent k✝) 1))) l
    --> o : Den (four s.D) s.ns (g.hopped s.x l (nb (s.x % 16384) (el (ent k✝) 1))) 0 (star (pair (site s.x) (site s.x + arm (ent k✝) 1)) * O)
    --> f : fro (star (pair (site s.x) (site s.x + arm (ent k✝) 1)) * O) ≤ fro O  ⊢ (long)
    grw [rd.2.2.1] at f
    --> f : fro (star (pair (site s.x) (site s.x + arm (ent k✝) 1)) * O) ≤ fx s.nb  ⊢ (long)
    refine G.pay (roomy ft) hb lv s.j (by omega) (.node rfl c o f (le_of_eq_of_le ?_ (round_pair (s := s) ?_ hω t)))
    --> ⊢ (-1) ^ s.sg * (↑s.c * ↑(r * len) / 8388608 ^ 2) * routed (ups g.κ) (site s.x) O 0 k✝ - ↑(fee s) = (-1) ^ s.sg * (↑s.c * ↑(r * len) / ↑8388608 ^ 2) * (sv (tv (ent k✝) 0) * avg (star (pair (site s.x) (site s.x + arm (ent k✝) 1)) * O)) - ↑(fee s)
    · simp [routed, route_pair m, u, ev_pair m, coef, fee]
    --> ⊢ |avg (star (pair (site s.x) (site s.x + arm (ent k✝) 1)) * O)| ≤ fx s.nb * 2
    · grw [avg_le, f]; /-> ⊢ fx s.nb ≤ fx s.nb * 2 -/ linarith [fx_nonneg s.nb]
  --> m : ¬(em (ent k) = 2 ∧ 0 < s.a)  ⊢ (long)
  have le := (entry_le rd ft e hj).1
  --> le : hits n.A s.A (s.x % 16384) (ent k) % 64 + min s.a 1 ≤ s.a ∧ hits n.A s.A (s.x % 16384) (ent k) % 64 + min s.a 1 ≤ em (ent k)
  --> ⊢ (long)
  have := And.intro e.two rd.1.cards.1
  --> this : 2 ≤ em (ent k) ∧ #(ups g.κ) = s.a  ⊢ (long)
  unfold routed route at *
  --> lv : (… * if (if #(sites (ent k) (site s.x) ∩ ups g.κ) = em (ent k) ∧ (em (ent k) = 2 ∨ #(ups g.κ) ≤ 12) then em (ent k) else 0) = 0 then avg (star (ev (ent k) (site s.x)) * O) else 0) ≤ ↑s.bud
  --> ⊢ (long)
  refine .ite (fun ⟨_, _, _⟩ => .all (by rw [if_neg (by split_ifs <;> omega), mul_zero])) fun h => ?_
  --> h : ¬(hits n.A s.A (s.x % 16384) (ent k) % 64 + min s.a 1 = em (ent k) ∧ pulled (hits n.A s.A (s.x % 16384) (ent k) % 64 + min s.a 1) s.a)
  --> ⊢ (long)
  rw [if_pos (if_neg (by unfold pulled at h; omega))] at lv ⊢
  --> lv : (-1) ^ s.sg * (↑s.c * ↑(r * len) / 8388608 ^ 2) * avg (star (ev (ent k) (site s.x)) * O) ≤ ↑s.bud
  --> ⊢ (long)
  exact attach_ok (s := {s with c := mulhi ..}) rd ft G e hj hω hb lv

theorem pullDraw_ok (G : Go n go) {r h} (hb : fee s ≤ s.bud) (p : pulled (2 * h) s.a) (lh : 2 ≤ h ∧ h < 6)
    (lv : ∀ k < NE, ∀ W, W * 1048576 ≤ binom (32 * h + s.a) * cap (2 * h) * (8192 + s.p / 1048576) → (-1) ^ s.sg * (s.c * (r * W : ℕ) / 8388608 ^ 2) * routed (ups g.κ) (site s.x) O (2 * h) k ≤ s.bud) :
    Spends (fun i => s.j ≤ i ∧ i < s.j + 4) s.bud ((-1) ^ s.sg * s.c * r / 2 ^ 46 * ∑ k ∈ range NE, emass (ent k) * routed (ups g.κ) (site s.x) O (2 * h) k)
      fun d => pullDraw n go {s with d} r h := by
  obtain ⟨pC, sub⟩ := ((ck_subsets h lh.2 s.a (Nat.lt_succ_of_le p.2)).resolve_left (not_not.2 p)).resolve_left lh.1.not_gt
  --> pC : 0 < binom (32 * h + s.a)
  --> sub : ∀ v < 2 ^ (s.a - 1), ∑ i ∈ range (s.a - 1), v / 2 ^ i % 2 + 1 ≠ 2 * h ∨ subRank (h * 2048 + v) < binom (32 * h + s.a) ∧ subset (h * 512 + subRank (h * 2048 + v)) = v
  let rank k := subRank (h * 2048 + hits n.A s.A (s.x % 16384) (ent k) / 64)
  have ro k (lk : k < NE) : route (ups g.κ) (site s.x) (ent k) = 2 * h ↔ em (ent k) = 2 * h ∧ hits n.A s.A (s.x % 16384) (ent k) % 64 + 1 = 2 * h := by
    obtain ⟨_, _⟩ := p
    --> left✝ : 2 * h ≤ s.a;  right✝ : s.a ≤ 12
    rw [route, (hits_ok rd ft (ent_ok lk)).1, rd.1.cards.1]; /-> ⊢ (if … + min s.a 1 = em (ent k) ∧ (em (ent k) = 2 ∨ s.a ≤ 12) then em (ent k) else 0) = 2 * h ↔ em (ent k) = 2 * h ∧ hits n.A s.A (s.x % 16384) (ent k) % 64 + 1 = 2 * h -/ split_ifs <;> omega
  have found k (lk : k < NE) (z : routed (ups g.κ) (site s.x) O (2 * h) k ≠ 0) : rank k < binom (32 * h + s.a) ∧
      let key := mix (subKey s.A (s.x % 16384) (subset (h * 512 + rank k))); hword k / 1099511627776 = key / 65536 % 16777216 ∧ hword k % 65536 = key % 65536 := by
    obtain ⟨a, b, c, d⟩ := hits_ok rd ft (ent_ok lk)
    --> a : #(sites (ent k) (site s.x) ∩ ups g.κ) = hits n.A s.A (s.x % 16384) (ent k) % 64 + min s.a 1
    --> b : hits n.A s.A (s.x % 16384) (ent k) / 64 < 2 ^ (s.a - 1)
    --> c : ∑ i ∈ range (s.a - 1), hits n.A s.A (s.x % 16384) (ent k) / 64 / 2 ^ i % 2 = hits n.A s.A (s.x % 16384) (ent k) % 64
    --> d : sites (ent k) (site s.x) ⊆ ups g.κ → s.a ≤ 12 → ∀ (hlet : ℕ → ℕ), (hlet 1161 + usum 11 fun i => if hits n.A s.A (s.x % 16384) (ent k) / 64 / 2 ^ i % 2 = 0 then 0 else hlet (diff (delta (s.x % 16384) (siteAt s.A i)))) = ∑ t ∈ range (em (ent k)), hlet (el (ent k) t)
    obtain ⟨_, p⟩ := p
    --> left✝ : 2 * h ≤ s.a;  p : s.a ≤ 12
    have := (ro k lk).1 (ite_ne_right_iff.1 z).1
    --> this : em (ent k) = 2 * h ∧ hits n.A s.A (s.x % 16384) (ent k) % 64 + 1 = 2 * h
    obtain ⟨x, y⟩ := (sub _ b).resolve_left (by omega)
    --> x : subRank (h * 2048 + hits n.A s.A (s.x % 16384) (ent k) / 64) < binom (32 * h + s.a)
    --> y : subset (h * 512 + subRank (h * 2048 + hits n.A s.A (s.x % 16384) (ent k) / 64)) = hits n.A s.A (s.x % 16384) (ent k) / 64
    have := ck_norms.2.1
    --> this : NE < 16777213
    exact ⟨x, by simp only [rank, y, subKey, d ((ent_ok lk).full.1 (by omega)) p, hword_eq]; clear * - this lk; omega⟩
  inside pullDraw
  --> inst : Geo;  C : ℕ  ⊢ (long)
  let W u k : ℝ := if rank k = u then (-1) ^ s.sg * s.c * r / 2 ^ 46 * (emass (ent k) * routed (ups g.κ) (site s.x) O (2 * h) k) else 0
  hoist u
  refine .draw (fun i => s.j ≤ i ∧ i < s.j + 3) (fun u => C * ∑ k ∈ range NE, W u k) pC (fun u _ => ?_) ?_
  swap
  --> ⊢ ↑C * … ≤ ∑ u ∈ range C, ↑C * ∑ k ∈ range NE, W u k
  · rw [← mul_sum, sum_comm, mul_sum]
    --> ⊢ ↑C * ∑ i ∈ range NE, (-1) ^ s.sg * ↑s.c * ↑r / 2 ^ 46 * (↑(emass (ent i)) * routed (ups g.κ) (site s.x) O (2 * h) i) ≤ ↑C * ∑ y ∈ range NE, ∑ x ∈ range C, W x y
    gcongr with k lk
    --> k : ℕ;  lk : k ∈ range NE
    --> ⊢ (-1) ^ s.sg * ↑s.c * ↑r / 2 ^ 46 * (↑(emass (ent k)) * routed (ups g.κ) (site s.x) O (2 * h) k) ≤ ∑ x ∈ range C, W x k
    rw [sum_ite_eq, ite_eq_left_iff.2 fun n => by rw [not_imp_comm.1 (mem_range.2 <| found k (mem_range.1 lk) · |>.1) n]; /-> ft : Fits n✝ s;  G : Go n✝ go;  ro : ∀ k < NE, … ↔ em (ent k) = 2 * h ∧ hits n✝.A s.A (s.x % 16384) (ent k) % 64 + 1 = 2 * h;  n : rank k ∉ range C  ⊢ 0 = (-1) ^ s.sg * ↑s.c * ↑r / 2 ^ 46 * (↑(emass (ent k)) * 0) -/ simp]
  --> u : ℕ;  x✝ : u < C  ⊢ (long)
  generalize hk : mix _ = key
  --> key : ℕ;  hk : mix (subKey s.A (s.x % 16384) (subset (h * 512 + u))) = key  ⊢ (long)
  have nz k (lk : k < NE) (z : W u k ≠ 0) : hword k / 1099511627776 = key / 65536 % 16777216 ∧ hword k % 65536 = key % 65536 := by
    obtain ⟨rfl, e⟩ := ite_ne_right_iff.1 z
    --> e : (-1) ^ s.sg * ↑s.c * ↑r / 2 ^ 46 * (↑(emass (ent k)) * routed (ups g.κ) (site s.x) O (2 * h) k) ≠ 0
    --> x✝ : rank k < C;  hk : mix (subKey s.A (s.x % 16384) (subset (h * 512 + rank k))) = key
    --> z : W (rank k) k ≠ 0
    subst hk
    --> ⊢ hword k / 1099511627776 = mix (subKey s.A (s.x % 16384) (subset (h * 512 + rank k))) / 65536 % 16777216 ∧ hword k % 65536 = mix (subKey s.A (s.x % 16384) (subset (h * 512 + rank k))) % 65536
    exact (found k lk (right_ne_zero_of_mul (right_ne_zero_of_mul e))).2
  have lg : key / 65536 % 16777216 < 16777216 := Nat.mod_lt _ (by simp)
  rw [← sum_filter_of_ne fun k lk z => (nz k (mem_range.1 lk) z).1, ← ck_hash.1.bucket ck_hash.2.1 lg fun k _ => W u k]
  generalize key / 65536 % 16777216 = q at *
  --> q : ℕ;  nz : ∀ k < NE, W u k ≠ 0 → hword k / 1099511627776 = q ∧ hword k % 65536 = key % 65536
  --> lg : q < 16777216  ⊢ (long)
  generalize hl : hstart (q + 1) - hstart q = len
  --> len : ℕ;  hl : hstart (q + 1) - hstart q = len  ⊢ (long)
  refine .ite (fun z => .all (by simp [z])) fun z => ?_
  --> z : ¬len = 0  ⊢ (long)
  hoist randint d _ len
  refine .draw (fun i => s.j ≤ i ∧ i < s.j + 2) (fun t => len * (C * W u (hsorted (hstart q + t) / 65536 % 16777216))) (by omega) (fun t _ => ?_)
    (by simp only [mul_sum, le_rfl])
  --> t : ℕ;  x✝ : t < len  ⊢ (long)
  obtain ⟨lt, eq⟩ := (ck_hash.2.1.mem (u := hstart q + t) lg).1 (by omega)
  --> lt : hstart q + t < NE;  eq : hsorted (hstart q + t) / 1099511627776 = q  ⊢ (long)
  obtain ⟨lk, ew, -⟩ := ck_hash.1 _ lt
  --> lk : (fun v => v / 65536 % 16777216) ((fun t => hsorted t) (hstart q + t)) < NE
  --> ew : (fun k => hword k) ((fun v => v / 65536 % 16777216) ((fun t => hsorted t) (hstart q + t))) = (fun t => hsorted t) (hstart q + t)
  --> ⊢ (long)
  dsimp only at lk ew
  --> lk : hsorted (hstart q + t) / 65536 % 16777216 < NE
  --> ew : hword (hsorted (hstart q + t) / 65536 % 16777216) = hsorted (hstart q + t)  ⊢ (long)
  generalize hsorted (hstart q + t) / 65536 % 16777216 = k at *
  --> k : ℕ;  lk : k < NE;  ew : hword k = hsorted (hstart q + t)  ⊢ (long)
  refine .ite (fun e => .all (by simp [not_imp_comm.1 (nz k lk · |>.2) (ew ▸ e)])) fun _ => .ite (fun e => .all ?_) fun e => ?_
  --> x✝ : ¬hsorted (hstart q + t) % 65536 ≠ key % 65536
  --> e : em (ent k) ≠ 2 * h ∨ hits n.A s.A (s.x % 16384) (ent k) % 64 + 1 ≠ 2 * h ∨ subRank (h * 2048 + hits n.A s.A (s.x % 16384) (ent k) / 64) ≠ u
  --> ⊢ ↑len * (↑C * W u k) ≤ 0
  · obtain e | e | e := e <;> simp [W, routed, ro k lk, e, rank]
  --> x✝ : ¬hsorted (hstart q + t) % 65536 ≠ key % 65536
  --> e : ¬(em (ent k) ≠ 2 * h ∨ hits n.A s.A (s.x % 16384) (ent k) % 64 + 1 ≠ 2 * h ∨ subRank (h * 2048 + hits n.A s.A (s.x % 16384) (ent k) / 64) ≠ u)
  --> ⊢ Spends (fun i => s.j ≤ i ∧ i < s.j + 2) s.bud (↑len * (↑C * W u k)) fun d => attach go { f := s.f, d := d, j := s.j, bud := s.bud, mode := s.mode, x := s.x, p := s.p, q := s.q, c := mulhi 8388608 s.c (r * C * len * emass (ent k)), cc := s.cc, sg := s.sg, nb := s.nb, a := s.a, b := s.b, h := s.h, ni := s.ni, ns := s.ns, D := s.D, A := s.A, B := s.B, H := s.H, I := s.I } (ent k) (2 * h)
  push Not at e
  --> e : em (ent k) = 2 * h ∧ … = 2 * h ∧ … = u
  have b := (ck_hash.2.2 k lk).resolve_left (by rw [← em_two lk]; /-> ⊢ ¬em (ent k) = 2 -/ omega)
  --> b : (hstart (hword k / 1099511627776 + 1) - hstart (hword k / 1099511627776)) * emass (ent k) * 1048576 ≤ cap (em (ent k)) * (8192 + (∑ s ∈ range (em (ent k)), letMass (el (ent k) s)) / 1048576)
  rw [ew, eq, hl, e.1] at b
  --> b : len * emass (ent k) * 1048576 ≤ cap (2 * h) * (8192 + (∑ s ∈ range (2 * h), letMass (el (ent k) s)) / 1048576)
  have : ∑ t ∈ range (2 * h), letMass (el (ent k) t) ≤ s.p := by
    obtain ⟨a, -, -, d⟩ := hits_ok rd ft (ent_ok lk)
    --> a : #(sites (ent k) (site s.x) ∩ ups g.κ) = hits n.A s.A (s.x % 16384) (ent k) % 64 + min s.a 1
    --> d : sites (ent k) (site s.x) ⊆ ups g.κ → s.a ≤ 12 → ∀ (hlet : ℕ → ℕ), (hlet 1161 + usum 11 fun i => if hits n.A s.A (s.x % 16384) (ent k) / 64 / 2 ^ i % 2 = 0 then 0 else hlet (diff (delta (s.x % 16384) (siteAt s.A i)))) = ∑ t ∈ range (em (ent k)), hlet (el (ent k) t)
    have := p.1; have := p.2; have := (ready_side rd).2.1
    --> this✝¹ : 2 * h ≤ s.a;  this✝ : s.a ≤ 12;  this : l.length = s.a - 1
    rw [← e.1, ← d ((ent_ok lk).full.1 (by omega)) p.2, ck_letMass.1, zero_add, usum_eq, rd.2.2.2.sum,
      ← eventually_constant_sum (N := l.length) (n := 11) (fun i h => by rw [at0_out h]; exact rd.2.2.2.safe.zero) (by omega)]
    --> ⊢ (∑ i ∈ range 11, if hits n.A s.A (s.x % 16384) (ent k) / 64 / 2 ^ i % 2 = 0 then 0 else letMass (diff (delta (s.x % 16384) (siteAt s.A i)))) ≤ ∑ k ∈ range 11, pairMass (delta (s.x % 16384) (at0 l k % 16384))
    refine sum_le_sum fun i _ => ?_
    --> i : ℕ;  x✝ : i ∈ range 11  ⊢ (if … then 0 else …) ≤ pairMass (delta (s.x % 16384) (at0 l i % 16384))
    rw [rd.1.A.siteAt, ck_letMass.2 _ (delta_lt (Nat.mod_lt _ (by simp)))]
    --> ⊢ (if … then 0 else …) ≤ pairMass (delta (s.x % 16384) (at0 l i % 16384))
    split_ifs <;> simp
  replace lv := lv k lk (C * (len * emass (ent k))) (by grw [mul_assoc, b, this, mul_assoc])
  --> lv : (-1) ^ s.sg * (↑s.c * ↑(r * (C * (len * emass (ent k)))) / 8388608 ^ 2) * … ≤ ↑s.bud
  simp only [routed, ro k lk, e, and_self, if_true, ← Nat.mul_assoc, W, rank] at lv ⊢
  --> lv : (-1) ^ s.sg * (↑s.c * ↑(r * C * len * emass (ent k)) / 8388608 ^ 2) * avg (star (ev (ent k) (site s.x)) * O) ≤ ↑s.bud
  --> ⊢ Spends (fun i => s.j ≤ i ∧ i < s.j + 2) s.bud (↑len * (↑C * ((-1) ^ s.sg * ↑s.c * ↑r / 2 ^ 46 * (↑(emass (ent k)) * avg (star (ev (ent k) (site s.x)) * O))))) …
  refine (attach_ok (s := {s with c := mulhi 8388608 s.c (r * C * len * emass (ent k))}) rd ft G (ent_ok lk) ?_ (mulhi_near _ _ _) hb lv).less (by same)
  --> ⊢ #(sites (ent k) (site { f := s.f, d := s.d, j := s.j, bud := s.bud, mode := s.mode, x := s.x, p := s.p, q := s.q, c := …, cc := s.cc, sg := s.sg, nb := s.nb, a := s.a, b := s.b, h := s.h, ni := s.ni, ns := s.ns, D := s.D, A := s.A, B := s.B, H := s.H, I := s.I }.x) ∩ ups g.κ) = 2 * h
  have := p.1; rw [(hits_ok rd ft (ent_ok lk)).1]; /-> this : 2 * h ≤ s.a  ⊢ hits n.A s.A (s.x % 16384) (ent k) % 64 + min s.a 1 = 2 * h -/ omega

theorem worst_le {R t c W' W r e P X} (b : scale s.c (mulup s.nb (R * X / 16 + 1)) ≤ s.bud) (lk : k < NE) (lW : W * 1048576 ≤ W' * P)
    (lX : fx (plan (t * 16 + e)) * fx P ≤ fx X) (ht : t / 4096 = s.a ∧ t / 64 % 64 = s.b)
    (h : route (ups g.κ) (site s.x) (ent k) = r → worstOk t e c W' (em (ent k)) #(sites (ent k) (site s.x) ∩ ups g.κ)) :
    (-1) ^ s.sg * (s.c * (R * plan (t * 16 + c) * W : ℕ) / 8388608 ^ 2) * routed (ups g.κ) (site s.x) O r k ≤ s.bud := by
  rw [routed]; split_ifs with e; swap; /-> lX : fx (plan (t * 16 + e✝)) * fx P ≤ fx X;  h : route (ups g.κ) (site s.x) (ent k) = r → worstOk t e✝ c W' (em (ent k)) #(sites (ent k) (site s.x) ∩ ups g.κ);  e : ¬route (ups g.κ) (site s.x) (ent k) = r  ⊢ (-1) ^ s.sg * (↑s.c * ↑(R * plan (t * 16 + c) * W) / 8388608 ^ 2) * 0 ≤ ↑s.bud -/ simp
  --> lX : fx (plan (t * 16 + e✝)) * fx P ≤ fx X
  --> h : route (ups g.κ) (site s.x) (ent k) = r → worstOk t e✝ c W' (em (ent k)) #(sites (ent k) (site s.x) ∩ ups g.κ)
  --> e : route (ups g.κ) (site s.x) (ent k) = r  ⊢ … * avg (star (ev (ent k) (site s.x)) * O) ≤ ↑s.bud
  replace lW : (W : ℝ) ≤ W' * fx P := by rify at lW; rw [fx]; /-> lW : ↑W * 1048576 ≤ ↑W' * ↑P  ⊢ ↑W ≤ ↑W' * (↑P / 1048576) -/ linarith only [lW]
  replace h := Nat.cast_le (α := ℝ).2 ((Nat.le_div_iff_mul_le (by simp [mulup])).1 (h e))
  --> h : ↑((plan (t * 16 + c) * (W' / 1048576 + 1) / 4 + 1) * mulup (cf (em (ent k)) …) (AB (t / 4096 - #(sites (ent k) (site s.x) ∩ ups g.κ)) (t / 64 % 64 + (em (ent k) - #(sites (ent k) (site s.x) ∩ ups g.κ))))) ≤ ↑(plan (t * 16 + e✝) * 1048576)
  grw [signed_le _ (entry_le rd ft (ent_ok lk) rfl).2.2, mul_assoc (fx _), mulup_ge (cf ..), ← b, ← scale_ge, ← mulup_ge s.nb, Nat.cast_mul, lW]
  --> ⊢ ↑s.c * (↑(R * plan (t * 16 + c)) * (↑W' * fx P)) / 8388608 ^ 2 * (fx s.nb * fx (mulup (cf (em (ent k)) #(sites (ent k) (site s.x) ∩ ups g.κ)) (AB (s.a - #(sites (ent k) (site s.x) ∩ ups g.κ)) (s.b + (em (ent k) - #(sites (ent k) (site s.x) ∩ ups g.κ)))))) ≤ ↑s.c * (fx s.nb * fx (R * X / 16 + 1))
  push_cast [fx, ht] at h ⊢
  --> h : (↑(… / 4) + 1) * ↑(mulup … (AB (s.a - …) (s.b + …))) ≤ ↑(plan (t * 16 + e✝)) * 1048576
  --> ⊢ ↑s.c * (↑R * ↑(plan (t * 16 + c)) * (↑W' * (↑P / 1048576))) / 8388608 ^ 2 * (↑s.nb / 1048576 * (↑… / 1048576)) ≤ ↑s.c * (↑s.nb / 1048576 * ((↑(R * X / 16) + 1) / 1048576))
  grw [← (cast_div_gt ..).le, Nat.cast_mul, Nat.cast_succ, ← (cast_div_gt ..).le] at h
  --> h : ↑(plan (t * 16 + c)) * (↑W' / ↑1048576) / ↑4 * … ≤ ↑(plan (t * 16 + e✝)) * 1048576
  grw [← cast_div_gt]
  --> ⊢ … ≤ ↑s.c * (↑s.nb / 1048576 * (↑(R * X) / ↑16 / 1048576))
  push_cast [fx] at h lX ⊢
  --> lX : ↑(plan (t * 16 + e✝)) / 1048576 * (↑P / 1048576) ≤ ↑X / 1048576
  --> h : ↑(plan (t * 16 + c)) * (↑W' / 1048576) / 4 * … ≤ ↑(plan (t * 16 + e✝)) * 1048576
  --> ⊢ … ≤ ↑s.c * (↑s.nb / 1048576 * (↑R * ↑X / 16 / 1048576))
  linear_combination (s.c * s.nb * R * P / 2 ^ 84 : ℝ) * h + (s.c * s.nb * R / 2 ^ 24 : ℝ) * lX

theorem blind_ok (G : Go n go) {R} (lR : 16 ≤ R) (z : plan (tableOf s s.q * 16 + 11) ≠ 0)
    (b : scale s.c (mulup s.nb (R * worstOf (tableOf s s.q) s.p / 16 + 1)) + fee s ≤ s.bud) :
    Spends (fun i => s.j ≤ i ∧ i < s.j + 5) s.bud ((-1) ^ s.sg * s.c * (avg (num (site s.x) * O) - slice (ups g.κ) (site s.x) O 2))
      fun d => blind n go {s with d} R := by
  simp +instances only [blind, kindOf, show ∀ d, tableOf {s with d} = tableOf s from fun _ => rfl]
  have ht : tableOf s s.q / 4096 = s.a ∧ tableOf s s.q / 64 % 64 = s.b := by unfold tableOf; /-> ⊢ ((s.a * 64 + s.b) * 64 + s.q % 64) / 4096 = s.a ∧ ((s.a * 64 + s.b) * 64 + s.q % 64) / 64 % 64 = s.b -/ exact roomy ft
  generalize tableOf s s.q = t at *
  --> t : ℕ;  z : plan (t * 16 + 11) ≠ 0
  --> b : scale s.c (mulup s.nb (R * worstOf t s.p / 16 + 1)) + fee s ≤ s.bud
  --> ht : t / 4096 = s.a ∧ t / 64 % 64 = s.b  ⊢ (long)
  obtain ⟨tot, p, q⟩ := (ck_plans t (roomy ft)).resolve_left z
  --> tot : chance (t * 16 + 11) ≤ 691891200
  --> p : ∀ k < 7, 172972800 % plan (t * 16 + k) = 0 ∧ ∀ j < min (t / 4096) (ksize k) + 1, j = 0 ∧ 0 < t / 4096 ∨ j = ksize k ∧ (j = 2 ∨ pulled j (t / 4096)) ∨ worstOk t 11 k (kstart (k + 1) - kstart k) (ksize k) j
  --> q : ∀ i < 4, if pulled (2 * i + 4) (t / 4096) then 172972800 % plan (t * 16 + (7 + i)) = 0 ∧ worstOk t 15 (7 + i) (binom ((2 * i + 4) * 16 + t / 4096) * cap (2 * i + 4)) (2 * i + 4) (2 * i + 4) else plan (t * 16 + (7 + i)) = 0
  --> ⊢ (long)
  rw [ht.1] at p q
  --> p : ∀ k < 7, 172972800 % plan (t * 16 + k) = 0 ∧ ∀ j < min s.a (ksize k) + 1, j = 0 ∧ 0 < s.a ∨ j = ksize k ∧ (j = 2 ∨ pulled j s.a) ∨ …
  --> q : ∀ i < 4, if pulled (2 * i + 4) s.a then … ∧ worstOk t 15 (7 + i) (binom ((2 * i + 4) * 16 + s.a) * cap (2 * i + 4)) (2 * i + 4) (2 * i + 4) else plan (t * 16 + (7 + i)) = 0
  --> ⊢ (long)
  have ch k (h : k < 11) : chance (t * 16 + k) = 2767564800 / plan (t * 16 + k) := by rw [chance_eq, if_pos (by omega)]
  have cp k (h : k < 11) (e : 172972800 % plan (t * 16 + k) = 0) : (chance (t * 16 + k) * plan (t * 16 + k) : ℝ) = 2767564800 := by
    rw [ch k h]; /-> ⊢ ↑(2767564800 / plan (t * 16 + k)) * ↑(plan (t * 16 + k)) = 2767564800 -/ exact_mod_cast Nat.div_mul_cancel ((Nat.dvd_of_mod_eq_zero e).trans (by norm_num))
  have hs := hits_pick (fun k => chance (t * 16 + k)) (le_refl 11)
  --> hs : Hits (∑ i ∈ range 11, chance (t * 16 + i)) (pick 11 fun k => chance (t * 16 + k)) (range 11) fun k => chance (t * 16 + k)
  --> ⊢ (long)
  rw [show ∑ k ∈ range 11, _ = chance (t * 16 + 11) by simp [chance_eq (_ + 11), sum_range, ch]] at hs
  --> hs : Hits (chance (t * 16 + 11)) (pick 11 fun k => chance (t * 16 + k)) (range 11) fun k => chance (t * 16 + k)
  --> ⊢ (long)
  obtain ⟨k0, k7, ks⟩ := ck_kinds
  --> k0 : kstart 0 = 0;  k7 : kstart 7 = su NS
  --> ks : ∀ k < 7, kstart k < kstart (k + 1) ∧ ∀ s < NS, su (s + 1) ≤ kstart k ∨ kstart (k + 1) ≤ su s ∨ segm s = ksize k
  --> ⊢ (long)
  have ri : Rising 7 kstart := fun k h => (ks k h).1.le
  hoist randint d _ _
  refine .choose (fun i => s.j ≤ i ∧ i < s.j + 4) hs (fun k => (-1) ^ s.sg * s.c * (R * plan (t * 16 + k) : ℕ) / 2 ^ 46 *
    if k < 7 then ∑ u ∈ range (kstart (k + 1) - kstart k), routed (ups g.κ) (site s.x) O 0 (unit (kstart k + u))
    else ∑ i ∈ range NE, emass (ent i) * routed (ups g.κ) (site s.x) O (2 * (k - 5)) i) (by omega) (by omega) (fun u _ => ?_) ?_
  --> u : ℕ;  x✝ : u < chance (t * 16 + 11)  ⊢ (long)
  · generalize pick _ _ u = k
    --> k : ℕ  ⊢ (long)
    refine fun m nz => .ite (fun h => ?_) fun h => ?_ <;> simp only [h, if_true, if_false]
    --> m : k ∈ range 11;  nz : chance (t * 16 + k) ≠ 0;  h : k < 7
    --> ⊢ Spends (fun i => s.j ≤ i ∧ i < s.j + 4) s.bud ((-1) ^ s.sg * ↑s.c * ↑(R * plan (t * 16 + k)) / 2 ^ 46 * ∑ u ∈ range (kstart (k + 1) - kstart k), routed (ups g.κ) (site s.x) O 0 (unit (kstart k + u))) fun d => pushDraw n go … (R * plan (t * 16 + k)) (kstart k) (kstart (k + 1) - kstart k)
    · refine pushDraw_ok rd ft G (le_of_add_le_right b) (Nat.sub_pos_of_lt (ks k h).1) fun u lu => ?_
      --> x✝ : u✝ < chance (t * 16 + 11);  lu : u < kstart (k + 1) - kstart k
      --> ⊢ unit (kstart k + u) < NE ∧ (-1) ^ s.sg * (↑s.c * ↑(R * plan (t * 16 + k) * (kstart (k + 1) - kstart k)) / 8388608 ^ 2) * … ≤ ↑s.bud
      obtain ⟨c, -, lc, x, y⟩ := locate (f := su) (u := kstart k + u) NS.zero_le (by simp [ck_segs.2.1]) (by have := ri.le (k + 1) 7; /-> this : kstart (k + 1) ≤ kstart 7  ⊢ kstart k + u < su NS -/ omega)
      --> c : ℕ;  lc : c < NS;  x : su c ≤ kstart k + u;  y : kstart k + u < su (c + 1)
      have m := mem_Ico.1 ((hits_unit (c.le_add_right 1) (by omega)).mem (Nat.sub_lt_sub_right x y)).1
      --> m : sk c ≤ unit (su c + (kstart k + u - su c)) ∧ unit (su c + (kstart k + u - su c)) < sk (c + 1)
      rw [Nat.add_sub_cancel' x] at m
      --> m : sk c ≤ unit (kstart k + u) ∧ unit (kstart k + u) < sk (c + 1)
      have lk := sk_last ▸ m.2.trans_le (sk_rising.le (c + 1) NS)
      --> lk : unit (kstart k + u) < NE
      have e : em (ent _) = ksize k := (in_seg ⟨by omega, m⟩).2.1.trans (by have := (ks k h).2 c lc; /-> this : su (c + 1) ≤ kstart k ∨ kstart (k + 1) ≤ su c ∨ segm c = ksize k  ⊢ segm c = ksize k -/ omega)
      --> e : em (ent (unit (kstart k + u))) = ksize k
      have le := (entry_le rd ft (ent_ok lk) (x := site s.x) rfl).1
      --> le : #(sites (ent (unit (kstart k + u))) (site s.x) ∩ ups g.κ) ≤ s.a ∧ #(sites (ent (unit (kstart k + u))) (site s.x) ∩ ups g.κ) ≤ em (ent (unit (kstart k + u)))
      refine ⟨lk, worst_le (e := 11) rd ft (le_of_add_le_left b) lk le_rfl (by grw [worstOf, fx, fx, fx, ← le_max_left]; simp) ht fun r => ?_⟩
      --> r : route (ups g.κ) (site s.x) (ent (unit (kstart k + u))) = 0
      --> ⊢ worstOk t 11 k (kstart (k + 1) - kstart k) (em (ent (unit (kstart k + u)))) #(sites (ent (unit (kstart k + u))) (site s.x) ∩ ups g.κ)
      rw [e]
      --> ⊢ worstOk t 11 k (kstart (k + 1) - kstart k) (ksize k) #(sites (ent (unit (kstart k + u))) (site s.x) ∩ ups g.κ)
      refine (((p k h).2 _ (by omega)).resolve_left fun z => ?_).resolve_left ?_
      --> z : #(sites (ent (unit (kstart k + u))) (site s.x) ∩ ups g.κ) = 0 ∧ 0 < s.a  ⊢ False
      · exact card_ne_zero_of_mem (mem_inter.2 ⟨(ent_ok lk).mem, (ready_side rd).2.2.1.2 z.2⟩) z.1
      --> ⊢ ¬(… = ksize k ∧ (#(sites (ent (unit (kstart k + u))) (site s.x) ∩ ups g.κ) = 2 ∨ pulled (#(sites (ent (unit (kstart k + u))) (site s.x) ∩ ups g.κ)) s.a))
      · rw [route, (ent_ok lk).a.pos.ne'.ite_eq_right_iff, rd.1.cards.1] at r
        --> r : ¬(#(sites (ent (unit (kstart k + u))) (site s.x) ∩ ups g.κ) = em (ent (unit (kstart k + u))) ∧ (em (ent (unit (kstart k + u))) = 2 ∨ s.a ≤ 12))
        unfold pulled; /-> ⊢ ¬(… ∧ (… ∨ #… ≤ s.a ∧ s.a ≤ 12)) -/ omega
    --> m : k ∈ range 11;  nz : chance (t * 16 + k) ≠ 0;  h : ¬k < 7
    --> ⊢ Spends (fun i => s.j ≤ i ∧ i < s.j + 4) s.bud ((-1) ^ s.sg * ↑s.c * ↑(R * plan (t * 16 + k)) / 2 ^ 46 * ∑ i ∈ range NE, ↑(emass (ent i)) * routed (ups g.κ) (site s.x) O (2 * (k - 5)) i) fun d => pullDraw n go … (R * plan (t * 16 + k)) (k - 5)
    obtain ⟨i, rfl⟩ := Nat.exists_eq_add_of_le (not_lt.1 h)
    --> i : ℕ;  m : 7 + i ∈ range 11;  nz : chance (t * 16 + (7 + i)) ≠ 0;  h : ¬7 + i < 7
    --> ⊢ Spends (fun i => s.j ≤ i ∧ i < s.j + 4) s.bud ((-1) ^ s.sg * ↑s.c * ↑(R * plan (t * 16 + (7 + i))) / 2 ^ 46 * ∑ i_1 ∈ range NE, ↑(emass (ent i_1)) * routed (ups g.κ) (site s.x) O (2 * (7 + i - 5)) i_1) fun d => pullDraw n go … (R * plan (t * 16 + (7 + i))) (7 + i - 5)
    rw [mem_range] at m
    --> m : 7 + i < 11
    replace q := q i (by omega)
    --> q : if pulled (2 * i + 4) s.a then 172972800 % plan (t * 16 + (7 + i)) = 0 ∧ worstOk t 15 (7 + i) (binom ((2 * i + 4) * 16 + s.a) * cap (2 * i + 4)) (2 * i + 4) (2 * i + 4) else plan (t * 16 + (7 + i)) = 0
    rw [show 2 * i + 4 = 2 * (7 + i - 5) by omega] at q
    --> q : if pulled (2 * (7 + i - 5)) s.a then … ∧ worstOk t 15 (7 + i) (binom (2 * (7 + i - 5) * 16 + s.a) * cap (2 * (7 + i - 5))) (2 * (7 + i - 5)) (2 * (7 + i - 5)) else plan (t * 16 + (7 + i)) = 0
    split_ifs at q with pl; swap; /-> pl : ¬pulled (2 * (7 + i - 5)) s.a;  q : plan (t * 16 + (7 + i)) = 0 -/ simp [ch _ m, q] at nz
    --> pl : pulled (2 * (7 + i - 5)) s.a
    --> q : 172972800 % plan (t * 16 + (7 + i)) = 0 ∧ worstOk t 15 (7 + i) (binom (2 * (7 + i - 5) * 16 + s.a) * cap (2 * (7 + i - 5))) (2 * (7 + i - 5)) (2 * (7 + i - 5))
    refine pullDraw_ok rd ft G (le_of_add_le_right b) pl (by omega) fun k lk W lW => worst_le rd ft (le_of_add_le_left b) lk lW (by grw [worstOf, mulup_ge, fx, fx, ← le_max_right]) ht fun r => ?_
    --> lk : k < NE;  W : ℕ
    --> lW : W * 1048576 ≤ binom (32 * (7 + i - 5) + s.a) * cap (2 * (7 + i - 5)) * (8192 + s.p / 1048576)
    --> r : route (ups g.κ) (site s.x) (ent k) = 2 * (7 + i - 5)
    --> ⊢ worstOk t 15 (7 + i) (binom (32 * (7 + i - 5) + s.a) * cap (2 * (7 + i - 5))) (em (ent k)) #(sites (ent k) (site s.x) ∩ ups g.κ)
    rw [route] at r; split_ifs at r with e; swap; /-> e : ¬(#(sites (ent k) (site s.x) ∩ ups g.κ) = em (ent k) ∧ (em (ent k) = 2 ∨ #(ups g.κ) ≤ 12));  r : 0 = 2 * (7 + i - 5) -/ omega
    --> e : #(sites (ent k) (site s.x) ∩ ups g.κ) = em (ent k) ∧ (em (ent k) = 2 ∨ #(ups g.κ) ≤ 12)
    --> r : em (ent k) = 2 * (7 + i - 5)
    simpa only [e.1, r, mul_right_comm 2 _ 16, Nat.reduceMul] using q.2
  --> ⊢ ↑(R * 43243200) * … ≤ ∑ i ∈ range 11, ↑(chance (t * 16 + i)) * ((-1) ^ s.sg * ↑s.c * ↑(R * plan (t * 16 + i)) / 2 ^ 46 * if i < 7 then ∑ u ∈ range (kstart (i + 1) - kstart i), routed (ups g.κ) (site s.x) O 0 (unit (kstart i + u)) else ∑ i_1 ∈ range NE, ↑(emass (ent i_1)) * routed (ups g.κ) (site s.x) O (2 * (i - 5)) i_1)
  rw [sum_slice, sum_range_add _ 7 4, mul_add, mul_add]
  apply add_le_add
  --> ⊢ ↑(R * 43243200) * ((-1) ^ s.sg * ↑s.c * slice (ups g.κ) (site s.x) O 0) ≤ ∑ x ∈ range 7, ↑(chance (t * 16 + x)) * ((-1) ^ s.sg * ↑s.c * ↑(R * plan (t * 16 + x)) / 2 ^ 46 * if x < 7 then ∑ u ∈ range (kstart (x + 1) - kstart x), routed (ups g.κ) (site s.x) O 0 (unit (kstart x + u)) else ∑ i ∈ range NE, ↑(emass (ent i)) * routed (ups g.κ) (site s.x) O (2 * (x - 5)) i)
  · have := hits_unit NS.zero_le (by simp) (routed (ups g.κ) (site s.x) O 0)
    --> this : ∑ u ∈ range (su NS - su 0), routed (ups g.κ) (site s.x) O 0 ((fun u => unit (su 0 + u)) u) = ∑ i ∈ Ico (sk 0) (sk NS), ↑((fun k => emass (ent k)) i) * routed (ups g.κ) (site s.x) O 0 i
    simp only [ck_segs.1, ck_segs.2.1, sk_last, ← range_eq_Ico, ← k7, Nat.sub_zero, zero_add, ri.sum_all k0] at this
    --> this : ∑ s_1 ∈ range 7, ∑ t ∈ range (kstart (s_1 + 1) - kstart s_1), routed (ups g.κ) (site s.x) O 0 (unit (kstart s_1 + t)) = ∑ x ∈ range NE, ↑(emass (ent x)) * routed (ups g.κ) (site s.x) O 0 x
    rw [slice, ← this, sum_div, mul_sum, mul_sum]
    --> ⊢ ∑ i ∈ range 7, ↑(R * 43243200) * ((-1) ^ s.sg * ↑s.c * ((∑ t ∈ range (kstart (i + 1) - kstart i), routed (ups g.κ) (site s.x) O 0 (unit (kstart i + t))) / 2 ^ 40)) ≤ …
    refine sum_le_sum fun k h => le_of_eq ?_
    --> k : ℕ;  h : k ∈ range 7  ⊢ (long)
    rw [mem_range] at h
    --> h : k < 7  ⊢ (long)
    push_cast [if_pos h]
    --> ⊢ ↑R * 43243200 * ((-1) ^ s.sg * ↑s.c * ((∑ t ∈ range (kstart (k + 1) - kstart k), routed (ups g.κ) (site s.x) O 0 (unit (kstart k + t))) / 2 ^ 40)) = ↑(chance (t * 16 + k)) * ((-1) ^ s.sg * ↑s.c * (↑R * ↑(plan (t * 16 + k))) / 2 ^ 46 * ∑ t ∈ range (kstart (k + 1) - kstart k), routed (ups g.κ) (site s.x) O 0 (unit (kstart k + t)))
    have := cp k (by omega) (p k h).1
    --> this : ↑(chance (t * 16 + k)) * ↑(plan (t * 16 + k)) = 2767564800
    clear * - this; grind
  rw [mul_sum, mul_sum]
  refine sum_le_sum fun i h => le_of_eq ?_
  --> i : ℕ;  h : i ∈ range 4
  --> ⊢ ↑(R * 43243200) * ((-1) ^ s.sg * ↑s.c * slice (ups g.κ) (site s.x) O (2 * i + 4)) = ↑(chance (t * 16 + (7 + i))) * ((-1) ^ s.sg * ↑s.c * ↑(R * plan (t * 16 + (7 + i))) / 2 ^ 46 * if 7 + i < 7 then ∑ u ∈ range (kstart (7 + i + 1) - kstart (7 + i)), routed (ups g.κ) (site s.x) O 0 (unit (kstart (7 + i) + u)) else ∑ i_1 ∈ range NE, ↑(emass (ent i_1)) * routed (ups g.κ) (site s.x) O (2 * (7 + i - 5)) i_1)
  rw [mem_range] at h
  --> h : i < 4
  rw [if_neg (by simp), show 2 * (7 + i - 5) = 2 * i + 4 by omega, slice]
  --> ⊢ ↑(R * 43243200) * ((-1) ^ s.sg * ↑s.c * ((∑ k ∈ range NE, ↑(emass (ent k)) * routed (ups g.κ) (site s.x) O (2 * i + 4) k) / 2 ^ 40)) = ↑(chance (t * 16 + (7 + i))) * (… * ∑ i_1 ∈ range NE, ↑(emass (ent i_1)) * routed (ups g.κ) (site s.x) O (2 * i + 4) i_1)
  replace q := q i h
  --> q : if pulled (2 * i + 4) s.a then 172972800 % plan (t * 16 + (7 + i)) = 0 ∧ worstOk t 15 (7 + i) (binom ((2 * i + 4) * 16 + s.a) * cap (2 * i + 4)) (2 * i + 4) (2 * i + 4) else plan (t * 16 + (7 + i)) = 0
  split_ifs at q with pl
  --> pl : pulled (2 * i + 4) s.a
  --> q : 172972800 % plan (t * 16 + (7 + i)) = 0 ∧ worstOk t 15 (7 + i) (binom ((2 * i + 4) * 16 + s.a) * cap (2 * i + 4)) (2 * i + 4) (2 * i + 4)
  · have := cp _ (by omega) q.1
    --> this : ↑(chance (t * 16 + (7 + i))) * ↑(plan (t * 16 + (7 + i))) = 2767564800
    push_cast; clear * - this; /-> ⊢ ↑R * 43243200 * … = ↑(chance (t * 16 + (7 + i))) * ((-1) ^ s.sg * ↑s.c * (↑R * ↑(plan (t * 16 + (7 + i)))) / 2 ^ 46 * ∑ k ∈ range NE, ↑(emass (ent k)) * routed (ups g.κ) (site s.x) O (2 * i + 4) k) -/ grind
  --> pl : ¬pulled (2 * i + 4) s.a;  q : plan (t * 16 + (7 + i)) = 0
  rw [sum_eq_zero fun k lk => ?_]; /-> ⊢ ↑(R * 43243200) * ((-1) ^ s.sg * ↑s.c * (0 / 2 ^ 40)) = ↑(chance (t * 16 + (7 + i))) * (… * 0) -/ simp
  --> k : ℕ;  lk : k ∈ range NE  ⊢ ↑(emass (ent k)) * routed (ups g.κ) (site s.x) O (2 * i + 4) k = 0
  have le := (entry_le rd ft (ent_mem lk) (x := site s.x) rfl).1
  --> le : #(sites (ent k) (site s.x) ∩ ups g.κ) ≤ s.a ∧ #(sites (ent k) (site s.x) ∩ ups g.κ) ≤ em (ent k)
  rw [routed, if_neg (by rw [route, rd.1.cards.1]; clear * - le pl; grind [pulled]), mul_zero]
end

end
end Dimer
end

section -- A.Walk

set_option backward.isDefEq.respectTransparency false
namespace Dimer
noncomputable section
open Finset Numerics Chance
variable [Geo] {O : 𝕆} {g : Gh} {l : List ℕ} {u y : ℕ} {n : Cap} {s : St} {go : St → ℕ} {val : ℝ}

theorem Worth.less {w} (h : Worth s w) (k : val ≤ w) : Worth s val := by
  cases h with
  --> g✝ : Gh;  O✝ : 𝕆;  m : s.mode = 0;  c : Conc s g✝ g✝.A;  o : Den (four s.D) s.ns g✝ 0 O✝
  --> f : fro O✝ ≤ fx s.nb;  l : w ≤ (-1) ^ s.sg * ↑s.c * avg O✝
  | node m c o f l => exact .node m c o f (k.trans l)
  --> g✝ : Gh;  l✝ : List ℕ;  O✝ : 𝕆;  m : s.mode = 1;  r : Ready s g✝ l✝ O✝
  --> l : w ≤ (-1) ^ s.sg * (↑s.c * avg (num (site s.x) * O✝) + (↑s.cc - ↑s.c) * slice (ups g✝.κ) (site s.x) O✝ 2)
  | loop m r l => exact .loop m r (k.trans l)
  --> g✝ : Gh;  O✝ : 𝕆;  m : s.mode = 2;  c : Conc s g✝ g✝.A;  e : Ent s.p;  x : Safe s.x
  --> q : 0 < s.q ∧ s.q ≤ em s.p
  --> o : Pend (s.ns - em s.p) (fun x => pos s.x + arm s.p x) s.q (Den (four s.D) s.ns g✝) O✝
  --> f : fro O✝ ≤ fx s.nb;  l : w ≤ (-1) ^ s.sg * ↑s.c * avg O✝
  | insert m c e x q o f l => exact .insert m c e x q o f (k.trans l)
  --> H✝ : List ℕ;  m : s.mode = 3;  p : Pk s.H H✝;  e : Pk s.A [] ∧ Pk s.B [] ∧ Pk s.I []
  --> h : ∀ v ∈ H✝, isSite v
  --> z : H✝.length = s.h ∧ s.a = 0 ∧ s.b = 0 ∧ s.ni = 0 ∧ s.nb = 1048576 ∧ s.D 0 = 0 ∧ s.D 2 = 0
  --> l : w ≤ (-1) ^ s.sg * ↑s.c * (1 - avg (holesOp H✝))
  | holes m p e h z l => exact .holes m p e h z (k.trans l)

theorem holesOp_sh : holesOp l ∈ Sh (kon (l.map pos).toFinset false false) := by
  induction l with
  --> ⊢ holesOp [] ∈ Sh (kon (List.map pos []).toFinset false false)
  | nil => exact sh_congr sh_one (by simp [kon])
  --> v : ℕ;  ih : holesOp l ∈ Sh (kon (List.map pos l).toFinset false false)
  --> ⊢ holesOp (v :: l) ∈ Sh (kon (List.map pos (v :: l)).toFinset false false)
  | cons v l ih => exact sh_congr (sh_mul (sh_E (pos v) none none) ih) fun x => by simp only [kmul, kon, List.map_cons, List.toFinset_cons]; /-> x : Pt  ⊢ Option.merge (fun a b => (a.1, b.2)) (if x ∈ {pos v} then some (none.isSome, none.isSome) else none) (if x ∈ (List.map pos l).toFinset then some (false, false) else none) = if x ∈ insert (pos v) (List.map pos l).toFinset then some (false, false) else none -/ grind

theorem kon_holes (S : Finset Pt) : ups (kon S false false) = ∅ ∧ dns (kon S false false) = ∅ := by simp [ups, dns, kon, apply_ite (Option.any _)]
theorem avg_sq (O) : avg (star O * O) = ‖O * Ψ‖ ^ 2 := by rw [sq_norm, inner_mul, avg_eq, mul_assoc]
theorem avg_one : avg 1 = 1 := by simp [avg_eq, trial]
theorem num_num (x : Pt) : num x * num x = num x := by simp [num, sum_mul, mul_sum]
theorem avg_num_le (x O) : |avg (num x * O)| ≤ fro O := by
  have : ‖num x * Ψ‖ ^ 2 + ‖hole(x) * Ψ‖ ^ 2 = 1 ^ 2 := by simp [← avg_sq, num_num]; /-> ⊢ avg (num x) + avg hole(x) = 1 -/ simp [hole_eq, avg_one]
  grw [avg_eq, mul_assoc, ← star_num, ← inner_mul, abs_real_inner_le_norm, norm_mul_fro O,
    le_of_sq_le_sq (le_of_add_le_of_nonneg_left this.le (sq_nonneg _)) zero_le_one]
  --> ⊢ 1 * (fro O * ‖Ψ‖) ≤ fro O
  simp [trial]
theorem avg_holes : 0 ≤ avg (holesOp l) ∧ avg (holesOp l) ≤ 1 := by
  have : star (holesOp l) * holesOp l = holesOp l := star_holesOp.symm ▸ List.prod_induction (· * holesOp l = holesOp l) (by simp +contextual [mul_assoc])
    (one_mul _) (List.forall_mem_map.2 fun v m => sh_empty holesOp_sh (by simp [kon_holes]) (by simp [kon, -List.mem_map, List.mem_map_of_mem m]))
  exact ⟨by rw [← this, avg_sq]; positivity, le_of_abs_le ((avg_le _).trans fro_holesOp)⟩
theorem hits_id (n) : Hits n id (range n) fun _ => 1 := by simp [Hits]

theorem one_sub_holes : 1 - holesOp l = ∑ i ∈ range l.length, num (pos (at0 l i)) * holesOp (l.take i) := by
  rw [← star_holesOp, ← star_one, ← star_sub, star_eq_iff_star_eq]
  --> ⊢ star (∑ i ∈ range l.length, num (pos (at0 l i)) * holesOp (List.take i l)) = 1 - holesOp l
  simp only [star_sum, star_mul, star_holesOp, star_num]
  --> ⊢ ∑ x ∈ range l.length, holesOp (List.take x l) * num (pos (at0 l x)) = 1 - holesOp l
  induction l with
  --> ⊢ ∑ x ∈ range [].length, holesOp (List.take x []) * num (pos (at0 [] x)) = 1 - holesOp []
  | nil => simp [holesOp]
  --> v : ℕ;  ih : ∑ x ∈ range l.length, holesOp (List.take x l) * num (pos (at0 l x)) = 1 - holesOp l
  --> ⊢ ∑ x ∈ range (v :: l).length, holesOp (List.take x (v :: l)) * num (pos (at0 (v :: l) x)) = 1 - holesOp (v :: l)
  | cons v l ih => simp [sum_range_succ', holesOp_cons, mul_assoc, ← mul_sum, ih, mul_sub, hole_eq, holesOp.eq_1 []]; /-> ⊢ 1 - num (pos v) - (1 - num (pos v)) * holesOp l + num (pos v) = 1 - (1 - num (pos v)) * holesOp l -/ abel

theorem hunch_ok {j w h sg R k : ℕ} (p : 0 < R) (l : h ≤ R) :
    Spends (fun i => j ≤ i ∧ i < j + 2) (k * hunchCost w h sg R) 0 fun d => k * R * 65536 * hunch d j w h sg R := by
  obtain ⟨a, b, e, c⟩ : ∃ a b : ℝ, (∀ v ≤ 64, (if sg % 2 = 0 then v else 64 - v : ℕ) = a + b * v) ∧
      a * R * 65536 + b * (∑ i ∈ range h, guesses (mark w i) : ℕ) ≤ hunchCost w h sg R := by
    rw [hunchCost_eq]; generalize ∑ i ∈ range h, guesses _ = v; split
    --> v : ℕ;  h✝ : sg % 2 = 0
    --> ⊢ ∃ a b, (∀ v ≤ 64, ↑v = a + b * ↑v) ∧ a * ↑R * 65536 + b * ↑v ≤ ↑((fun v => v) v)
    · exact ⟨0, 1, by simp⟩
    --> v : ℕ;  h✝ : ¬sg % 2 = 0
    --> ⊢ ∃ a b, (∀ v ≤ 64, ↑(64 - v) = a + b * ↑v) ∧ a * ↑R * 65536 + b * ↑v ≤ ↑((fun v => R * 4194304 - v) v)
    have := (Nat.cast_le (α := ℝ)).2 (le_tsub_add (b := R * 4194304) (a := v))
    --> this : ↑(R * 4194304) ≤ ↑(R * 4194304 - v + v)
    exact ⟨64, -1, fun v l => by rw [Nat.cast_sub l]; push_cast; ring, by push_cast at this; /-> this : ↑R * 4194304 ≤ ↑(R * 4194304 - v) + ↑v  ⊢ 64 * ↑R * 65536 + -1 * ↑v ≤ ↑((fun v => R * 4194304 - v) v) -/ linarith only [this]⟩
  have z {I} (v : ℕ) (l : v ≤ 64) : Spends I 0 (-(k * R * 65536) * (a + b * v)) fun _ => k * R * 65536 * if sg % 2 = 0 then v else 64 - v :=
    .const (by rw [Nat.cast_mul, e v l]; /-> I : ℕ → Prop;  v : ℕ;  l : v ≤ 64  ⊢ ↑(k * R * 65536) * (a + b * ↑v) + -(↑k * ↑R * 65536) * (a + b * ↑v) ≤ ↑0 -/ same)
  --> z : ∀ {I : ℕ → Prop}, ∀ v ≤ 64, Spends I 0 (-(↑k * ↑R * 65536) * (a + b * ↑v)) fun x => k * R * 65536 * if sg % 2 = 0 then v else 64 - v
  simp only [hunch_eq]
  --> ⊢ Spends (fun i => j ≤ i ∧ i < j + 2) (k * hunchCost w h sg R) 0 fun d => k * R * 65536 * if sg % 2 = 0 then if h ≤ randint d (j + 1) R then 0 else guessed (part d j) (mark w (randint d (j + 1) R)) else 64 - if h ≤ randint d (j + 1) R then 0 else guessed (part d j) (mark w (randint d (j + 1) R))
  hoist randint d _ R
  --> ⊢ Spends (fun i => j ≤ i ∧ i < j + 2) (k * hunchCost w h sg R) 0 (andThen (fun d => randint d (j + 1) R) fun u d => k * R * 65536 * if sg % 2 = 0 then if h ≤ u then 0 else guessed (part d j) (mark w u) else 64 - if h ≤ u then 0 else guessed (part d j) (mark w u))
  refine .mono (c := 0) (w := -k * (a * R * 65536 + b * (∑ i ∈ range h, guesses (mark w i) : ℕ))) ?_ (by grw [Nat.cast_mul, ← c]; /-> ⊢ ↑0 - -↑k * (a * ↑R * 65536 + b * ↑(∑ i ∈ range h, guesses (mark w i))) ≤ ↑k * (a * ↑R * 65536 + b * ↑(∑ i ∈ range h, guesses (mark w i))) - 0 -/ same)
  --> ⊢ Spends (fun i => j ≤ i ∧ i < j + 2) 0 (-↑k * (a * ↑R * 65536 + b * ↑(∑ i ∈ range h, guesses (mark w i)))) …
  refine .draw (· = j) (fun i => -(k * R) * (a * 65536 + b * if h ≤ i then 0 else (guesses (mark w i) : ℝ))) p (fun i _ => ?_) ?_
  swap
  --> ⊢ ↑R * … ≤ ∑ u ∈ range R, -(↑k * ↑R) * (a * 65536 + b * if h ≤ u then 0 else ↑(guesses (mark w u)))
  · rw [← mul_sum, sum_add_distrib, sum_const, card_range, ← mul_sum, eventually_constant_sum (fun _ k => if_pos k) l, sum_ite_of_false (by simp)]; /-> ⊢ … ≤ -(↑k * ↑R) * (R • (a * 65536) + b * ∑ x ∈ range h, ↑(guesses (mark w x))) -/ same
  --> i : ℕ;  x✝ : i < R
  --> ⊢ Spends (fun x => x = j) 0 (-(↑k * ↑R) * (a * 65536 + b * if h ≤ i then 0 else ↑(guesses (mark w i)))) fun d => k * R * 65536 * if sg % 2 = 0 then if h ≤ i then 0 else guessed (part d j) (mark w i) else 64 - if h ≤ i then 0 else guessed (part d j) (mark w i)
  by_cases n : h ≤ i <;> simp only [n, if_true, if_false, guessed]
  --> n : h ≤ i
  --> ⊢ Spends (fun x => x = j) 0 (-(↑k * ↑R) * (a * 65536 + b * 0)) fun d => k * R * 65536 * if sg % 2 = 0 then 0 else 64 - 0
  · exact (z 0 (by simp)).less (by same)
  --> n : ¬h ≤ i
  --> ⊢ Spends (fun x => x = j) 0 (-(↑k * ↑R) * (a * 65536 + b * ↑(guesses (mark w i)))) fun d => k * R * 65536 * if sg % 2 = 0 then min (guess (mark w i) (randint (part d j) 4 256) (randint (part d j) 2 256)) 64 else 64 - min (guess (mark w i) (randint (part d j) 4 256) (randint (part d j) 2 256)) 64
  generalize mark w i = m
  --> m : ℕ
  --> ⊢ Spends (fun x => x = j) 0 (-(↑k * ↑R) * (a * 65536 + b * ↑(guesses m))) fun d => k * R * 65536 * if sg % 2 = 0 then min (guess m (randint (part d j) 4 256) (randint (part d j) 2 256)) 64 else 64 - min (guess m (randint (part d j) 4 256) (randint (part d j) 2 256)) 64
  refine .part (J := fun _ => True) (f := andThen (randint · 4 256) fun u => andThen (randint · 2 256) fun v _ => k * R * 65536 * if sg % 2 = 0 then min (guess m u v) 64 else 64 - min (guess m u v) 64) ?_ rfl
  --> ⊢ Spends (fun x => True) 0 … (andThen (fun x => randint x 4 256) fun u => andThen (fun x => randint x 2 256) fun v x => k * R * 65536 * if sg % 2 = 0 then min (guess m u v) 64 else 64 - min (guess m u v) 64)
  refine .draw (· = 2) (fun u => (∑ v ∈ range 256, -(k * R * 65536) * (a + b * (min (guess m u v) 64 : ℕ))) / 256) (by simp)
    (fun u _ => .draw (fun _ => False) _ (by simp) (fun v _ => z _ (min_le_right ..)) (by same) (by simp)) ?_ (by simp)
  --> ⊢ ↑256 * … ≤ ∑ u ∈ range 256, (∑ v ∈ range 256, -(↑k * ↑R * 65536) * (a + b * ↑(min (guess m u v) 64))) / 256
  simp only [guesses_eq, ← sum_div, ← mul_sum, sum_add_distrib, sum_const, card_range]; /-> ⊢ ↑256 * (-(↑k * ↑R) * (a * 65536 + b * ↑(∑ u ∈ range 256, ∑ v ∈ range 256, min (guess m u v) 64))) ≤ -(↑k * ↑R * 65536) * (256 • 256 • a + b * ∑ i ∈ range 256, ∑ i_1 ∈ range 256, ↑(min (guess m i i_1) 64)) / 256 -/ same

theorem fine_one {F q} : Fine 0 F 1 q := ⟨.of_eq sv_one, by simp, fun _ => rfl⟩

section
variable (G : Go n go) (ft : Fits n s) (lv : val ≤ s.bud)
include G ft lv

theorem node_ok (m : s.mode = 0) (cn : Conc s g g.A) (o : Den (four s.D) s.ns g 0 O) (f : fro O ≤ fx s.nb) (l : val ≤ (-1) ^ s.sg * s.c * avg O) :
    Spends (s.j ≤ ·) s.bud val fun d => node n go {s with d} := by
  have up : Spends (s.j ≤ ·) s.bud val fun d => giveUp {s with d} :=
    .sub (c := scale s.c (mulup s.nb (AB s.a s.b))) lv (by grw [l, signed_le _ ((cn.size o.sh).avg_le (roomy ft)), f, mulup_ge, scale_ge])
  obtain ⟨la, lb, lh, li⟩ := cn.len
  --> la : g.A.length = s.a;  lb : g.B.length = s.b;  lh : g.H.length = s.h;  li : g.I.length = s.ni
  refine .ite (p := s.a + s.b = 0) (fun z => ?_) fun _ => ?_
  swap
  --> x✝ : ¬s.a + s.b = 0  ⊢ (long)
  · dsimp -zeta +instances only
    extract_lets v x A
    --> v x : ℕ;  A : ℕ → ℕ;  p✝ : ℕ  ⊢ (long)
    refine .ite (fun _ => G.call (roomy ft) lv (.node (g := g.adj) m ⟨cn.wf.adj, cn.B, cn.A, cn.H, cn.I, lb, la, lh, li⟩ o.adj
      (by rwa [fro_star]) (by rwa [avg_star]))) fun _ => .ite (fun _ => up) fun h => ?_
    --> x✝ : ¬(s.a = 0 ∨ s.b ≠ 0 ∧ s.b < s.a);  h : ¬safe (x % 16384) ≠ 1
    --> ⊢ Spends (fun x => s.j ≤ x) s.bud val fun d => go { f := s.f, d := d, j := s.j, bud := s.bud, mode := 1, x := x, p := p✝, q := Numerics.grade v p✝ s.a s.b s.ni (s.D 0), c := s.c, cc := s.c, sg := s.sg, nb := s.nb, a := s.a, b := s.b, h := s.h, ni := s.ni, ns := s.ns, D := s.D, A := A, B := s.B, H := s.H, I := s.I }
    have sf := safe_of (not_not.1 h)
    --> sf : Safe (x % 16384)
    have le : g.A.length ≤ 3 * n.A := roomy ft
    have e : x = _ := cn.A.nth le _
    --> e : x = at0 g.A (v % 64)
    have p := at0_perm (l := g.A) (i := v % 64) (not_le.1 fun k => by simpa [e, at0_out k] using sf.site.lt)
    --> p : g.A.Perm (at0 g.A (v % 64) :: g.A.eraseIdx (v % 64))
    have k := cn.A.erase le (v % 64)
    --> k : Pk (erase n.A s.A (v % 64)) (g.A.eraseIdx (v % 64))
    have u := sh_num o.sh (e ▸ (cn.wf.A.perm p).head.1)
    --> u : num (site x) * O = O
    refine G.call (roomy ft) lv (.loop rfl ⟨cn.front p k, o.perm p, f, sf, .inr (e ▸ rfl),
      k.scan (f := fun _ y => pairMass (delta _ y)) ((List.length_eraseIdx_le ..).trans le) fun _ => sf.zero, ?_⟩ (by simpa [u, ← mul_assoc]))
    exact u.symm ▸ (cn.size o.sh).avg_le (roomy ft)
  --> z : s.a + s.b = 0  ⊢ Spends (fun x => s.j ≤ x) s.bud val fun d => close n go …
  have nil : g.A = [] ∧ g.B = [] := by simpa [← la, ← lb] using z
  inside close
  --> inst : Geo;  e : Ev;  v c cost : ℕ  ⊢ (long)
  refine .ite (fun _ => up) fun h => .ite (fun _ => up) fun b => ?_
  --> h : ¬(40 < s.ns ∨ 20 < s.ni ∨ 11 < s.ni ∧ dear s.c s.nb s.ni s.ns ≠ 0);  b : ¬s.bud < cost
  --> ⊢ Spends (fun x => s.j ≤ x) s.bud val fun d => go { f := s.f, d := d, j := s.j, bud := s.bud - cost + if (s.sg + v) % 2 = 0 then 0 else c, mode := 3, x := s.x, p := s.p, q := s.q, c := c, cc := s.cc, sg := (s.sg + v + 1) % 2, nb := 1048576, a := s.a, b := s.b, h := s.h, ni := 0, ns := 0, D := fun p => 0, A := s.A, B := s.B, H := s.H, I := fun t => 0 }
  have eq := o.eq (by omega)
  --> eq : O = net (holesOp g.H) g.legs fun E => hist g.K g.I s.ns (0 1 + E)
  have gd := o.good (by omega)
  --> gd : Every g.legs fun E => Good (four s.D) g.K g.I s.ns (0 + E) ∧ ∀ (π : S3), (0 + E) π 2 < 3 ^ s.ns
  simp only [Gh.legs, nil, List.map_nil, List.append_nil, net, Every, add_zero] at eq gd
  --> eq : O = hist g.K g.I s.ns (0 1) • holesOp g.H
  --> gd : Good (four s.D) g.K g.I s.ns 0 ∧ ∀ (π : S3), 0 π 2 < 3 ^ s.ns
  have nr : Near v (hist g.K g.I s.ns 0) (100 * 3 ^ s.ni) := by
    simp only [v, e, cn.I.cut (n := n.I) (roomy ft), ← li, List.length_eq_zero_iff]
    --> ⊢ Near (if g.I = [] then leaf s.D fun p => 0 else if g.I.length ≤ 9 then evSmall' { n := g.I.length, seen := 0, ns := s.ns, C := fun p => 0, D := s.D, I := s.I } else evBig' { n := g.I.length, seen := 0, ns := s.ns, C := fun p => 0, D := s.D, I := s.I }) (hist g.K g.I s.ns 0) (100 * 3 ^ g.I.length)
    split_ifs with a b
    --> a : g.I = []  ⊢ Near (leaf s.D fun p => 0) (hist g.K g.I s.ns 0) (100 * 3 ^ g.I.length)
    · rw [a] at gd ⊢; /-> gd : Good (four s.D) g.K [] s.ns 0 ∧ ∀ (π : S3), 0 π 2 < 3 ^ s.ns  ⊢ Near (leaf s.D fun p => 0) (hist g.K [] s.ns 0) (100 * 3 ^ [].length) -/ exact leaf_near gd.1
    --> a : ¬g.I = [];  b : g.I.length ≤ 9  ⊢ Near (evSmall' …) (hist g.K g.I s.ns 0) (100 * 3 ^ g.I.length)
    · exact evSmall_near b a _ _ _ _ _ cn.I gd.1 fun _ _ => rfl
    --> a : ¬g.I = [];  b : ¬g.I.length ≤ 9  ⊢ Near (evBig' …) (hist g.K g.I s.ns 0) (100 * 3 ^ g.I.length)
    · exact evBig_near (by omega) a _ _ _ _ _ cn.I gd.1 fun _ _ => rfl
  rw [eq, map_smul, smul_eq_mul, Pi.zero_apply] at l
  --> l : val ≤ (-1) ^ s.sg * ↑s.c * (hist g.K g.I s.ns 0 * avg (holesOp g.H))
  generalize hist _ _ _ _ = x at l nr
  --> x : ℝ;  l : val ≤ (-1) ^ s.sg * ↑s.c * (x * avg (holesOp g.H));  nr : Near v x (100 * 3 ^ s.ni)
  have p : |avg (holesOp g.H)| ≤ 1 := (avg_le _).trans fro_holesOp
  have key : val ≤ (-1) ^ (s.sg + v) * c * avg (holesOp g.H) + (mulhi 67108864 s.c (100 * pow3 s.ni) + 4) := by
    have a := round_le (s.sg + v) p (mulhi_near 67108864 s.c (v / 2)) le_rfl
    --> a : (-1) ^ (s.sg + v) * (↑s.c * ↑(v / 2) / ↑67108864 ^ 2) * avg (holesOp g.H) - 2 * 1 ≤ (-1) ^ (s.sg + v) * ↑(mulhi 67108864 s.c (v / 2)) * avg (holesOp g.H)
    have b := signed_le (c := s.c) s.sg (show |(x - sv v) * avg (holesOp g.H)| ≤ 100 * 3 ^ s.ni / 2 ^ 52 by grw [abs_mul, p, mul_one, abs_sub_comm]; /-> ⊢ |sv v - x| ≤ 100 * 3 ^ s.ni / 2 ^ 52 -/ exact nr)
    --> b : (-1) ^ s.sg * ↑s.c * ((x - sv v) * avg (holesOp g.H)) ≤ ↑s.c * (100 * 3 ^ s.ni / 2 ^ 52)
    have d := (mulhi_near 67108864 s.c (100 * pow3 s.ni)).2
    --> d : ↑s.c * ↑(100 * pow3 s.ni) / ↑67108864 ^ 2 ≤ ↑(mulhi 67108864 s.c (100 * pow3 s.ni)) + 2
    push_cast [pow3_eq (n := s.ni) (by omega), sv, c] at a b d ⊢
    --> a : (-1) ^ (s.sg + v) * (↑s.c * ↑(v / 2) / 67108864 ^ 2) * avg (holesOp g.H) - 2 * 1 ≤ …
    --> b : (-1) ^ s.sg * ↑s.c * ((x - (-1) ^ v * (↑(v / 2) / 2 ^ 52)) * avg (holesOp g.H)) ≤ ↑s.c * (100 * 3 ^ s.ni / 2 ^ 52)
    --> d : ↑s.c * (100 * 3 ^ s.ni) / 67108864 ^ 2 ≤ ↑(mulhi 67108864 s.c (100 * 3 ^ s.ni)) + 2
    --> ⊢ val ≤ (-1) ^ (s.sg + v) * ↑(mulhi 67108864 s.c (v / 2)) * avg (holesOp g.H) + (↑(mulhi 67108864 s.c (100 * 3 ^ s.ni)) + 4)
    linear_combination l + a + b + d
  have bud : (s.bud - cost + if (s.sg + v) % 2 = 0 then 0 else c : ℕ) + (-1) ^ (s.sg + v) * c + (mulhi 67108864 s.c (100 * pow3 s.ni) + 4 : ℝ) = s.bud := by
    rw [Nat.cast_add, Nat.cast_sub (not_lt.1 b), ← sign_mod]
    --> ⊢ ↑s.bud - ↑cost + ↑(if (s.sg + v) % 2 = 0 then 0 else c) + (-1) ^ ((s.sg + v) % 2) * ↑c + … = ↑s.bud
    obtain e | e := Nat.mod_two_eq_zero_or_one (s.sg + v) <;> simp [cost, e] <;> ring
  refine .mono (G.call (b := s.bud - cost + if (s.sg + v) % 2 = 0 then 0 else c) (roomy ft) ?_ (.holes rfl cn.H ⟨nil.1 ▸ cn.A, nil.2 ▸ cn.B, .nil⟩
    (cn.wf.H · · |>.1) ⟨lh, by simpa using z⟩ le_rfl)) ?_ <;> dsimp only
  --> ⊢ (-1) ^ ((s.sg + v + 1) % 2) * ↑c * (1 - avg (holesOp g.H)) ≤ ↑(s.bud - cost + if (s.sg + v) % 2 = 0 then 0 else c)
  · have := (avg_holes (l := g.H)).1
    --> this : 0 ≤ avg (holesOp g.H)
    split_ifs with e
    --> e : (s.sg + v) % 2 = 0
    --> ⊢ (-1) ^ ((s.sg + v + 1) % 2) * ↑c * (1 - avg (holesOp g.H)) ≤ ↑(s.bud - cost + 0)
    · rw [show (s.sg + v + 1) % 2 = 1 by omega]
      --> ⊢ (-1) ^ 1 * ↑c * (1 - avg (holesOp g.H)) ≤ ↑(s.bud - cost + 0)
      exact (mul_nonpos_of_nonpos_of_nonneg (by simp) (sub_nonneg.2 (le_of_abs_le p))).trans (Nat.cast_nonneg _)
    --> e : ¬(s.sg + v) % 2 = 0
    --> ⊢ (-1) ^ ((s.sg + v + 1) % 2) * ↑c * (1 - avg (holesOp g.H)) ≤ ↑(s.bud - cost + c)
    · grw [show (s.sg + v + 1) % 2 = 0 by omega, ← this]; /-> ⊢ (-1) ^ 0 * ↑c * (1 - 0) ≤ ↑(s.bud - cost + c) -/ simp
  --> ⊢ ↑(s.bud - cost + if (s.sg + v) % 2 = 0 then 0 else c) - (-1) ^ ((s.sg + v + 1) % 2) * ↑c * (1 - avg (holesOp g.H)) ≤ ↑s.bud - val
  rw [sign_mod]
  --> ⊢ … - (-1) ^ (s.sg + v + 1) * ↑c * (1 - avg (holesOp g.H)) ≤ ↑s.bud - val
  linear_combination key + bud

theorem loop_ok (m : s.mode = 1) (rd : Ready s g l O)
    (le : val ≤ (-1) ^ s.sg * (s.c * avg (num (site s.x) * O) + (s.cc - s.c) * slice (ups g.κ) (site s.x) O 2)) :
    Spends (s.j ≤ ·) s.bud val fun d => loop n go {s with d} := by
  inside loop fee tableOf
  --> inst : Geo;  t whole child pairs w worst : ℕ;  pending : ℕ → ℕ → ℕ;  cb cc rest Rc c con Rb : ℕ
  --> ⊢ (long)
  have S := slice_two_le rd ft
  --> S : |slice (ups g.κ) (site s.x) O 2| ≤ fx (mulup (mulup (mulup s.nb 1816187) (AB (s.a - 2) s.b)) (s.p / 1048576 + 1))
  --> ⊢ (long)
  let V (c cc : ℕ) := (-1) ^ s.sg * (c * avg (num (site s.x) * O) + (cc - c) * slice (ups g.κ) (site s.x) O 2)
  have pe c cc : V c cc ≤ pending c cc := by
    unfold V pending; split_ifs with z
    --> z : c + cc = 0
    --> ⊢ (-1) ^ s.sg * (↑c * avg (num (site s.x) * O) + (↑cc - ↑c) * slice (ups g.κ) (site s.x) O 2) ≤ ↑0
    · simp [Nat.add_eq_zero_iff.1 z]
    --> z : ¬c + cc = 0
    --> ⊢ (-1) ^ s.sg * (↑c * avg (num (site s.x) * O) + (↑cc - ↑c) * slice (ups g.κ) (site s.x) O 2) ≤ ↑(scale c whole + scale (c - cc + (cc - c)) pairs)
    grw [Nat.cast_add, ← scale_ge, ← scale_ge, le_abs_self ((-1) ^ _ * _), abs_mul, abs_add_le, abs_mul, abs_mul, S, rd.2.2.2.le, rd.2.2.1, mulup_ge]
    --> ⊢ |(-1) ^ s.sg| * (|↑c| * fx (mulup s.nb (AB s.a s.b)) + |↑cc - ↑c| * fx (mulup (mulup (mulup s.nb 1816187) (AB (s.a - 2) s.b)) (s.p / 1048576 + 1))) ≤ ↑c * fx whole + ↑(c - cc + (cc - c)) * fx pairs
    obtain h | h := le_total c cc <;> simp [h, abs_of_nonneg, abs_of_nonpos] <;> rfl
  refine .ite (fun _ => .sub lv (le.trans (pe ..))) fun h => ?_
  --> h : ¬(s.bud < rest + con + scale cb (mulup s.nb (Rb * w / 16 + 1)) + (s.nb / 131072 + 1) ∨ plan (t * 16 + 11) = 0)
  --> ⊢ (long)
  obtain ⟨h, z⟩ := not_or.1 h
  --> h : ¬s.bud < rest + con + scale cb (mulup s.nb (Rb * w / 16 + 1)) + (s.nb / 131072 + 1)
  --> z : ¬plan (t * 16 + 11) = 0  ⊢ (long)
  have lc : (-1) ^ s.sg * cc * slice (ups g.κ) (site s.x) O 2 ≤ con := (signed_le _ S).trans (scale_ge ..)
  have a : cb ≤ s.c := min_le_left ..
  have b : cc ≤ s.cc := min_le_left ..
  have lr : _ ≤ (rest : ℝ) := pe ..
  --> lr : V (s.c - cb) (s.cc - cc) ≤ ↑rest  ⊢ (long)
  have lb : 16 ≤ Rb := le_max_left ..
  have lR : s.p ≤ Rc := le_max_left ..
  clear_value Rb con Rc rest cc cb
  clear! pending worst
  refine .mono (c := s.bud - rest - con + con + rest) (w := (-1) ^ s.sg * cb * (avg (num (site s.x) * O) - slice (ups g.κ) (site s.x) O 2) +
    (-1) ^ s.sg * cc * slice (ups g.κ) (site s.x) O 2 + V (s.c - cb) (s.cc - cc)) ?_ ?_
  swap
  --> ⊢ ↑(s.bud - rest - con + con + rest) - ((-1) ^ s.sg * ↑cb * (avg (num (site s.x) * O) - slice (ups g.κ) (site s.x) O 2) + (-1) ^ s.sg * ↑cc * slice (ups g.κ) (site s.x) O 2 + V (s.c - cb) (s.cc - cc)) ≤ ↑s.bud - val
  · grw [le, show s.bud - rest - con + con + rest = s.bud by omega]; push_cast [V, a, b]; /-> ⊢ ↑s.bud - (… + (-1) ^ s.sg * ((↑s.c - ↑cb) * avg (num (site s.x) * O) + (↑s.cc - ↑cc - (↑s.c - ↑cb)) * slice (ups g.κ) (site s.x) O 2)) ≤ ↑s.bud - (-1) ^ s.sg * (↑s.c * avg (num (site s.x) * O) + (↑s.cc - ↑s.c) * slice (ups g.κ) (site s.x) O 2) -/ same
  hoist b2
  refine .seq (J := fun i => s.j ≤ i ∧ i < s.j + 7) (K := (s.j + 7 ≤ ·)) ?_ fun u =>
    .ite (fun _ => .const (by simpa)) fun _ => G.call (roomy ft) (lr.trans (by simp)) (.loop m rd le_rfl)
  hoist if cb = 0 then s.bud - rest - con else blind n go {s with d, bud := s.bud - rest - con, c := cb} Rb
  refine .seq (J := fun i => s.j ≤ i ∧ i < s.j + 5) (K := fun i => s.j + 5 ≤ i ∧ i < s.j + 5 + 2) (.ite (fun z => .all (by simp [z]))
    fun _ => blind_ok (s := {s with bud := s.bud - rest - con, c := cb}) rd ft G lb z (by dsimp only [fee, tableOf, t, w] at h ⊢; omega)) fun u => ?_
  --> u : ℕ  ⊢ (long)
  rw [add_comm u]
  refine .ite (fun z => .all ?_) fun z => .ite (fun _ => .sub (lc.trans (by simp)) lc) fun h =>
    contract_ok (s := {s with j := s.j + 5, bud := con + u, c}) rd ft G (not_or.1 z).2 lR ?_ (not_lt.1 h)
  --> z : cc = 0 ∨ s.p = 0  ⊢ (-1) ^ s.sg * ↑cc * slice (ups g.κ) (site s.x) O 2 ≤ 0
  · obtain z | z := z
    --> z : cc = 0
    · simp [z]
    --> z : s.p = 0
    rw [rd.2.2.2.sum, sum_eq_zero_iff] at z
    --> z : ∀ i ∈ range l.length, pairMass (delta (s.x % 16384) (at0 l i % 16384)) = 0
    simp +contextual [slice_two rd, z]
  --> z : ¬(cc = 0 ∨ s.p = 0);  h : ¬con + u < scale (c + 2) child + (s.nb / 131072 + 1)  ⊢ (long)
  · exact (by norm_num : (1048576 : ℕ) ^ 2 = (2 ^ 40 : ℝ)) ▸ mulhi_near _ _ _

theorem holes_ok (m : s.mode = 3) (p : Pk s.H l) (e : Pk s.A [] ∧ Pk s.B [] ∧ Pk s.I []) (k : ∀ v ∈ l, isSite v)
    (z : l.length = s.h ∧ s.a = 0 ∧ s.b = 0 ∧ s.ni = 0 ∧ s.nb = 1048576 ∧ s.D 0 = 0 ∧ s.D 2 = 0) (le : val ≤ (-1) ^ s.sg * s.c * (1 - avg (holesOp l))) :
    Spends (s.j ≤ ·) s.bud val fun d => holes n go {s with d} := by
  inside holes
  --> inst : Geo;  c rest R k_1 w m_1 : ℕ;  child : St → ℕ  ⊢ (long)
  have one : 1 - avg (holesOp l) = avg (1 - holesOp l) := by simp [avg_one]
  have bd (c : ℕ) : (-1) ^ s.sg * c * (1 - avg (holesOp l)) ≤ c := by
    grw [signed_le (y := 1) _ (abs_le.2 (by constructor <;> linarith only [avg_holes (l := l).1, avg_holes (l := l).2])), mul_one]
  refine .ite (fun h => .all ?_) fun h => .ite (fun _ => .sub lv ?_) fun b => ?_
  --> h : s.c = 0 ∨ s.h = 0  ⊢ val ≤ 0
  · rw [← z.1, List.length_eq_zero_iff] at h
    --> h : s.c = 0 ∨ l = []
    grw [le, one]
    --> ⊢ (-1) ^ s.sg * ↑s.c * avg (1 - holesOp l) ≤ 0
    obtain h | h := h <;> simp [h, holesOp]
  --> h : ¬(s.c = 0 ∨ s.h = 0);  x✝ : s.bud < rest + m_1 + c * R  ⊢ val ≤ ↑(s.c * (1 - s.sg % 2))
  · rw [← sign_mod] at le
    --> le : val ≤ (-1) ^ (s.sg % 2) * ↑s.c * (1 - avg (holesOp l))
    obtain e | e := s.sg.mod_two_eq_zero_or_one <;> simp [e] at le ⊢ <;> nlinarith only [le, avg_holes (l := l).1, avg_holes (l := l).2, s.c.cast_nonneg (α := ℝ)]
  --> h : ¬(s.c = 0 ∨ s.h = 0);  b : ¬s.bud < rest + m_1 + c * R  ⊢ (long)
  have a : c + rest = s.c := by omega
  have lR : s.h ≤ R := le_max_left ..
  have em : m_1 = k_1 * hunchCost w s.h s.sg R := rfl
  clear_value m_1 w k_1 R rest c
  refine .mono (c := s.bud - rest + rest) (w := (-1) ^ s.sg * c * (1 - avg (holesOp l)) + (-1) ^ s.sg * rest * (1 - avg (holesOp l))) ?_
    (by grw [le, Nat.sub_add_cancel (by omega), ← a]; /-> ⊢ ↑s.bud - ((-1) ^ s.sg * ↑c * (1 - avg (holesOp l)) + (-1) ^ s.sg * ↑rest * (1 - avg (holesOp l))) ≤ ↑s.bud - (-1) ^ s.sg * ↑(c + rest) * (1 - avg (holesOp l)) -/ same)
  hoist b
  refine .seq (J := fun i => s.j ≤ i ∧ i < s.j + 2) (K := (s.j + 2 ≤ ·)) ?_ fun u =>
    .ite (fun _ => .const (by simp [bd])) fun _ => G.call (roomy ft) ((bd _).trans (by simp)) (.holes m p e k z le_rfl)
  refine .mono (.plus (b := s.bud - rest - m_1) (v := (-1) ^ s.sg * c * (1 - avg (holesOp l))) (hunch_ok (by omega) lR) ?_) (by rw [← em, Nat.sub_add_cancel (by omega), add_zero])
  hoist randint d _ R
  refine .choose (· = s.j) (hits_id s.h) (fun i => (-1) ^ s.sg * (c * R : ℕ) * avg (num (pos (at0 l i)) * holesOp (l.take i))) (by omega) lR (fun i li _ _ => ?_) ?_
  swap
  --> ⊢ ↑R * ((-1) ^ s.sg * ↑c * (1 - avg (holesOp l))) ≤ ∑ i ∈ range s.h, ↑1 * ((-1) ^ s.sg * ↑(c * R) * avg (num (pos (at0 l i)) * holesOp (List.take i l)))
  · simp only [one, one_sub_holes, map_sum, mul_sum, z]
    --> ⊢ ∑ i ∈ range s.h, ↑R * ((-1) ^ s.sg * ↑c * …) ≤ ∑ i ∈ range s.h, ↑1 * ((-1) ^ s.sg * ↑(c * R) * avg (num (pos (at0 l i)) * holesOp (List.take i l)))
    exact sum_le_sum fun _ _ => by same
  --> i : ℕ;  li : i < s.h;  x✝¹ : id i ∈ range s.h;  x✝ : 1 ≠ 0
  --> ⊢ Spends (fun x => x = s.j) (s.bud - rest - m_1) ((-1) ^ s.sg * ↑(c * R) * avg (num (pos (at0 l (id i))) * holesOp (List.take (id i) l))) fun d => child { f := s.f, d := part d s.j, j := 0, bud := s.bud - rest - m_1, mode := 1, x := nth n.H s.H i, p := 0, q := QHOLE, c := c * R, cc := 0, sg := s.sg, nb := s.nb, a := s.a, b := s.b, h := i, ni := s.ni, ns := s.ns, D := s.D, A := s.A, B := s.B, H := take s.H i, I := s.I }
  have x := k _ (at0_mem (z.1 ▸ li))
  --> x : isSite (at0 l i)
  have md := Nat.mod_eq_of_lt x.lt.2
  --> md : at0 l i % 16384 = at0 l i
  have bd := (signed_le (c := (c * R : ℕ)) s.sg ((avg_num_le (pos (at0 l i)) (holesOp (l.take i))).trans fro_holesOp)).trans_eq (mul_one _)
  --> bd : (-1) ^ s.sg * ↑(c * R) * avg (num (pos (at0 l i)) * holesOp (List.take i l)) ≤ ↑(c * R)
  have lb := bd.trans (Nat.cast_le.2 (by omega : _ ≤ s.bud - rest - m_1))
  --> lb : (-1) ^ s.sg * ↑(c * R) * avg (num (pos (at0 l i)) * holesOp (List.take i l)) ≤ ↑(s.bud - rest - m_1)
  simp +instances only [child, p.nth (n := n.H) (roomy ft)]
  --> ⊢ Spends (fun x => x = s.j) (s.bud - rest - m_1) … fun d => if safe (at0 l i) ≠ 1 then s.bud - rest - m_1 - c * R else go { f := s.f, d := part d s.j, j := 0, bud := s.bud - rest - m_1, mode := 1, x := at0 l i, p := 0, q := QHOLE, c := c * R, cc := 0, sg := s.sg, nb := s.nb, a := s.a, b := s.b, h := i, ni := s.ni, ns := s.ns, D := s.D, A := s.A, B := s.B, H := take s.H i, I := s.I }
  refine .ite (fun _ => .sub lb bd) fun sf => G.child (roomy ft) lb (.refl s.j) (.loop (g := ⟨[], [], l.take i, [], kon ((l.take i).map pos).toFinset false false, 1⟩) (O := holesOp (l.take i)) rfl
    ⟨⟨⟨?_, ?_, fun v m => ⟨k v (List.mem_of_mem_take m), ?_⟩⟩, e.1, e.2.1, p.take i, e.2.2, by simp [z, li.le]⟩,
    ⟨holesOp_sh, by simp [Gh.legs, net, hist], by simp [Gh.legs, Every, Good, z, fine_one]⟩, by simp [z, fx, fro_holesOp],
    md.symm ▸ safe_of (not_not.1 sf), by simp, rfl, ?_⟩ ?_)
  --> sf : ¬safe (at0 l i) ≠ 1
  --> ⊢ Side { A := [], B := [], H := List.take i l, I := [], κ := kon (List.map pos (List.take i l)).toFinset false false, K := 1 }.A (ups { A := [], B := [], H := List.take i l, I := [], κ := kon (List.map pos (List.take i l)).toFinset false false, K := 1 }.κ)
  iterate 2 exact ⟨by simp, by simp, by simp [kon_holes]⟩
  --> sf : ¬safe (at0 l i) ≠ 1;  v : ℕ
  --> m : v ∈ { A := [], B := [], H := List.take i l, I := [], κ := kon (List.map pos (List.take i l)).toFinset false false, K := 1 }.H
  --> ⊢ { A := [], B := [], H := List.take i l, I := [], κ := kon (List.map pos (List.take i l)).toFinset false false, K := 1 }.κ (pos v) ≠ none
  · simp only [kon, List.mem_toFinset, List.mem_map_of_mem m]; /-> ⊢ (if True then some (false, false) else none) ≠ none -/ simp
  --> sf : ¬safe (at0 l i) ≠ 1  ⊢ (long)
  · have := (ck_apriori 0 (by simp) 0 (by simp)).2.2.2
    --> this : AB 0 0 = 1048576 ∨ 0 ≠ 0 ∧ (0 = 0 ∨ 0 < 0) ∨ stepOk 0 0  ⊢ (long)
    simp [stepOk, hinted] at this
    --> this : AB 0 0 = 1048576  ⊢ (long)
    simpa [z, this, fx] using avg_num_le ..
  --> sf : ¬safe (at0 l i) ≠ 1  ⊢ (long)
  · rw [slice, sum_eq_zero fun k m => by simp [routed, route, kon_holes, (ent_mem m).a.pos.ne]]
    simp [site, md, mul_assoc]
end

theorem annihilate_ok {D m J} (cn : Conc s g g.A) (ft : fits n s) (k : isSite y) (lu : u < 128)
    (z : (∀ C O, Step u (an(pos y, ·)) (Den D m g) C O → O = 0) → val ≤ 0)
    (h : ∀ g' a b h ni A B H I, Conc' A B H I a b h ni g' g'.A → a ≤ 3 * n.A ∧ b ≤ 3 * n.A ∧ h ≤ 3 * n.H ∧ ni ≤ 3 * n.I →
      (∀ C O, Step u (an(pos y, ·)) (Den D m g) C O → Den D m g' C O) → Spends J s.bud val fun d => go {s with d, a, b, h, ni, A, B, H, I}) :
    Spends J s.bud val fun d => annihilate n {s with d} u y go := by
  have le : g.A.length ≤ 3 * n.A := cn.len.1 ▸ ft.1.le
  dsimp +instances only [annihilate]
  refine .ite (fun e => ?_) fun e => ?_
  --> e : find n.A s.A y ≠ 0
  --> ⊢ Spends J s.bud val fun d => go { f := s.f, d := d, j := s.j, bud := s.bud, mode := s.mode, x := s.x, p := s.p, q := s.q, c := s.c, cc := s.cc, sg := s.sg, nb := s.nb, a := s.a - 1, b := s.b, h := s.h + 1, ni := s.ni + 1, ns := s.ns, D := s.D, A := erase n.A s.A (find n.A s.A y - 1), B := s.B, H := push y s.H, I := push (edge u (nth n.A s.A (find n.A s.A y - 1) / 16384)) s.I }
  · obtain ⟨l, e⟩ := cn.wf.A.found cn.A le k e
    --> l : find n.A s.A y - 1 < g.A.length;  e : at0 g.A (find n.A s.A y - 1) % 16384 = y
    rw [cn.A.nth le]
    --> ⊢ Spends J s.bud val fun d => go { f := s.f, d := d, j := s.j, bud := s.bud, mode := s.mode, x := s.x, p := s.p, q := s.q, c := s.c, cc := s.cc, sg := s.sg, nb := s.nb, a := s.a - 1, b := s.b, h := s.h + 1, ni := s.ni + 1, ns := s.ns, D := s.D, A := erase n.A s.A (find n.A s.A y - 1), B := s.B, H := push y s.H, I := push (edge u (at0 g.A (find n.A s.A y - 1) / 16384)) s.I }
    generalize find _ _ _ - 1 = i at *
    --> i : ℕ;  l : i < g.A.length;  e : at0 g.A i % 16384 = y
    --> ⊢ Spends J s.bud val fun d => go { f := s.f, d := d, j := s.j, bud := s.bud, mode := s.mode, x := s.x, p := s.p, q := s.q, c := s.c, cc := s.cc, sg := s.sg, nb := s.nb, a := s.a - 1, b := s.b, h := s.h + 1, ni := s.ni + 1, ns := s.ns, D := s.D, A := erase n.A s.A i, B := s.B, H := push y s.H, I := push (edge u (at0 g.A i / 16384)) s.I }
    subst e
    --> k : isSite (at0 g.A i % 16384)
    --> z : (∀ (C : S3 → Env) (O : 𝕆), Step u (fun x => an(pos (at0 g.A i % 16384), x)) (Den D m g) C O → O = 0) → val ≤ 0
    --> h : ∀ (g' : Gh) (a b h ni : ℕ) (A B H I : ℕ → ℕ), Conc' A B H I a b h ni g' g'.A → … → (∀ (C : S3 → Env) (O : 𝕆), Step u (fun x => an(pos (at0 g.A i % 16384), x)) (Den D m g) C O → Den D m g' C O) → …
    --> e : find n.A s.A (at0 g.A i % 16384) ≠ 0
    --> ⊢ Spends J s.bud val fun d => go { f := s.f, d := d, j := s.j, bud := s.bud, mode := s.mode, x := s.x, p := s.p, q := s.q, c := s.c, cc := s.cc, sg := s.sg, nb := s.nb, a := s.a - 1, b := s.b, h := s.h + 1, ni := s.ni + 1, ns := s.ns, D := s.D, A := erase n.A s.A i, B := s.B, H := push (at0 g.A i % 16384) s.H, I := … }
    have a := cn.label (at0_mem l)
    --> a : at0 g.A i / 16384 < 128
    exact h _ _ _ _ _ _ _ _ _ ((cn.opened (at0_perm l) (cn.A.erase le i)).edged (edge_item lu a)) (roomy ft)
      fun C O ⟨X, o, e⟩ => e ▸ .edged lu a fun c => (o c).opened cn.wf (at0_perm l) c
  --> e : ¬find n.A s.A y ≠ 0
  --> ⊢ Spends J s.bud val fun d => if find n.A s.B y + find n.H s.H y ≠ 0 then s.bud else go { f := s.f, d := d, j := s.j, bud := s.bud, mode := s.mode, x := s.x, p := s.p, q := s.q, c := s.c, cc := s.cc, sg := s.sg, nb := s.nb, a := s.a, b := s.b + 1, h := s.h, ni := s.ni, ns := s.ns, D := s.D, A := s.A, B := push (u * 16384 + y) s.B, H := s.H, I := s.I }
  rw [not_not, cn.wf.A.find_zero cn.A le k] at e
  --> e : pos y ∉ ups g.κ
  have b := cn.blocked (k := n.H) k ft.2.1.le (roomy ft)
  --> b : if find n.A s.B y + find n.H s.H y ≠ 0 then g.κ (pos y) ≠ none else pos y ∉ dns g.κ ∧ y ∉ g.H
  refine .ite (fun t => .all (z fun C O ⟨X, o, h⟩ => ?_)) fun t => ?_
  --> t : find n.A s.B y + find n.H s.H y ≠ 0;  C : S3 → Env;  O : 𝕆
  --> x✝ : Step u (fun x => an(pos y, x)) (Den D m g) C O;  X : Fin 3 → 𝕆
  --> o : ∀ (c : Fin 3), Den D m g (C + orbit c (place u)) (X c)
  --> h : O = ∑ c, (fun x => an(pos y, x)) c * X c  ⊢ O = 0
  · simp [h, sh_an (o _).sh e ((if_pos t).mp b)]
  --> t : ¬find n.A s.B y + find n.H s.H y ≠ 0  ⊢ Spends J s.bud val fun d => …
  rw [if_neg t] at b
  --> b : pos y ∉ dns g.κ ∧ y ∉ g.H
  exact h _ _ _ _ _ _ _ _ _ (cn.lowered k lu e b.1) (roomy ft) fun _ _ => .lowered cn.wf k e b.2

theorem body_ok (G : Go n go) (ft : Fits n s) : Sound (body n go) s := by
  intro v w lv
  --> v : ℝ;  w : Worth s v;  lv : v ≤ ↑s.bud
  --> ⊢ Spends (fun x => s.j ≤ x) s.bud v fun d => body n go { f := s.f, d := d, j := s.j, bud := s.bud, mode := s.mode, x := s.x, p := s.p, q := s.q, c := s.c, cc := s.cc, sg := s.sg, nb := s.nb, a := s.a, b := s.b, h := s.h, ni := s.ni, ns := s.ns, D := s.D, A := s.A, B := s.B, H := s.H, I := s.I }
  cases w with simp +instances only [body, show ∀ k, s.mode = k ↔ _ from fun _ => Eq.congr_left ‹s.mode = _›, Nat.reduceEqDiff, if_true, if_false]
  --> g✝ : Gh;  O✝ : 𝕆;  m : s.mode = 0;  c : Conc s g✝ g✝.A;  o : Den (four s.D) s.ns g✝ 0 O✝
  --> f : fro O✝ ≤ fx s.nb;  l : v ≤ (-1) ^ s.sg * ↑s.c * avg O✝
  --> ⊢ Spends (fun x => s.j ≤ x) s.bud v fun d => node n go …
  | node m c o f l => exact node_ok G ft lv m c o f l
  --> g✝ : Gh;  l✝ : List ℕ;  O✝ : 𝕆;  m : s.mode = 1;  r : Ready s g✝ l✝ O✝
  --> l : v ≤ (-1) ^ s.sg * (↑s.c * avg (num (site s.x) * O✝) + (↑s.cc - ↑s.c) * slice (ups g✝.κ) (site s.x) O✝ 2)
  --> ⊢ Spends (fun x => s.j ≤ x) s.bud v fun d => loop n go …
  | loop m r l => exact loop_ok G ft lv m r l
  --> H✝ : List ℕ;  m : s.mode = 3;  p : Pk s.H H✝;  e : Pk s.A [] ∧ Pk s.B [] ∧ Pk s.I []
  --> h : ∀ v ∈ H✝, isSite v
  --> z : H✝.length = s.h ∧ s.a = 0 ∧ s.b = 0 ∧ s.ni = 0 ∧ s.nb = 1048576 ∧ s.D 0 = 0 ∧ s.D 2 = 0
  --> l : v ≤ (-1) ^ s.sg * ↑s.c * (1 - avg (holesOp H✝))
  --> ⊢ Spends (fun x => s.j ≤ x) s.bud v fun d => holes n go …
  | holes m p e h z l => exact holes_ok G ft lv m p e h z l
  | insert m c e x q o f l =>
    --> g✝ : Gh;  O✝ : 𝕆;  m : s.mode = 2;  c : Conc s g✝ g✝.A;  e : Ent s.p;  x : Safe s.x
    --> q : 0 < s.q ∧ s.q ≤ em s.p
    --> o : Pend (s.ns - em s.p) (fun x => pos s.x + arm s.p x) s.q (Den (four s.D) s.ns g✝) O✝
    --> f : fro O✝ ≤ fx s.nb;  l : v ≤ (-1) ^ s.sg * ↑s.c * avg O✝
    --> ⊢ Spends (fun x => s.j ≤ x) s.bud v fun d => insert1 n go …
    obtain ⟨y, p, -⟩ := x.hop (e.isLet (s := s.q - 1) (by omega))
    --> y : isSite (nb s.x (el s.p (s.q - 1)))
    --> p : pos (nb s.x (el s.p (s.q - 1))) = pos s.x + off (el s.p (s.q - 1))
    rw [← Nat.sub_add_cancel q.1, Pend, arm, ← p] at o
    --> o : Pend (s.ns - em s.p) (fun x => pos s.x + arm s.p x) (s.q - Nat.succ 0) (Step ((80 + (s.ns - em s.p) + (s.q - Nat.succ 0)) % 128) (fun x => an(pos (nb s.x (el s.p (s.q - 1))), x)) (Den (four s.D) s.ns g✝)) O✝
    flat insert1
    --> ⊢ Spends (fun x => s.j ≤ x) s.bud v fun d => annihilate n { f := s.f, d := d, j := s.j, bud := s.bud, mode := if s.q = 1 then 0 else 2, x := s.x, p := s.p, q := s.q - 1, c := s.c, cc := s.cc, sg := s.sg, nb := s.nb, a := s.a, b := s.b, h := s.h, ni := s.ni, ns := s.ns, D := s.D, A := s.A, B := s.B, H := s.H, I := s.I } ((80 + (s.ns - em s.p) + (s.q - 1)) % 128) (nb s.x (el s.p (s.q - 1))) go
    refine annihilate_ok (D := four s.D) (m := s.ns) (s := {s with mode := if s.q = 1 then 0 else 2, q := s.q - 1}) c ft.1 y (Nat.mod_lt _ (by simp))
      (fun z => by simpa [o.zero z] using l) fun g _ _ _ _ _ _ _ _ c r k => G.call r lv ?_
    --> g : Gh;  x✝⁷ x✝⁶ x✝⁵ x✝⁴ : ℕ;  x✝³ x✝² x✝¹ x✝ : ℕ → ℕ;  c : Conc' x✝³ x✝² x✝¹ x✝ x✝⁷ x✝⁶ x✝⁵ x✝⁴ g g.A
    --> r : x✝⁷ ≤ 3 * n.A ∧ x✝⁶ ≤ 3 * n.A ∧ x✝⁵ ≤ 3 * n.H ∧ x✝⁴ ≤ 3 * n.I
    --> k : ∀ (C : S3 → Env) (O : 𝕆), Step ((80 + (s.ns - em s.p) + (s.q - 1)) % 128) (fun x => an(pos (nb s.x (el s.p (s.q - 1))), x)) (Den (four s.D) s.ns g✝) C O → Den (four s.D) s.ns g C O
    --> ⊢ (long)
    replace o := o.mono k
    --> o : Pend (s.ns - em s.p) (fun x => pos s.x + arm s.p x) (s.q - Nat.succ 0) (Den (four s.D) s.ns g) O✝
    --> ⊢ (long)
    by_cases z : s.q = 1
    --> z : s.q = 1  ⊢ (long)
    · exact .node (if_pos z) c (by simpa [z, Pend] using o) f l
    --> z : ¬s.q = 1  ⊢ (long)
    · exact .insert (if_neg z) c e x (by dsimp; omega) o f l

omit [Geo] in
theorem Pk.agree {A B : ℕ → ℕ} {n} (h : Pk A l) (e : agree n (Dimer.cut n B) A) (k : l.length ≤ 3 * n) : Dimer.cut n B = A := by
  rw [← h.cut k]
  --> ⊢ Dimer.cut n B = Dimer.cut n A
  simp +contextual [Dimer.agree, usum_eq, Dimer.cut, funext_iff] at e ⊢
  --> e : ∀ i < n, B i = A i  ⊢ ∀ (x : ℕ), (if x < n then B x else 0) = if x < n then A x else 0
  simp +contextual [e]

theorem Worth.lists (w : Worth s val) : ∃ A B H I, Pk s.A A ∧ Pk s.B B ∧ Pk s.H H ∧ Pk s.I I ∧
    A.length ≤ s.a ∧ B.length = s.b ∧ H.length = s.h ∧ I.length = s.ni := by
  cases w with
  | node _ c | insert _ c => exact ⟨_, _, _, _, c.A, c.B, c.H, c.I, c.len.1.le, c.len.2⟩
  --> g✝ : Gh;  l✝¹ : List ℕ;  O✝ : 𝕆;  m✝ : s.mode = 1;  r : Ready s g✝ l✝¹ O✝
  --> l✝ : val ≤ (-1) ^ s.sg * (↑s.c * avg (num (site s.x) * O✝) + (↑s.cc - ↑s.c) * slice (ups g✝.κ) (site s.x) O✝ 2)
  | loop _ r => exact ⟨_, _, _, _, r.1.A, r.1.B, r.1.H, r.1.I, by simp [ready_side r], r.1.len.2⟩
  --> H✝ : List ℕ;  m✝ : s.mode = 3;  p : Pk s.H H✝;  e : Pk s.A [] ∧ Pk s.B [] ∧ Pk s.I []
  --> k✝ : ∀ v ∈ H✝, isSite v
  --> z : H✝.length = s.h ∧ s.a = 0 ∧ s.b = 0 ∧ s.ni = 0 ∧ s.nb = 1048576 ∧ s.D 0 = 0 ∧ s.D 2 = 0
  --> l✝ : val ≤ (-1) ^ s.sg * ↑s.c * (1 - avg (holesOp H✝))
  | holes _ p e _ z => exact ⟨_, _, _, _, e.1, e.2.1, p, e.2.2, by simp [z]⟩

theorem Worth.congr (w : Worth s val) (f d D) (e : four D = four s.D) : Worth {s with f, d, D} val := by
  cases w with
  --> g✝ : Gh;  O✝ : 𝕆;  m : s.mode = 0;  c : Conc s g✝ g✝.A;  o : Den (four s.D) s.ns g✝ 0 O✝
  --> f : fro O✝ ≤ fx s.nb;  l : val ≤ (-1) ^ s.sg * ↑s.c * avg O✝
  --> ⊢ Worth { f := f✝, d := d, j := s.j, bud := s.bud, mode := s.mode, x := s.x, p := s.p, q := s.q, c := s.c, cc := s.cc, sg := s.sg, nb := s.nb, a := s.a, b := s.b, h := s.h, ni := s.ni, ns := s.ns, D := D, A := s.A, B := s.B, H := s.H, I := s.I } val
  | node m c o f l => exact .node m c (e ▸ o) f l
  --> g✝ : Gh;  l✝ : List ℕ;  O✝ : 𝕆;  m : s.mode = 1;  r : Ready s g✝ l✝ O✝
  --> l : val ≤ (-1) ^ s.sg * (↑s.c * avg (num (site s.x) * O✝) + (↑s.cc - ↑s.c) * slice (ups g✝.κ) (site s.x) O✝ 2)
  | loop m r l => exact .loop m ⟨r.1, e ▸ r.2.1, r.2.2⟩ l
  --> g✝ : Gh;  O✝ : 𝕆;  m : s.mode = 2;  c : Conc s g✝ g✝.A;  k : Ent s.p;  x : Safe s.x
  --> q : 0 < s.q ∧ s.q ≤ em s.p
  --> o : Pend (s.ns - em s.p) (fun x => pos s.x + arm s.p x) s.q (Den (four s.D) s.ns g✝) O✝
  --> f : fro O✝ ≤ fx s.nb;  l : val ≤ (-1) ^ s.sg * ↑s.c * avg O✝
  --> ⊢ Worth { f := f✝, d := d, j := s.j, bud := s.bud, mode := s.mode, x := s.x, p := s.p, q := s.q, c := s.c, cc := s.cc, sg := s.sg, nb := s.nb, a := s.a, b := s.b, h := s.h, ni := s.ni, ns := s.ns, D := D, A := s.A, B := s.B, H := s.H, I := s.I } val
  | insert m c k x q o f l => exact .insert m c k x q (e ▸ o) f l
  --> H✝ : List ℕ;  m : s.mode = 3;  p : Pk s.H H✝;  k : Pk s.A [] ∧ Pk s.B [] ∧ Pk s.I []
  --> h : ∀ v ∈ H✝, isSite v
  --> z : H✝.length = s.h ∧ s.a = 0 ∧ s.b = 0 ∧ s.ni = 0 ∧ s.nb = 1048576 ∧ s.D 0 = 0 ∧ s.D 2 = 0
  --> l : val ≤ (-1) ^ s.sg * ↑s.c * (1 - avg (holesOp H✝))
  | holes m p k h z l => simp at e; /-> e : (D 0 = s.D 0 ∧ D 1 = s.D 1) ∧ D 2 = s.D 2 ∧ D 3 = s.D 3 -/ exact .holes m p k h (by simpa only [e]) l

theorem bigBody_ok (G : Go ⟨4, 14, 14, 14, 11⟩ go) (ft : fits ⟨4, 14, 14, 14, 11⟩ s) : Sound (bigBody go) s := by
  intro v w lv
  --> v : ℝ;  w : Worth s v;  lv : v ≤ ↑s.bud
  --> ⊢ Spends (fun x => s.j ≤ x) s.bud v fun d => bigBody go { f := s.f, d := d, j := s.j, bud := s.bud, mode := s.mode, x := s.x, p := s.p, q := s.q, c := s.c, cc := s.cc, sg := s.sg, nb := s.nb, a := s.a, b := s.b, h := s.h, ni := s.ni, ns := s.ns, D := s.D, A := s.A, B := s.B, H := s.H, I := s.I }
  flat bigBody crowded
  refine .ite (fun ⟨z, _⟩ => ?_) fun _ => body_ok G ⟨ft, le_rfl⟩ w lv
  --> x✝ : s.mode = 0 ∧ (40 - s.a - s.b < s.h ∨ 31 - s.a - s.b < s.ni ∨ 4294967296 < s.nb);  z : s.mode = 0
  --> right✝ : 40 - s.a - s.b < s.h ∨ 31 - s.a - s.b < s.ni ∨ 4294967296 < s.nb
  --> ⊢ Spends (fun x => s.j ≤ x) s.bud v fun d => go (shed …)
  obtain @⟨g, O, m, c, o, f, l⟩ | _ | _ | _ := w
  rotate_left; /-> g✝ : Gh;  l✝¹ : List ℕ;  O✝ : 𝕆;  m✝ : s.mode = 1;  r✝ : Ready s g✝ l✝¹ O✝;  l✝ : v ≤ (-1) ^ s.sg * (↑s.c * avg (num (site s.x) * O✝) + (↑s.cc - ↑s.c) * slice (ups g✝.κ) (site s.x) O✝ 2) -/ iterate 3 omega
  --> g : Gh;  O : 𝕆;  m : s.mode = 0;  c : Conc s g g.A;  o : Den (four s.D) s.ns g 0 O
  --> f : fro O ≤ fx s.nb;  l : v ≤ (-1) ^ s.sg * ↑s.c * avg O
  dsimp only [shed]
  --> ⊢ Spends (fun x => s.j ≤ x) s.bud v fun d => go { f := s.f, d := d, j := s.j, bud := s.bud, mode := s.mode, x := s.x, p := s.p, q := s.q, c := scale s.c s.nb, cc := s.cc, sg := s.sg, nb := 1048576, a := s.a, b := s.b, h := 0, ni := 0, ns := 100, D := s.D, A := s.A, B := s.B, H := fun t => 0, I := fun t => 0 }
  have b : s.c * fro O ≤ scale s.c s.nb := by grw [f, scale_ge]
  generalize scale s.c s.nb = k at *
  --> k : ℕ;  b : ↑s.c * fro O ≤ ↑k
  --> ⊢ Spends (fun x => s.j ≤ x) s.bud v fun d => go { f := s.f, d := d, j := s.j, bud := s.bud, mode := s.mode, x := s.x, p := s.p, q := s.q, c := k, cc := s.cc, sg := s.sg, nb := 1048576, a := s.a, b := s.b, h := 0, ni := 0, ns := 100, D := s.D, A := s.A, B := s.B, H := fun t => 0, I := fun t => 0 }
  refine G.call (roomy ft) lv (.node (g := {g with H := [], I := []}) (O := (s.c / k : ℝ) • O) m
    ⟨⟨c.wf.A, c.wf.B, by simp⟩, c.A, c.B, .nil, .nil, by simp [c.len]⟩ ⟨Submodule.smul_mem _ _ o.sh, by simp, by simp⟩ ?_ (l.trans_eq ?_))
  --> ⊢ fro ((↑s.c / ↑k) • O) ≤ fx { f := s.f, d := 0, j := s.j, bud := s.bud, mode := s.mode, x := s.x, p := s.p, q := s.q, c := k, cc := s.cc, sg := s.sg, nb := 1048576, a := s.a, b := s.b, h := 0, ni := 0, ns := 100, D := s.D, A := s.A, B := s.B, H := fun t => 0, I := fun t => 0 }.nb
  · grw [fro_smul, abs_of_nonneg (by positivity), div_mul_eq_mul_div, b, div_self_le_one]; /-> ⊢ 1 ≤ fx { f := s.f, d := 0, j := s.j, bud := s.bud, mode := s.mode, x := s.x, p := s.p, q := s.q, c := k, cc := s.cc, sg := s.sg, nb := 1048576, a := s.a, b := s.b, h := 0, ni := 0, ns := 100, D := s.D, A := s.A, B := s.B, H := fun t => 0, I := fun t => 0 }.nb -/ simp [fx]
  by_cases z : k = 0
  --> z : k = 0  ⊢ (long)
  · grw [← avg_le, z, Nat.cast_zero, ← Nat.abs_cast, ← abs_mul, abs_nonpos_iff] at b
    --> b : ↑s.c * avg O = 0  ⊢ (long)
    simp [mul_assoc, b, z]
  --> z : ¬k = 0  ⊢ (long)
  · simp [mul_assoc, ← mul_assoc (k : ℝ), mul_div_cancel₀, z]

theorem viaTight_ok {go} (h : ∀ t, SoundT go t) : Sound (viaTight · go) s := by
  intro v w lv
  --> v : ℝ;  w : Worth s v;  lv : v ≤ ↑s.bud
  --> ⊢ Spends (fun x => s.j ≤ x) s.bud v fun d => (fun x => viaTight x go) { f := s.f, d := d, j := s.j, bud := s.bud, mode := s.mode, x := s.x, p := s.p, q := s.q, c := s.c, cc := s.cc, sg := s.sg, nb := s.nb, a := s.a, b := s.b, h := s.h, ni := s.ni, ns := s.ns, D := s.D, A := s.A, B := s.B, H := s.H, I := s.I }
  simp only [viaTight, show ∀ d, lossless' {s with d} = lossless' s from fun d => by rw [lossless_eq, lossless_eq, header_eq, header_eq]; /-> d : Draw  ⊢ (long) -/ rfl]
  --> ⊢ Spends (fun x => s.j ≤ x) s.bud v fun d => gate 0 (lossless' s) (go (squeeze … (lossless' s)))
  refine .ite (p := 0 < lossless' s) (fun p => ?_) fun _ => .zero lv
  --> p : 0 < lossless' s  ⊢ Spends (fun x => s.j ≤ x) s.bud v fun d => go …
  rw [lossless_eq] at p ⊢
  --> p : 0 < have u := header' s; if sameState (loosen (squeeze s u)) s ∧ fits { D := 4, A := 14, B := 14, H := 14, I := 11 } s then u else 0
  --> ⊢ Spends (fun x => s.j ≤ x) s.bud v fun d => go (squeeze … (have u := header' s; if sameState (loosen (squeeze s u)) s ∧ fits { D := 4, A := 14, B := 14, H := 14, I := 11 } s then u else 0))
  generalize header' s = u at *
  --> u : ℕ;  p : 0 < have u := u; …
  --> ⊢ Spends (fun x => s.j ≤ x) s.bud v fun d => go (squeeze … (have u := u; …))
  dsimp only at p ⊢
  --> p : 0 < if sameState (loosen (squeeze s u)) s ∧ fits { D := 4, A := 14, B := 14, H := 14, I := 11 } s then u else 0
  --> ⊢ Spends (fun x => s.j ≤ x) s.bud v fun d => go (squeeze … (if … then u else 0))
  split_ifs at p ⊢ with e; swap; /-> e : ¬(sameState (loosen (squeeze s u)) s ∧ fits { D := 4, A := 14, B := 14, H := 14, I := 11 } s);  p : 0 < 0  ⊢ Spends (fun x => s.j ≤ x) s.bud v fun d => go (squeeze … 0) -/ omega
  --> e : sameState (loosen (squeeze s u)) s ∧ fits { D := 4, A := 14, B := 14, H := 14, I := 11 } s
  --> p : 0 < u  ⊢ Spends (fun x => s.j ≤ x) s.bud v fun d => go (squeeze … u)
  obtain ⟨⟨j, m, x, q, sg, a, b, hh, ni, ns, A, B, H, I⟩, ft⟩ := e
  --> ft : fits { D := 4, A := 14, B := 14, H := 14, I := 11 } s;  j : (loosen (squeeze s u)).j = s.j
  --> m : (loosen (squeeze s u)).mode = s.mode;  x : (loosen (squeeze s u)).x = s.x
  --> q : (loosen (squeeze s u)).q = s.q;  sg : (loosen (squeeze s u)).sg = s.sg
  --> a : (loosen (squeeze s u)).a = s.a;  b : (loosen (squeeze s u)).b = s.b
  --> hh : (loosen (squeeze s u)).h = s.h;  ni : (loosen (squeeze s u)).ni = s.ni
  --> ns : (loosen (squeeze s u)).ns = s.ns;  A : agree 14 (loosen (squeeze s u)).A s.A
  --> B : agree 14 (loosen (squeeze s u)).B s.B;  H : agree 14 (loosen (squeeze s u)).H s.H
  --> I : agree 11 (loosen (squeeze s u)).I s.I
  obtain ⟨_, _, _, _, pA, pB, pH, pI, _⟩ := w.lists
  --> w✝³ w✝² w✝¹ w✝ : List ℕ;  pA : Pk s.A w✝³;  pB : Pk s.B w✝²;  pH : Pk s.H w✝¹;  pI : Pk s.I w✝
  --> right✝ : w✝³.length ≤ s.a ∧ w✝².length = s.b ∧ w✝¹.length = s.h ∧ w✝.length = s.ni
  have e : loosen (squeeze s u) = {s with D := (squeeze s u).S} := (St.mk.injEq ..).mpr
    ⟨rfl, rfl, j, rfl, m, x, rfl, q, rfl, rfl, sg, rfl, a, b, hh, ni, ns, rfl,
      pA.agree A (roomy ft), pB.agree B (roomy ft), pH.agree H (roomy ft), pI.agree I (roomy ft)⟩
  have := h (squeeze s u)
  --> this : SoundT go (squeeze s u)
  rw [SoundT, e] at this
  exact this ft (w.congr _ _ _ rfl) lv

theorem walkTight_ok (t) : SoundT walkTight' t := fun ft v w lv => by
  refine .congr (fun _ => walkTight_eq _) (bigBody_ok (go := (viaTight · fun u => if t.f = 0 then 0 else walkTight' {u with f := t.f - 1}))
    (fun s _ => viaTight_ok fun u ft v w lv => ?_) ft w lv)
  --> w✝ : Worth (loosen t) v✝¹;  lv✝ : v✝¹ ≤ ↑(loosen t).bud;  s : St
  --> x✝ : Roomy { D := 4, A := 14, B := 14, H := 14, I := 11 } s;  u : Tight
  --> ft : fits { D := 4, A := 14, B := 14, H := 14, I := 11 } (loosen u);  w : Worth (loosen u) v
  --> lv : v ≤ ↑(loosen u).bud  ⊢ (long)
  flat
  --> ⊢ Spends (fun x => (loosen u).j ≤ x) (loosen u).bud v fun d => if t.f = 0 then 0 else walkTight' { f := t.f - 1, d := d, S := u.S, A := u.A, B := u.B }
  exact .ite (fun _ => .zero lv) fun _ => walkTight_ok {u with f := t.f - 1} ft (w.congr _ _ _ rfl) lv
termination_by t.f

theorem walkBig_ok : Sound walkBig' s := funext walkBig_eq ▸ viaTight_ok walkTight_ok

theorem walk_ok (s) (r : Roomy ⟨4, 5, 5, 6, 5⟩ s) : Sound walk' s := fun w lv => by
  --> ⊢ Spends (fun x => s.j ≤ x) s.bud v✝ fun d => walk' { f := s.f, d := d, j := s.j, bud := s.bud, mode := s.mode, x := s.x, p := s.p, q := s.q, c := s.c, cc := s.cc, sg := s.sg, nb := s.nb, a := s.a, b := s.b, h := s.h, ni := s.ni, ns := s.ns, D := s.D, A := s.A, B := s.B, H := s.H, I := s.I }
  refine .congr (fun _ => walk_eq _) ?_
  flat fits
  refine .ite (fun ft => body_ok (n := ⟨4, 5, 5, 6, 5⟩) (s := s) (fun u r v w lv => ?_) ⟨ft, by simp⟩ w lv) fun _ => ?_
  --> ft : s.a < 3 * 5 ∧ s.b < 3 * 5 ∧ s.h + 2 ≤ 3 * 6 ∧ s.ni < 3 * 5;  u : St
  --> r : Roomy { D := 4, A := 5, B := 5, H := 6, I := 5 } u;  v : ℝ;  w : Worth u v;  lv : v ≤ ↑u.bud
  --> ⊢ (long)
  · flat
    --> ⊢ Spends (fun x => u.j ≤ x) u.bud v fun d => if s.f = 0 then 0 else walk' { f := s.f - 1, d := d, j := u.j, bud := u.bud, mode := u.mode, x := u.x, p := u.p, q := u.q, c := u.c, cc := u.cc, sg := u.sg, nb := u.nb, a := u.a, b := u.b, h := u.h, ni := u.ni, ns := u.ns, D := u.D, A := u.A, B := u.B, H := u.H, I := u.I }
    exact .ite (fun _ => .zero lv) fun _ => walk_ok {u with f := s.f - 1} r (w.congr _ _ _ rfl) lv
  --> x✝ : ¬(s.a < 3 * 5 ∧ s.b < 3 * 5 ∧ s.h + 2 ≤ 3 * 6 ∧ s.ni < 3 * 5)
  --> ⊢ Spends (fun x => s.j ≤ x) s.bud v✝ fun x => walkBig' (widen { f := s.f, d := x, j := s.j, bud := s.bud, mode := s.mode, x := s.x, p := s.p, q := s.q, c := s.c, cc := s.cc, sg := s.sg, nb := s.nb, a := s.a, b := s.b, h := s.h, ni := s.ni, ns := s.ns, D := s.D, A := s.A, B := s.B, H := s.H, I := s.I })
  obtain ⟨_, _, _, _, A, B, H, I, _⟩ := w.lists
  --> w✝³ w✝² w✝¹ w✝ : List ℕ;  A : Pk s.A w✝³;  B : Pk s.B w✝²;  H : Pk s.H w✝¹;  I : Pk s.I w✝
  --> right✝ : w✝³.length ≤ s.a ∧ w✝².length = s.b ∧ w✝¹.length = s.h ∧ w✝.length = s.ni
  simp (disch := exact roomy r) only [widen, A.cut, B.cut, H.cut, I.cut]
  --> ⊢ Spends (fun x => s.j ≤ x) s.bud v✝ fun x => walkBig' …
  exact walkBig_ok w lv
termination_by s.f

end
end Dimer
end

section -- A.Play


namespace Dimer
noncomputable section
open Finset Chance MeasureTheory ENNReal Numerics
variable {I J K : ℕ → Prop} {X Y : Draw → ℝ} {j : ℕ}

namespace Fair
theorem zero : Fair I fun _ => 0 := ⟨measurable_const, by simp⟩
variable (x : Fair J X)
include x
theorem widen (k : ∀ i, J i → I i) : Fair I X := ⟨x.meas.mono (known_mono k) le_rfl, x.mean⟩
theorem shift (c) (e : ∀ d, Y d + c = X d) (l : 0 ≤ c) : Fair J Y := by
  obtain rfl := funext fun d => eq_sub_of_add_eq (e d)
  --> e : ∀ (d : Draw), (fun d => X d - c) d + c = X d  ⊢ Fair J fun d => X d - c
  exact ⟨x.meas.sub_const c, le_trans (by gcongr; simpa) x.mean⟩
theorem part : Fair (· = j) fun d => X (part d j) :=
  have m := x.meas.mono known_le le_rfl
  ⟨m.comp (@measurable_pi_lambda _ _ _ (known (· = j)) _ _ fun i => known_eval (j :: i.1, i.2) rfl),
    ((law_part j).lintegral_comp m.exp.ennreal_ofReal).trans_le x.mean⟩

theorem stop (y : Fair K Y) {p : Draw → Prop} [DecidablePred p] (m : MeasurableSet[known J] {d | p d})
    (i : ∀ i, (J i ∨ K i → I i) ∧ (J i → ¬K i) := by intros; omega) : Fair I fun d => if p d then X d else X d + Y d := by
  have l := known_mono fun j h => (i j).1 (.inl h)
  --> l : known J ≤ known I
  refine ⟨.ite (l _ m) (x.meas.mono l le_rfl) ((x.meas.mono l le_rfl).add (y.widen fun j h => (i j).1 (.inr h)).meas), le_trans ?_ x.mean⟩
  --> ⊢ ∫⁻ (d : Draw), ENNReal.ofReal (Real.exp (if p d then X d else X d + Y d)) ∂law ≤ ∫⁻ (d : Draw), ENNReal.ofReal (Real.exp (X d)) ∂law
  have a : Measurable[known J] fun d => if p d then 0 else ENNReal.ofReal (X d).exp := .ite m measurable_const x.meas.exp.ennreal_ofReal
  have b := add_le_add_left ((known_indep (fun j => (i j).2) a y.meas.exp.ennreal_ofReal).trans_le (mul_le_of_le_one_right' y.mean))
    (∫⁻ d, if p d then .ofReal (X d).exp else 0 ∂law)
  --> b : ∫⁻ (d : Draw), (if p d then 0 else ENNReal.ofReal (Real.exp (X d))) * ENNReal.ofReal (Real.exp (Y d)) ∂law + ∫⁻ (d : Draw), if p d then ENNReal.ofReal (Real.exp (X d)) else 0 ∂law ≤ ∫⁻ (d : Draw), if p d then 0 else ENNReal.ofReal (Real.exp (X d)) ∂law + ∫⁻ (d : Draw), if p d then ENNReal.ofReal (Real.exp (X d)) else 0 ∂law
  replace a := a.mono known_le le_rfl
  rw [← lintegral_add_left a, ← lintegral_add_left (by exact a.mul (y.meas.mono known_le le_rfl).exp.ennreal_ofReal)] at b
  --> b : ∫⁻ (a : Draw), (if p a then 0 else ENNReal.ofReal (Real.exp (X a))) * ENNReal.ofReal (Real.exp (Y a)) + if p a then ENNReal.ofReal (Real.exp (X a)) else 0 ∂law ≤ ∫⁻ (a : Draw), (if p a then 0 else ENNReal.ofReal (Real.exp (X a))) + if p a then ENNReal.ofReal (Real.exp (X a)) else 0 ∂law
  refine (lintegral_congr fun d => ?_).trans_le (b.trans_eq (lintegral_congr fun d => ?_)) <;> split_ifs <;> simp [Real.exp_add, ofReal_mul, Real.exp_nonneg]

theorem add (y : Fair K Y) (i : ∀ i, (J i ∨ K i → I i) ∧ (J i → ¬K i) := by intros; omega) : Fair I fun d => X d + Y d :=
  x.stop y (p := fun _ => False) (.const _) i

theorem markov : ¬Likely (20.7233 ≤ X ·) := fun h => by
  --> ⊢ False
  have e := (mul_meas_ge_le_lintegral (x.meas.mono known_le le_rfl).exp.ennreal_ofReal (.ofReal (Real.exp 20.7233))).trans x.mean
  --> e : ENNReal.ofReal (Real.exp 20.7233) * law {x | ENNReal.ofReal (Real.exp 20.7233) ≤ ENNReal.ofReal (Real.exp (X x))} ≤ 1
  rw [← ofReal_measureReal, ← ofReal_mul (by positivity), ofReal_le_one] at e
  --> e : Real.exp 20.7233 * law.real {x | ENNReal.ofReal (Real.exp 20.7233) ≤ ENNReal.ofReal (Real.exp (X x))} ≤ 1
  replace e := (mul_le_mul_of_nonneg_left (le_of_lt (h.mono fun d h => by gcongr)) (Real.exp_nonneg _)).trans e
  --> e : Real.exp 20.7233 * (1 / 10 ^ 9) ≤ 1
  rw [← Real.log_nonpos_iff (by positivity), mul_one_div, Real.log_div (by positivity) (by positivity), Real.log_exp, Real.log_pow,
    show (10 : ℝ) = 2 * 5 by norm_num, Real.log_mul (by simp) (by simp)] at e
  --> e : 20.7233 - ↑9 * (Real.log 2 + Real.log 5) ≤ 0
  linarith [Real.log_two_lt_d9, Real.log_five_lt_d9]

theorem play {P : ℕ → Draw → ℝ → ℝ → ℝ} {f y}
    (e : ∀ f d x y, ∃ z, P f d x y = if f = 0 then min x y else if 20.7233 ≤ min x y then min x y else P (f - 1) d (x + X (Chance.part d f)) z) :
    ¬Likely fun d => 20.7233 ≤ P f d 0 y := by
  suffices ∀ Y, Fair (f < ·) Y → ¬Likely fun d => 20.7233 ≤ Y d ∨ ∃ y, 20.7233 ≤ P f d (Y d) y from
    fun h => this _ zero (h.mono fun _ h => .inr ⟨y, h⟩)
  --> ⊢ ∀ (Y : Draw → ℝ), Fair (fun x => f < x) Y → ¬Likely fun d => 20.7233 ≤ Y d ∨ ∃ y, 20.7233 ≤ P f d (Y d) y
  induction' f with f ih <;> intro Y k h
  --> Y : Draw → ℝ;  k : Fair (fun x => 0 < x) Y
  --> h : Likely fun d => 20.7233 ≤ Y d ∨ ∃ y, 20.7233 ≤ P 0 d (Y d) y  ⊢ False
  · exact k.markov (h.mono fun d h => h.elim id fun ⟨y, h⟩ => by rw [(e ..).choose_spec] at h; simp at h; /-> d : Draw;  h✝ : 20.7233 ≤ Y d ∨ ∃ y, 20.7233 ≤ P 0 d (Y d) y;  x✝ : ∃ y, 20.7233 ≤ P 0 d (Y d) y;  h : 20.7233 ≤ Y d ∧ 20.7233 ≤ y  ⊢ 20.7233 ≤ Y d -/ exact h.1)
  --> ih : ∀ (Y : Draw → ℝ), Fair (fun x => f < x) Y → ¬Likely fun d => 20.7233 ≤ Y d ∨ ∃ y, 20.7233 ≤ P f d (Y d) y
  --> Y : Draw → ℝ;  k : Fair (fun x => f + 1 < x) Y
  --> h : Likely fun d => 20.7233 ≤ Y d ∨ ∃ y, 20.7233 ≤ P (f + 1) d (Y d) y  ⊢ False
  refine ih _ (k.stop (x.part (j := f + 1)) (p := (20.7233 ≤ Y ·)) (k.meas measurableSet_Ici)) (h.mono fun d h => ?_)
  --> d : Draw;  h : 20.7233 ≤ Y d ∨ ∃ y, 20.7233 ≤ P (f + 1) d (Y d) y
  --> ⊢ (20.7233 ≤ if 20.7233 ≤ Y d then Y d else Y d + X (Chance.part d (f + 1))) ∨ ∃ y, 20.7233 ≤ P f d (if 20.7233 ≤ Y d then Y d else Y d + X (Chance.part d (f + 1))) y
  split_ifs with l; /-> l : 20.7233 ≤ Y d  ⊢ 20.7233 ≤ Y d ∨ ∃ y, 20.7233 ≤ P f d (Y d) y -/ exact .inl l
  --> l : ¬20.7233 ≤ Y d
  --> ⊢ 20.7233 ≤ Y d + X (Chance.part d (f + 1)) ∨ ∃ y, 20.7233 ≤ P f d (Y d + X (Chance.part d (f + 1))) y
  obtain ⟨y, h⟩ := h.resolve_left l
  --> h : 20.7233 ≤ P (f + 1) d (Y d) y
  exact .inr ((e (f + 1) d (Y d) y).imp fun z e => by simpa [e, l] using h)
end Fair

variable [Fact Facts]
theorem stake_pos : (0 : ℝ) < STAKE := by have := ck_budget.1; rw [ck_consts.2.2.2.2]; /-> this : 512 ≤ BUD  ⊢ 0 < ↑(BUD + BUD / 512) -/ positivity
theorem gain_idle : gain j (fun _ => BUD) = 0 := by simp [gain, ← ck_consts.2.2.2.2]

theorem gain_fair {F : ℕ → Draw → ℕ} {w : ℕ → ℝ} {e} (s : ∀ i, Spends I BUD (w i) (F i)) (l : e ≤ ∑ i ∈ range j, w i) :
    Fair (fun _ => True) fun d => gain j (fun i => F i (part d i)) + e / STAKE := by
  have q := stake_pos
  --> q : 0 < ↑STAKE
  have p u : (0 : ℝ) < (u + BUD / 512 : ℕ) / STAKE := div_pos (Nat.cast_pos.2 (by have := ck_budget.1; omega)) q
  let G i u := Real.log ((u + BUD / 512 : ℕ) / STAKE) + w i / STAKE
  have a i : Fair I fun d => G i (F i d) := by
    refine ⟨(measurable_from_nat (f := G i)).comp (s i).meas, ?_⟩
    --> ⊢ ∫⁻ (d : Draw), ENNReal.ofReal (Real.exp (G i (F i d))) ∂law ≤ 1
    simp only [G, Real.exp_add, Real.exp_log (p _)]
    --> ⊢ ∫⁻ (d : Draw), ENNReal.ofReal (↑(F i d + BUD / 512) / ↑STAKE * Real.exp (w i / ↑STAKE)) ∂law ≤ 1
    simp only [div_eq_mul_inv, mul_assoc, ofReal_mul (Nat.cast_nonneg _), ofReal_natCast, lintegral_mul_const' _ _ ofReal_ne_top]
    --> ⊢ (∫⁻ (a : Draw), ↑(F i a + BUD / 512) ∂law) * ENNReal.ofReal ((↑STAKE)⁻¹ * Real.exp (w i * (↑STAKE)⁻¹)) ≤ 1
    simp only [Nat.cast_add, lintegral_add_right _ measurable_const, lintegral_const, measure_univ, mul_one]
    --> ⊢ (∫⁻ (a : Draw), ↑(F i a) ∂law + ↑(BUD / 512)) * ENNReal.ofReal ((↑STAKE)⁻¹ * Real.exp (w i * (↑STAKE)⁻¹)) ≤ 1
    grw [(s i).mean, ← ofReal_natCast, ← ofReal_add (sub_nonneg.2 (s i).le) (by simp), ← ofReal_mul' (by positivity), ofReal_le_one,
      sub_add_eq_add_sub, ← Nat.cast_add, ← ck_consts.2.2.2.2, ← mul_assoc, sub_mul, mul_inv_cancel₀ q.ne', Real.one_sub_le_exp_neg, ← Real.exp_add]
    --> ⊢ Real.exp (-(w i * (↑STAKE)⁻¹) + w i * (↑STAKE)⁻¹) ≤ 1
    simp
  have b j : Fair (· < j) fun d => ∑ i ∈ range j, G i (F i (part d i)) := by
    induction' j with j ih; /-> l : e ≤ ∑ i ∈ range j, w i  ⊢ Fair (fun x => x < 0) fun d => ∑ i ∈ range 0, G i (F i (part d i)) -/ exact .zero
    --> ih : Fair (fun x => x < j) fun d => ∑ i ∈ range j, G i (F i (part d i))
    --> ⊢ Fair (fun x => x < j + 1) fun d => ∑ i ∈ range (j + 1), G i (F i (part d i))
    simp only [sum_range_succ]; /-> ⊢ Fair (fun x => x < j + 1) fun d => ∑ i ∈ range j, G i (F i (part d i)) + G j (F j (part d j)) -/ exact ih.add (a j).part
  refine ((b j).shift _ (fun d => ?_) (div_nonneg (sub_nonneg.2 l) q.le)).widen (by simp)
  --> d : Draw  ⊢ … + (∑ i ∈ range j, w i - e) / ↑STAKE = ∑ i ∈ range j, G i (F i (part d i))
  rw [sum_add_distrib, ← Real.log_prod fun _ _ => (p _).ne', gain, ← sum_div, Finset.prod_div_distrib, prod_const, card_range]; /-> ⊢ Real.log ((∏ i ∈ range j, ↑(F i (part d i) + BUD / 512)) / ↑STAKE ^ j) + e / ↑STAKE + (∑ i ∈ range j, w i - e) / ↑STAKE = Real.log ((∏ x ∈ range j, ↑(F x (part d x) + BUD / 512)) / ↑STAKE ^ j) + (∑ i ∈ range j, w i) / ↑STAKE -/ ring

end
end Dimer
end

section -- A.Sample



set_option backward.isDefEq.respectTransparency false
namespace Dimer
noncomputable section
open Finset Numerics Chance
variable [Geo] {b i p bud : ℕ} {S : Src} {O : 𝕆} {U : ℕ → ℕ} {Λ : 𝕆 →ₗ[ℝ] ℝ} {M : Type} [AddCommGroup M] [Module ℝ M]

theorem pack_two (p q : Prop) [Decidable p] [Decidable q] (a b t) : pack (at0 ((if p then [a] else []) ++ if q then [b] else [])) t =
    if t = 0 then if p then a + (if q then b else 0) * 2097152 else if q then b else 0 else 0 := by
  rw [pack]; generalize 2097152 = k, 4398046511104 = l
  --> k l : ℕ
  --> ⊢ at0 … (3 * t) + at0 ((if p then [a] else []) ++ if q then [b] else []) (3 * t + 1) * k + at0 ((if p then [a] else []) ++ if q then [b] else []) (3 * t + 2) * l = if t = 0 then if p then a + (if q then b else 0) * k else if q then b else 0 else 0
  cases t <;> split_ifs <;> simp_all [mul_add]

theorem src_conc (V : Valid S.ty S.K) (l : srcLegs S ≤ 20) (c : clash (srcLegs S) (srcA S) = 0) : Conc (start 0 S (srcA S)) (srcGh S) (srcGh S).A := by
  have s : ∀ v ∈ heldList S, isSite v := by
    obtain ⟨-, -, _, -, a, b⟩ := ck_side
    --> left✝ : X0 < 16000;  a : safe X0 = 1;  b : safe (X0 + 128) = 1
    simp +contextual [heldList, or_imp, (safe_of a).site, (safe_of b).site]
  have k (A H : Finset Pt) x : let κ := kmul (kon A true false) (kon H false false); (x ∈ ups κ ↔ x ∈ A) ∧ x ∉ dns κ ∧ (x ∈ H → κ x ≠ none) := by
    simp only [mem_ups, mem_dns, kmul, kon]; clear * -; split_ifs <;> simp [*]
  refine ⟨⟨⟨fun v m => ⟨(V.pk.items v m).2, (V.items v m).1⟩, by simpa using! (V.clash l).1 c, fun x => (k _ _ x).1.trans List.mem_toFinset⟩,
    ⟨nofun, .nil, fun x => iff_of_false (k _ _ x).2.1 nofun⟩, fun v m => ⟨s v m, (k ..).2.2 (List.mem_toFinset.2 (List.mem_map_of_mem m))⟩⟩,
    V.pk.congr (congrFun (V.pk.cut (legList_length.trans_le (l.trans (by simp))))), .nil, ⟨fun v m => (s v m).lt.imp_right (by omega), fun t => ?_⟩, .nil, legList_length, rfl, ?_, rfl⟩
  --> t : ℕ  ⊢ (start 0 S (srcA S)).H t = pack (at0 (srcGh S).H) t
  · simp only [start, srcGh, held, heldList, pack_two]
  --> ⊢ (srcGh S).H.length = (start 0 S (srcA S)).h
  · simp [start, srcGh, nheld, heldList, apply_ite List.length]

theorem src_den (V : Valid S.ty S.K) (l : srcLegs S ≤ 20) (c : clash (srcLegs S) (srcA S) = 0) (h : S.K 2 = NE + 1 → ¬S.K 3 < NE) :
    let O := hold 0 (S.K 2) * hold 1 (S.K 3) * core S.ty S.K; Den (four (descr S)) 0 (srcGh S) 0 O ∧ fro O ≤ fx (srcNorm S) := by
  have a p (l : p < 2) : Commute (hold p (S.K (p + 2))) (core S.ty S.K) := by
    unfold hold; split_ifs with e; swap; /-> e : ¬S.K (p + 2) = NE + 1  ⊢ Commute 1 (core S.ty S.K) -/ simp
    --> e : S.K (p + 2) = NE + 1  ⊢ Commute hole(base p) (core S.ty S.K)
    have r : role S.ty (p + 2) = 1 := by have := V.role (p + 2); clear * - this e l; /-> this : p + 2 < 4 → Allowed S.ty (p + 2) (S.K (p + 2)) -/ grind [Allowed]
    refine (free_comm (V.core_eq ▸ mul_mem ?_ (V.free l r)) ..).symm
    --> ⊢ zop 0 (S.K 2) * zop 1 (S.K 3) ∈ Free (base p)
    interval_cases p
    --> l : 0 < 2;  e : S.K (0 + 2) = NE + 1;  r : role S.ty (0 + 2) = 1
    --> ⊢ zop 0 (S.K 2) * zop 1 (S.K 3) ∈ Free (base 0)
    exacts [by simp [zop, h e, show S.K 2 = _ from e], mul_mem (V.zop_free r) (by simp [zop, e])]
  rw [((a 0 two_pos).mul_left (a 1 one_lt_two)).eq, show hold 0 _ * hold 1 _ = holesOp (heldList S) by unfold hold heldList; /-> ⊢ ((if S.K (0 + 2) = NE + 1 then hole(base 0) else 1) * if S.K (1 + 2) = NE + 1 then hole(base 1) else 1) = holesOp ((if S.K 2 = NE + 1 then [X0] else []) ++ if S.K 3 = NE + 1 then [X0 + 128] else []) -/ split_ifs <;> simp [holesOp, base]]
  --> ⊢ let O := core S.ty S.K * holesOp (heldList S); Den (four (descr S)) 0 (srcGh S) 0 O ∧ fro O ≤ fx (srcNorm S)
  refine ⟨?_, by grw [fro_mul, fro_holesOp, mul_one]; /-> ⊢ fro (core S.ty S.K) ≤ fx (srcNorm S) -/ exact V.fro_le⟩
  --> ⊢ Den (four (descr S)) 0 (srcGh S) 0 (core S.ty S.K * holesOp (heldList S))
  let φ := AddMonoidHom.single (fun _ : ℕ => ℕ) 0
  have e : (srcGh S).legs = ((legList S.ty S.K).map legN).map (.map φ) := by
    refine (List.append_nil _).trans (.trans (List.map_congr_left fun v m => ?_) List.map_map.symm)
    --> v : ℕ;  m : v ∈ (srcGh S).A  ⊢ legOf true v = (Leg.map φ ∘ legN) v
    simp [legOf, legN, Leg.map, φ, funext_iff, place, Nat.div_eq_of_lt (V.items v m).2, Pi.single_apply, eq_comm]
  refine ⟨sh_mul (by simpa using! (net_clash (ls := (legList S.ty S.K).map legN) (by simp [legN])).1) holesOp_sh, fun _ => ?_, fun _ => ?_⟩ <;> rw [e]
  --> x✝ : 0 ≤ 40
  --> ⊢ core S.ty S.K * holesOp (heldList S) = net (holesOp (srcGh S).H) (List.map (Leg.map φ) (List.map legN (legList S.ty S.K))) fun E => hist (srcGh S).K (srcGh S).I 0 (0 1 + E)
  · rw [net_map, net_mul (by simp [legN])]; /-> ⊢ … = (net 1 (List.map legN (legList S.ty S.K)) fun C => hist (srcGh S).K (srcGh S).I 0 (0 1 + φ C)) * holesOp (srcGh S).H -/ simp [srcGh, hist, φ, core]
  --> x✝ : 0 ≤ 40
  --> ⊢ Every (List.map (Leg.map φ) (List.map legN (legList S.ty S.K))) fun E => Good (four (descr S)) (srcGh S).K (srcGh S).I 0 (0 + E) ∧ ∀ (π : S3), (0 + E) π 2 < 3 ^ 0
  refine (every_map φ (fun _ => rfl) _).2 ((V.close.and (every_symm (by simp [legN]) ((V.clash l).1 c) V.scal)).mono fun C ⟨a, b⟩ =>
    ⟨⟨?_, fine_one⟩, by simp [φ]⟩)
  --> C : S3 → ℕ
  --> x✝ : Close (kernel S.ty (fun p => ent (S.K p)) (C 1)) (kR S.ty S.K (C 1)) 7 ∧ ∀ (π : S3), kR S.ty S.K (C π) = kR S.ty S.K (C 1)
  --> a : Close (kernel S.ty (fun p => ent (S.K p)) (C 1)) (kR S.ty S.K (C 1)) 7
  --> b : ∀ (π : S3), kR S.ty S.K (C π) = kR S.ty S.K (C 1)
  --> ⊢ Fine (four (descr S)).1.1 (four (descr S)).1.2 ((srcGh S).K 0) fun x => (0 + fun π => φ (C π)) x 0
  have k p (l : p < 4 := by decide) : S.K p < 16777216 := by have := (V.role p l).lt; have := ck_norms.2.1; /-> this✝ : S.K p < NE + 3;  this : NE < 16777213 -/ omega
  have d : descr S 0 ≠ 0 ∧ descr S 0 / 281474976710656 = S.ty ∧ descr S 0 / 16777216 % 16777216 = S.K 0 ∧ descr S 0 % 16777216 = S.K 1 ∧
      descr S 1 / 16777216 = S.K 2 ∧ descr S 1 % 16777216 = S.K 3 := by
    simp only [descr, if_true, one_ne_zero, if_false, ← Nat.div_div_eq_div_mul _ 16777216 16777216, fun p (l : p < 4) i => grid_eq i ⟨_, k p l⟩, Nat.reduceLT]
    --> ⊢ (S.ty * 16777216 + S.K 0) * 16777216 + S.K 1 ≠ 0 ∧ True ∧ True ∧ True ∧ True ∧ True
    simp [V.t.1.ne']
  simpa [Fine, srcGh, φ, kern_eq, kernel, words, d, b, Close] using a

theorem residOp_ok (h : i < NC) : let R := residOp i
    R ∈ Sh (kon (cover 0 (target i)) true false) ∧ fro R ≤ resid i ∧ ∀ Λ, Probe Λ → Λ R = 2 ^ 54 * groupVal Λ i := by
  unfold residOp; /-> ⊢ let R := Classical.epsilon fun R => i < NC → …; R ∈ Sh (kon (cover 0 (target i)) true false) ∧ fro R ≤ ↑(resid i) ∧ ∀ (Λ : 𝕆 →ₗ[ℝ] ℝ), Probe Λ → Λ R = 2 ^ 54 * groupVal Λ i -/ exact Classical.epsilon_spec (exists_resid i) h

theorem box_leaf (h : b < NN) (l : i < blen b) : Leaf b := (leaf_of h (ite_ne_right_iff.1 ((if_pos h).symm.trans_ne l.ne_bot)).1).1
theorem bin_word (h : ¬b < NN) (k : b < NN + 5120) (l : i < blen b) : let v := tsorted (gstart (NC + (b - NN)) + i)
    Valid (bty (tnode v)) (member v) ∧ member v 2 ≠ NE + 1 ∧ member v 3 ≠ NE + 1 := by
  obtain ⟨-, -, st, gs, -, ts⟩ := ck_tsort
  --> st : ∀ n < NN, count n ≤ 4194304 ∧ tstart (n + 1) = tstart n + count n
  --> gs : startsOk NV (NC + 5120) (fun g => gstart g) fun t => tsorted t / 17592186044416
  --> ts : ∀ t < NV, tsorted t ≠ 0 ∧ tnode (tsorted t) < NN ∧ tstart (tnode (tsorted t)) + tsorted t % 4194304 < tstart (tnode (tsorted t) + 1)
  rw [blen, if_neg h, if_pos k] at l
  --> l : i < gstart (NC + (b - NN) + 1) - gstart (NC + (b - NN))
  obtain ⟨-, a, b⟩ := ts _ ((gs.mem (by omega)).1 ⟨Nat.le_add_right .., Nat.add_lt_of_lt_sub' l⟩).1
  --> h : ¬b✝ < NN;  k : b✝ < NN + 5120;  l : i < gstart (NC + (b✝ - NN) + 1) - gstart (NC + (b✝ - NN))
  --> a : tnode (tsorted (gstart (NC + (b✝ - NN)) + i)) < NN
  --> b : tstart (tnode (tsorted (gstart (NC + (b✝ - NN)) + i))) + tsorted (gstart (NC + (b✝ - NN)) + i) % 4194304 < tstart (tnode (tsorted (gstart (NC + (b✝ - NN)) + i)) + 1)
  --> ⊢ let v := tsorted (gstart (NC + (b✝ - NN)) + i); …
  exact word_ok a (by simpa [st _ a] using b)

theorem Pick.drawn (h : Pick b i U) : Drawn b (source b i U) (srcOp b i (source b i U)) := by
  obtain ⟨lb, li, u⟩ := h
  --> lb : b < NB;  li : i < blen b;  u : b < NN → ∀ p < 4, U p ∈ rng b p
  have it : srcLoad (source b i U) ≤ bload b ∧ srcLegs (source b i U) = bsize b := by
    have := (ck_items b lb).2 i li
    --> this : itemOk b i = 1
    simp only [itemOk_eq, Nat.one_ne_zero.ite_eq_left_iff] at this
    --> this : srcLoad (source b i fun p => bfirst b p) ≤ bload b ∧ srcLegs (source b i fun p => bfirst b p) = bsize b
    by_cases h : b < NN; swap; /-> h : ¬b < NN -/ simpa only [source, h, if_false] using this
    --> h : b < NN
    have L := box_leaf h li
    --> L : Leaf b
    have e p (l : p < 4) : em (ent (U p)) = em (ent (bfirst b p)) := ((L.ok p l).2.1.eq h l (u h p l)).1.trans ((L.ok p l).2.1.eq h l (by simp [L.rng l])).1.symm
    simpa only [source, h, if_true, srcLoad, srcLegs, srcNorm, termNorm, nlegs, first, e, Nat.reduceLT] using this
  have le := it.2 ▸ (ck_items b lb).1.resolve_left li.ne_bot
  --> le : 0 < srcLegs (source b i U) ∧ srcLegs (source b i U) ≤ 20 ∧ srcLegs (source b i U) % 2 = 0
  generalize e : source b i U = S at *
  --> S : Src;  e : source b i U = S;  it : srcLoad S ≤ bload b ∧ srcLegs S = bsize b
  --> le : 0 < srcLegs S ∧ srcLegs S ≤ 20 ∧ srcLegs S % 2 = 0  ⊢ Drawn b S (srcOp b i S)
  by_cases k : b < NN + 5120 <;> simp only [srcOp, k, if_true, if_false]
  --> k : b < NN + 5120  ⊢ Drawn b S (hold 0 (S.K 2) * hold 1 (S.K 3) * core S.ty S.K)
  · suffices h : Valid S.ty S.K ∧ (∀ p < 4, S.F p ≤ 1099511627776) ∧ S.ghost = 0 ∧ (S.K 2 = NE + 1 → ¬S.K 3 < NE) by
      --> h : Valid S.ty S.K ∧ (∀ p < 4, S.F p ≤ 1099511627776) ∧ S.ghost = 0 ∧ (S.K 2 = NE + 1 → ¬S.K 3 < NE)
      obtain ⟨V, f, g, h⟩ := h
      --> V : Valid S.ty S.K;  f : ∀ p < 4, S.F p ≤ 1099511627776;  g : S.ghost = 0
      --> h : S.K 2 = NE + 1 → ¬S.K 3 < NE
      refine ⟨⟨lb, li.ne_bot, it⟩, le, V, f, .inl g, ?_⟩
      --> ⊢ if clash (srcLegs S) (srcA S) = 0 then Den (four (descr S)) S.ghost (srcGh S) 0 … ∧ fro (hold 0 (S.K 2) * hold 1 (S.K 3) * core S.ty S.K) ≤ fx (srcNorm S) else hold 0 (S.K 2) * hold 1 (S.K 3) * core S.ty S.K = 0
      split_ifs with c
      --> c : clash (srcLegs S) (srcA S) = 0
      --> ⊢ Den (four (descr S)) S.ghost (srcGh S) 0 (hold 0 (S.K 2) * hold 1 (S.K 3) * core S.ty S.K) ∧ fro (hold 0 (S.K 2) * hold 1 (S.K 3) * core S.ty S.K) ≤ fx (srcNorm S)
      exacts [g ▸ src_den V le.2.1 c h, by rw [core, (net_clash (by simp [legN])).2 ((V.clash le.2.1).not.1 c), mul_zero]]
    by_cases h : b < NN <;> simp only [← e, source, h, k, ← not_lt (a := b), not_false_iff, true_and, if_true, if_false]
    --> h : b < NN
    --> ⊢ (Valid (bty b) fun p => U p) ∧ (∀ p < 4, units b p ≤ 1099511627776) ∧ (U 2 = NE + 1 → ¬U 3 < NE)
    · have L := box_leaf h li
      --> L : Leaf b
      exact ⟨L.valid (u h), fun p l => (L.ok p l).2.2.2.2.2.1, fun e => (((((node_facts h).2.2 3 (by simp)).2.2 _ (u h 3 (by simp))).2 0 four_pos).2
        ((ck_held b h).neg_resolve_left (hole_mem h (by simp) (e ▸ u h 2 (by simp))))).not_gt⟩
    --> h : ¬b < NN
    --> ⊢ (Valid (bty (tnode (tsorted (gstart (NC + (b - NN)) + i)))) fun p => member (tsorted (gstart (NC + (b - NN)) + i)) p) ∧ (∀ p < 4, emass (ent (member (tsorted (gstart (NC + (b - NN)) + i)) p)) ≤ 1099511627776) ∧ (member (tsorted (gstart (NC + (b - NN)) + i)) 2 = NE + 1 → ¬member (tsorted (gstart (NC + (b - NN)) + i)) 3 < NE)
    obtain ⟨V, n, -⟩ := bin_word h k li
    --> V : Valid (bty (tnode (tsorted (gstart (NC + (b - NN)) + i)))) (member (tsorted (gstart (NC + (b - NN)) + i)))
    --> n : member (tsorted (gstart (NC + (b - NN)) + i)) 2 ≠ NE + 1
    exact ⟨V, fun p l => (emass_le (V.role p l).lt).2, (absurd · n)⟩
  --> k : ¬b < NN + 5120  ⊢ Drawn b S ((↑S.x)⁻¹ • residOp (rstart (b - (NN + 5120)) + i))
  have n := mt (Nat.lt_add_right _) k
  --> n : ¬b < NN
  simp only [blen, source, k, n, if_false] at e li
  --> e : { ty := 1, ghost := 100, x := resid (rstart (b - (NN + 5120)) + i), K := fun p => if p = 0 then target (rstart (b - (NN + 5120)) + i) else NE + role 1 p, F := fun p => if p = 0 then 1 else 1099511627776 } = S
  --> li : i < rstart (b - (NN + 5120) + 1) - rstart (b - (NN + 5120))
  obtain ⟨-, _, r, t⟩ := ck_targets
  --> left✝ : rstart 256 = NC;  r : ∀ i < 256, rstart i ≤ rstart (i + 1)
  --> t : ∀ c < NC, target c < NE ∧ nsym c ≠ 0 ∧ resid c ≠ 0
  have lc : rstart (b - (NN + 5120)) + i < NC := by 
    rw [ck_consts.2.1] at lb
    --> lb : b < NN + 5120 + 256
    exact (Nat.add_lt_of_lt_sub' li).trans_le ((Rising.le r _ 256 (Nat.sub_lt_left_of_lt_add (not_lt.1 k) lb) le_rfl).trans_eq ‹_›)
  generalize rstart _ + i = c at lc e ⊢
  --> c : ℕ;  lc : c < NC
  --> e : { ty := 1, ghost := 100, x := resid c, K := fun p => if p = 0 then target c else NE + role 1 p, F := … } = S
  --> ⊢ Drawn b S ((↑S.x)⁻¹ • residOp c)
  obtain ⟨sh, f, -⟩ := residOp_ok lc
  --> sh : residOp c ∈ Sh (kon (cover 0 (target c)) true false);  f : fro (residOp c) ≤ ↑(resid c)
  have w := ent_ok (t c lc).1
  --> w : Ent (ent (target c))
  have V : Valid S.ty S.K := e ▸ ⟨by simp, fun p l => by interval_cases p <;> simp [Allowed, role, t c lc], by simp [badFlag]⟩
  have z : em (ent NE) = 0 ∧ em (ent (NE + 2)) = 1 ∧ em (ent (target c)) ≠ 0 ∧ em (ent (target c)) ≠ 1 :=
    ⟨(ck_special 0 three_pos).1, (ck_special 2 (by simp)).1, by have := w.two; /-> this : 2 ≤ em (ent (target c))  ⊢ em (ent (target c)) ≠ 0 ∧ em (ent (target c)) ≠ 1 -/ omega⟩
  have p : ((legList S.ty S.K).map site).Perm ((List.range (em (ent (target c)))).map (base 0 + arm (ent (target c)) ·)) := by
    have a := (V.perm four_pos).map (base 0 + arm (ent (target c)) ·)
    --> a : (List.map (fun x => base 0 + arm (ent (target c)) x) (gone S.ty 0 (ent (S.K 0)) ++ sl S.ty 0 (ent (S.K 0)))).Perm (List.map (fun x => base 0 + arm (ent (target c)) x) (List.range (em (ent (S.K 0)))))
    rw [show site = Leg.x ∘ legN from rfl, ← List.map_map, V.stacked]
    --> ⊢ (List.map Leg.x (stack (fun p => slots (spotAt p (ent (S.K p))) (sl S.ty p (ent (S.K p)))) 4)).Perm …
    subst e
    --> it : srcLoad { ty := 1, ghost := 100, x := resid c, K := fun p => if p = 0 then target c else NE + role 1 p, F := fun p => if p = 0 then 1 else 1099511627776 } ≤ bload b ∧ srcLegs { ty := 1, ghost := 100, x := resid c, K := fun p => if p = 0 then target c else NE + role 1 p, F := fun p => if p = 0 then 1 else 1099511627776 } = bsize b
    --> V : Valid { ty := 1, ghost := 100, x := resid c, K := fun p => if p = 0 then target c else NE + role 1 p, F := fun p => if p = 0 then 1 else 1099511627776 }.ty { ty := 1, ghost := 100, x := resid c, K := fun p => if p = 0 then target c else NE + role 1 p, F := fun p => if p = 0 then 1 else 1099511627776 }.K
    --> ⊢ (long)
    refine .trans ?_ a
    simp [stack, List.range_succ, slots, sl.eq_1 1 1, sl.eq_1 1 2, sl.eq_1 1 3, role, z, gone, w.arm_zero, Function.comp_def, Leg.map, spotAt, frame, base]
  refine ⟨⟨lb, by simp [blen, k, n, li.pos.ne'], it⟩, le, V, by rw [← e]; clear * -; intros; dsimp; splits, by simp [← e], (if_pos ((V.clash le.2.1).2 ?_)).mpr
    ⟨⟨Submodule.smul_mem _ _ (sh_congr sh fun x => ?_), by simp [← e], by simp [← e]⟩, ?_⟩⟩
  --> ⊢ (List.map (fun x => x.x) (List.map legN (legList S.ty S.K))).Nodup
  · simpa using! p.symm.nodup (map_range .. ▸ List.nodup_ofFn.2 (w.inj _))
  --> x : Pt  ⊢ kon (cover 0 (target c)) true false x = (srcGh S).κ x
  · simp only [srcGh, List.toFinset_eq_of_perm _ _ p]; /-> ⊢ … = kmul (kon (List.map (fun x => base 0 + arm (ent (target c)) x) (List.range (em (ent (target c))))).toFinset true false) (kon (List.map pos (heldList S)).toFinset false false) x -/ simp [← e, heldList, role, kmul, kon, cover, frame_zero]
  --> ⊢ fro ((↑S.x)⁻¹ • residOp c) ≤ fx (srcNorm S)
  grw [fro_smul, f, ← e, abs_inv, Nat.abs_cast, inv_mul_le_one]
  --> ⊢ 1 ≤ fx (srcNorm { ty := 1, ghost := 100, x := resid c, K := fun p => if p = 0 then target c else NE + role 1 p, F := fun p => if p = 0 then 1 else 1099511627776 })
  by_cases h : em (ent (target c)) = 2 <;> norm_num [srcNorm, termNorm, role, z, h, cf, mulup, fx]

theorem quad_mem {a c d e} (h : a ∈ rng b 0) (i : c ∈ rng b 1) (j : d ∈ rng b 2) (k : e ∈ rng b 3) : ∀ p < 4, quad a c d e p ∈ rng b p := by
  intro p _; interval_cases p; /-> p : ℕ;  a✝ : 0 < 4  ⊢ quad a c d e 0 ∈ rng b 0 -/ exacts [h, i, j, k]
theorem mean_mono {f g : _ → ℝ} (lb : b ∈ range NB) (li : i ∈ range (blen b)) (h : ∀ U, Pick b i U → f U ≤ g U) : mean b f ≤ mean b g := by
  unfold mean among; split_ifs with l
  --> l : b < NN  ⊢ (long)
  · dsimp only; gcongr; /-> a✝³ : k✝² ∈ rng b 0;  a✝² : k✝¹ ∈ rng b 1;  a✝¹ : k✝ ∈ rng b 2;  k : ℕ;  a✝ : k ∈ rng b 3  ⊢ f (quad k✝² k✝¹ k✝ k) ≤ g (quad k✝² k✝¹ k✝ k) -/ exact h _ ⟨mem_range.1 lb, mem_range.1 li, fun _ => by apply quad_mem <;> assumption⟩
  --> l : ¬b < NN  ⊢ f 0 ≤ g 0
  · exact h _ ⟨mem_range.1 lb, mem_range.1 li, (absurd · l)⟩

theorem total_mono {f g : Src → 𝕆 → ℝ} (h : ∀ b S O, Item b S O → f S O ≤ g S O) : total f ≤ total g :=
  sum_le_sum fun b lb => sum_le_sum fun i li => mean_mono lb li fun U p => by
    --> ⊢ share f b i (source b i U) ≤ share g b i (source b i U)
    unfold share size; split_ifs with c <;> gcongr; /-> c : clash (srcLegs (source b i U)) (srcA (source b i U)) = 0  ⊢ f (source b i U) (srcOp b i (source b i U)) ≤ g (source b i U) (srcOp b i (source b i U)) -/ exact h b _ _ ⟨p.drawn, c⟩

theorem Probe.total (I : Probe Λ) : total (fun _ => Λ) = 2 ^ 54 * (∑ n ∈ range NN, (if kind n = 1 then nodeVal Λ n else 0) + ∑ g ∈ range (NC + 5120), groupVal Λ g) := by
  have a b i U (p : Pick b i U) : let S := source b i U; share (fun _ => Λ) b i S = size S.x S.F * Λ (srcOp b i S) :=
    ite_eq_left_iff.2 fun c => by rw [(if_neg c).mp p.drawn.op]; /-> b i : ℕ;  U : ℕ → ℕ;  p : Pick b i U;  c : ¬clash (srcLegs (source b i U)) (srcA (source b i U)) = 0  ⊢ 0 = size (source b i U).x (source b i U).F • (fun x => ⇑Λ) (source b i U) 0 -/ simp
  obtain ⟨r0, r1, r, t⟩ := ck_targets
  --> r0 : rstart 0 = 0;  r1 : rstart 256 = NC;  r : ∀ i < 256, rstart i ≤ rstart (i + 1)
  --> t : ∀ c < NC, target c < NE ∧ nsym c ≠ 0 ∧ resid c ≠ 0
  rw [Dimer.total, sum_congr rfl fun b lb => sum_congr rfl fun i li => (mean_mono lb li (a b i · · |>.le)).antisymm (mean_mono lb li (a b i · · |>.ge)),
    ck_consts.2.1, sum_range_add _ _ 256, sum_range_add, sum_range_add _ NC, add_comm (∑ _ ∈ range NC, _), ← add_assoc]
  simp only [mul_add, mul_sum]
  refine congrArg₂ _ (congrArg₂ _ (sum_congr rfl fun b l => ?_) (sum_congr rfl fun b l => ?_)) (.trans (sum_congr rfl fun b l => ?_) (r1 ▸ Rising.sum_all r r0 _).symm) <;>
    rw [mem_range] at l
  --> b : ℕ;  l : b < NN
  --> ⊢ (∑ i ∈ range (blen b), mean b fun x1 => size (source b i x1).x (source b i x1).F * Λ (srcOp b i (source b i x1))) = 2 ^ 54 * if kind b = 1 then nodeVal Λ b else 0
  · by_cases k : kind b = 1 <;> simp only [blen, l, k, if_true, if_false, sum_range_one, sum_range_zero, mul_zero]
    --> k : kind b = 1
    --> ⊢ (mean b fun x1 => size (source b 0 x1).x (source b 0 x1).F * Λ (srcOp b 0 (source b 0 x1))) = 2 ^ 54 * nodeVal Λ b
    have L := (leaf_of l k).1
    --> L : Leaf b
    simp only [mean, among, source, srcOp, l, Nat.lt_add_right _ l, if_true, nodeVal, boxVal, smul_eq_mul, mul_sum]
    refine sum_congr rfl fun _ a => sum_congr rfl fun _ b => sum_congr rfl fun _ c => sum_congr rfl fun _ d => ?_
    --> l : b✝ < NN;  k : kind b✝ = 1;  L : Leaf b✝;  a : x✝³ ∈ rng b✝ 0;  b : x✝² ∈ rng b✝ 1
    --> c : x✝¹ ∈ rng b✝ 2;  d : x✝ ∈ rng b✝ 3
    --> ⊢ ↑(emass (ent x✝³)) / ↑(units b✝ 0) * (↑(emass (ent x✝²)) / ↑(units b✝ 1) * (↑(emass (ent x✝¹)) / ↑(units b✝ 2) * (↑(emass (ent x✝)) / ↑(units b✝ 3) * ((size (bwt b✝ * 16384) fun p => units b✝ p) * Λ (hold 0 (quad x✝³ x✝² x✝¹ x✝ 2) * hold 1 (quad x✝³ x✝² x✝¹ x✝ 3) * core (bty b✝) fun p => quad x✝³ x✝² x✝¹ x✝ p))))) = 2 ^ 54 * (↑(bwt b✝) * tval Λ (bty b✝) x✝³ x✝² x✝¹ x✝)
    erw [(L.valid (quad_mem a b c d)).tval]
    --> ⊢ … = 2 ^ 54 * (↑(bwt b✝) * ((∏ p ∈ range 4, heft (ent (quad x✝³ x✝² x✝¹ x✝ p))) * Λ (hold 0 (quad x✝³ x✝² x✝¹ x✝ 2) * hold 1 (quad x✝³ x✝² x✝¹ x✝ 3) * core (bty b✝) (quad x✝³ x✝² x✝¹ x✝))))
    have := (L.hits 0).2; have := (L.hits 1).2; have := (L.hits 2).2; have := (L.hits 3).2
    --> this✝² : 0 < units b✝ 0;  this✝¹ : 0 < units b✝ 1;  this✝ : 0 < units b✝ 2;  this : 0 < units b✝ 3
    simp only [size, prod_range_succ, prod_range_zero, heft]; generalize Λ _ = x; simp [quad]; /-> x : ℝ  ⊢ (long) -/ field
  --> b : ℕ;  l : b < 5120
  --> ⊢ (∑ i ∈ range (blen (NN + b)), mean (NN + b) fun x1 => size (source (NN + b) i x1).x (source (NN + b) i x1).F * Λ (srcOp (NN + b) i (source (NN + b) i x1))) = 2 ^ 54 * groupVal Λ (NC + b)
  · rw [groupVal, mul_sum]
    --> ⊢ … = ∑ i ∈ range (gstart (NC + b + 1) - gstart (NC + b)), 2 ^ 54 * wordVal Λ (tsorted (gstart (NC + b) + i))
    refine sum_congr (by simp [blen, l]) fun i m => ?_
    --> i : ℕ;  m : i ∈ range (gstart (NC + b + 1) - gstart (NC + b))  ⊢ (mean (NN + b) …) = …
    have V := (bin_word (b := NN + b) (i := i) (by simp) (by simpa) (by simpa [blen, l] using m)).1
    --> V : Valid (bty (tnode (tsorted (gstart (NC + (NN + b - NN)) + i)))) (member (tsorted (gstart (NC + (NN + b - NN)) + i)))
    rw [Nat.add_sub_cancel_left] at V
    --> V : Valid (bty (tnode (tsorted (gstart (NC + b) + i)))) (member (tsorted (gstart (NC + b) + i)))
    simp [mean, source, srcOp, l, wordVal, V.tval, size, prod_range_succ, heft]; ring
  --> b : ℕ;  l : b < 256
  --> ⊢ (∑ i ∈ range (blen (NN + 5120 + b)), mean (NN + 5120 + b) fun x1 => size (source (NN + 5120 + b) i x1).x (source (NN + 5120 + b) i x1).F * Λ (srcOp (NN + 5120 + b) i (source (NN + 5120 + b) i x1))) = ∑ t ∈ range (rstart (b + 1) - rstart b), 2 ^ 54 * groupVal Λ (rstart b + t)
  have n : ¬NN + 5120 + b < NN := by simp [add_assoc]
  refine sum_congr (by simp [blen, n]) fun i m => ?_
  --> i : ℕ;  m : i ∈ range (rstart (b + 1) - rstart b)
  --> ⊢ (mean (NN + 5120 + b) …) = 2 ^ 54 * groupVal Λ (rstart b + i)
  have lc : rstart b + i < NC := by have := Rising.le r (b + 1) 256; rw [mem_range] at m; /-> m : i < rstart (b + 1) - rstart b;  this : rstart (b + 1) ≤ rstart 256 -/ omega
  simp [mean, source, srcOp, n, size, ← (residOp_ok lc).2.2 Λ I]
  --> ⊢ ↑(resid (rstart b + i)) * 1099511627776 / 2 ^ 40 * 1099511627776 / 2 ^ 40 * 1099511627776 / 2 ^ 40 * ((↑(resid (rstart b + i)))⁻¹ * Λ (residOp (rstart b + i))) = Λ (residOp (rstart b + i))
  have := (t _ lc).2.2; /-> this : resid (rstart b + i) ≠ 0 -/ field

theorem const_ok (h : b < NN) (k : kind b = 3) : Near (kernel (bty b) (fun p => ent (bfirst b p)) 0) (kR (bty b) (bfirst b) 0) 7 ∧
    ∀ Λ, nodeVal Λ b = bwt b * ((∏ p ∈ range 4, heft (ent (bfirst b p))) * (kR (bty b) (bfirst b) 0 * Λ 1)) := by
  obtain ⟨L, n⟩ := leaf_of h k
  --> L : Leaf b;  n : 3 ≠ 1 → ∀ p < 4, NE + 1 ∉ rng b p
  have m p (l : p < 4) : bfirst b p ∈ rng b p := by simp [L.rng l]
  have V := L.valid m
  --> V : Valid (bty b) (bfirst b)
  have ok := (node_facts h).2.1
  --> ok : nodeOk b
  simp only [nodeOk, k, Nat.reduceEqDiff, if_false, false_or, false_and] at ok
  --> ok : after b = b + 1 ∧ (∀ i < 4, ¬badFlag (bty b) i (segf (blo b i)) ∧ uniformAt b i ∧ rangeOk b i) ∧ (∀ i < 4, bhi b i ≠ NS + 2) ∧ True ∧ (∀ i < 4, width b i = 1) ∧ (nlegs (bty b) fun i => ent (sk (blo b i))) = 0
  obtain ⟨-, -, -, -, w, z⟩ := ok
  --> w : ∀ i < 4, width b i = 1;  z : (nlegs (bty b) fun i => ent (sk (blo b i))) = 0
  have e : legList (bty b) (bfirst b) = [] := List.eq_nil_of_length_eq_zero (by simpa [legList_length, nlegs, fun p l => (L.ok p l).2.2.1] using z)
  exact ⟨(e ▸ V.close).1, by simp [nodeVal, boxVal, L.rng, w, V.tval, core, e, net, hold, fun p l => ne_of_mem_of_not_mem (m p l) (n (by simp) p l)]⟩

theorem Probe.source (I : Probe Λ) : Λ Ham = Geo.L ^ 2 * (Dimer.total (fun _ => Λ) / (100 * 2 ^ 54) + Ecc * Λ 1) := by
  rw [I.ham, I.total, eq_sub_of_add_eq I.leaves.symm, Ecc, sub_mul, sum_mul]
  --> ⊢ ↑Geo.L ^ 2 * (Λ Dimer.cell - 3 / 4 * Λ 1) = ↑Geo.L ^ 2 * (2 ^ 54 * (100 * Λ Dimer.cell - ∑ n ∈ range NN, if kind n = 3 then nodeVal Λ n else 0) / (100 * 2 ^ 54) + (∑ i ∈ range NN, (if kind i = 3 then (↑(bwt i) / 100 * ∏ p ∈ range 4, heft (ent (bfirst i p))) * kR (bty i) (bfirst i) 0 else 0) * Λ 1 - 3 / 4 * Λ 1))
  generalize e : ∑ n ∈ range NN, _ * Λ 1 = x
  --> x : ℝ
  --> e : ∑ n ∈ range NN, (if kind n = 3 then (↑(bwt n) / 100 * ∏ p ∈ range 4, heft (ent (bfirst n p))) * kR (bty n) (bfirst n) 0 else 0) * Λ 1 = x
  --> ⊢ … = ↑Geo.L ^ 2 * (… + (x - 3 / 4 * Λ 1))
  rw [show ∑ n ∈ range NN, _ = 100 * x from ?_]; /-> ⊢ … = ↑Geo.L ^ 2 * (2 ^ 54 * (100 * Λ Dimer.cell - 100 * x) / (100 * 2 ^ 54) + (x - 3 / 4 * Λ 1)) -/ ring
  --> ⊢ (∑ n ∈ range NN, if kind n = 3 then nodeVal Λ n else 0) = 100 * x
  rw [← e, mul_sum]
  --> ⊢ … = ∑ i ∈ range NN, 100 * ((if kind i = 3 then (↑(bwt i) / 100 * ∏ p ∈ range 4, heft (ent (bfirst i p))) * kR (bty i) (bfirst i) 0 else 0) * Λ 1)
  refine sum_congr rfl fun n h => ?_
  --> n : ℕ;  h : n ∈ range NN
  --> ⊢ (if kind n = 3 then nodeVal Λ n else 0) = 100 * ((if kind n = 3 then (↑(bwt n) / 100 * ∏ p ∈ range 4, heft (ent (bfirst n p))) * kR (bty n) (bfirst n) 0 else 0) * Λ 1)
  split_ifs with k
  --> k : kind n = 3  ⊢ nodeVal Λ n = 100 * (… * Λ 1)
  exacts [by rw [(const_ok (mem_range.1 h) k).2]; ring, by simp]

theorem Ecc_le (z) (l : z < 2) : (-1) ^ z * Ecc ≤ (-1) ^ z * energy0 z := by
  rw [Ecc, energy0_eq, mul_sub, mul_sub, mul_sum, mul_sum]
  --> ⊢ (∑ i ∈ range NN, (-1) ^ z * if kind i = 3 then (↑(bwt i) / 100 * ∏ p ∈ range 4, heft (ent (bfirst i p))) * kR (bty i) (bfirst i) 0 else 0) - (-1) ^ z * (3 / 4) ≤ (∑ i ∈ range NN, (-1) ^ z * if kind i = 3 then constant i z else 0) - (-1) ^ z * 0.75
  refine sub_le_sub (sum_le_sum fun n h => ?_) (by norm_num)
  --> n : ℕ;  h : n ∈ range NN
  --> ⊢ ((-1) ^ z * if kind n = 3 then (↑(bwt n) / 100 * ∏ p ∈ range 4, heft (ent (bfirst n p))) * kR (bty n) (bfirst n) 0 else 0) ≤ (-1) ^ z * if kind n = 3 then constant n z else 0
  split_ifs with k; swap; /-> k : ¬kind n = 3  ⊢ (-1) ^ z * 0 ≤ (-1) ^ z * 0 -/ rfl
  --> k : kind n = 3  ⊢ (-1) ^ z * (… * kR (bty n) (bfirst n) 0) ≤ (-1) ^ z * constant n z
  have a := signed_le (c := bwt n * ∏ p ∈ range 4, heft (ent (bfirst n p))) z ((abs_sub_comm ..).trans_le (const_ok (mem_range.1 h) k).1) (by nonneg)
  --> a : (-1) ^ z * (↑(bwt n) * ∏ p ∈ range 4, heft (ent (bfirst n p))) * (kR (bty n) (bfirst n) 0 - sv (kernel (bty n) (fun p => ent (bfirst n p)) 0)) ≤ (↑(bwt n) * ∏ p ∈ range 4, heft (ent (bfirst n p))) * (7 / 2 ^ 52)
  interval_cases z <;> simp only [constant_eq, sv_eq, heft] at a ⊢ <;> push_cast at a ⊢ <;> linarith only [a]

theorem Spends.entry {F I} {w : ℕ → ℝ} (L : Leaf b) (p) (K) (s : ∀ k ∈ rng b p, Spends K bud (w k) (F k)) (l : p < 4 := by decide)
    (i : ∀ i, (i = 2 + p ∨ K i → I i) ∧ (i = 2 + p → ¬K i) := by intros; omega) : Spends I bud (among b p w) (andThen (drawEntry · b p) F) := by
  obtain ⟨h, z⟩ := L.hits p l
  --> h : Hits (units b p) (fun u => if width b p = 1 then bfirst b p else unit (bunit b p + u)) (rng b p) fun k => emass (ent k)
  --> z : 0 < units b p
  refine .congr (fun d => congrArg (F · d) (drawEntry_eq ..)) (.choose' K h w z (fun _ _ => s _) ?_ i)
  --> ⊢ ↑(units b p) * among b p w ≤ ∑ i ∈ rng b p, ↑(emass (ent i)) * w i
  simp [among, mul_sum, ← mul_assoc, mul_div_cancel₀, z.ne']

theorem map_mean (φ : M →ₗ[ℝ] ℝ) (f) : φ (mean b f) = mean b fun U => φ (f U) := by simp [mean, among, apply_ite φ]
theorem mul_mean (r : ℝ) (f) : r * mean b f = mean b fun U => r * f U := map_mean (.mulLeft ℝ r) f

theorem sample_ok {mode} (lm : mode < 11) (go : Draw → Src → ℕ → (ℕ → ℕ) → ℕ) (V : Src → 𝕆 → ℝ)
    (h : ∀ b S O, Item b S O → if mode = 0 ∨ bsize b = 2 * mode then
      Spends (7 ≤ ·) bud (rarity mode b * (size S.x S.F * V S O)) fun d => go d S (rarity mode b) (srcA S) else V S O = 0) :
    ∃ w : ℕ → ℝ, ∑ u ∈ range 67108864, w u = 67108864 * total V ∧ ∀ u, Spends (fun i => i ≠ 0 ∧ i ≠ 6) bud (w u) fun d => sample d u mode bud (go d) := by
  obtain ⟨c0, c1, -, c⟩ := ck_bins mode lm
  --> c0 : cum mode 0 = 0;  c1 : cum mode NB ≤ 67108864
  --> c : ∀ b < NB, cum mode b ≤ cum mode (b + 1) ∧ 0 < rarity mode b ∧ glen mode b * 67108864 ≤ rarity mode b * (cum mode (b + 1) - cum mode b) ∧ (glen mode b = if mode = 0 ∨ bsize b = 2 * mode then blen b else 0) ∧ (mode = 0 ∨ glen mode b = 0 ∨ rarity mode b * bload b ≤ mass mode * 68719476736)
  have r : Rising NB (cum mode) := fun b l => (c b l).1
  let B b i := mean b fun U => share V b i (source b i U)
  let w u := ∑ b ∈ range NB, if cum mode b ≤ u ∧ u < cum mode (b + 1) then 67108864 * (∑ i ∈ range (glen mode b), B b i) / (cum mode (b + 1) - cum mode b : ℕ) else 0
  have out u (k : cum mode NB ≤ u) : w u = 0 := sum_eq_zero fun b l => if_neg (by have := r.le (b + 1) NB (mem_range.1 l); /-> u : ℕ;  k : cum mode NB ≤ u;  b : ℕ;  l : b ∈ range NB;  this : cum mode (b + 1) ≤ cum mode NB  ⊢ ¬(cum mode b ≤ u ∧ u < cum mode (b + 1)) -/ omega)
  have ins b u (k : b < NB ∧ cum mode b ≤ u ∧ u < cum mode (b + 1)) : w u = _ :=
    (sum_eq_single_of_mem b (mem_range.2 k.1) fun t l n => if_neg fun c => n (r.unique ⟨mem_range.1 l, c⟩ k)).trans (if_pos k.2)
  --> ins : ∀ (b u : ℕ), b < NB ∧ cum mode b ≤ u ∧ u < cum mode (b + 1) → w u = (67108864 * ∑ i ∈ range (glen mode b), B b i) / ↑(cum mode (b + 1) - cum mode b)
  clear_value w
  refine ⟨w, ?_, fun u => ?_⟩
  --> ⊢ ∑ u ∈ range 67108864, w u = 67108864 * total V
  · rw [eventually_constant_sum out c1, r.sum_all c0, total, mul_sum]
    --> ⊢ ∑ s ∈ range NB, ∑ t ∈ range (cum mode (s + 1) - cum mode s), w (cum mode s + t) = ∑ i ∈ range NB, 67108864 * ∑ i_1 ∈ range (blen i), mean i fun U => share V i i_1 (source i i_1 U)
    refine sum_congr rfl fun b l => ?_
    --> b : ℕ;  l : b ∈ range NB
    --> ⊢ ∑ t ∈ range (cum mode (b + 1) - cum mode b), w (cum mode b + t) = 67108864 * ∑ i ∈ range (blen b), mean b fun U => share V b i (source b i U)
    obtain ⟨-, -, le, e, -⟩ := c b (mem_range.1 l)
    --> le : glen mode b * 67108864 ≤ rarity mode b * (cum mode (b + 1) - cum mode b)
    --> e : glen mode b = if mode = 0 ∨ bsize b = 2 * mode then blen b else 0
    rw [sum_eq_card_nsmul fun t m => ins b _ (by rw [mem_range] at l m; omega), card_range, nsmul_eq_mul,
      mul_div_cancel_of_imp' fun z => by rw [Nat.cast_eq_zero.1 z] at le; simp [show glen mode b = 0 by omega], e]
    --> ⊢ 67108864 * ∑ i ∈ range (if mode = 0 ∨ bsize b = 2 * mode then blen b else 0), B b i = …
    split_ifs with k; /-> k : mode = 0 ∨ bsize b = 2 * mode  ⊢ 67108864 * ∑ x ∈ range (blen b), B b x = … -/ rfl
    --> k : ¬(mode = 0 ∨ bsize b = 2 * mode)
    --> ⊢ 67108864 * ∑ x ∈ range 0, B b x = 67108864 * ∑ i ∈ range (blen b), mean b fun U => share V b i (source b i U)
    have a i U (p : Pick b i U) : share V b i (source b i U) = 0 := ite_eq_right_iff.2 fun c => by rw [(if_neg k).mp (h b _ _ ⟨p.drawn, c⟩), smul_zero]
    rw [sum_range_zero, sum_eq_zero fun i m => ((mean_mono l m (a i · · |>.le)).antisymm (mean_mono l m (a i · · |>.ge))).trans (by simp [mean, among])]
  --> u : ℕ
  flat sample
  refine .ite (fun k => .all (out u k).le) fun k => ?_
  --> k : ¬cum mode NB ≤ u  ⊢ (long)
  obtain ⟨b, -, lb⟩ := locate NB.zero_le (c0.trans_le u.zero_le) (not_le.1 k)
  --> b : ℕ;  lb : b < NB ∧ cum mode b ≤ u ∧ u < cum mode (b + 1)  ⊢ (long)
  obtain ⟨-, pG, le, e, -⟩ := c b lb.1
  --> pG : 0 < rarity mode b;  le : glen mode b * 67108864 ≤ rarity mode b * (cum mode (b + 1) - cum mode b)
  --> e : glen mode b = if mode = 0 ∨ bsize b = 2 * mode then blen b else 0  ⊢ (long)
  have pos : 0 < cum mode (b + 1) - cum mode b := by omega
  let run i U d := let S := source b i U; if clash (srcLegs S) (srcA S) ≠ 0 then bud else go d S (rarity mode b) (srcA S)
  suffices s : Spends (fun i => i ≠ 0 ∧ i ≠ 6) bud (w u) (andThen (randint · 1 (rarity mode b * (cum mode (b + 1) - cum mode b))) fun x d =>
      if glen mode b * 67108864 ≤ x then bud else run (x / 67108864) (fun p => drawEntry d b (p % 4)) d) by
    --> s : Spends (fun i => i ≠ 0 ∧ i ≠ 6) bud (w u) (andThen (fun x => randint x 1 (rarity mode b * (cum mode (b + 1) - cum mode b))) fun x d => if glen mode b * 67108864 ≤ x then bud else run (x / 67108864) (fun p => drawEntry d b (p % 4)) d)
    --> ⊢ (long)
    refine .ite (fun _ => .zero s.le) fun k => ?_
    --> k : ¬(NB ≤ binOf mode u ∨ u < cum mode (binOf mode u) ∨ cum mode (binOf mode u + 1) ≤ u)  ⊢ (long)
    simpa only [← r.unique (b := binOf mode u) lb (by omega), Nat.le_div_iff_mul_le, Nat.reduceLT] using! s
  refine .choose (fun i => 2 ≤ i ∧ i ≠ 6) (hits_div _ _) (fun i => rarity mode b * B b i) (by positivity) le (fun x _ li _ => ?_) ?_; swap
  --> ⊢ ↑… * w u ≤ ∑ i ∈ range (glen mode b), ↑67108864 * (↑(rarity mode b) * B b i)
  · rw [ins b u lb, ← mul_sum, ← mul_sum]; push_cast; field_simp; /-> ⊢ ∑ i ∈ range (glen mode b), B b i ≤ ∑ i ∈ range (glen mode b), B b i -/ rfl
  --> x : ℕ;  x✝¹ : x < glen mode b * 67108864;  li : x / 67108864 ∈ range (glen mode b);  x✝ : 67108864 ≠ 0
  --> ⊢ Spends (fun i => 2 ≤ i ∧ i ≠ 6) bud (↑(rarity mode b) * B b (x / 67108864)) fun d => …
  generalize x / 67108864 = i at *
  --> i : ℕ;  li : i ∈ range (glen mode b)
  --> ⊢ Spends (fun i => 2 ≤ i ∧ i ≠ 6) bud (↑(rarity mode b) * B b i) fun d => run i (fun p => drawEntry d b (p % 4)) d
  rw [mem_range, e] at li
  --> li : i < if mode = 0 ∨ bsize b = 2 * mode then blen b else 0
  split_ifs at li with k; swap; /-> k : ¬(mode = 0 ∨ bsize b = 2 * mode);  li : i < 0 -/ omega
  --> k : mode = 0 ∨ bsize b = 2 * mode;  li : i < blen b
  have s U (p : Pick b i U) : Spends (7 ≤ ·) bud (rarity mode b * share V b i (source b i U)) (run i U) :=
    .ite (fun c => .all (by simp [share, c])) fun c => by rw [not_not] at c; rw [share, if_pos c]; /-> U : ℕ → ℕ;  p : Pick b i U;  c : clash (srcLegs (source b i U)) (srcA (source b i U)) = 0  ⊢ Spends (fun x => 7 ≤ x) bud (↑(rarity mode b) * size (source b i U).x (source b i U).F • V (source b i U) (srcOp b i (source b i U))) fun d => go d (source b i U) (rarity mode b) (srcA (source b i U)) -/ exact (if_pos k).mp (h b _ _ ⟨p.drawn, c⟩)
  rw [mul_mean, mean]
  --> ⊢ Spends (fun i => 2 ≤ i ∧ i ≠ 6) bud (if b < NN then among b 0 fun a => among b 1 fun b_1 => among b 2 fun c => among b 3 fun d => ↑(rarity mode b) * share V b i (source b i (quad a b_1 c d)) else ↑(rarity mode b) * share V b i (source b i 0)) …
  split_ifs with l; swap
  --> l : ¬b < NN  ⊢ Spends (fun i => 2 ≤ i ∧ i ≠ 6) bud (↑(rarity mode b) * share V b i (source b i 0)) …
  · simpa only [run, source, l, if_false] using! (s 0 ⟨lb.1, li, (absurd · l)⟩).widen (I := fun i => 2 ≤ i ∧ i ≠ 6)
  --> l : b < NN  ⊢ Spends (fun i => 2 ≤ i ∧ i ≠ 6) bud (among b 0 …) …
  clear_value run
  refine .congr (h := fun d => run i (quad (drawEntry d b 0) (drawEntry d b 1) (drawEntry d b 2) (drawEntry d b 3)) d)
    (fun d => congrArg (run i · d) (funext fun p => by have := p.mod_lt four_pos; unfold quad; interval_cases p % 4 <;> rfl)) ?_
  --> ⊢ Spends (fun i => 2 ≤ i ∧ i ≠ 6) bud … fun d => run i (quad (drawEntry d b 0) (drawEntry d b 1) (drawEntry d b 2) (drawEntry d b 3)) d
  hoist drawEntry d b 0
  --> ⊢ Spends (fun i => 2 ≤ i ∧ i ≠ 6) bud … (andThen (fun d => drawEntry d b 0) fun u d => run i (quad u (drawEntry d b 1) (drawEntry d b 2) (drawEntry d b 3)) d)
  refine .entry (box_leaf l li) 0 (fun i => 3 ≤ i ∧ i ≠ 6) fun _ k0 => ?_
  --> k0 : x✝ ∈ rng b 0
  --> ⊢ Spends (fun i => 3 ≤ i ∧ i ≠ 6) bud (among b 1 fun b_1 => among b 2 fun c => among b 3 fun d => ↑(rarity mode b) * share V b i (source b i (quad x✝ b_1 c d))) fun d => run i (quad x✝ (drawEntry d b 1) (drawEntry d b 2) (drawEntry d b 3)) d
  hoist drawEntry d b 1
  --> ⊢ Spends (fun i => 3 ≤ i ∧ i ≠ 6) bud … (andThen (fun d => drawEntry d b 1) fun u d => run i (quad x✝ u (drawEntry d b 2) (drawEntry d b 3)) d)
  refine .entry (box_leaf l li) 1 (fun i => 4 ≤ i ∧ i ≠ 6) fun _ k1 => ?_
  --> k0 : x✝¹ ∈ rng b 0;  k1 : x✝ ∈ rng b 1
  --> ⊢ Spends (fun i => 4 ≤ i ∧ i ≠ 6) bud (among b 2 fun c => among b 3 fun d => ↑(rarity mode b) * share V b i (source b i (quad x✝¹ x✝ c d))) fun d => run i (quad x✝¹ x✝ (drawEntry d b 2) (drawEntry d b 3)) d
  hoist drawEntry d b 2
  --> ⊢ Spends (fun i => 4 ≤ i ∧ i ≠ 6) bud … (andThen (fun d => drawEntry d b 2) fun u d => run i (quad x✝¹ x✝ u (drawEntry d b 3)) d)
  refine .entry (box_leaf l li) 2 (fun i => 5 ≤ i ∧ i ≠ 6) fun _ k2 => ?_
  --> k0 : x✝² ∈ rng b 0;  k1 : x✝¹ ∈ rng b 1;  k2 : x✝ ∈ rng b 2
  --> ⊢ Spends (fun i => 5 ≤ i ∧ i ≠ 6) bud (among b 3 fun d => ↑(rarity mode b) * share V b i (source b i (quad x✝² x✝¹ x✝ d))) fun d => run i (quad x✝² x✝¹ x✝ (drawEntry d b 3)) d
  hoist drawEntry d b 3
  --> ⊢ Spends (fun i => 5 ≤ i ∧ i ≠ 6) bud … (andThen (fun d => drawEntry d b 3) fun u d => run i (quad x✝² x✝¹ x✝ u) d)
  exact .entry (box_leaf l li) 3 _ fun _ k3 => s _ ⟨lb.1, li, fun _ => quad_mem k0 k1 k2 k3⟩

theorem avg_probe : Probe avg := ⟨fun t g O => by rw [avg_eq O, ← inner_relabel (iso t g), map_mul, trial.2.2.2.2, avg_eq], fun e => by rw [avg_eq, e, avg_eq]⟩
theorem size_nonneg (x F) : 0 ≤ size x F := by unfold size; /-> ⊢ 0 ≤ ↑x * ↑(F 0) * ↑(F 1) / 2 ^ 40 * ↑(F 2) / 2 ^ 40 * ↑(F 3) / 2 ^ 40 -/ positivity
theorem Drawn.load (h : Drawn b S O) : size S.x S.F * fx (srcNorm S) ≤ bload b := by
  grw [(sigma_near _ h.F).2, ← h.bin.2.2.1, srcLoad, ← mulbig_ge]; /-> ⊢ (↑(sigma S.x S.F) + 3) * fx (srcNorm S) ≤ ↑(sigma S.x S.F + 3) * fx (srcNorm S) -/ simp

theorem firstWalk_ok (h : Item b S O) : Spends (7 ≤ ·) BUD (rarity 0 b * (size S.x S.F * (sgn / 512 * avg O))) fun d => firstWalk d BUD S (rarity 0 b) (srcA S) := by
  obtain ⟨h, cl⟩ := h
  --> h : Drawn b S O;  cl : clash (srcLegs S) (srcA S) = 0
  obtain ⟨o, fr⟩ := (if_pos cl).mp h.op
  --> o : Den (four (descr S)) S.ghost (srcGh S) 0 O;  fr : fro O ≤ fx (srcNorm S)
  have le := h.legs.2.1
  --> le : srcLegs S ≤ 20
  have cn := src_conc h.valid le cl
  --> cn : Conc (start 0 S (srcA S)) (srcGh S) (srcGh S).A
  have a := Size.avg_le (a := srcLegs S) (b := 0) (cn.size o.sh)
  --> a : |avg O| ≤ fro O * fx (AB (srcLegs S) 0)
  grw [fr] at a
  --> a : |avg O| ≤ fx (srcNorm S) * fx (AB (srcLegs S) 0)
  have := size_nonneg S.x S.F
  --> this : 0 ≤ size S.x S.F
  refine .less (w := sgn * (size S.x S.F * rarity 0 b / 512) * avg O) ?_ (by same)
  --> ⊢ Spends (fun x => 7 ≤ x) BUD (sgn * (size S.x S.F * ↑(rarity 0 b) / 512) * avg O) …
  have lv : sgn * (size S.x S.F * rarity 0 b / 512) * avg O ≤ BUD := by
    grw [sgn, signed_le _ a, ← (ck_budget.2 b h.bin.1).resolve_left h.bin.2.1, ← scale_ge, Nat.cast_mul, Nat.cast_succ, ← (cast_div_gt ..).le, ← h.load, h.bin.2.2.2]
    --> ⊢ size S.x S.F * ↑(rarity 0 b) / 512 * (fx (srcNorm S) * fx (AB (bsize b) 0)) ≤ size S.x S.F * fx (srcNorm S) / ↑512 * ↑(rarity 0 b) * fx (AB (bsize b) 0)
    same
  generalize rarity 0 b = G at *
  --> G : ℕ;  lv : sgn * (size S.x S.F * ↑G / 512) * avg O ≤ ↑BUD
  --> ⊢ Spends (fun x => 7 ≤ x) BUD (sgn * (size S.x S.F * ↑G / 512) * avg O) fun d => firstWalk d BUD S G (srcA S)
  inside firstWalk start
  --> inst : Geo;  x c v m f : ℕ  ⊢ (long)
  refine .ite (fun _ => .zero lv) fun l => .mono (c := BUD - f) (w := _ - f) ?_ (by rw [Nat.cast_sub (not_lt.1 l), sub_sub_sub_cancel_right])
  --> l : ¬BUD < f  ⊢ (long)
  replace lv := (sub_le_sub_right lv _).trans (Nat.cast_sub (not_lt.1 l)).ge
  --> lv : sgn * (size S.x S.F * ↑G / 512) * avg O - ↑f ≤ ↑(BUD - f)  ⊢ (long)
  have e : c = x * G / 512 := by nth_rw 1 [← Nat.div_add_mod x 512, add_mul, mul_assoc, Nat.mul_add_div (by simp)]
  have r := round_le (c := c) (d := size S.x S.F * G / 512) (e := (G / 128 + 2 : ℕ)) (f := f) (min modulus 1) a (by
    --> ⊢ ↑c ≤ size S.x S.F * ↑G / 512 ∧ size S.x S.F * ↑G / 512 ≤ ↑c + ↑(G / 128 + 2)
    have s := sigma_near S.x h.F
    --> s : ↑(sigma S.x S.F) ≤ size S.x S.F ∧ size S.x S.F ≤ ↑(sigma S.x S.F) + 3
    constructor
    --> ⊢ ↑c ≤ size S.x S.F * ↑G / 512
    · grw [e, Nat.cast_div_le, ← s.1]; /-> ⊢ ↑(x * G) / ↑512 ≤ ↑(sigma S.x S.F) * ↑G / 512 -/ same
    --> ⊢ size S.x S.F * ↑G / 512 ≤ ↑c + ↑(G / 128 + 2)
    · have a := cast_div_gt (x * G) 512; have b := cast_div_gt G 128
      --> h : Drawn b✝ S O;  a : ↑(x * G) / ↑512 < ↑(x * G / 512) + 1;  b : ↑G / ↑128 < ↑(G / 128) + 1
      grw [e, s.2]; push_cast at a b ⊢; linarith only [a, b, G.cast_nonneg (α := ℝ)]) (by grw [mulup_ge, mulbig_ge])
  --> r : (-1) ^ min modulus 1 * (size S.x S.F * ↑G / 512) * avg O - ↑f ≤ (-1) ^ min modulus 1 * ↑c * avg O
  --> ⊢ (long)
  exact .ite (fun l => Go.call walk_ok ⟨l.le, by simp [nheld]; splits⟩ lv (.node rfl cn o fr r))
    fun _ => Go.call (n := ⟨0, 7, 0, 1, 0⟩) (fun _ _ => walkBig_ok) (by simp [Roomy, nheld]; splits) lv (.node rfl cn o fr r)

theorem map_total (φ : M →ₗ[ℝ] ℝ) (f) : φ (total f) = total fun S O => φ (f S O) := by simp [total, map_mean, share, apply_ite φ]

theorem mul_total (r : ℝ) (f) : r * total f = total fun S O => r * f S O := map_total (.mulLeft ℝ r) f

theorem first_fair (p : 0 < setting 1) (e) :
    Fair (fun _ => True) fun d => firstGain d e + setting 1 * 128 * (sgn * total (fun _ => avg) - e * (100 * 2 ^ 54)) / STAKE := by
  obtain ⟨w, t, s⟩ := sample_ok (mode := 0) (by simp) (firstWalk · BUD) (fun _ O => sgn / 512 * avg O) fun _ _ _ h => (if_pos (.inl rfl)).mpr (firstWalk_ok h)
  --> w : ℕ → ℝ;  t : ∑ u ∈ range 67108864, w u = 67108864 * total fun x O => sgn / 512 * avg O
  --> s : ∀ (u : ℕ), Spends (fun i => i ≠ 0 ∧ i ≠ 6) BUD (w u) fun d => sample d u 0 BUD (firstWalk d BUD)
  have a i : Spends (fun _ => True) BUD ((∑ u ∈ range 1024, w (i * 1024 + u)) / 1024) fun d => firstOrder d BUD i := by
    simp only [firstOrder_eq]
    --> ⊢ Spends (fun x => True) BUD … fun d => sample d (i * 1024 + randint d 0 1024) 0 BUD fun S G A => firstWalk d BUD S G A
    hoist randint d 0 _
    --> ⊢ Spends (fun x => True) BUD … (andThen (fun d => randint d 0 1024) fun u d => sample d (i * 1024 + u) 0 BUD fun S G A => firstWalk d BUD S G A)
    exact .draw _ _ (by simp) (fun u _ => s _) (by same) (by simp)
  --> a : ∀ (i : ℕ), Spends (fun x => True) BUD ((∑ u ∈ range 1024, w (i * 1024 + u)) / 1024) fun d => firstOrder d BUD i
  simp only [firstGain_eq, add_assoc, ← add_div]
  --> ⊢ Fair (fun x => True) fun d => (gain (65536 * setting 1) fun i => firstOrder (part d i) BUD (i / setting 1)) + (e * ↑(setting 1) * ↑100 * ↑2305843009213693952 + …) / ↑STAKE
  refine gain_fair (F := fun i d => firstOrder d BUD (i / setting 1)) (fun i => a (i / setting 1)) ?_
  --> ⊢ … + … ≤ ∑ i ∈ range (65536 * setting 1), (∑ u ∈ range 1024, w (i / setting 1 * 1024 + u)) / 1024
  rw [← mul_total, sum_grid w 65536 1024] at t
  --> t : ∑ i ∈ range 65536, ∑ k, w (i * 1024 + ↑k) = 67108864 * (sgn / 512 * total fun x => ⇑avg)
  simp only [sum_grid, grid_eq, sum_const, ← smul_sum, ← sum_div, sum_range (n := 1024), t, card_fin]
  --> ⊢ … ≤ setting 1 • (67108864 * (sgn / 512 * total fun x => ⇑avg)) / 1024
  same

end
end Dimer
end

section -- A.Symm



set_option backward.isDefEq.respectTransparency false
namespace Dimer
noncomputable section
open Finset Numerics

theorem nearby_ok : (∀ l ∈ nearby, isLet l ∧ l ≠ 1161 ∧ ∀ g < 8, turn g l ∈ range 2432 ∧ tprime (turn g l) ≠ 0 ∧ tz (turn g l) = tz l) ∧
    ∑ l ∈ nearby, |tz l| ≤ 0.385 ∧ ∑ l ∈ nearby, tz l ^ 2 ≤ 0.0193 := by simp only [isLet, mem_range]; /-> ⊢ (∀ l ∈ nearby, (l < 2432 ∧ l % 128 < 19) ∧ l ≠ 1161 ∧ ∀ g < 8, turn g l < 2432 ∧ …) ∧ … -/ kdecide
theorem mem_nearby {l} : l ∈ nearby ↔ l ∈ range 2432 ∧ tprime l ≠ 0 := by rw [nearby, mem_filter]
attribute [irreducible] nearby

section
variable {V : Type} [Fintype V] [DecidableEq V]
theorem rx_mul (σ τ) (X : Op V) : rx σ (rx τ X) = rx (σ * τ) X := by simp only [rx, AlgEquiv.trans_apply, AlgEquiv.symm_apply_apply]; /-> ⊢ ofMat ((Matrix.reindexAlgEquiv ℝ ℝ σ) ((Matrix.reindexAlgEquiv ℝ ℝ τ) (ofMat.symm X))) = ofMat ((Matrix.reindexAlgEquiv ℝ ℝ (σ * τ)) (ofMat.symm X)) -/ rfl
theorem rx_star (σ) : ∀ X : Op V, rx σ (star X) = star (rx σ X) := ofMat.surjective.forall.2 fun M => by simp [rx, star_ofMat]

@[simp] theorem sym_star (φ π) (X : Op V) : sym φ π (star X) = star (sym φ π X) := rx_star ..
theorem sym_mul (φ ψ π ρ) (X : Op V) : sym φ π (sym ψ ρ X) = sym (φ * ψ) (π * ρ) X := by
  simp only [sym, rx_mul, Equiv.Perm.mul_def, Equiv.optionCongr_trans, Equiv.arrowCongr_trans]
@[simp] theorem sym_E (φ π) (x : V) (i j) : sym φ π (E x i j) = E (φ x) (i.map π) (j.map π) := by
  simp only [sym, rx, E, loc_eq, ten, AlgEquiv.trans_apply, AlgEquiv.symm_apply_apply, ← Equiv.optionCongr_apply]
  --> ⊢ ofMat ((Matrix.reindexAlgEquiv ℝ ℝ (Equiv.arrowCongr φ (Equiv.optionCongr π))) (kron (Pi.mulSingle x (Matrix.single i j 1)))) = ofMat (kron (Pi.mulSingle (φ x) (Matrix.single ((Equiv.optionCongr π) i) ((Equiv.optionCongr π) j) 1)))
  generalize π.optionCongr = ρ
  --> ρ : Option (Fin 3) ≃ Option (Fin 3)
  --> ⊢ ofMat ((Matrix.reindexAlgEquiv ℝ ℝ (Equiv.arrowCongr φ ρ)) …) = ofMat (kron (Pi.mulSingle (φ x) (Matrix.single (ρ i) (ρ j) 1)))
  congr 1; ext σ τ
  --> σ τ : V → Q  ⊢ … … σ τ = kron … σ τ
  simp [kron_at, Matrix.single_apply, Equiv.eq_symm_apply, φ.surjective.forall (p := fun y => ¬y = φ x → σ y = τ y)]

theorem symmetrise {K : Op V} (h : ∀ Λ : Op V →ₗ[ℝ] ℝ, (∀ O, 0 ≤ Λ (star O * O) ∧ Λ (star O) = Λ O ∧ ∀ σ, rx σ K = K → Λ (rx σ O) = Λ O) → 0 ≤ Λ K) (X) :
    0 ≤ ⟪X, K * X⟫ := by
  classical
  let S : Finset _ := {σ | rx σ K = K}
  obtain ⟨Λ, e⟩ : ∃ Λ : Op V →ₗ[ℝ] ℝ, ∀ O, Λ O = ∑ σ ∈ S, ⟪X, rx σ O * X⟫ := ⟨∑ σ ∈ S, innerₗ _ X ∘ₗ .mulRight ℝ X ∘ₗ (rx σ).toLinearMap, by simp⟩
  refine not_lt.1 fun n => (h Λ fun O => ?_).not_gt (e K ▸ sum_neg (by simp +contextual [S, n]) ⟨1, by simp [S, rx, Equiv.Perm.one_def]⟩)
  --> n : ⟪X, K * X⟫ < 0;  O : Op V
  --> ⊢ 0 ≤ Λ (star O * O) ∧ Λ (star O) = Λ O ∧ ∀ (σ : Equiv.Perm (V → Q)), (rx σ) K = K → Λ ((rx σ) O) = Λ O
  simp only [e, map_mul, rx_star, mul_assoc, ← inner_mul]
  --> ⊢ 0 ≤ ∑ x ∈ S, ⟪(rx x) O * X, (rx x) O * X⟫ ∧ ∑ x ∈ S, ⟪(rx x) O * X, X⟫ = ∑ σ ∈ S, ⟪X, (rx σ) O * X⟫ ∧ ∀ (σ : Equiv.Perm (V → Q)), (rx σ) K = K → ∑ σ_1 ∈ S, ⟪X, (rx σ_1) ((rx σ) O) * X⟫ = ∑ σ ∈ S, ⟪X, (rx σ) O * X⟫
  exact ⟨sum_nonneg fun _ _ => real_inner_self_nonneg, sum_congr rfl fun _ _ => real_inner_comm .., fun σ k =>
    sum_equiv (.mulRight σ) (by simp [S, ← rx_mul, k]) (by simp [rx_mul])⟩
end

variable [Geo] {l g : ℕ} {x y t : Pt}
theorem tw_iso (h : g < 8) : tw (iso t g x) (iso t g y) = tw x y := by
  have a := nearby_ok.1
  --> a : ∀ l ∈ nearby, isLet l ∧ l ≠ 1161 ∧ ∀ g < 8, turn g l ∈ range 2432 ∧ tprime (turn g l) ≠ 0 ∧ tz (turn g l) = tz l
  have m : Set.MapsTo (turn g) nearby nearby := fun l m => mem_nearby.2 (((a l m).2.2 g h).imp_right (·.1))
  have i : Set.InjOn (turn g) nearby := fun l m k n e => (off_inj (a l m).1 (a k n).1).1 (rotv_inj g (by rw [← (off_turn (a l m).1).2, e, (off_turn (a k n).1).2]))
  refine (sum_nbij _ m i (surjOn_of_injOn_of_card_le _ m i le_rfl) fun l m => ?_).symm
  --> l : ℕ;  m : l ∈ nearby
  --> ⊢ (if x + off l = y then ↑(tz l) else 0) = if (iso t g) x + off (turn g l) = (iso t g) y then ↑(tz (turn g l)) else 0
  simp only [(a l m).2.2 g h, off_turn (a l m).1, iso_apply, add_assoc, ← map_add, add_right_inj, (rotv_inj g).eq_iff]

theorem tw_off (h : l ∈ nearby) : tw x (x + off l) = tz l := by
  simp +contextual [tw, fun k m => off_inj (nearby_ok.1 k m).1 (nearby_ok.1 l h).1, h]

theorem sum_tw {M} [AddCommMonoid M] (f : ℝ → Pt → M) (z : ∀ y, f 0 y = 0) : ∑ y, f (tw x y) y = ∑ l ∈ nearby, f (tz l) (x + off l) := by
  refine (sum_of_injOn (x + off ·) (fun l m k n e => (off_inj (nearby_ok.1 l m).1 (nearby_ok.1 k n).1).1 (add_left_cancel e)) (by simp [Set.MapsTo])
    (fun y _ n => ?_) (by simp +contextual [tw_off])).symm
  --> y : Pt;  x✝ : y ∈ univ;  n : y ∉ (fun x_1 => x + off x_1) '' ↑nearby  ⊢ f (tw x y) y = 0
  rw [tw, sum_eq_zero fun l m => if_neg fun e => n ⟨l, m, e⟩, z]

theorem tw_weak : Weak tw where
  symm x y := by simpa [rotv_three] using @tw_iso _ 3 y x (x + y) (by simp)
  diag x := sum_eq_zero fun l m => by simp [← off_mid, off_inj (nearby_ok.1 l m).1 (q := 1161) (by simp [isLet]), nearby_ok.1 l m]
  one x := (sum_tw (fun t _ => |t|) (by simp)).trans_le (by simpa using (Rat.cast_le (K := ℝ)).2 nearby_ok.2.1)
  two x := (sum_tw (fun t _ => t ^ 2) (by simp)).trans_le (by simpa using (Rat.cast_le (K := ℝ)).2 nearby_ok.2.2)

@[simp] theorem sym_num (φ π) : sym φ π (num x) = num (φ x) := by simpa [num] using Equiv.sum_comp π fun c => E (φ x) (some c) (some c)
@[simp] theorem sym_pair (φ π) : sym φ π (pair x y) = pair (φ x) (φ y) := by simpa [pair] using Equiv.sum_comp π fun c => cr(φ x, c) * cr(φ y, c)
@[simp] theorem sym_bond (φ π) : sym φ π (bond x y) = bond (φ x) (φ y) := by
  simp only [bond_eq, hopOp, exch, map_add, map_smul, map_sub, sym_star, sym_pair, map_sum]
  congr 3
  --> ⊢ pair (φ x) (φ y) + star (pair (φ x) (φ y)) + ∑ x_1, (sym φ π) (an(x, x_1) * cr(y, x_1)) = pair (φ x) (φ y) + star (pair (φ x) (φ y)) + ∑ a, an(φ x, a) * cr(φ y, a)
  on_goal 1 => congr 1
  --> ⊢ ∑ x_1, (sym φ π) (an(x, x_1) * cr(y, x_1)) = ∑ a, an(φ x, a) * cr(φ y, a)
  all_goals (repeat refine Fintype.sum_equiv π _ _ fun _ => ?_); simp

theorem sym_dress (h : g < 8) (π) : sym (iso t g) π (dress tw x) = dress tw (iso t g x) := by
  simp [dress, pairing, ← Equiv.sum_comp (iso t g) fun y => tw (iso t g x) y • pair _ y, tw_iso h, -iso_apply]

theorem sym_ham (h : g < 8) (π) : sym (iso t g) π Ham = Ham := by
  let B v : 𝕆 := ∑ x, bond x (x + v)
  have a v : B (-v) = B v := Fintype.sum_equiv (.addRight (-v)) _ _ fun x => by simpa using bond_comm ..
  have b v : sym (iso t g) π (B v) = B (rotv g v) := (map_sum ..).trans (Fintype.sum_equiv (iso t g) _ _ (by simp [add_assoc]))
  rw [show Ham = ∑ x, (num x - (3 / 4 : ℝ) • 1) + (B (1, 0) + B (0, 1)) by simp only [Ham, ham, Fin.sum_univ_two, sum_add_distrib]; /-> ⊢ ∑ x, (num x - (3 / 4) • 1) + (∑ x, bond x (torus Geo.L Geo.L 0 x) + ∑ x, bond x (torus Geo.L Geo.L 1 x)) = … -/ rfl,
    map_add, map_add, b, b, map_sum]
  --> ⊢ ∑ x, (sym (iso t g) π) (num x - (3 / 4) • 1) + (B ((rotv g) (1, 0)) + B ((rotv g) (0, 1))) = ∑ x, (num x - (3 / 4) • 1) + (B (1, 0) + B (0, 1))
  refine congrArg₂ _ (Fintype.sum_equiv (iso t g) _ _ (by simp)) ?_
  --> ⊢ B ((rotv g) (1, 0)) + B ((rotv g) (0, 1)) = B (1, 0) + B (0, 1)
  have c := And.intro (a (1, 0)) (a (0, 1))
  --> c : B (-(1, 0)) = B (1, 0) ∧ B (-(0, 1)) = B (0, 1)
  simp at c
  --> c : B (-1, 0) = B (1, 0) ∧ B (0, -1) = B (0, 1)
  interval_cases g <;> simp [rotv, c, add_comm]

theorem above_of_sym {e γ : ℝ} (h : ∀ Λ, Sym Λ → (e + 3 / 4) * Λ 1 + γ * Λ (star (dress tw x) * dress tw x) ≤ Λ (num x) + 2 * Λ (bond x (x + (1, 0)))) :
    Above (Geo.L ^ 2 * e) (Ham - γ • NumSq tw) := fun X => by
  --> ⊢ ↑Geo.L ^ 2 * e * ‖X‖ ^ 2 ≤ ⟪X, (Ham - γ • NumSq tw) * X⟫
  suffices 0 ≤ ⟪X, (Ham - γ • NumSq tw - (Geo.L ^ 2 * e) • 1) * X⟫ by rw [sub_mul, inner_sub_right] at this; /-> this : 0 ≤ ⟪X, (Ham - γ • NumSq tw) * X⟫ - ⟪X, (↑Geo.L ^ 2 * e) • 1 * X⟫ -/ simpa [inner_smul_right] using this
  refine symmetrise (fun Λ k => ?_) X
  --> Λ : Op (ZMod Geo.L × ZMod Geo.L) →ₗ[ℝ] ℝ
  --> k : ∀ (O : Op (ZMod Geo.L × ZMod Geo.L)), 0 ≤ Λ (star O * O) ∧ Λ (star O) = Λ O ∧ ∀ (σ : Equiv.Perm (ZMod Geo.L × ZMod Geo.L → Q)), (rx σ) (Ham - γ • NumSq tw - (↑Geo.L ^ 2 * e) • 1) = Ham - γ • NumSq tw - (↑Geo.L ^ 2 * e) • 1 → Λ ((rx σ) O) = Λ O
  --> ⊢ 0 ≤ Λ (Ham - γ • NumSq tw - (↑Geo.L ^ 2 * e) • 1)
  have s : Sym Λ := ⟨(k · |>.1), (k · |>.2.1), fun t g h π O => (k O).2.2 _ (by
    --> t : Pt;  g : ℕ;  h : g < 8;  π : Equiv.Perm (Fin 3);  O : 𝕆
    --> ⊢ (rx (Equiv.arrowCongr (iso t g) (Equiv.optionCongr π))) … = Ham - γ • NumSq tw - (↑Geo.L ^ 2 * e) • 1
    rw [← sym]; /-> ⊢ (sym (iso t g) π) (Ham - γ • NumSq tw - (↑Geo.L ^ 2 * e) • 1) = Ham - γ • NumSq tw - (↑Geo.L ^ 2 * e) • 1 -/ simp [sym_ham h, NumSq, sym_dress h, Equiv.sum_comp (iso t g) fun x => star (dress tw x) * dress tw x, -iso_apply])⟩
  have a x : Λ (num x) = Λ (num 0) := by simpa using s.inv x (g := 0) (by simp) 1 (num 0)
  have b x : Λ (bond x (x + (1, 0))) = Λ (bond 0 (1, 0)) := by simpa using s.inv x (g := 0) (by simp) 1 (bond 0 (1, 0))
  have c x : Λ (bond x (x + (0, 1))) = Λ (bond 0 (1, 0)) := by simpa [rotv, Prod.mk_zero_zero] using s.inv x (g := 4) (by simp) 1 (bond 0 (1, 0))
  have d x : Λ (star (dress tw x) * dress tw x) = Λ (star (dress tw 0) * dress tw 0) := by
    simpa [sym_dress] using s.inv x (g := 0) (by simp) 1 (star (dress tw 0) * dress tw 0)
  have := h Λ s
  --> this : (e + 3 / 4) * Λ 1 + γ * Λ (star (dress tw x) * dress tw x) ≤ Λ (num x) + 2 * Λ (bond x (x + (1, 0)))
  simp only [Ham, ham, NumSq, map_sub, map_smul, map_sum, map_add, Fin.sum_univ_two, torus, Matrix.cons_val, a, b, c, d] at this ⊢
  --> this : (e + 3 / 4) * Λ 1 + γ * Λ (star (dress tw 0) * dress tw 0) ≤ Λ (num 0) + 2 * Λ (bond 0 (1, 0))
  --> ⊢ 0 ≤ ∑ x, (Λ (num 0) - (3 / 4) • Λ 1 + (Λ (bond 0 (1, 0)) + Λ (bond 0 (1, 0)))) - γ • ∑ x, Λ (star (dress tw 0) * dress tw 0) - (↑Geo.L ^ 2 * e) • Λ 1
  simp only [sum_const, card_univ, Fintype.card_prod, ZMod.card, nsmul_eq_mul, smul_eq_mul, Nat.cast_mul]
  --> ⊢ 0 ≤ ↑Geo.L * ↑Geo.L * (Λ (num 0) - 3 / 4 * Λ 1 + …) - γ * (↑Geo.L * ↑Geo.L * Λ (star (dress tw 0) * dress tw 0)) - ↑Geo.L ^ 2 * e * Λ 1
  linear_combination (Geo.L : ℝ) ^ 2 * this

end
end Dimer
end

section -- A.Conv


set_option backward.isDefEq.respectTransparency false
namespace Dimer
noncomputable section
open Finset Numerics Chance
variable [Geo] {M N : Type} [AddCommGroup M] [Module ℝ M] [AddCommGroup N] [Module ℝ N] {F G : Finset Pt → 𝕆 → M} {A S T Z : Finset Pt} {O : 𝕆}
  {x y i m : ℕ} {l : List ℕ} {g : Gh} {s u : St} {W : Ket} {ω ν Ω : ℝ} {D : ℕ → ℕ}

theorem conv_eq : conv F A O = F A O + (#A : ℝ)⁻¹ • ∑ x ∈ A, ∑ y, tw x y • conv F ((A.erase x).erase y) (star (pair x y) * O) := by
  rw [conv, ← A.sum_attach]

theorem map_conv (φ : M →ₗ[ℝ] N) : φ (conv F A O) = conv (fun A O => φ (F A O)) A O := by
  induction' A using Finset.strongInduction with A ih generalizing O
  --> ih : ∀ t ⊂ A, ∀ {O : 𝕆}, φ (conv F t O) = conv (fun A O => φ (F A O)) t O
  rw [conv_eq, conv_eq]; /-> ⊢ φ (F A O + (↑(#A))⁻¹ • ∑ x ∈ A, ∑ y, tw x y • conv F ((A.erase x).erase y) (star (pair x y) * O)) = φ (F A O) + (↑(#A))⁻¹ • ∑ x ∈ A, ∑ y, tw x y • conv (fun A O => φ (F A O)) ((A.erase x).erase y) (star (pair x y) * O) -/ simp +contextual [ih, erase_two]

theorem conv_unique (P : Finset Pt → 𝕆 → Prop) (p : P A O) (c : ∀ A O, P A O → ∀ x y, P ((A.erase x).erase y) (star (pair x y) * O))
    (e : ∀ A O, P A O → G A O = F A O + (#A : ℝ)⁻¹ • ∑ x ∈ A, ∑ y, tw x y • G ((A.erase x).erase y) (star (pair x y) * O)) : conv F A O = G A O := by
  induction' A using Finset.strongInduction with A ih generalizing O
  --> ih : ∀ t ⊂ A, ∀ {O : 𝕆}, P t O → conv F t O = G t O
  rw [conv_eq, e _ _ p]; /-> ⊢ F A O + (↑(#A))⁻¹ • ∑ x ∈ A, ∑ y, tw x y • conv F ((A.erase x).erase y) (star (pair x y) * O) = F A O + (↑(#A))⁻¹ • ∑ x ∈ A, ∑ y, tw x y • G ((A.erase x).erase y) (star (pair x y) * O) -/ simp +contextual only [ih, erase_two, c _ _ p]

theorem conv_congr (e : ∀ S ⊆ A, ∀ O, F S O = G S O) : conv F A O = conv G A O :=
  conv_unique (fun S _ => S ⊆ A) subset_rfl (fun _ _ h _ _ => (erase_subset ..).trans ((erase_subset ..).trans h)) fun _ _ h => e _ h _ ▸ conv_eq

theorem conv_sum {ι} (S : Finset ι) (F : ι → Finset Pt → 𝕆 → M) : conv (fun A O => ∑ i ∈ S, F i A O) A O = ∑ i ∈ S, conv (F i) A O :=
  conv_unique (G := fun A O => ∑ i ∈ S, conv (F i) A O) ⊤ trivial (by simp) fun _ _ _ => (sum_congr rfl fun _ _ => conv_eq).trans <| by
    --> ⊢ ∑ x ∈ S, (F x x✝² x✝¹ + (↑(#x✝²))⁻¹ • ∑ x_1 ∈ x✝², ∑ y, tw x_1 y • conv (F x) ((x✝².erase x_1).erase y) (star (pair x_1 y) * x✝¹)) = ∑ i ∈ S, F i x✝² x✝¹ + (↑(#x✝²))⁻¹ • ∑ x ∈ x✝², ∑ y, tw x y • ∑ i ∈ S, conv (F i) ((x✝².erase x).erase y) (star (pair x y) * x✝¹)
    simp only [sum_add_distrib, smul_sum, sum_comm (t := S)]

theorem conv_zero (e : ∀ A, F A 0 = 0) : conv F A 0 = 0 := conv_unique (G := 0) (fun _ O => O = 0) rfl (by simp) (by simp [e])

theorem hole_an (z x : Pt) (c) (h : z = x ∨ hole(z) * O = O) : hole(z) * (an(x, c) * O) = an(x, c) * O := by
  by_cases e : z = x; /-> e : z = x -/ simp [e]
  --> e : ¬z = x
  rw [← free_comm' (E_free e), h.resolve_left e]
theorem hole_pair {z x y : Pt} (h : z = y ∨ z = x ∨ hole(z) * O = O) : hole(z) * (star (pair x y) * O) = star (pair x y) * O := by
  simp only [star_pair_mul, mul_sum, hole_an z y _ (h.imp_right (hole_an z x _))]

theorem conv_hole {z} (e : ∀ A O, F A (hole(z) * O) = 0) (h : hole(z) * O = O) : conv F A O = 0 :=
  conv_unique (G := 0) (fun _ O => hole(z) * O = O) h (fun _ _ h _ _ => hole_pair (by simp [h])) fun A O h => by simp [h ▸ e A O]

theorem isSite.safe (h : isSite x) : Safe x := safe_of ((ck_rel x h.lt.2).neg_resolve_left h).1

theorem tz_eq : (tz i : ℝ) = (-1) ^ parity i * tprime i / 8192 := by push_cast [tz, sign_mod]; /-> ⊢ (-1) ^ parity i * ↑(tprime i) / 8192 = (-1) ^ parity i * ↑(tprime i) / 8192 -/ rfl

theorem tpair_ne (a : isSite x) (b : isSite y) (z : tpair (delta x y) ≠ 0) : diff (delta x y) ∈ nearby ∧ pos y = pos x + off (diff (delta x y)) := by
  obtain ⟨e, h⟩ := ck_small.2.2.1 _ (delta_lt (x := x) b.lt.2)
  --> e : tpair (delta x y) = tprime (diff (delta x y))
  --> h : tpair (delta x y) = 0 ∨ pairMass (delta x y) ≠ 0 ∧ diff (delta x y) < 2432
  replace h := h.resolve_left z
  --> h : pairMass (delta x y) ≠ 0 ∧ diff (delta x y) < 2432
  have m := mem_nearby.2 ⟨mem_range.2 h.2, e ▸ z⟩
  --> m : diff (delta x y) ∈ nearby
  exact ⟨m, by rw [← (a.safe.hop (nearby_ok.1 _ m).1).2.1, a.safe.back h.1 b]⟩

theorem tpair_eq (b : isSite y) : tpair (delta x y) = tprime (diff (delta x y)) := (ck_small.2.2.1 _ (delta_lt b.lt.2)).1

theorem tw_pos (a : isSite x) (b : isSite y) : tw (pos x) (pos y) = tz (diff (delta x y)) := by
  by_cases z : tpair (delta x y) = 0; swap
  --> z : ¬tpair (delta x y) = 0
  · rw [(tpair_ne a b z).2, tw_off (tpair_ne a b z).1]
  --> z : tpair (delta x y) = 0
  rw [tpair_eq b] at z
  --> z : tprime (diff (delta x y)) = 0
  refine (sum_eq_zero fun l m => if_neg fun e => (mem_nearby.1 m).2 ?_).trans (by simp [tz, z])
  --> l : ℕ;  m : l ∈ nearby;  e : pos x + off l = pos y  ⊢ tprime l = 0
  obtain ⟨s, p, d⟩ := a.safe.hop (nearby_ok.1 _ m).1
  --> s : isSite (nb x l);  p : pos (nb x l) = pos x + off l;  d : diff (delta x (nb x l)) = l
  rw [← d, (pos_inj s b).1 (p.trans e), z]

theorem hits_tlet : Hits 3152 tlet (range 2432) tprime := fun g => by
  --> ⊢ ∑ u ∈ range 3152, g (tlet u) = ∑ i ∈ range 2432, ↑(tprime i) * g i
  rw [← sum_fiberwise_of_maps_to' fun u l => mem_range.2 (ck_small.2.2.2.1 u (mem_range.1 l))]
  --> ⊢ ∑ j ∈ range 2432, ∑ i ∈ range 3152 with tlet i = j, g j = ∑ i ∈ range 2432, ↑(tprime i) * g i
  exact sum_congr rfl fun l m => by rw [sum_const, card_filter, ck_small.2.2.2.2.1 l (mem_range.1 m), nsmul_eq_mul]

theorem card_rim (e : Pt) (f π : Pt → ZMod Geo.L) (h : ∀ x, f (x + e) = f x - 1 ∧ π (x + e) = π x) (l : #S < 20) : #(S.image π) ≤ #{x ∈ S | x + e ∉ S} := by
  refine card_le_card_of_surjOn π fun p m => ?_
  --> p : ZMod Geo.L;  m : p ∈ ↑(Finset.image π S)  ⊢ p ∈ π '' ↑({x ∈ S | x + e ∉ S})
  obtain ⟨x, m⟩ := mem_image.1 m
  --> x : Pt;  m : x ∈ S ∧ π x = p
  obtain ⟨y, m, n⟩ := exists_edge (S := {x ∈ S | π x = p}) f (mem_filter.2 m) ((card_filter_le ..).trans_lt l)
  --> y : Pt;  m : y ∈ {x ∈ S | π x = p};  n : ∀ y_1 ∈ {x ∈ S | π x = p}, f y_1 ≠ f y - 1
  simp only [mem_filter] at m n
  --> m : y ∈ S ∧ π y = p;  n : ∀ (y_1 : Pt), y_1 ∈ S ∧ π y_1 = p → f y_1 ≠ f y - 1
  exact ⟨y, mem_filter.2 ⟨m.1, fun k => n _ ⟨k, (h y).2.trans m.2⟩ (h y).1⟩, m.2⟩

theorem le_ttop (h : #S < 21) : ∑ x ∈ S, ∑ y ∈ S.erase x, |tw x y| * 8192 ≤ ttop #S := by
  have k := (ck_small.2.2.2.2.2 _ h #(S.image Prod.snd) (Nat.lt_succ_of_le card_image_le) #(S.image Prod.fst) (Nat.lt_succ_of_le card_image_le)).resolve_left
    ((card_mono subset_product).trans_eq ((card_product ..).trans (mul_comm ..))).not_gt
  --> k : #S * ((#S - 1) * tcut #S) + ∑ l ∈ range 2432, (#S - if #S < 20 then rim l (#(Finset.image Prod.snd S)) #(Finset.image Prod.fst S) else 0) * (tprime l - tcut #S) ≤ ttop #S
  generalize tcut _ = c at k
  --> c : ℕ;  k : #S * ((#S - 1) * c) + ∑ l ∈ range 2432, … * (tprime l - c) ≤ ttop #S
  have a x (m : x ∈ S) : ∑ y ∈ S.erase x, |tw x y| * 8192 ≤ ((#S - 1) * c + ∑ l ∈ range 2432, if x + off l ∈ S then tprime l - c else 0 : ℕ) := by
    have a := sum_tw (x := x) (fun t y => if y ∈ S then max (|t| * 8192 - c) 0 else 0) (by simp)
    --> a : (∑ y, if y ∈ S then max (|tw x y| * 8192 - ↑c) 0 else 0) = ∑ l ∈ nearby, if x + off l ∈ S then max (|↑(tz l)| * 8192 - ↑c) 0 else 0
    rw [Fintype.sum_ite_mem] at a
    --> a : ∑ i ∈ S, max (|tw x i| * 8192 - ↑c) 0 = …
    rw [Nat.cast_add, Nat.cast_mul, Nat.cast_sum, ← sub_le_iff_le_add', ← nsmul_eq_mul, ← card_erase_of_mem m, ← sum_const, ← sum_sub_distrib]
    --> ⊢ ∑ x_1 ∈ S.erase x, (|tw x x_1| * 8192 - ↑c) ≤ ∑ x_1 ∈ range 2432, ↑(if x + off x_1 ∈ S then tprime x_1 - c else 0)
    refine (sum_le_sum fun _ _ => le_max_left _ 0).trans ((sum_le_sum_of_subset_of_nonneg (erase_subset ..) (by simp)).trans (a.trans_le ?_))
    --> ⊢ (∑ l ∈ nearby, if x + off l ∈ S then max (|↑(tz l)| * 8192 - ↑c) 0 else 0) ≤ …
    refine le_trans (sum_le_sum fun l _ => ?_) (sum_le_sum_of_subset_of_nonneg (fun _ m => (mem_nearby.1 m).1) fun _ _ _ => Nat.cast_nonneg _)
    --> l : ℕ;  x✝ : l ∈ nearby
    --> ⊢ (if x + off l ∈ S then max (|↑(tz l)| * 8192 - ↑c) 0 else 0) ≤ ↑(if x + off l ∈ S then tprime l - c else 0)
    split <;> simp [tz_eq, abs_div]
    --> h✝ : x + off l ∈ S  ⊢ ↑(tprime l) ≤ ↑(tprime l - c) + ↑c
    exact mod_cast le_tsub_add
  refine (sum_le_sum a).trans ((Nat.cast_sum ..).ge.trans (Nat.cast_le.2 (le_trans ?_ k)))
  --> ⊢ ∑ x ∈ S, ((#S - 1) * c + ∑ l ∈ range 2432, if x + off l ∈ S then tprime l - c else 0) ≤ #S * ((#S - 1) * c) + ∑ l ∈ range 2432, (#S - if #S < 20 then rim l (#(Finset.image Prod.snd S)) #(Finset.image Prod.fst S) else 0) * (tprime l - c)
  rw [sum_add_distrib, sum_const, sum_comm]
  --> ⊢ (#S • ((#S - 1) * c) + ∑ y ∈ range 2432, ∑ x ∈ S, if x + off y ∈ S then tprime y - c else 0) ≤ …
  refine Nat.add_le_add_left (sum_le_sum fun l _ => ?_) _
  --> l : ℕ;  x✝ : l ∈ range 2432  ⊢ (∑ x ∈ S, if x + off l ∈ S then tprime l - c else 0) ≤ …
  rw [← sum_filter, sum_const, Nat.eq_sub_of_add_eq (card_filter_add_card_filter_not _)]
  --> ⊢ (#S - #({a ∈ S | a + off l ∉ S})) • (tprime l - c) ≤ …
  refine Nat.mul_le_mul_right _ (Nat.sub_le_sub_left ?_ _)
  --> ⊢ (if #S < 20 then … else 0) ≤ #({a ∈ S | a + off l ∉ S})
  unfold rim
  --> ⊢ (if #S < 20 then if l = 1033 ∨ l = 1289 then #(Finset.image Prod.snd S) else if l = 1160 ∨ l = 1162 then #(Finset.image Prod.fst S) else 0 else 0) ≤ #({a ∈ S | a + off l ∉ S})
  split_ifs with n e e; rotate_left 2; /-> n : #S < 20;  e✝ : ¬(l = 1033 ∨ l = 1289);  e : ¬(l = 1160 ∨ l = 1162)  ⊢ 0 ≤ #({a ∈ S | a + off l ∉ S}) -/ iterate 2 simp
  --> n : #S < 20;  e : l = 1033 ∨ l = 1289  ⊢ #(Finset.image Prod.snd S) ≤ #({a ∈ S | a + off l ∉ S})
  · obtain rfl | rfl := e
    --> x✝ : 1033 ∈ range 2432  ⊢ #(Finset.image Prod.snd S) ≤ #({a ∈ S | a + off 1033 ∉ S})
    exacts [card_rim _ (·.1) _ (by norm_num [off, pos, sub_eq_add_neg]) n, card_rim _ (-·.1) _ (by norm_num [off, pos, sub_eq_neg_add]) n]
  --> n : #S < 20;  e✝ : ¬(l = 1033 ∨ l = 1289);  e : l = 1160 ∨ l = 1162
  --> ⊢ #(Finset.image Prod.fst S) ≤ #({a ∈ S | a + off l ∉ S})
  obtain rfl | rfl := e
  --> x✝ : 1160 ∈ range 2432;  e : ¬(1160 = 1033 ∨ 1160 = 1289)
  --> ⊢ #(Finset.image Prod.fst S) ≤ #({a ∈ S | a + off 1160 ∉ S})
  exacts [card_rim _ (·.2) _ (by norm_num [off, pos, sub_eq_add_neg]) n, card_rim _ (-·.2) _ (by norm_num [off, pos, sub_eq_neg_add]) n]

theorem sum_seat (f : ℕ → ℕ) (φ : ℕ → ℕ → ℝ) (h : m ≤ 20) :
    ∑ u ∈ range (∑ t ∈ range m, f t), φ (pick 20 f u) (u - ∑ t ∈ range (pick 20 f u), f t) = ∑ i ∈ range m, ∑ r ∈ range (f i), φ i r ∧
    ∀ u < ∑ t ∈ range m, f t, pick 20 f u < m ∧ u - ∑ t ∈ range (pick 20 f u), f t < f (pick 20 f u) := by
  induction' m with m ih; /-> h : 0 ≤ 20  ⊢ ∑ u ∈ range (∑ t ∈ range 0, f t), … = ∑ i ∈ range 0, ∑ r ∈ range (f i), φ i r ∧ ∀ u < ∑ t ∈ range 0, f t, pick 20 f u < 0 ∧ … -/ simp
  --> ih : m ≤ 20 → ∑ u ∈ range (∑ t ∈ range m, f t), φ (pick 20 f u) (u - ∑ t ∈ range (pick 20 f u), f t) = ∑ i ∈ range m, ∑ r ∈ range (f i), φ i r ∧ ∀ u < ∑ t ∈ range m, f t, pick 20 f u < m ∧ u - ∑ t ∈ range (pick 20 f u), f t < f (pick 20 f u)
  --> h : m + 1 ≤ 20
  --> ⊢ ∑ u ∈ range (∑ t ∈ range (m + 1), f t), … = ∑ i ∈ range (m + 1), ∑ r ∈ range (f i), φ i r ∧ ∀ u < ∑ t ∈ range (m + 1), f t, pick 20 f u < m + 1 ∧ …
  obtain ⟨a, b⟩ := ih (by omega)
  --> a : ∑ u ∈ range (∑ t ∈ range m, f t), φ (pick 20 f u) (u - ∑ t ∈ range (pick 20 f u), f t) = ∑ i ∈ range m, ∑ r ∈ range (f i), φ i r
  --> b : ∀ u < ∑ t ∈ range m, f t, pick 20 f u < m ∧ u - ∑ t ∈ range (pick 20 f u), f t < f (pick 20 f u)
  rw [sum_range_succ, sum_range_add, a, sum_range_succ]
  --> ⊢ ∑ i ∈ range m, ∑ r ∈ range (f i), φ i r + ∑ x ∈ range (f m), φ (pick 20 f (∑ x ∈ range m, f x + x)) (∑ x ∈ range m, f x + x - ∑ t ∈ range (pick 20 f (∑ x ∈ range m, f x + x)), f t) = ∑ x ∈ range m, ∑ r ∈ range (f x), φ x r + ∑ r ∈ range (f m), φ m r ∧ ∀ u < ∑ x ∈ range m, f x + f m, …
  refine ⟨congrArg _ (sum_congr rfl fun u k => by simp [pick_eq h (mem_range.1 k)]), fun u l => ?_⟩
  --> u : ℕ;  l : u < ∑ x ∈ range m, f x + f m
  obtain k | k := u.lt_or_ge _; /-> k : u < ?m.159 -/ exact (b u k).imp_left Nat.lt_succ_of_lt
  --> k : u ≥ ∑ t ∈ range m, f t
  obtain ⟨u, rfl⟩ := Nat.exists_eq_add_of_le k
  --> l : ∑ t ∈ range m, f t + u < ∑ x ∈ range m, f x + f m
  --> k : ∑ t ∈ range m, f t + u ≥ ∑ t ∈ range m, f t
  --> ⊢ pick 20 f (∑ t ∈ range m, f t + u) < m + 1 ∧ ∑ t ∈ range m, f t + u - ∑ t ∈ range (pick 20 f (∑ t ∈ range m, f t + u)), f t < f (pick 20 f (∑ t ∈ range m, f t + u))
  rw [Nat.add_lt_add_iff_left] at l
  --> l : u < f m
  simpa [pick_eq h l]

theorem Spread.seated {J φ k} {M n N b : ℕ} {f ψ : ℕ → ℕ} (F : ℕ → ℕ → Draw → ℕ) (h : Hits M φ (range m) k) (w : ℕ → ℝ) (lm : m ≤ 20) (l : M * n + ∑ t ∈ range m, f t ≤ N)
    (e : ∀ u, ψ u = seat m f u) (z : ∀ i ∈ range m, k i * f i = f i) (s : ∀ i ∈ range m, k i ≠ 0 → Spread J (n + f i) b (w i) (F i)) :
    Spread J N b (∑ i ∈ range m, k i * w i) fun u d => seated M n φ ψ b (F · · d) u := by
  choose! v a s using s
  --> v : ℕ → ℕ → ℝ;  a : ∀ i ∈ range m, k i ≠ 0 → w i ≤ ∑ u ∈ range (n + f i), v i u
  --> s : ∀ i ∈ range m, k i ≠ 0 → ∀ u < n + f i, Spends J b (v i u) (F i u)
  obtain ⟨p, q⟩ := sum_seat f (fun i r => v i (n + r)) lm
  --> p : ∑ u ∈ range (∑ t ∈ range m, f t), v (pick 20 f u) (n + (u - ∑ t ∈ range (pick 20 f u), f t)) = ∑ i ∈ range m, ∑ r ∈ range (f i), v i (n + r)
  --> q : ∀ u < ∑ t ∈ range m, f t, pick 20 f u < m ∧ u - ∑ t ∈ range (pick 20 f u), f t < f (pick 20 f u)
  obtain ⟨N, rfl⟩ := Nat.exists_eq_add_of_le (le_of_add_le_left l)
  --> l : M * n + ∑ t ∈ range m, f t ≤ M * n + N  ⊢ Spread J (M * n + N) b (∑ i ∈ range m, ↑(k i) * w i) …
  have c : Spread J (∑ t ∈ range m, f t) b _ fun u => F (pick 20 f u) (n + (u - ∑ t ∈ range (pick 20 f u), f t)) := ⟨_, p.ge, fun u l =>
    have ⟨a, b⟩ := q u l; s _ (mem_range.2 a) (left_ne_zero_of_mul ((z _ (mem_range.2 a)).trans_ne b.ne_bot)) _ (Nat.add_lt_add_left b n)⟩
  --> c : Spread J (∑ t ∈ range m, f t) b (∑ i ∈ range m, ∑ r ∈ range (f i), v i (n + r)) fun u => F (pick 20 f u) (n + (u - ∑ t ∈ range (pick 20 f u), f t))
  obtain ⟨x, y, t⟩ := (Spread.grid (F := F) (n := n) h (fun i => ∑ r ∈ range n, v i r) fun i m z => ⟨v i, le_rfl, fun u l => s i m z u (by omega)⟩).add (c.upto (Nat.le_of_add_le_add_left l))
  --> x : ℕ → ℝ
  --> y : ∑ i ∈ range m, ↑(k i) * ∑ r ∈ range n, v i r + ∑ i ∈ range m, ∑ r ∈ range (f i), v i (n + r) ≤ ∑ u ∈ range (M * n + N), x u
  --> t : ∀ u < M * n + N, Spends J b (x u) ((fun u d => if u < M * n then F (φ (u / n)) (u % n) d else if ∑ t ∈ range m, f t ≤ u - M * n then b else F (pick 20 f (u - M * n)) (n + (u - M * n - ∑ t ∈ range (pick 20 f (u - M * n)), f t)) d) u)
  refine ⟨x, le_trans ?_ y, fun u l => (t u l).congr fun d => ?_⟩
  --> ⊢ ∑ i ∈ range m, ↑(k i) * w i ≤ ∑ i ∈ range m, ↑(k i) * ∑ r ∈ range n, v i r + ∑ i ∈ range m, ∑ r ∈ range (f i), v i (n + r)
  · rw [← sum_add_distrib]
    --> ⊢ ∑ i ∈ range m, ↑(k i) * w i ≤ ∑ x ∈ range m, (↑(k x) * ∑ r ∈ range n, v x r + ∑ r ∈ range (f x), v x (n + r))
    refine sum_le_sum fun i m => ?_
    --> h : Hits M φ (range m✝) k;  lm : m✝ ≤ 20;  e : ∀ (u : ℕ), ψ u = seat m✝ f u
    --> z : ∀ i ∈ range m✝, k i * f i = f i;  a : ∀ i ∈ range m✝, k i ≠ 0 → w i ≤ ∑ u ∈ range (n + f i), v i u
    --> s : ∀ i ∈ range m✝, k i ≠ 0 → ∀ u < n + f i, Spends J b (v i u) (F i u)
    --> p : ∑ u ∈ range (∑ t ∈ range m✝, f t), … = ∑ i ∈ range m✝, ∑ r ∈ range (f i), v i (n + r)
    --> q : ∀ u < ∑ t ∈ range m✝, f t, pick 20 f u < m✝ ∧ u - ∑ t ∈ range (pick 20 f u), f t < f (pick 20 f u)
    --> l : M * n + ∑ t ∈ range m✝, f t ≤ M * n + N
    --> c : Spread J (∑ t ∈ range m✝, f t) b (∑ i ∈ range m✝, ∑ r ∈ range (f i), v i (n + r)) …
    --> y : ∑ i ∈ range m✝, ↑(k i) * ∑ r ∈ range n, v i r + ∑ i ∈ range m✝, ∑ r ∈ range (f i), v i (n + r) ≤ ∑ u ∈ range (M * n + N), x u
    --> t : ∀ u < M * n + N, Spends J b (x u) ((fun u d => if u < M * n then F (φ (u / n)) (u % n) d else if ∑ t ∈ range m✝, f t ≤ u - M * n then b else …) u)
    --> i : ℕ;  m : i ∈ range m✝
    --> ⊢ ↑(k i) * w i ≤ ↑(k i) * ∑ r ∈ range n, v i r + ∑ r ∈ range (f i), v i (n + r)
    by_cases e : k i = 0; /-> e : k i = 0 -/ simp [e, show f i = 0 by simpa [e] using (z i m).symm]
    --> e : ¬k i = 0
    grw [a i m e, sum_range_add]
    --> ⊢ ↑(k i) * (∑ x ∈ range n, v i x + ∑ x ∈ range (f i), v i (n + x)) ≤ …
    by_cases e : f i = 0; simp [e]; /-> e : ¬f i = 0 -/ simp [(Nat.mul_eq_right e).1 (z i m)]
  --> u : ℕ;  l : u < M * n + N;  d : Draw
  --> ⊢ (fun u d => …) u d = (fun u d => if u < M * n then F (φ (u / n)) (u % n) d else if ∑ t ∈ range m, f t ≤ u - M * n then b else F (pick 20 f (u - M * n)) (n + (u - M * n - ∑ t ∈ range (pick 20 f (u - M * n)), f t)) d) u d
  by_cases k : u < M * n; /-> h : Hits M φ (range m) k✝;  z : ∀ i ∈ range m, k✝ i * f i = f i;  a : ∀ i ∈ range m, k✝ i ≠ 0 → w i ≤ ∑ u ∈ range (n + f i), v i u;  s : ∀ i ∈ range m, k✝ i ≠ 0 → ∀ u < n + f i, Spends J b (v i u) (F i u);  y : ∑ i ∈ range m, ↑(k✝ i) * ∑ r ∈ range n, v i r + … ≤ ∑ u ∈ range (M * n + N), x u;  k : u < M * n -/ simp [Dimer.seated, k]
  --> h : Hits M φ (range m) k✝;  z : ∀ i ∈ range m, k✝ i * f i = f i
  --> a : ∀ i ∈ range m, k✝ i ≠ 0 → w i ≤ ∑ u ∈ range (n + f i), v i u
  --> s : ∀ i ∈ range m, k✝ i ≠ 0 → ∀ u < n + f i, Spends J b (v i u) (F i u)
  --> y : ∑ i ∈ range m, ↑(k✝ i) * ∑ r ∈ range n, v i r + … ≤ ∑ u ∈ range (M * n + N), x u;  k : ¬u < M * n
  by_cases o : ∑ t ∈ range m, f t ≤ u - M * n <;> simp only [Dimer.seated, k, e, seat, o, if_true, if_false]
  --> o : ¬∑ t ∈ range m, f t ≤ u - M * n
  --> ⊢ (if … * 32 + pick 20 f (u - M * n) = 31 then b else F (((u - M * n - ∑ t ∈ range (pick 20 f (u - M * n)), f t) * 32 + pick 20 f (u - M * n)) % 32) (n + ((u - M * n - ∑ t ∈ range (pick 20 f (u - M * n)), f t) * 32 + pick 20 f (u - M * n)) / 32) d) = F (pick 20 f (u - M * n)) (n + (u - M * n - ∑ t ∈ range (pick 20 f (u - M * n)), f t)) d
  have := (q _ (not_le.1 o)).1
  --> this : pick 20 f (u - M * n) < m
  rw [if_neg (by omega)]; /-> ⊢ F (((u - M * n - ∑ t ∈ range (pick 20 f (u - M * n)), f t) * 32 + pick 20 f (u - M * n)) % 32) (n + ((u - M * n - ∑ t ∈ range (pick 20 f (u - M * n)), f t) * 32 + pick 20 f (u - M * n)) / 32) d = F (pick 20 f (u - M * n)) (n + (u - M * n - ∑ t ∈ range (pick 20 f (u - M * n)), f t)) d -/ congr 1 <;> omega

theorem Side.at0 (h : Side l S) (k : i < l.length) : isSite (at0 l i % 16384) ∧ site (at0 l i) ∈ S :=
  have a := (h.perm (at0_perm k)).head; ⟨a.2.2, a.1⟩
theorem Pk.hits {A} (h : Pk A l) (k : l.length ≤ 21) (f : ℕ → ℕ) {φ : ℕ → ℕ} (e : ∀ u, φ u = weightPick 7 A f u) :
    Hits (∑ i ∈ range l.length, f (at0 l i % 16384)) φ (range l.length) fun i => f (at0 l i % 16384) := by
  rw [funext e]; unfold weightPick; /-> ⊢ Hits … (fun u => pick (3 * 7) (fun i => f (Dimer.siteAt A i)) u) (range l.length) fun i => f (at0 l i % 16384) -/ simpa only [h.siteAt] using hits_pick _ k

theorem partner_ok {A} (lo : Taboo W T) (sd : Side l S) (pk : Pk A l) (sx : isSite (x % 16384)) (l7 : l.length ≤ 3 * 7) :
    (∀ i ∈ range l.length, partner W x (at0 l i % 16384) = if site (at0 l i) ∈ T then 0 else tprime (diff (delta (x % 16384) (at0 l i % 16384)))) ∧
    partnerSum' W A x = ∑ i ∈ range l.length, partner W x (at0 l i % 16384) ∧ partnerSum' W A x = ∑ y ∈ S \ T, |tw (site x) y| * 8192 := by
  have e i (m : i ∈ range l.length) : partner W x (at0 l i % 16384) = if site (at0 l i) ∈ T then 0 else tprime (diff (delta (x % 16384) (at0 l i % 16384))) := by
    have a := (sd.at0 (mem_range.1 m)).1
    --> a : isSite (at0 l i % 16384)
    rw [partner, lo a, tpair_eq a, site]; /-> ⊢ (if … = 0 then 0 else tprime (diff (delta (x % 16384) (at0 l i % 16384))) * if pos (at0 l i % 16384) ∈ T then 0 else 1) = if pos (at0 l i % 16384) ∈ T then 0 else tprime (diff (delta (x % 16384) (at0 l i % 16384))) -/ splits
  have b : partnerSum' W A x = _ := (partnerSum_eq ..).trans <| pk.scan l7 fun _ =>
    if_pos ((ck_small.2.2.1 _ (delta_lt (by simp))).2.resolve_right (·.1 sx.safe.zero))
  --> b : partnerSum' W A x = ∑ i ∈ range l.length, (fun y => partner W x y) (at0 l i % 16384)
  refine ⟨e, b, ?_⟩
  --> ⊢ ↑(partnerSum' W A x) = ∑ y ∈ S \ T, |tw (site x) y| * 8192
  rw [b, sdiff_eq_filter, sum_filter, ← sd.sum, Nat.cast_sum]
  --> ⊢ ∑ x_1 ∈ range l.length, ↑((fun y => partner W x y) (at0 l x_1 % 16384)) = ∑ i ∈ range l.length, if site (at0 l i) ∉ T then |tw (site x) (site (at0 l i))| * 8192 else 0
  exact sum_congr rfl fun i m => by simp [e i m, site, tw_pos sx (sd.at0 (mem_range.1 m)).1, tz_eq, abs_div]

open Classical in
theorem convMove_ok {J} {go : Draw → St → ℕ} {hop con : ℕ} (Φ : Pt → ℝ) (lo : Taboo W T) (sd : Side l S) (pk : Pk s.A l) (sx : isSite (s.x % 16384)) (le : l.length < 20) (p : 0 < hop ∧ 0 < con)
    (j : ∀ i < l.length, if site (at0 l i) ∈ T then Φ (site (at0 l i)) = 0 else
      Spends J s.bud ((-1) ^ parity (diff (delta (s.x % 16384) (at0 l i % 16384))) * Φ (site (at0 l i)) / con) fun d => convJoin (go d) {s with d} i)
    (h : ∀ y n, isSite y → pos y ≠ site s.x → if taken ⟨4, 7, 7, 8, 4⟩ s y then find 7 s.A y = 0 → Φ (pos y) = 0 else
      Spends J s.bud ((-1) ^ n * Φ (pos y) / hop) fun d => go d (hopped {s with d, sg := s.sg + n} y)) :
    Spread J (3152 * hop + partnerSum' W s.A s.x * (con - hop)) s.bud (8192 * ∑ y, tw (site s.x) y * Φ y) fun u d => convMove (go d) {s with d} W hop con u := by
  have l7 : l.length ≤ 3 * 7 := by omega
  obtain ⟨e, b, -⟩ := partner_ok lo sd pk sx l7
  --> e : ∀ i ∈ range l.length, partner W s.x (at0 l i % 16384) = if site (at0 l i) ∈ T then 0 else tprime (diff (delta (s.x % 16384) (at0 l i % 16384)))
  --> b : partnerSum' W s.A s.x = ∑ i ∈ range l.length, partner W s.x (at0 l i % 16384)
  have a := pk.hits l7 (partner W s.x) (partnerPick_eq W s.A s.x)
  --> a : Hits (∑ i ∈ range l.length, partner W s.x (at0 l i % 16384)) (partnerPick' W s.A s.x) (range l.length) fun i => partner W s.x (at0 l i % 16384)
  rw [← b] at a
  --> a : Hits (partnerSum' W s.A s.x) (partnerPick' W s.A s.x) (range l.length) …
  let w y := if y ∈ S then (con - hop : ℕ) * Φ y / con else 0
  refine (Spread.add (.grid (F := fun k u d => convHop (go d) (convJoin (go d) {s with d}) {s with d} W con k u) hits_tlet
    (fun k => (-1) ^ parity k * (Φ - w) (site s.x + off k)) fun k m z => ?_) (
    .grid (F := fun i _ d => convJoin (go d) {s with d} i) a _ fun i m z => .const fun _ => (if_neg fun t => z (by simp [e i m, t])).mp (j i (mem_range.1 m)))).less ?_
  --> k : ℕ;  m : k ∈ range 2432;  z : tprime k ≠ 0
  --> ⊢ Spread J hop s.bud ((-1) ^ parity k * (Φ - w) (site s.x + off k)) fun u d => convHop (go d) (convJoin (go d) …) { f := s.f, d := d, j := s.j, bud := s.bud, mode := s.mode, x := s.x, p := s.p, q := s.q, c := s.c, cc := s.cc, sg := s.sg, nb := s.nb, a := s.a, b := s.b, h := s.h, ni := s.ni, ns := s.ns, D := s.D, A := s.A, B := s.B, H := s.H, I := s.I } W con k u
  · obtain ⟨lk, ne, -⟩ := nearby_ok.1 k (mem_nearby.2 ⟨m, z⟩)
    --> lk : isLet k;  ne : k ≠ 1161
    obtain ⟨sy, e, -⟩ := sx.safe.hop lk
    --> sy : isSite (nb (s.x % 16384) k);  e : pos (nb (s.x % 16384) k) = pos (s.x % 16384) + off k
    replace h := h _ (parity k) sy (by rwa [e, site, Ne, add_eq_left, ← off_mid, off_inj lk (by simp [isLet])])
    rw [site, ← e]
    --> ⊢ Spread J hop s.bud ((-1) ^ parity k * (Φ - w) (pos (nb (s.x % 16384) k))) …
    flat convHop
    generalize nb _ k = y at *
    --> y : ℕ;  sy : isSite y;  e : pos y = pos (s.x % 16384) + off k
    --> h : if … then find 7 s.A y = 0 → Φ (pos y) = 0 else Spends J s.bud ((-1) ^ parity k * Φ (pos y) / ↑hop) fun d => go d (hopped { f := s.f, d := d, j := s.j, bud := s.bud, mode := s.mode, x := s.x, p := s.p, q := s.q, c := s.c, cc := s.cc, sg := s.sg + parity k, nb := s.nb, a := s.a, b := s.b, h := s.h, ni := s.ni, ns := s.ns, D := s.D, A := s.A, B := s.B, H := s.H, I := s.I } y)
    --> ⊢ (long)
    have f := sd.find_zero pk l7 sy
    --> f : find 7 s.A y = 0 ↔ pos y ∉ S  ⊢ (long)
    simp only [show ∀ d, taken _ {s with d} y = taken ⟨4, 7, 7, 8, 4⟩ s y from fun _ => rfl, lo sy, Pi.sub_apply]
    split_ifs at h with t <;> simp only [t, not_true, not_false_iff, if_true, if_false]; swap
    --> t : ¬taken { D := 4, A := 7, B := 7, H := 8, I := 4 } s y
    --> h : Spends J s.bud ((-1) ^ parity k * Φ (pos y) / ↑hop) fun d => go d (hopped { f := s.f, d := d, j := s.j, bud := s.bud, mode := s.mode, x := s.x, p := s.p, q := s.q, c := s.c, cc := s.cc, sg := s.sg + parity k, nb := s.nb, a := s.a, b := s.b, h := s.h, ni := s.ni, ns := s.ns, D := s.D, A := s.A, B := s.B, H := s.H, I := s.I } y)
    --> ⊢ Spread J hop s.bud ((-1) ^ parity k * (Φ (pos y) - w (pos y))) fun u d => go d (hopped { f := s.f, d := d, j := s.j, bud := s.bud, mode := s.mode, x := s.x, p := s.p, q := s.q, c := s.c, cc := s.cc, sg := s.sg + parity k, nb := s.nb, a := s.a, b := s.b, h := s.h, ni := s.ni, ns := s.ns, D := s.D, A := s.A, B := s.B, H := s.H, I := s.I } y)
    · exact (Spread.const fun _ => h).less (by simp [w, f.1 (not_not.1 (t <| .inl ·)), mul_div_cancel₀, p.1.ne'])
    --> t : taken { D := 4, A := 7, B := 7, H := 8, I := 4 } s y;  h : find 7 s.A y = 0 → Φ (pos y) = 0
    --> ⊢ Spread J hop s.bud ((-1) ^ parity k * (Φ (pos y) - w (pos y))) fun u d => if find 7 s.A y = 0 ∨ (if pos y ∈ T then 0 else 1) = 0 then s.bud else if con ≤ u then s.bud else convJoin (go d) … (find 7 s.A y - 1)
    have z (e : Φ (pos y) = 0) : Spread J hop s.bud ((-1) ^ parity k * (Φ (pos y) - w (pos y))) fun _ _ => s.bud :=
      (Spread.const fun _ => .all le_rfl).less (by simp [w, e])
    --> z : Φ (pos y) = 0 → Spread J hop s.bud ((-1) ^ parity k * (Φ (pos y) - w (pos y))) fun x x_1 => s.bud
    by_cases n : find 7 s.A y = 0
    --> n : find 7 s.A y = 0
    · simpa [n] using z (h n)
    --> n : ¬find 7 s.A y = 0
    obtain ⟨li, e⟩ := sd.found pk l7 sy n
    --> li : find 7 s.A y - 1 < l.length;  e : at0 l (find 7 s.A y - 1) % 16384 = y
    replace j := j _ li
    --> j : if site (at0 l (find 7 s.A y - 1)) ∈ T then Φ (site (at0 l (find 7 s.A y - 1))) = 0 else Spends J s.bud ((-1) ^ parity (diff (delta (s.x % 16384) (at0 l (find 7 s.A y - 1) % 16384))) * Φ (site (at0 l (find 7 s.A y - 1))) / ↑con) fun d => convJoin (go d) … (find 7 s.A y - 1)
    rw [site, e, show diff _ = k by rw [← (sx.safe.hop lk).2.2, (pos_inj (sx.safe.hop lk).1 sy).1 ((sx.safe.hop lk).2.1.trans (Eq.symm ‹_›))]] at j
    --> j : if pos y ∈ T then Φ (pos y) = 0 else Spends J s.bud ((-1) ^ parity k * Φ (pos y) / ↑con) …
    split_ifs at j with t <;> simp only [n, t, if_true, if_false, false_or, one_ne_zero]; /-> t : pos y ∈ T;  j : Φ (pos y) = 0  ⊢ Spread J hop s.bud ((-1) ^ parity k * (Φ (pos y) - w (pos y))) fun u d => s.bud -/ exact z j
    --> t : pos y ∉ T
    --> j : Spends J s.bud ((-1) ^ parity k * Φ (pos y) / ↑con) fun d => convJoin (go d) { f := s.f, d := d, j := s.j, bud := s.bud, mode := s.mode, x := s.x, p := s.p, q := s.q, c := s.c, cc := s.cc, sg := s.sg, nb := s.nb, a := s.a, b := s.b, h := s.h, ni := s.ni, ns := s.ns, D := s.D, A := s.A, B := s.B, H := s.H, I := s.I } (find 7 s.A y - 1)
    --> ⊢ Spread J hop s.bud … fun u d => …
    refine (Spread.lt fun _ => j).less ?_
    --> ⊢ (-1) ^ parity k * (Φ (pos y) - w (pos y)) ≤ ↑(min con hop) * ((-1) ^ parity k * Φ (pos y) / ↑con)
    simp only [w, if_pos (not_not.1 (mt f.2 n)), ← Nat.sub_sub_eq_min, Nat.cast_sub (Nat.sub_le ..)]
    --> ⊢ (-1) ^ parity k * (Φ (pos y) - ↑(con - hop) * Φ (pos y) / ↑con) ≤ (↑con - ↑(con - hop)) * …
    have := p.2; field_simp; /-> this : 0 < con  ⊢ (-1) ^ parity k * Φ (pos y) * (↑con - ↑(con - hop)) ≤ (-1) ^ parity k * Φ (pos y) * (↑con - ↑(con - hop)) -/ rfl
  --> ⊢ 8192 * ∑ y, tw (site s.x) y * Φ y ≤ ∑ i ∈ range 2432, ↑(tprime i) * ((-1) ^ parity i * (Φ - w) (site s.x + off i)) + ∑ i ∈ range l.length, ↑(partner W s.x (at0 l i % 16384)) * (↑(con - hop) * ((-1) ^ parity (diff (delta (s.x % 16384) (at0 l i % 16384))) * Φ (site (at0 l i)) / ↑con))
  trans 8192 * ∑ y, tw (site s.x) y * (Φ - w) y + 8192 * ∑ y ∈ S, tw (site s.x) y * ((con - hop : ℕ) * Φ y / con)
  --> ⊢ 8192 * ∑ y, tw (site s.x) y * Φ y ≤ 8192 * ∑ y, tw (site s.x) y * (Φ - w) y + 8192 * ∑ y ∈ S, tw (site s.x) y * (↑(con - hop) * Φ y / ↑con)
  · simp [mul_sub, w]
  --> ⊢ 8192 * ∑ y, tw (site s.x) y * (Φ - w) y + 8192 * ∑ y ∈ S, tw (site s.x) y * (↑(con - hop) * Φ y / ↑con) ≤ …
  rw [sum_tw (fun t y => t * (Φ - w) y) (by simp), nearby, ← sd.sum, mul_sum, mul_sum, sum_filter_of_ne fun _ _ => mt fun e => by simp [tz, e]]
  --> ⊢ ∑ x ∈ range 2432, 8192 * (↑(tz x) * (Φ - w) (site s.x + off x)) + ∑ i ∈ range l.length, 8192 * (tw (site s.x) (site (at0 l i)) * (↑(con - hop) * Φ (site (at0 l i)) / ↑con)) ≤ …
  refine add_le_add (sum_le_sum fun _ _ => ?_) (sum_le_sum fun i m => ?_)
  --> x✝ : x✝¹ ∈ range 2432
  --> ⊢ 8192 * (↑(tz x✝¹) * (Φ - w) (site s.x + off x✝¹)) ≤ ↑(tprime x✝¹) * ((-1) ^ parity x✝¹ * (Φ - w) (site s.x + off x✝¹))
  · rw [tz_eq]; /-> ⊢ 8192 * ((-1) ^ parity x✝¹ * ↑(tprime x✝¹) / 8192 * (Φ - w) (site s.x + off x✝¹)) ≤ … -/ same
  --> i : ℕ;  m : i ∈ range l.length
  --> ⊢ 8192 * (tw (site s.x) (site (at0 l i)) * (↑(con - hop) * Φ (site (at0 l i)) / ↑con)) ≤ ↑(partner W s.x (at0 l i % 16384)) * (↑(con - hop) * ((-1) ^ parity (diff (delta (s.x % 16384) (at0 l i % 16384))) * Φ (site (at0 l i)) / ↑con))
  replace j := j i (mem_range.1 m)
  erw [e i m, tw_pos sx (sd.at0 (mem_range.1 m)).1, tz_eq]
  --> ⊢ 8192 * (… * ↑(tprime (diff (delta (s.x % 16384) (at0 l i % 16384)))) / 8192 * (↑(con - hop) * Φ (site (at0 l i)) / ↑con)) ≤ ↑(if site (at0 l i) ∈ T then 0 else tprime (diff (delta (s.x % 16384) (at0 l i % 16384)))) * (↑(con - hop) * ((-1) ^ parity (diff (delta (s.x % 16384) (at0 l i % 16384))) * Φ (site (at0 l i)) / ↑con))
  split_ifs at j ⊢; simp [j]; same

theorem opened_holes (h : ∀ x, g.κ x = some (false, false) → x ∈ g.H.map pos) (x) : (g.opened y l).κ x = some (false, false) → x ∈ (g.opened y l).H.map pos := by
  by_cases e : x = pos y <;> simp [Gh.opened, kmul, kon, e, -List.mem_map]; /-> e : ¬x = pos y  ⊢ g.κ x = some (false, false) → x ∈ List.map pos g.H -/ exact h x

theorem ups_opened : ups (g.opened y l).κ = (ups g.κ).erase (pos y) := by ext x; simp only [Gh.opened, mem_erase]; /-> x : Pt  ⊢ x ∈ ups (kmul (kon {pos y} false true) g.κ) ↔ x ≠ pos y ∧ x ∈ ups g.κ -/ kinds g.κ x

theorem muldiv_near {a b c} : muldiv a b c ≤ (a * b / c : ℝ) ∧ (a * b / c : ℝ) ≤ (muldiv a b c + 1 : ℕ) := by
  have : muldiv a b c = a * b / c := by
    rw [muldiv_eq]; rcases c.eq_zero_or_pos with rfl | p; /-> ⊢ a / 0 * b + a % 0 * b / 0 = a * b / 0 -/ simp
    --> p : c > 0  ⊢ a / c * b + a % c * b / c = a * b / c
    nth_rw 3 [← Nat.div_add_mod a c]; /-> ⊢ a / c * b + a % c * b / c = (c * (a / c) + a % c) * b / c -/ rw [add_mul, mul_assoc, Nat.mul_add_div p]
  rw [this, ← Nat.cast_mul, Nat.cast_succ]
  --> ⊢ ↑(a * b / c) ≤ ↑(a * b) / ↑c ∧ ↑(a * b) / ↑c ≤ ↑(a * b / c) + 1
  exact ⟨Nat.cast_div_le, (cast_div_gt ..).le⟩

theorem Live.nonneg (h : Live s D m g O ω ν Ω) : 0 ≤ ω := s.c.cast_nonneg.trans h.c
theorem Live.len (h : Live s D m g O ω ν Ω) : s.a + s.b + 2 * s.ni ≤ 20 ∧ s.h ≤ 2 + s.b + 2 * s.ni := by simpa only [h.cn.len] using h.pl.len

theorem conv_ok {run done : St → ℕ} {F : Finset Pt → 𝕆 → ℝ} (eq : ∀ v, v.bud = s.bud → run v = convBody (fun u => if v.f = 0 then 0 else run (convNext v u)) done v W)
    (lo : Taboo W T) (z : ∀ A, F A 0 = 0) (zh : ∀ z ∈ T, ∀ A O, F A (hole(z) * O) = 0)
    (t : s.p < 442 ∧ #Z = s.mode ∧ s.mode ≤ s.p % 441 / 21 ∧ ¬(s.mode = 0 ∧ 21 ≤ s.p % 441))
    (leaf : ∀ u g O ω, Live u D m g O ω ν Ω → ups g.κ ∩ T = Z → if emit s.p u.a u.b s.mode = 0 then F (ups g.κ) O = 0 else
      Spends (u.j ≤ ·) s.bud ((-1) ^ u.sg * ω * F (ups g.κ) O / emit s.p u.a u.b s.mode) fun d => done (kin s u d))
    (h : Live u D m g O ω ν Ω) (hz : ups g.κ ∩ T = Z) (f : u.a ≤ u.f) :
    Spends (u.j ≤ ·) s.bud ((-1) ^ u.sg * ω * conv F (ups g.κ) O / pot s.p u.a u.b s.mode) fun d => run (kin s u d) := by
  obtain ⟨n, hn⟩ := exists_gt u.a
  --> n : ℕ;  hn : u.a < n
  induction' n with n ih generalizing u g O ω; /-> hn : u.a < 0 -/ omega
  --> ih : ∀ {O : 𝕆} {g : Gh} {u : St} {ω : ℝ}, Live u D m g O ω ν Ω → ups g.κ ∩ T = Z → u.a ≤ u.f → u.a < n → Spends (fun x => u.j ≤ x) s.bud ((-1) ^ u.sg * ω * conv F (ups g.κ) O / ↑(pot s.p u.a u.b s.mode)) fun d => run (kin s u d)
  --> hn : u.a < n + 1
  have len := h.len
  --> len : u.a + u.b + 2 * u.ni ≤ 20 ∧ u.h ≤ 2 + u.b + 2 * u.ni
  have ok a b (l : a + b ≤ 20) := (if_neg t.2.2.2).mp ((ck_pot b (by omega)).2 _ t.1 a (by omega) s.mode (by omega)).2
  --> ok : ∀ (a b : ℕ), a + b ≤ 20 → 0 < pot s.p a b s.mode ∧ (min a (s.p % 441 / 21) < s.mode ∨ emit s.p a b s.mode * (max a 1 * 32768) + reach (a - s.mode) (4 * pot s.p (a - 1) (b + 1) s.mode) (7 * pot s.p (a - 2) b s.mode) ≤ pot s.p a b s.mode * (max a 1 * 32768))
  have free := card_sdiff_add_card_inter (ups g.κ) T
  --> free : #(ups g.κ \ T) + #(ups g.κ ∩ T) = #(ups g.κ)
  rw [hz, t.2.1, h.cn.cards.1] at free
  --> free : #(ups g.κ \ T) + s.mode = u.a
  have la := h.cn.len.1
  --> la : g.A.length = u.a
  have l7 : g.A.length ≤ 3 * 7 := by omega
  have sd := h.cn.wf.A
  --> sd : Side g.A (ups g.κ)
  have lo' i (m : i ∈ range g.A.length) := lo (sd.at0 (mem_range.1 m)).1
  --> lo' : ∀ i ∈ range g.A.length, loose' W (at0 g.A i % 16384) = if pos (at0 g.A i % 16384) ∈ T then 0 else 1
  have a := h.cn.A.hits l7 (loose' W) (loosePick_eq W u.A)
  --> a : Hits (∑ i ∈ range g.A.length, loose' W (at0 g.A i % 16384)) (loosePick' W u.A) (range g.A.length) fun i => loose' W (at0 g.A i % 16384)
  erw [sum_congr rfl lo', sd.sum (if · ∈ T then 0 else 1), sum_ite, sum_const_zero, zero_add,
    ← sdiff_eq_filter, ← card_eq_sum_ones, Nat.eq_sub_of_add_eq free] at a
  --> a : Hits (u.a - s.mode) (loosePick' W u.A) (range g.A.length) fun i => loose' W (at0 g.A i % 16384)
  obtain ⟨p, le⟩ := ok u.a u.b (by omega)
  --> p : 0 < pot s.p u.a u.b s.mode
  --> le : min u.a (s.p % 441 / 21) < s.mode ∨ emit s.p u.a u.b s.mode * (max u.a 1 * 32768) + reach (u.a - s.mode) (4 * pot s.p (u.a - 1) (u.b + 1) s.mode) (7 * pot s.p (u.a - 2) u.b s.mode) ≤ pot s.p u.a u.b s.mode * (max u.a 1 * 32768)
  let Φ x y := 4 * ((-1) ^ u.sg * ω * conv F (((ups g.κ).erase x).erase y) (star (pair x y) * O))
  have z1 x y (e : y ∈ T) : Φ x y = 0 ∧ Φ y x = 0 := by simp only [Φ, conv_hole (zh y e) (hole_pair (.inl rfl)), conv_hole (zh y e) (hole_pair (.inr (.inl rfl)))]; /-> ⊢ 4 * ((-1) ^ u.sg * ω * 0) = 0 ∧ 4 * ((-1) ^ u.sg * ω * 0) = 0 -/ simp
  replace leaf := leaf {u with j := u.j + 1} g O ω {h with} hz
  dsimp only at leaf
  --> leaf : if emit s.p u.a u.b s.mode = 0 then F (ups g.κ) O = 0 else Spends (fun x => u.j + 1 ≤ x) s.bud … fun d => done (kin s { f := u.f, d := u.d, j := u.j + 1, bud := u.bud, mode := u.mode, x := u.x, p := u.p, q := u.q, c := u.c, cc := u.cc, sg := u.sg, nb := u.nb, a := u.a, b := u.b, h := u.h, ni := u.ni, ns := u.ns, D := u.D, A := u.A, B := u.B, H := u.H, I := u.I } d)
  let own i := if loose' W (nth 7 u.A i % 16384) = 0 then 0 else partnerSum' W (erase 7 u.A i) (nth 7 u.A i) * (7 * pot s.p (u.a - 2) u.b s.mode - 4 * pot s.p (u.a - 1) (u.b + 1) s.mode)
  have room : ∑ i ∈ range g.A.length, own i ≤ ttop (u.a - s.mode) * (7 * pot s.p (u.a - 2) u.b s.mode - 4 * pot s.p (u.a - 1) (u.b + 1) s.mode) := by
    rw [← Nat.eq_sub_of_add_eq free, ← Nat.cast_le (α := ℝ), Nat.cast_mul, Nat.cast_sum]
    --> ⊢ ∑ x ∈ range g.A.length, ↑(own x) ≤ ↑(ttop #(ups g.κ \ T)) * ↑…
    grw [← le_ttop (by omega), sum_mul]
    --> ⊢ ∑ x ∈ range g.A.length, ↑(own x) ≤ ∑ i ∈ ups g.κ \ T, (∑ y ∈ (ups g.κ \ T).erase i, |tw i y| * 8192) * …
    simp only [← erase_sdiff_comm]
    --> ⊢ ∑ x ∈ range g.A.length, ↑(own x) ≤ ∑ x ∈ ups g.κ \ T, (∑ x_1 ∈ (ups g.κ).erase x \ T, |tw x x_1| * 8192) * …
    rw [sdiff_eq_filter, sum_filter, ← sd.sum]
    --> ⊢ ∑ x ∈ range g.A.length, ↑(own x) ≤ ∑ i ∈ range g.A.length, if site (at0 g.A i) ∉ T then (∑ x ∈ (ups g.κ).erase (site (at0 g.A i)) \ T, |tw (site (at0 g.A i)) x| * 8192) * … else 0
    refine sum_le_sum fun i m => ?_
    --> ih : ∀ {O : 𝕆} {g : Gh} {u : St} {ω : ℝ}, Live u D m✝ g O ω ν Ω → …;  h : Live u D m✝ g O ω ν Ω
    --> i : ℕ;  m : i ∈ range g.A.length  ⊢ ↑(own i) ≤ …
    have p := sd.perm (at0_perm (mem_range.1 m))
    --> p : Side (at0 g.A i :: g.A.eraseIdx i) (ups g.κ)
    simp [own, h.cn.A.nth l7, lo' i m, (partner_ok lo p.tail (h.cn.A.erase l7 i) p.head.2.2 ((List.length_eraseIdx_le ..).trans l7)).2.2, site]
  replace le := le.resolve_left (by omega)
  --> le : emit s.p u.a u.b s.mode * (max u.a 1 * 32768) + reach (u.a - s.mode) (4 * pot s.p (u.a - 1) (u.b + 1) s.mode) (7 * pot s.p (u.a - 2) u.b s.mode) ≤ pot s.p u.a u.b s.mode * (max u.a 1 * 32768)
  rw [reach] at le
  --> le : … + ((u.a - s.mode) * (3152 * …) + ttop (u.a - s.mode) * (7 * pot s.p (u.a - 2) u.b s.mode - 4 * pot s.p (u.a - 1) (u.b + 1) s.mode)) ≤ …
  refine .congr (fun d => eq _ rfl) ?_
  --> ⊢ Spends (fun x => u.j ≤ x) s.bud … fun d => convBody (fun u_1 => if (kin s u d).f = 0 then 0 else run (convNext (kin s u d) u_1)) done (kin s u d) W
  flat convBody convNext
  hoist randint d _ _
  refine .spread (u.j + 1 ≤ ·) (Nat.mul_pos p (by omega)) ?_
  nth_rw 1 [← Nat.add_sub_cancel' (le_of_add_le_left le)]
  refine (Spread.add (.const fun p => (if_neg (Nat.pos_of_mul_pos_right p).ne').mp leaf) <|
    .seated (f := own) (ψ := bondPick' W u.A u.a (7 * pot s.p (u.a - 2) u.b s.mode - 4 * pot s.p (u.a - 1) (u.b + 1) s.mode)) (fun i r d => convMove (fun v => if u.f = 0 then 0 else run (convNext (kin s u d) v)) {kin s u d with j := u.j + 1, x := nth 7 u.A i, A := erase 7 u.A i} W
    (4 * pot s.p (u.a - 1) (u.b + 1) s.mode) (7 * pot s.p (u.a - 2) u.b s.mode) r) a
    (fun i => 8192 * ∑ y, tw (site (at0 g.A i)) y * Φ (site (at0 g.A i)) y) (by omega) (Nat.le_sub_of_add_le' (le_trans (by grw [room]) le))
    (fun _ => by rw [bondPick_eq, la]) (fun i m => by simp +contextual [own, h.cn.A.nth l7, lo' i m]) fun i li nx => ?_).less ?_; swap
  --> ⊢ ↑(pot s.p u.a u.b s.mode * (max u.a 1 * 32768)) * … ≤ ↑(emit s.p u.a u.b s.mode * (max u.a 1 * 32768)) * ((-1) ^ u.sg * ω * F (ups g.κ) O / ↑(emit s.p u.a u.b s.mode)) + ∑ i ∈ range g.A.length, ↑(loose' W (at0 g.A i % 16384)) * (8192 * ∑ y, tw (site (at0 g.A i)) y * Φ (site (at0 g.A i)) y)
  · rw [sum_congr rfl (g := fun i => 8192 * ∑ y, tw (site (at0 g.A i)) y * Φ (site (at0 g.A i)) y) fun i m => by rw [lo' i m]; /-> ih : ∀ {O : 𝕆} {g : Gh} {u : St} {ω : ℝ}, Live u D m✝ g O ω ν Ω → …;  h : Live u D m✝ g O ω ν Ω;  i : ℕ;  m : i ∈ range g.A.length  ⊢ ↑(if pos (at0 g.A i % 16384) ∈ T then 0 else 1) * … = 8192 * ∑ y, tw (site (at0 g.A i)) y * Φ (site (at0 g.A i)) y -/ split_ifs with e <;> simp [z1, site, e],
      sd.sum fun x => 8192 * ∑ y, tw x y * Φ x y, Nat.cast_mul, Nat.cast_mul, mul_right_comm, mul_div_cancel₀ _ (by simp [p.ne']), Nat.cast_mul, mul_right_comm (emit _ _ _ _ : ℝ),
      mul_div_cancel_of_imp' fun e => by rw [(if_pos (Nat.cast_eq_zero.1 e)).mp leaf, mul_zero], conv_eq, ← h.cn.cards.1]
    --> ⊢ (-1) ^ u.sg * ω * (F (ups g.κ) O + (↑(#(ups g.κ)))⁻¹ • ∑ x ∈ ups g.κ, ∑ y, tw x y • conv F (((ups g.κ).erase x).erase y) (star (pair x y) * O)) * (↑(max (#(ups g.κ)) 1) * ↑32768) ≤ (-1) ^ u.sg * ω * F (ups g.κ) O * ↑(max (#(ups g.κ)) 1 * 32768) + ∑ x ∈ ups g.κ, 8192 * ∑ y, tw x y * Φ x y
    simp only [Φ, mul_left_comm (tw _ _), ← mul_sum, smul_eq_mul]
    --> ⊢ (-1) ^ u.sg * ω * (F (ups g.κ) O + (↑(#(ups g.κ)))⁻¹ * ∑ x ∈ ups g.κ, ∑ x_1, tw x x_1 * conv F (((ups g.κ).erase x).erase x_1) (star (pair x x_1) * O)) * (↑(max (#(ups g.κ)) 1) * ↑32768) ≤ … + 8192 * (4 * ((-1) ^ u.sg * ω * ∑ i ∈ ups g.κ, ∑ i_1, tw i i_1 * conv F (((ups g.κ).erase i).erase i_1) (star (pair i i_1) * O)))
    rcases (ups g.κ).eq_empty_or_nonempty with e | e; /-> e : ups g.κ = ∅ -/ simp [e]
    --> e : (ups g.κ).Nonempty
    have := e.card_pos
    --> this : 0 < #(ups g.κ)
    rw [max_eq_left this]; push_cast; generalize ∑ x ∈ ups g.κ, (_ : ℝ) = r
    --> r : ℝ
    --> ⊢ (-1) ^ u.sg * ω * (F (ups g.κ) O + (↑(#(ups g.κ)))⁻¹ * r) * (↑(#(ups g.κ)) * 32768) ≤ (-1) ^ u.sg * ω * F (ups g.κ) O * (↑(#(ups g.κ)) * 32768) + 8192 * (4 * ((-1) ^ u.sg * ω * r))
    linear_combination (-1) ^ u.sg * ω * r * 32768 * mul_inv_cancel₀ (Nat.cast_pos (α := ℝ).2 this).ne'
  --> i : ℕ;  li : i ∈ range g.A.length;  nx : loose' W (at0 g.A i % 16384) ≠ 0  ⊢ (long)
  simp only [own, h.cn.A.nth l7, if_neg nx]
  rw [lo' i li, ite_ne_left_iff] at nx
  --> nx : pos (at0 g.A i % 16384) ∉ T ∧ 0 ≠ 1  ⊢ (long)
  rw [mem_range] at li
  --> li : i < g.A.length  ⊢ (long)
  have pm := at0_perm li
  --> pm : g.A.Perm (at0 g.A i :: g.A.eraseIdx i)  ⊢ (long)
  have pk := h.cn.A.erase l7 i
  --> pk : Pk (erase 7 u.A i) (g.A.eraseIdx i)  ⊢ (long)
  clear room own
  generalize at0 g.A i = x, g.A.eraseIdx i = l, erase 7 u.A i = A at *
  --> x : ℕ;  l : List ℕ;  A : ℕ → ℕ;  nx : pos (x % 16384) ∉ T ∧ 0 ≠ 1;  pm : g.A.Perm (x :: l)
  --> pk : Pk A l  ⊢ (long)
  let v : St := {kin s u 0 with j := u.j + 1, x, A}
  have cn : Conc v _ l := h.cn.front pm pk
  --> cn : Conc v { A := x :: l, B := g.B, H := g.H, I := g.I, κ := g.κ, K := g.K } l  ⊢ (long)
  have ll : l.length + 1 = u.a := cn.length rfl
  have lab := List.forall_mem_cons.1 fun v m => h.pl.A v (pm.mem_iff.2 m)
  --> lab : x / 16384 < 40 ∧ ∀ x ∈ l, x / 16384 < 40  ⊢ (long)
  have pl := h.pl.len
  --> pl : g.A.length + g.B.length + 2 * g.I.length ≤ 20 ∧ g.H.length ≤ 2 + g.B.length + 2 * g.I.length
  --> ⊢ (long)
  have := h.pos; have := h.nonneg
  --> this✝ : 0 ≤ ν;  this : 0 ≤ ω  ⊢ (long)
  replace sd := sd.perm pm
  --> sd : Side (x :: l) (ups g.κ)  ⊢ (long)
  have keep {S : Finset Pt} {x} (e : x ∉ T) : S.erase x ∩ T = S ∩ T := by rw [erase_inter_comm, erase_eq_of_notMem e]
  simp only [if_neg (by omega : u.f ≠ 0)]
  clear a leaf le lo'
  refine convMove_ok (s := v) _ lo sd.tail pk sd.head.2.2 (by omega) ⟨Nat.mul_pos four_pos (ok _ _ (by omega)).1, Nat.mul_pos (by simp) (ok _ _ (by omega)).1⟩
    (fun i li => ?_) fun y k sy ne => ?_
  --> li✝ : i✝ < g.A.length;  li : i < l.length  ⊢ (long)
  · split_ifs with e; /-> e : site (at0 l i) ∈ T  ⊢ Φ (site x) (site (at0 l i)) = 0 -/ exact (z1 _ _ e).1
    --> e : site (at0 l i) ∉ T  ⊢ (long)
    obtain ⟨c, o, fr⟩ := joined_ok (n := ⟨4, 7, 7, 8, 4⟩) cn rfl (h.den.perm pm) li (by dsimp; /-> ⊢ l.length ≤ 21 -/ omega)
    --> c : Conc (joined { D := 4, A := 7, B := 7, H := 8, I := 4 } v i (at0 l i)) ({ A := x :: l, B := g.B, H := g.H, I := g.I, κ := g.κ, K := g.K }.joined v.x l i) (l.eraseIdx i)
    --> o : Den (four D) m ({ A := x :: l, B := g.B, H := g.H, I := g.I, κ := g.κ, K := g.K }.joined v.x l i) 0 (star (pair (site v.x) (site (at0 l i))) * O)
    --> fr : fro (star (pair (site v.x) (site (at0 l i))) * O) ≤ fro O * fx 1816187  ⊢ (long)
    have up : ups (Gh.joined {g with A := x :: l} x l i).κ = ((ups g.κ).erase (site x)).erase (site (at0 l i)) := (ups_opened (l := l)).trans (congrArg₂ _ ups_opened rfl)
    simp only [convJoin, v, pk.nth (n := 7) (by omega)]
    refine (ih (u := joined ⟨4, 7, 7, 8, 4⟩ {v with f := u.f - 1, sg := _, c := _, cc := _, nb := _} i (at0 l i) |> ({· with x := u.x})) (ω := ω * 4 / 7)
      ⟨c, ⟨fun _ m => lab.2 _ (l.eraseIdx_subset m), h.pl.B, List.forall_mem_cons.2 ⟨by have := lab.2 _ (at0_mem li); dsimp [edge, v]; omega, h.pl.I⟩,
        opened_holes (l := l) (opened_holes h.pl.H), h.pl.K, by simp [Gh.joined, Gh.edged, Gh.opened, List.length_eraseIdx, li]; omega⟩, o,
        muldiv_near.1.trans (by grw [h.c]; rfl), le_trans (by grw [h.cc]; rfl) muldiv_near.2, h.pos, le_trans (by grw [fr, ← mul_assoc, h.nb]) (mulup_ge ..),
        by grw [fr, ← h.load, show fx 1816187 ≤ 7 / 4 by norm_num [fx]]; same⟩ (by erw [up, keep e, keep nx.1, hz]) (show u.a - 2 ≤ u.f - 1 by omega) (show u.a - 2 < n by omega)).less ?_
    simp only [joined, v, up, Φ]; same
  --> y k : ℕ;  sy : isSite y;  ne : pos y ≠ site v.x  ⊢ (long)
  obtain ⟨a, b, c⟩ := hopped_ok (n := ⟨4, 7, 7, 8, 4⟩) cn rfl (h.den.perm pm) sy ne (by dsimp [v]; /-> ⊢ u.a ≤ 21 ∧ u.b ≤ 21 ∧ u.h ≤ 24 -/ omega)
  --> a : find { D := 4, A := 7, B := 7, H := 8, I := 4 }.A v.A y = 0 ↔ pos y ∉ ups { A := x :: l, B := g.B, H := g.H, I := g.I, κ := g.κ, K := g.K }.κ
  --> b : taken { D := 4, A := 7, B := 7, H := 8, I := 4 } v y → pos y ∉ ups { A := x :: l, B := g.B, H := g.H, I := g.I, κ := g.κ, K := g.K }.κ → star (pair (site v.x) (pos y)) * O = 0
  --> ⊢ (long)
  split_ifs with e
  --> e : taken { D := 4, A := 7, B := 7, H := 8, I := 4 } v y  ⊢ find 7 v.A y = 0 → Φ (site x) (pos y) = 0
  · exact fun k => by simp [Φ, show star (pair (site x) _) * O = 0 from b e (a.1 k), conv_zero z]
  --> e : ¬taken { D := 4, A := 7, B := 7, H := 8, I := 4 } v y
  --> ⊢ Spends (fun x => u.j + 1 ≤ x) v.bud ((-1) ^ k * Φ (site x) (pos y) / ↑(4 * pot s.p (u.a - 1) (u.b + 1) s.mode)) fun d => run (convNext (kin s u d) (hopped { f := v.f, d := d, j := v.j, bud := v.bud, mode := v.mode, x := v.x, p := v.p, q := v.q, c := v.c, cc := v.cc, sg := v.sg + k, nb := v.nb, a := v.a, b := v.b, h := v.h, ni := v.ni, ns := v.ns, D := v.D, A := v.A, B := v.B, H := v.H, I := v.I } y))
  obtain ⟨a, c, o, fr⟩ := c e
  --> a : pos y ∉ ups { A := x :: l, B := g.B, H := g.H, I := g.I, κ := g.κ, K := g.K }.κ
  --> c : Conc (hopped v y) ({ A := x :: l, B := g.B, H := g.H, I := g.I, κ := g.κ, K := g.K }.hopped v.x l y) l
  --> o : Den (four D) m ({ A := x :: l, B := g.B, H := g.H, I := g.I, κ := g.κ, K := g.K }.hopped v.x l y) 0 (star (pair (site v.x) (pos y)) * O)
  --> fr : fro (star (pair (site v.x) (pos y)) * O) ≤ fro O
  have up : ups (Gh.hopped {g with A := x :: l} x l y).κ = (ups g.κ).erase (site x) := c.wf.A.eq.trans sd.tail.eq.symm
  refine (ih (u := {hopped v y with f := u.f - 1, sg := u.sg + k, x := u.x})
    ⟨c, ⟨lab.2, List.forall_mem_cons.2 ⟨(sy.leg _).2.trans_lt lab.1, h.pl.B⟩, h.pl.I, fun z e => opened_holes (l := l) h.pl.H z ?_, h.pl.K, by simp [Gh.hopped, Gh.lowered, Gh.opened]; /-> ⊢ l.length + (g.B.length + 1) + 2 * g.I.length ≤ 20 ∧ g.H.length < 2 + (g.B.length + 1) + 2 * g.I.length -/ omega⟩,
      o, h.c, h.cc, h.pos, by grw [fr]; exact h.nb, by grw [fr, h.load]⟩ (by erw [up, keep nx.1, hz]) (Nat.sub_le_sub_right f 1) (show u.a - 1 < n by omega)).less ?_
  --> z : Pt
  --> e : ({ A := x :: l, B := g.B, H := g.H, I := g.I, κ := g.κ, K := g.K }.hopped v.x l y).κ z = some (false, false)
  --> ⊢ (g.opened (v.x % 16384) l).κ z = some (false, false)
  · simp only [Gh.hopped, Gh.lowered, Function.update_apply] at e
    --> e : (if z = pos y then some (false, true) else (….opened (v.x % 16384) l).κ z) = some (false, false)
    split at e; cases e; /-> h✝ : ¬z = pos y;  e : … = some (false, false) -/ exact e
  simp only [hopped, v, up, Φ, erase_eq_of_notMem (mt mem_of_mem_erase a)]; /-> ⊢ (-1) ^ k * (4 * ((-1) ^ u.sg * ω * conv F ((ups g.κ).erase (site x)) (star (pair (site x) (pos y)) * O))) / … ≤ (-1) ^ (u.sg + k) * ω * conv F ((ups g.κ).erase (site x)) (star (pair (site x) (pos y)) * O) / ↑(pot s.p (u.a - 1) (u.b + 1) s.mode) -/ same

end
end Dimer
end

section -- A.Merge

set_option backward.isDefEq.respectTransparency false
namespace Dimer
noncomputable section
open Finset Numerics Chance
variable [Geo] {O K X : 𝕆} {x y p i j m n v r : ℕ} {l : List ℕ} {g γ : Gh} {s k : St} {W : Ket} {ω ν Ω ω' Ω' val : ℝ} {D : ℕ → ℕ} {a b z : Pt} {ψ : Pt ≃ Pt}
  {C : S3 → Env} {R R' : (S3 → Env) → 𝕆 → Prop} {Δ : (ℕ × ℕ) × ℕ × ℕ}

theorem twenty : Geo.L = 20 := (Nat.le_of_dvd (by simp) (ck_small.2.1 ▸ Geo.dvd)).antisymm twenty_le
theorem cast_twenty : (x : ZMod Geo.L) = y ↔ x % 20 = y % 20 := by rw [ZMod.natCast_eq_natCast_iff', twenty]
theorem lay_apply : lay r a b z = b + rotv r (z - a) := by simp [lay]; /-> ⊢ b - (rotv r) a + (rotv r) z = b + ((rotv r) z - (rotv r) a) -/ abel
theorem lay_inverse (h : r < 8) : lay (inverse r) b a = (lay r a b).symm := Equiv.ext fun z => by
  --> ⊢ (lay (inverse r) b a) z = (Equiv.symm (lay r a b)) z
  rw [Equiv.eq_symm_apply, lay_apply, lay_apply, add_sub_cancel_left, ← eq_sub_iff_add_eq']
  --> ⊢ (rotv r) ((rotv (inverse r)) (z - b)) = z - b
  generalize z - b = z
  --> ⊢ (rotv r) ((rotv (inverse r)) z) = z
  interval_cases r <;> simp [rotv, inverse]

theorem relOk.offAt (h : relOk r x y j) (a : isSite x) (b : isSite y) : j < 400 ∧ offAt j = rotv r (pos y - pos x) := by
  have n (u : ℕ) (l : u < 128) : -(u : ZMod Geo.L) = (200 - u : ℕ) := neg_eq_of_add_eq_zero_left <| by rw [← Nat.cast_add, ← Nat.cast_zero, cast_twenty]; /-> u : ℕ;  l : u < 128  ⊢ (200 - u + u) % 20 = 0 % 20 -/ omega
  have e {p} (h : isSite p) : rotv r (pos p) = (↑(rotx 200 r p), ↑(roty 200 r p)) := by
    simp only [rotv, rotx, roty, pos, AddMonoidHom.mk'_apply]
    --> ⊢ ((if r / 2 % 2 = 1 then -1 else 1) • if r / 4 = 1 then ↑(p % 128) else ↑(p / 128), (if r % 2 = 1 then -1 else 1) • if r / 4 = 1 then ↑(p / 128) else ↑(p % 128)) = (↑(if r / 2 % 2 = 1 then 200 - if r / 4 = 1 then p % 128 else p / 128 else if r / 4 = 1 then p % 128 else p / 128), ↑(if r % 2 = 1 then 200 - if r / 4 = 1 then p / 128 else p % 128 else if r / 4 = 1 then p / 128 else p % 128))
    split_ifs <;> simp only [neg_smul, one_smul, n (p / 128) (Nat.div_lt_of_lt_mul h.lt.2), n (p % 128) (by omega)]
  rw [map_sub, eq_sub_iff_add_eq, e a, e b]
  --> ⊢ j < 400 ∧ Dimer.offAt j + (↑(rotx 200 r x), ↑(roty 200 r x)) = (↑(rotx 200 r y), ↑(roty 200 r y))
  simpa only [Dimer.offAt, Prod.mk_add_mk, Prod.ext_iff, ← Nat.cast_add, cast_twenty] using! h

theorem rel_ok (l : r < 8) (a : isSite x) (b : isSite y) : rel r x y < 400 ∧ offAt (rel r x y) = rotv r (pos y - pos x) :=
  (((((ck_rel x a.lt.2).neg_resolve_left a).2.1 r l).2 y b.lt.2).neg_resolve_left b).offAt a b

theorem shift_ok (l : r < 8) (a : isSite x) (b : isSite p) (c : isSite y) :
    isSite (shift p (rel r x y)) ∧ pos (shift p (rel r x y)) = lay r (pos x) (pos p) (pos y) := by
  obtain ⟨s, e⟩ := ((ck_rel p b.lt.2).neg_resolve_left b).2.2 _ (rel_ok l a c).1
  --> s : isSite (shift p (rel r x y));  e : relOk 0 p (shift p (rel r x y)) (rel r x y)
  rw [lay_apply, ← (rel_ok l a c).2, (e.offAt b s).2]; /-> ⊢ isSite (shift p (rel r x y)) ∧ pos (shift p (rel r x y)) = pos p + (rotv 0) (pos (shift p (rel r x y)) - pos p) -/ simpa

section
variable {L : List (Env × (Fin 3 → 𝕆))}
theorem acts_mono (h : L.foldr Act R C O) (k : ∀ C O, R C O → R' C O) : L.foldr Act R' C O := by
  induction' L with t L ih generalizing C O; /-> h : List.foldr Act R [] C O  ⊢ List.foldr Act R' [] C O -/ exact k _ _ h
  --> t : Env × (Fin 3 → 𝕆)
  --> ih : ∀ {O : 𝕆} {C : S3 → Env}, List.foldr Act R L C O → List.foldr Act R' L C O
  --> h : List.foldr Act R (t :: L) C O  ⊢ List.foldr Act R' (t :: L) C O
  exact h.imp fun _ => .imp_left fun h c => ih (h c)
theorem acts_zero (h : L.foldr Act R C O) (k : ∀ C O, R C O → O = 0) : O = 0 := by
  induction' L with t L ih generalizing C O; /-> h : List.foldr Act R [] C O -/ exact k _ _ h
  --> t : Env × (Fin 3 → 𝕆);  ih : ∀ {O : 𝕆} {C : S3 → Env}, List.foldr Act R L C O → O = 0
  --> h : List.foldr Act R (t :: L) C O
  obtain ⟨X, h, e⟩ := h; /-> X : Fin 3 → 𝕆;  h : ∀ (c : Fin 3), List.foldr Act R L (C + orbit c t.1) (X c);  e : O = ∑ c, t.2 c * X c -/ simp [e, ih (h _)]
theorem acts_add {S : Submodule ℝ 𝕆} {r : ℝ} (h : L.foldr Act (fun _ O => O ∈ S) C O) (k : L.foldr Act (fun _ O => O ∈ S) C X) :
    L.foldr Act (fun _ O => O ∈ S) C (r • O + X) := by
  induction' L with t L ih generalizing C O X; /-> h : List.foldr Act (fun x O => O ∈ S) [] C O;  k : List.foldr Act (fun x O => O ∈ S) [] C X  ⊢ List.foldr Act (fun x O => O ∈ S) [] C (r • O + X) -/ exact add_mem (S.smul_mem r h) k
  --> t : Env × (Fin 3 → 𝕆)
  --> ih : ∀ {O X : 𝕆} {C : S3 → Env}, List.foldr Act (fun x O => O ∈ S) L C O → List.foldr Act (fun x O => O ∈ S) L C X → List.foldr Act (fun x O => O ∈ S) L C (r • O + X)
  --> h : List.foldr Act (fun x O => O ∈ S) (t :: L) C O
  --> k : List.foldr Act (fun x O => O ∈ S) (t :: L) C X
  --> ⊢ List.foldr Act (fun x O => O ∈ S) (t :: L) C (r • O + X)
  obtain ⟨⟨X, h, e⟩, Y, k, f⟩ := And.intro h k
  --> k✝ : List.foldr Act (fun x O => O ∈ S) (t :: L) C X✝;  X : Fin 3 → 𝕆
  --> h : ∀ (c : Fin 3), List.foldr Act (fun x O => O ∈ S) L (C + orbit c t.1) (X c)
  --> e : O = ∑ c, t.2 c * X c;  Y : Fin 3 → 𝕆
  --> k : ∀ (c : Fin 3), List.foldr Act (fun x O => O ∈ S) L (C + orbit c t.1) (Y c)
  --> f : X✝ = ∑ c, t.2 c * Y c  ⊢ List.foldr Act (fun x O => O ∈ S) (t :: L) C (r • O + X✝)
  exact ⟨_, fun c => ih (h c) (k c), by simp [e, f, mul_add, sum_add_distrib, smul_sum]⟩
theorem acts_prod {S : Submodule ℝ 𝕆} (f : ℕ → Fin 3) (h : O ∈ S) :
    (items ψ l).foldr Act (fun _ O => O ∈ S) C ((l.map fun v => (itemOf (ψ (site v)) v).2 (f v)).prod * O) := by
  induction' l with v l ih generalizing C O; /-> ⊢ List.foldr Act (fun x O => O ∈ S) (items ψ []) C ((List.map … []).prod * O) -/ simpa [items]
  --> v : ℕ
  --> ih : ∀ {O : 𝕆} {C : S3 → Env}, O ∈ S → List.foldr Act (fun x O => O ∈ S) (items ψ l) C ((List.map (fun v => (itemOf (ψ (site v)) v).2 (f v)) l).prod * O)
  --> ⊢ List.foldr Act (fun x O => O ∈ S) (items ψ (v :: l)) C ((List.map … (v :: l)).prod * O)
  exact ⟨_, fun c => ih (S.smul_mem (if c = f v then 1 else 0) h), by simp [mul_assoc]⟩
end

theorem orbit_zero (c) : orbit c (0 : Env) = 0 := funext fun _ => smul_zero _

set_option maxHeartbeats 400000 in
theorem merge_ok (pk : Pk W.W l) (ll : l.length ≤ 3 * 14) (st : ∀ v ∈ l, v / 16384 ≠ 1 →
      let y := shift W.x (rel (inverse W.g) W.p (v % 16384)); isSite y ∧ pos y = ψ (site v))
    (cn : Conc s g g.A) (q : s.q ≤ l.length) (t : (items ψ (l.take s.q)).foldr Act (Den (four s.D) s.ns g) 0 O)
    (h : val ≤ s.bud ∧ s.mode = 0 ∧ fro O ≤ fx s.nb ∧ val ≤ (-1) ^ s.sg * s.c * avg O) : Spends (s.j ≤ ·) s.bud val fun d => merge' {s with d} W := by
  obtain ⟨n, hn⟩ := exists_gt s.q
  --> n : ℕ;  hn : s.q < n
  induction' n with n ih generalizing s g; /-> hn : s.q < 0 -/ omega
  --> hn : s.q < n + 1
  refine .congr (fun _ => merge_eq ..) ?_
  flat fits mergeBody
  refine .ite (fun _ => .zero h.1) fun ft => .ite (fun e => ?_) fun e => ?_ <;> rw [not_not] at ft
  --> ft : s.a < 3 * 11 ∧ s.b < 3 * 11 ∧ s.h + 2 ≤ 3 * 11 ∧ s.ni < 3 * 7;  e : s.q = 0
  --> ⊢ Spends (fun x => s.j ≤ x) s.bud val fun x => walkWide' { f := s.f, d := x, j := s.j, bud := s.bud, mode := s.mode, x := s.x, p := s.p, q := s.q, c := s.c, cc := s.cc, sg := s.sg, nb := s.nb, a := s.a, b := s.b, h := s.h, ni := s.ni, ns := s.ns, D := s.D, A := s.A, B := s.B, H := s.H, I := s.I }
  · have w : Worth s val := .node h.2.1 cn (by rwa [e] at t) h.2.2.1 h.2.2.2
    refine .congr (fun _ => walkWide_eq _) ?_
    flat fits
    --> ⊢ Spends (fun x => s.j ≤ x) s.bud val fun x => if s.a < 3 * 5 ∧ s.b < 3 * 5 ∧ s.h + 2 ≤ 3 * 6 ∧ s.ni < 3 * 5 then walk' … else walkBig' { f := s.f, d := x, j := s.j, bud := s.bud, mode := s.mode, x := s.x, p := s.p, q := s.q, c := s.c, cc := s.cc, sg := s.sg, nb := s.nb, a := s.a, b := s.b, h := s.h, ni := s.ni, ns := s.ns, D := s.D, A := cut 11 s.A, B := cut 11 s.B, H := cut 11 s.H, I := cut 7 s.I }
    rw [cn.A.cut (n := 11), cn.B.cut (n := 11), cn.H.cut (n := 11), cn.I.cut (n := 7)]
    --> ⊢ Spends (fun x => s.j ≤ x) s.bud val fun x => if … then … else walkBig' { f := s.f, d := x, j := s.j, bud := s.bud, mode := s.mode, x := s.x, p := s.p, q := s.q, c := s.c, cc := s.cc, sg := s.sg, nb := s.nb, a := s.a, b := s.b, h := s.h, ni := s.ni, ns := s.ns, D := s.D, A := s.A, B := s.B, H := s.H, I := s.I }
    · exact .ite (fun f => walk_ok s (roomy f) w h.1) fun _ => walkBig_ok w h.1
    --> ⊢ g.I.length ≤ 3 * 7
    all_goals have := cn.len; omega
  --> ft : s.a < 3 * 11 ∧ s.b < 3 * 11 ∧ s.h + 2 ≤ 3 * 11 ∧ s.ni < 3 * 7;  e : ¬s.q = 0  ⊢ (long)
  have li : s.q - 1 < l.length := by omega
  rw [show l.take s.q = l.take (s.q - 1) ++ [at0 l (s.q - 1)] by simp [at0_eq, li]; omega, items, List.map_append, List.foldr_append] at t
  --> t : List.foldr Act (List.foldr Act (Den (four s.D) s.ns g) (List.map (fun v => itemOf (ψ (site v)) v) [at0 l (s.q - 1)])) (List.map (fun v => itemOf (ψ (site v)) v) (List.take (s.q - 1) l)) 0 O
  --> ⊢ (long)
  replace st := st _ (at0_mem li)
  --> st : at0 l (s.q - 1) / 16384 ≠ 1 → let y := shift W.x (rel (inverse W.g) W.p (at0 l (s.q - 1) % 16384)); isSite y ∧ pos y = ψ (site (at0 l (s.q - 1)))
  --> ⊢ (long)
  have lt := pk.items _ (at0_mem li)
  --> lt : 0 < at0 l (s.q - 1) ∧ at0 l (s.q - 1) < 2097152  ⊢ (long)
  simp only [pk.nth ll, if_neg e, List.map, List.foldr] at t st ⊢
  --> st : at0 l (s.q - 1) / 16384 ≠ 1 → isSite (shift W.x …) ∧ pos (shift W.x (rel (inverse W.g) W.p (at0 l (s.q - 1) % 16384))) = ψ (site (at0 l (s.q - 1)))
  --> t : List.foldr Act (Act (itemOf (ψ (site (at0 l (s.q - 1)))) (at0 l (s.q - 1))) (Den (four s.D) s.ns g)) … 0 O
  --> ⊢ (long)
  generalize at0 l _ = v at *
  --> v : ℕ
  --> st : v / 16384 ≠ 1 → isSite (shift W.x (rel (inverse W.g) W.p (v % 16384))) ∧ pos (shift W.x (rel (inverse W.g) W.p (v % 16384))) = ψ (site v)
  --> lt : 0 < v ∧ v < 2097152
  --> t : List.foldr Act (Act (itemOf (ψ (site v)) v) (Den (four s.D) s.ns g)) … 0 O  ⊢ (long)
  generalize shift _ _ = y at *
  --> y : ℕ;  st : v / 16384 ≠ 1 → isSite y ∧ pos y = ψ (site v)  ⊢ (long)
  replace ih g' a b z ni A B H I (c : Conc' A B H I a b z ni g' g'.A) k :=
    @ih g' {s with q := s.q - 1, a, b, h := z, ni, A, B, H, I} c li.le (acts_mono t k) h (show s.q - 1 < n by omega)
  have z := fun k => (fun e : O = 0 => (by simpa [e] using h.2.2.2 : val ≤ 0)) (acts_zero t k)
  --> z : (∀ (C : S3 → Env) (O : 𝕆), Act (itemOf (ψ (site v)) v) (Den (four s.D) s.ns g) C O → O = 0) → val ≤ 0
  --> ⊢ (long)
  by_cases e1 : v / 16384 = 1
  --> e1 : v / 16384 = 1  ⊢ (long)
  · simp only [itemOf, e1, Nat.reduceLeDiff, if_true, if_false] at ih ⊢
    --> ⊢ Spends (fun x => s.j ≤ x) s.bud val fun x => merge' { f := s.f, d := x, j := s.j, bud := s.bud, mode := s.mode, x := s.x, p := s.p, q := s.q - 1, c := s.c, cc := s.cc, sg := s.sg, nb := s.nb, a := s.a, b := s.b, h := s.h, ni := s.ni + 1, ns := s.ns, D := s.D, A := s.A, B := s.B, H := s.H, I := push v s.I } W
    refine ih _ _ _ _ _ _ _ _ _ (cn.edged lt) fun C O ⟨X, h, e⟩ => ?_
    --> h✝ : val ≤ ↑s.bud ∧ s.mode = 0 ∧ fro O✝ ≤ fx s.nb ∧ val ≤ (-1) ^ s.sg * ↑s.c * avg O✝
    --> t : List.foldr Act … … 0 O✝;  C : S3 → Env
    --> x✝ : Act (place (v / 128 % 128) + place (v % 128), 1) (Den (four s.D) s.ns g) C O;  X : Fin 3 → 𝕆
    --> h : ∀ (c : Fin 3), Den (four s.D) s.ns g (C + orbit c (place (v / 128 % 128) + place (v % 128), 1).1) (X c)
    --> e : O = ∑ c, (place (v / 128 % 128) + place (v % 128), 1).2 c * X c
    --> ⊢ Den (four s.D) s.ns (g.edged v) C O
    simpa [e, show edge (v / 128 % 128) (v % 128) = v by unfold edge; omega] using Den.edged (u := v / 128 % 128) (v := v % 128) (by omega) (by omega) fun c =>
      (show C + orbit c (place (v / 128 % 128) + place (v % 128)) = C + orbit c (place (v / 128 % 128)) + orbit c (place (v % 128)) from funext fun _ => by simp [orbit, add_assoc, -nsmul_eq_mul]) ▸ h c
  --> e1 : ¬v / 16384 = 1  ⊢ (long)
  obtain ⟨sy, e⟩ := st e1
  --> sy : isSite y;  e : pos y = ψ (site v)  ⊢ (long)
  simp only [itemOf, e1, ← e, if_false] at ih z ⊢
  --> z : (∀ (C : S3 → Env) (O : 𝕆), Act (if 64 ≤ v / 16384 then (place (v / 16384 - 24), fun x => an(pos y, x)) else if v / 16384 = 0 then (0, fun x => if x = 0 then hole(pos y) else 0) else (place (v / 16384 + 38), fun x => cr(pos y, x))) (Den (four s.D) s.ns g) C O → O = 0) → val ≤ 0
  --> ⊢ (long)
  clear e st
  --> e : ¬s.q = 0  ⊢ (long)
  have f := cn.wf.A.find_zero (n := 11) cn.A (cn.len.1 ▸ ft.1.le) sy
  --> f : find 11 s.A y = 0 ↔ pos y ∉ ups g.κ  ⊢ (long)
  refine .ite (fun u => ?_) fun u => .ite (fun k => .all (z fun C O ⟨X, h, e⟩ => ?_)) fun k => ?_
  --> u : 64 ≤ v / 16384  ⊢ (long)
  · rw [if_pos u] at ih z
    --> z : (∀ (C : S3 → Env) (O : 𝕆), Act … (Den (four s.D) s.ns g) C O → O = 0) → val ≤ 0  ⊢ (long)
    exact annihilate_ok (s := s) (n := ⟨4, 11, 11, 11, 7⟩) (go := fun u => merge' {s with d := u.d, q := s.q - 1, a := u.a, b := u.b, h := u.h, ni := u.ni, A := u.A, B := u.B, H := u.H, I := u.I} W)
      cn ft sy (by omega) z fun _ _ _ _ _ _ _ _ _ c _ => ih _ _ _ _ _ _ _ _ _ c
  --> h✝ : val ≤ ↑s.bud ∧ s.mode = 0 ∧ fro O✝ ≤ fx s.nb ∧ val ≤ (-1) ^ s.sg * ↑s.c * avg O✝
  --> t : List.foldr Act … … 0 O✝;  u : ¬64 ≤ v / 16384;  k : find 11 s.A y ≠ 0;  C : S3 → Env
  --> x✝ : Act (if 64 ≤ v / 16384 then (place (v / 16384 - 24), fun x => an(pos y, x)) else if v / 16384 = 0 then (0, fun x => if x = 0 then hole(pos y) else 0) else (place (v / 16384 + 38), fun x => cr(pos y, x))) (Den (four s.D) s.ns g) C O
  --> X : Fin 3 → 𝕆
  --> h : ∀ (c : Fin 3), Den (four s.D) s.ns g (C + orbit c (if 64 ≤ v / 16384 then (place (v / 16384 - 24), fun x => an(pos y, x)) else if v / 16384 = 0 then (0, fun x => if x = 0 then hole(pos y) else 0) else (place (v / 16384 + 38), fun x => cr(pos y, x))).1) (X c)
  --> e : O = ∑ c, (if 64 ≤ v / 16384 then (place (v / 16384 - 24), fun x => an(pos y, x)) else if v / 16384 = 0 then (0, fun x => if x = 0 then hole(pos y) else 0) else (place (v / 16384 + 38), fun x => cr(pos y, x))).2 c * X c
  --> ⊢ O = 0
  · split_ifs at e <;> simp [e, sh_hole (h _).sh (not_not.1 (mt f.2 k))]
  --> u : ¬64 ≤ v / 16384;  k : ¬find 11 s.A y ≠ 0  ⊢ (long)
  rw [not_not, f] at k
  --> k : pos y ∉ ups g.κ  ⊢ (long)
  have d b : Side g.B (dns (kmul (kon {pos y} b false) g.κ)) := cn.wf.B.congr fun x => by kinds g.κ x
  have := sy.lt
  --> this : 0 < y ∧ y < 16384  ⊢ (long)
  refine .ite (fun w => ?_) fun w => ?_ <;> rw [if_neg u] at ih <;> simp only [w, if_true, if_false] at ih
  --> w : v / 16384 = 0
  --> ⊢ Spends (fun x => s.j ≤ x) s.bud val fun x => merge' { f := s.f, d := x, j := s.j, bud := s.bud, mode := s.mode, x := s.x, p := s.p, q := s.q - 1, c := s.c, cc := s.cc, sg := s.sg, nb := s.nb, a := s.a, b := s.b, h := s.h + 1, ni := s.ni, ns := s.ns, D := s.D, A := s.A, B := s.B, H := push y s.H, I := s.I } W
  · refine ih {g with H := y :: g.H, κ := kmul (kon {pos y} false false) g.κ} _ _ _ _ _ _ _ _ ⟨⟨cn.wf.A.congr fun x => ?_, d false, List.forall_mem_cons.2 ⟨⟨sy, by simp only [kmul, kon]; cases g.κ (pos y) <;> simp⟩, cn.wf.holes _⟩⟩,
      cn.A, cn.B, cn.H.push (by omega), cn.I, by simp [cn.len]⟩ fun C O ⟨X, h, e⟩ => ?_
    --> x : Pt
    --> ⊢ x ∈ ups { A := g.A, B := g.B, H := y :: g.H, I := g.I, κ := kmul (kon {pos y} false false) g.κ, K := g.K }.κ ↔ x ∈ ups g.κ
    · by_cases e : x = pos y; swap; /-> e : ¬x = pos y -/ simp [mem_ups, kmul, kon, e]
      --> e : x = pos y
      simp only [e, k]; simp only [mem_ups, kmul, kon]; /-> ⊢ Option.any (fun x => x.1) (Option.merge (fun a b => (a.1, b.2)) (if pos y ∈ {pos y} then some (false, false) else none) (g.κ (pos y))) = true ↔ False -/ cases g.κ (pos y) <;> simp
    --> h✝ : val ≤ ↑s.bud ∧ s.mode = 0 ∧ fro O✝ ≤ fx s.nb ∧ val ≤ (-1) ^ s.sg * ↑s.c * avg O✝
    --> t : List.foldr Act … … 0 O✝;  C : S3 → Env
    --> x✝ : Act (0, fun x => if x = 0 then hole(pos y) else 0) (Den (four s.D) s.ns g) C O;  X : Fin 3 → 𝕆
    --> h : ∀ (c : Fin 3), Den (four s.D) s.ns g (C + orbit c (0, fun x => if x = 0 then hole(pos y) else 0).1) (X c)
    --> e : O = ∑ c, (0, fun x => if x = 0 then hole(pos y) else 0).2 c * X c
    --> ⊢ Den (four s.D) s.ns { A := g.A, B := g.B, H := y :: g.H, I := g.I, κ := kmul (kon {pos y} false false) g.κ, K := g.K } C O
    replace h := h 0
    --> h : Den (four s.D) s.ns g (C + orbit 0 (0, fun x => if x = 0 then hole(pos y) else 0).1) (X 0)
    simp [orbit_zero] at h e
    --> h : Den (four s.D) s.ns g C (X 0);  e : O = hole(pos y) * X 0
    subst e
    --> e : ¬s.q = 0;  t : List.foldr Act … … 0 O
    --> x✝ : Act (0, fun x => if x = 0 then hole(pos y) else 0) (Den (four s.D) s.ns g) C (hole(pos y) * X 0)
    --> ⊢ Den (four s.D) s.ns … C (hole(pos y) * X 0)
    refine ⟨sh_mul (sh_E _ none none) h.sh, fun l => ?_, h.good⟩
    --> pk : Pk W.W l✝;  ll : l✝.length ≤ 3 * 14;  q : s.q ≤ l✝.length;  li : s.q - 1 < l✝.length
    --> t : List.foldr Act … (List.map (fun v => itemOf (ψ (site v)) v) (List.take (s.q - 1) l✝)) 0 O
    --> l : s.ns ≤ 40
    --> ⊢ hole(pos y) * X 0 = net (holesOp ….H) { A := g.A, B := g.B, H := y :: g.H, I := g.I, κ := kmul (kon {pos y} false false) g.κ, K := g.K }.legs fun E => hist { A := g.A, B := g.B, H := y :: g.H, I := g.I, κ := kmul (kon {pos y} false false) g.κ, K := g.K }.K { A := g.A, B := g.B, H := y :: g.H, I := g.I, κ := kmul (kon {pos y} false false) g.κ, K := g.K }.I s.ns (C 1 + E)
    rw [h.eq l, holesOp_cons]
    --> ⊢ (hole(pos y) * net (holesOp g.H) g.legs fun E => hist g.K g.I s.ns (C 1 + E)) = net (hole(pos y) * holesOp g.H) … …
    exact E_net (by simpa [Gh.legs, or_imp, forall_and, legOf, cn.wf.A.mem] using k) ..
  --> w : ¬v / 16384 = 0
  --> ⊢ Spends (fun x => s.j ≤ x) s.bud val fun x => merge' { f := s.f, d := x, j := s.j, bud := s.bud, mode := s.mode, x := s.x, p := s.p, q := s.q - 1, c := s.c, cc := s.cc, sg := s.sg, nb := s.nb, a := s.a + 1, b := s.b, h := s.h, ni := s.ni, ns := s.ns, D := s.D, A := push ((v / 16384 + 38) * 16384 + y) s.A, B := s.B, H := s.H, I := s.I } W
  refine ih {g with A := _ :: g.A, κ := kmul (kon {pos y} true false) g.κ} _ _ _ _ _ _ _ _ ⟨⟨(cn.wf.A.cons (u := v / 16384 + 38) sy k (by omega)).congr fun x => by rw [mem_insert]; kinds g.κ x, d true, cn.wf.holes _⟩,
    cn.A.push (by omega), cn.B, cn.H, cn.I, by simp [cn.len]⟩ fun C O ⟨X, h, e⟩ => e ▸ ⟨sum_mem fun c _ => sh_mul (sh_E _ (some c) none) (h c).sh, fun l => ?_, fun l c => ?_⟩
  --> pk : Pk W.W l✝;  ll : l✝.length ≤ 3 * 14;  q : s.q ≤ l✝.length
  --> h✝ : val ≤ ↑s.bud ∧ s.mode = 0 ∧ fro O✝ ≤ fx s.nb ∧ val ≤ (-1) ^ s.sg * ↑s.c * avg O✝
  --> li : s.q - 1 < l✝.length
  --> t : List.foldr Act … (List.map (fun v => itemOf (ψ (site v)) v) (List.take (s.q - 1) l✝)) 0 O✝
  --> C : S3 → Env;  x✝ : Act (place (v / 16384 + 38), fun x => cr(pos y, x)) (Den (four s.D) s.ns g) C O
  --> X : Fin 3 → 𝕆
  --> h : ∀ (c : Fin 3), Den (four s.D) s.ns g (C + orbit c (place (v / 16384 + 38), fun x => cr(pos y, x)).1) (X c)
  --> e : O = ∑ c, (place (v / 16384 + 38), fun x => cr(pos y, x)).2 c * X c;  l : s.ns ≤ 40  ⊢ (long)
  · exact sum_congr rfl fun c _ => by simp [(h c).eq l, legOf, site, sy.leg, orbit, add_assoc, Gh.legs]
  --> pk : Pk W.W l✝;  ll : l✝.length ≤ 3 * 14;  q : s.q ≤ l✝.length
  --> h✝ : val ≤ ↑s.bud ∧ s.mode = 0 ∧ fro O✝ ≤ fx s.nb ∧ val ≤ (-1) ^ s.sg * ↑s.c * avg O✝
  --> li : s.q - 1 < l✝.length
  --> t : List.foldr Act … (List.map (fun v => itemOf (ψ (site v)) v) (List.take (s.q - 1) l✝)) 0 O✝
  --> C : S3 → Env;  x✝ : Act (place (v / 16384 + 38), fun x => cr(pos y, x)) (Den (four s.D) s.ns g) C O
  --> X : Fin 3 → 𝕆
  --> h : ∀ (c : Fin 3), Den (four s.D) s.ns g (C + orbit c (place (v / 16384 + 38), fun x => cr(pos y, x)).1) (X c)
  --> e : O = ∑ c, (place (v / 16384 + 38), fun x => cr(pos y, x)).2 c * X c;  l : s.ns ≤ 40;  c : Fin 3
  --> ⊢ (long)
  simpa only [legOf, sy.leg, add_assoc] using! (h c).good l

theorem place_ket (h : v < 40) : place (v + 40) = toKet (place v) ∧ place v 1 = 0 := by
  have e u (l : u < 128) : spots u = spot u := Nat.mod_eq_of_lt l ▸ (ck_vertex u (by omega)).2
  simp (disch := omega) [funext_iff, toKet, place, Nat.div_eq_of_lt h, e, spot, if_neg, Pi.single_apply, eq_comm, show (v + 40) % 10 = v % 10 by omega]

section
variable (w : WF γ) (pl : Plain γ)
include w pl

theorem work_items : (∀ v ∈ γ.B, site (32768 + v) = site v ∧ ¬64 ≤ (32768 + v) / 16384 ∧ ∀ y, itemOf y (32768 + v) = (toKet (legOf false v).g, (cr(y, ·)))) ∧
    (∀ v ∈ γ.H, site v = pos v ∧ v < 16384 ∧ ∀ y, itemOf y v = (0, (if · = 0 then hole(y) else 0))) ∧
    (∀ v ∈ γ.A, site (1048576 + v) = site v ∧ 64 ≤ (1048576 + v) / 16384 ∧ ∀ y, itemOf y (1048576 + v) = (toKet (legOf true v).g, (an(y, ·)))) ∧
    ∀ v ∈ γ.I, ∀ y, itemOf y (5160 + v) = (toKet (place (v / 128 % 128) + place (v % 128)), 1) := by
  refine ⟨fun v m => ?_, fun v m => ?_, fun v m => ?_, fun v m y => ?_⟩
  --> v : ℕ;  m : v ∈ γ.B
  --> ⊢ site (32768 + v) = site v ∧ ¬64 ≤ (32768 + v) / 16384 ∧ ∀ (y : Pt), itemOf y (32768 + v) = (toKet (legOf false v).g, fun x => cr(y, x))
  · have := pl.B v m
    --> this : v / 16384 < 40
    refine ⟨congrArg pos (by omega), by omega, fun y => ?_⟩
    --> y : Pt
    rw [itemOf, if_neg, if_neg, if_neg, legOf, ← (place_ket this).1, show _ + 38 = v / 16384 + 40 by omega] <;> omega
  --> v : ℕ;  m : v ∈ γ.H
  --> ⊢ site v = pos v ∧ v < 16384 ∧ ∀ (y : Pt), itemOf y v = (0, fun x => if x = 0 then hole(y) else 0)
  · have := (w.H v m).1.lt.2
    --> this : v < 16384
    simp [site, itemOf, Nat.mod_eq_of_lt, Nat.div_eq_of_lt, this]
  --> v : ℕ;  m : v ∈ γ.A
  --> ⊢ site (1048576 + v) = site v ∧ 64 ≤ (1048576 + v) / 16384 ∧ ∀ (y : Pt), itemOf y (1048576 + v) = (toKet (legOf true v).g, fun x => an(y, x))
  · refine ⟨congrArg pos (by omega), by omega, fun y => ?_⟩
    --> y : Pt
    rw [itemOf, if_pos (by omega), legOf, ← (place_ket (pl.A v m)).1, show _ - 24 = v / 16384 + 40 by omega]
  --> v : ℕ;  m : v ∈ γ.I;  y : Pt
  have := pl.I v m
  --> this : v / 16384 = 1 ∧ v / 128 % 128 < 40 ∧ v % 128 < 40
  have e : (5160 + v) / 16384 = 1 ∧ (5160 + v) / 128 % 128 = v / 128 % 128 + 40 ∧ (5160 + v) % 128 = v % 128 + 40 := by omega
  simp [itemOf, e, place_ket, this]

theorem work_ok : ∀ v ∈ workList γ, (0 < v ∧ v < 2097152) ∧ (v / 16384 ≠ 1 → isSite (v % 16384)) := by
  simp only [workList, List.forall_mem_append, List.forall_mem_map]
  --> ⊢ (∀ j ∈ γ.B, (0 < 32768 + j ∧ 32768 + j < 2097152) ∧ ((32768 + j) / 16384 ≠ 1 → isSite ((32768 + j) % 16384))) ∧ (∀ x ∈ γ.H, (0 < x ∧ x < 2097152) ∧ (x / 16384 ≠ 1 → isSite (x % 16384))) ∧ (∀ j ∈ γ.A, (0 < 1048576 + j ∧ 1048576 + j < 2097152) ∧ ((1048576 + j) / 16384 ≠ 1 → isSite ((1048576 + j) % 16384))) ∧ ∀ j ∈ γ.I, (0 < 5160 + j ∧ 5160 + j < 2097152) ∧ ((5160 + j) / 16384 ≠ 1 → isSite ((5160 + j) % 16384))
  have a := w.A.ok; have b := w.B.ok; have h := w.H
  --> a : ∀ v ∈ γ.A, v < 2097152 ∧ isSite (v % 16384);  b : ∀ v ∈ γ.B, v < 2097152 ∧ isSite (v % 16384)
  --> h : ∀ v ∈ γ.H, isSite v ∧ γ.κ (pos v) ≠ none
  simp only [isSite, ck_small.1] at a b h ⊢
  --> a : ∀ v ∈ γ.A, v < 2097152 ∧ 24 ≤ v % 16384 / 128 ∧ v % 16384 / 128 < 24 + 20 ∧ v % 16384 % 128 < 20
  --> b : ∀ v ∈ γ.B, v < 2097152 ∧ 24 ≤ v % 16384 / 128 ∧ v % 16384 / 128 < 24 + 20 ∧ v % 16384 % 128 < 20
  --> h : ∀ v ∈ γ.H, (24 ≤ v / 128 ∧ v / 128 < 24 + 20 ∧ v % 128 < 20) ∧ γ.κ (pos v) ≠ none  ⊢ (long)
  refine ⟨?_, ?_, ?_, ?_⟩ <;> intro v m
  --> v : ℕ;  m : v ∈ γ.B
  --> ⊢ (0 < 32768 + v ∧ 32768 + v < 2097152) ∧ ((32768 + v) / 16384 ≠ 1 → 24 ≤ (32768 + v) % 16384 / 128 ∧ (32768 + v) % 16384 / 128 < 24 + 20 ∧ (32768 + v) % 16384 % 128 < 20)
  · have := b v m; have := pl.B v m; /-> this✝ : v < 2097152 ∧ 24 ≤ v % 16384 / 128 ∧ v % 16384 / 128 < 24 + 20 ∧ v % 16384 % 128 < 20;  this : v / 16384 < 40 -/ omega
  --> v : ℕ;  m : v ∈ γ.H
  --> ⊢ (0 < v ∧ v < 2097152) ∧ (v / 16384 ≠ 1 → 24 ≤ v % 16384 / 128 ∧ v % 16384 / 128 < 24 + 20 ∧ v % 16384 % 128 < 20)
  · have := (h v m).1; /-> this : 24 ≤ v / 128 ∧ v / 128 < 24 + 20 ∧ v % 128 < 20 -/ omega
  --> v : ℕ;  m : v ∈ γ.A
  --> ⊢ (0 < 1048576 + v ∧ 1048576 + v < 2097152) ∧ ((1048576 + v) / 16384 ≠ 1 → 24 ≤ (1048576 + v) % 16384 / 128 ∧ (1048576 + v) % 16384 / 128 < 24 + 20 ∧ (1048576 + v) % 16384 % 128 < 20)
  · have := a v m; have := pl.A v m; omega
  --> v : ℕ;  m : v ∈ γ.I
  --> ⊢ (0 < 5160 + v ∧ 5160 + v < 2097152) ∧ ((5160 + v) / 16384 ≠ 1 → 24 ≤ (5160 + v) % 16384 / 128 ∧ (5160 + v) % 16384 / 128 < 24 + 20 ∧ (5160 + v) % 16384 % 128 < 20)
  have := pl.I v m; /-> this : v / 16384 = 1 ∧ v / 128 % 128 < 40 ∧ v % 128 < 40 -/ omega

theorem work_legs : (∃ v ∈ workList γ, 1048576 ≤ v ∧ v % 16384 = y) ↔ ∃ v ∈ γ.A, v % 16384 = y := by
  contrapose!
  --> ⊢ (∀ v ∈ workList γ, 1048576 ≤ v → v % 16384 ≠ y) ↔ ∀ v ∈ γ.A, v % 16384 ≠ y
  simp only [workList, List.forall_mem_append, List.forall_mem_map]
  --> ⊢ ((∀ j ∈ γ.B, 1048576 ≤ 32768 + j → (32768 + j) % 16384 ≠ y) ∧ (∀ x ∈ γ.H, 1048576 ≤ x → x % 16384 ≠ y) ∧ (∀ j ∈ γ.A, 1048576 ≤ 1048576 + j → (1048576 + j) % 16384 ≠ y) ∧ ∀ j ∈ γ.I, 1048576 ≤ 5160 + j → (5160 + j) % 16384 ≠ y) ↔ ∀ v ∈ γ.A, v % 16384 ≠ y
  exact ⟨fun h v m => by have := h.2.2.1 v m; omega, fun h => ⟨fun v m => by have := pl.B v m; omega, fun v m => by have := (w.H v m).1.lt; /-> h : ∀ v ∈ γ.A, v % 16384 ≠ y;  v : ℕ;  m : v ∈ γ.H;  this : 0 < v ∧ v < 16384  ⊢ 1048576 ≤ v → v % 16384 ≠ y -/ omega,
    fun v m => by have := h v m; omega, fun v m => by have := pl.I v m; /-> h : ∀ v ∈ γ.A, v % 16384 ≠ y;  v : ℕ;  m : v ∈ γ.I;  this : v / 16384 = 1 ∧ v / 128 % 128 < 40 ∧ v % 128 < 40  ⊢ 1048576 ≤ 5160 + v → (5160 + v) % 16384 ≠ y -/ omega⟩⟩

theorem acts_ghost {S : Submodule ℝ 𝕆} (k : K ∈ Sh γ.κ) (o : O ∈ S) : (items ψ (workList γ)).foldr Act (fun _ O => O ∈ S) C (relabel ψ (star K) * O) := by
  refine sh_ind k (fun f h => ?_) (by simpa using acts_prod 0 S.zero_mem) fun r X Y a b => by simpa [add_mul] using acts_add a b
  --> f : Pt → Mat;  h : ∀ (x : Pt), Has (γ.κ x) (f x)
  --> ⊢ List.foldr Act (fun x O => O ∈ S) (items ψ (workList γ)) C ((relabel ψ) (star (ten f)) * O)
  have t (l : List ℕ) (s : ℕ → Pt) (M : Pt → Mat) : (l.map fun v => loc (s v) (M (s v))).prod = ten fun x => M x ^ (l.map s).count x := by
    induction' l with v l ih; /-> ⊢ (List.map (fun v => (loc (s v)) (M (s v))) []).prod = ten fun x => M x ^ List.count x (List.map s []) -/ exact ten_one.symm
    --> v : ℕ
    --> ih : (List.map (fun v => (loc (s v)) (M (s v))) l).prod = ten fun x => M x ^ List.count x (List.map s l)
    --> ⊢ (List.map (fun v => (loc (s v)) (M (s v))) (v :: l)).prod = ten fun x => M x ^ List.count x (List.map s (v :: l))
    rw [List.map_cons, List.prod_cons, ih, loc_eq, ten_mul]
    --> ⊢ ten (Pi.mulSingle (s v) (M (s v)) * fun x => M x ^ List.count x (List.map s l)) = …
    exact ten_congr fun x => by by_cases e : s v = x <;> simp [e, pow_succ']
  have e x : ∃ a b, star (f x) = .single (some b) none 1 ^ (γ.B.map site).count x *
      (.single none none 1 ^ (γ.H.map pos).count x * .single none (some a) 1 ^ (γ.A.map site).count x) := by
    have i n : (.single none none 1 : Mat) ^ n = if n = 0 then 1 else .single none none 1 := by
      cases n; rfl; /-> ⊢ Matrix.single none none 1 ^ (n✝ + 1) = if n✝ + 1 = 0 then 1 else Matrix.single none none 1 -/ exact IsIdempotentElem.pow_succ_eq _ (unit_mul ..)
    simp only [w.A.nodup.count, w.B.nodup.count, ← w.A.mem, ← w.B.mem, i, List.count_eq_zero, mem_ups, mem_dns]
    --> ⊢ ∃ a b, star (f x) = (Matrix.single (some b) none 1 ^ if Option.any (fun x => x.2) (γ.κ x) = true then 1 else 0) * ((if x ∉ List.map pos γ.H then 1 else Matrix.single none none 1) * Matrix.single none (some a) 1 ^ if Option.any (fun x => x.1) (γ.κ x) = true then 1 else 0)
    obtain ⟨a, b⟩ | ⟨i, j, a, b⟩ := (h x).cases
    --> a : γ.κ x = none;  b : f x = 1
    · simp [a, b, -List.mem_map, show x ∉ γ.H.map pos from fun m => (List.mem_map.1 m).elim fun v m => (w.H v m.1).2 (m.2 ▸ a)]
    --> i j : Q;  a : γ.κ x = some (Option.isSome i, Option.isSome j);  b : f x = Matrix.single i j 1
    use i.getD 0, j.getD 0
    --> ⊢ star (f x) = (Matrix.single (some (Option.getD j 0)) none 1 ^ …) * (… * Matrix.single none (some (Option.getD i 0)) 1 ^ …)
    cases i <;> cases j <;> simp [a, b, pl.H x, -List.mem_map]
  choose a b e using e
  --> a b : Pt → Fin 3
  --> e : ∀ (x : Pt), star (f x) = Matrix.single (some (b x)) none 1 ^ List.count x (List.map site γ.B) * (… * Matrix.single none (some (a x)) 1 ^ List.count x (List.map site γ.A))
  convert acts_prod (fun v => if 64 ≤ v / 16384 then a (site v) else if v < 16384 then 0 else b (site v)) o using 2
  --> ⊢ (relabel ψ) (star (ten f)) = (List.map (fun v => (itemOf (ψ (site v)) v).2 (if 64 ≤ v / 16384 then a (site v) else if v < 16384 then 0 else b (site v))) (workList γ)).prod
  have := congrArg₂ (· * ·) (t γ.B site fun x => .single (some (b x)) none 1) (congrArg₂ (· * ·) (t γ.H pos fun _ => .single none none 1) (t γ.A site fun x => .single none (some (a x)) 1))
  simp only [ten_mul, Pi.mul_def, ← e] at this
  --> this : (List.map (fun v => (loc (site v)) (Matrix.single (some (b (site v))) none 1)) γ.B).prod * ((List.map (fun v => (loc (pos v)) (Matrix.single none none 1)) γ.H).prod * (List.map (fun v => (loc (site v)) (Matrix.single none (some (a (site v))) 1)) γ.A).prod) = ten fun i => star (f i)
  rw [star_ten, Pi.star_def, ← this, ← mul_one (γ.A.map _).prod]
  --> ⊢ (relabel ψ) ((List.map (fun v => (loc (site v)) (Matrix.single (some (b (site v))) none 1)) γ.B).prod * ((List.map (fun v => (loc (pos v)) (Matrix.single none none 1)) γ.H).prod * ((List.map (fun v => (loc (site v)) (Matrix.single none (some (a (site v))) 1)) γ.A).prod * 1))) = …
  simp only [workList, List.map_append, List.prod_append, map_mul, map_list_prod, List.map_map, map_one]
  obtain ⟨B, H, A, I⟩ := work_items w pl
  --> B : ∀ v ∈ γ.B, site (32768 + v) = site v ∧ ¬64 ≤ (32768 + v) / 16384 ∧ ∀ (y : Pt), itemOf y (32768 + v) = (toKet (legOf false v).g, fun x => cr(y, x))
  --> H : ∀ v ∈ γ.H, site v = pos v ∧ v < 16384 ∧ ∀ (y : Pt), itemOf y v = (0, fun x => if x = 0 then hole(y) else 0)
  --> A : ∀ v ∈ γ.A, site (1048576 + v) = site v ∧ 64 ≤ (1048576 + v) / 16384 ∧ ∀ (y : Pt), itemOf y (1048576 + v) = (toKet (legOf true v).g, fun x => an(y, x))
  --> I : ∀ v ∈ γ.I, ∀ (y : Pt), itemOf y (5160 + v) = (toKet (place (v / 128 % 128) + place (v % 128)), 1)
  --> ⊢ (long)
  iterate 3 refine congrArg₂ _ (congrArg _ (List.map_congr_left fun v m => by simp [B, H, A, m, E, Nat.div_eq_of_lt, show ¬32768 + v < 16384 by omega])) ?_
  --> ⊢ 1 = (List.map (… ∘ fun x => 5160 + x) γ.I).prod
  exact (List.prod_eq_one (List.forall_mem_map.2 fun v m => by simp [I v m])).symm

theorem acts_net (o : ∀ C : S3 → Env, Fine Δ.1.1 Δ.1.2 (γ.K 0) (C · 0) → R (toKet ∘ C) (γ.K 0 (C 1 0) • O)) (k : Den Δ n γ 0 K) (l : n ≤ 40) :
    (items ψ (workList γ)).foldr Act R 0 (relabel ψ (star K) * O) := by
  have sh (C : S3 → Env) c e : toKet ∘ C + orbit c (toKet e) = toKet ∘ (C + orbit c e) := by ext1; /-> x✝ : S3  ⊢ (⇑toKet ∘ C + orbit c (toKet e)) x✝ = (⇑toKet ∘ (C + orbit c e)) x✝ -/ simp [orbit, -nsmul_eq_mul]
  suffices ∀ C : S3 → Env, C 1 1 = 0 → Every (γ.B.map (legOf false) ++ γ.A.map (legOf true)) (fun E => Good Δ γ.K γ.I n (C + E)) → (items ψ (workList γ)).foldr Act R (toKet ∘ C)
      (relabel ψ (star (net (holesOp γ.H) (γ.B.map (legOf false) ++ γ.A.map (legOf true)) fun E => hist γ.K γ.I n (C 1 + E))) * O) by
    --> this : ∀ (C : S3 → Env), C 1 1 = 0 → (Every (List.map (legOf false) γ.B ++ List.map (legOf true) γ.A) fun E => Good Δ γ.K γ.I n (C + E)) → List.foldr Act R (items ψ (workList γ)) (⇑toKet ∘ C) ((relabel ψ) (star (net (holesOp γ.H) (List.map (legOf false) γ.B ++ List.map (legOf true) γ.A) fun E => hist γ.K γ.I n (C 1 + E))) * O)
    rw [k.eq l, Gh.legs, net_perm List.perm_append_comm]
    --> ⊢ List.foldr Act R (items ψ (workList γ)) 0 ((relabel ψ) (star (net (holesOp γ.H) (List.map (legOf false) γ.B ++ List.map (legOf true) γ.A) fun E => hist γ.K γ.I n (0 1 + E))) * O)
    simpa using this 0 rfl ((every_perm List.perm_append_comm _).1 ((k.good l).mono fun _ h => h.1))
  obtain ⟨b, h, a, i⟩ := work_items w pl
  --> b : ∀ v ∈ γ.B, site (32768 + v) = site v ∧ ¬64 ≤ (32768 + v) / 16384 ∧ ∀ (y : Pt), itemOf y (32768 + v) = (toKet (legOf false v).g, fun x => cr(y, x))
  --> h : ∀ v ∈ γ.H, site v = pos v ∧ v < 16384 ∧ ∀ (y : Pt), itemOf y v = (0, fun x => if x = 0 then hole(y) else 0)
  --> a : ∀ v ∈ γ.A, site (1048576 + v) = site v ∧ 64 ≤ (1048576 + v) / 16384 ∧ ∀ (y : Pt), itemOf y (1048576 + v) = (toKet (legOf true v).g, fun x => an(y, x))
  --> i : ∀ v ∈ γ.I, ∀ (y : Pt), itemOf y (5160 + v) = (toKet (place (v / 128 % 128) + place (v % 128)), 1)
  obtain ⟨A, B, H, I, κ, T⟩ := γ
  --> A B H I : List ℕ;  κ : Pt → Kind;  T : ℕ → ℕ → ℝ
  --> w : WF { A := A, B := B, H := H, I := I, κ := κ, K := T }
  --> pl : Plain { A := A, B := B, H := H, I := I, κ := κ, K := T }
  --> o : ∀ (C : S3 → Env), (Fine Δ.1.1 Δ.1.2 ({ A := A, B := B, H := H, I := I, κ := κ, K := T }.K 0) fun x => C x 0) → R (⇑toKet ∘ C) ({ A := A, B := B, H := H, I := I, κ := κ, K := T }.K 0 (C 1 0) • O)
  --> k : Den Δ n { A := A, B := B, H := H, I := I, κ := κ, K := T } 0 K
  --> b : ∀ v ∈ { A := A, B := B, H := H, I := I, κ := κ, K := T }.B, …
  --> h : ∀ v ∈ { A := A, B := B, H := H, I := I, κ := κ, K := T }.H, …
  --> a : ∀ v ∈ { A := A, B := B, H := H, I := I, κ := κ, K := T }.A, …
  --> i : ∀ v ∈ { A := A, B := B, H := H, I := I, κ := κ, K := T }.I, …  ⊢ (long)
  obtain ⟨a', b', i', -, e, -⟩ := pl
  --> a' : ∀ v ∈ { A := A, B := B, H := H, I := I, κ := κ, K := T }.A, v / 16384 < 40
  --> b' : ∀ v ∈ { A := A, B := B, H := H, I := I, κ := κ, K := T }.B, v / 16384 < 40
  --> i' : ∀ v ∈ { A := A, B := B, H := H, I := I, κ := κ, K := T }.I, v / 16384 = 1 ∧ v / 128 % 128 < 40 ∧ v % 128 < 40
  --> e : { A := A, B := B, H := H, I := I, κ := κ, K := T }.K 1 0 = 1  ⊢ (long)
  clear k w
  dsimp only [workList] at *
  --> o : ∀ (C : S3 → Env), (Fine Δ.1.1 Δ.1.2 (T 0) fun x => C x 0) → R (⇑toKet ∘ C) (T 0 (C 1 0) • O)
  --> b : ∀ v ∈ B, site (32768 + v) = site v ∧ ¬64 ≤ (32768 + v) / 16384 ∧ ∀ (y : Pt), itemOf y (32768 + v) = (toKet (legOf false v).g, fun x => cr(y, x))
  --> h : ∀ v ∈ H, site v = pos v ∧ v < 16384 ∧ ∀ (y : Pt), itemOf y v = (0, fun x => if x = 0 then hole(y) else 0)
  --> a : ∀ v ∈ A, site (1048576 + v) = site v ∧ 64 ≤ (1048576 + v) / 16384 ∧ ∀ (y : Pt), itemOf y (1048576 + v) = (toKet (legOf true v).g, fun x => an(y, x))
  --> i : ∀ v ∈ I, ∀ (y : Pt), itemOf y (5160 + v) = (toKet (place (v / 128 % 128) + place (v % 128)), 1)
  --> a' : ∀ v ∈ A, v / 16384 < 40;  b' : ∀ v ∈ B, v / 16384 < 40
  --> i' : ∀ v ∈ I, v / 16384 = 1 ∧ v / 128 % 128 < 40 ∧ v % 128 < 40;  e : T 1 0 = 1
  --> ⊢ ∀ (C : S3 → Env), C 1 1 = 0 → (Every (List.map (legOf false) B ++ List.map (legOf true) A) fun E => Good Δ T I n (C + E)) → List.foldr Act R (items ψ (List.map (fun x => 32768 + x) B ++ (H ++ (List.map (fun x => 1048576 + x) A ++ List.map (fun x => 5160 + x) I)))) (⇑toKet ∘ C) ((relabel ψ) (star (net (holesOp H) (List.map (legOf false) B ++ List.map (legOf true) A) fun E => hist T I n (C 1 + E))) * O)
  induction' B with v B ih; induction' H with v H ih; induction' A with v A ih; induction' I with v I ih
  --> b : ∀ v ∈ [], …;  b' : ∀ v ∈ [], v / 16384 < 40
  --> h : ∀ v ∈ [], site v = pos v ∧ v < 16384 ∧ ∀ (y : Pt), itemOf y v = (0, fun x => if x = 0 then hole(y) else 0)
  --> a : ∀ v ∈ [], …;  a' : ∀ v ∈ [], v / 16384 < 40
  --> i : ∀ v ∈ [], ∀ (y : Pt), itemOf y (5160 + v) = (toKet (place (v / 128 % 128) + place (v % 128)), 1)
  --> i' : ∀ v ∈ [], v / 16384 = 1 ∧ v / 128 % 128 < 40 ∧ v % 128 < 40
  --> ⊢ ∀ (C : S3 → Env), C 1 1 = 0 → (Every (List.map (legOf false) [] ++ List.map (legOf true) []) fun E => Good Δ T [] n (C + E)) → List.foldr Act R (items ψ (List.map (fun x => 32768 + x) [] ++ ([] ++ (List.map (fun x => 1048576 + x) [] ++ List.map (fun x => 5160 + x) [])))) (⇑toKet ∘ C) ((relabel ψ) (star (net (holesOp []) (List.map (legOf false) [] ++ List.map (legOf true) []) fun E => hist T [] n (C 1 + E))) * O)
  · exact fun C z g => by simpa [items, net, holesOp, hist, z, e] using o C g.1
  --> b : ∀ v ∈ [], …;  b' : ∀ v ∈ [], v / 16384 < 40
  --> h : ∀ v ∈ [], site v = pos v ∧ v < 16384 ∧ ∀ (y : Pt), itemOf y v = (0, fun x => if x = 0 then hole(y) else 0)
  --> a : ∀ v ∈ [], …;  a' : ∀ v ∈ [], v / 16384 < 40;  v : ℕ
  --> i : ∀ v_1 ∈ v :: I, ∀ (y : Pt), itemOf y (5160 + v_1) = (toKet (place (v_1 / 128 % 128) + place (v_1 % 128)), 1)
  --> i' : ∀ v_1 ∈ v :: I, v_1 / 16384 = 1 ∧ v_1 / 128 % 128 < 40 ∧ v_1 % 128 < 40  ⊢ (long)
  all_goals intro C z g; simp only [List.forall_mem_cons, items, List.map_cons, List.map_nil, List.cons_append, List.nil_append, List.foldr_cons] at *
  --> C : S3 → Env;  z : C 1 1 = 0
  --> ih : (∀ v ∈ I, ∀ (y : Pt), itemOf y (5160 + v) = (toKet (place (v / 128 % 128) + place (v % 128)), 1)) → (∀ v ∈ I, v / 16384 = 1 ∧ v / 128 % 128 < 40 ∧ v % 128 < 40) → ∀ (C : S3 → Env), C 1 1 = 0 → (Every [] fun E => Good Δ T I n (C + E)) → List.foldr Act R (List.map (fun v => itemOf (ψ (site v)) v) (List.map (fun x => 5160 + x) I)) (⇑toKet ∘ C) ((relabel ψ) (star (net (holesOp []) [] fun E => hist T I n (C 1 + E))) * O)
  --> i : (∀ (y : Pt), itemOf y (5160 + v) = (toKet (place (v / 128 % 128) + place (v % 128)), 1)) ∧ ∀ x ∈ I, ∀ (y : Pt), itemOf y (5160 + x) = (toKet (place (x / 128 % 128) + place (x % 128)), 1)
  --> i' : (v / 16384 = 1 ∧ v / 128 % 128 < 40 ∧ v % 128 < 40) ∧ ∀ x ∈ I, x / 16384 = 1 ∧ x / 128 % 128 < 40 ∧ x % 128 < 40
  --> g : Every [] fun E => Good Δ T (v :: I) n (C + E)
  --> ⊢ Act (itemOf (ψ (site (5160 + v))) (5160 + v)) (List.foldr Act R (List.map (fun v => itemOf (ψ (site v)) v) (List.map (fun x => 5160 + x) I))) (⇑toKet ∘ C) ((relabel ψ) (star (net (holesOp []) [] fun E => hist T (v :: I) n (C 1 + E))) * O)
  · have l : ¬1048576 ≤ v := by omega
    simp only [Every, Good, l, if_false, add_zero] at g ih
    --> g : ∀ (c : Fin 3), Good Δ T I n (C + orbit c (place (v / 128 % 128) + place (v % 128)))
    --> ih : … → … → ∀ (C : S3 → Env), C 1 1 = 0 → Good Δ T I n C → …
    rw [i.1]
    --> ⊢ Act (toKet (place (v / 128 % 128) + place (v % 128)), 1) … (⇑toKet ∘ C) …
    exact ⟨_, fun c => sh .. ▸ ih i.2 i'.2 _ (by simp [z, orbit, place_ket, i'.1]) (g c), by simp [net, hist, l, sum_smul, sum_mul, orbit]⟩
  --> i : ∀ v ∈ I, ∀ (y : Pt), itemOf y (5160 + v) = (toKet (place (v / 128 % 128) + place (v % 128)), 1)
  --> i' : ∀ v ∈ I, v / 16384 = 1 ∧ v / 128 % 128 < 40 ∧ v % 128 < 40;  C : S3 → Env;  z : C 1 1 = 0
  --> a : (site (1048576 + v) = site v ∧ …) ∧ ∀ x ∈ A, site (1048576 + x) = site x ∧ 64 ≤ (1048576 + x) / 16384 ∧ ∀ (y : Pt), itemOf y (1048576 + x) = (toKet (legOf true x).g, fun x => an(y, x))
  --> a' : v / 16384 < 40 ∧ ∀ x ∈ A, x / 16384 < 40
  --> g : Every (legOf true v :: List.map (legOf true) A) fun E => Good Δ T I n (C + E)
  --> ⊢ Act (itemOf (ψ (site (1048576 + v))) (1048576 + v)) (List.foldr Act R (List.map (fun v => itemOf (ψ (site v)) v) …)) (⇑toKet ∘ C) ((relabel ψ) (star (net (holesOp []) (legOf true v :: List.map (legOf true) A) fun E => hist T I n (C 1 + E))) * O)
  · rw [a.1.2.2, a.1.1]
    --> ⊢ Act (toKet (legOf true v).g, fun x => an(ψ (site v), x)) … (⇑toKet ∘ C) …
    refine ⟨_, fun c => sh .. ▸ ih a.2 a'.2 _ (by simp [z, orbit, place_ket, a'.1, legOf]) (by simpa only [add_assoc] using g c), ?_⟩
    --> ⊢ … * O = ∑ c, (toKet (legOf true v).g, fun x => an(ψ (site v), x)).2 c * ((relabel ψ) (star (net (holesOp []) (List.map (legOf true) A) fun E => hist T I n ((C + orbit c (legOf true v).g) 1 + E))) * O)
    rw [net, star_sum, map_sum, sum_mul]
    --> ⊢ ∑ i, (relabel ψ) (star ((act (legOf true v).up (legOf true v).x i) (net (holesOp []) (List.map (legOf true) A) fun C_1 => hist T I n (C 1 + (↑i • (legOf true v).g + C_1))))) * O = …
    refine sum_congr rfl fun c _ => ?_
    --> c : Fin 3;  x✝ : c ∈ univ
    --> ⊢ (relabel ψ) (star ((act (legOf true v).up (legOf true v).x c) (net (holesOp []) (List.map (legOf true) A) fun C_1 => hist T I n (C 1 + (↑c • (legOf true v).g + C_1))))) * O = …
    rw [legOf, act_true, show holesOp [] = 1 from rfl, (cre_comm (cr_cre _ _) (net_mem (ls := A.map (legOf true)) (by simp [legOf, cr_cre]))).eq]
    simp [mul_assoc, legOf, orbit, add_assoc, holesOp]
  --> a : ∀ v ∈ A, site (1048576 + v) = site v ∧ 64 ≤ (1048576 + v) / 16384 ∧ ∀ (y : Pt), itemOf y (1048576 + v) = (toKet (legOf true v).g, fun x => an(y, x))
  --> i : ∀ v ∈ I, ∀ (y : Pt), itemOf y (5160 + v) = (toKet (place (v / 128 % 128) + place (v % 128)), 1)
  --> a' : ∀ v ∈ A, v / 16384 < 40;  i' : ∀ v ∈ I, v / 16384 = 1 ∧ v / 128 % 128 < 40 ∧ v % 128 < 40
  --> C : S3 → Env;  z : C 1 1 = 0
  --> h : (site v = pos v ∧ …) ∧ ∀ x ∈ H, site x = pos x ∧ x < 16384 ∧ ∀ (y : Pt), itemOf y x = (0, fun x => if x = 0 then hole(y) else 0)
  --> g : Every (List.map (legOf true) A) fun E => Good Δ T I n (C + E)
  --> ⊢ Act (itemOf (ψ (site v)) v) (List.foldr Act R (List.map (fun v => itemOf (ψ (site v)) v) …)) (⇑toKet ∘ C) ((relabel ψ) (star (net (holesOp (v :: H)) (List.map (legOf true) A) fun E => hist T I n (C 1 + E))) * O)
  · rw [h.1.2.2, h.1.1]
    --> ⊢ Act (0, fun x => if x = 0 then hole(ψ (pos v)) else 0) … (⇑toKet ∘ C) …
    refine ⟨_, fun c => by rw [orbit_zero, add_zero]; exact ih h.2 C z g, ?_⟩
    --> ⊢ … * O = ∑ c, (0, fun x => if x = 0 then hole(ψ (pos v)) else 0).2 c * ((relabel ψ) (star (net (holesOp H) (List.map (legOf true) A) fun E => hist T I n (C 1 + E))) * O)
    simp [net_mul (P := holesOp _) (List.forall_mem_map (f := legOf true).2 fun _ _ => rfl), star_holesOp]
    --> ⊢ (relabel ψ) (holesOp (v :: H)) * (relabel ψ) (star (net 1 (List.map (legOf true) A) fun E => hist T I n (C 1 + E))) * O = hole(ψ (pos v)) * ((relabel ψ) (holesOp H) * (relabel ψ) (star (net 1 (List.map (legOf true) A) fun E => hist T I n (C 1 + E))) * O)
    simp [holesOp_cons, mul_assoc]
  --> h : ∀ v ∈ H, site v = pos v ∧ v < 16384 ∧ ∀ (y : Pt), itemOf y v = (0, fun x => if x = 0 then hole(y) else 0)
  --> a : ∀ v ∈ A, site (1048576 + v) = site v ∧ 64 ≤ (1048576 + v) / 16384 ∧ ∀ (y : Pt), itemOf y (1048576 + v) = (toKet (legOf true v).g, fun x => an(y, x))
  --> i : ∀ v ∈ I, ∀ (y : Pt), itemOf y (5160 + v) = (toKet (place (v / 128 % 128) + place (v % 128)), 1)
  --> a' : ∀ v ∈ A, v / 16384 < 40;  i' : ∀ v ∈ I, v / 16384 = 1 ∧ v / 128 % 128 < 40 ∧ v % 128 < 40
  --> C : S3 → Env;  z : C 1 1 = 0
  --> b : (site (32768 + v) = site v ∧ …) ∧ ∀ x ∈ B, site (32768 + x) = site x ∧ ¬64 ≤ (32768 + x) / 16384 ∧ ∀ (y : Pt), itemOf y (32768 + x) = (toKet (legOf false x).g, fun x => cr(y, x))
  --> b' : v / 16384 < 40 ∧ ∀ x ∈ B, x / 16384 < 40
  --> g : Every (legOf false v :: (List.map (legOf false) B ++ List.map (legOf true) A)) fun E => Good Δ T I n (C + E)
  --> ⊢ Act (itemOf (ψ (site (32768 + v))) (32768 + v)) (List.foldr Act R (List.map (fun v => itemOf (ψ (site v)) v) …)) (⇑toKet ∘ C) ((relabel ψ) (star (net (holesOp H) (legOf false v :: …) fun E => hist T I n (C 1 + E))) * O)
  rw [b.1.2.2, b.1.1]
  --> ⊢ Act (toKet (legOf false v).g, fun x => cr(ψ (site v), x)) … (⇑toKet ∘ C) …
  exact ⟨_, fun c => sh .. ▸ ih b.2 b'.2 _ (by simp [z, orbit, place_ket, b'.1, legOf]) (by simpa only [add_assoc] using g c),
    by simp [net, sum_mul, mul_assoc, legOf, orbit, add_assoc]⟩
end

theorem Den.lift (h : Den Δ m g 0 O) (pl : Plain g) {T} (f : Fine x y T (C · 0)) :
    Den (Δ.1, x, y) (m + n) {g with K := (if · = 0 then g.K 0 else T)} (toKet ∘ C) (T (C 1 0) • O) := by
  have a (E : S3 → Env) (z : ∀ π, E π 1 = 0) : hist (if · = 0 then g.K 0 else T) g.I (m + n) (toKet (C 1) + E 1) = T (C 1 0) * hist g.K g.I m (E 1) ∧
      (Good Δ g.K g.I m E → Good (Δ.1, x, y) (if · = 0 then g.K 0 else T) g.I (m + n) (toKet ∘ C + E)) := by
    have i := pl.I
    --> i : ∀ v ∈ g.I, v / 16384 = 1 ∧ v / 128 % 128 < 40 ∧ v % 128 < 40
    generalize g.I = I at i
    --> I : List ℕ;  i : ∀ v ∈ I, v / 16384 = 1 ∧ v / 128 % 128 < 40 ∧ v % 128 < 40
    --> ⊢ hist … I (m + n) (toKet (C 1) + E 1) = T (C 1 0) * hist g.K I m (E 1) ∧ (Good Δ g.K I m E → Good (Δ.1, x, y) … I (m + n) (⇑toKet ∘ C + E))
    induction' I with v I ih generalizing E
    --> i : ∀ v ∈ [], v / 16384 = 1 ∧ v / 128 % 128 < 40 ∧ v % 128 < 40
    --> ⊢ hist … [] (m + n) (toKet (C 1) + E 1) = T (C 1 0) * hist g.K [] m (E 1) ∧ (Good Δ g.K [] m E → Good (Δ.1, x, y) … [] (m + n) (⇑toKet ∘ C + E))
    · simp +contextual [hist, Good, toKet, z, pl.K, f, mul_comm]
    --> v : ℕ
    --> ih : ∀ (E : S3 → Env), (∀ (π : S3), E π 1 = 0) → (∀ v ∈ I, v / 16384 = 1 ∧ v / 128 % 128 < 40 ∧ v % 128 < 40) → hist (fun x => if x = 0 then g.K 0 else T) I (m + n) (toKet (C 1) + E 1) = T (C 1 0) * hist g.K I m (E 1) ∧ (Good Δ g.K I m E → Good (Δ.1, x, y) (fun x => if x = 0 then g.K 0 else T) I (m + n) (⇑toKet ∘ C + E))
    --> i : ∀ v_1 ∈ v :: I, v_1 / 16384 = 1 ∧ v_1 / 128 % 128 < 40 ∧ v_1 % 128 < 40
    --> ⊢ hist … (v :: I) (m + n) (toKet (C 1) + E 1) = T (C 1 0) * hist g.K (v :: I) m (E 1) ∧ (Good Δ g.K (v :: I) m E → Good (Δ.1, x, y) … (v :: I) (m + n) (⇑toKet ∘ C + E))
    rw [List.forall_mem_cons] at i
    --> i : (v / 16384 = 1 ∧ v / 128 % 128 < 40 ∧ v % 128 < 40) ∧ ∀ x ∈ I, x / 16384 = 1 ∧ x / 128 % 128 < 40 ∧ x % 128 < 40
    replace ih c := ih (E + orbit c (place (v / 128 % 128) + place (v % 128))) (by simp [z, orbit, place_ket, i.1]) i.2
    --> ih : ∀ (c : Fin 3), hist … I (m + n) (toKet (C 1) + (E + orbit c (place (v / 128 % 128) + place (v % 128))) 1) = T (C 1 0) * hist g.K I m ((E + orbit c (place (v / 128 % 128) + place (v % 128))) 1) ∧ (Good Δ g.K I m (E + orbit c (place (v / 128 % 128) + place (v % 128))) → Good (Δ.1, x, y) … I (m + n) (⇑toKet ∘ C + (E + orbit c (place (v / 128 % 128) + place (v % 128)))))
    simp only [hist, Good, if_neg (by omega : ¬1048576 ≤ v), add_assoc, mul_sum]
    --> ⊢ ∑ x, hist … I (m + n) (toKet (C 1) + (E 1 + ↑x • (place (v / 128 % 128) + place (v % 128)))) = ∑ i, T (C 1 0) * hist g.K I m (E 1 + ↑i • (place (v / 128 % 128) + place (v % 128))) ∧ ((∀ (c : Fin 3), Good Δ g.K I m (E + orbit c (place (v / 128 % 128) + place (v % 128)))) → ∀ (c : Fin 3), Good (Δ.1, x, y) … I (m + n) (⇑toKet ∘ C + (E + orbit c (place (v / 128 % 128) + place (v % 128)))))
    exact ⟨sum_congr rfl fun c _ => (ih c).1, forall_imp fun c => (ih c).2⟩
  have z : Every g.legs fun E => ∀ π, E π 1 = 0 := by
    have i : ∀ l ∈ g.legs, l.g 1 = 0 := by
      simp only [Gh.legs, List.forall_mem_append, List.forall_mem_map]
      --> ⊢ (∀ j ∈ g.A, (legOf true j).g 1 = 0) ∧ ∀ j ∈ g.B, (legOf false j).g 1 = 0
      exact ⟨fun v m => (place_ket (pl.A v m)).2, fun v m => (place_ket (pl.B v m)).2⟩
    generalize g.legs = l at i
    --> l : List (Leg Env);  i : ∀ l_1 ∈ l, l_1.g 1 = 0  ⊢ Every l fun E => ∀ (π : S3), E π 1 = 0
    induction' l with v l ih; /-> i : ∀ l ∈ [], l.g 1 = 0  ⊢ Every [] fun E => ∀ (π : S3), E π 1 = 0 -/ exact fun _ => rfl
    --> v : Leg Env;  ih : (∀ l_1 ∈ l, l_1.g 1 = 0) → Every l fun E => ∀ (π : S3), E π 1 = 0
    --> i : ∀ l_1 ∈ v :: l, l_1.g 1 = 0  ⊢ Every (v :: l) fun E => ∀ (π : S3), E π 1 = 0
    rw [List.forall_mem_cons] at i
    --> i : v.g 1 = 0 ∧ ∀ x ∈ l, x.g 1 = 0
    exact fun c => by simpa [orbit, i.1] using ih i.2
  refine ⟨Submodule.smul_mem _ _ h.sh, fun l => ?_, fun l => ((h.good (by omega)).and z).mono fun E ⟨h, z⟩ => ?_⟩
  --> l : m + n ≤ 40
  --> ⊢ T (C 1 0) • O = net (holesOp ….H) { A := g.A, B := g.B, H := g.H, I := g.I, κ := g.κ, K := fun x => if x = 0 then g.K 0 else T }.legs fun E => hist { A := g.A, B := g.B, H := g.H, I := g.I, κ := g.κ, K := fun x => if x = 0 then g.K 0 else T }.K { A := g.A, B := g.B, H := g.H, I := g.I, κ := g.κ, K := fun x => if x = 0 then g.K 0 else T }.I (m + n) ((⇑toKet ∘ C) 1 + E)
  · rw [h.eq (by omega), ← net_smul]
    --> ⊢ (net (holesOp g.H) g.legs fun x => T (C 1 0) * hist g.K g.I m (0 1 + x)) = …
    exact net_congr (z.mono fun E z => by simp [a E z])
  --> l : m + n ≤ 40;  E : S3 → Env
  --> x✝ : (Good Δ g.K g.I m (0 + E) ∧ ∀ (π : S3), (0 + E) π 2 < 3 ^ m) ∧ ∀ (π : S3), E π 1 = 0
  --> h : Good Δ g.K g.I m (0 + E) ∧ ∀ (π : S3), (0 + E) π 2 < 3 ^ m;  z : ∀ (π : S3), E π 1 = 0
  --> ⊢ Good (Δ.1, x, y) ….K { A := g.A, B := g.B, H := g.H, I := g.I, κ := g.κ, K := fun x => if x = 0 then g.K 0 else T }.I (m + n) (⇑toKet ∘ C + E) ∧ ∀ (π : S3), (⇑toKet ∘ C + E) π 2 < 3 ^ (m + n)
  rw [zero_add] at h
  --> h : Good Δ g.K g.I m E ∧ ∀ (π : S3), E π 2 < 3 ^ m
  exact ⟨(a E z).2 h.1, fun π => by simpa [toKet] using (h.2 π).trans_le (Nat.pow_le_pow_right three_pos (m.le_add_right n))⟩

theorem Live.work (h : Live k D n γ K ω ν Ω) : Pk (work k) (workList γ) ∧ workLen k = (workList γ).length ∧ workLen k ≤ 42 := by
  have c := h.cn
  --> c : Conc k γ γ.A
  have l := h.pl.len
  --> l : γ.A.length + γ.B.length + 2 * γ.I.length ≤ 20 ∧ γ.H.length ≤ 2 + γ.B.length + 2 * γ.I.length
  have e : workLen k = (workList γ).length := by simp [workLen, workList, c.len]
  have f i : workItem' k i = at0 (workList γ) i := by
    simp (disch := omega) only [workItem_eq, c.A.nth, c.B.nth, c.H.nth, c.I.nth, ← c.len.1, ← c.len.2.1, ← c.len.2.2.1, ← c.len.2.2.2]
    --> ⊢ (if i < γ.B.length then at0 γ.B i + 32768 else if i - γ.B.length < γ.H.length then at0 γ.H (i - γ.B.length) else if i - γ.B.length - γ.H.length < γ.A.length then at0 γ.A (i - γ.B.length - γ.H.length) + 1048576 else if i - γ.B.length - γ.H.length - γ.A.length < γ.I.length then at0 γ.I (i - γ.B.length - γ.H.length - γ.A.length) + 5160 else 0) = at0 (workList γ) i
    simp only [at0_eq, workList, List.getElem?_append, List.length_map]
    generalize 32768 = a, 1048576 = b, 5160 = c
    --> a b c : ℕ  ⊢ (long)
    clear * -; grind
  refine ⟨⟨fun v m => (work_ok c.wf h.pl v m).1, fun t => ?_⟩, e, by have := h.len; unfold workLen; /-> this : k.a + k.b + 2 * k.ni ≤ 20 ∧ k.h ≤ 2 + k.b + 2 * k.ni  ⊢ k.b + (k.h + (k.a + k.ni)) ≤ 42 -/ omega⟩
  --> t : ℕ  ⊢ Dimer.work k t = pack (at0 (workList γ)) t
  simp only [Dimer.work, f, e, ite_eq_left_iff]
  --> ⊢ ¬3 * t < (workList γ).length → 0 = pack (fun i => at0 (workList γ) i) t
  intro; /-> a✝ : ¬3 * t < (workList γ).length -/ rw [pack, at0_out, at0_out, at0_out] <;> omega

theorem Pk.loose {A} (h : Pk A l) (k : l.length ≤ 42) : unroll (fun t _ nx => if A t = 0 then 1 else
    if usum 3 (fun i => field i (A t) / 1048576 * if fieldSite i (A t) = y then 1 else 0) ≠ 0 then 0 else nx 0) (fun _ => 1) 14 0 0 =
    if ∃ v ∈ l, 1048576 ≤ v ∧ v % 16384 = y then 0 else 1 := by
  let f v := v / 1048576 * if v % 16384 = y then 1 else 0
  refine (unroll_ind (fun t _ r => r = if ∑ i ∈ Ico (t * 3) 42, f (at0 l i) ≠ 0 then 0 else 1) 14 (by simp) fun t lt _ nx ih => ?_).trans (if_congr ?_ rfl rfl); swap
  --> ⊢ ∑ i ∈ Ico (0 * 3) 42, f (at0 l i) ≠ 0 ↔ ∃ v ∈ l, 1048576 ≤ v ∧ v % 16384 = y
  · rw [← range_eq_Ico, eventually_constant_sum (fun i m => by simp [at0_out m, f]) k, sum_at0]
    --> ⊢ (List.map f l).sum ≠ 0 ↔ ∃ v ∈ l, 1048576 ≤ v ∧ v % 16384 = y
    simp [f, List.sum_eq_zero_iff, and_comm]
  --> t : ℕ;  lt : t < 14;  nx : ℕ → ℕ
  --> ih : ∀ (a : ℕ), nx a = if ∑ i ∈ Ico ((t + 1) * 3) 42, f (at0 l i) ≠ 0 then 0 else 1
  --> ⊢ (if A t = 0 then 1 else …) = if ∑ i ∈ Ico (t * 3) 42, f (at0 l i) ≠ 0 then 0 else 1
  split <;> rename_i z
  --> z : A t = 0  ⊢ 1 = if ∑ i ∈ Ico (t * 3) 42, f (at0 l i) ≠ 0 then 0 else 1
  · rw [sum_eq_zero fun i m => by simp [f, at0_out (i := i) ((h.zero.1 z).trans (by simp at m; omega))]]; /-> ⊢ 1 = if 0 ≠ 0 then 0 else 1 -/ rfl
  --> z : ¬A t = 0  ⊢ (if … then 0 else nx 0) = …
  have e (i : Fin 3) := h.item (t * 3 + i)
  --> e : ∀ (i : Fin 3), Dimer.item A (t * 3 + ↑i) = at0 l (t * 3 + ↑i)
  simp only [Dimer.item, grid_eq] at e
  --> e : ∀ (i : Fin 3), field (↑i) (A t) = at0 l (t * 3 + ↑i)
  rw [ih, ← sum_Ico_consecutive _ (by omega : t * 3 ≤ (t + 1) * 3) (by omega), sum_Ico_eq_sum_range _ (t * 3), show _ - t * 3 = 3 by omega]
  --> ⊢ (if … then 0 else if ∑ i ∈ Ico ((t + 1) * 3) 42, f (at0 l i) ≠ 0 then 0 else 1) = if ∑ k ∈ range 3, f (at0 l (t * 3 + k)) + ∑ i ∈ Ico ((t + 1) * 3) 42, f (at0 l i) ≠ 0 then 0 else 1
  simp only [usum_eq, sum_range, fieldSite, e, f]; /-> ⊢ (if (∑ x, at0 l (t * 3 + ↑x) / 1048576 * if at0 l (t * 3 + ↑x) % 16384 = y then 1 else 0) ≠ 0 then 0 else if (∑ x ∈ Ico ((t + 1) * 3) 42, at0 l x / 1048576 * if at0 l x % 16384 = y then 1 else 0) ≠ 0 then 0 else 1) = if ((∑ x, at0 l (t * 3 + ↑x) / 1048576 * if at0 l (t * 3 + ↑x) % 16384 = y then 1 else 0) + ∑ x ∈ Ico ((t + 1) * 3) 42, at0 l x / 1048576 * if at0 l x % 16384 = y then 1 else 0) ≠ 0 then 0 else 1 -/ splits

theorem le_pick {f} : n ≤ pick n f v ↔ ∑ i ∈ range n, f i ≤ v := by
  refine unroll_ind (fun t z r => z = ∑ i ∈ range t, f i → z ≤ v → (n ≤ r ↔ ∑ i ∈ range n, f i ≤ v)) n (by simp) (fun t l z nx ih e _ => ?_) rfl v.zero_le
  --> t : ℕ;  l : t < n;  z : ℕ;  nx : ℕ → ℕ
  --> ih : ∀ (a : ℕ), a = ∑ i ∈ range (t + 1), f i → a ≤ v → (n ≤ nx a ↔ ∑ i ∈ range n, f i ≤ v)
  --> e : z = ∑ i ∈ range t, f i;  x✝ : z ≤ v
  --> ⊢ n ≤ (fun v_1 => if v < v_1 then t else nx v_1) (z + f t) ↔ ∑ i ∈ range n, f i ≤ v
  have := sum_le_sum_of_subset (f := f) (range_mono l)
  --> this : ∑ x ∈ range t.succ, f x ≤ ∑ x ∈ range n, f x
  have := ih (z + f t)
  --> this : z + f t = ∑ i ∈ range (t + 1), f i → z + f t ≤ v → (n ≤ nx (z + f t) ↔ ∑ i ∈ range n, f i ≤ v)
  simp only [sum_range_succ] at *; /-> ih : ∀ (a : ℕ), a = ∑ i ∈ range t, f i + f t → a ≤ v → (n ≤ nx a ↔ ∑ i ∈ range n, f i ≤ v);  this✝ : ∑ x ∈ range t, f x + f t ≤ ∑ x ∈ range n, f x;  this : z + f t = ∑ i ∈ range t, f i + f t → z + f t ≤ v → (n ≤ nx (z + f t) ↔ ∑ i ∈ range n, f i ≤ v)  ⊢ (n ≤ if v < z + f t then t else nx (z + f t)) ↔ ∑ i ∈ range n, f i ≤ v -/ splits

theorem star_hole {κ} (k : K ∈ Sh κ) (m : z ∈ ups κ) : star K * (hole(z) * O) = 0 := by
  rw [← mul_assoc, ← star_E, ← star_mul, sh_hole k m]; /-> ⊢ star 0 * O = 0 -/ simp

theorem size_star_mul {κ μ} (k : K ∈ Sh κ) (o : O ∈ Sh μ) :
    Size (#(ups μ) - #(ups μ ∩ ups κ) + #(dns κ)) (#(dns μ) + (#(ups κ) - #(ups μ ∩ ups κ))) (star K * O) := fun z => by
  --> ⊢ ∃ κ_1, star K * O ∈ Sh κ_1 ∧ #(ups κ_1) = #(ups μ) - #(ups μ ∩ ups κ) + #(dns κ) ∧ #(dns κ_1) = #(dns μ) + (#(ups κ) - #(ups μ ∩ ups κ))
  have a {κ μ} {K O : 𝕆} (k : K ∈ Sh κ) (o : O ∈ Sh μ) (z : star K * O ≠ 0) : #(ups (kmul (kstar κ) μ)) = #(ups μ) - #(ups κ ∩ ups μ) + #(dns κ) := by
    have e x (m : x ∈ ups μ \ ups κ) : κ x = none := by_contra fun n => z <| by
      --> x : Pt;  m : x ∈ ups μ \ ups κ;  n : ¬κ x = none  ⊢ star K * O = 0
      rw [← sh_empty k (mem_sdiff.1 m).2 n]; /-> ⊢ star (hole(x) * K) * O = 0 -/ simp [mul_assoc, sh_hole o (mem_sdiff.1 m).1]
    rw [← card_sdiff, ← card_union_of_disjoint (disjoint_left.2 fun x m => by simp [mem_dns, e x m])]
    --> ⊢ #(ups (kmul (kstar κ) μ)) = #(ups μ \ ups κ ∪ dns κ)
    refine congrArg _ (Finset.ext fun x => ?_)
    --> x : Pt  ⊢ x ∈ ups (kmul (kstar κ) μ) ↔ x ∈ ups μ \ ups κ ∪ dns κ
    have := e x; revert this
    --> ⊢ (x ∈ ups μ \ ups κ → κ x = none) → (x ∈ ups (kmul (kstar κ) μ) ↔ x ∈ ups μ \ ups κ ∪ dns κ)
    simp only [mem_ups, mem_dns, kmul, kstar, mem_union, mem_sdiff]
    --> ⊢ (Option.any (fun x => x.1) (μ x) = true ∧ ¬Option.any (fun x => x.1) (κ x) = true → κ x = none) → (Option.any (fun x => x.1) (Option.merge (fun a b => (a.1, b.2)) (Option.map Prod.swap (κ x)) (μ x)) = true ↔ Option.any (fun x => x.1) (μ x) = true ∧ ¬Option.any (fun x => x.1) (κ x) = true ∨ Option.any (fun x => x.2) (κ x) = true)
    generalize κ x = a, μ x = b
    --> a b : Kind
    --> ⊢ (Option.any (fun x => x.1) b = true ∧ ¬Option.any (fun x => x.1) a = true → a = none) → (Option.any (fun x => x.1) (Option.merge (fun a b => (a.1, b.2)) (Option.map Prod.swap a) b) = true ↔ Option.any (fun x => x.1) b = true ∧ ¬Option.any (fun x => x.1) a = true ∨ Option.any (fun x => x.2) a = true)
    revert a b; /-> ⊢ ∀ (a b : Kind), … -/ decide
  exact ⟨_, sh_mul (sh_star k) o, by rw [a k o z, inter_comm], by
    --> ⊢ #(dns (kmul (kstar κ) μ)) = #(dns μ) + (#(ups κ) - #(ups μ ∩ ups κ))
    rw [add_comm, ← a o k (star_ne_zero.1 (by simpa))]
    --> ⊢ #(dns (kmul (kstar κ) μ)) = #(ups (kmul (kstar μ) κ))
    exact congrArg _ (Finset.ext fun x => by simp only [mem_ups, mem_dns, kmul, kstar]; /-> x : Pt  ⊢ Option.any (fun x => x.2) (Option.merge (fun a b => (a.1, b.2)) (Option.map Prod.swap (κ x)) (μ x)) = true ↔ Option.any (fun x => x.1) (Option.merge (fun a b => (a.1, b.2)) (Option.map Prod.swap (μ x)) (κ x)) = true -/ cases κ x <;> cases μ x <;> rfl)⟩

theorem sh_relabel {κ} (k : K ∈ Sh κ) (ψ : Pt ≃ Pt) : relabel ψ K ∈ Sh (κ ∘ ψ.symm) ∧ ups (κ ∘ ψ.symm) = (ups κ).map ψ ∧ dns (κ ∘ ψ.symm) = (dns κ).map ψ ∧ fro (relabel ψ K) = fro K := by
  have s : relabel ψ K ∈ Sh (κ ∘ ψ.symm) := sh_ind k (fun f h => relabel_ten ψ f ▸ sh_ten fun _ => h _) (by simp) fun r _ _ a b => by
    --> r : ℝ;  a : (relabel ψ) x✝¹ ∈ Sh (κ ∘ ⇑ψ.symm);  b : (relabel ψ) x✝ ∈ Sh (κ ∘ ⇑ψ.symm)
    --> ⊢ (relabel ψ) (r • x✝¹ + x✝) ∈ Sh (κ ∘ ⇑ψ.symm)
    simpa using add_mem (Submodule.smul_mem _ r a) b
  refine ⟨s, by ext; simp [mem_ups], by ext; simp [mem_dns], ?_⟩
  --> ⊢ fro ((relabel ψ) K) = fro K
  by_cases z : K = 0; /-> z : K = 0 -/ simp [z]
  --> z : ¬K = 0
  rw [fro, fro, norm_relabel, card_equiv (t := supp K) ψ.symm fun x => by rw [sh_supp k z, sh_supp s (by simpa)]; /-> x : Pt  ⊢ (κ ∘ ⇑ψ.symm) x ≠ none ↔ κ (ψ.symm x) ≠ none -/ rfl]

theorem pairUp_ok (hk : Live k k.D n γ K ω' 1 Ω') (h : Live s D m g O ω (fro K) s.bud) (lr : r < 8) (sx : isSite x) (sp : isSite p)
    (e : s.p = k.a * 21 + k.b ∧ s.q = workLen k ∧ s.ns = m + n ∧ four s.D = ((four D).1, k.D 0, k.D 1))
    (o : #(ups g.κ ∩ (ups γ.κ).map (lay r (pos x) (pos p)).symm) = s.mode) (z : min s.a 1 = min k.a 1) : emit s.p s.a s.b s.mode ≠ 0 ∧
    Spends (s.j ≤ ·) s.bud ((-1) ^ s.sg * ω * (2 ^ 24 / (max s.a 1 : ℕ) * avg (star (relabel (lay r (pos x) (pos p)).symm K) * O)) / emit s.p s.a s.b s.mode)
      fun d => pairUp' {s with d} ⟨r, x, p, work k⟩ := by
  have mv v m z := shift_ok (r := inverse r) (by unfold inverse; splits) sp sx ((work_ok hk.cn.wf hk.pl v m).2 z)
  --> mv : ∀ v ∈ workList γ, v / 16384 ≠ 1 → isSite (shift x (rel (inverse r) p (v % 16384))) ∧ pos (shift x (rel (inverse r) p (v % 16384))) = (lay (inverse r) (pos p) (pos x)) (pos (v % 16384))
  rw [lay_inverse lr] at mv
  --> mv : ∀ v ∈ workList γ, v / 16384 ≠ 1 → … ∧ … = (Equiv.symm (lay r (pos x) (pos p))) (pos (v % 16384))
  generalize (lay r _ _).symm = ψ at *
  --> ψ : Pt ≃ Pt;  o : #(ups g.κ ∩ map ψ.toEmbedding (ups γ.κ)) = s.mode
  --> mv : ∀ v ∈ workList γ, v / 16384 ≠ 1 → … ∧ … = ψ (pos (v % 16384))
  --> ⊢ emit s.p s.a s.b s.mode ≠ 0 ∧ Spends (fun x => s.j ≤ x) s.bud ((-1) ^ s.sg * ω * (2 ^ 24 / ↑(max s.a 1) * avg (star ((relabel ψ) K) * O)) / ↑(emit s.p s.a s.b s.mode)) …
  obtain ⟨sh, up, dn, fr⟩ := sh_relabel hk.den.sh ψ
  --> sh : (relabel ψ) K ∈ Sh (γ.κ ∘ ⇑ψ.symm);  up : ups (γ.κ ∘ ⇑ψ.symm) = map ψ.toEmbedding (ups γ.κ)
  --> dn : dns (γ.κ ∘ ⇑ψ.symm) = map ψ.toEmbedding (dns γ.κ);  fr : fro ((relabel ψ) K) = fro K
  have l := And.intro h.len.1 hk.len.1
  --> l : s.a + s.b + 2 * s.ni ≤ 20 ∧ k.a + k.b + 2 * k.ni ≤ 20
  have t : s.p ≠ 441 ∧ s.p / 21 = k.a ∧ s.p % 21 = k.b := by omega
  have a := size_star_mul sh h.den.sh
  --> a : Size (#(ups g.κ) - #(ups g.κ ∩ ups (γ.κ ∘ ⇑ψ.symm)) + #(dns (γ.κ ∘ ⇑ψ.symm))) (#(dns g.κ) + (#(ups (γ.κ ∘ ⇑ψ.symm)) - #(ups g.κ ∩ ups (γ.κ ∘ ⇑ψ.symm)))) (star ((relabel ψ) K) * O)
  simp only [up, dn, o, card_map, h.cn.cards, hk.cn.cards] at a
  --> a : Size (s.a - s.mode + k.b) (s.b + (k.a - s.mode)) (star ((relabel ψ) K) * O)
  replace fr : fro (star (relabel ψ K) * O) ≤ fro K * fro O := (fro_mul _ O).trans_eq (by rw [fro_star, fr])
  have em := emit_eq s.p s.a s.b s.mode
  --> em : emit s.p s.a s.b s.mode = if s.p = 441 then (if s.a = 0 then 48 else 1) * ketNorm s.b else if min s.a 1 = min (s.p / 21) 1 then AB (s.a - s.mode + s.p % 21) (s.b + (s.p / 21 - s.mode)) * 16 / max s.a 1 + 1 else 0
  simp only [t, z, if_true, if_false] at em
  --> em : emit s.p s.a s.b s.mode = AB (s.a - s.mode + k.b) (s.b + (k.a - s.mode)) * 16 / max s.a 1 + 1
  refine ⟨by simp [em], .congr (fun d => pairUp_eq ..) ?_⟩
  flat
  rw [show ∀ a b c d e : ℝ, a * ω * (b / c * d) / e = a * (ω * b / (e * c)) * d by intros; ring, ← Nat.cast_mul]
  have lt : _ < emit s.p s.a s.b s.mode * max s.a 1 := Nat.lt_mul_of_div_lt em.ge (by omega)
  --> lt : AB (s.a - s.mode + k.b) (s.b + (k.a - s.mode)) * 16 < emit s.p s.a s.b s.mode * max s.a 1
  --> ⊢ (long)
  generalize emit _ _ _ _ * _ = E at *
  --> E : ℕ;  lt : AB (s.a - s.mode + k.b) (s.b + (k.a - s.mode)) * 16 < E  ⊢ (long)
  have pE := lt.pos; have := h.nonneg
  --> pE : 0 < E;  this : 0 ≤ ω  ⊢ (long)
  replace a : |avg (star (relabel ψ K) * O)| ≤ fro K * fro O * E / 2 ^ 24 := by grw [a.avg_le, fr, ← lt, fx]; /-> ⊢ fro K * fro O * (↑(AB (s.a - s.mode + k.b) (s.b + (k.a - s.mode))) / 1048576) ≤ fro K * fro O * ↑(AB (s.a - s.mode + k.b) (s.b + (k.a - s.mode)) * 16) / 2 ^ 24 -/ same
  have c := muldiv_near (a := s.c) (b := 16777216) (c := E)
  --> c : ↑(muldiv s.c 16777216 E) ≤ ↑s.c * ↑16777216 / ↑E ∧ ↑s.c * ↑16777216 / ↑E ≤ ↑(muldiv s.c 16777216 E + 1)
  --> ⊢ (long)
  generalize hf : mulbig _ _ = f
  --> f : ℕ;  hf : mulbig (s.cc - s.c + E / 16777216 + 1) s.nb = f  ⊢ (long)
  have lv : (-1) ^ s.sg * (ω * 2 ^ 24 / E) * avg (star (relabel ψ K) * O) ≤ s.bud := by grw [signed_le _ a, ← h.load]; field_simp; /-> ⊢ ω * fro K * fro O ≤ ω * fro K * fro O -/ rfl
  refine .ite (fun _ => .zero lv) fun l => .mono (c := s.bud - f) (w := _ - f) ?_ (by rw [Nat.cast_sub (not_lt.1 l), sub_sub_sub_cancel_right])
  --> l : ¬s.bud < f
  --> ⊢ Spends (fun x => s.j ≤ x) (s.bud - f) ((-1) ^ s.sg * (ω * 2 ^ 24 / ↑E) * avg (star ((relabel ψ) K) * O) - ↑f) fun d => merge' { f := 1000000, d := d, j := s.j, bud := s.bud - f, mode := 0, x := s.x, p := s.p, q := s.q, c := muldiv s.c 16777216 E, cc := s.cc, sg := s.sg % 2, nb := s.nb, a := s.a, b := s.b, h := s.h, ni := s.ni, ns := s.ns, D := s.D, A := cut 7 s.A, B := cut 7 s.B, H := cut 8 s.H, I := cut 4 s.I } …
  obtain ⟨pk, q, ll⟩ := hk.work
  --> pk : Pk (work k) (workList γ);  q : workLen k = (workList γ).length;  ll : workLen k ≤ 42
  have := h.pl.len
  --> this : g.A.length + g.B.length + 2 * g.I.length ≤ 20 ∧ g.H.length ≤ 2 + g.B.length + 2 * g.I.length
  rw [h.cn.A.cut (by omega), h.cn.B.cut (by omega), h.cn.H.cut (by omega), h.cn.I.cut (by omega)]
  --> ⊢ Spends (fun x => s.j ≤ x) (s.bud - f) … fun d => merge' { f := 1000000, d := d, j := s.j, bud := s.bud - f, mode := 0, x := s.x, p := s.p, q := s.q, c := muldiv s.c 16777216 E, cc := s.cc, sg := s.sg % 2, nb := s.nb, a := s.a, b := s.b, h := s.h, ni := s.ni, ns := s.ns, D := s.D, A := s.A, B := s.B, H := s.H, I := s.I } …
  refine merge_ok (W := ⟨r, x, p, work k⟩) (ψ := ψ) (s := {s with f := 1000000, bud := s.bud - f, mode := 0, c := muldiv s.c 16777216 E, sg := s.sg % 2}) (g := {g with K := (if · = 0 then g.K 0 else γ.K 0)}) pk (q ▸ ll) mv
    {h.cn with wf := {h.cn.wf with}} (e.2.1.trans q).le ?_ ⟨(sub_le_sub_right lv _).trans (Nat.cast_sub (not_lt.1 l)).ge, rfl, fr.trans h.nb, ?_⟩ <;> dsimp only
  --> ⊢ List.foldr Act (Den (four s.D) s.ns { A := g.A, B := g.B, H := g.H, I := g.I, κ := g.κ, K := fun x => if x = 0 then g.K 0 else γ.K 0 }) (items ψ (List.take s.q (workList γ))) 0 (star ((relabel ψ) K) * O)
  · rw [e.2.1, e.2.2.1, e.2.2.2, q, List.take_length, ← relabel_star]
    --> ⊢ List.foldr Act (Den ((four D).1, k.D 0, k.D 1) (m + n) …) (items ψ (workList γ)) 0 ((relabel ψ) (star K) * O)
    by_cases l : n ≤ 40
    --> l : n ≤ 40
    · exact acts_net hk.cn.wf hk.pl (fun _ => h.den.lift h.pl) hk.den l
    --> l : ¬n ≤ 40
    exact acts_mono (acts_ghost hk.cn.wf hk.pl hk.den.sh h.den.sh) fun _ _ h => ⟨h, by omega, by omega⟩
  --> ⊢ … - ↑f ≤ (-1) ^ (s.sg % 2) * ↑(muldiv s.c 16777216 E) * avg (star ((relabel ψ) K) * O)
  rw [sign_mod]
  --> ⊢ … ≤ (-1) ^ s.sg * ↑(muldiv s.c 16777216 E) * avg (star ((relabel ψ) K) * O)
  refine round_le _ a (e := (s.cc - s.c) * 2 ^ 24 / E + 1) ⟨by grw [c.1, h.c]; same, by grw [h.cc]; push_cast at c; linear_combination c.2⟩ ?_
  --> ⊢ ((↑s.cc - ↑s.c) * 2 ^ 24 / ↑E + 1) * (fro K * fro O * ↑E / 2 ^ 24) ≤ ↑f
  have le := h.c.trans h.cc; have := sub_nonneg.2 le
  --> le : ↑s.c ≤ ↑s.cc;  this : 0 ≤ ↑s.cc - ↑s.c
  grw [h.nb, ← hf, ← mulbig_ge, add_assoc, Nat.cast_add, Nat.cast_succ, ← (cast_div_gt ..).le, Nat.cast_sub (Nat.cast_le.1 le)]
  --> ⊢ ((↑s.cc - ↑s.c) * 2 ^ 24 / ↑E + 1) * (fx s.nb * ↑E / 2 ^ 24) ≤ (↑s.cc - ↑s.c + ↑E / ↑16777216) * fx s.nb
  field_simp; /-> ⊢ ((↑s.cc - ↑s.c) * 2 ^ 24 + ↑E) * fx s.nb * ↑16777216 ≤ 2 ^ 24 * fx s.nb * ((↑s.cc - ↑s.c) * ↑16777216 + ↑E) -/ same

end
end Dimer
end

section -- A.Profile

set_option backward.isDefEq.respectTransparency false
namespace Dimer
noncomputable section
open Finset Numerics
variable [Geo] {M : Type} [AddCommMonoid M] {A B : Finset Pt} {a b z : Pt} {x y i j n q r g h t : ℕ} {l l' : List ℕ} {k : St} {F : Equiv.Perm Pt → M} {f : ℕ → ℕ}

theorem lay_mul (i : g < 8) (j : r < 8) : lay g b z * lay r a b = lay (compose g r) a z := Equiv.ext fun v => by
  --> ⊢ (lay g b z * lay r a b) v = (lay (compose g r) a z) v
  simp only [Equiv.Perm.mul_apply, lay_apply, add_sub_cancel_left, add_right_inj, rotv, AddMonoidHom.mk'_apply]
  generalize v - a = v
  have : (compose g r / 4 = 1 ↔ ¬(g / 4 = 1 ↔ r / 4 = 1)) ∧ ∀ e : Bool, let s n : ℤ := if n % 2 = 1 then -1 else 1; let p (e : Bool) n := s (bif e then n / 2 else n)
      p e (compose g r) = p e g * p (e ^^ g / 4 = 1) r := by revert r; revert g; /-> ⊢ ∀ {g : ℕ}, g < 8 → ∀ {r : ℕ}, r < 8 → … -/ kdecide
  simp only [Bool.forall_bool, cond] at this
  --> this : … ∧ ((if compose g r % 2 = 1 then -1 else 1) = (if g % 2 = 1 then -1 else 1) * if (match false ^^ decide (g / 4 = 1) with | true => r / 2 | false => r) % 2 = 1 then -1 else 1) ∧ (if compose g r / 2 % 2 = 1 then -1 else 1) = (if g / 2 % 2 = 1 then -1 else 1) * if (match true ^^ decide (g / 4 = 1) with | true => r / 2 | false => r) % 2 = 1 then -1 else 1
  --> ⊢ (long)
  rw [this.2.1, this.2.2]
  by_cases x : g / 4 = 1 <;> by_cases y : r / 4 = 1 <;> simp only [this.1, x, y, mul_smul] <;> rfl
theorem sum_compose (f : ℕ → M) (j : r < 8) : ∑ g ∈ range 8, f (compose g r) = ∑ g ∈ range 8, f g ∧ ∑ g ∈ range 8, f (compose r g) = ∑ g ∈ range 8, f g := by
  have a σ (h : (range 8).1.map σ = (range 8).1) : ∑ g ∈ range 8, f (σ g) = ∑ g ∈ range 8, f g :=
    congrArg Multiset.sum ((Multiset.map_map f σ _).symm.trans (congrArg _ h))
  constructor <;> apply a <;> revert r <;> kdecide
@[simp] theorem lay_self : lay r a b a = b := by simp [lay_apply]

theorem lays_mul (j : r < 8) (b) : lays A a F = lays A b fun φ => F (φ * lay r a b) :=
  (sum_compose _ j).1.symm.trans (sum_congr rfl fun g m => by simp only [lay_mul (mem_range.1 m) j])
theorem lays_mono {F G : _ → ℕ} (h : ∀ g ∈ range 8, ∀ b ∈ A, F (lay g a b) ≤ G (lay g a b)) : lays A a F ≤ lays A a G := sum_le_sum fun g m => sum_le_sum (h g m)
theorem lays_sum {ι} (S : Finset ι) (F : ι → _ → M) : lays A a (∑ i ∈ S, F i ·) = ∑ i ∈ S, lays A a (F i) := by simp only [lays, sum_comm (t := S)]
theorem lap_le (φ) : lap A B φ ≤ #A := card_le_card_of_injOn φ (fun _ m => (mem_filter.1 m).2) φ.injective.injOn
theorem lap_pos (i : a ∈ B) (j : b ∈ A) : 0 < lap A B (lay r a b) := card_pos.2 ⟨a, by simp [i, j]⟩

theorem lt_needs (m : a ∈ B) (ne : A.Nonempty) (e : t / 21 = #A ∧ t < 441 ∧ h < 10 ∧ 2 * (h + 1) = #B) (c : ∀ a ∈ A, ∀ b ∈ A, a ≠ b → covers A a b ≤ f 0)
    (d : ∀ i < #A, ∀ b ∈ A, lays A b (if i < lap A A · then 1 else 0) ≤ f (i + 1)) : lays A a (pot t #B 0 <| lap A B ·) < needs f #A (t * 10 + h) := by
  obtain ⟨⟨r, b⟩, mr, mx⟩ := exists_max_image (range 8 ×ˢ A) (fun p => lap A B (lay p.1 a p.2)) (by simpa)
  --> r : ℕ;  b : Pt;  mr : (r, b) ∈ range 8 ×ˢ A
  --> mx : ∀ x' ∈ range 8 ×ˢ A, lap A B (lay x'.1 a x'.2) ≤ lap A B (lay (r, b).1 a (r, b).2)
  simp only [mem_product, mem_range] at mr
  --> mr : r < 8 ∧ b ∈ A
  have ok := ck_price.2 t e.2.1 h e.2.2.1 (lap A B (lay r a b))
  --> ok : lap A B (lay r a b) < min (2 * (h + 1)) (t / 21) + 1 → priceOk t (2 * (h + 1)) (lap A B (lay r a b)) (prices (t * 10 + h) (min (min (2 * (h + 1)) (t / 21) - lap A B (lay r a b)) 1))
  simp only [e, priceOk] at ok
  --> ok : lap A B (lay r a b) < min (#B) #A + 1 → ∀ s < #A, ∀ e < lap A B (lay r a b) + 1, s + 1 + #B < e + lap A B (lay r a b) ∨ pot t (#B) 0 e ≤ prices (t * 10 + h) (min (min (#B) #A - lap A B (lay r a b)) 1) 0 / (#B - lap A B (lay r a b)) * (e - (s + 1)) + ∑ x ∈ range (s + 1), prices (t * 10 + h) (min (min (#B) #A - lap A B (lay r a b)) 1) (x + 1)
  specialize ok (Nat.lt_succ_of_le (le_min (card_filter_le ..) (lap_le _)))
  --> ok : ∀ s < #A, ∀ e < lap A B (lay r a b) + 1, s + 1 + #B < e + lap A B (lay r a b) ∨ pot t (#B) 0 e ≤ prices (t * 10 + h) (min (min (#B) #A - lap A B (lay r a b)) 1) 0 / (#B - lap A B (lay r a b)) * (e - (s + 1)) + ∑ x ∈ range (s + 1), prices (t * 10 + h) (min (min (#B) #A - lap A B (lay r a b)) 1) (x + 1)
  generalize hp : min _ 1 = p at ok
  --> p : ℕ;  hp : min (min (#B) #A - lap A B (lay r a b)) 1 = p
  --> ok : ∀ s < #A, ∀ e < lap A B (lay r a b) + 1, … ∨ pot t (#B) 0 e ≤ prices (t * 10 + h) p 0 / (#B - lap A B (lay r a b)) * (e - (s + 1)) + ∑ x ∈ range (s + 1), prices (t * 10 + h) p (x + 1)
  suffices _ ≤ ∑ i ∈ range (#A + 1), f i * prices (t * 10 + h) p i from Nat.lt_succ_of_le <| this.trans <| by
    --> this : (lays A a fun x => pot t (#B) 0 (lap A B x)) ≤ ∑ i ∈ range (#A + 1), f i * prices (t * 10 + h) p i
    --> ⊢ ∑ i ∈ range (#A + 1), f i * prices (t * 10 + h) p i ≤ max ((fun c => ∑ i ∈ range (#A + 1), f i * prices (t * 10 + h) c i) 0) ((fun c => ∑ i ∈ range (#A + 1), f i * prices (t * 10 + h) c i) 1)
    obtain rfl | rfl := (by omega : p = 0 ∨ p = 1) <;> simp
  --> ⊢ (lays A a fun x => pot t (#B) 0 (lap A B x)) ≤ ∑ i ∈ range (#A + 1), f i * prices (t * 10 + h) p i
  generalize prices _ _ = P at ok ⊢
  --> P : ℕ → ℕ
  --> ok : ∀ s < #A, ∀ e < lap A B (lay r a b) + 1, … ∨ pot t (#B) 0 e ≤ P 0 / (#B - lap A B (lay r a b)) * (e - (s + 1)) + ∑ x ∈ range (s + 1), P (x + 1)
  --> ⊢ (lays A a fun x => pot t (#B) 0 (lap A B x)) ≤ ∑ i ∈ range (#A + 1), f i * P i
  let I := {y ∈ B | lay r a b y ∈ A}
  rw [show #B - lap A B (lay r a b) = #(B \ I) from (card_sdiff_of_subset (filter_subset ..)).symm] at ok
  --> ok : ∀ s < #A, ∀ e < lap A B (lay r a b) + 1, … ∨ pot t (#B) 0 e ≤ P 0 / #(B \ I) * (e - (s + 1)) + ∑ x ∈ range (s + 1), P (x + 1)
  trans lays A a fun φ => ∑ i ∈ range #A, (if i < lap A I φ then 1 else 0) * P (i + 1) + ∑ y ∈ B \ I, (if φ y ∈ A then 1 else 0) * (P 0 / #(B \ I))
  --> ⊢ … ≤ lays A a fun φ => ∑ i ∈ range #A, (if i < lap A I φ then 1 else 0) * P (i + 1) + ∑ y ∈ B \ I, (if φ y ∈ A then 1 else 0) * (P 0 / #(B \ I))
  · refine lays_mono fun g lg z mz => ?_
    --> g : ℕ;  lg : g ∈ range 8;  z : Pt;  mz : z ∈ A
    --> ⊢ pot t (#B) 0 (lap A B (lay g a z)) ≤ ∑ i ∈ range #A, (if i < lap A I (lay g a z) then 1 else 0) * P (i + 1) + ∑ y ∈ B \ I, (if (lay g a z) y ∈ A then 1 else 0) * (P 0 / #(B \ I))
    have p : 0 < lap A I (lay g a z) := lap_pos (by simp [I, m, mr]) mz
    replace mx := mx (g, z) (mem_product.2 ⟨lg, mz⟩)
    --> mx : lap A B (lay (g, z).1 a (g, z).2) ≤ lap A B (lay (r, b).1 a (r, b).2)
    generalize lay g a z = φ at *
    --> φ : Equiv.Perm Pt;  p : 0 < lap A I φ;  mx : lap A B φ ≤ lap A B (lay (r, b).1 a (r, b).2)
    --> ⊢ pot t (#B) 0 (lap A B φ) ≤ ∑ i ∈ range #A, (if i < lap A I φ then 1 else 0) * P (i + 1) + ∑ y ∈ B \ I, (if φ y ∈ A then 1 else 0) * (P 0 / #(B \ I))
    have x := lap_le (A := A) (B := I) φ
    --> x : lap A I φ ≤ #A
    have y : lap A (B \ I) φ ≤ _ := card_filter_le ..
    --> y : lap A (B \ I) φ ≤ #(B \ I)
    have z : lap A (B \ I) φ + lap A I φ = lap A B φ := by simp only [lap, card_filter]; /-> ⊢ ((∑ i ∈ B \ I, if φ i ∈ A then 1 else 0) + ∑ i ∈ I, if φ i ∈ A then 1 else 0) = ∑ i ∈ B, if φ i ∈ A then 1 else 0 -/ exact sum_sdiff (filter_subset ..)
    refine (ok (lap A I φ - 1) (by omega) _ (Nat.lt_succ_of_le mx)).resolve_left (by have : #(B \ I) + lap A B _ = _ := card_sdiff_add_card_eq_card (filter_subset ..); omega) |>.trans_eq ?_
    --> ⊢ P 0 / #(B \ I) * (lap A B φ - (lap A I φ - 1 + 1)) + ∑ x ∈ range (lap A I φ - 1 + 1), P (x + 1) = …
    rw [Nat.sub_add_cancel p, ← z, Nat.add_sub_cancel, ← sum_mul, ← card_filter, add_comm, mul_comm]
    --> ⊢ ∑ x ∈ range (lap A I φ), P (x + 1) + lap A (B \ I) φ * (P 0 / #(B \ I)) = … + #({i ∈ B \ I | φ i ∈ A}) * (P 0 / #(B \ I))
    simp only [boole_mul, ← sum_filter]
    --> ⊢ … = ∑ x ∈ range #A with x < lap A I φ, P (x + 1) + …
    exact congrArg₂ _ (sum_congr (by ext; simp; omega) (by simp)) rfl
  --> ⊢ (lays A a fun φ => ∑ i ∈ range #A, (if i < lap A I φ then 1 else 0) * P (i + 1) + ∑ y ∈ B \ I, (if φ y ∈ A then 1 else 0) * (P 0 / #(B \ I))) ≤ ∑ i ∈ range (#A + 1), f i * P i
  simp only [lays, sum_add_distrib, sum_comm (t := range #A), sum_comm (t := B \ I), ← sum_mul, sum_range_succ' _ #A]
  --> ⊢ ∑ x ∈ range #A, (∑ i ∈ range 8, ∑ i_1 ∈ A, if x < lap A I (lay i a i_1) then 1 else 0) * P (x + 1) + (∑ y ∈ B \ I, ∑ x ∈ range 8, ∑ x_1 ∈ A, if (lay x a x_1) y ∈ A then 1 else 0) * (P 0 / #(B \ I)) ≤ ∑ k ∈ range #A, f (k + 1) * P (k + 1) + f 0 * P 0
  refine add_le_add (sum_le_sum fun i l => Nat.mul_le_mul_right _ (le_trans ?_ (d i (mem_range.1 l) b mr.2))) ?_
  --> i : ℕ;  l : i ∈ range #A
  --> ⊢ (∑ i_1 ∈ range 8, ∑ i_2 ∈ A, if i < lap A I (lay i_1 a i_2) then 1 else 0) ≤ lays A b fun x => if i < lap A A x then 1 else 0
  · refine (lays_mul (F := (if i < lap A I · then 1 else 0)) mr.1 b).trans_le (lays_mono fun g _ z _ => ?_)
    --> g : ℕ;  x✝¹ : g ∈ range 8;  z : Pt;  x✝ : z ∈ A
    --> ⊢ (if i < lap A I (lay g b z * lay r a b) then 1 else 0) ≤ if i < lap A A (lay g b z) then 1 else 0
    have : lap A I (lay g b z * lay r a b) ≤ lap A A (lay g b z) := card_le_card_of_injOn _ (fun _ => by simp +contextual [I]) (lay r a b).injective.injOn
    splits
  --> ⊢ (∑ y ∈ B \ I, ∑ x ∈ range 8, ∑ x_1 ∈ A, if (lay x a x_1) y ∈ A then 1 else 0) * (P 0 / #(B \ I)) ≤ f 0 * P 0
  grw [sum_le_card_nsmul _ _ (f 0) fun y my => ?_, smul_eq_mul, mul_comm _ (f 0), mul_assoc, Nat.mul_div_le]
  --> y : Pt;  my : y ∈ B \ I  ⊢ (∑ x ∈ range 8, ∑ x_1 ∈ A, if (lay x a x_1) y ∈ A then 1 else 0) ≤ f 0
  refine le_of_not_gt fun z => z.not_ge ?_
  --> z : f 0 < ∑ x ∈ range 8, ∑ x_1 ∈ A, if (lay x a x_1) y ∈ A then 1 else 0
  obtain ⟨g, lg, z⟩ := exists_ne_zero_of_sum_ne_zero z.ne_bot
  --> g : ℕ;  lg : g ∈ range 8;  z : (∑ x ∈ A, if (lay g a x) y ∈ A then 1 else 0) ≠ 0
  obtain ⟨p, mp, z⟩ := exists_ne_zero_of_sum_ne_zero z
  --> hp : min (min (#B) #A - lap A B (lay r a b)) 1 = p✝;  p : Pt;  mp : p ∈ A
  --> z : (if (lay g a p) y ∈ A then 1 else 0) ≠ 0
  refine (lays_mul (F := (if · y ∈ A then 1 else 0)) (mem_range.1 lg) p).trans_le (c p mp (lay g a p y) (by simpa using z) fun e => ?_)
  --> e : p = (lay g a p) y  ⊢ False
  cases Equiv.injective _ (lay_self.trans e)
  --> my : a ∈ B \ I;  z✝¹ : f 0 < ∑ x ∈ range 8, ∑ x_1 ∈ A, if (lay x a x_1) a ∈ A then 1 else 0
  --> z✝ : (∑ x ∈ A, if (lay g a x) a ∈ A then 1 else 0) ≠ 0;  z : (if (lay g a p) a ∈ A then 1 else 0) ≠ 0
  --> e : p = (lay g a p) a
  simp [I, mr] at my

theorem nibble_packed (h : ∀ i, f i < 32) (l : i ∈ range 12) : nibble (packed f) i = f i := (digit_sum h).1.trans (if_pos (mem_range.1 l))
theorem lanes_packed (h : ∀ i, f i < 32) (z : lane t 0 = 0) : lanes t (packed f) = ∑ i ∈ range 12, lane t (f i) := by
  rw [lanes_eq, ← sum_congr rfl fun i l => congrArg (lane t) (nibble_packed h l), range_eq_Ico]
  --> ⊢ unroll (fun i z nx => if packed f < 1024 ^ i then 0 else lanePair (t * 1024 + packed f / 1024 ^ i % 1024) + nx 0) (fun z => 0) 6 0 0 = ∑ i ∈ Ico 0 12, lane t (nibble (packed f) i)
  generalize packed f = w
  --> w : ℕ
  --> ⊢ unroll (fun i z nx => if w < 1024 ^ i then 0 else lanePair (t * 1024 + w / 1024 ^ i % 1024) + nx 0) (fun z => 0) 6 0 0 = ∑ i ∈ Ico 0 12, lane t (nibble w i)
  refine unroll_ind (fun i _ r => r = ∑ i ∈ Ico (2 * i) 12, lane t (nibble w i)) 6 (by simp) fun i l _ nx ih => ?_
  --> i : ℕ;  l : i < 6;  nx : ℕ → ℕ
  --> ih : ∀ (a : ℕ), nx a = ∑ i ∈ Ico (2 * (i + 1)) 12, lane t (nibble w i)
  --> ⊢ (if w < 1024 ^ i then 0 else …) = ∑ i ∈ Ico (2 * i) 12, lane t (nibble w i)
  have e : 1024 ^ i = 32 ^ (2 * i) := by simp [pow_mul]
  rw [e]; split_ifs with k
  --> k : w < 32 ^ (2 * i)  ⊢ 0 = ∑ i ∈ Ico (2 * i) 12, lane t (nibble w i)
  · exact (sum_eq_zero fun j m => by rw [nibble, Nat.div_eq_of_lt (k.trans_le (Nat.pow_le_pow_right (by simp) (mem_Ico.1 m).1)), z]).symm
  --> k : ¬w < 32 ^ (2 * i)
  --> ⊢ lanePair (t * 1024 + w / 32 ^ (2 * i) % 1024) + nx 0 = ∑ i ∈ Ico (2 * i) 12, lane t (nibble w i)
  rw [sum_eq_sum_Ico_succ_bot (by omega), sum_eq_sum_Ico_succ_bot (by omega), ih, lanePair_eq, add_assoc, nibble, nibble, pow_succ, ← Nat.div_div_eq_div_mul]
  --> ⊢ lane (… / 1024) ((t * 1024 + w / 32 ^ (2 * i) % 1024) % 32) + (lane ((t * 1024 + w / 32 ^ (2 * i) % 1024) / 1024) ((t * 1024 + w / 32 ^ (2 * i) % 1024) / 32 % 32) + ∑ i ∈ Ico (2 * (i + 1)) 12, lane t (nibble w i)) = lane t (w / 32 ^ (2 * i) % 32) + (lane t (w / 32 ^ (2 * i) / 32 % 32) + ∑ k ∈ Ico (2 * i + 1 + 1) 12, lane t (nibble w k))
  generalize w / _ = u
  --> u : ℕ
  --> ⊢ lane ((t * 1024 + u % 1024) / 1024) ((t * 1024 + u % 1024) % 32) + (lane ((t * 1024 + u % 1024) / 1024) ((t * 1024 + u % 1024) / 32 % 32) + …) = lane t (u % 32) + (lane t (u / 32 % 32) + …)
  iterate 2 refine congrArg₂ _ (congrArg₂ _ (by omega) (by omega)) ?_
  --> ⊢ ∑ i ∈ Ico (2 * (i + 1)) 12, lane t (nibble w i) = ∑ k ∈ Ico (2 * i + 1 + 1) 12, lane t (nibble w k)
  rfl
theorem le_most (l : i < n) (k : n ≤ 20) : f i ≤ most n f :=
  unroll_ind (fun j _ r => j ≤ i → f i ≤ r) 20 (by omega) (fun j _ _ nx ih => by have := ih 0; grind) i.zero_le
theorem relm_eq : relm (spinMul (q % 8)) (spinWord x y) = rel (q % 8) x y := by rw [rel_eq, Nat.mod_mod]
theorem lt_groups (m : q ∈ range (groups n)) : q < 16 := (mem_range.1 m).trans_le (by unfold groups; /-> ⊢ (if n ≤ 12 then 8 else 16) ≤ 16 -/ splits)
theorem map_laid {F} (z : f 0 = 0) : f (laid l a F q i) = laid l a (f <| F ·) q i := by simp only [laid, apply_ite f, z]
theorem Side.ex (sd : Side l A) (m : a ∈ A) : ∃ i < l.length, site (Dimer.at0 l i) = a := by simpa [sd.mem, mem_at0] using m

section
variable (sd : Side l A) (le : l.length ≤ 20)
include sd le

theorem sum_laid : ∑ q ∈ range (groups l.length), ∑ i ∈ range 12, laid l a F q i = lays A a F := by
  obtain ⟨n, e, k⟩ : ∃ n, groups l.length = n * 8 ∧ l.length ≤ n * 12 := ⟨groups l.length / 8, by unfold groups; /-> ⊢ (if l.length ≤ 12 then 8 else 16) = (if l.length ≤ 12 then 8 else 16) / 8 * 8 ∧ l.length ≤ (if l.length ≤ 12 then 8 else 16) / 8 * 12 -/ splits⟩
  rw [e, sum_grid, sum_comm, lays, sum_range]
  --> ⊢ ∑ y, ∑ x ∈ range n, ∑ i ∈ range 12, laid l a F (x * 8 + ↑y) i = ∑ i, ∑ a_1 ∈ A, F (lay (↑i) a a_1)
  refine sum_congr rfl fun g _ => ?_
  --> g : Fin 8;  x✝ : g ∈ univ
  --> ⊢ ∑ x ∈ range n, ∑ i ∈ range 12, laid l a F (x * 8 + ↑g) i = ∑ a_1 ∈ A, F (lay (↑g) a a_1)
  rw [← sd.sum, ← sum_ite_of_true (s := range l.length) (fun _ => mem_range.1) _ fun _ => 0, ← eventually_constant_sum (fun _ h => if_neg h.not_gt) k, sum_grid]
  --> ⊢ … = ∑ i ∈ range n, ∑ k, if i * 12 + ↑k < l.length then F (lay (↑g) a (site (at0 l (i * 12 + ↑k)))) else 0
  simp only [laid, grid_eq, sum_range]

theorem laid_lt (i) : laid l a (lap A B) q i < 32 := by
  unfold laid; split; grw [lap_le, sd.card, le]; /-> h✝ : q / 8 * 12 + i < l.length  ⊢ 20 < 32 -/ all_goals simp

variable (pk : Pk k.A l)
include pk

theorem row_eq (x) : weightSum 7 k.A (rowBit (x % 20)) = ∑ i ∈ range 40, 2 ^ i * if ((x, i) : Pt) ∈ A then 1 else 0 := by
  rw [weightSum, pk.scan (by omega) (by simp [rowBit_eq])]
  --> ⊢ ∑ i ∈ range l.length, rowBit (x % 20) (at0 l i % 16384) = …
  simp only [← sum_ite_eq' A _ fun _ => 1, ← sd.sum, mul_sum, sum_comm (s := range 40)]
  --> ⊢ … = ∑ y ∈ range l.length, ∑ x_1 ∈ range 40, 2 ^ x_1 * if site (at0 l y) = (↑x, ↑x_1) then 1 else 0
  refine sum_congr rfl fun i m => ?_
  --> i : ℕ;  m : i ∈ range l.length
  --> ⊢ rowBit (x % 20) (at0 l i % 16384) = ∑ x_1 ∈ range 40, 2 ^ x_1 * if site (at0 l i) = (↑x, ↑x_1) then 1 else 0
  have s := (sd.at0 (mem_range.1 m)).1
  --> s : isSite (at0 l i % 16384)
  unfold site
  --> ⊢ rowBit (x % 20) (at0 l i % 16384) = ∑ x_1 ∈ range 40, 2 ^ x_1 * if pos (at0 l i % 16384) = (↑x, ↑x_1) then 1 else 0
  generalize _ % 16384 = y at *
  --> y : ℕ;  s : isSite y
  --> ⊢ rowBit (x % 20) y = ∑ x_1 ∈ range 40, 2 ^ x_1 * if pos y = (↑x, ↑x_1) then 1 else 0
  have := s.lt.1; replace s := s.2.2.trans_eq ck_small.1
  --> this : 0 < y;  s : y % 128 < 20
  simp only [rowBit_eq, pos, Prod.ext_iff, cast_twenty, ck_price.1 _ s]
  --> ⊢ (if y ≠ 0 ∧ y / 128 % 20 = x % 20 then 2 ^ (y % 128) * 1048577 else 0) = ∑ x_1 ∈ range 40, 2 ^ x_1 * if y / 128 % 20 = x % 20 ∧ y % 128 % 20 = x_1 % 20 then 1 else 0
  rw [sum_eq_add_of_mem (y % 128) (y % 128 + 20) (by simp; omega) (by simp; omega) (by simp) (by simp; /-> ⊢ ∀ c < 40, ¬c = y % 128 → ¬c = y % 128 + 20 → y / 128 % 20 = x % 20 → ¬y % 128 % 20 = c % 20 -/ omega)]
  --> ⊢ … = (2 ^ (y % 128) * if y / 128 % 20 = x % 20 ∧ y % 128 % 20 = y % 128 % 20 then 1 else 0) + 2 ^ (y % 128 + 20) * if y / 128 % 20 = x % 20 ∧ y % 128 % 20 = (y % 128 + 20) % 20 then 1 else 0
  simp only [pow_add, Nat.reducePow, and_true]; /-> ⊢ … = (2 ^ (y % 128) * if y / 128 % 20 = x % 20 then 1 else 0) + 2 ^ (y % 128) * 1048576 * … -/ splits

theorem atlas_eq (lq : q < 16) (sx : isSite x) (sy : isSite y) : laidAt (atlas k) q (spinMul (q % 8)) (spinWord x y) = packed (laid l (pos x) (if · (pos y) ∈ A then 1 else 0) q) := by
  obtain ⟨lj, e⟩ := rel_ok (r := q % 8) (by omega) sx sy
  --> lj : rel (q % 8) x y < 400;  e : offAt (rel (q % 8) x y) = (rotv (q % 8)) (pos y - pos x)
  simp only [packed, laid, lay_apply, ← e, laidAt, atlas, relm_eq, pk.cut (n := 7) (by omega), pk.siteAt, usum_eq]
  --> ⊢ meets (fun q => ∑ a ∈ range 12, 32 ^ a * window (fun x => weightSum 7 k.A fun y => rowBit x y) (if q < 80 then at0 l a % 16384 else at0 l (12 + a) % 16384) (q % 80)) ((q / 8 * 421 + rel (q % 8) x y) / 421) ((q / 8 * 421 + rel (q % 8) x y) % 421) = ∑ x_1 ∈ range 12, 32 ^ x_1 * if q / 8 * 12 + x_1 < l.length then if site (at0 l (q / 8 * 12 + x_1)) + offAt (rel (q % 8) x y) ∈ A then 1 else 0 else 0
  generalize rel _ x y = j at *
  --> j : ℕ;  lj : j < 400;  e : offAt j = (rotv (q % 8)) (pos y - pos x)
  --> ⊢ meets … ((q / 8 * 421 + j) / 421) ((q / 8 * 421 + j) % 421) = ∑ x ∈ range 12, 32 ^ x * if q / 8 * 12 + x < l.length then if site (at0 l (q / 8 * 12 + x)) + offAt j ∈ A then 1 else 0 else 0
  have : (q / 8 * 421 + j) / 421 = q / 8 ∧ (q / 8 * 421 + j) % 421 = j ∧ (q / 8 * 80 + j / 5) % 80 = j / 5 ∧ j / 5 / 4 = j / 20 := by omega
  have z w : (if w = 0 then 0 else lowBits (w / pow2 (j % 5))) = packed fun i => w / 32 ^ i % 32 / 2 ^ (j % 5) % 2 := by
    split; /-> h✝ : w = 0  ⊢ 0 = packed fun i => w / 32 ^ i % 32 / 2 ^ (j % 5) % 2 -/ simp [packed, *]
    --> h✝ : ¬w = 0  ⊢ lowBits (w / pow2 (j % 5)) = packed fun i => w / 32 ^ i % 32 / 2 ^ (j % 5) % 2
    rw [lowBits_eq, usum_eq, ck_price.1 _ (by omega)]
    --> ⊢ ∑ i ∈ range 12, 32 ^ i * (w / 2 ^ (j % 5) / 32 ^ i % 2) = packed fun i => w / 32 ^ i % 32 / 2 ^ (j % 5) % 2
    refine sum_congr rfl fun i _ => congrArg _ ?_
    --> i : ℕ;  x✝ : i ∈ range 12
    --> ⊢ w / 2 ^ (j % 5) / 32 ^ i % 2 = (fun i => w / 32 ^ i % 32 / 2 ^ (j % 5) % 2) i
    have := j.mod_lt (y := 5) (by simp)
    --> this : j % 5 < 5
    rw [Nat.div_right_comm]; /-> ⊢ w / 32 ^ i / 2 ^ (j % 5) % 2 = (fun i => w / 32 ^ i % 32 / 2 ^ (j % 5) % 2) i -/ interval_cases j % 5 <;> dsimp <;> omega
  simp only [meets, this, lj.not_ge, if_false, z]
  --> ⊢ (packed fun i => (∑ x ∈ range 12, 32 ^ x * window … (if q / 8 * 80 + j / 5 < 80 then at0 l x % 16384 else at0 l (12 + x) % 16384) (j / 5)) / 32 ^ i % 32 / 2 ^ (j % 5) % 2) = …
  refine sum_congr rfl fun i m => congrArg _ ?_
  --> i : ℕ;  m : i ∈ range 12
  --> ⊢ (fun i => …) i = if q / 8 * 12 + i < l.length then if site (at0 l (q / 8 * 12 + i)) + offAt j ∈ A then 1 else 0 else 0
  dsimp only
  --> ⊢ (∑ x ∈ range 12, 32 ^ x * window (fun x => weightSum 7 k.A fun y => rowBit x y) (if q / 8 * 80 + j / 5 < 80 then at0 l x % 16384 else at0 l (12 + x) % 16384) (j / 5)) / 32 ^ i % 32 / 2 ^ (j % 5) % 2 = if q / 8 * 12 + i < l.length then if site (at0 l (q / 8 * 12 + i)) + offAt j ∈ A then 1 else 0 else 0
  rw [(digit_sum fun _ => by unfold window; splits).1, cut, if_pos (mem_range.1 m), ← apply_ite (at0 l · % 16384), show ite _ i (12 + i) = q / 8 * 12 + i by splits]
  --> ⊢ window … (at0 l (q / 8 * 12 + i) % 16384) (j / 5) / 2 ^ (j % 5) % 2 = …
  generalize _ + i = i
  --> m : i✝ ∈ range 12
  --> ⊢ window … (at0 l i % 16384) (j / 5) / 2 ^ (j % 5) % 2 = if i < l.length then if site (at0 l i) + offAt j ∈ A then 1 else 0 else 0
  split <;> rename_i li; swap; /-> li : ¬i < l.length  ⊢ window (fun x => weightSum 7 k.A fun y => rowBit x y) (at0 l i % 16384) (j / 5) / 2 ^ (j % 5) % 2 = 0 -/ simp [window, at0_out (not_lt.1 li)]
  --> li : i < l.length
  --> ⊢ window (fun x => weightSum 7 k.A fun y => rowBit x y) (at0 l i % 16384) (j / 5) / 2 ^ (j % 5) % 2 = if site (at0 l i) + offAt j ∈ A then 1 else 0
  have s := (sd.at0 li).1
  --> s : isSite (at0 l i % 16384)
  unfold site
  --> ⊢ … = if pos (at0 l i % 16384) + offAt j ∈ A then 1 else 0
  generalize _ % 16384 = p at *
  --> p : ℕ;  s : isSite p  ⊢ window … p (j / 5) / 2 ^ (j % 5) % 2 = if pos p + offAt j ∈ A then 1 else 0
  trans weightSum 7 k.A (rowBit ((p / 128 + j / 20) % 20)) / 2 ^ (p % 128) / 2 ^ (j % 20) % 2
  --> ⊢ … = weightSum 7 k.A (rowBit ((p / 128 + j / 20) % 20)) / 2 ^ (p % 128) / 2 ^ (j % 20) % 2
  · rw [window, if_neg s.lt.1.ne', ck_price.1 _ (s.2.2.trans_eq ck_small.1), this.2.2.2, show j % 5 = j % 20 % 5 by omega, show j / 5 % 4 = j % 20 / 5 by omega]
    --> ⊢ ((weightSum 7 k.A fun y => rowBit ((p / 128 + j / 20) % 20) y) / 2 ^ (p % 128) / if j % 20 / 5 = 0 then 1 else if j % 20 / 5 = 1 then 32 else if j % 20 / 5 = 2 then 1024 else 32768) % 32 / 2 ^ (j % 20 % 5) % 2 = …
    have := j.mod_lt (y := 20) (by simp)
    --> this : j % 20 < 20
    generalize _ / 2 ^ (p % 128) = w
    --> w : ℕ  ⊢ (w / …) % 32 / 2 ^ (j % 20 % 5) % 2 = w / 2 ^ (j % 20) % 2
    clear * - this; interval_cases j % 20 <;> simp <;> omega
  --> ⊢ weightSum 7 k.A (rowBit ((p / 128 + j / 20) % 20)) / 2 ^ (p % 128) / 2 ^ (j % 20) % 2 = …
  replace s := s.2.2.trans_eq ck_small.1
  --> s : p % 128 < 20
  rw [row_eq sd le pk, Nat.div_div_eq_div_mul, ← pow_add, (digit_sum fun _ => by splits).1, cut, if_pos (by omega)]
  --> ⊢ (if (↑(p / 128 + j / 20), ↑(p % 128 + j % 20)) ∈ A then 1 else 0) = if pos p + offAt j ∈ A then 1 else 0
  simp [pos, offAt, cast_twenty.2 (j.mod_mod _)]

theorem pooled_eq {U} (sb : Side l' B) (pb : Pk U l') (lb : l'.length ≤ 20) (lq : q < 16) (sx : isSite x) :
    pool (atlas k) U x q = packed (laid l (pos x) (lap A B) q) := by
  trans scan 7 U fun _ y => laidAt (atlas k) q (spinMul (q % 8)) (spinWord x y); /-> ⊢ pool (atlas k) U x q = scan 7 U fun x_1 y => laidAt (atlas k) q (spinMul (q % 8)) (spinWord x y) -/ simp only [pool, scan, ite_self]
  --> ⊢ (scan 7 U fun x_1 y => laidAt (atlas k) q (spinMul (q % 8)) (spinWord x y)) = packed (laid l (pos x) (lap A B) q)
  rw [pb.scan (by omega) fun _ => by rw [laidAt, relm_eq, (((ck_rel x sx.lt.2).neg_resolve_left sx).2.1 (q % 8) (by omega)).1]; /-> ⊢ atlas k (q / 8 * 421 + 420) = 0 -/ exact if_pos (by omega),
    sum_congr rfl fun i m => atlas_eq sd le pk lq sx (sb.at0 (mem_range.1 m)).1]
  --> ⊢ ∑ i ∈ range l'.length, packed (laid l (pos x) (fun x => if x (pos (at0 l' i % 16384)) ∈ A then 1 else 0) q) = packed (laid l (pos x) (lap A B) q)
  refine sum_comm.trans (sum_congr rfl fun i _ => ?_)
  --> i : ℕ;  x✝ : i ∈ range 12
  --> ⊢ ∑ x_1 ∈ range l'.length, 32 ^ i * laid l (pos x) (fun x => if x (pos (at0 l' x_1 % 16384)) ∈ A then 1 else 0) q i = 32 ^ i * laid l (pos x) (lap A B) q i
  simp only [← mul_sum, laid, sum_ite_irrel, sum_const_zero, lap, card_filter, ← sb.sum]; /-> ⊢ (32 ^ i * if q / 8 * 12 + i < l.length then ∑ x_1 ∈ range l'.length, if (lay (q % 8) (pos x) (site (at0 l (q / 8 * 12 + i)))) (pos (at0 l' x_1 % 16384)) ∈ A then 1 else 0 else 0) = 32 ^ i * if q / 8 * 12 + i < l.length then ∑ i_1 ∈ range l'.length, if (lay (q % 8) (pos x) (site (at0 l (q / 8 * 12 + i)))) (site (at0 l' i_1)) ∈ A then 1 else 0 else 0 -/ rfl

omit pk in
theorem lanes_laid (z : lane t 0 = 0) : ∑ q ∈ range (groups l.length), lanes t (packed (laid l a (lap A B) q)) = lays A a (lane t <| lap A B ·) := by
  simp only [lanes_packed (laid_lt sd le) z, map_laid z, sum_laid sd le]

theorem profile_ok (e : l.length = k.a) : let f := profile (atlas k) k
    (∀ a ∈ A, ∀ b ∈ A, a ≠ b → covers A a b ≤ f 0) ∧ ∀ i < #A, ∀ b ∈ A, lays A b (if i < lap A A · then 1 else 0) ≤ f (i + 1) := by
  simp only [profile, ← e, pk.nth (n := 7) (by omega), if_true, Nat.add_one_ne_zero, if_false, Nat.add_sub_cancel]
  --> ⊢ (∀ a ∈ A, ∀ b ∈ A, a ≠ b → covers A a b ≤ most l.length fun a => most a fun b => ∑ x ∈ range (groups l.length), laidAt (atlas k) x (spinMul (x % 8)) (spinWord (at0 l a % 16384) (at0 l b % 16384)) % 31) ∧ ∀ i < #A, ∀ b ∈ A, … ≤ most l.length fun a => (∑ x ∈ range (groups l.length), lanes (i / 8) (pool (atlas k) k.A (at0 l a % 16384) x)) / 256 ^ (i % 8) % 256
  refine ⟨fun a ma b mb ne => ?_, fun n _ b m => ?_⟩
  --> a : Pt;  ma : a ∈ A;  b : Pt;  mb : b ∈ A;  ne : a ≠ b
  --> ⊢ covers A a b ≤ most l.length fun a => most a fun b => ∑ x ∈ range (groups l.length), laidAt (atlas k) x (spinMul (x % 8)) (spinWord (at0 l a % 16384) (at0 l b % 16384)) % 31
  · obtain ⟨⟨i, li, rfl⟩, j, lj, rfl⟩ := And.intro (sd.ex ma) (sd.ex mb)
    --> i : ℕ;  li : i < l.length;  ma : site (at0 l i) ∈ A;  j : ℕ;  lj : j < l.length
    --> mb : site (at0 l j) ∈ A;  ne : site (at0 l i) ≠ site (at0 l j)
    --> ⊢ covers A (site (at0 l i)) (site (at0 l j)) ≤ …
    clear ma mb
    wlog h : j < i generalizing i j
    --> this : ∀ i < l.length, ∀ j < l.length, site (at0 l i) ≠ site (at0 l j) → j < i → covers A (site (at0 l i)) (site (at0 l j)) ≤ most l.length fun a => most a fun b => ∑ x ∈ range (groups l.length), laidAt (atlas k) x (spinMul (x % 8)) (spinWord (at0 l a % 16384) (at0 l b % 16384)) % 31
    --> h : ¬j < i
    · refine le_of_eq_of_le ((lays_mul (r := 3) (by simp) (site (at0 l j))).trans ?_) (this j lj i li ne.symm (lt_of_le_of_ne (not_lt.1 h) (ne <| · ▸ rfl)))
      --> ⊢ (lays A (site (at0 l j)) fun φ => if (φ * lay 3 (site (at0 l i)) (site (at0 l j))) (site (at0 l j)) ∈ A then 1 else 0) = covers A (site (at0 l j)) (site (at0 l i))
      simp [covers, lay_apply, rotv_three]
    --> h : j < i
    grw [← le_most li le, ← le_most h (by omega), covers, ← sum_laid sd le]
    --> ⊢ ∑ q ∈ range (groups l.length), ∑ i_1 ∈ range 12, laid l (site (at0 l i)) (fun x => if x (site (at0 l j)) ∈ A then 1 else 0) q i_1 ≤ ∑ x ∈ range (groups l.length), laidAt (atlas k) x (spinMul (x % 8)) (spinWord (at0 l i % 16384) (at0 l j % 16384)) % 31
    refine sum_le_sum fun q m => ?_
    --> q : ℕ;  m : q ∈ range (groups l.length)  ⊢ … ≤ laidAt (atlas k) q (spinMul (q % 8)) … % 31
    rw [atlas_eq sd le pk (lt_groups m) (sd.at0 li).1 (sd.at0 lj).1, packed, sum_nat_mod]
    --> ⊢ … ≤ (∑ i_1 ∈ range 12, 32 ^ i_1 * laid l (pos (at0 l i % 16384)) (fun x => if x (pos (at0 l j % 16384)) ∈ A then 1 else 0) q i_1 % 31) % 31
    simp only [Nat.mul_mod, Nat.pow_mod, Nat.reduceMod, one_pow, one_mul, Nat.mod_mod, ← sum_nat_mod]
    --> ⊢ … ≤ (∑ i_1 ∈ range 12, …) % 31
    rw [Nat.mod_eq_of_lt]; /-> ⊢ … ≤ ∑ i_1 ∈ range 12, … -/ rfl
    --> ⊢ ∑ i_1 ∈ range 12, … < 31
    exact (sum_le_card_nsmul _ _ 1 fun _ _ => by dsimp [laid]; splits).trans_lt (by simp)
  --> n : ℕ;  x✝ : n < #A;  b : Pt;  m : b ∈ A
  --> ⊢ (lays A b fun x => if n < lap A A x then 1 else 0) ≤ most l.length fun a => (∑ x ∈ range (groups l.length), lanes (n / 8) …) / 256 ^ (n % 8) % 256
  obtain ⟨i, li, rfl⟩ := sd.ex m
  --> i : ℕ;  li : i < l.length;  m : site (at0 l i) ∈ A  ⊢ (lays A (site (at0 l i)) …) ≤ …
  have : ¬210 ≤ n / 8 := by have := sd.card; /-> this : #A = l.length -/ omega
  grw [← le_most li le, sum_congr rfl fun q m => congrArg _ (pooled_eq sd le pk sd pk le (lt_groups m) (sd.at0 li).1), lanes_laid (t := n / 8) sd le (by simp [lane, this, usum_eq])]
  --> ⊢ … ≤ (lays A (pos (at0 l i % 16384)) fun x => lane (n / 8) (lap A A x)) / 256 ^ (n % 8) % 256
  simp only [lane, this, if_false, usum_eq, lays_sum]
  --> ⊢ … ≤ (∑ i_1 ∈ range 8, lays A (pos (at0 l i % 16384)) fun x => 256 ^ i_1 * if 8 * (n / 8) + i_1 < lap A A x then 1 else 0) / 256 ^ (n % 8) % 256
  simp only [lays, ← mul_sum]
  --> ⊢ (∑ x ∈ range 8, ∑ x_1 ∈ A, if n < lap A A (lay x (site (at0 l i)) x_1) then 1 else 0) ≤ (∑ x ∈ range 8, 256 ^ x * ∑ i_1 ∈ range 8, ∑ i_2 ∈ A, if 8 * (n / 8) + x < lap A A (lay i_1 (pos (at0 l i % 16384)) i_2) then 1 else 0) / 256 ^ (n % 8) % 256
  rw [(digit_sum fun _ => ?_).1, cut, if_pos (by omega), Nat.div_add_mod]; /-> ⊢ … ≤ ∑ i_1 ∈ range 8, ∑ i_2 ∈ A, if n < … then 1 else 0 -/ rfl
  --> ⊢ (∑ i_1 ∈ range 8, ∑ i_2 ∈ A, if 8 * (n / 8) + x✝ < … then 1 else 0) < 256
  simp only [← card_filter]; grw [card_filter_le, sd.card, le]; /-> ⊢ ∑ x ∈ range 8, 20 < 256 -/ simp
end

end
end Dimer
end

section -- A.Block

set_option backward.isDefEq.respectTransparency false
namespace Dimer
noncomputable section
open Finset Numerics Chance
variable [Geo] {M : Type} [AddCommGroup M] [Module ℝ M] {O K : 𝕆} {A B S : Finset Pt} {a b : Pt} {x p r e h t bud : ℕ} {l : List ℕ} {s k : St} {g γ : Gh} {ω ω' Ω : ℝ}

attribute [local irreducible] total
theorem dot_eq : dot K O = ⟪K * Ψ, O * Ψ⟫ := rfl
theorem relabel_trial : relabel (lay r a b) O * Ψ = relabel (lay r a b) (O * Ψ) := by rw [map_mul, lay, trial.2.2.2.2]

theorem mul_conv (r : ℝ) {F} : r * conv F A O = conv (r * F · ·) A O := map_conv (.mulLeft ℝ r)
theorem map_gathered (φ : M →ₗ[ℝ] ℝ) (F) : φ (gathered F) = gathered (φ <| F · ·) := by simp only [gathered, map_total, map_conv]
theorem total_sum {ι : Type} (S : Finset ι) (F : ι → Src → 𝕆 → ℝ) : total (∑ i ∈ S, F i · ·) = ∑ i ∈ S, total (F i) := by
  have a := map_total (∑ i ∈ S, LinearMap.proj (φ := fun _ => ℝ) i) fun s O i => F i s O
  --> a : (∑ i ∈ S, LinearMap.proj i) (total fun s O i => F i s O) = total fun S_1 O => (∑ i ∈ S, LinearMap.proj i) fun i => F i S_1 O
  simp only [LinearMap.sum_apply, map_total (LinearMap.proj (φ := fun _ : ι => ℝ) _)] at a
  --> a : (∑ x ∈ S, total fun S O => (LinearMap.proj x) fun i => F i S O) = total fun S_1 O => ∑ d ∈ S, (LinearMap.proj d) fun i => F i S_1 O
  exact a.symm
theorem gathered_sum (F : Bool → Finset Pt → 𝕆 → ℝ) : gathered (∑ i, F i · ·) = ∑ i, gathered (F i) :=
  (congrArg total (funext₂ fun _ _ => conv_sum ..)).trans (total_sum ..)
theorem gathered_overlap : gathered (overlap A K) = ∑ e, dot (residual e) (centred e A K) :=
  (gathered_sum _).trans (sum_congr rfl fun _ _ => by rw [← map_gathered, dot_eq, dot_eq, real_inner_comm, residual])
theorem resNorm_sq : resNorm ^ 2 = gathered fun A K => gathered (overlap A K) := by
  rw [resNorm, Real.sq_sqrt (by positivity)]
  --> ⊢ ∑ e, ‖residual e * Ψ‖ ^ 2 = gathered fun A K => gathered (overlap A K)
  simp only [gathered_overlap, gathered_sum, ← map_gathered, sq_norm]; /-> ⊢ ∑ x, ⟪residual x * Ψ, residual x * Ψ⟫ = ∑ x, (dot (residual x)) (gathered (centred x)) -/ rfl

theorem overlap_eq (n : A ≠ ∅) (l : S ⊆ B) : 2 ^ 24 * (8 * #A : ℕ) * overlap A K S O = ∑ x ∈ B, lays A x (cross A K x · S O) := by
  have a x p : ∀ h ∈ range 8, ∑ g ∈ range 8, dot (relabel (lay h p 0) K) (relabel (lay g x 0) O) = ∑ g ∈ range 8, avg (star (relabel (lay g x p).symm K) * O) := fun h m => by
    --> x p : Pt;  h : ℕ;  m : h ∈ range 8
    --> ⊢ ∑ g ∈ range 8, (dot ((relabel (lay h p 0)) K)) ((relabel (lay g x 0)) O) = ∑ g ∈ range 8, avg (star ((relabel (Equiv.symm (lay g x p))) K) * O)
    refine (sum_compose _ (mem_range.1 m)).2.symm.trans (sum_congr rfl fun g l => ?_)
    --> g : ℕ;  l : g ∈ range 8  ⊢ (dot ((relabel (lay h p 0)) K)) ((relabel (lay (compose h g) x 0)) O) = …
    rw [avg_eq, mul_assoc, ← inner_mul, ← inner_relabel (lay (compose h g) x 0), ← relabel_trial, ← relabel_trial, relabel_mul, ← lay_mul (b := p) (mem_range.1 m) (mem_range.1 l)]
    --> ⊢ (dot ((relabel (lay h p 0)) K)) ((relabel (lay h p 0 * lay g x p)) O) = ⟪(relabel (lay h p 0 * lay g x p * Equiv.symm (lay g x p))) K * Ψ, (relabel (lay h p 0 * lay g x p)) O * Ψ⟫
    simp only [dot_eq, mul_assoc, ← Equiv.Perm.inv_def, mul_inv_cancel, mul_one]
  trans ∑ x ∈ S, ∑ p ∈ A, ∑ h ∈ range 8, 2 ^ 21 / #S * ∑ g ∈ range 8, dot (relabel (lay h p 0) K) (relabel (lay g x 0) O)
  --> ⊢ … = ∑ x ∈ S, ∑ p ∈ A, ∑ h ∈ range 8, 2 ^ 21 / ↑(#S) * ∑ g ∈ range 8, (dot ((relabel (lay h p 0)) K)) ((relabel (lay g x 0)) O)
  · have : #A ≠ 0 := by simpa
    simp [overlap, centred, n, ← mul_sum, dot_eq, ← inner_sum, ← sum_inner, ← sum_mul, inner_smul_left, inner_smul_right]
    --> ⊢ 2 ^ 24 * (8 * ↑(#A)) * ((↑(#S))⁻¹ * 8⁻¹ * ((↑(#A))⁻¹ * 8⁻¹ * ⟪(∑ x ∈ A, ∑ g ∈ range 8, (relabel (lay g x 0)) K) * Ψ, (∑ x ∈ S, ∑ g ∈ range 8, (relabel (lay g x 0)) O) * Ψ⟫)) = 2 ^ 21 / ↑(#S) * ⟪(∑ i ∈ A, ∑ i_1 ∈ range 8, (relabel (lay i_1 i 0)) K) * Ψ, (∑ i ∈ S, ∑ i_1 ∈ range 8, (relabel (lay i_1 i 0)) O) * Ψ⟫
    field_simp; /-> ⊢ 2 ^ 3 * … / ↑(#S) = 8 * ⟪(∑ x ∈ A, ∑ g ∈ range 8, (relabel (lay g x 0)) K) * Ψ, (∑ x ∈ S, ∑ g ∈ range 8, (relabel (lay g x 0)) O) * Ψ⟫ / ↑(#S) -/ ring
  --> ⊢ ∑ x ∈ S, ∑ p ∈ A, ∑ h ∈ range 8, 2 ^ 21 / ↑(#S) * ∑ g ∈ range 8, (dot ((relabel (lay h p 0)) K)) ((relabel (lay g x 0)) O) = …
  rw [← sum_subset l fun x _ m => by simp [lays, cross, n, m]]
  --> ⊢ … = ∑ x ∈ S, …
  refine sum_congr rfl fun x m => .trans (sum_congr rfl fun p _ => ?_) sum_comm
  --> x : Pt;  m : x ∈ S;  p : Pt;  x✝ : p ∈ A
  --> ⊢ … = ∑ y ∈ range 8, (fun x_1 => cross A K x x_1 S O) (lay y x p)
  rw [sum_congr rfl fun h m => congrArg _ (a x p h m)]
  --> ⊢ ∑ h ∈ range 8, 2 ^ 21 / ↑(#S) * ∑ g ∈ range 8, avg (star ((relabel (Equiv.symm (lay g x p))) K) * O) = …
  simp [cross, n, m, ← mul_sum, Nat.max_eq_left (card_pos.2 ⟨x, m⟩)]; /-> ⊢ 8 * (2 ^ 21 / ↑(#S) * …) = 2 ^ 24 / ↑(#S) * ∑ g ∈ range 8, avg (star ((relabel (Equiv.symm (lay g x p))) K) * O) -/ ring

theorem gathered_le {κ} (k : K ∈ Sh κ) (l : #(dns κ) < 21) : |gathered (overlap (ups κ) K)| ≤ fx (emit 441 #(ups κ) #(dns κ) 0) * fro K * resNorm := by
  have a := size_star_mul k k
  --> a : Size (#(ups κ) - #(ups κ ∩ ups κ) + #(dns κ)) (#(dns κ) + (#(ups κ) - #(ups κ ∩ ups κ))) (star K * K)
  simp only [inter_self, tsub_self, zero_add, add_zero] at a
  --> a : Size (#(dns κ)) (#(dns κ)) (star K * K)
  replace a : ‖K * Ψ‖ ≤ fx (ketNorm #(dns κ)) * fro K := le_of_sq_le_sq (by
    --> ⊢ ‖K * Ψ‖ ^ 2 ≤ (fx (ketNorm #(dns κ)) * fro K) ^ 2
    have := (Nat.cast_le (α := ℝ)).2 (ck_pot _ l).1
    --> this : ↑(AB (#(dns κ)) #(dns κ) * 1048576) ≤ ↑(ketNorm #(dns κ) * ketNorm #(dns κ))
    grw [← avg_sq, le_abs_self (avg _), a.avg_le, fro_mul, fro_star]
    --> ⊢ fro K * fro K * fx (AB (#(dns κ)) #(dns κ)) ≤ (fx (ketNorm #(dns κ)) * fro K) ^ 2
    push_cast [fx] at this ⊢; linear_combination fro K ^ 2 / 2 ^ 40 * this) (by nonneg)
  have b e : ‖residual e * Ψ‖ ≤ resNorm := Real.le_sqrt_of_sq_le (by cases e <;> simp)
  grw [gathered_overlap, abs_sum_le_sum_abs]
  --> ⊢ ∑ i, |(dot (residual i)) (centred i (ups κ) K)| ≤ fx (emit 441 (#(ups κ)) (#(dns κ)) 0) * fro K * resNorm
  simp only [dot_eq]
  --> ⊢ ∑ x, |⟪residual x * Ψ, centred x (ups κ) K * Ψ⟫| ≤ fx (emit 441 (#(ups κ)) (#(dns κ)) 0) * fro K * resNorm
  grw [abs_real_inner_le_norm, b, ← mul_sum, mul_comm]
  --> ⊢ (∑ i, ‖centred i (ups κ) K * Ψ‖) * resNorm ≤ fx (emit 441 (#(ups κ)) (#(dns κ)) 0) * fro K * resNorm
  refine mul_le_mul_of_nonneg_right ?_ (Real.sqrt_nonneg _)
  --> ⊢ ∑ i, ‖centred i (ups κ) K * Ψ‖ ≤ fx (emit 441 (#(ups κ)) (#(dns κ)) 0) * fro K
  by_cases e : ups κ = ∅ <;> simp [centred, emit_eq, e, norm_smul, sum_mul, relabel_trial, -map_mul]
  --> e : ups κ = ∅  ⊢ 48 * ‖K * Ψ‖ ≤ fx (48 * ketNorm #(dns κ)) * fro K
  · grw [a, fx, fx]; /-> ⊢ 48 * (↑(ketNorm #(dns κ)) / 1048576 * fro K) ≤ ↑(48 * ketNorm #(dns κ)) / 1048576 * fro K -/ same
  --> e : ¬ups κ = ∅
  --> ⊢ (↑(#(ups κ)))⁻¹ * 8⁻¹ * ‖∑ x ∈ ups κ, ∑ x_1 ∈ range 8, (relabel (lay x_1 x 0)) (K * Ψ)‖ ≤ fx (ketNorm #(dns κ)) * fro K
  have : #(ups κ) ≠ 0 := by simpa
  grw [norm_sum_le, norm_sum_le, ← a]
  --> ⊢ (↑(#(ups κ)))⁻¹ * 8⁻¹ * ∑ i ∈ ups κ, ∑ i_1 ∈ range 8, ‖(relabel (lay i_1 i 0)) (K * Ψ)‖ ≤ ‖K * Ψ‖
  simp [norm_relabel, -map_mul]; field_simp; /-> ⊢ ‖K * Ψ‖ ≤ ‖K * Ψ‖ -/ rfl

theorem pot_ne {a b o} (h : t < 442 ∧ a + b ≤ 20 ∧ o < 21) : pot t a b o = 0 ↔ o = 0 ∧ 21 ≤ t % 441 := by
  have := ((ck_pot b (by omega)).2 t h.1 a (by omega) o h.2.2).2
  --> this : if o = 0 ∧ 21 ≤ t % 441 then pot t a b o = 0 else 0 < pot t a b o ∧ (min a (t % 441 / 21) < o ∨ emit t a b o * (max a 1 * 32768) + reach (a - o) (4 * pot t (a - 1) (b + 1) o) (7 * pot t (a - 2) b o) ≤ pot t a b o * (max a 1 * 32768))
  clear h; split at this <;> omega

theorem launch_ok {R} (hk : Alive k γ K ω' (2 ^ 16 * s.bud)) (hs : Alive s g O ω (2 ^ 36)) (f : Fresh s h) (lr : r < 8) (sx : isSite x) (sp : isSite p)
    (lR : R ≤ e) (m : k.a ≠ 0 → pos x ∈ ups g.κ ∧ pos p ∈ ups γ.κ) : let φ := lay r (pos x) (pos p); let o := lap (ups γ.κ) (ups g.κ) φ
    pot (k.a * 21 + k.b) s.a s.b o ≠ 0 ∧ Spends (10 ≤ ·) s.bud ((-1) ^ (s.sg + k.sg) * (ω' * R / e * ω / 2 ^ 52) * conv (cross (ups γ.κ) K (pos x) φ) (ups g.κ) O / pot (k.a * 21 + k.b) s.a s.b o)
      fun d => launch {s with d} k ⟨r, x, p, work k⟩ o R e := by
  intro φ o
  --> φ : Equiv.Perm Pt;  o : ℕ  ⊢ (long)
  obtain ⟨sh, up, -⟩ := sh_relabel hk.den.sh φ.symm
  --> sh : (relabel (Equiv.symm φ)) K ∈ Sh (γ.κ ∘ ⇑(Equiv.symm φ).symm)
  --> up : ups (γ.κ ∘ ⇑(Equiv.symm φ).symm) = map (Equiv.symm φ).toEmbedding (ups γ.κ)  ⊢ (long)
  have ho : #(ups g.κ ∩ (ups γ.κ).map φ.symm) = o := congrArg card (by ext; /-> a✝ : Pt  ⊢ a✝ ∈ ups g.κ ∩ map (Equiv.symm φ).toEmbedding (ups γ.κ) ↔ a✝ ∈ {y ∈ ups g.κ | φ y ∈ ups γ.κ} -/ simp)
  have : o ≤ k.a ∧ (k.a ≠ 0 → 0 < o) := ⟨(lap_le φ).trans_eq hk.cn.cards.1, fun z => (m z).elim lap_pos⟩
  have := hk.len.1; have := hs.len.1; have := f.f; have := hk.nonneg; have := hs.nonneg
  --> this✝³ : k.a + k.b + 2 * k.ni ≤ 20;  this✝² : s.a + s.b + 2 * s.ni ≤ 20;  this✝¹ : 20 ≤ s.f
  --> this✝ : 0 ≤ ω';  this : 0 ≤ ω  ⊢ (long)
  have nk := hk.nb; have ns := hs.nb; have lk := hk.load; have ls := hs.load
  --> nk : 1 * fro K ≤ fx k.nb;  ns : 1 * fro O ≤ fx s.nb;  lk : ω' * (1 * fro K) ≤ 2 ^ 16 * ↑s.bud
  --> ls : ω * (1 * fro O) ≤ 2 ^ 36  ⊢ (long)
  rw [one_mul] at nk ns lk ls
  --> nk : fro K ≤ fx k.nb;  ns : fro O ≤ fx s.nb;  lk : ω' * fro K ≤ 2 ^ 16 * ↑s.bud
  --> ls : ω * fro O ≤ 2 ^ 36  ⊢ (long)
  refine ⟨mt (pot_ne (by omega)).1 (by omega), ?_⟩
  flat launch
  have a := (mulhi_near 67108864 (muldiv k.c R e) s.c).1
  --> a : ↑(mulhi 67108864 (muldiv k.c R e) s.c) ≤ ↑(muldiv k.c R e) * ↑s.c / ↑67108864 ^ 2  ⊢ (long)
  have b := (mulhi_near 67108864 (muldiv k.cc R e + 1) s.cc).2
  --> b : ↑(muldiv k.cc R e + 1) * ↑s.cc / ↑67108864 ^ 2 ≤ ↑(mulhi 67108864 (muldiv k.cc R e + 1) s.cc) + 2
  --> ⊢ (long)
  grw [muldiv_near.1, hk.c, hs.c] at a
  --> a : ↑(mulhi 67108864 (muldiv k.c R e) s.c) ≤ ω' * ↑R / ↑e * ω / ↑67108864 ^ 2  ⊢ (long)
  grw [← muldiv_near.2, ← hk.cc, ← hs.cc] at b
  --> b : ω' * ↑R / ↑e * ω / ↑67108864 ^ 2 ≤ ↑(mulhi 67108864 (muldiv k.cc R e + 1) s.cc) + 2  ⊢ (long)
  generalize mulhi _ _ s.c = c, mulhi _ _ s.cc = cc at *
  --> c cc : ℕ;  a : ↑c ≤ ω' * ↑R / ↑e * ω / ↑67108864 ^ 2;  b : ω' * ↑R / ↑e * ω / ↑67108864 ^ 2 ≤ ↑cc + 2
  --> ⊢ Spends (fun x => 10 ≤ x) s.bud … fun d => convBra' { f := s.f, d := d, j := 10, bud := s.bud, mode := o, x := s.x, p := k.a * 21 + k.b, q := workLen k, c := c, cc := cc + 2, sg := s.sg + k.sg, nb := mulup s.nb k.nb, a := s.a, b := s.b, h := s.h, ni := s.ni, ns := s.ns + k.ns, D := fun t => if t < 2 then s.D t else k.D (t - 2), A := s.A, B := s.B, H := s.H, I := s.I } …
  let v : St := {s with j := 10, mode := o, p := k.a * 21 + k.b, q := workLen k, c, cc := cc + 2, sg := s.sg + k.sg, nb := mulup s.nb k.nb, ns := s.ns + k.ns, D t := if t < 2 then s.D t else k.D (t - 2)}
  refine conv_ok (s := v) (u := v) (T := (ups γ.κ).map φ.symm) (ν := fro K) (Ω := s.bud) (fun s _ => convBra_eq s ⟨r, x, p, work k⟩) (fun {y} sy => ?_) (by simp [cross])
    (fun z m => by simp [cross, star_hole sh (up ▸ m)]) (by rw [ho]; dsimp [v]; omega) (fun u g' O ω h z => ?_)
    ⟨hs.cn, hs.pl, hs.den, a.trans (by same), le_trans (by same) (b.trans (by simp [v])), fro_nonneg K, le_trans (by grw [nk, ns, mul_comm]) (mulup_ge ..), ?_⟩ rfl (by dsimp [v]; /-> ⊢ s.a ≤ s.f -/ omega)
  --> y : ℕ;  sy : isSite y
  --> ⊢ loose' … y = if pos y ∈ map (Equiv.symm φ).toEmbedding (ups γ.κ) then 0 else 1
  · obtain ⟨sv, e⟩ := shift_ok lr sx sp sy
    --> lR : R ≤ e✝;  a : ↑c ≤ ω' * ↑R / ↑e✝ * ω / ↑67108864 ^ 2
    --> b : ω' * ↑R / ↑e✝ * ω / ↑67108864 ^ 2 ≤ ↑cc + 2;  sv : isSite (shift p (rel r x y))
    --> e : pos (shift p (rel r x y)) = (lay r (pos x) (pos p)) (pos y)
    rw [loose_eq]; flat
    --> ⊢ unroll (fun t z nx => if work k t = 0 then 1 else if (usum 3 fun i => field i (work k t) / 1048576 * if fieldSite i (work k t) = shift p (rel r x y) then 1 else 0) ≠ 0 then 0 else nx 0) (fun z => 1) 14 0 0 = …
    rw [hk.work.1.loose (hk.work.2.1 ▸ hk.work.2.2)]
    --> ⊢ (if ∃ v ∈ workList γ, 1048576 ≤ v ∧ v % 16384 = shift p (rel r x y) then 0 else 1) = …
    refine if_congr ?_ rfl rfl
    --> ⊢ (∃ v ∈ workList γ, …) ↔ …
    erw [mem_map_equiv, ← e, hk.cn.wf.A.pos_mem sv, work_legs hk.cn.wf hk.pl]
  --> hs : Alive s g O✝ ω✝ (2 ^ 36);  f : Fresh s h✝;  this : 0 ≤ ω✝;  ns : fro O✝ ≤ fx s.nb
  --> ls : ω✝ * fro O✝ ≤ 2 ^ 36;  a : ↑c ≤ ω' * ↑R / ↑e * ω✝ / ↑67108864 ^ 2
  --> b : ω' * ↑R / ↑e * ω✝ / ↑67108864 ^ 2 ≤ ↑cc + 2;  u : St;  g' : Gh
  --> h : Live u s.D s.ns g' O ω (fro K) ↑s.bud
  --> z : ups g'.κ ∩ map (Equiv.symm φ).toEmbedding (ups γ.κ) = ups g.κ ∩ map (Equiv.symm φ).toEmbedding (ups γ.κ)
  --> ⊢ if emit v.p u.a u.b v.mode = 0 then cross (ups γ.κ) K (pos x) φ (ups g'.κ) O = 0 else Spends (fun x => u.j ≤ x) v.bud ((-1) ^ u.sg * ω * cross (ups γ.κ) K (pos x) φ (ups g'.κ) O / ↑(emit v.p u.a u.b v.mode)) fun d => pairUp' (kin v u d) …
  · have z' : (if ups γ.κ = ∅ then ups g'.κ = ∅ else pos x ∈ ups g'.κ) ↔ min u.a 1 = min k.a 1 := by
      simp only [← card_eq_zero, hk.cn.cards, h.cn.cards]
      --> ⊢ (if k.a = 0 then u.a = 0 else pos x ∈ ups g'.κ) ↔ min u.a 1 = min k.a 1
      split_ifs with n; /-> n : k.a = 0  ⊢ u.a = 0 ↔ min u.a 1 = min k.a 1 -/ omega
      --> n : ¬k.a = 0  ⊢ pos x ∈ ups g'.κ ↔ min u.a 1 = min k.a 1
      have i := mem_of_mem_inter_left ((Finset.ext_iff.1 z (pos x)).2 (by simp [m n, φ]))
      --> i : pos x ∈ ups g'.κ
      have := h.cn.cards.1 ▸ card_pos.2 ⟨_, i⟩
      --> this : 0 < u.a
      exact iff_of_true i (by omega)
    simp only [cross, z', h.cn.cards]
    --> ⊢ if emit v.p u.a u.b v.mode = 0 then (if min u.a 1 = min k.a 1 then 2 ^ 24 / ↑(max u.a 1) * avg (star ((relabel (Equiv.symm φ)) K) * O) else 0) = 0 else Spends (fun x => u.j ≤ x) v.bud (((-1) ^ u.sg * ω * if min u.a 1 = min k.a 1 then 2 ^ 24 / ↑(max u.a 1) * avg (star ((relabel (Equiv.symm φ)) K) * O) else 0) / ↑(emit v.p u.a u.b v.mode)) …
    by_cases n : min u.a 1 = min k.a 1
    --> n : min u.a 1 = min k.a 1
    · obtain ⟨a, b⟩ := pairUp_ok (s := kin v u 0) hk {h with} lr sx sp ⟨rfl, rfl, rfl, rfl⟩ ((congrArg _ z).trans ho) n
      --> a : emit (kin v u 0).p (kin v u 0).a (kin v u 0).b (kin v u 0).mode ≠ 0
      rw [if_neg a, if_pos n]; /-> ⊢ Spends (fun x => u.j ≤ x) v.bud ((-1) ^ u.sg * ω * (2 ^ 24 / ↑(max u.a 1) * …) / ↑(emit v.p u.a u.b v.mode)) … -/ exact b
    --> n : ¬min u.a 1 = min k.a 1
    rw [if_pos, if_neg n]
    --> ⊢ emit v.p u.a u.b v.mode = 0
    rw [emit_eq, if_neg, if_neg] <;> dsimp [v] <;> omega
  --> ⊢ ω' * ↑R / ↑e * ω / 2 ^ 52 * (fro K * fro O) ≤ ↑s.bud
  trans ω' * fro K * (ω * fro O) * (R / e) / 2 ^ 52; /-> ⊢ ω' * ↑R / ↑e * ω / 2 ^ 52 * (fro K * fro O) ≤ ω' * fro K * (ω * fro O) * (↑R / ↑e) / 2 ^ 52 -/ same
  --> ⊢ ω' * fro K * (ω * fro O) * (↑R / ↑e) / 2 ^ 52 ≤ ↑s.bud
  grw [lk, ls, lR, div_self_le_one]; /-> ⊢ 2 ^ 16 * ↑s.bud * 2 ^ 36 * 1 / 2 ^ 52 ≤ ↑s.bud -/ same

theorem compare_ok {pooled : ℕ → ℕ} {go : Draw → ℕ → ℕ → ℕ → ℕ → ℕ} (Φ) (sd : Side l A) (pk : Pk k.A l) (la : l.length = k.a) (z : k.a ≠ 0 ∧ k.a + k.b ≤ 20) (f : Fresh s h)
    (po : ∀ q < 16, pooled q = packed (laid l a (lap A B) q)) (le : lays A a (pot (k.a * 21 + k.b) s.a 0 <| lap A B ·) < e)
    (G : ∀ r < 8, ∀ p, isSite p ∧ pos p ∈ A → ∀ R ≤ e, let o := lap A B (lay r a (pos p)); pot (k.a * 21 + k.b) s.a 0 o ≠ 0 ∧
      Spends (10 ≤ ·) s.bud (R * Φ (lay r a (pos p)) / pot (k.a * 21 + k.b) s.a 0 o) (go · r p o R)) :
    Spends (8 ≤ ·) s.bud (lays A a Φ) fun d => compare pooled (go d) {s with d} k h e := by
  have ll : l.length ≤ 20 := by omega
  have := f.lt; have := f.a
  --> this✝ : h < 10;  this : 2 * (h + 1) = s.a
  have z : pot (k.a * 21 + k.b) s.a 0 0 = 0 := (pot_ne (by omega)).2 (by omega)
  have ln : lane ((k.a * 21 + k.b) * 10 + h) = pot (k.a * 21 + k.b) s.a 0 := funext fun o => (if_pos (by omega)).trans (congrArg₂ (pot · · 0 o) (by omega) (by omega))
  inside compare
  --> inst : Geo;  z_1 : k.a ≠ 0 ∧ k.a + k.b ≤ 20;  this_1 : h < 10;  t : ℕ;  T : ℕ → ℕ;  N R : ℕ
  --> ⊢ Spends (fun x => 8 ≤ x) s.bud (lays A a Φ) fun d => have u := randint d 8 R; if N ≤ u then s.bud else have q := pick 16 T u; have w := pooled q; have a := anchorPick t s.a w (randint d 9 (T q)); go d (q % 8) (nth 7 k.A (q / 8 * 12 + a) % 16384) (nibble w a) R
  have eN : N = _ := (sum_congr (by rw [la]) fun q m => congrArg _ (po q (lt_groups m))).trans (lanes_laid sd ll (ln ▸ z))
  --> eN : N = lays A a fun x => lane (t * 10 + h) (lap A B x)
  rw [← ln, ← eN] at le
  --> le : N < e
  have lR : R ≤ e ∧ 0 < R ∧ N ≤ R := by omega
  clear_value R
  replace G q i m := G (q % 8) (by omega) _ (sd.at0 (i := i) m) R lR.1
  --> G : ∀ (q i : ℕ), i < l.length → let o := lap A B (lay (q % 8) a (pos (at0 l i % 16384))); pot (k.a * 21 + k.b) s.a 0 o ≠ 0 ∧ Spends (fun x => 10 ≤ x) s.bud (↑R * Φ (lay (q % 8) a (pos (at0 l i % 16384))) / ↑(pot (k.a * 21 + k.b) s.a 0 o)) fun x => go x (q % 8) (at0 l i % 16384) o R
  hoist randint d 8 _
  --> ⊢ Spends (fun x => 8 ≤ x) s.bud (lays A a Φ) (andThen (fun d => randint d 8 R) fun u d => …)
  refine .choose (9 ≤ ·) (hits_pick (n := 16) T (by unfold groups; splits)) (fun q => R * (∑ i ∈ range 12, laid l a Φ q i) / T q) lR.2.1 lR.2.2 (fun u _ m n => ?_) ?_
  --> u : ℕ;  x✝ : u < N;  m : pick 16 T u ∈ range (groups k.a);  n : T (pick 16 T u) ≠ 0
  --> ⊢ Spends (fun x => 9 ≤ x) s.bud ((↑R * ∑ i ∈ range 12, laid l a Φ (pick 16 T u) i) / ↑(T (pick 16 T u))) fun d => …
  all_goals
    have eT q (m : q ∈ range (groups k.a)) : T q = _ := (congrArg _ (po q (lt_groups m))).trans (lanes_packed (laid_lt sd ll) (ln ▸ z))
    rw [ln] at eT
    have zero q i (e : pot t s.a 0 (laid l a (lap A B) q i) = 0) : laid l a Φ q i = 0 := if_neg fun m => (G q _ m).1 (by rwa [laid, if_pos m] at e)
  swap
  --> eT : ∀ q ∈ range (groups k.a), T q = ∑ i ∈ range 12, pot (k.a * 21 + k.b) s.a 0 (laid l a (lap A B) q i)
  --> zero : ∀ (q i : ℕ), pot t s.a 0 (laid l a (lap A B) q i) = 0 → laid l a Φ q i = 0
  --> ⊢ ↑R * lays A a Φ ≤ ∑ i ∈ range (groups k.a), ↑(T i) * ((↑R * ∑ i_1 ∈ range 12, laid l a Φ i i_1) / ↑(T i))
  · rw [← sum_laid sd ll, la, mul_sum]
    --> ⊢ ∑ i ∈ range (groups k.a), ↑R * ∑ i_1 ∈ range 12, laid l a Φ i i_1 ≤ …
    exact sum_le_sum fun q m => (mul_div_cancel_of_imp' fun e => mul_eq_zero_of_right _ <| sum_eq_zero fun i l =>
      zero q i (sum_eq_zero_iff.1 (eT q m ▸ Nat.cast_eq_zero.1 e) i l)).ge
  --> eT : ∀ q ∈ range (groups k.a), T q = ∑ i ∈ range 12, pot (k.a * 21 + k.b) s.a 0 (laid l a (lap A B) q i)
  --> zero : ∀ (q i : ℕ), pot t s.a 0 (laid l a (lap A B) q i) = 0 → laid l a Φ q i = 0
  generalize pick 16 T u = q at *
  --> q : ℕ;  m : q ∈ range (groups k.a);  n : T q ≠ 0
  --> ⊢ Spends (fun x => 9 ≤ x) s.bud ((↑R * ∑ i ∈ range 12, laid l a Φ q i) / ↑(T q)) fun d => have q := q; …
  have nb i (l : i ∈ range 12) : nibble (pooled q) i = laid _ a (lap A B) q i := po q (lt_groups m) ▸ nibble_packed (laid_lt sd ll) l
  --> nb : ∀ i ∈ range 12, nibble (pooled q) i = laid l a (lap A B) q i
  have hp := hits_pick (pot t s.a 0 <| nibble (pooled q) ·) (le_refl 12)
  --> hp : Hits (∑ i ∈ range 12, pot t s.a 0 (nibble (pooled q) i)) (pick 12 fun x => pot t s.a 0 (nibble (pooled q) x)) (range 12) fun x => pot t s.a 0 (nibble (pooled q) x)
  rw [sum_congr rfl fun i l => congrArg _ (nb i l), ← eT q m] at hp
  --> hp : Hits (T q) … (range 12) …
  simp only [anchorPick_eq]
  --> ⊢ Spends (fun x => 9 ≤ x) s.bud … fun d => go d (q % 8) (nth 7 k.A (q / 8 * 12 + pick 12 (fun a => pot t s.a 0 (nibble (pooled q) a)) (randint d 9 (T q))) % 16384) (nibble (pooled q) (pick 12 (fun a => pot t s.a 0 (nibble (pooled q) a)) (randint d 9 (T q)))) R
  hoist randint d 9 _
  --> ⊢ Spends (fun x => 9 ≤ x) s.bud … (andThen (fun d => randint d 9 (T q)) fun u d => go d (q % 8) (nth 7 k.A (q / 8 * 12 + pick 12 … u) % 16384) (nibble (pooled q) (pick 12 … u)) R)
  refine .choose' (10 ≤ ·) hp (fun i => R * laid l a Φ q i / pot t s.a 0 (laid l a (lap A B) q i)) n.bot_lt (fun u lu m => ?_) ?_
  --> x✝ : u✝ < N;  lu : u < T q;  m : pick 12 (fun x => pot t s.a 0 (nibble (pooled q) x)) u ∈ range 12
  --> ⊢ Spends (fun x => 10 ≤ x) s.bud (↑R * laid l a Φ q (pick 12 (fun x => pot t s.a 0 (nibble (pooled q) x)) u) / ↑(pot t s.a 0 (laid l a (lap A B) q (pick 12 (fun x => pot t s.a 0 (nibble (pooled q) x)) u)))) fun d => …
  · have n := (hp.mem lu).2
    --> n : pot t s.a 0 (nibble (pooled q) (pick 12 (fun x => pot t s.a 0 (nibble (pooled q) x)) u)) ≠ 0
    generalize pick 12 _ u = i at *
    --> i : ℕ;  m : i ∈ range 12;  n : pot t s.a 0 (nibble (pooled q) i) ≠ 0
    --> ⊢ Spends (fun x => 10 ≤ x) s.bud (↑R * laid l a Φ q i / ↑(pot t s.a 0 (laid l a (lap A B) q i))) fun d => go d (q % 8) (nth 7 k.A (q / 8 * 12 + i) % 16384) (nibble (pooled q) i) R
    simp only [nb i m, pk.nth (n := 7) (by omega), laid] at n ⊢
    --> n : pot t s.a 0 (if q / 8 * 12 + i < l.length then lap A B (lay (q % 8) a (site (at0 l (q / 8 * 12 + i)))) else 0) ≠ 0
    --> ⊢ Spends (fun x => 10 ≤ x) s.bud ((↑R * if q / 8 * 12 + i < l.length then Φ (lay (q % 8) a (site (at0 l (q / 8 * 12 + i)))) else 0) / ↑(pot t s.a 0 (if q / 8 * 12 + i < l.length then lap A B (lay (q % 8) a (site (at0 l (q / 8 * 12 + i)))) else 0))) fun d => go d (q % 8) (at0 l (q / 8 * 12 + i) % 16384) (if q / 8 * 12 + i < l.length then lap A B (lay (q % 8) a (site (at0 l (q / 8 * 12 + i)))) else 0) R
    split_ifs at n ⊢ with m
    --> m : q / 8 * 12 + i < l.length
    --> n : pot t s.a 0 (lap A B (lay (q % 8) a (site (at0 l (q / 8 * 12 + i))))) ≠ 0
    --> ⊢ Spends (fun x => 10 ≤ x) s.bud (↑R * … / ↑(pot t s.a 0 (lap A B …))) fun d => go d (q % 8) (at0 l (q / 8 * 12 + i) % 16384) (lap A B …) R
    exacts [(G q _ m).2, (n z).elim]
  --> ⊢ ↑(T q) * … ≤ ∑ i ∈ range 12, ↑(pot t s.a 0 (nibble (pooled q) i)) * (↑R * laid l a Φ q i / ↑(pot t s.a 0 (laid l a (lap A B) q i)))
  rw [mul_div_cancel₀ _ (mod_cast n), mul_sum]
  --> ⊢ ∑ i ∈ range 12, ↑R * laid l a Φ q i ≤ …
  exact sum_le_sum fun i l => by rw [nb i l, mul_div_cancel_of_imp' fun e => mul_eq_zero_of_right _ (zero q i (mod_cast e))]

theorem meet_ok (hk : Alive k γ K ω' (2 ^ 16 * s.bud)) (hs : Alive s g O ω (2 ^ 36)) (f : Fresh s h) :
    let e := (if k.a = 0 then 1 else 2 * (h + 1)) * topOf k h
    e ≠ 0 ∧ Spends (7 ≤ ·) s.bud ((-1) ^ k.sg * ω' * (max (8 * k.a) 1 : ℕ) / (if k.a = 0 then 2304 else 1 : ℕ) / 2 ^ 28 * ω * conv (overlap (ups γ.κ) K) (ups g.κ) O / e)
      fun d => meet (pool (atlas k) s.A ·) (work k) {s with d} k h (topOf k h) := by
  have := f.lt; have ea := f.a; have := hk.len.1
  --> this✝ : h < 10;  ea : 2 * (h + 1) = s.a;  this : k.a + k.b + 2 * k.ni ≤ 20
  have lk := hk.cn.len.1; have ls := hs.cn.len.1
  --> lk : γ.A.length = k.a;  ls : g.A.length = s.a
  have sk := hk.cn.wf.A; have ss := hs.cn.wf.A
  --> sk : Side γ.A (ups γ.κ);  ss : Side g.A (ups g.κ)
  have em : ups γ.κ = ∅ ↔ k.a = 0 := by simp [← hk.cn.cards.1]
  simp only [meet, hs.cn.A.nth (n := 7) (by omega), topOf, ea]
  by_cases z : k.a = 0 <;> simp only [z, if_true, if_false]
  --> z : k.a = 0
  --> ⊢ 1 * pot k.b s.a 0 0 ≠ 0 ∧ Spends (fun x => 7 ≤ x) s.bud ((-1) ^ k.sg * ω' * ↑(max (8 * 0) 1) / ↑2304 / 2 ^ 28 * ω * … / ↑(1 * pot k.b s.a 0 0)) fun d => launch … k { g := 0, x := at0 g.A 0 % 16384, p := at0 g.A 0 % 16384, W := work k } 0 (pot k.b s.a 0 0) (pot k.b s.a 0 0)
  · have sx := (ss.at0 (i := 0) (by omega)).1
    --> sx : isSite (at0 g.A 0 % 16384)
    obtain ⟨a, b⟩ := launch_ok (r := 0) (R := pot k.b s.a 0 0) hk hs f (by simp) sx sx le_rfl (absurd z)
    --> a : pot (k.a * 21 + k.b) s.a s.b (lap (ups γ.κ) (ups g.κ) (lay 0 (pos (at0 g.A 0 % 16384)) (pos (at0 g.A 0 % 16384)))) ≠ 0
    simp [lap, em.2 z, z, show pot _ s.a s.b = pot k.b s.a 0 by rw [f.b]] at a b
    --> a : ¬pot k.b s.a 0 0 = 0
    refine ⟨by simpa, b.widen.less ?_⟩
    --> ⊢ … / ↑(1 * pot k.b s.a 0 0) ≤ (-1) ^ (s.sg + k.sg) * (ω' * ↑(pot k.b s.a 0 0) / ↑(pot k.b s.a 0 0) * ω / 2 ^ 52) * conv (cross ∅ K (pos (at0 g.A 0 % 16384)) (lay 0 (pos (at0 g.A 0 % 16384)) (pos (at0 g.A 0 % 16384)))) (ups g.κ) O / ↑(pot k.b s.a 0 0)
    have e x : overlap ∅ K = (2304 / 2 ^ 24 * cross ∅ K x (lay 0 x x) · ·) := funext₂ fun S O => by
      --> hs : Alive s g O✝ ω (2 ^ 36);  x : Pt;  S : Finset Pt
      --> ⊢ overlap ∅ K S O = 2304 / 2 ^ 24 * cross ∅ K x (lay 0 x x) S O
      rw [cross, show (lay 0 x x).symm = 1 from inv_eq_one.2 (Equiv.ext (by simp [lay_apply]))]
      --> ⊢ overlap ∅ K S O = 2304 / 2 ^ 24 * if if ∅ = ∅ then S = ∅ else x ∈ S then 2 ^ 24 / ↑(max (#S) 1) * avg (star ((relabel 1) K) * O) else 0
      by_cases e : S = ∅ <;> simp [overlap, centred, e, relabel_one, dot_eq, avg_eq, inner_smul_left, inner_smul_right, inner_mul K, mul_assoc]; /-> e : S = ∅  ⊢ 48 * (48 * ⟪Ψ, star K * (O * Ψ)⟫) = 2304 / 2 ^ 24 * (2 ^ 24 * ⟪Ψ, star K * (O * Ψ)⟫) -/ ring
    rw [em.2 z, e (site (at0 g.A 0)), ← mul_conv, mul_div_cancel_right₀ _ (mod_cast a), f.sg]
    --> ⊢ … * (2304 / 2 ^ 24 * conv (cross ∅ K (site (at0 g.A 0)) (lay 0 (site (at0 g.A 0)) (site (at0 g.A 0)))) (ups g.κ) O) / ↑(1 * pot k.b s.a 0 0) ≤ (-1) ^ (0 + k.sg) * (ω' * ω / 2 ^ 52) * … / ↑(pot k.b s.a 0 0)
    norm_num; /-> ⊢ (-1) ^ k.sg * ω' / 2304 / 268435456 * ω * (9 / 65536 * …) / ↑(pot k.b s.a 0 0) ≤ (-1) ^ k.sg * (ω' * ω / 4503599627370496) * … / ↑(pot k.b s.a 0 0) -/ same
  --> z : ¬k.a = 0  ⊢ (long)
  have le a m := (profile_ok sk (by omega) hk.cn.A lk).elim <| lt_needs (a := a) (B := ups g.κ) (t := k.a * 21 + k.b) (h := h) m (nonempty_iff_ne_empty.2 (mt em.1 z))
    (by rw [sk.card, ss.card]; /-> a : Pt;  m : a ∈ ups g.κ  ⊢ (k.a * 21 + k.b) / 21 = γ.A.length ∧ k.a * 21 + k.b < 441 ∧ h < 10 ∧ 2 * (h + 1) = g.A.length -/ omega)
  --> le : ∀ a ∈ ups g.κ, (lays (ups γ.κ) a fun x => pot (k.a * 21 + k.b) (#(ups g.κ)) 0 (lap (ups γ.κ) (ups g.κ) x)) < needs (profile (atlas k) k) (#(ups γ.κ)) ((k.a * 21 + k.b) * 10 + h)
  --> ⊢ (long)
  simp only [hk.cn.cards, hs.cn.cards] at le
  --> le : ∀ a ∈ ups g.κ, (lays (ups γ.κ) a fun x => pot (k.a * 21 + k.b) s.a 0 (lap (ups γ.κ) (ups g.κ) x)) < needs (profile (atlas k) k) k.a ((k.a * 21 + k.b) * 10 + h)
  --> ⊢ (long)
  generalize needs _ _ _ = e at *
  --> e : ℕ
  --> le : ∀ a ∈ ups g.κ, (lays (ups γ.κ) a fun x => pot (k.a * 21 + k.b) s.a 0 (lap (ups γ.κ) (ups g.κ) x)) < e
  --> ⊢ (long)
  refine ⟨mul_ne_zero (by omega) (le _ (ss.at0 (i := 0) (by omega)).2).ne_bot, ?_⟩
  hoist randint d 7 _
  let Φ x := lays (ups γ.κ) x fun φ => (-1) ^ k.sg * ω' * ω / e / 2 ^ 52 * conv (cross (ups γ.κ) K x φ) (ups g.κ) O
  refine .draw (8 ≤ ·) (Φ <| site <| at0 g.A ·) (by omega) (fun i l => ?_) ?_
  --> i : ℕ;  l : i < s.a  ⊢ (long)
  · obtain ⟨sx, m⟩ := ss.at0 (ls ▸ l)
    --> sx : isSite (at0 g.A i % 16384);  m : site (at0 g.A i) ∈ ups g.κ  ⊢ (long)
    refine compare_ok _ sk hk.cn.A lk (by omega) f (fun q l => pooled_eq sk (by omega) hk.cn.A ss hs.cn.A (by omega) l sx) (le _ m) fun r lr p sp R lR => ?_
    --> r : ℕ;  lr : r < 8;  p : ℕ;  sp : isSite p ∧ pos p ∈ ups γ.κ;  R : ℕ;  lR : R ≤ e  ⊢ (long)
    obtain ⟨a, b⟩ := launch_ok hk hs f lr sx sp.1 lR fun _ => ⟨m, sp.2⟩
    --> a : pot (k.a * 21 + k.b) s.a s.b (lap (ups γ.κ) (ups g.κ) (lay r (pos (at0 g.A i % 16384)) (pos p))) ≠ 0
    --> ⊢ (long)
    exact ⟨f.b ▸ a, b.less (by rw [f.sg, f.b]; same)⟩
  --> ⊢ ↑s.a * (… / ↑1 / 2 ^ 28 * ω * … / ↑(s.a * e)) ≤ ∑ u ∈ range s.a, Φ (site (at0 g.A u))
  rw [Nat.cast_mul, mul_comm _ (e : ℝ), ← div_div, mul_div_cancel₀ _ (by simp; omega), ← ls, ss.sum Φ]
  --> ⊢ … / ↑e ≤ ∑ x ∈ ups g.κ, Φ x
  simp only [Φ, lays, ← mul_sum, ← conv_sum]
  --> ⊢ … ≤ (-1) ^ k.sg * ω' * ω / ↑e / 2 ^ 52 * conv (fun A O => ∑ i ∈ ups g.κ, ∑ i_1 ∈ range 8, ∑ i_2 ∈ ups γ.κ, cross (ups γ.κ) K i (lay i_1 i i_2) A O) (ups g.κ) O
  erw [← conv_congr fun S l O => overlap_eq (mt em.1 z) l, ← mul_conv, hk.cn.cards.1, max_eq_left (by omega)]
  --> ⊢ (-1) ^ k.sg * ω' * ↑(8 * k.a) / ↑1 / 2 ^ 28 * ω * … / ↑e ≤ (-1) ^ k.sg * ω' * ω / ↑e / 2 ^ 52 * (2 ^ 24 * ↑(8 * k.a) * conv (overlap (ups γ.κ) K) (ups g.κ) O)
  same

theorem emission_ok {go : Draw → ℕ → St → ℕ} {E : ℕ → ℕ} {F} {r : ℝ} (e : ℕ → ℕ) (he : ∀ h, E h = mass (h + 1) * e h)
    (G : ∀ h s g O ω, Alive s g O ω (2 ^ 36) → Fresh s h → s.bud = bud → e h ≠ 0 ∧ Spends (7 ≤ ·) bud (r * ω * conv F (ups g.κ) O / e h) fun d => go d h {s with d}) :
    Spends (fun _ => True) bud (r * gathered F / (2 ^ 20 * whole E)) fun d => emission d bud E (whole E) (go d) := by
  let V h S O := if srcLegs S = 2 * (h + 1) then r * conv F (ups (srcGh S).κ) O / E h else 0
  have a h b S O (i : Item b S O) (e : srcLegs S = 2 * (h + 1)) : E h ≠ 0 ∧
      Spends (7 ≤ ·) bud (rarity (h + 1) b * (size S.x S.F * V h S O)) fun d => go d h (sourced d bud h S (rarity (h + 1) b) (srcA S)) := by
    obtain ⟨i, cl⟩ := i
    --> i : Drawn b S O;  cl : clash (srcLegs S) (srcA S) = 0
    obtain ⟨o, fr⟩ := (if_pos cl).mp i.op
    --> o : Den (four (descr S)) S.ghost (srcGh S) 0 O;  fr : fro O ≤ fx (srcNorm S)
    have le := i.legs.2.1
    --> le : srcLegs S ≤ 20
    have cn := src_conc i.valid le cl
    --> cn : Conc (start 0 S (srcA S)) (srcGh S) (srcGh S).A
    obtain ⟨-, -, pm, c⟩ := ck_bins (h + 1) (by omega)
    --> pm : 0 < mass (h + 1)
    --> c : ∀ b < NB, cum (h + 1) b ≤ cum (h + 1) (b + 1) ∧ 0 < rarity (h + 1) b ∧ glen (h + 1) b * 67108864 ≤ rarity (h + 1) b * (cum (h + 1) (b + 1) - cum (h + 1) b) ∧ (glen (h + 1) b = if h + 1 = 0 ∨ bsize b = 2 * (h + 1) then blen b else 0) ∧ (h + 1 = 0 ∨ glen (h + 1) b = 0 ∨ rarity (h + 1) b * bload b ≤ mass (h + 1) * 68719476736)
    obtain ⟨-, -, -, gl, c⟩ := c b i.bin.1
    --> gl : glen (h + 1) b = if h + 1 = 0 ∨ bsize b = 2 * (h + 1) then blen b else 0
    --> c : h + 1 = 0 ∨ glen (h + 1) b = 0 ∨ rarity (h + 1) b * bload b ≤ mass (h + 1) * 68719476736
    simp only [gl, ← i.bin.2.2.2, e, or_true, if_true, i.bin.2.1, Nat.add_one_ne_zero, false_or, ← Nat.cast_le (α := ℝ), Nat.cast_mul] at c
    --> c : ↑(rarity (h + 1) b) * ↑(bload b) ≤ ↑(mass (h + 1)) * ↑68719476736
    generalize rarity _ b = R at *
    --> R : ℕ;  c : ↑R * ↑(bload b) ≤ ↑(mass (h + 1)) * ↑68719476736
    --> ⊢ E h ≠ 0 ∧ Spends (fun x => 7 ≤ x) bud (↑R * (size S.x S.F * V h S O)) fun d => go d h (sourced d bud h S R (srcA S))
    have s := sigma_near S.x i.F
    --> s : ↑(sigma S.x S.F) ≤ size S.x S.F ∧ size S.x S.F ≤ ↑(sigma S.x S.F) + 3
    have := size_nonneg S.x S.F
    --> this : 0 ≤ size S.x S.F
    simp only [V, e, he, if_true]
    --> ⊢ mass (h + 1) * e✝ h ≠ 0 ∧ Spends (fun x => 7 ≤ x) bud (↑R * (size S.x S.F * (r * conv F (ups (srcGh S).κ) O / ↑(mass (h + 1) * e✝ h)))) …
    refine (G h (sourced 0 bud h S R (srcA S)) _ O (size S.x S.F * R / mass (h + 1)) ⟨cn, ⟨fun v m => (i.valid.items v m).2, nofun, nofun, fun x => ?_, rfl, ?_⟩, o,
      muldiv_near.1.trans (by grw [← s.1]; same), le_trans (by grw [s.2]; same) muldiv_near.2, zero_le_one, by rwa [one_mul], ?_⟩
      ⟨by omega, e.symm, rfl, by simp [sourced, start], rfl, rfl, rfl, rfl⟩ rfl).imp (mul_ne_zero pm.ne') (·.less (by same))
    --> x : Pt  ⊢ (srcGh S).κ x = some (false, false) → x ∈ List.map pos (srcGh S).H
    · simp only [srcGh, kmul, kon, List.mem_toFinset]; /-> ⊢ Option.merge (fun a b => (a.1, b.2)) (if x ∈ List.map site (legList S.ty S.K) then some (true, false) else none) (if x ∈ List.map pos (heldList S) then some (false, false) else none) = some (false, false) → x ∈ List.map pos (heldList S) -/ split_ifs <;> simp [*]
    --> ⊢ (srcGh S).A.length + (srcGh S).B.length + 2 * (srcGh S).I.length ≤ 20 ∧ (srcGh S).H.length ≤ 2 + (srcGh S).B.length + 2 * (srcGh S).I.length
    · exact ⟨cn.len.1.trans_le le, cn.len.2.2.1.trans_le (show nheld S ≤ 2 by unfold nheld; /-> ⊢ ((if S.K 2 = NE + 1 then 1 else 0) + if S.K 3 = NE + 1 then 1 else 0) ≤ 2 -/ splits)⟩
    --> ⊢ size S.x S.F * ↑R / ↑(mass (h + 1)) * (1 * fro O) ≤ 2 ^ 36
    grw [one_mul, fr, div_mul_eq_mul_div, div_le_iff₀ (by positivity), mul_right_comm, i.load, mul_comm, c]; /-> ⊢ ↑(mass (h + 1)) * ↑68719476736 ≤ 2 ^ 36 * ↑(mass (h + 1)) -/ same
  have p : 0 < whole E := Nat.succ_pos _
  flat emission
  --> ⊢ Spends (fun x => True) bud … fun d => if 10 ≤ pick 10 E (randint d 6 (1048576 * whole E)) then bud else sample d (randint d 0 67108864) (pick 10 E (randint d 6 (1048576 * whole E)) + 1) bud fun S G A => go d (pick 10 E (randint d 6 (1048576 * whole E))) (sourced d bud (pick 10 E (randint d 6 (1048576 * whole E))) S G A)
  hoist randint d 6 _
  --> ⊢ Spends (fun x => True) bud … (andThen (fun d => randint d 6 (1048576 * whole E)) fun u d => if 10 ≤ pick 10 E u then bud else sample d (randint d 0 67108864) (pick 10 E u + 1) bud fun S G A => go d (pick 10 E u) (sourced d bud (pick 10 E u) S G A))
  have hp := hits_pick E (le_refl 10)
  --> hp : Hits (∑ i ∈ range 10, E i) (pick 10 E) (range 10) E
  refine .congr (fun d => if_congr (le_pick (f := E)) rfl rfl) <| .choose (j := 6) (· ≠ 6) hp (total <| V ·) (F := fun u d => sample d (randint d 0 67108864) (pick 10 E u + 1) bud
    fun S G A => go d (pick 10 E u) (sourced d bud (pick 10 E u) S G A)) (Nat.mul_pos (by simp) p) (Nat.lt_mul_div_succ _ (by simp)).le (fun u _ m _ => ?_) ?_ (by simp)
  --> u : ℕ;  x✝¹ : u < ∑ i ∈ range 10, E i;  m : pick 10 E u ∈ range 10;  x✝ : E (pick 10 E u) ≠ 0
  --> ⊢ Spends (fun x => x ≠ 6) bud (total (V (pick 10 E u))) fun d => …
  · generalize pick 10 E u = h at *
    --> h : ℕ;  m : h ∈ range 10;  x✝ : E h ≠ 0
    --> ⊢ Spends (fun x => x ≠ 6) bud (total (V h)) fun d => sample d (randint d 0 67108864) (h + 1) bud fun S G A => go d h (sourced d bud h S G A)
    obtain ⟨w, t, s⟩ := sample_ok (bud := bud) (Nat.succ_lt_succ (mem_range.1 m)) (fun d S G A => go d h (sourced d bud h S G A)) (V h) fun b S O i => by
      --> b : ℕ;  S : Src;  O : 𝕆;  i : Item b S O
      --> ⊢ if h.succ = 0 ∨ bsize b = 2 * h.succ then Spends (fun x => 7 ≤ x) bud (↑(rarity h.succ b) * (size S.x S.F * V h S O)) fun d => go d h (sourced d bud h S (rarity h.succ b) (srcA S)) else V h S O = 0
      simp only [Nat.succ_ne_zero, false_or, ← i.1.bin.2.2.2]
      --> ⊢ if srcLegs S = 2 * h.succ then … else V h S O = 0
      split_ifs with e; /-> he : ∀ (h : ℕ), E h = mass (h + 1) * e✝ h;  G : ∀ (h : ℕ) (s : St) (g : Gh) (O : 𝕆) (ω : ℝ), Alive s g O ω (2 ^ 36) → Fresh s h → s.bud = bud → e✝ h ≠ 0 ∧ Spends (fun x => 7 ≤ x) bud (r * ω * conv F (ups g.κ) O / ↑(e✝ h)) …;  e : srcLegs S = 2 * h.succ  ⊢ Spends (fun x => 7 ≤ x) bud (↑(rarity h.succ b) * (size S.x S.F * V h S O)) fun d => go d h (sourced d bud h S (rarity h.succ b) (srcA S)) -/ exacts [(a h b S O i e).2, if_neg e]
    --> w : ℕ → ℝ;  t : ∑ u ∈ range 67108864, w u = 67108864 * total (V h)
    --> s : ∀ (u : ℕ), Spends (fun i => i ≠ 0 ∧ i ≠ 6) bud (w u) fun d => sample d u h.succ bud fun S G A => go d h (sourced d bud h S G A)
    hoist randint d 0 _
    --> ⊢ Spends (fun x => x ≠ 6) bud (total (V h)) (andThen (fun d => randint d 0 67108864) fun u d => sample d u (h + 1) bud …)
    exact .draw _ w (by simp) (fun u _ => s u) (by rw [t]; /-> ⊢ ↑67108864 * total (V h) ≤ 67108864 * total (V h) -/ same)
  --> ⊢ ↑(1048576 * whole E) * (r * gathered F / (2 ^ 20 * ↑(whole E))) ≤ ∑ i ∈ range 10, ↑(E i) * total (V i)
  trans r * gathered F; push_cast; field_simp; /-> ⊢ 1048576 * r * gathered F ≤ r * gathered F * 2 ^ 20 -/ same
  --> ⊢ r * gathered F ≤ ∑ i ∈ range 10, ↑(E i) * total (V i)
  simp only [gathered, mul_total, ← total_sum]
  --> ⊢ (total fun S O => r * conv F (ups (srcGh S).κ) O) ≤ total fun x1 x2 => ∑ i ∈ range 10, ↑(E i) * V i x1 x2
  refine total_mono fun b S O i => ?_
  --> b : ℕ;  S : Src;  O : 𝕆;  i : Item b S O
  --> ⊢ r * conv F (ups (srcGh S).κ) O ≤ ∑ i ∈ range 10, ↑(E i) * V i S O
  obtain ⟨h, l, e⟩ : ∃ h < 10, srcLegs S = 2 * (h + 1) := ⟨srcLegs S / 2 - 1, by have := i.1.legs; /-> this : 0 < srcLegs S ∧ srcLegs S ≤ 20 ∧ srcLegs S % 2 = 0  ⊢ srcLegs S / 2 - 1 < 10 ∧ srcLegs S = 2 * (srcLegs S / 2 - 1 + 1) -/ omega⟩
  simp [V, e, l, mul_div_cancel₀, (a h b S O i e).1]

theorem scanl_succ (a f n) : scanl a f (n + 1) = scanl (f 1 a) (fun i => f (i + 1)) n := by
  induction n <;> simp_all [scanl]

theorem turn_ok {go : ℕ → ℕ → Draw → ℕ} {F : Draw → ℕ → ℕ → ℕ} {φ each rest n j v : ℕ} {w : ℝ} (l : w ≤ rest) (G : ∀ p b, p * each ≤ b → Spends (fun _ => True) b (p * w) (go p b))
    (e : ∀ d t v, F d (t + 1) v = if v % 131072 = 0 then v else turnBody (go · · (part d (j + t))) φ each rest v) (i : v / 131072 = bud ∧ v % 131072 = r) (k : r * rest ≤ bud) :
    Spends (j ≤ ·) bud (r * w) fun d => scanl v (F d) n / 131072 - scanl v (F d) n % 131072 * rest := by
  induction' n with n ih generalizing F j v bud r
  --> ⊢ Spends (fun x => j ≤ x) bud (↑r * w) fun d => scanl v (F d) 0 / 131072 - scanl v (F d) 0 % 131072 * rest
  · simp only [scanl, i]; /-> ⊢ Spends (fun x => j ≤ x) bud (↑r * w) fun d => bud - r * rest -/ exact .sub (by grw [l, ← k]; same) (by grw [l]; /-> ⊢ ↑r * ↑rest ≤ ↑(r * rest) -/ same)
  --> ih : ∀ {r bud : ℕ} {F : Draw → ℕ → ℕ → ℕ} {j v : ℕ}, (∀ (d : Draw) (t v : ℕ), F d (t + 1) v = if v % 131072 = 0 then v else turnBody (fun x1 x2 => go x1 x2 (part d (j + t))) φ each rest v) → v / 131072 = bud ∧ v % 131072 = r → r * rest ≤ bud → Spends (fun x => j ≤ x) bud (↑r * w) fun d => scanl v (F d) n / 131072 - scanl v (F d) n % 131072 * rest
  --> ⊢ Spends (fun x => j ≤ x) bud (↑r * w) fun d => scanl v (F d) (n + 1) / 131072 - scanl v (F d) (n + 1) % 131072 * rest
  replace ih b r (l : r < 131072) := @ih r b (fun d t => F d (t + 1)) (j + 1) (b * 131072 + r) (by simp only [e, add_assoc j, add_comm 1, implies_true]) (grid_eq b ⟨r, l⟩)
  --> ih : ∀ (b r : ℕ), r < 131072 → r * rest ≤ b → Spends (fun x => j + 1 ≤ x) b (↑r * w) fun d => scanl (b * 131072 + r) (fun t => F d (t + 1)) n / 131072 - scanl (b * 131072 + r) (fun t => F d (t + 1)) n % 131072 * rest
  have lr : r < 131072 := by omega
  simp only [scanl_succ, e _ 0, turnBody, i, add_zero]
  generalize hp : min r _ = p
  --> p : ℕ;  hp : min r (portionM φ bud r each rest) = p  ⊢ (long)
  replace hp : p ≤ r := by omega
  have z b := (ih b 0 (by simp) (by simp)).widen (I := (j ≤ ·))
  --> z : ∀ (b : ℕ), Spends (fun x => j ≤ x) b (↑0 * w) fun d => scanl (b * 131072 + 0) (fun t => F d (t + 1)) n / 131072 - scanl (b * 131072 + 0) (fun t => F d (t + 1)) n % 131072 * rest
  --> ⊢ (long)
  simp only [add_zero] at z
  --> z : ∀ (b : ℕ), Spends (fun x => j ≤ x) b (↑0 * w) fun d => scanl (b * 131072) (fun t => F d (t + 1)) n / 131072 - scanl (b * 131072) (fun t => F d (t + 1)) n % 131072 * rest
  --> ⊢ (long)
  split_ifs with a b
  --> a : r = 0
  --> ⊢ Spends (fun x => j ≤ x) bud (↑r * w) fun d => scanl v (fun i => F d (i + 1)) n / 131072 - scanl v (fun i => F d (i + 1)) n % 131072 * rest
  · rw [show v = bud * 131072 by omega, a]; /-> ⊢ Spends (fun x => j ≤ x) bud (↑0 * w) fun d => scanl (bud * 131072) (fun i => F d (i + 1)) n / 131072 - scanl (bud * 131072) (fun i => F d (i + 1)) n % 131072 * rest -/ exact z _
  --> a : ¬r = 0;  b : p = 0 ∨ bud < (r - p) * rest + p * each
  --> ⊢ Spends (fun x => j ≤ x) bud (↑r * w) fun d => scanl ((bud - r * rest) * 131072) (fun i => F d (i + 1)) n / 131072 - scanl ((bud - r * rest) * 131072) (fun i => F d (i + 1)) n % 131072 * rest
  · exact (z _).mono (by grw [l]; /-> ⊢ ↑(bud - r * rest) - ↑0 * w ≤ ↑bud - ↑r * ↑rest -/ simp [k])
  --> a : ¬r = 0;  b : ¬(p = 0 ∨ bud < (r - p) * rest + p * each)
  --> ⊢ Spends (fun x => j ≤ x) bud (↑r * w) fun d => scanl ((go p (bud - (r - p) * rest) (part d j) + (r - p) * rest) * 131072 + (r - p)) (fun i => F d (i + 1)) n / 131072 - scanl ((go p (bud - (r - p) * rest) (part d j) + (r - p) * rest) * 131072 + (r - p)) (fun i => F d (i + 1)) n % 131072 * rest
  have le : p * each + (r - p) * rest ≤ bud := by omega
  clear i
  hoist go p _ (part d j)
  --> ⊢ Spends (fun x => j ≤ x) bud (↑r * w) (andThen (fun d => …) fun u d => scanl ((u + (r - p) * rest) * 131072 + (r - p)) (fun i => F d (i + 1)) n / 131072 - scanl ((u + (r - p) * rest) * 131072 + (r - p)) (fun i => F d (i + 1)) n % 131072 * rest)
  exact (((G p _ (Nat.le_sub_of_add_le le)).part (I := (· = j)) rfl).seq (c := (r - p) * rest) fun u => ih _ (r - p) (by omega) (Nat.le_add_left ..)).mono
    (by rw [Nat.sub_add_cancel (by omega), Nat.cast_sub hp]; /-> ⊢ ↑bud - (↑p * w + (↑r - ↑p) * w) ≤ ↑bud - ↑r * w -/ same)

theorem turns_ok {v} {z : ℕ} {go : Draw → ℕ → ℕ → ℕ → ℕ} (hk : Alive k γ K ω (2 ^ 36)) (b : k.bud = BUD) (l : v ≤ (-1) ^ k.sg * ω * Ω / emit 441 k.a k.b 0) (m : v ≤ 2 ^ 44 * setting 4) (p : 0 < z)
    (G : ∀ (bud c cc : ℕ) ω, Alive {k with c, cc} γ K ω (2 ^ 16 * bud) → Spends (fun _ => True) bud
      ((-1) ^ k.sg * ω * (max (8 * k.a) 1 : ℕ) / (if k.a = 0 then 2304 else 1 : ℕ) / 2 ^ 28 * Ω / (2 ^ 20 * z)) (go · bud c cc)) :
    Spends (k.j ≤ ·) BUD (whole ketMass / (2 ^ 32 * setting 3) * v) fun d => turns go {k with d} z := by
  inside turns
  --> inst : Geo;  y : ℕ;  scaled : ℕ → ℕ → ℕ;  lo hi each rest f N : ℕ
  --> ⊢ Spends (fun x => k.j ≤ x) BUD … fun d => have advance := fun t v => if t = 1 then k.bud * 131072 + 65536 else if v % 131072 = 0 then v else turnBody (fun p bud => go (part d (k.j + t)) bud (p * lo) (p * hi)) f each rest v; have run := scanl 0 fun t prev => advance t prev; run (N + 1) / 131072 - run (N + 1) % 131072 * rest
  simp only [scanl_succ, if_true]
  let σ : ℝ := (y * if k.a = 0 then 2304 else 1 : ℕ) / emit 441 k.a k.b 0 * z / (max (8 * k.a) 1 * setting 3 : ℕ)
  have a c : scaled c 0 ≤ σ * c ∧ σ * c ≤ scaled c 1 :=
    ⟨muldiv_near.1.trans (by grw [add_zero, muldiv_near.1]; unfold σ; same), le_trans (by grw [← muldiv_near.2]; unfold σ; same) muldiv_near.2⟩
  have := hk.nonneg
  --> this : 0 ≤ ω  ⊢ (long)
  refine (turn_ok (go := fun p b d => go d b (p * lo) (p * hi)) (each := each) (j := k.j + 2) (w := y / (2 ^ 48 * setting 3) * v) (le_trans (by grw [m]; same) muldiv_near.2)
    (fun p b lb => (G b (p * lo) (p * hi) (p * (σ * ω)) {hk with c := ?_, cc := ?_, load := ?_}).less ?_) (fun d t v => by rw [if_neg (by omega), add_assoc k.j, add_comm 2])
    (b ▸ grid_eq k.bud ⟨65536, by simp⟩) ck_rest).widen.less (by same)
  --> p b : ℕ;  lb : p * each ≤ b
  --> ⊢ ↑{ f := k.f, d := k.d, j := k.j, bud := k.bud, mode := k.mode, x := k.x, p := k.p, q := k.q, c := p * lo, cc := p * hi, sg := k.sg, nb := k.nb, a := k.a, b := k.b, h := k.h, ni := k.ni, ns := k.ns, D := k.D, A := k.A, B := k.B, H := k.H, I := k.I }.c ≤ ↑p * (σ * ω)
  · grw [← hk.c, ← (a _).1]; /-> ⊢ … ≤ ↑p * ↑(scaled k.c 0) -/ simp [lo]
  --> p b : ℕ;  lb : p * each ≤ b
  --> ⊢ ↑p * (σ * ω) ≤ ↑{ f := k.f, d := k.d, j := k.j, bud := k.bud, mode := k.mode, x := k.x, p := k.p, q := k.q, c := p * lo, cc := p * hi, sg := k.sg, nb := k.nb, a := k.a, b := k.b, h := k.h, ni := k.ni, ns := k.ns, D := k.D, A := k.A, B := k.B, H := k.H, I := k.I }.cc
  · grw [hk.cc, (a _).2]; /-> ⊢ ↑p * ↑(scaled k.cc 1) ≤ … -/ simp [hi]
  --> p b : ℕ;  lb : p * each ≤ b  ⊢ ↑p * (σ * ω) * (1 * fro K) ≤ 2 ^ 16 * ↑b
  · grw [mul_assoc, mul_assoc, hk.load, ← lb, Nat.cast_mul, ← (a _).2]; /-> ⊢ ↑p * (σ * 2 ^ 36) ≤ 2 ^ 16 * (↑p * (σ * ↑1048576)) -/ same
  --> p b : ℕ;  lb : p * each ≤ b
  --> ⊢ ↑p * (↑y / (2 ^ 48 * ↑(setting 3)) * v) ≤ (-1) ^ k.sg * (↑p * (σ * ω)) * ↑(max (8 * k.a) 1) / ↑(if k.a = 0 then 2304 else 1) / 2 ^ 28 * Ω / (2 ^ 20 * ↑z)
  have : 0 < if k.a = 0 then 2304 else 1 := by splits
  grw [l]; simp only [σ, Nat.cast_mul]; apply le_of_eq; /-> ⊢ ↑p * (↑y / (2 ^ 48 * ↑(setting 3)) * ((-1) ^ k.sg * ω * Ω / ↑(emit 441 k.a k.b 0))) = (-1) ^ k.sg * (↑p * (↑y * ↑(if k.a = 0 then 2304 else 1) / ↑(emit 441 k.a k.b 0) * ↑z / (↑(max (8 * k.a) 1) * ↑(setting 3)) * ω)) * ↑(max (8 * k.a) 1) / ↑(if k.a = 0 then 2304 else 1) / 2 ^ 28 * Ω / (2 ^ 20 * ↑z) -/ field_simp

theorem whole_pos (E) : 0 < whole E := by unfold whole; /-> ⊢ 0 < (∑ h ∈ range 10, E h) / 1048576 + 1 -/ omega

theorem block_ok {v} (hk : Alive k γ K ω (2 ^ 36)) (b : k.bud = BUD) (l : v ≤ (-1) ^ k.sg * ω * gathered (overlap (ups γ.κ) K) / emit 441 k.a k.b 0) (m : v ≤ 2 ^ 44 * setting 4) :
    Spends (k.j ≤ ·) BUD (whole ketMass / (2 ^ 32 * setting 3) * v) fun d => block' {k with d} := by
  have a (d c cc) : work {k with d, c, cc} = work k ∧ topOf {k with d, c, cc} = topOf k ∧ atlas {k with d, c, cc} = atlas k :=
    ⟨by simp only [work, workLen, show workItem' {k with d, c, cc} = workItem' k by ext; simp only [workItem_eq]], by unfold topOf profile atlas; rfl, by unfold atlas; /-> d : Draw;  c cc : ℕ  ⊢ (long) -/ rfl⟩
  let E (k : St) h := mass (h + 1) * ((if k.a = 0 then 1 else 2 * (h + 1)) * topOf k h)
  have e k : block' k = turns (fun d bud c cc => emission d bud (E k ·) (whole (E k ·)) fun h s => meet (pool (atlas k) s.A ·) (work k) s {k with c, cc} h (topOf k h)) k (whole (E k ·)) := by
    simp only [block_eq, bras, E, topOf]
  simp only [e, E, a]
  refine .congr (fun d => ?_) (turns_ok hk b l m (whole_pos (E k)) fun bud c cc ω hk => emission_ok (E := E k)
    (go := fun _ h s => meet (pool (atlas k) s.A ·) (work k) s {k with c, cc} h (topOf k h)) _ (fun _ => rfl) fun h s g O _ hs f e => ?_)
  --> d : Draw  ⊢ (long)
  · simp only [E, meet, launch, compare, workLen]
  --> hk✝ : Alive k γ K ω✝ (2 ^ 36)
  --> l : v ≤ (-1) ^ k.sg * ω✝ * gathered (overlap (ups γ.κ) K) / ↑(emit 441 k.a k.b 0);  bud c cc : ℕ
  --> hk : Alive { f := k.f, d := k.d, j := k.j, bud := k.bud, mode := k.mode, x := k.x, p := k.p, q := k.q, c := c, cc := cc, sg := k.sg, nb := k.nb, a := k.a, b := k.b, h := k.h, ni := k.ni, ns := k.ns, D := k.D, A := k.A, B := k.B, H := k.H, I := k.I } γ K ω (2 ^ 16 * ↑bud)
  --> h : ℕ;  s : St;  g : Gh;  O : 𝕆;  hs : Alive s g O x✝ (2 ^ 36);  f : Fresh s h;  e : s.bud = bud
  --> ⊢ (long)
  subst e
  --> hk : Alive … γ K ω (2 ^ 16 * ↑s.bud)  ⊢ (long)
  simpa only [a] using meet_ok hk hs f

theorem second_ok (f : ℕ → ℕ) (θ : ℝ) (z : f 0 = 0 ∧ f BUD = BUD) (G : ∀ v, |v| ≤ 2 ^ 16 * resNorm → ∃ w ≤ v, w ≤ 2 ^ 44 * setting 4 ∧
      ∀ I F (r : ℝ), 0 ≤ r → Spends I BUD (r * w) F → Spends I BUD (r * (θ * v)) (f <| F ·)) :
    Spends (fun _ => True) BUD (θ * resNorm ^ 2 / (2 ^ 52 * setting 3)) (f <| secondOrder ·) := by
  have p := whole_pos ketMass
  --> p : 0 < whole ketMass
  refine .congr (fun d => by simp only [secondOrder_eq, emission, sample, apply_ite f, z]) <| (emission_ok (go := fun _ _ s => f (convKet' s)) (F := (gathered <| overlap · ·))
    (r := whole ketMass / (2 ^ 32 * setting 3) * θ) _ ketMass_eq fun h s g O ω hs fr b => ?_).less (by rw [resNorm_sq]; field_simp; /-> ⊢ (θ * gathered fun A K => gathered (overlap A K)) / ↑(setting 3) ≤ (θ * gathered fun A K => gathered (overlap A K)) / ↑(setting 3) -/ rfl)
  --> h : ℕ;  s : St;  g : Gh;  O : 𝕆;  ω : ℝ;  hs : Alive s g O ω (2 ^ 36);  fr : Fresh s h
  --> b : s.bud = BUD  ⊢ (long)
  have := hs.len.1; have := fr.f; have a := fr.a
  --> this✝ : s.a + s.b + 2 * s.ni ≤ 20;  this : 20 ≤ s.f;  a : 2 * (h + 1) = s.a  ⊢ (long)
  have z0 A : gathered (overlap A 0) = 0 := by simp [gathered_overlap, centred]
  refine ⟨mt (pot_ne (by omega)).1 (by simp), fr.j ▸ b ▸ (conv_ok (s := s) (run := (f <| convKet' ·)) (done := (f <| block' ·)) (W := ⟨0, X0, X0, fun _ => 0⟩) (T := ∅)
    (F := fun A O => whole ketMass / (2 ^ 32 * setting 3) * θ * gathered (overlap A O)) (fun u e => ?_) (fun _ => (loose_eq ..).trans ((Pk.nil.loose (by simp)).trans (by simp)))
    (by simp [z0]) (by simp) (by simp [fr.p, fr.mode]) (fun u g K ω h _ => ?_) hs rfl (by omega)).less (by rw [← mul_conv, fr.sg, fr.p, fr.mode, fr.b, a]; /-> ⊢ ↑(whole ketMass) / (2 ^ 32 * ↑(setting 3)) * θ * ω * conv (fun x1 x2 => gathered (overlap x1 x2)) (ups g.κ) O / ↑(pot 441 s.a 0 0) ≤ (-1) ^ 0 * ω * (↑(whole ketMass) / (2 ^ 32 * ↑(setting 3)) * θ * conv (fun A O => gathered (overlap A O)) (ups g.κ) O) / ↑(pot 441 s.a 0 0) -/ same)⟩
  --> u : St;  e : u.bud = s.bud
  --> ⊢ f (convKet' u) = convBody (fun u_1 => if u.f = 0 then 0 else f (convKet' (convNext u u_1))) (fun x => f (block' x)) u { g := 0, x := X0, p := X0, W := fun x => 0 }
  · rw [convKet_eq]; /-> ⊢ f (have recur := fun u_1 => if u.f = 0 then 0 else convKet' (convNext u u_1); convBody recur (fun u => block' u) u { g := 0, x := X0, p := X0, W := fun t => 0 }) = … -/ simp only [convBody, seated, convMove, convHop, convJoin, apply_ite f, z, e, b]
  --> hs : Alive s g✝ O ω✝ (2 ^ 36);  fr : Fresh s h✝;  a : 2 * (h✝ + 1) = s.a;  u : St;  K : 𝕆
  --> h : Live u s.D s.ns g K ω 1 (2 ^ 36);  x✝ : ups g.κ ∩ ∅ = ups g✝.κ ∩ ∅
  --> ⊢ if emit s.p u.a u.b s.mode = 0 then ↑(whole ketMass) / (2 ^ 32 * ↑(setting 3)) * θ * gathered (overlap (ups g.κ) K) = 0 else Spends (fun x => u.j ≤ x) s.bud ((-1) ^ u.sg * ω * (↑(whole ketMass) / (2 ^ 32 * ↑(setting 3)) * θ * gathered (overlap (ups g.κ) K)) / ↑(emit s.p u.a u.b s.mode)) fun d => f (block' (kin s u d))
  have le := gathered_le h.den.sh (by have := h.len; have := h.cn.cards; /-> this✝ : u.a + u.b + 2 * u.ni ≤ 20 ∧ u.h ≤ 2 + u.b + 2 * u.ni;  this : #(ups g.κ) = u.a ∧ #(dns g.κ) = u.b  ⊢ #(dns g.κ) < 21 -/ omega)
  --> le : |gathered (overlap (ups g.κ) K)| ≤ fx (emit 441 (#(ups g.κ)) (#(dns g.κ)) 0) * fro K * resNorm
  simp only [h.cn.cards, fr.p, fr.mode] at le ⊢
  --> le : |gathered (overlap (ups g.κ) K)| ≤ fx (emit 441 u.a u.b 0) * fro K * resNorm
  --> ⊢ if emit 441 u.a u.b 0 = 0 then … else Spends (fun x => u.j ≤ x) s.bud (… / ↑(emit 441 u.a u.b 0)) fun d => f (block' (kin s u d))
  split_ifs with e; simp [e, fx] at le; /-> e : emit 441 u.a u.b 0 = 0;  le : gathered (overlap (ups g.κ) K) = 0  ⊢ ↑(whole ketMass) / (2 ^ 32 * ↑(setting 3)) * θ * gathered (overlap (ups g.κ) K) = 0 -/ simp [le]
  --> e : ¬emit 441 u.a u.b 0 = 0
  --> ⊢ Spends (fun x => u.j ≤ x) s.bud ((-1) ^ u.sg * ω * (↑(whole ketMass) / (2 ^ 32 * ↑(setting 3)) * θ * gathered (overlap (ups g.κ) K)) / ↑(emit 441 u.a u.b 0)) fun d => f (block' (kin s u d))
  have := h.nonneg; have : 0 ≤ resNorm := Real.sqrt_nonneg _
  obtain ⟨w, x, y, G⟩ := G ((-1) ^ u.sg * ω * gathered (overlap (ups g.κ) K) / emit 441 u.a u.b 0) <| by
    --> ⊢ |(-1) ^ u.sg * ω * gathered (overlap (ups g.κ) K) / ↑(emit 441 u.a u.b 0)| ≤ 2 ^ 16 * resNorm
    simp [abs_div, abs_of_nonneg h.nonneg]
    --> ⊢ ω * |gathered (overlap (ups g.κ) K)| / ↑(emit 441 u.a u.b 0) ≤ 2 ^ 16 * resNorm
    grw [le, fx, show (2 : ℝ) ^ 16 = 2 ^ 36 / 1048576 by norm_num, ← h.load]; field_simp; /-> ⊢ ω * fro K * resNorm ≤ ω * fro K * resNorm -/ rfl
  --> w : ℝ;  x : w ≤ (-1) ^ u.sg * ω * gathered (overlap (ups g.κ) K) / ↑(emit 441 u.a u.b 0)
  --> y : w ≤ 2 ^ 44 * ↑(setting 4)
  --> G : ∀ (I : ℕ → Prop) (F : Draw → ℕ) (r : ℝ), 0 ≤ r → Spends I BUD (r * w) F → Spends I BUD (r * (θ * ((-1) ^ u.sg * ω * gathered (overlap (ups g.κ) K) / ↑(emit 441 u.a u.b 0)))) fun x => f (F x)
  exact b ▸ (G _ _ _ (by positivity) (block_ok (k := kin s u 0) {h with} b x y)).less (by same)

end
end Dimer
end

section -- A.Word

set_option backward.isDefEq.respectTransparency false
namespace Dimer.Word
noncomputable section
open Finset Numerics
theorem hue_ok (p c) : hue p (c % 4) < 4 ∧ qOf (hue p (c % 4)) = (qOf (c % 4)).map (tint (p % 6)) := by
  have : ∀ p < 6, ∀ c < 4, hue p c < 4 ∧ qOf (hue p c) = (qOf c).map (tint p) := by kdecide
  rw [show hue p (c % 4) = hue (p % 6) (c % 4) by rw [hue, hue, show p % 6 / 3 % 2 = p / 3 % 2 by omega]; congr 1; /-> ⊢ ((c % 4 - 1) * (1 + p / 3 % 2) + p) % 3 + 1 = ((c % 4 - 1) * (1 + p / 3 % 2) + p % 6) % 3 + 1 -/ omega]
  --> ⊢ hue (p % 6) (c % 4) < 4 ∧ qOf (hue (p % 6) (c % 4)) = Option.map (⇑(tint (p % 6))) (qOf (c % 4))
  exact this _ (by omega) _ (by omega)

variable [Geo] {w v d f cx cy g : ℕ} {Λ : 𝕆 →ₗ[ℝ] ℝ}
theorem den_big (h : ¬w < 2) : den w = dg (car w) * den (cdr w) := by rw [den, dif_neg h]
@[simp] theorem den_zero : den 0 = 0 := by rw [den]; simp
@[simp] theorem den_one : den 1 = 1 := by rw [den]; /-> ⊢ (if h : 1 < 2 then ↑1 else dg (car 1) * den (cdr 1)) = 1 -/ simp
@[simp] theorem den_cons : den (wcons d w) = dg d * den w := by
  have := wcons_eq d w
  --> this : wcons d w = if w = 0 then 0 else (w - 1) * 1600 + d % 1600 + 2
  split_ifs at this with h; simp only [this]; /-> h : w = 0;  this : wcons d w = 0  ⊢ den 0 = dg d * den w -/ simp [h]
  --> h : ¬w = 0;  this : wcons d w = (w - 1) * 1600 + d % 1600 + 2
  rw [den_big (by omega), car_eq, cdr_eq, dg, dg, pt, pt]
  --> ⊢ E (↑((wcons d w - 2) % 1600 / 16 / 10 % 10), ↑((wcons d w - 2) % 1600 / 16 % 10)) (qOf ((wcons d w - 2) % 1600 / 4 % 4)) (qOf ((wcons d w - 2) % 1600 % 4)) * den ((wcons d w - 2) / 1600 + 1) = E (↑(d / 16 / 10 % 10), ↑(d / 16 % 10)) (qOf (d / 4 % 4)) (qOf (d % 4)) * den w
  exact congr(E (V := Pt) (Nat.cast $(by omega), Nat.cast $(by omega)) (qOf $(by omega)) (qOf $(by omega)) * den $(by omega))

theorem den_prepend (l : d < 1600) : den (prepend f d w) = dg d * den w := by
  induction f generalizing w <;> rw [prepend_eq]; /-> ⊢ den (have e := car w; if 0 = 0 ∨ w < 2 ∨ e / 16 < d / 16 then wcons d w else if e / 16 = d / 16 then if d % 4 = e / 4 % 4 then wcons (d / 4 * 4 + e % 4) (cdr w) else 0 else wcons e (prepend (0 - 1) d (cdr w))) = dg d * den w -/ simp
  --> a✝ : ∀ {w : ℕ}, den (prepend n✝ d w) = dg d * den w
  --> ⊢ den (have e := car w; if n✝ + 1 = 0 ∨ w < 2 ∨ e / 16 < d / 16 then wcons d w else if e / 16 = d / 16 then if d % 4 = e / 4 % 4 then wcons (d / 4 * 4 + e % 4) (cdr w) else 0 else wcons e (prepend (n✝ + 1 - 1) d (cdr w))) = dg d * den w
  dsimp only
  --> ⊢ den (if n✝ + 1 = 0 ∨ w < 2 ∨ car w / 16 < d / 16 then wcons d w else if car w / 16 = d / 16 then if d % 4 = car w / 4 % 4 then wcons (d / 4 * 4 + car w % 4) (cdr w) else 0 else wcons (car w) (prepend (n✝ + 1 - 1) d (cdr w))) = dg d * den w
  by_cases h : w < 2; /-> h : w < 2 -/ simp [h]
  --> h : ¬w < 2
  have q : ∀ a < 4, ∀ b < 4, qOf a = qOf b ↔ a = b := by decide
  have : car w < 1600 := by rw [car_eq]; /-> ⊢ (w - 2) % 1600 < 1600 -/ omega
  split; /-> h✝ : n✝ + 1 = 0 ∨ w < 2 ∨ car w / 16 < d / 16  ⊢ den (wcons d w) = dg d * den w -/ simp
  --> h✝ : ¬(n✝ + 1 = 0 ∨ w < 2 ∨ car w / 16 < d / 16)
  --> ⊢ den (if car w / 16 = d / 16 then … else …) = dg d * den w
  rw [den_big h]
  --> ⊢ … = dg d * (dg (car w) * den (cdr w))
  split <;> rename_i ih _ e
  --> ih : ∀ {w : ℕ}, den (prepend n✝ d w) = dg d * den w;  e : car w / 16 = d / 16
  --> ⊢ den (if d % 4 = car w / 4 % 4 then … else 0) = dg d * (dg (car w) * den (cdr w))
  · simp (disch := omega) only [apply_ite den, den_cons, den_zero, dg, e, E_mul', q]
    --> ⊢ (if d % 4 = car w / 4 % 4 then E (pt ((d / 4 * 4 + car w % 4) / 16)) (qOf ((d / 4 * 4 + car w % 4) / 4 % 4)) (qOf ((d / 4 * 4 + car w % 4) % 4)) * den (cdr w) else 0) = if d % 4 = car w / 4 % 4 then E (pt (d / 16)) (qOf (d / 4 % 4)) (qOf (car w % 4)) * den (cdr w) else 0
    exact congr(ite _ (E (pt $(by omega)) (qOf $(by omega)) (qOf $(by omega)) * _) _)
  --> ih : ∀ {w : ℕ}, den (prepend n✝ d w) = dg d * den w;  e : ¬car w / 16 = d / 16
  --> ⊢ den (wcons (car w) (prepend (n✝ + 1 - 1) d (cdr w))) = dg d * (dg (car w) * den (cdr w))
  rw [den_cons, Nat.add_sub_cancel, ih]
  --> ⊢ dg (car w) * (dg d * den (cdr w)) = dg d * (dg (car w) * den (cdr w))
  refine E_swap' (fun k => e ?_) _ _ _ _ _
  --> k : pt (d / 16) = pt (car w / 16)  ⊢ car w / 16 = d / 16
  have := twenty_le
  --> this : 20 ≤ Geo.L
  simp (disch := omega) only [pt, Prod.mk.injEq, ZMod.natCast_eq_natCast_iff', Nat.mod_eq_of_lt (b := Geo.L)] at k
  --> k : d / 16 / 10 % 10 = car w / 16 / 10 % 10 ∧ d / 16 % 10 = car w / 16 % 10
  omega

theorem move_inv (s : Sym Λ) (O) : Λ (move cx cy g O) = Λ O := by
  rw [← s.inv (spin cx cy g 0) (g := if g / 4 % 2 = 1 then 4 + g % 2 * 2 + g / 2 % 2 else g / 2 % 2 * 2 + g % 2) (by split <;> omega) _ O]
  --> ⊢ Λ ((move cx cy g) O) = Λ ((sym (iso ((spin cx cy g) 0) (if g / 4 % 2 = 1 then 4 + g % 2 * 2 + g / 2 % 2 else g / 2 % 2 * 2 + g % 2)) ?m.108) O)
  refine congrArg (fun φ => Λ (sym φ _ O)) (Equiv.ext fun ⟨x, y⟩ => ?_)
  --> x✝ : Pt;  x y : ZMod Geo.L  ⊢ (spin cx cy g) (x, y) = … (x, y)
  cases g.mod_two_eq_zero_or_one <;> cases (g / 2).mod_two_eq_zero_or_one <;> cases (g / 4).mod_two_eq_zero_or_one <;> simp [spin, fl, rotv, sub_eq_add_neg, Prod.map, *]

theorem dg_carry (a : d / 160 % 10 ≤ cx) (b : d / 16 % 10 ≤ cy) (l : cx ≤ 9 ∧ cy ≤ 9) : carry cx cy g d < 1600 ∧ dg (carry cx cy g d) = star (move cx cy g (dg d)) := by
  have f {c v} b (h : v ≤ c) : flop c b v ≤ c ∧ fl c b v = flop c b v := by unfold flop fl; /-> ⊢ (if b % 2 = 1 then c - v else v) ≤ c ∧ (if b % 2 = 1 then Equiv.subLeft ↑c else 1) ↑v = ↑(if b % 2 = 1 then c - v else v) -/ split <;> simp [h]
  have e (x y i j : ℕ) (h : x ≤ 9 ∧ y ≤ 9 ∧ i < 4 ∧ j < 4) : (10 * x + y) * 16 + i * 4 + j < 1600 ∧ dg ((10 * x + y) * 16 + i * 4 + j) = E (↑x, ↑y) (qOf i) (qOf j) :=
    ⟨by omega, congr(E (V := Pt) (Nat.cast $(by omega), Nat.cast $(by omega)) (qOf $(by omega)) (qOf $(by omega)))⟩
  have := And.intro ((f (g / 2) a).1.trans l.1) ((f g b).1.trans l.2)
  --> this : flop cx (g / 2) (d / 160 % 10) ≤ 9 ∧ flop cy g (d / 16 % 10) ≤ 9
  by_cases h : g / 4 % 2 = 1 <;> simp [carry_eq, h, e, hue_ok, this] <;> simp [dg, pt, spin, h, Nat.div_div_eq_div_mul, f _ a, f _ b]

theorem den_adjoin (h : w ≤ f) (a : extent f 0 w ≤ cx) (b : extent f 1 w ≤ cy) (l : cx ≤ 9 ∧ cy ≤ 9) :
    den (adjoin f cx cy g w v) = star (move cx cy g (den w)) * den v := by
  induction f using Nat.strong_induction_on generalizing w v with | _ f ih =>
  --> ih : ∀ m < f, ∀ {w v : ℕ}, w ≤ m → extent m 0 w ≤ cx → extent m 1 w ≤ cy → den (adjoin m cx cy g w v) = star ((move cx cy g) (den w)) * den v
  rw [adjoin_eq]
  --> ⊢ den (if f = 0 ∨ w < 2 then w * v else adjoin (f - 1) cx cy g (cdr w) (prepend 9 (carry cx cy g (car w)) v)) = …
  split <;> rename_i c
  --> c : f = 0 ∨ w < 2  ⊢ den (w * v) = star ((move cx cy g) (den w)) * den v
  · obtain rfl | rfl := (by omega : w = 0 ∨ w = 1) <;> simp
  --> c : ¬(f = 0 ∨ w < 2)  ⊢ den (adjoin (f - 1) cx cy g (cdr w) …) = …
  rw [extent_eq, if_neg c, max_le_iff] at a b
  --> a : (if 0 = 0 then car w / 160 else car w / 16) % 10 ≤ cx ∧ extent (f - 1) 0 (cdr w) ≤ cx
  --> b : (if 1 = 0 then car w / 160 else car w / 16) % 10 ≤ cy ∧ extent (f - 1) 1 (cdr w) ≤ cy
  have n := mt Or.inr c
  --> n : ¬w < 2
  have := cdr_lt n
  --> this : cdr w < w
  have k := dg_carry (g := g) a.1 b.1 l
  --> k : carry cx cy g (car w) < 1600 ∧ dg (carry cx cy g (car w)) = star ((move cx cy g) (dg (car w)))
  simp [ih (f - 1) (by omega) (by omega) a.2 b.2, den_prepend k.1, k.2, den_big n, mul_assoc]

theorem extent_le : extent f d w ≤ 9 := by
  induction f generalizing w <;> rw [extent_eq]; /-> ⊢ (if 0 = 0 ∨ w < 2 then 0 else max ((if d = 0 then car w / 160 else car w / 16) % 10) (extent (0 - 1) d (cdr w))) ≤ 9 -/ simp
  --> a✝ : ∀ {w : ℕ}, extent n✝ d w ≤ 9
  --> ⊢ (if n✝ + 1 = 0 ∨ w < 2 then 0 else max ((if d = 0 then car w / 160 else car w / 16) % 10) (extent (n✝ + 1 - 1) d (cdr w))) ≤ 9
  split; simp; /-> h✝ : ¬(n✝ + 1 = 0 ∨ w < 2)  ⊢ max ((if d = 0 then car w / 160 else car w / 16) % 10) (extent (n✝ + 1 - 1) d (cdr w)) ≤ 9 -/ exact max_le (by omega) (by apply_assumption)

theorem den_mirrored (l : cx ≤ 9 ∧ cy ≤ 9) : den (mirrored cx cy g w v) = star (move (max cx (extent w 0 w)) (max cy (extent w 1 w)) g (den w)) * den v := by
  rw [mirrored_eq, den_adjoin] <;> simp [l, extent_le]

@[simp] theorem den_adjMul : den (adjMul w v) = star (den w) * den v := by
  rw [adjMul, den_adjoin le_rfl extent_le extent_le (by simp), move, show tint (0 / 8 % 6) = 1 by decide, show spin 9 9 0 = 1 from rfl,
    (sym 1 1).injective (sym_mul 1 1 1 1 (den w))]

theorem den_canon (s : Sym Λ) : Λ (den (canon w)) = Λ (den w) := by
  simp only [canon_eq]
  split_ifs <;> simp [den_mirrored, s.adj, move_inv s]

theorem signed_pow (n x) : signed n x = (-1) ^ n * x := by rw [signed_eq, ← sign_mod]; /-> ⊢ (if n % 2 = 0 then x else -x) = (-1) ^ (n % 2) * x -/ cases n.mod_two_eq_zero_or_one <;> simp [*]

theorem sum_fills (h : w ≤ f) : ∑ e ∈ range (nfills f w), (-1 : ℝ) ^ fillSign f w e • den (filled f w e) = den w := by
  induction f using Nat.strong_induction_on generalizing w with | _ f ih =>
  --> ih : ∀ m < f, ∀ {w : ℕ}, w ≤ m → ∑ e ∈ range (nfills m w), (-1) ^ fillSign m w e • den (filled m w e) = den w
  simp only [nfills_eq f, fillSign_eq f, filled_eq f]
  by_cases c : f = 0 ∨ w < 2
  --> c : f = 0 ∨ w < 2  ⊢ (long)
  · obtain rfl | rfl := (by omega : w = 0 ∨ w = 1) <;> simp
  --> c : ¬(f = 0 ∨ w < 2)  ⊢ (long)
  have := cdr_lt (mt .inr c)
  --> this : cdr w < w  ⊢ (long)
  simp only [if_neg (mt Or.inl c)]
  rw [den_big (mt .inr c), ← ih (f - 1) (by omega) (by omega), mul_sum]
  by_cases e : car w % 16 = 0; swap; /-> e : ¬car w % 16 = 0  ⊢ (long) -/ simp [e, c, -Order.lt_two_iff]
  --> e : car w % 16 = 0  ⊢ (long)
  have a k (l : k < 4) : dg (car w + 5 * k) = E (pt (car w / 16)) (qOf k) (qOf k) := congr(E (pt $(by omega)) (qOf $(by interval_cases k <;> omega)) (qOf $(by omega)))
  simp only [c, e, if_true, if_false, sum_grid, grid_eq, apply_ite den, den_cons, a _ (Fin.isLt _), show dg (car w) = _ from a 0 (by simp)]
  --> ⊢ (∑ x ∈ range (nfills (f - 1) (cdr w)), ∑ x_1, (-1) ^ (fillSign (f - 1) (cdr w) x + min (↑x_1) 1) • if ↑x_1 = 0 then den (filled (f - 1) (cdr w) x) else E (pt (car w / 16)) (qOf ↑x_1) (qOf ↑x_1) * den (filled (f - 1) (cdr w) x)) = ∑ x ∈ range (nfills (f - 1) (cdr w)), E (pt (car w / 16)) (qOf 0) (qOf 0) * (-1) ^ fillSign (f - 1) (cdr w) x • den (filled (f - 1) (cdr w) x)
  refine sum_congr rfl fun i _ => ?_
  --> i : ℕ;  x✝ : i ∈ range (nfills (f - 1) (cdr w))
  --> ⊢ (∑ x, (-1) ^ (fillSign (f - 1) (cdr w) i + min (↑x) 1) • if ↑x = 0 then den (filled (f - 1) (cdr w) i) else E (pt (car w / 16)) (qOf ↑x) (qOf ↑x) * den (filled (f - 1) (cdr w) i)) = E (pt (car w / 16)) (qOf 0) (qOf 0) * (-1) ^ fillSign (f - 1) (cdr w) i • den (filled (f - 1) (cdr w) i)
  simp [Fin.sum_univ_succ, qOf, hole_eq, num, pow_succ, sub_mul, add_mul]; module

theorem contracts (s : Sym Λ) (w Y) : Λ (star (den w * Y) * (den w * Y)) ≤ Λ (star Y * Y) := by
  fun_induction den with
  --> h : w < 2  ⊢ Λ (star (↑w * Y) * (↑w * Y)) ≤ Λ (star Y * Y)
  | case1 w h => interval_cases w <;> simp [s.pos]
  | case2 w h ih =>
    --> h : ¬w < 2;  ih : Λ (star (den (cdr w) * Y) * (den (cdr w) * Y)) ≤ Λ (star Y * Y)
    --> ⊢ Λ (star (dg (car w) * den (cdr w) * Y) * (dg (car w) * den (cdr w) * Y)) ≤ Λ (star Y * Y)
    grw [← ih, resolve (pt (car w / 16)) _ (den _ * Y), map_sum, ← single_le_sum (a := qOf (car w % 4)) _ (mem_univ _)]
    --> ⊢ … ≤ Λ (star (den (cdr w) * Y) * E (pt (car w / 16)) (qOf (car w % 4)) none * (E (pt (car w / 16)) none (qOf (car w % 4)) * (den (cdr w) * Y)))
    · simp [dg, mul_assoc]
    --> ⊢ ∀ i ∈ univ, 0 ≤ Λ (star (den (cdr w) * Y) * E (pt (car w / 16)) i none * (E (pt (car w / 16)) none i * (den (cdr w) * Y)))
    exact fun i _ => by simpa only [star_mul, star_E] using s.pos (E (pt (car w / 16)) none i * (den (cdr w) * Y))

theorem flanked (s : Sym Λ) (w X Y) {a b : ℝ} (p : 0 < a) (q : 0 < b) :
    |Λ (star X * (den w * Y))| ≤ b / a / 2 * Λ (star X * X) + a / b / 2 * Λ (star Y * Y) := by
  grw [← contracts s w Y]
  --> ⊢ |Λ (star X * (den w * Y))| ≤ b / a / 2 * Λ (star X * X) + a / b / 2 * Λ (star (den w * Y) * (den w * Y))
  generalize den w * Y = Z
  --> Z : 𝕆  ⊢ |Λ (star X * Z)| ≤ b / a / 2 * Λ (star X * X) + a / b / 2 * Λ (star Z * Z)
  have c (a : ℝ) := s.pos (b • X + a • Z)
  --> c : ∀ (a : ℝ), 0 ≤ Λ (star (b • X + a • Z) * (b • X + a • Z))
  simp [mul_add, add_mul, ← s.adj (star Z * X)] at c
  --> c : ∀ (a : ℝ), 0 ≤ b * (b * Λ (star X * X)) + b * (a * Λ (star X * Z)) + (a * (b * Λ (star X * Z)) + a * (a * Λ (star Z * Z)))
  rw [abs_le]; field_simp
  --> ⊢ -(b ^ 2 * Λ (star X * X) + a ^ 2 * Λ (star Z * Z)) ≤ b * a * 2 * Λ (star X * Z) ∧ b * a * 2 * Λ (star X * Z) ≤ b ^ 2 * Λ (star X * X) + a ^ 2 * Λ (star Z * Z)
  exact ⟨by linarith [c a], by linarith [c (-a)]⟩

theorem stage {U N cnt code key} (h : listed U N cnt code key) (W : ℕ → ℕ) (w : ∀ t < N, key t = W (code t)) (z : key N = 0) (F S : ℕ → ℝ) (o : F 0 = 0) (c : ℕ → ℕ → ℝ)
    (e : ∀ t < N, (S t - if t = 0 ∨ key (t - 1) ≠ key t then 0 else S (t - 1)) * F (key t) = c (code t / 65536) (code t % 65536)) :
    ∑ t ∈ range N, (if key t = key (t + 1) then 0 else S t * F (key t)) = ∑ u ∈ range U, ∑ e ∈ range (cnt u), c u e := by
  trans ∑ t ∈ range N, c (code t / 65536) (code t % 65536)
  --> ⊢ … = ∑ t ∈ range N, c (code t / 65536) (code t % 65536)
  · have := sum_range_sub (fun t => (if t = 0 ∨ key (t - 1) ≠ key t then 0 else S (t - 1)) * F (key t)) N
    --> this : ∑ i ∈ range N, ((if i + 1 = 0 ∨ key (i + 1 - 1) ≠ key (i + 1) then 0 else S (i + 1 - 1)) * F (key (i + 1)) - (if i = 0 ∨ key (i - 1) ≠ key i then 0 else S (i - 1)) * F (key i)) = (if N = 0 ∨ key (N - 1) ≠ key N then 0 else S (N - 1)) * F (key N) - (if 0 = 0 ∨ key (0 - 1) ≠ key 0 then 0 else S (0 - 1)) * F (key 0)
    rw [← sub_eq_zero, ← sum_sub_distrib, ← neg_eq_zero, ← sum_neg_distrib]
    --> ⊢ ∑ x ∈ range N, -((if key x = key (x + 1) then 0 else S x * F (key x)) - c (code x / 65536) (code x % 65536)) = 0
    refine (sum_congr rfl fun t m => ?_).trans (this.trans (by simp [z, o]))
    --> t : ℕ;  m : t ∈ range N
    --> ⊢ -((if key t = key (t + 1) then 0 else S t * F (key t)) - c (code t / 65536) (code t % 65536)) = (if t + 1 = 0 ∨ key (t + 1 - 1) ≠ key (t + 1) then 0 else S (t + 1 - 1)) * F (key (t + 1)) - (if t = 0 ∨ key (t - 1) ≠ key t then 0 else S (t - 1)) * F (key t)
    rw [← e t (mem_range.1 m), sub_mul]
    --> ⊢ -(… - (S t * F (key t) - …)) = (if t + 1 = 0 ∨ key (t + 1 - 1) ≠ key (t + 1) then 0 else S (t + 1 - 1)) * F (key (t + 1)) - (if t = 0 ∨ key (t - 1) ≠ key t then 0 else S (t - 1)) * F (key t)
    by_cases k : key (t + 1) = key t
    --> k : key (t + 1) = key t
    exacts [by simp [k], by simp [Ne.symm k]]
  --> ⊢ ∑ t ∈ range N, c (code t / 65536) (code t % 65536) = ∑ u ∈ range U, ∑ e ∈ range (cnt u), c u e
  have m : StrictMonoOn (fun t => toLex (key t, code t)) (Set.Iio N) := strictMonoOn_of_lt_add_one Set.ordConnected_Iio fun t _ l k =>
    Prod.Lex.lt_iff.2 ((h.2 t l).2.2.resolve_left (not_le.2 k))
  let φ t : (_ : ℕ) × ℕ := ⟨code t / 65536, code t % 65536⟩
  have a : Set.MapsTo φ (range N) ((range U).sigma fun u => range (cnt u)) := fun t l => by simp [φ, h.2 t (mem_range.1 l)]
  have i : Set.InjOn φ (range N) := fun s k t l e => by
    --> s : ℕ;  k : s ∈ ↑(range N);  t : ℕ;  l : t ∈ ↑(range N);  e : φ s = φ t  ⊢ s = t
    have : code s = code t := by simp [φ] at e; /-> e : code s / 65536 = code t / 65536 ∧ code s % 65536 = code t % 65536 -/ omega
    exact m.injOn (mem_range.1 k) (mem_range.1 l) (by simp [w _ (mem_range.1 k), w _ (mem_range.1 l), this])
  rw [sum_sigma']
  --> ⊢ … = ∑ x ∈ (range U).sigma fun u => range (cnt u), c x.fst x.snd
  exact sum_nbij φ a i (surjOn_of_injOn_of_card_le _ a i (by simp [h.1])) fun _ _ => rfl

end
end Word
end Dimer
end

section -- A.Sos

set_option backward.isDefEq.respectTransparency false
namespace Dimer.Word
noncomputable section
open Finset Numerics
variable [Geo] {Λ : 𝕆 →ₗ[ℝ] ℝ}

theorem remainder (s : Sym Λ) : ∑ t ∈ range twoN, (if twoKey t = twoKey (t + 1) then 0 else twoSum t * Λ (den (twoKey t))) = ∑ u ∈ range 8270, Λ (row u) := by
  have z w (c : ℝ) : (if w = 0 then 0 else c) * Λ (den w) = c * Λ (den w) := by split <;> simp [*]
  simp only [row, map_sum, map_smul]
  --> ⊢ … = ∑ x ∈ range 8270, ∑ x_1 ∈ range (oneCount x), oneCoef x x_1 • Λ (den (oneWord x x_1))
  rw [stage ck_two (fun c => canon (twoWord (c / 65536) (c % 65536))) _ _ (Λ <| den ·) _ _ fun u e => twoCoef u e * Λ (den (twoWord u e)),
    ← stage ck_one (fun c => canon (oneWord (c / 65536) (c % 65536))) _ _ (Λ <| den ·) oneSum]
  --> ⊢ ∑ u ∈ range oneN, ∑ e ∈ range (twoCount u), twoCoef u e * Λ (den (twoWord u e)) = ∑ t ∈ range oneN, if oneKey t = oneKey (t + 1) then 0 else oneSum t * Λ (den (oneKey t))
  · refine sum_congr rfl fun u _ => ?_
    --> u : ℕ;  x✝ : u ∈ range oneN
    --> ⊢ … = if oneKey u = oneKey (u + 1) then 0 else oneSum u * Λ (den (oneKey u))
    rw [twoCount_eq, ← sum_fills (w := oneKey u) le_rfl]
    --> ⊢ ∑ e ∈ range (if oneKey u = oneKey (u + 1) then 0 else nfills (oneKey u) (oneKey u)), twoCoef u e * Λ (den (twoWord u e)) = if oneKey u = oneKey (u + 1) then 0 else oneSum u * Λ (∑ e ∈ range (nfills (oneKey u) (oneKey u)), (-1) ^ fillSign (oneKey u) (oneKey u) e • den (filled (oneKey u) (oneKey u) e))
    split <;> simp [twoCoef, twoWord, signed_pow, mul_sum, mul_assoc, mul_left_comm]
  --> ⊢ Λ (den 0) = 0
  all_goals first
    | intro t l; rw [oneSum_eq t, add_sub_cancel_right, oneTerm_eq, z]; simp [oneKey_eq, l, oneCanon_eq, den_canon s]
    | intro t l; rw [twoSum_eq t, add_sub_cancel_right, twoTerm_eq, z]; simp [twoKey_eq, l, twoCanon_eq, den_canon s]
    | simp +contextual [oneKey_eq, twoKey_eq, oneCanon_eq, twoCanon_eq]

theorem paid (s : Sym Λ) : Λ (row 8269) ≤ ∑ u ∈ range 8270, Λ (row u) := by
  obtain ⟨-, a, b, c⟩ := ck_sos
  --> a : ∀ t < twoN, twoKey t = twoKey (t + 1) ∨ adjMul (proj (flank (t * 2))) (adjMul (adjMul (twoKey t) 1) (proj (flank (t * 2 + 1)))) = twoKey t ∧ ∀ b < 2, flank (t * 2 + b) < 262144 ∧ (flank (t * 2 + b) = 0 ∨ slot (flank (t * 2 + b)) ≠ 0)
  --> b : ∀ i < 262144, i ≠ 0 ∧ slot i = 0 ∨ slot i < nreserve ∧ canon (adjMul (proj i) (proj i)) = canon (adjMul (reserve (slot i)) (reserve (slot i)))
  --> c : ∀ k < nreserve, 0 < sos 2 k ∧ (∑ q ∈ range (twoN * 2), if payer q = k then owed (q / 2) (q % 2) else 0) ≤ sos 1 k
  let R k := Λ (star (den (reserve k)) * den (reserve k))
  trans -∑ k ∈ range nreserve, sos 1 k * R k
  --> ⊢ Λ (row 8269) ≤ -∑ k ∈ range nreserve, sos 1 k * R k
  · simp [row, oneCount_eq, oneCoef_eq, oneWord_eq, R]
  --> ⊢ -∑ k ∈ range nreserve, sos 1 k * R k ≤ ∑ u ∈ range 8270, Λ (row u)
  grw [← remainder s, ← sum_le_sum fun k m => mul_le_mul_of_nonneg_right (c k (mem_range.1 m)).2 (a := R k) (s.pos _)]
  --> ⊢ -∑ i ∈ range nreserve, (∑ q ∈ range (twoN * 2), if payer q = i then owed (q / 2) (q % 2) else 0) * R i ≤ ∑ t ∈ range twoN, if twoKey t = twoKey (t + 1) then 0 else twoSum t * Λ (den (twoKey t))
  simp only [sum_mul, ite_mul, zero_mul]
  --> ⊢ (-∑ x ∈ range nreserve, ∑ x_1 ∈ range (twoN * 2), if payer x_1 = x then owed (x_1 / 2) (x_1 % 2) * R x else 0) ≤ …
  rw [sum_comm, sum_grid, ← sum_neg_distrib]
  --> ⊢ (∑ x ∈ range twoN, -∑ k, ∑ x_1 ∈ range nreserve, if payer (x * 2 + ↑k) = x_1 then owed ((x * 2 + ↑k) / 2) ((x * 2 + ↑k) % 2) * R x_1 else 0) ≤ …
  refine sum_le_sum fun t m => ?_
  --> t : ℕ;  m : t ∈ range twoN
  --> ⊢ (-∑ k, ∑ x ∈ range nreserve, if payer (t * 2 + ↑k) = x then owed ((t * 2 + ↑k) / 2) ((t * 2 + ↑k) % 2) * R x else 0) ≤ …
  simp only [sum_ite_eq, grid_eq]
  --> ⊢ (-∑ x, if payer (t * 2 + ↑x) ∈ range nreserve then owed t ↑x * R (payer (t * 2 + ↑x)) else 0) ≤ …
  split <;> rename_i n; /-> n : twoKey t = twoKey (t + 1)  ⊢ (-∑ x, if payer (t * 2 + ↑x) ∈ range nreserve then owed t ↑x * R (payer (t * 2 + ↑x)) else 0) ≤ 0 -/ simp [payer_eq, grid_eq, n]
  --> n : ¬twoKey t = twoKey (t + 1)  ⊢ … ≤ twoSum t * Λ (den (twoKey t))
  obtain ⟨e, a⟩ := (a t (mem_range.1 m)).resolve_left n
  --> e : adjMul (proj (flank (t * 2))) (adjMul (adjMul (twoKey t) 1) (proj (flank (t * 2 + 1)))) = twoKey t
  --> a : ∀ b < 2, flank (t * 2 + b) < 262144 ∧ (flank (t * 2 + b) = 0 ∨ slot (flank (t * 2 + b)) ≠ 0)
  have k (i : Fin 2) : payer (t * 2 + i) < nreserve ∧ R (payer (t * 2 + i)) = Λ (star (den (proj (flank (t * 2 + i)))) * den (proj (flank (t * 2 + i)))) := by
    have := a i i.2
    --> this : flank (t * 2 + ↑i) < 262144 ∧ (flank (t * 2 + ↑i) = 0 ∨ slot (flank (t * 2 + ↑i)) ≠ 0)
    simpa [payer_eq, grid_eq, n, den_canon s] using (b _ this.1).resolve_left (by omega) |>.imp_right (congrArg (Λ <| den ·) ·.symm)
  have p i := (c _ (k i).1).1
  --> p : ∀ (i : Fin 2), 0 < sos 2 (payer (t * 2 + ↑i))
  have f := flanked s (twoKey t) (den (proj (flank (t * 2)))) (den (proj (flank (t * 2 + 1)))) (p 0) (p 1)
  --> f : |Λ (star (den (proj (flank (t * 2)))) * (den (twoKey t) * den (proj (flank (t * 2 + 1)))))| ≤ sos 2 (payer (t * 2 + ↑1)) / sos 2 (payer (t * 2 + ↑0)) / 2 * Λ (star (den (proj (flank (t * 2)))) * den (proj (flank (t * 2)))) + sos 2 (payer (t * 2 + ↑0)) / sos 2 (payer (t * 2 + ↑1)) / 2 * Λ (star (den (proj (flank (t * 2 + 1)))) * den (proj (flank (t * 2 + 1))))
  apply congrArg den at e
  --> e : den (adjMul (proj (flank (t * 2))) (adjMul (adjMul (twoKey t) 1) (proj (flank (t * 2 + 1))))) = den (twoKey t)
  simp only [mem_range, k, if_true, owed_eq]
  --> ⊢ -∑ x, (if adjMul (twoKey t) (twoKey t) = twoKey t then max (-twoSum t) 0 else |twoSum t|) * sos 2 (payer (t * 2 + (1 - ↑x))) / sos 2 (payer (t * 2 + ↑x)) / ↑2 * Λ (star (den (proj (flank (t * 2 + ↑x)))) * den (proj (flank (t * 2 + ↑x)))) ≤ twoSum t * Λ (den (twoKey t))
  generalize u : ite (adjMul _ _ = _) _ |twoSum t| = r
  --> r : ℝ;  u : (if adjMul (twoKey t) (twoKey t) = twoKey t then max (-twoSum t) 0 else |twoSum t|) = r
  --> ⊢ -∑ x, r * sos 2 (payer (t * 2 + (1 - ↑x))) / sos 2 (payer (t * 2 + ↑x)) / ↑2 * … ≤ twoSum t * Λ (den (twoKey t))
  have : 0 ≤ r ∧ -twoSum t * Λ (den (twoKey t)) ≤ r * |Λ (den (twoKey t))| := by
    rw [← u]; split <;> rename_i h
    --> h : adjMul (twoKey t) (twoKey t) = twoKey t
    --> ⊢ 0 ≤ max (-twoSum t) 0 ∧ -twoSum t * Λ (den (twoKey t)) ≤ max (-twoSum t) 0 * |Λ (den (twoKey t))|
    · exact ⟨by simp, mul_le_mul (by simp) (le_abs_self _) (by rw [← h]; simp [s.pos]) (by simp)⟩
    --> h : ¬adjMul (twoKey t) (twoKey t) = twoKey t
    --> ⊢ 0 ≤ |twoSum t| ∧ -twoSum t * Λ (den (twoKey t)) ≤ |twoSum t| * |Λ (den (twoKey t))|
    simp [← abs_mul, neg_le_abs]
  simp at e
  --> e : star (den (proj (flank (t * 2)))) * (den (twoKey t) * den (proj (flank (t * 2 + 1)))) = den (twoKey t)
  simp [e] at f ⊢
  --> f : |Λ (den (twoKey t))| ≤ sos 2 (payer (t * 2 + 1)) / sos 2 (payer (t * 2)) / 2 * … + sos 2 (payer (t * 2)) / sos 2 (payer (t * 2 + 1)) / 2 * …
  --> ⊢ -(r * sos 2 (payer (t * 2)) / sos 2 (payer (t * 2 + 1)) / 2 * Λ (star (den (proj (flank (t * 2 + 1)))) * den (proj (flank (t * 2 + 1))))) ≤ twoSum t * Λ (den (twoKey t)) + r * sos 2 (payer (t * 2 + 1)) / sos 2 (payer (t * 2)) / 2 * Λ (star (den (proj (flank (t * 2)))) * den (proj (flank (t * 2))))
  linear_combination this.2 + mul_le_mul_of_nonneg_left f this.1

theorem flipBy_mul (g h O) : flipBy g (flipBy h O) = flipBy (g ^^^ h) O := by
  have : ∀ g h : Fin 8, let f (g : Fin 8) : ℕ := g % 4 + g / 4 * 24; tint (f g / 8 % 6) * tint (f h / 8 % 6) = tint (f (g ^^^ h) / 8 % 6) ∧ f g / 4 % 2 = 0 ∧
    (f (g ^^^ h) % 2 = 1 ↔ ¬(f g % 2 = 1 ↔ f h % 2 = 1)) ∧ (f (g ^^^ h) / 2 % 2 = 1 ↔ ¬(f g / 2 % 2 = 1 ↔ f h / 2 % 2 = 1)) := by kdecide
  have f {a b d} (h : d % 2 = 1 ↔ ¬(a % 2 = 1 ↔ b % 2 = 1)) c x : fl c a (fl c b x) = fl c d x := by simp only [fl, h]; clear this; /-> ⊢ (if a % 2 = 1 then Equiv.subLeft ↑c else 1) ((if b % 2 = 1 then Equiv.subLeft ↑c else 1) x) = (if ¬(a % 2 = 1 ↔ b % 2 = 1) then Equiv.subLeft ↑c else 1) x -/ split <;> split <;> simp [*]
  refine (sym_mul ..).trans congr(sym $(Equiv.ext fun x => ?_) $((this g h).1) O)
  --> x : Pt
  --> ⊢ (spin 9 8 (↑g % 4 + ↑g / 4 * 24) * spin 9 8 (↑h % 4 + ↑h / 4 * 24)) x = (spin 9 8 (↑(g ^^^ h) % 4 + ↑(g ^^^ h) / 4 * 24)) x
  simp only [spin, (this _ 0).2.1]
  exact Prod.ext (f (this g h).2.2.2 _ _) (f (this g h).2.2.1 _ _)

theorem form_ok (s : Sym Λ) {c} (l : c < 8) (X Y) : form Λ c X Y = form Λ c Y X ∧ 0 ≤ form Λ c X X := by
  have t : ∀ c < 8, ∀ g h : Fin 8, g ^^^ (g ^^^ h) = h ∧ 0 ^^^ h = h ∧ g ^^^ g = 0 ∧ bitdot c ↑(g ^^^ h) % 2 = (bitdot c g + bitdot c h) % 2 := by kdecide
  have a g X Y : Λ (star X * flipBy g Y) = Λ (star (flipBy g X) * Y) := by
    have : flipBy g (flipBy g Y) = Y := (flipBy 0).injective (by simp only [flipBy_mul, t c l g 0])
    rw [← this, ← move_inv s (_ * _)]; nth_rw 1 [this]; rw [map_mul, sym_star]; /-> ⊢ Λ (star ((sym (spin ?m.139 ?m.140 ?m.141) (tint (?m.141 / 8 % 6))) X) * (move ?m.139 ?m.140 ?m.141) ((flipBy g) Y)) = Λ (star ((flipBy g) X) * (flipBy g) ((flipBy g) Y)) -/ rfl
  refine ⟨sum_congr rfl fun g _ => by rw [← a, ← s.adj]; simp, ?_⟩
  --> ⊢ 0 ≤ form Λ c X X
  have b (g : Fin 8) : ∑ h : Fin 8, (-1) ^ bitdot c g * ((-1) ^ bitdot c h * Λ (star (flipBy h X) * flipBy g X)) = form Λ c X X :=
    sum_invol (g ^^^ ·) fun h _ => ⟨mem_univ _, (t c l g h).1, by rw [a, flipBy_mul, ← mul_assoc, ← pow_add, ← sign_mod, ← (t c l g h).2.2.2, sign_mod]⟩
  have := s.pos (∑ g : Fin 8, (-1 : ℝ) ^ bitdot c g • flipBy g X)
  --> this : 0 ≤ Λ (star (∑ g, (-1) ^ bitdot c ↑g • (flipBy g) X) * ∑ g, (-1) ^ bitdot c ↑g • (flipBy g) X)
  rw [mul_sum] at this
  --> this : 0 ≤ Λ (∑ i, star (∑ g, (-1) ^ bitdot c ↑g • (flipBy g) X) * (-1) ^ bitdot c ↑i • (flipBy i) X)
  simpa [sum_mul, mul_sum, b] using this

theorem gram_sum (r s) : gram r s = ∑ k ∈ range 1024, root r k * root s k := by
  rw [show gram r s = gramOf r s by simp +contextual [gram_eq, grams_eq]]
  --> ⊢ gramOf r s = ∑ k ∈ range 1024, root r k * root s k
  simp only [root, ite_zero_mul_ite_zero, ← sum_filter, gramOf_eq]
  push_cast
  rw [← sum_sub_distrib, sum_div]
  refine sum_congr (by ext; simp; omega) fun k _ => ?_
  --> k : ℕ;  x✝ : k ∈ {a ∈ range 1024 | a < facLen r ∧ a < facLen s}
  --> ⊢ (↑(Numerics.fac (facAt r + k) / 2) * ↑(Numerics.fac (facAt s + k) / 2) * ↑((Numerics.fac (facAt r + k) + Numerics.fac (facAt s + k) + 1) % 2) - ↑(Numerics.fac (facAt r + k) / 2) * ↑(Numerics.fac (facAt s + k) / 2) * ↑((Numerics.fac (facAt r + k) + Numerics.fac (facAt s + k) + 0) % 2)) / 4611686018427387904 = sv (Numerics.fac (facAt r + k)) * 2 ^ 21 * (sv (Numerics.fac (facAt s + k)) * 2 ^ 21)
  generalize Numerics.fac (facAt r + k) = a, Numerics.fac (facAt s + k) = b
  --> a b : ℕ
  --> ⊢ (↑(a / 2) * ↑(b / 2) * ↑((a + b + 1) % 2) - ↑(a / 2) * ↑(b / 2) * ↑((a + b + 0) % 2)) / 4611686018427387904 = sv a * 2 ^ 21 * (sv b * 2 ^ 21)
  rcases a.mod_two_eq_zero_or_one with x | x <;> rcases b.mod_two_eq_zero_or_one with y | y <;> simp [sv_eq, Nat.add_mod, x, y] <;> ring

theorem squares (s : Sym Λ) : ∑ u ∈ range 8192, Λ (row u) ≤ 0 := by
  rw [sum_grid _ 4 2048]
  --> ⊢ ∑ i ∈ range 4, ∑ k, Λ (row (i * 2048 + ↑k)) ≤ 0
  refine sum_nonpos fun b m => ?_
  --> b : ℕ;  m : b ∈ range 4  ⊢ ∑ k, Λ (row (b * 2048 + ↑k)) ≤ 0
  let F c i j := gram ((b * 2048 + j) * 8 + c) ((b * 2048 + i) * 8 + c) * form Λ c (den (basis (b * 2048 + j))) (den (basis (b * 2048 + i)))
  have a (i : Fin 2048) : Λ (row (b * 2048 + i)) = -∑ c ∈ range 8, ∑ j ∈ range (i + 1), (if j = i then 1 else 2 : ℕ) * F c i j := by
    have l : b * 2048 + i < 8192 := by simp at m; /-> m : b < 4 -/ omega
    simp only [row, oneCount_eq, oneCoef_eq, oneWord_eq, l, if_true, grid_eq, F, form]
    split <;> rename_i e; /-> e : basis (b * 2048 + ↑i) = 0  ⊢ (long) -/ simp [e]
    --> e : ¬basis (b * 2048 + ↑i) = 0  ⊢ (long)
    rw [sum_comm, sum_grid, map_sum, ← sum_neg_distrib]
    refine sum_congr rfl fun j k => ?_
    --> j : ℕ;  k : j ∈ range (↑i + 1)  ⊢ (long)
    have x g : (j * 8 + g) % 4 = g % 4 := by omega
    simp only [grid_eq, x, den_mirrored (cx := 9) (cy := 8) (by simp), max_eq_left extent_le, max_eq_left (ck_sos.1 (b * 2048 + j) (by simp at k; /-> k : j ≤ ↑i  ⊢ b * 2048 + j < 8192 -/ omega)),
      map_sum, map_smul, signed_pow, smul_eq_mul, neg_mul, sum_neg_distrib, sum_mul, mul_sum, flipBy, neg_inj]
    exact sum_comm.trans (sum_congr rfl fun _ _ => sum_congr rfl fun _ _ => by ring)
  simp only [a, sum_neg_distrib, neg_nonpos]
  --> ⊢ 0 ≤ ∑ x, ∑ c ∈ range 8, ∑ j ∈ range (↑x + 1), ↑(if j = ↑x then 1 else 2) * F c (↑x) j
  refine (sum_nonneg fun c l => ?_).trans sum_comm.le
  --> c : ℕ;  l : c ∈ range 8  ⊢ 0 ≤ ∑ y, ∑ j ∈ range (↑y + 1), ↑(if j = ↑y then 1 else 2) * F c (↑y) j
  have o := form_ok s (mem_range.1 l)
  --> o : ∀ (X Y : 𝕆), form Λ c X Y = form Λ c Y X ∧ 0 ≤ form Λ c X X
  have e i j : F c i j = F c j i := by simp only [F, gram_sum, (o _ _).1, mul_comm]
  have t n : ∑ i : Fin n, ∑ j ∈ range (i + 1), (if j = i then 1 else 2 : ℕ) * F c i j = ∑ i ∈ range n, ∑ j ∈ range n, F c i j := by
    induction n with | zero => rfl | succ n ih => ?_
    --> ih : ∑ i, ∑ j ∈ range (↑i + 1), ↑(if j = ↑i then 1 else 2) * F c (↑i) j = ∑ i ∈ range n, ∑ j ∈ range n, F c i j
    --> ⊢ … = ∑ i ∈ range (n + 1), ∑ j ∈ range (n + 1), F c i j
    simp only [Fin.sum_univ_castSucc, Fin.val_castSucc, ih]
    --> ⊢ ∑ i ∈ range n, ∑ j ∈ range n, F c i j + ∑ j ∈ range (↑(Fin.last n) + 1), ↑(if j = ↑(Fin.last n) then 1 else 2) * F c (↑(Fin.last n)) j = …
    simp [sum_range_succ, sum_add_distrib, ← mul_sum, e n, sum_ite_of_false fun _ m => (mem_range.1 m).ne]; /-> ⊢ … + (2 * ∑ i ∈ range n, F c i n + F c n n) = ∑ i ∈ range n, ∑ j ∈ range n, F c i j + ∑ i ∈ range n, F c i n + (∑ i ∈ range n, F c i n + F c n n) -/ ring
  simp only [t]
  --> ⊢ 0 ≤ ∑ i ∈ range 2048, ∑ j ∈ range 2048, F c i j
  simp only [F, gram_sum, sum_mul]
  --> ⊢ 0 ≤ ∑ x ∈ range 2048, ∑ x_1 ∈ range 2048, ∑ i ∈ range 1024, root ((b * 2048 + x_1) * 8 + c) i * root ((b * 2048 + x) * 8 + c) i * form Λ c (den (basis (b * 2048 + x_1))) (den (basis (b * 2048 + x)))
  refine (sum_nonneg fun k _ => (o (∑ i ∈ range 2048, root ((b * 2048 + i) * 8 + c) k • den (basis (b * 2048 + i))) 0).2.trans_eq ?_).trans sum_comm_cycle.ge
  --> k : ℕ;  x✝ : k ∈ range 1024
  --> ⊢ form Λ c (∑ i ∈ range 2048, root ((b * 2048 + i) * 8 + c) k • den (basis (b * 2048 + i))) (∑ i ∈ range 2048, root ((b * 2048 + i) * 8 + c) k • den (basis (b * 2048 + i))) = ∑ x ∈ range 2048, ∑ y ∈ range 2048, root ((b * 2048 + y) * 8 + c) k * root ((b * 2048 + x) * 8 + c) k * form Λ c (den (basis (b * 2048 + y))) (den (basis (b * 2048 + x)))
  simp only [form, mul_sum, map_sum Λ]
  --> ⊢ ∑ x, ∑ i ∈ range 2048, (-1) ^ bitdot c ↑x * Λ (star ((flipBy x) …) * …) = ∑ x ∈ range 2048, ∑ x_1 ∈ range 2048, ∑ i, root ((b * 2048 + x_1) * 8 + c) k * root ((b * 2048 + x) * 8 + c) k * ((-1) ^ bitdot c ↑i * Λ (star ((flipBy i) (den (basis (b * 2048 + x_1)))) * den (basis (b * 2048 + x))))
  simp only [map_sum, star_sum, sum_mul, mul_sum]
  --> ⊢ ∑ x, ∑ x_1 ∈ range 2048, ∑ i ∈ range 2048, (-1) ^ bitdot c ↑x * Λ (star ((flipBy x) (root ((b * 2048 + i) * 8 + c) k • den (basis (b * 2048 + i)))) * root ((b * 2048 + x_1) * 8 + c) k • den (basis (b * 2048 + x_1))) = …
  exact sum_comm_cycle.symm.trans (sum_congr rfl fun _ _ => sum_congr rfl fun _ _ => sum_congr rfl fun _ _ => by simp; ring)

theorem dress_words : ∑ k ∈ range 75, dressCoef (k / 3) • den (dressWord k) = dress tw (pt 44) := by
  let l j := j / 5 * 128 + j % 5 + 903
  have a : nearby ⊆ (range 25).image l := by kdecide
  rw [dress, pairing, sum_tw (fun t y => t • pair _ y) (by simp), sum_subset a (by simp +contextual [mem_nearby, tz, l]; omega), sum_image fun _ _ _ _ => by unfold l; /-> x✝³ : ℕ;  x✝² : x✝³ ∈ ↑(range 25);  x✝¹ : ℕ;  x✝ : x✝¹ ∈ ↑(range 25)  ⊢ x✝³ / 5 * 128 + x✝³ % 5 + 903 = x✝¹ / 5 * 128 + x✝¹ % 5 + 903 → x✝³ = x✝¹ -/ omega,
    sum_grid _ 25 3, eq_sub_iff_add_eq, ← sum_add_distrib, sum_eq_single_of_mem 12 (by simp)]
  --> ⊢ ∑ k, dressCoef ((12 * 3 + ↑k) / 3) • den (dressWord (12 * 3 + ↑k)) + ↑(tz (l 12)) • pair (pt 44) (pt 44 + off (l 12)) = num (pt 44)
  · simp [dressCoef_eq, dressWord_eq, tz, l, tprime, sqdist, num, Fin.sum_univ_three, dg, qOf]; /-> ⊢ E (pt 44) (some ↑1) (some ↑1) = E (pt 44) (some 1) (some 1) -/ rfl
  --> ⊢ ∀ b ∈ range 25, b ≠ 12 → ∑ k, dressCoef ((b * 3 + ↑k) / 3) • den (dressWord (b * 3 + ↑k)) + ↑(tz (l b)) • pair (pt 44) (pt 44 + off (l b)) = 0
  intro j m n
  --> j : ℕ;  m : j ∈ range 25;  n : j ≠ 12
  --> ⊢ ∑ k, dressCoef ((j * 3 + ↑k) / 3) • den (dressWord (j * 3 + ↑k)) + ↑(tz (l j)) • pair (pt 44) (pt 44 + off (l j)) = 0
  have e (c : Fin 3) : den (dressWord (j * 3 + c)) = cr(pt 44, c) * cr(pt 44 + off (l j), c) := by
    have q (n : ℕ) (h : n = c + 1) : qOf n = some c := by simp [qOf, h]
    have a (x y : ℕ) (h : x + 9 = 4 + y) : (x : ZMod Geo.L) = (4 : ℕ) + (y - 9) := by rw [← add_sub_assoc, ← Nat.cast_add, ← h]; /-> ⊢ ↑x = ↑(x + 9) - 9 -/ simp
    simp only [dressWord_eq, grid_eq, n, if_false, den_cons, den_one, mul_one, mem_range] at m ⊢
    --> m : j < 25  ⊢ dg (708 + ↑c * 4) * dg (((j * 3 + ↑c) / 15 * 10 + j % 5) * 16 + 356 + ↑c * 4) = …
    have f (d : ℕ) x (h : pt (d / 16) = x) (k : d % 16 = c * 4 + 4) : dg d = cr(x, c) := by rw [dg, h, q _ (by omega), show d % 4 = 0 by omega]; /-> ⊢ E x (some c) (qOf 0) = cr(x, c) -/ rfl
    rw [f _ (pt 44) (congrArg _ (by omega)) (by omega), f _ (pt 44 + off (l j)) (Prod.ext (a _ _ (by unfold l; omega)) (a _ _ (by unfold l; omega))) (by omega)]
  simp [e, grid_eq, dressCoef_eq, n, signed_pow, tz, show parity (l j) % 2 = j % 2 by unfold parity l; omega, sign_mod, pow_succ, pair, smul_sum, l, mul_div_assoc]

theorem row_bond : row 8267 = (2 : ℝ) • bond (pt 44) (pt 54) := by
  simp [row, oneCount_eq, sum_range_succ, oneCoef_eq, oneWord_eq, genUnit, dg, qOf, signed_eq, bond, Fin.sum_univ_three, gen, coupling, E, mul_add, add_mul, mul_sub, sub_mul]
  module

theorem sos_ok : Above (Geo.L ^ 2 * sos 0 0) (Ham - sos 0 1 • NumSq tw) := above_of_sym (x := pt 44) fun Λ s => by
  --> ⊢ (sos 0 0 + 3 / 4) * Λ 1 + sos 0 1 * Λ (star (dress tw (pt 44)) * dress tw (pt 44)) ≤ Λ (num (pt 44)) + 2 * Λ (bond (pt 44) (pt 44 + (1, 0)))
  have a := paid s
  --> a : Λ (row 8269) ≤ ∑ u ∈ range 8270, Λ (row u)
  have b : ∑ k ∈ range 75, row (8192 + k) = -sos 0 1 • (star (dress tw (pt 44)) * dress tw (pt 44)) := by
    rw [← dress_words, star_sum, sum_mul, smul_sum]
    --> ⊢ ∑ k ∈ range 75, row (8192 + k) = ∑ x ∈ range 75, -sos 0 1 • (star (dressCoef (x / 3) • den (dressWord x)) * ∑ k ∈ range 75, dressCoef (k / 3) • den (dressWord k))
    exact sum_congr rfl fun k m => by simp [row, oneCount_eq, oneCoef_eq, oneWord_eq, show 8192 + k < 8267 by simp at m; omega, mul_sum, smul_sum, smul_smul, mul_assoc, mul_comm (dressCoef (k / 3))]
  have c : row 8268 = num (pt 44) - (sos 0 0 + 3 / 4) • 1 := by
    simp [row, oneCount_eq, sum_range_succ, oneCoef_eq, oneWord_eq, dressWord_eq, dg, qOf, num, Fin.sum_univ_three]; /-> ⊢ E (pt 44) (some 0) (some 0) + E (pt 44) (some ↑1) (some ↑1) + E (pt 44) (some 2) (some 2) + (-sos 0 0 - 0.75) • 1 = E (pt 44) (some 0) (some 0) + E (pt 44) (some 1) (some 1) + E (pt 44) (some 2) (some 2) - (sos 0 0 + 3 / 4) • 1 -/ module
  rw [sum_range_succ, sum_range_succ, sum_range_succ, sum_range_add _ 8192 75, ← map_sum Λ _ (range 75), b, c, row_bond] at a
  --> a : Λ (row 8269) ≤ ∑ x ∈ range 8192, Λ (row x) + Λ (-sos 0 1 • (star (dress tw (pt 44)) * dress tw (pt 44))) + Λ (2 • bond (pt 44) (pt 54)) + Λ (num (pt 44) - (sos 0 0 + 3 / 4) • 1) + Λ (row 8269)
  rw [show pt 44 + (1, 0) = pt 54 by norm_num [pt]]
  --> ⊢ … ≤ Λ (num (pt 44)) + 2 * Λ (bond (pt 44) (pt 54))
  simp at a
  --> a : 0 ≤ ∑ x ∈ range 8192, Λ (row x) + -(sos 0 1 * Λ …) + 2 * Λ (bond (pt 44) (pt 54)) + (Λ (num (pt 44)) - (sos 0 0 + 3 / 4) * Λ 1)
  linarith [squares s]

end
end Word
end Dimer
end

section -- A.Cover

set_option backward.isDefEq.respectTransparency false
namespace Dimer.Mirror
noncomputable section
open Finset Matrix
variable {V : Type} [Fintype V] [DecidableEq V] {M N k : ℕ} [NeZero M] [NeZero N] [NeZero k] {e : ℝ}

theorem ofOp_eq (A : Matrix _ (V → Q) ℝ) : ofOp (ofMat ((2 ^ Fintype.card V : ℝ) • A)) = ∑ τ, pur (Aᵀ τ) := by
  ext f
  --> f : V → Mat  ⊢ ofOp (ofMat (2 ^ Fintype.card V • A)) f = (∑ τ, pur (Aᵀ τ)) f
  rw [ofOp, map_smul, mul_smul_comm, real_inner_smul_left, real_inner_smul_right, ten, ← map_mul, inner_def, ntr_inner, ← mul_assoc, ← mul_pow]
  --> ⊢ (2 * 2) ^ Fintype.card V * ((∑ j, ∑ i, A i j * (kron f * A) i j) / 4 ^ Fintype.card V) = (∑ τ, pur (Aᵀ τ)) f
  norm_num [mul_div_cancel₀]; /-> ⊢ ∑ j, ∑ i, A i j * (kron f * A) i j = ∑ c, pur (Aᵀ c) f -/ rfl

theorem ofOp_mem (X : Op V) : ofOp X ∈ States := by
  simpa using (ofOp_eq ((2 ^ Fintype.card V : ℝ)⁻¹ • ofMat.symm X)).substr (p := (· ∈ States)) (sum_mem fun _ _ => pur_mem _)

theorem pur_eq (ψ : (V → Q) → ℝ) : ∃ X, ofOp X = pur ψ ∧ X * vac = X := by
  refine ⟨_, (ofOp_eq (of (Pi.single (fun _ => none) ψ))ᵀ).trans ?_, ?_⟩
  --> ⊢ ∑ τ, pur ((of (Pi.single (fun x => none) ψ))ᵀᵀ τ) = pur ψ
  · ext f; /-> f : V → Mat  ⊢ (∑ τ, pur ((of (Pi.single (fun x => none) ψ))ᵀᵀ τ)) f = pur ψ f -/ simp [pur, dotProduct, mulVec, Pi.single_apply, ite_apply]
  --> ⊢ ofMat (2 ^ Fintype.card V • (of (Pi.single (fun x => none) ψ))ᵀ) * vac = ofMat (2 ^ Fintype.card V • (of (Pi.single (fun x => none) ψ))ᵀ)
  rw [vac, ten, ← map_mul, kron_single]
  --> ⊢ ofMat (2 ^ Fintype.card V • (of (Pi.single (fun x => none) ψ))ᵀ * single (fun x => none) (fun x => none) 1) = …
  congr 1; ext; /-> i✝ j✝ : V → Q  ⊢ … i✝ j✝ = … i✝ j✝ -/ simp [mul_apply, single, ite_and, Pi.single_apply, ite_apply, eq_comm]

theorem energy_op (X) : energy e (ofOp X) = ⟪X, ham (torus M N) * X⟫ - e * (M * N) * ‖X‖ ^ 2 := by
  have a (f : _ → ℝ) i : ∑ x, f (torus M N i x) = ∑ x, f x := Equiv.sum_comp (.addRight _) f
  simp only [energy, excess, link, ofOp, ← ten_mul, ← loc_eq, Fin.sum_univ_two, sum_add_distrib, fun h => a fun x => ⟪X, loc x h * X⟫]
  simp [ham, bond, num, E, add_mul, sub_mul, sum_mul, inner_add_right, inner_sub_right, inner_sum, inner_smul_right, sum_add_distrib, ← mul_sum, -nsmul_eq_mul, ← Nat.cast_smul_eq_nsmul ℝ]
  ring

variable (k N) in
theorem exists_cut : ∃ φ : Half k N ⊕ Half k N ≃ ZMod (20 * k) × ZMod N, ∀ j v u,
    φ (.inl (j, v, u)) = (↑(20 * j.val + u), v) ∧ φ (.inr (j, v, u)) = (↑(20 * j.val + (19 - u)), v) := by
  refine ⟨.ofBijective (Sum.elim (fun x => (↑(20 * x.1.val + x.2.2), x.2.1)) fun x => (↑(20 * x.1.val + (19 - x.2.2)), x.2.1))
    ((Fintype.bijective_iff_injective_and_card _).2 ⟨?_, by simp; ring⟩), fun _ _ _ => ⟨rfl, rfl⟩⟩
  --> ⊢ Function.Injective ((fun x => (↑(20 * x.1.val + ↑x.2.2), x.2.1)) ⊕ᵥ fun x => (↑(20 * x.1.val + (19 - ↑x.2.2)), x.2.1))
  rintro (⟨i, v, s⟩ | ⟨i, v, s⟩) (⟨j, w, t⟩ | ⟨j, w, t⟩) h
  --> i : ZMod k;  v : ZMod N;  s : Fin 10;  j : ZMod k;  w : ZMod N;  t : Fin 10
  --> h : ((fun x => (↑(20 * x.1.val + ↑x.2.2), x.2.1)) ⊕ᵥ fun x => (↑(20 * x.1.val + (19 - ↑x.2.2)), x.2.1)) (Sum.inl (i, v, s)) = ((fun x => (↑(20 * x.1.val + ↑x.2.2), x.2.1)) ⊕ᵥ fun x => (↑(20 * x.1.val + (19 - ↑x.2.2)), x.2.1)) (Sum.inl (j, w, t))
  --> ⊢ Sum.inl (i, v, s) = Sum.inl (j, w, t)
  all_goals
    obtain ⟨h, ⟨⟩⟩ := Prod.mk.inj h
    have := And.intro i.val_lt j.val_lt
    dsimp only at h
    have := ((ZMod.natCast_eq_natCast_iff ..).1 h).eq_of_lt_of_lt (by omega) (by omega)
    simp [← (ZMod.val_injective k).eq_iff]; omega

open Sum
variable (k N e) in
theorem energy_cut : ∃ φ : Half k N ⊕ Half k N ≃ ZMod (20 * k) × ZMod N, ∀ ω, energy e ω = ∑ j, ∑ v,
    (arc (excess e ω) (fun v u => φ (inl (j, v, u))) v + arc (excess e ω) (fun v u => φ (inr (j, v, u))) v +
    excess e ω (φ (inl (j, v, 9))) (φ (inr (j, v, 9))) + excess e ω (φ (inl (j + 1, v, 0))) (φ (inr (j, v, 0)))) := by
  refine (exists_cut N k).imp fun φ h ω => ?_
  --> φ : Half k N ⊕ Half k N ≃ ZMod (20 * k) × ZMod N
  --> h : ∀ (j : ZMod k) (v : ZMod N) (u : Fin 10), φ (inl (j, v, u)) = (↑(20 * j.val + ↑u), v) ∧ φ (inr (j, v, u)) = (↑(20 * j.val + (19 - ↑u)), v)
  --> ω : (ZMod (20 * k) × ZMod N → Mat) → ℝ
  have a (j : ZMod k) : (20 * (j + 1).val : ℕ) = ((20 * (j.val + 1) : ℕ) : ZMod (20 * k)) :=
    (ZMod.natCast_eq_natCast_iff ..).2 (.mul_left' _ ((ZMod.natCast_eq_natCast_iff ..).1 (by simp)))
  have c x y : excess e ω x y = excess e ω y x := link_comm ..
  simp only [energy, ← φ.sum_comp, Fintype.sum_sum_type, ← sum_add_distrib]
  --> ⊢ ∑ x, ∑ x_1, (excess e ω (φ (inl x)) (torus (20 * k) N x_1 (φ (inl x))) + excess e ω (φ (inr x)) (torus (20 * k) N x_1 (φ (inr x)))) = …
  simp only [Fintype.sum_prod_type]
  --> ⊢ ∑ x, ∑ x_1, ∑ y, ∑ x_2, (excess e ω (φ (inl (x, x_1, y))) (torus (20 * k) N x_2 (φ (inl (x, x_1, y)))) + excess e ω (φ (inr (x, x_1, y))) (torus (20 * k) N x_2 (φ (inr (x, x_1, y))))) = …
  congr! 2 with j - v
  --> j : ZMod k;  v : ZMod N;  a✝ : v ∈ univ
  --> ⊢ ∑ y, ∑ x, (excess e ω (φ (inl (j, v, y))) (torus (20 * k) N x (φ (inl (j, v, y)))) + excess e ω (φ (inr (j, v, y))) (torus (20 * k) N x (φ (inr (j, v, y))))) = … + …
  simp only [arc, h, Nat.cast_add, a, mul_add]
  generalize ((20 * j.val : ℕ) : ZMod (20 * k)) = x
  --> x : ZMod (20 * k)  ⊢ (long)
  norm_num [Fin.sum_univ_succ, torus, add_assoc]
  simp only [c]; ring

theorem unfold {ω : (ZMod (20 * k) × ZMod N → Mat) → ℝ} (s : ω ∈ States) : ∃ l r : ZMod k → (ZMod 20 × ZMod N → Mat) → ℝ,
    (∀ j, l j ∈ States ∧ r j ∈ States ∧ l j 1 = ω 1 ∧ r j 1 = ω 1 ∧ (k = 1 → 2 * |ω fun _ => flipMat| ≤ l j (fun _ => flipMat) + r j fun _ => flipMat)) ∧
    ∑ j, (energy e (l j) + energy e (r j)) ≤ 2 * energy e ω := by
  obtain ⟨φ, a⟩ := energy_cut N k e
  --> φ : Half k N ⊕ Half k N ≃ ZMod (20 * k) × ZMod N
  --> a : ∀ (ω : (ZMod (20 * k) × ZMod N → Mat) → ℝ), energy e ω = ∑ j, ∑ v, (arc (excess e ω) (fun v u => φ (inl (j, v, u))) v + arc (excess e ω) (fun v u => φ (inr (j, v, u))) v + excess e ω (φ (inl (j, v, 9))) (φ (inr (j, v, 9))) + excess e ω (φ (inl (j + 1, v, 0))) (φ (inr (j, v, 0))))
  obtain ⟨χ, b⟩ := energy_cut N 1 e
  --> χ : Half 1 N ⊕ Half 1 N ≃ ZMod (20 * 1) × ZMod N
  --> b : ∀ (ω : (ZMod (20 * 1) × ZMod N → Mat) → ℝ), energy e ω = ∑ j, ∑ v, (arc (excess e ω) (fun v u => χ (inl (j, v, u))) v + arc (excess e ω) (fun v u => χ (inr (j, v, u))) v + excess e ω (χ (inl (j, v, 9))) (χ (inr (j, v, 9))) + excess e ω (χ (inl (j + 1, v, 0))) (χ (inr (j, v, 0))))
  obtain ⟨ν, s, o, g, p⟩ := pull s φ.injective
  --> ν : (Half k N ⊕ Half k N → Mat) → ℝ;  s : ν ∈ States;  o : ν 1 = ω 1
  --> g : ∀ (h : Mat), link h ν = fun x y => link h ω (φ x) (φ y)
  --> p : Function.Surjective ⇑φ → (ν fun x => flipMat) = ω fun x => flipMat
  obtain ⟨h, x, c⟩ : ∃ h, (∀ (V) [DecidableEq V], excess (V := V) e = link h) ∧ flipMat * h = h * flipMat :=
    ⟨_, fun _ _ => rfl, by simp [mul_sub, sub_mul, mul_sum, sum_mul, flip_unit]⟩
  obtain ⟨l, sl, r, sr, u, v⟩ := fold s c
  --> l : (Half k N ⊕ Half k N → Mat) → ℝ;  sl : l ∈ States;  r : (Half k N ⊕ Half k N → Mat) → ℝ
  --> sr : r ∈ States
  --> u : l 1 = ν 1 ∧ r 1 = ν 1 ∧ 2 * |ν fun x => flipMat| ≤ (l fun x => flipMat) + r fun x => flipMat
  --> v : ∀ (x y : Half k N), (link h l (inl x) (inl y) = link h ν (inl x) (inl y) ∧ link h l (inr x) (inr y) = link h ν (inl x) (inl y) ∧ link h r (inl x) (inl y) = link h ν (inr x) (inr y) ∧ link h r (inr x) (inr y) = link h ν (inr x) (inr y)) ∧ link h l (inl x) (inr x) + link h r (inl y) (inr y) ≤ 2 * link h ν (inl x) (inr y)
  have i (j : ZMod k) : Function.Injective fun x : Half 1 N => (j, x.2) := fun _ _ h => Prod.ext (Subsingleton.elim ..) (Prod.mk.inj h).2
  choose l' sl ol gl pl using fun j => pull sl (((i j).sumMap (i j)).comp χ.symm.injective)
  --> l' : ZMod k → (ZMod (20 * 1) × ZMod N → Mat) → ℝ;  sl : ∀ (j : ZMod k), l' j ∈ States
  --> ol : ∀ (j : ZMod k), l' j 1 = l 1
  --> gl : ∀ (j : ZMod k) (h : Mat), link h (l' j) = fun x y => link h l (((Sum.map (fun x => (j, x.2)) fun x => (j, x.2)) ∘ ⇑χ.symm) x) (((Sum.map (fun x => (j, x.2)) fun x => (j, x.2)) ∘ ⇑χ.symm) y)
  --> pl : ∀ (j : ZMod k), Function.Surjective ((Sum.map (fun x => (j, x.2)) fun x => (j, x.2)) ∘ ⇑χ.symm) → (l' j fun x => flipMat) = l fun x => flipMat
  choose r' sr or gr pr using fun j => pull sr (((i j).sumMap (i j)).comp χ.symm.injective)
  --> r' : ZMod k → (ZMod (20 * 1) × ZMod N → Mat) → ℝ;  sr : ∀ (j : ZMod k), r' j ∈ States
  --> or : ∀ (j : ZMod k), r' j 1 = r 1
  --> gr : ∀ (j : ZMod k) (h : Mat), link h (r' j) = fun x y => link h r (((Sum.map (fun x => (j, x.2)) fun x => (j, x.2)) ∘ ⇑χ.symm) x) (((Sum.map (fun x => (j, x.2)) fun x => (j, x.2)) ∘ ⇑χ.symm) y)
  --> pr : ∀ (j : ZMod k), Function.Surjective ((Sum.map (fun x => (j, x.2)) fun x => (j, x.2)) ∘ ⇑χ.symm) → (r' j fun x => flipMat) = r fun x => flipMat
  refine ⟨l', r', fun j => ⟨sl j, sr j, by rw [ol, u.1, o], by rw [or, u.2.1, o], ?_⟩, ?_⟩
  --> j : ZMod k  ⊢ k = 1 → 2 * |ω fun x => flipMat| ≤ (l' j fun x => flipMat) + r' j fun x => flipMat
  · rintro rfl
    --> ω : (ZMod (20 * 1) × ZMod N → Mat) → ℝ;  φ : Half 1 N ⊕ Half 1 N ≃ ZMod (20 * 1) × ZMod N
    --> a : ∀ (ω : (ZMod (20 * 1) × ZMod N → Mat) → ℝ), …;  ν l r : (Half 1 N ⊕ Half 1 N → Mat) → ℝ
    --> v : ∀ (x y : Half 1 N), …;  i : ∀ (j : ZMod 1), Function.Injective fun x => (j, x.2)
    --> l' : ZMod 1 → (ZMod (20 * 1) × ZMod N → Mat) → ℝ;  sl : ∀ (j : ZMod 1), l' j ∈ States
    --> ol : ∀ (j : ZMod 1), l' j 1 = l 1;  gl : ∀ (j : ZMod 1) (h : Mat), …;  pl : ∀ (j : ZMod 1), …
    --> r' : ZMod 1 → (ZMod (20 * 1) × ZMod N → Mat) → ℝ;  sr : ∀ (j : ZMod 1), r' j ∈ States
    --> or : ∀ (j : ZMod 1), r' j 1 = r 1;  gr : ∀ (j : ZMod 1) (h : Mat), …;  pr : ∀ (j : ZMod 1), …
    --> j : ZMod 1
    have := ((i j).sumMap (i j)).bijective_of_finite.2.comp χ.symm.surjective
    --> this : Function.Surjective ((Sum.map (fun x => (j, x.2)) fun x => (j, x.2)) ∘ ⇑χ.symm)
    rw [pl j this, pr j this, ← p φ.surjective]
    --> ⊢ 2 * |ν fun x => flipMat| ≤ (l fun x => flipMat) + r fun x => flipMat
    exact u.2.2
  --> ⊢ ∑ j, (energy e (l' j) + energy e (r' j)) ≤ 2 * energy e ω
  simp only [a, b, x, arc, gl, gr, Function.comp, χ.symm_apply_apply, map_inl, map_inr, ← congrFun₂ (g h), v, Fintype.sum_subsingleton _ (0 : ZMod 1)]
  have := sum_le_sum (s := univ) fun j _ => sum_le_sum (s := univ) fun w _ => add_le_add (v (j, w, 9) (j, w, 9)).2 (v (j + 1, w, 0) (j, w, 0)).2
  --> this : ∑ i, ∑ i_1, (link h l (inl (i, i_1, 9)) (inr (i, i_1, 9)) + link h r (inl (i, i_1, 9)) (inr (i, i_1, 9)) + (link h l (inl (i + 1, i_1, 0)) (inr (i + 1, i_1, 0)) + link h r (inl (i, i_1, 0)) (inr (i, i_1, 0)))) ≤ ∑ i, ∑ i_1, (2 * link h ν (inl (i, i_1, 9)) (inr (i, i_1, 9)) + 2 * link h ν (inl (i + 1, i_1, 0)) (inr (i, i_1, 0)))
  --> ⊢ (long)
  have t := Equiv.sum_comp (.addRight (1 : ZMod k)) fun j => ∑ w, link h l (inl (j, w, 0)) (inr (j, w, 0))
  --> t : ∑ i, ∑ w, link h l (inl ((Equiv.addRight 1) i, w, 0)) (inr ((Equiv.addRight 1) i, w, 0)) = ∑ i, ∑ w, link h l (inl (i, w, 0)) (inr (i, w, 0))
  --> ⊢ (long)
  simp only [sum_add_distrib, ← mul_sum, Equiv.coe_addRight] at this t ⊢
  --> this : ∑ x, ∑ x_1, link h l (inl (x, x_1, 9)) (inr (x, x_1, 9)) + ∑ x, ∑ x_1, link h r (inl (x, x_1, 9)) (inr (x, x_1, 9)) + (∑ x, ∑ x_1, link h l (inl (x + 1, x_1, 0)) (inr (x + 1, x_1, 0)) + ∑ x, ∑ x_1, link h r (inl (x, x_1, 0)) (inr (x, x_1, 0))) ≤ 2 * ∑ i, ∑ i_1, … + 2 * ∑ i, ∑ i_1, …
  --> t : ∑ x, ∑ x_1, link h l (inl (x + 1, x_1, 0)) (inr (x + 1, x_1, 0)) = …  ⊢ (long)
  linarith only [this, t]

theorem good_of {p : ((V → Mat) → ℝ) → Prop} (h : ∀ X, X * vac = X → p (ofOp X)) (a : ∀ u v, p u → p v → p (u + v)) {ω} (s : ω ∈ States) : p ω :=
  AddSubmonoid.closure_induction (Set.forall_mem_range.2 fun ψ => (pur_eq ψ).elim fun X k => k.1 ▸ h X k.2)
    (by convert h 0 (by simp); ext; simp [ofOp]) (fun u v _ _ => a u v) s

theorem energy_add (u v : (ZMod M × ZMod N → Mat) → ℝ) : energy e (u + v) = energy e u + energy e v := by
  simp only [energy, excess, link, Pi.add_apply, mul_add, sum_add_distrib]; ring

variable (k) in
theorem widen (h : Above (e * (20 * N)) (ham (torus 20 N))) : Above (e * (N * (20 * k : ℕ))) (ham (torus N (20 * k))) := by
  refine (above_relabel (.prodComm ..) (t := fun i => torus _ _ i.rev) (by simp [Fin.forall_fin_two, torus])).2 fun X => ?_
  --> X : Op (ZMod (20 * k) × ZMod N)
  --> ⊢ e * (↑N * ↑(20 * k)) * ‖X‖ ^ 2 ≤ ⟪X, (ham fun i => torus (20 * k) N i.rev) * X⟫
  have a := @good_of (ZMod 20 × ZMod N) _ _ (0 ≤ energy e ·) (fun X _ => by simpa [energy_op] using h X) (by simp +contextual [energy_add, add_nonneg])
  --> a : ∀ {ω : (ZMod 20 × ZMod N → Mat) → ℝ}, ω ∈ States → 0 ≤ energy e ω
  obtain ⟨l, r, s, b⟩ := unfold (e := e) (ofOp_mem X)
  --> l r : ZMod k → (ZMod 20 × ZMod N → Mat) → ℝ
  --> s : ∀ (j : ZMod k), l j ∈ States ∧ r j ∈ States ∧ l j 1 = ofOp X 1 ∧ r j 1 = ofOp X 1 ∧ (k = 1 → 2 * |ofOp X fun x => flipMat| ≤ (l j fun x => flipMat) + r j fun x => flipMat)
  --> b : ∑ j, (energy e (l j) + energy e (r j)) ≤ 2 * energy e (ofOp X)
  rw [show (ham fun i => torus _ _ i.rev) = ham (torus (20 * k) N) from sum_congr rfl fun x _ => by simpa using add_comm .., mul_comm (N : ℝ)]
  --> ⊢ e * (↑(20 * k) * ↑N) * ‖X‖ ^ 2 ≤ ⟪X, ham (torus (20 * k) N) * X⟫
  simpa [energy_op] using (sum_nonneg fun j _ => add_nonneg (a (s j).1) (a (s j).2.1)).trans b

theorem par_split {H : Op V} (c : Commute Par H) (X) :
    2 * ⟪X, H * X⟫ + 2 * ⟪X, H * X⟫ = ⟪X + Par * X, H * (X + Par * X)⟫ + ⟪X - Par * X, H * (X - Par * X)⟫ := by
  have : ⟪Par * X, H * (Par * X)⟫ = ⟪X, H * X⟫ := by rw [inner_mul, star_par, c.left_comm, ← mul_assoc Par]; /-> ⊢ ⟪X, H * (Par * Par * X)⟫ = ⟪X, H * X⟫ -/ simp
  simp only [mul_add, mul_sub, inner_add_left, inner_add_right, inner_sub_left, inner_sub_right, this]; /-> ⊢ 2 * ⟪X, H * X⟫ + 2 * ⟪X, H * X⟫ = ⟪X, H * X⟫ + ⟪Par * X, H * X⟫ + (⟪X, H * (Par * X)⟫ + ⟪X, H * X⟫) + (⟪X, H * X⟫ - ⟪Par * X, H * X⟫ - (⟪X, H * (Par * X)⟫ - ⟪X, H * X⟫)) -/ ring

theorem of_even (h : ∀ X, X * vac = X → Par * X = X → e * (20 * N) * ‖X‖ ^ 2 ≤ ⟪X, ham (torus 20 N) * X⟫) :
    Above (e * (20 * N)) (ham (torus 20 N)) := by
  have o (X : Op (ZMod 20 × ZMod N)) : ofOp X 1 = ‖X‖ ^ 2 ∧ ofOp X (fun _ => flipMat) = ⟪X, Par * X⟫ := by simp [ofOp, ten_one, Par]
  --> o : ∀ (X : Op (ZMod 20 × ZMod N)), ofOp X 1 = ‖X‖ ^ 2 ∧ (ofOp X fun x => flipMat) = ⟪X, Par * X⟫
  have a {ω : (ZMod 20 × ZMod N → Mat) → ℝ} : ω ∈ States → ω (fun _ => flipMat) < ω 1 ∨ ω (fun _ => flipMat) = ω 1 ∧ 0 ≤ energy e ω := by
    refine good_of (p := fun ω => ω _ < ω 1 ∨ ω _ = ω 1 ∧ 0 ≤ energy e ω) (fun X v => (em' (Par * X = X)).imp (fun n => ?_) fun p => ?_) ?_
    --> X : Op (ZMod 20 × ZMod N);  v : X * vac = X;  n : ¬Par * X = X
    --> ⊢ (ofOp X fun x => flipMat) < ofOp X 1
    · have a := norm_sub_sq_real X (Par * X)
      --> a : ‖X - Par * X‖ ^ 2 = ‖X‖ ^ 2 - 2 * ⟪X, Par * X⟫ + ‖Par * X‖ ^ 2
      rw [sq_norm (_ * _), inner_mul, ← mul_assoc, star_par, par_par, one_mul, ← sq_norm] at a
      --> a : ‖X - Par * X‖ ^ 2 = ‖X‖ ^ 2 - 2 * ⟪X, Par * X⟫ + ‖X‖ ^ 2
      linarith [(o X).1, (o X).2, pow_pos (norm_sub_pos_iff.2 (Ne.symm n)) 2]
    --> X : Op (ZMod 20 × ZMod N);  v : X * vac = X;  p : Par * X = X
    --> ⊢ (ofOp X fun x => flipMat) = ofOp X 1 ∧ 0 ≤ energy e (ofOp X)
    · simpa [o, p, energy_op] using h X v p
    --> ⊢ ∀ (u v : (ZMod 20 × ZMod N → Mat) → ℝ), (u fun x => flipMat) < u 1 ∨ (u fun x => flipMat) = u 1 ∧ 0 ≤ energy e u → (v fun x => flipMat) < v 1 ∨ (v fun x => flipMat) = v 1 ∧ 0 ≤ energy e v → ((u + v) fun x => flipMat) < (u + v) 1 ∨ ((u + v) fun x => flipMat) = (u + v) 1 ∧ 0 ≤ energy e (u + v)
    · simp only [energy_add, Pi.add_apply]; /-> ⊢ ∀ (u v : (ZMod 20 × ZMod N → Mat) → ℝ), … → … → ((u fun x => flipMat) + v fun x => flipMat) < u 1 + v 1 ∨ ((u fun x => flipMat) + v fun x => flipMat) = u 1 + v 1 ∧ 0 ≤ energy e u + energy e v -/ grind only
  --> a : ∀ {ω : (ZMod 20 × ZMod N → Mat) → ℝ}, ω ∈ States → (ω fun x => flipMat) < ω 1 ∨ (ω fun x => flipMat) = ω 1 ∧ 0 ≤ energy e ω
  have b X (p : Par * X = X ∨ Par * X = -X) : e * (20 * N) * ‖X‖ ^ 2 ≤ ⟪X, ham (torus 20 N) * X⟫ := by
    obtain ⟨l, r, s, b⟩ := unfold (k := 1) (e := e) (ofOp_mem X)
    --> l r : ZMod 1 → (ZMod 20 × ZMod N → Mat) → ℝ
    --> s : ∀ (j : ZMod 1), l j ∈ States ∧ r j ∈ States ∧ l j 1 = ofOp X 1 ∧ r j 1 = ofOp X 1 ∧ (1 = 1 → 2 * |ofOp X fun x => flipMat| ≤ (l j fun x => flipMat) + r j fun x => flipMat)
    --> b : ∑ j, (energy e (l j) + energy e (r j)) ≤ 2 * energy e (ofOp X)
    obtain ⟨l, r, u, v, w⟩ := s 0
    --> s : ∀ (j : ZMod 1), l✝ j ∈ States ∧ r✝ j ∈ States ∧ l✝ j 1 = ofOp X 1 ∧ r✝ j 1 = ofOp X 1 ∧ (1 = 1 → 2 * |ofOp X fun x => flipMat| ≤ (l✝ j fun x => flipMat) + r✝ j fun x => flipMat)
    --> b : ∑ j, (energy e (l✝ j) + energy e (r✝ j)) ≤ 2 * energy e (ofOp X);  l : l✝ 0 ∈ States
    --> r : r✝ 0 ∈ States;  u : l✝ 0 1 = ofOp X 1;  v : r✝ 0 1 = ofOp X 1
    --> w : 1 = 1 → 2 * |ofOp X fun x => flipMat| ≤ (l✝ 0 fun x => flipMat) + r✝ 0 fun x => flipMat
    have : |⟪X, Par * X⟫| = ‖X‖ ^ 2 := by cases p <;> simp [*]
    rw [Fintype.sum_subsingleton _ 0, energy_op] at b
    --> b : energy e (l✝ 0) + energy e (r✝ 0) ≤ 2 * (⟪X, ham (torus (20 * 1) N) * X⟫ - e * (↑(20 * 1) * ↑N) * ‖X‖ ^ 2)
    simp [o, this] at u v w b
    --> u : l✝ 0 1 = ‖X‖ ^ 2;  v : r✝ 0 1 = ‖X‖ ^ 2
    --> w : 2 * ‖X‖ ^ 2 ≤ (l✝ 0 fun x => flipMat) + r✝ 0 fun x => flipMat
    --> b : energy e (l✝ 0) + energy e (r✝ 0) ≤ 2 * (⟪X, ham (torus 20 N) * X⟫ - e * (20 * ↑N) * ‖X‖ ^ 2)
    rcases a l with l | ⟨-, l⟩ <;> rcases a r with r | ⟨-, r⟩ <;> linarith [(a (s 0).1).elim le_of_lt (·.1.le), (a (s 0).2.1).elim le_of_lt (·.1.le)]
  intro X
  --> X : Op (ZMod 20 × ZMod N)  ⊢ e * (20 * ↑N) * ‖X‖ ^ 2 ≤ ⟪X, ham (torus 20 N) * X⟫
  have c := par_split (.one_right _) X
  --> c : 2 * ⟪X, 1 * X⟫ + 2 * ⟪X, 1 * X⟫ = ⟪X + Par * X, 1 * (X + Par * X)⟫ + ⟪X - Par * X, 1 * (X - Par * X)⟫
  simp only [one_mul, ← sq_norm] at c
  --> c : 2 * ‖X‖ ^ 2 + 2 * ‖X‖ ^ 2 = ‖X + Par * X‖ ^ 2 + ‖X - Par * X‖ ^ 2
  linear_combination (e * (20 * N) * c - par_split (par_ham (torus 20 N)) X + b (X + Par * X) (by simp [mul_add, ← mul_assoc, add_comm]) +
    b (X - Par * X) (by simp [mul_sub, ← mul_assoc])) / 4

theorem cover (h : ∀ X, X * vac = X → Par * X = X → e * (20 * 20) * ‖X‖ ^ 2 ≤ ⟪X, ham (torus 20 20) * X⟫) :
    Above (e * (20 * k : ℕ) ^ 2) (ham (torus (20 * k) (20 * k))) := by
  rw [sq]; /-> ⊢ Above (e * (↑(20 * k) * ↑(20 * k))) (ham (torus (20 * k) (20 * k))) -/ exact widen k (widen k (of_even h))

end
end Mirror
end Dimer
end

section -- A.Limit

namespace Dimer
noncomputable section
open Finset

theorem le_perCell {n : ℕ} (h : 0 < n) {e} : e ≤ perCell n ↔ Above (e * (n + 1) ^ 2) (ham (torus (n + 1) (n + 1))) :=
  have := Fact.mk (Nat.succ_lt_succ h)
  (le_div_iff₀ (by positivity)).trans (le_ground _)

variable {V : Type} [Fintype V] [DecidableEq V]

theorem ham_le (s : Fin 2 → V → V) (X : Op V) : |⟪X, ham s * X⟫| ≤ 60 * Fintype.card V * ‖X‖ ^ 2 := by
  have a x t c (X : Op V) : ‖loc x (gen ℝ t c) * X‖ ≤ 2 * ‖X‖ := by
    cases t <;> simp only [gen, if_true, Bool.false_eq_true, if_false, map_add, map_sub, add_mul, sub_mul, two_mul]
    --> ⊢ ‖(loc x) (Matrix.single (some c) none 1) * X + (loc x) (Matrix.single none (some c) 1) * X‖ ≤ ‖X‖ + ‖X‖
    exacts [norm_add_le_of_le (norm_E_le ..) (norm_E_le ..), norm_sub_le_of_le (norm_E_le ..) (norm_E_le ..)]
  simp only [ham, num, bond, sum_mul, add_mul, sub_mul, smul_mul_assoc, mul_assoc]
  --> ⊢ |⟪X, ∑ x, (∑ i, E x (some i) (some i) * X - (3 / 4) • (1 * X) + ∑ x_1, ∑ x_2, ∑ x_3, coupling x_2 • ((loc x) (gen ℝ x_2 x_3) * ((loc (s x_1 x)) (gen ℝ x_2 x_3) * X)))⟫| ≤ 60 * (↑(Fintype.card V) * ‖X‖ ^ 2)
  grw [abs_real_inner_le_norm, norm_sum_le_of_le _ fun x _ => norm_add_le_of_le (norm_sub_le_of_le (norm_sum_le_of_le _ fun _ _ => norm_E_le ..) le_rfl)
    (norm_sum_le_of_le _ fun i _ => norm_sum_le_of_le _ fun t _ => norm_sum_le_of_le (n := fun _ => ‖coupling t‖ * (2 * (2 * ‖X‖))) _ fun c _ => by grw [norm_smul, a, a])]
  --> ⊢ ‖X‖ * ∑ b, (∑ b, ‖X‖ + ‖(3 / 4) • (1 * X)‖ + ∑ b, ∑ b, ∑ b_1, ‖coupling b‖ * (2 * (2 * ‖X‖))) ≤ 60 * (↑(Fintype.card V) * ‖X‖ ^ 2)
  norm_num [coupling, norm_smul]
  --> ⊢ ‖X‖ * (↑(Fintype.card V) * (3 * ‖X‖) + ↑(Fintype.card V) * (3 / 4 * ‖X‖) + (↑(Fintype.card V) * (2 * (3 * (19 / 100 * (2 * (2 * ‖X‖))))) + ↑(Fintype.card V) * (2 * (3 * (11 / 100 * (2 * (2 * ‖X‖))))))) ≤ 60 * (↑(Fintype.card V) * ‖X‖ ^ 2)
  linarith [mul_nonneg (Fintype.card V).cast_nonneg (sq_nonneg ‖X‖)]

theorem perCell_le {n : ℕ} (h : 0 < n) : -60 ≤ perCell n ∧ perCell n ≤ 60 := by
  refine ⟨(le_perCell h).2 fun X => by simpa [sq] using neg_le_of_abs_le (ham_le _ X), ?_⟩
  --> ⊢ perCell n ≤ 60
  simpa [norm_op_one, ← sq, Nat.cast_add_one_pos] using ((le_perCell h).1 le_rfl 1).trans (le_of_abs_le (ham_le _ 1))

end
end Dimer
end

section -- A.Lower





set_option backward.isDefEq.respectTransparency false
namespace Dimer
open Finset Numerics Chance

noncomputable section
variable [Geo] {O : 𝕆} {x t : Pt}

theorem everywhere_eq (x) : everywhere 0 O = lays univ x (relabel · O) := by
  simp only [everywhere, lays, LinearMap.sum_apply]
  --> ⊢ ∑ x ∈ range 8, ∑ d, (relabel (lay x 0 d)).toLinearMap O = ∑ x_1 ∈ range 8, ∑ x_2, (relabel (lay x_1 x x_2)) O
  exact sum_congr rfl fun g _ => Fintype.sum_equiv (.addRight (rotv g x)) _ _ fun t => by simp [lay]

theorem spread_conv {A} (h : ∀ x ∈ A, num x * O = O) : ∑ e, spreadOut e (conv (centred e) A O) = everywhere 0 O := by
  simp only [map_conv, ← conv_sum]
  --> ⊢ conv (fun A O => ∑ i, (spreadOut i) (centred i A O)) A O = (everywhere 0) O
  refine conv_unique (G := fun _ => everywhere 0) (fun A O => ∀ x ∈ A, num x * O = O) h (fun A O h x y z m => ?_) fun A O h => ?_
  --> h✝ : ∀ x ∈ A✝, num x * O✝ = O✝;  x y z : Pt;  m : z ∈ (A.erase x).erase y
  --> ⊢ num z * (star (pair x y) * O) = star (pair x y) * O
  · simp only [mem_erase] at m
    --> m : z ≠ y ∧ z ≠ x ∧ z ∈ A
    rw [← (Gap.comm_num (star_free (Gap.pair_free m.2.1 m.1))).left_comm, h z m.2.2]
  --> h✝ : ∀ x ∈ A✝, num x * O✝ = O✝
  --> ⊢ (everywhere 0) O = ∑ i, (spreadOut i) (centred i A O) + (↑(#A))⁻¹ • ∑ x ∈ A, ∑ y, tw x y • (everywhere 0) (star (pair x y) * O)
  by_cases e : A = ∅; /-> e : A = ∅ -/ simp [e, spreadOut, centred]
  --> e : ¬A = ∅
  have a x : spreadOut false (∑ g ∈ range 8, relabel (lay g x 0) O) = (8 : ℝ) • everywhere 0 (star (dress tw x) * O) := by
    rw [everywhere_eq x, map_sum, lays, smul_sum]
    --> ⊢ ∑ x_1 ∈ range 8, (spreadOut false) ((relabel (lay x_1 x 0)) O) = ∑ x_1 ∈ range 8, 8 • ∑ a, (relabel (lay x_1 x a)) (star (dress tw x) * O)
    refine sum_congr rfl fun g m => ?_
    --> g : ℕ;  m : g ∈ range 8
    --> ⊢ (spreadOut false) ((relabel (lay g x 0)) O) = 8 • ∑ a, (relabel (lay g x a)) (star (dress tw x) * O)
    have a t : lay 0 0 t * lay g x 0 = lay g x t := Equiv.ext (by simp [lay_apply])
    have b t : relabel (lay g x t) (dress tw x) = dress tw (lay g x t x) := .trans (by simp [sym, rx, relabel, lay]; rfl) (sym_dress (mem_range.1 m) 1)
    simp [spreadOut, relabel_mul, relabel_star, a, b]
  rw [Fintype.sum_bool, centred, centred, cond_false, map_smul, map_sum]
  --> ⊢ (everywhere 0) O = (spreadOut true) (bif true then (if A = ∅ then 48 else 0) • O else (8 * ↑(#A))⁻¹ • ∑ x ∈ A, ∑ g ∈ range 8, (relabel (lay g x 0)) O) + (8 * ↑(#A))⁻¹ • ∑ x ∈ A, (spreadOut false) (∑ g ∈ range 8, (relabel (lay g x 0)) O) + …
  simp +contextual only [a, dress, star_sub, star_num, sub_mul, h]
  --> ⊢ (everywhere 0) O = … + (8 * ↑(#A))⁻¹ • ∑ x ∈ A, 8 • (everywhere 0) (O - star (pairing tw x) * O) + …
  simp [e, pairing, sum_mul, smul_sub, ← smul_sum, smul_smul, ← Nat.cast_smul_eq_nsmul ℝ, mul_assoc, mul_comm (#A : ℝ)]

theorem ham_trial : Ham * Ψ = (400 * Ecc) • Ψ + (800 * 2 ^ 54 : ℝ)⁻¹ • ∑ e, spreadOut e (residual e) * Ψ := ext_inner_left ℝ fun Y => by
  --> ⊢ ⟪Y, Ham * Ψ⟫ = ⟪Y, (400 * Ecc) • Ψ + (800 * 2 ^ 54)⁻¹ • ∑ e, (spreadOut e) (residual e) * Ψ⟫
  let f : 𝕆 →ₗ[ℝ] ℝ := innerₗ 𝕆 Y ∘ₗ .mulRight ℝ Ψ
  have p : Probe (f ∘ₗ everywhere 0) := ⟨fun t g O => congrArg f ?_, fun e => congrArg (⟪Y, ·⟫) (by simp only [LinearMap.mulRight_apply, everywhere_eq 0, lays, sum_mul, relabel_trial, e])⟩
  swap
  --> ⊢ (everywhere 0) ((relabel (iso t g)) O) = (everywhere 0) O
  · obtain ⟨r, l, e⟩ : ∃ r < 8, r / 2 % 2 = g / 2 % 2 ∧ r % 2 = g % 2 ∧ (r / 4 = 1 ↔ g / 4 = 1) := ⟨if g < 8 then g else g % 4, by splits⟩
    rw [everywhere_eq t, everywhere_eq 0, lays_mul (a := 0) l t, show lay r 0 t = iso t g from Equiv.ext (by simp only [lay_apply, iso_apply, sub_zero, rotv, e, implies_true])]
    --> ⊢ (lays univ t fun x => (relabel x) ((relabel (iso t g)) O)) = lays univ t fun φ => (relabel (φ * iso t g)) O
    simp only [relabel_mul]
  have a : total (fun _ => f ∘ₗ everywhere 0) = ∑ e, f (spreadOut e (residual e)) := by
    refine .trans ?_ ((total_sum ..).trans (sum_congr rfl fun e _ => (map_total (f ∘ₗ spreadOut e) _).symm))
    --> ⊢ … = total fun x1 x2 => ∑ i, (f ∘ₗ spreadOut i) (conv (centred i) (ups (srcGh x1).κ) x2)
    apply le_antisymm <;> exact total_mono fun b S O i => by simp only [LinearMap.comp_apply, ← map_sum, spread_conv fun _ => sh_num ((if_pos i.2).mp i.1.op).1.sh, le_rfl]
  --> a : (total fun x => ⇑(f ∘ₗ everywhere 0)) = ∑ e, f ((spreadOut e) (residual e))
  have b O (h : ∀ g < 8, ∀ t, relabel (lay g 0 t) O = O) : everywhere 0 O = (3200 : ℝ) • O := by
    rw [everywhere_eq 0, lays, sum_eq_card_nsmul fun g m => sum_eq_card_nsmul fun _ _ => h g (mem_range.1 m) _, smul_smul, ← Nat.cast_smul_eq_nsmul ℝ]
    --> ⊢ ↑(#(range 8) * #univ) • O = 3200 • O
    exact congrArg (· • O) (by rw [card_univ, Fintype.card_prod, ZMod.card, twenty]; /-> ⊢ ↑(#(range 8) * (20 * 20)) = 3200 -/ simp)
  replace p := p.source
  --> p : (f ∘ₗ everywhere 0) Ham = ↑Geo.L ^ 2 * ((total fun x => ⇑(f ∘ₗ everywhere 0)) / (100 * 2 ^ 54) + Ecc * (f ∘ₗ everywhere 0) 1)
  rw [a, f.comp_apply, f.comp_apply, b 1 (by simp), b Ham fun g l t => .trans (by simp [sym, rx, relabel, lay]; rfl) (sym_ham (t := t) l 1), map_smul, map_smul,
    show (Geo.L : ℝ) = 20 from mod_cast twenty] at p
  --> p : 3200 • f Ham = 20 ^ 2 * ((∑ e, f ((spreadOut e) (residual e))) / (100 * 2 ^ 54) + Ecc * 3200 • f 1)
  simp [f, inner_add_right, inner_smul_right] at p ⊢
  --> p : 3200 * ⟪Y, Ham * Ψ⟫ = 20 ^ 2 * ((⟪Y, (spreadOut true) (residual true) * Ψ⟫ + ⟪Y, (spreadOut false) (residual false) * Ψ⟫) / (100 * 2 ^ 54) + Ecc * (3200 * ⟪Y, Ψ⟫))
  --> ⊢ ⟪Y, Ham * Ψ⟫ = 400 * Ecc * ⟪Y, Ψ⟫ + ((2 ^ 54)⁻¹ * 800⁻¹ * ⟪Y, (spreadOut true) (residual true) * Ψ⟫ + (2 ^ 54)⁻¹ * 800⁻¹ * ⟪Y, (spreadOut false) (residual false) * Ψ⟫)
  linear_combination p / 3200

theorem temple_ok (v : resNorm ≤ 2 ^ 28 * setting 4) (h : setting 1 * 128 * (sgn * total (fun _ => avg) -
      (energy0 1 - lowerBound - 26800 * (energy0 0 - lowerBound) ^ 2 / stiffness - 1e-15) * (100 * 2 ^ 54)) + setting 2 * (1 * resNorm ^ 2 / (2 ^ 52 * setting 3)) < 0)
    (m : O ∈ Gap.Evens) : lowerBound * (20 * 20) * ‖O‖ ^ 2 ≤ ⟪O, Ham * O⟫ := by
  obtain ⟨p1, -, p3, -, c1, c2, c3, c4, c5, c6, c7⟩ := ck_temple
  --> p1 : 0 < setting 1;  p3 : 0 < setting 3;  c1 : 0.25 < stiffness;  c2 : sos 0 0 ≤ lowerBound
  --> c3 : lowerBound ≤ energy0 1;  c4 : energy0 0 ≤ lowerBound + 1e-6;  c5 : energy0 0 ≤ sos 0 0 + 8e-4
  --> c6 : setting 4 ≤ 1000000;  c7 : 0.3605 * ↑(setting 3) * ↑(setting 1) ≤ stiffness * ↑(setting 2)
  have L : (Geo.L : ℝ) = 20 := mod_cast twenty
  have e0 := Ecc_le 0 two_pos; have e1 := Ecc_le 1 one_lt_two
  --> e0 : (-1) ^ 0 * Ecc ≤ (-1) ^ 0 * energy0 0;  e1 : (-1) ^ 1 * Ecc ≤ (-1) ^ 1 * energy0 1
  simp at e0 e1
  --> e0 : Ecc ≤ energy0 0;  e1 : energy0 1 ≤ Ecc
  let R e := (100 * 2 ^ 54 : ℝ)⁻¹ • (residual e * Ψ)
  have N : Fintype.card Pt = 400 := by rw [Fintype.card_prod, ZMod.card, twenty]
  refine Gap.temple tw_weak (star_ham _) (par_ham _) (Gap.mem_evens.2 ⟨trial.2.1, ?_⟩) trial.1 (L ▸ Word.sos_ok) (E := 400 * Ecc) (F := 400 * energy0 0) (δ := stiffness)
    (v := fun t => relabel (lay 0 0 t) (R false)) (r := (384⁻¹ : ℝ) • everywhere 0 (R true)) (W := 21.12 * resNorm / (100 * 2 ^ 54)) ?_ ?_ avg_probe.source.ge
    ⟨by linarith only [c3, e1], by linarith only [e0]⟩ ⟨by linarith only [c1], by linarith only [c2], by rw [stiffness]; ring⟩ ⟨?_, ?_⟩ m
  --> ⊢ Par * Ψ = Ψ
  · have : Par = recolour (V := Pt) 1 (-1) := ten_congr fun _ => by ext (_ | i) (_ | j) <;> simp [flipMat, Matrix.sum_apply, Matrix.single_apply, Matrix.diagonal_apply, ite_and, neg_ite]
    rw [this, (mem_scal.1 trial.2.2.1).2 _ _ (by simp), ← trial.2.1, mul_assoc, ← (mem_scal.1 vac_scal).2 _ _ (by simp), recolour_vac]
  --> ⊢ Ham * Ψ = (400 * Ecc) • Ψ + ∑ x, star (dress tw x) * (relabel (lay 0 0 x)) (R false) + 384⁻¹ • (everywhere 0) (R true)
  · simp only [ham_trial, Fintype.sum_bool, spreadOut, cond, LinearMap.smul_apply, LinearMap.sum_apply, LinearMap.comp_apply, LinearMap.mulLeft_apply, AlgEquiv.toLinearMap_apply,
      everywhere_eq 0, lays, R, smul_mul_assoc, sum_mul, mul_assoc, relabel_trial, map_smul, mul_smul_comm, ← smul_sum]
    --> ⊢ (400 * Ecc) • Ψ + (800 * 2 ^ 54)⁻¹ • (48⁻¹ • ∑ x ∈ range 8, ∑ x_1, (relabel (lay x 0 x_1)) (residual true * Ψ) + 8 • ∑ x, star (dress tw x) * (relabel (lay 0 0 x)) (residual false * Ψ)) = (400 * Ecc) • Ψ + (100 * 2 ^ 54)⁻¹ • ∑ x, star (dress tw x) * (relabel (lay 0 0 x)) (residual false * Ψ) + 384⁻¹ • (100 * 2 ^ 54)⁻¹ • ∑ x ∈ range 8, ∑ x_1, (relabel (lay x 0 x_1)) (residual true * Ψ)
    module
  --> ⊢ √(∑ x, ‖(relabel (lay 0 0 x)) (R false)‖ ^ 2) + 0.814 * ‖384⁻¹ • (everywhere 0) (R true)‖ ≤ 21.12 * resNorm / (100 * 2 ^ 54)
  · grw [norm_smul, everywhere_eq 0, lays, norm_sum_le, norm_sum_le]
    --> ⊢ … + 0.814 * (‖384⁻¹‖ * ∑ i ∈ range 8, ∑ i_1, ‖(relabel (lay i 0 i_1)) (R true)‖) ≤ 21.12 * resNorm / (100 * 2 ^ 54)
    simp only [norm_relabel, sum_const, card_univ, N, card_range, nsmul_eq_mul, R, norm_smul, resNorm, Fintype.sum_bool]
    --> ⊢ √(↑400 * (‖(100 * 2 ^ 54)⁻¹‖ * ‖residual false * Ψ‖) ^ 2) + 0.814 * (‖384⁻¹‖ * (↑8 * (↑400 * (‖(100 * 2 ^ 54)⁻¹‖ * ‖residual true * Ψ‖)))) ≤ 21.12 * √(‖residual true * Ψ‖ ^ 2 + ‖residual false * Ψ‖ ^ 2) / (100 * 2 ^ 54)
    rw [show ((400 : ℕ) : ℝ) = 20 ^ 2 by norm_num, ← mul_pow, Real.sqrt_sq (by positivity)]
    --> ⊢ 20 * … + 0.814 * (‖384⁻¹‖ * (↑8 * (20 ^ 2 * …))) ≤ …
    generalize ‖residual true * Ψ‖ = a, ‖residual false * Ψ‖ = b
    --> a b : ℝ
    --> ⊢ 20 * (‖(100 * 2 ^ 54)⁻¹‖ * b) + 0.814 * (‖384⁻¹‖ * (↑8 * (20 ^ 2 * (‖(100 * 2 ^ 54)⁻¹‖ * a)))) ≤ 21.12 * √(a ^ 2 + b ^ 2) / (100 * 2 ^ 54)
    grw [← Real.le_sqrt_of_sq_le (x := (20 * b + 0.814 * 400 / 48 * a) / 21.12) (by rw [div_pow, div_le_iff₀ (by positivity)]; /-> ⊢ (20 * b + 0.814 * 400 / 48 * a) ^ 2 ≤ (a ^ 2 + b ^ 2) * 21.12 ^ 2 -/ linarith only [sq_nonneg (20 * a - 0.814 * 400 / 48 * b), sq_nonneg a, sq_nonneg b])]
    --> ⊢ … ≤ 21.12 * ((20 * b + 0.814 * 400 / 48 * a) / 21.12) / (100 * 2 ^ 54)
    norm_num; /-> ⊢ 20 * (1 / 1801439850948198400 * b) + 407 / 500 * (1 / 384 * (8 * (400 * (1 / 1801439850948198400 * a)))) ≤ 528 / 25 * ((20 * b + 407 / 60 * a) / (528 / 25)) / 1801439850948198400 -/ same
  --> ⊢ (21.12 * resNorm / (100 * 2 ^ 54) + 0.814 * (400 * energy0 0 - lowerBound * (20 * 20))) ^ 2 < stiffness * (↑Geo.L ^ 2 * ((total fun x => ⇑avg) / (100 * 2 ^ 54) + Ecc * avg 1) - lowerBound * (20 * 20))
  · have p : 0 < stiffness := by linarith only [c1]
    grw [← (div_le_iff₀' p).2 c7] at h
    --> h : … + 0.3605 * ↑(setting 3) * ↑(setting 1) / stiffness * … < 0
    rw [L, avg_one]
    --> ⊢ … < stiffness * (20 ^ 2 * (… + Ecc * 1) - lowerBound * (20 * 20))
    rw [sgn, ck_small.2.1] at h
    --> h : ↑(setting 1) * 128 * (((-1) ^ min 20 1 * total fun x => ⇑avg) - …) + … < 0
    generalize total (M := ℝ) _ = T at *
    --> T : ℝ;  h : ↑(setting 1) * 128 * ((-1) ^ min 20 1 * T - …) + … < 0
    --> ⊢ … < stiffness * (20 ^ 2 * (T / (100 * 2 ^ 54) + Ecc * 1) - lowerBound * (20 * 20))
    have : -(T / (100 * 2 ^ 54) + energy0 1 - lowerBound - 1e-15) * stiffness + 26800 * (energy0 0 - lowerBound) ^ 2 + 1.1265625 * (resNorm / (100 * 2 ^ 54)) ^ 2 < 0 :=
      lt_of_eq_of_lt (by norm_num; field_simp; ring) (mul_neg_of_neg_of_pos h (b := stiffness / (setting 1 * 128 * (100 * 2 ^ 54))) (by positivity))
    linarith only [this, p, mul_le_mul_of_nonneg_left e1 p.le, sq_nonneg resNorm, sq_nonneg (energy0 0 - lowerBound), sq_nonneg (21.12 * resNorm / (100 * 2 ^ 54) / 20 - 1628 * (energy0 0 - lowerBound))]
  --> ⊢ 0.814 * (2 * (21.12 * resNorm / (100 * 2 ^ 54)) + 0.814 * (2 * (400 * energy0 0) - 20 ^ 2 * sos 0 0 - lowerBound * (20 * 20))) < stiffness
  grw [v, c6]; push_cast; /-> ⊢ 0.814 * (2 * (21.12 * (2 ^ 28 * 1000000) / (100 * 2 ^ 54)) + …) < stiffness -/ linarith only [c1, c4, c5]

theorem tests (m : O ∈ Gap.Evens) : lowerBound * (20 * 20) * ‖O‖ ^ 2 ≤ ⟪O, Ham * O⟫ := by
  obtain ⟨p1, -, -, p4, -⟩ := ck_temple
  --> p1 : 0 < setting 1;  p4 : 0 < setting 4
  have v : resNorm ≤ 2 ^ 28 * setting 4 := le_of_not_gt fun l => by
    --> l : 2 ^ 28 * ↑(setting 4) < resNorm  ⊢ False
    have p : 0 < resNorm := l.trans' (by positivity)
    have s := second_ok (min · BUD) (2 ^ 28 * setting 4 / resNorm) (by simp) fun v h => ⟨_, min_le_left .., min_le_right .., fun I F r q s => s.cap <| by
      --> v : ℝ;  h : |v| ≤ 2 ^ 16 * resNorm;  I : ℕ → Prop;  F : Draw → ℕ;  r : ℝ;  q : 0 ≤ r
      --> s : Spends I BUD (r * min v (2 ^ 44 * ↑(setting 4))) F
      --> ⊢ r * (2 ^ 28 * ↑(setting 4) / resNorm * v) ≤ max (r * min v (2 ^ 44 * ↑(setting 4))) 0
      rcases le_total v 0 with z | z
      --> z : v ≤ 0
      · exact le_max_of_le_right (by grw [z]; /-> ⊢ r * (2 ^ 28 * ↑(setting 4) / resNorm * 0) ≤ 0 -/ simp)
      --> z : 0 ≤ v
      exact le_max_of_le_left (mul_le_mul_of_nonneg_left (le_min (by grw [l.le, div_self_le_one]; simp) (by grw [le_abs_self v, h]; field_simp; rfl)) q)⟩
    --> s : Spends (fun x => True) BUD (2 ^ 28 * ↑(setting 4) / resNorm * resNorm ^ 2 / (2 ^ 52 * ↑(setting 3))) fun x => min (secondOrder x) BUD
    exact ((gain_fair (j := setting 2) (e := setting 4 ^ 2 * 16 * setting 2 / setting 3) (fun _ => s) (by simp; field_simp; grw [← l]; same)).part (j := 1)).play
      (P := fun f d x y => lowerPlay f d _ y x) (fun _ _ _ _ => ⟨_, min_comm (α := ℝ) .. ▸ lowerPlay_eq ..⟩) ck_lower
  have s := second_ok id 1 (by simp) fun w h => ⟨w, le_rfl, by grw [le_abs_self w, h, v]; same, by simp⟩
  --> s : Spends (fun x => True) BUD (1 * resNorm ^ 2 / (2 ^ 52 * ↑(setting 3))) fun x => id (secondOrder x)
  refine temple_ok v (lt_of_not_ge fun l => ?_) m
  --> l : 0 ≤ ↑(setting 1) * 128 * ((sgn * total fun x => ⇑avg) - (energy0 1 - lowerBound - 26800 * (energy0 0 - lowerBound) ^ 2 / stiffness - 1e-15) * (100 * 2 ^ 54)) + ↑(setting 2) * (1 * resNorm ^ 2 / (2 ^ 52 * ↑(setting 3)))
  --> ⊢ False
  have k := ck_lower
  --> k : Likely t_lower
  unfold t_lower at k; push_cast at k
  --> k : Likely fun draw => 20.7233 ≤ lowerPlay 1000 draw (energy0 1 - lowerBound - 26800 * (energy0 0 - lowerBound) ^ 2 / stiffness - 1e-15) 0 0
  generalize _ - (1e-15 : ℝ) = e at *
  --> e : ℝ;  l : 0 ≤ ↑(setting 1) * 128 * ((sgn * total fun x => ⇑avg) - e * (100 * 2 ^ 54)) + …
  --> k : Likely fun draw => 20.7233 ≤ lowerPlay 1000 draw e 0 0
  exact (((first_fair p1 e).part (j := 0)).add (I := (· < 2)) ((gain_fair (j := setting 2) (fun _ => s) le_rfl).part (j := 1)) |>.shift
    (Y := fun d => firstGain (part d 0) e + gain (setting 2) fun i => secondOrder (part (part d 1) i)) _ (fun _ => by simp; ring) (div_nonneg l stake_pos.le)).play
    (P := (lowerPlay · · e)) (fun _ _ _ _ => ⟨_, lowerPlay_eq ..⟩) k
end

open Filter in
theorem lower (F : Facts) : Lower lowerBound := by
  have := Fact.mk F
  --> this : Fact Facts
  refine le_limsup_of_frequently_le (u := perCell) (frequently_atTop.2 fun k => ⟨20 * k + 19, by omega, (le_perCell (by omega)).2 ?_⟩)
    (isBoundedUnder_of_eventually_le ((eventually_gt_atTop 0).mono fun _ h => (perCell_le h).2))
  --> k : ℕ
  --> ⊢ Above (lowerBound * (↑(20 * k + 19) + 1) ^ 2) (ham (torus (20 * k + 19 + 1) (20 * k + 19 + 1)))
  let : Geo := ⟨20, F, ck_small.1.le, by simp [ck_small.2.1]⟩
  rw [← Nat.cast_succ]
  --> ⊢ Above (lowerBound * ↑(20 * k + 19).succ ^ 2) (ham (torus (20 * k + 19 + 1) (20 * k + 19 + 1)))
  exact Mirror.cover (k := k + 1) fun X a b => tests (Gap.mem_evens.2 ⟨a, b⟩)
end Dimer
theorem main : Facts → Lower (-0.79441054895) :=
  Dimer.lower

end
```

## Numerical facts for the upper bound

The proof assumes some finite numerical facts, as the proposition `Facts`, with their definitions in the namespace `Numerics`. They were checked in ball arithmetic by a generated program, which isn't shown.

Some assertions are random. `Passes d` says that those hold for a draw `d` of independent uniform numbers, whose law is `Chance.law`. Of them, `Facts` says only that they hold with probability above 10⁻⁹.

## Proof for the upper bound

What is the same as in the lower bound's proof, or nearly so, is left out.

```lean
-- Left out here: 556 repetitive declarations («_aux_Proof___elabRules_command#prune_1», unroll, unroll_zero, …, firstGain_eq).
section
namespace Dimer
noncomputable section
open Classical
noncomputable def upperBound : ℝ :=
  -(0.79441054763 : ℝ)
noncomputable def c_plane : Prop :=
  Numerics.modulus = 0 ∧ 0 < Numerics.setting 1
theorem ck_plane [h : Fact Facts] : c_plane := by
  replace h := h.out
  --> h : Facts
  refine Eq.mp ?_ h.2.2.2.2.2.2.2.2.2.2.2.2.2.2.2.2.2.2.2.2.2.2.2.2.2.2.2.2.2.2.2.2.1
  --> ⊢ (Numerics.modulus = 0 ∧ 0 < Numerics.setting 1) = c_plane
  unfolding [c_plane]
theorem upperPlay_eq (f : ℕ) (d : Chance.Draw) (e : ℝ) (x : ℝ) (y : ℝ) : Numerics.upperPlay f d e x y = (
  let n : ℕ := Numerics.setting 2
  let out (i : ℕ) : ℕ :=
    Numerics.BUD
  if f = 0 then min x y else if (20.7233 : ℝ) ≤ min x y then min x y else Numerics.upperPlay (f - 1) d e (x + (Numerics.firstGain (Chance.part (Chance.part d f) 0) e + gain n out)) (y + (gain n (fun i => min (out i) Numerics.BUD) + ((Numerics.setting 4 : ℕ) : ℝ) ^ 2 * ((16 : ℕ) : ℝ) * ((Numerics.setting 2 : ℕ) : ℝ) / ((Numerics.setting 3 : ℕ) : ℝ) / ((Numerics.STAKE : ℕ) : ℝ)))) := by
  refine (Numerics.upperPlay.eq_def ..).trans ?_
  unfolding [gain, Numerics.k2, Numerics.oa, Numerics.od, Numerics.k512, Numerics.k4, Numerics.k16, Numerics.k3]
noncomputable def t_upper (draw : Chance.Draw) : Prop :=
  (20.7233 : ℝ) ≤ Numerics.upperPlay 1000 draw (upperBound - Numerics.energy0 0) (0 : ℝ) ((21 : ℕ) : ℝ)
theorem ck_upper [h : Fact Facts] : Likely t_upper := by
  refine Likely.mono (h.out.2.2.2.2.2.2.2.2.2.2.2.2.2.2.2.2.2.2.2.2.2.2.2.2.2.2.2.2.2.2.2.2.2.1 : Likely Passes) fun d h => ?_
  --> d : Chance.Draw;  h : Passes d  ⊢ t_upper d
  refine Eq.mp ?_ h.1
  --> ⊢ (20.7233 ≤ Numerics.upperPlay Numerics.k1000 d (-0.79441054763 - Numerics.energy0 0) 0 ↑Numerics.k21) = t_upper d
  unfolding [t_upper, upperBound, Numerics.k1000, Numerics.k21]

-- Left out here: 880 repetitive declarations (kron, kron_mul, kron_one, …, perCell_le).
end
open Numerics Filter

theorem upper (F : Facts) : Upper upperBound := by
  have := Fact.mk F
  --> this : Fact Facts
  refine limsup_le_of_le (u := perCell) (isCoboundedUnder_le_of_eventually_le _ ((eventually_gt_atTop 0).mono fun _ h => (perCell_le h).1))
    ((eventually_gt_atTop SIDE).mono fun n h => ?_)
  --> n : ℕ;  h : SIDE < n  ⊢ perCell n ≤ upperBound
  let : Geo := ⟨n + 1, F, by omega, by simp [ck_plane.1, dvd_zero]⟩
  have a : _ ≤ avg Ham := (le_perCell h.pos).1 le_rfl Ψ
  --> a : perCell n * (↑n + 1) ^ 2 * ‖Ψ‖ ^ 2 ≤ avg Ham
  have b : sgn * total (fun _ => avg) - (upperBound - energy0 0) * (100 * 2 ^ 54) < 0 := lt_of_not_ge fun l => Fair.play (P := (upperPlay · · _)) ((first_fair ck_plane.2 (upperBound - energy0 0)).part (j := 0) |>.shift (Y := fun d => firstGain (Chance.part d 0) (upperBound - energy0 0) + gain (setting 2) fun _ => BUD) _
    (fun _ => by rw [gain_idle, add_zero]) (div_nonneg (mul_nonneg (a := (setting 1 * 128 : ℝ)) (by simp) l) stake_pos.le)) (fun _ _ _ _ => ⟨_, upperPlay_eq ..⟩) ck_upper
  --> b : (sgn * total fun x => ⇑avg) - (upperBound - energy0 0) * (100 * 2 ^ 54) < 0
  have c := Ecc_le 0 two_pos
  --> c : (-1) ^ 0 * Ecc ≤ (-1) ^ 0 * energy0 0
  erw [trial.1, avg_probe.source, Nat.cast_succ, one_pow, mul_one, mul_comm, mul_le_mul_iff_right₀ (by positivity)] at a
  --> a : perCell n ≤ (total fun x => ⇑avg) / (100 * 2 ^ 54) + Ecc * avg 1
  simp [sgn, ck_plane.1, avg_one] at a b c
  --> a : perCell n ≤ (total fun x => ⇑avg) / (100 * 2 ^ 54) + Ecc
  --> b : (total fun x => ⇑avg) - (upperBound - energy0 0) * (100 * 2 ^ 54) < 0;  c : Ecc ≤ energy0 0
  linarith
end Dimer
theorem main : Facts → Upper (-0.79441054763) :=
  Dimer.upper

end
```
